# Growth constant of polyominoes with at most four runs in each column: bounds proved in Lean

## Problem

A polyomino is a finite set of cells of the square grid that is connected through shared sides. It may have holes. Let a(n) be the number of polyominoes of n cells, up to translation, in which each column consists of at most four runs of consecutive cells. The number is the growth constant: the limit of a(n)^(1/n).

## Result

The exact value is between 3.96217626593942015722814503788561842232398445293036201 and 3.96217626593942015722814503788561842232398445293054137. The gap is 4.5e-50 of its size. This result is probabilistic: some of the numerical facts use random numbers, and the proof shows that the chance of a false bound passing is at most 10⁻⁹.

## The claim in Lean 4

```lean
import Mathlib

namespace Problem

noncomputable section

abbrev Site := ℤ × ℤ

def Adjacent (x y : Site) : Prop := |x.1 - y.1| + |x.2 - y.2| = 1

def Connected (P : Finset Site) : Prop :=
  ∀ x ∈ P, ∀ y ∈ P, Relation.ReflTransGen (fun a b => b ∈ P ∧ Adjacent a b) x y

/-- The number of runs in column `i`, each counted by its top cell. -/
def runs (P : Finset Site) (i : ℤ) : ℕ := (P.filter fun x => x.1 = i ∧ x + (0, 1) ∉ P).card

/-- The lowest cell of the leftmost column is the origin. This picks one translate of each shape. -/
def Anchored (P : Finset Site) : Prop := (0, 0) ∈ P ∧ ∀ x ∈ P, 0 < x.1 ∨ (x.1 = 0 ∧ 0 ≤ x.2)

def count (n : ℕ) : ℕ :=
  Nat.card {P : Finset Site // P.card = n ∧ Connected P ∧ Anchored P ∧ ∀ i, runs P i ≤ 4}

end

end Problem

noncomputable def value : ℝ :=
  Filter.limsup (fun n : ℕ => (Problem.count n : ℝ) ^ (1 / (n : ℝ))) Filter.atTop

def Lower (b : ℝ) : Prop := b ≤ value

def Upper (b : ℝ) : Prop := value ≤ b
```

## Numerical facts

The proof assumes some finite numerical facts, as the proposition `Facts`, with their definitions in the namespace `Numerics`. They were checked in ball arithmetic by a generated program, which isn't shown.

Some assertions are random. `Passes d` says that those hold for a draw `d` of independent uniform numbers, whose law is `Chance.law`. Of them, `Facts` says only that they hold with probability above 10⁻⁹.

## Proof

These are the proof's source modules, each compiled separately. Generated modules, and some other modules and declarations, are left out, often including the final theorem. Some of these lemmas weren't needed in the end, and some belong to baselines or tests with numerical facts of their own. Only the facts behind the result above were checked. Comments that start with `-->` or `/->` are Lean's own output: what is new in the first goal and its hypotheses before the next tactic, apart from very long entries. In them, … is a subterm that hasn't changed since that goal or hypothesis was last shown.

```lean
section -- Core.Defs
/-! The transfer operator and the gap hypothesis. The theorems are in `Core.Main`.
`exp/core/model.py` is a Python mirror with the same names and numbering. -/

namespace Core

open scoped ENNReal

/-! ### States -/

/-- `(p, l)`: the number `p < 22` of a partition, and the lengths minus one of
run, gap, ..., run, from the bottom. -/
abbrev State := ℕ × List ℕ

def nruns (p : ℕ) : ℕ :=
  if p < 1 then 1 else if p < 3 then 2 else if p < 8 then 3 else if p < 22 then 4 else 0

/-- The lowest run in the block of run `i` (just `i` if there is no such run). -/
def blk (p i : ℕ) : ℕ :=
  ([[0], [0, 1], [0, 0], [0, 1, 2], [0, 1, 1], [0, 0, 2], [0, 0, 0], [0, 1, 0],
    [0, 1, 2, 3], [0, 1, 2, 2], [0, 1, 1, 3], [0, 1, 1, 1], [0, 1, 2, 1], [0, 0, 2, 3],
    [0, 0, 2, 2], [0, 0, 0, 3], [0, 0, 0, 0], [0, 0, 2, 0], [0, 1, 0, 3], [0, 1, 0, 0],
    [0, 1, 2, 0], [0, 1, 1, 0]].getD p []).getD i i

/-- The Dyck word of a partition, `true` for up: by length, then lexicographically. -/
def dyck (p : ℕ) : List Bool :=
  let U := true
  let D := false
  [[U,D], [U,D,U,D], [U,U,D,D],
   [U,D,U,D,U,D], [U,D,U,U,D,D], [U,U,D,D,U,D], [U,U,D,U,D,D], [U,U,U,D,D,D],
   [U,D,U,D,U,D,U,D], [U,D,U,D,U,U,D,D], [U,D,U,U,D,D,U,D], [U,D,U,U,D,U,D,D], [U,D,U,U,U,D,D,D],
   [U,U,D,D,U,D,U,D], [U,U,D,D,U,U,D,D], [U,U,D,U,D,D,U,D], [U,U,D,U,D,U,D,D], [U,U,D,U,U,D,D,D],
   [U,U,U,D,D,D,U,D], [U,U,U,D,D,U,D,D], [U,U,U,D,U,D,D,D], [U,U,U,U,D,D,D,D]].getD p []

/-- The Dyck height after `i` endpoints, that is, on the segment `l[i - 1]`. -/
def ht (p i : ℕ) : ℕ := ((dyck p).take i).count true - ((dyck p).take i).count false

/-- 1 if `p` and `q` have equally many runs and their join is one block, otherwise 0. -/
def J (p q : ℕ) : ℕ :=
  [1, 4, 6, 64, 224, 208, 248, 112, 65536, 2326528, 737280, 4186112, 2736128, 2689024, 4168704,
    3889664, 4194048, 3001856, 2312192, 2358272, 116736, 1047040].getD p 0 / 2 ^ q % 2

/-- This implies `s.1 < 22`. -/
def Valid (s : State) : Prop := s.2.length + 1 = 2 * nruns s.1

instance decValid : DecidablePred Valid := fun _ => Nat.decEq _ _

/-- The number of cells in the segments `l`, when `i` endpoints lie below them. -/
def cells (i : ℕ) : List ℕ → ℕ
  | [] => 0
  | a :: l => i % 2 * (a + 1) + cells (i + 1) l

def size (s : State) : ℕ := cells 1 s.2

/-- The single cell. -/
def s0 : State := (0, [0])

/-- The domino. -/
def s1 : State := (0, [1])

/-! ### A deterministic automaton that scans two adjacent columns from the bottom

Its state is one number `σ < 2 ^ 32`, of which 2370 are reachable, and 9 is the dead one.
It can be used as a black box: `init`, `nextL`, `nextR`, `nextB`, `out`.
`seen σ` endpoints of the right (new) column lie below the cut, and `todo σ` endpoints of the left
(old) column lie above it. Nodes 0-3 are the right runs from the bottom, nodes 4-7 are the left runs
from the top, and `lab σ n` is the least node connected to `n` so far (0 for a finished left run). -/

def seen (σ : ℕ) : ℕ := σ % 16

def todo (σ : ℕ) : ℕ := σ / 16 % 16

def lab (σ n : ℕ) : ℕ := σ / 256 / 8 ^ n % 8

def code (j r : ℕ) (f : ℕ → ℕ) : ℕ :=
  j + 16 * r + 256 * (f 0 + 8 * (f 1 + 8 * (f 2 + 8 * (f 3 + 8 * (f 4 + 8 * (f 5 + 8 * (f 6 + 8 * f 7)))))))

def passL (σ : ℕ) : ℕ :=
  if todo σ = 0 then 9
  else if todo σ % 2 = 0 then σ - 16
  else if lab σ (4 + todo σ / 2) = 4 + todo σ / 2 then 9
  else code (seen σ) (todo σ - 1) fun n => if n < 4 + todo σ / 2 then lab σ n else 0

def passR (σ : ℕ) : ℕ := if seen σ < 8 then σ + 1 else 9

def relabel (σ a b : ℕ) : ℕ :=
  code (seen σ) (todo σ) fun n => if lab σ n = max a b then min a b else lab σ n

def touch (σ : ℕ) : ℕ :=
  if seen σ % 2 = 1 ∧ todo σ % 2 = 1 then relabel σ (lab σ (seen σ / 2)) (lab σ (4 + todo σ / 2)) else σ

/-- Cross an endpoint of the left column only. -/
def nextL (σ : ℕ) : ℕ := touch (passL σ)

/-- Cross an endpoint of the right column only. -/
def nextR (σ : ℕ) : ℕ := touch (passR σ)

/-- Cross an endpoint of both columns at the same height. -/
def nextB (σ : ℕ) : ℕ := touch (passR (passL σ))

def init (p : ℕ) : ℕ :=
  [4622368, 46565440, 38176832, 449218656, 440830048, 382109792, 306612320, 315000928, 4207315072,
    4198926464, 4… (a table of numbers)

def finals : List ℕ :=
  [428034, 428036, 425988, 428038, 411654, 425990, 393222, 395270, 428040, 296968, 411656, 149512,
    165896, 425992, 294920, 393224, 8, 32776, 395272, 2056, 34824, 18440]

/-- The partition of the right column, or 22 to reject. -/
def out (σ : ℕ) : ℕ := finals.idxOf σ

/-- A list `[a₀, a₁, a₂, …]` stands for endpoints at heights `a₀, a₀ + a₁ + 1, a₀ + a₁ + a₂ + 2, …`. -/
def scan (σ : ℕ) : List ℕ → List ℕ → ℕ
  | [], [] => σ
  | _ :: l, [] => scan (nextL σ) l []
  | [], _ :: m => scan (nextR σ) [] m
  | 0 :: l, 0 :: m => scan (nextB σ) l m
  | 0 :: l, (b + 1) :: m => scan (nextL σ) l (b :: m)
  | (a + 1) :: l, 0 :: m => scan (nextR σ) (a :: l) m
  | (a + 1) :: l, (b + 1) :: m => scan σ (a :: l) (b :: m)
termination_by l m => sizeOf l + sizeOf m

/-- The partition induced on a column `m` placed next to `s` with its bottom `d` higher.
It is 22 if a block of `s` is cut off, if `s` isn't valid, or if `m.length ∉ {1, 3, 5, 7}`. -/
def step (s : State) (d : ℤ) (m : List ℕ) : ℕ :=
  out (scan (init s.1) ((-d).toNat :: s.2) (d.toNat :: m))

noncomputable section

/-- The set is finite, and empty unless `s` and `t` are valid. -/
def N (s t : State) : ℕ := {d : ℤ | t.1 < 22 ∧ step s d t.2 = t.1}.ncard

/-! ### Operators. Values at invalid states never matter. -/

def mass (x : ℝ) (s : State) : ℝ := if Valid s then x ^ size s else 0

def T (x : ℝ) (ψ : State → ℝ) (t : State) : ℝ := ∑' s, N s t * (mass x s * ψ s)

def Jop (ψ : State → ℝ) (s : State) : ℝ := ∑ q ∈ Finset.range 22, J s.1 q * ψ (q, s.2)

def B (x : ℝ) (φ ψ : State → ℝ) : ℝ := ∑' s, mass x s * φ s * Jop ψ s

def norm2 (x : ℝ) (w ψ : State → ℝ) : ℝ := ∑' s, mass x s * w s * ψ s ^ 2

def L2 (x : ℝ) (w ψ : State → ℝ) : Prop := Summable fun s => mass x s * w s * ψ s ^ 2

/-- The adjoint `T*`, on nonnegative "future" functions. -/
def fut (x : ℝ) (h : State → ℝ≥0∞) (s : State) : ℝ≥0∞ :=
  ∑' t, N s t * (ENNReal.ofReal (mass x t) * h t)

/-- (GAP). Nothing is asked at `s0`, so the taboo operator is the choice `h s0 = 0`. -/
def HasGap (x : ℝ) (w : State → ℝ) : Prop :=
  (∀ s, Valid s → 0 < w s) ∧ ∃ h : State → ℝ, ∀ s, Valid s → s ≠ s0 → 0 < h s ∧
    fut x (fun t => .ofReal (h t)) s + .ofReal (Jop (fun t => h t / w t) s) ≤ .ofReal (h s)

end

end Core
end

section -- Core.Scan
/-! Row-by-row recursion. A list of lengths is a finite set of endpoint heights in ℕ, and `push a l`
moves `l` up by one row and puts an endpoint at height 0 if `a` is true. This is a bijection. -/

namespace Core

open scoped ENNReal

def push : Bool → List ℕ → List ℕ
  | true, l => 0 :: l
  | false, [] => []
  | false, a :: l => (a + 1) :: l

def pop : List ℕ → Bool × List ℕ
  | [] => (false, [])
  | 0 :: l => (true, l)
  | (a + 1) :: l => (false, a :: l)

@[simp] theorem push_true (l : List ℕ) : push true l = 0 :: l := by simp [push]
@[simp] theorem push_false_nil : push false [] = [] := rfl
@[simp] theorem push_false_cons (a : ℕ) (l : List ℕ) : push false (a :: l) = (a + 1) :: l := rfl

@[simp] theorem pop_push (a : Bool) (l : List ℕ) : pop (push a l) = (a, l) := by
  cases a <;> cases l <;> rfl

@[simp] theorem push_pop (l : List ℕ) : push (pop l).1 (pop l).2 = l := by
  rcases l with _ | ⟨_ | a, l⟩ <;> simp [pop]

@[simps] def pushEquiv : Bool × List ℕ ≃ List ℕ where
  toFun z := push z.1 z.2
  invFun := pop
  left_inv _ := pop_push _ _
  right_inv := push_pop

theorem exists_push (l : List ℕ) : ∃ a l', l = push a l' := ⟨_, _, (push_pop l).symm⟩

@[simp] theorem length_push (a : Bool) (l : List ℕ) : (push a l).length = l.length + a.toNat := by
  cases a <;> cases l <;> rfl

/-- The total length of the segments. -/
def span (l : List ℕ) : ℕ := l.sum + l.length

@[simp] theorem span_nil : span [] = 0 := rfl

@[simp] theorem span_cons (a : ℕ) (l : List ℕ) : span (a :: l) = a + 1 + span l := by
  simp [span]; /-> ⊢ a + l.sum + (l.length + 1) = a + 1 + (l.sum + l.length) -/ omega

@[simp] theorem span_eq_zero {l : List ℕ} : span l = 0 ↔ l = [] := by cases l <;> simp

theorem span_push (a : Bool) (l : List ℕ) : span (push a l) - 1 = span l := by
  cases a <;> cases l <;> simp

@[elab_as_elim]
theorem push_induction₂ {P : List ℕ → List ℕ → Prop} (nil : P [] [])
    (push : ∀ a b l m, P l m → P (push a l) (push b m)) (l m : List ℕ) : P l m := by
  suffices ∀ n l m, span l ≤ n → span m ≤ n → P l m from this _ l m le_sup_left le_sup_right
  --> ⊢ ∀ (n : ℕ) (l m : List ℕ), span l ≤ n → span m ≤ n → P l m
  intro n
  --> n : ℕ  ⊢ ∀ (l m : List ℕ), span l ≤ n → span m ≤ n → P l m
  induction n with
  --> ⊢ ∀ (l m : List ℕ), span l ≤ 0 → span m ≤ 0 → P l m
  | zero => simp_all
  | succ n ih =>
    --> ih : ∀ (l m : List ℕ), span l ≤ n → span m ≤ n → P l m
    --> ⊢ ∀ (l m : List ℕ), span l ≤ n + 1 → span m ≤ n + 1 → P l m
    intro l m hl hm
    --> hl : span l ≤ n + 1;  hm : span m ≤ n + 1
    obtain ⟨a, l, rfl⟩ := exists_push l
    --> a : Bool;  hl : span (Core.push a l) ≤ n + 1  ⊢ P (Core.push a l) m
    obtain ⟨b, m, rfl⟩ := exists_push m
    --> b : Bool;  hm : span (Core.push b m) ≤ n + 1  ⊢ P (Core.push a l) (Core.push b m)
    have := span_push a l
    --> this : span (Core.push a l) - 1 = span l
    have := span_push b m
    --> this : span (Core.push b m) - 1 = span m
    exact push a b l m (ih l m (by omega) (by omega))

@[elab_as_elim]
theorem push_induction {P : List ℕ → Prop} (nil : P []) (push : ∀ a l, P l → P (push a l))
    (l : List ℕ) : P l :=
  push_induction₂ (P := fun l _ => P l) nil (fun a _ l _ => push a l) l []

theorem tsum_push (f : List ℕ → ℝ≥0∞) : ∑' l, f l = ∑ a : Bool, ∑' l, f (push a l) := by
  rw [← pushEquiv.tsum_eq, ENNReal.tsum_prod', tsum_fintype]; /-> ⊢ ∑ b, ∑' (b_1 : List ℕ), f (pushEquiv (b, b_1)) = ∑ a, ∑' (l : List ℕ), f (push a l) -/ rfl

theorem tsum_push_real {f : List ℕ → ℝ} (h : Summable f) :
    ∑' l, f l = ∑ a : Bool, ∑' l, f (push a l) := by
  rw [← pushEquiv.tsum_eq, Summable.tsum_prod, tsum_fintype]
  --> ⊢ ∑ b, ∑' (c : List ℕ), f (pushEquiv (b, c)) = ∑ a, ∑' (l : List ℕ), f (push a l)
  exacts [rfl, pushEquiv.summable_iff.2 h]

/-- The lists that fit in `n` rows. -/
def upTo : ℕ → Finset (List ℕ)
  | 0 => {[]}
  | n + 1 => (Finset.univ ×ˢ upTo n).map pushEquiv.toEmbedding

@[simp] theorem mem_upTo {n : ℕ} {l : List ℕ} : l ∈ upTo n ↔ span l ≤ n := by
  induction n generalizing l with
  --> ⊢ l ∈ upTo 0 ↔ span l ≤ 0
  | zero => simp [upTo]
  | succ n ih =>
    --> ih : ∀ {l : List ℕ}, l ∈ upTo n ↔ span l ≤ n  ⊢ l ∈ upTo (n + 1) ↔ span l ≤ n + 1
    obtain ⟨a, l, rfl⟩ := exists_push l
    --> a : Bool  ⊢ push a l ∈ upTo (n + 1) ↔ span (push a l) ≤ n + 1
    simp [upTo, ih, ← span_push a l]

theorem sum_upTo_zero {R : Type*} [AddCommMonoid R] (f : List ℕ → R) : ∑ l ∈ upTo 0, f l = f [] :=
  Finset.sum_singleton _ _

theorem sum_upTo_succ {R : Type*} [AddCommMonoid R] (f : List ℕ → R) (n : ℕ) :
    ∑ l ∈ upTo (n + 1), f l = ∑ a : Bool, ∑ l ∈ upTo n, f (push a l) := by
  rw [upTo, Finset.sum_map, Finset.sum_product]; /-> ⊢ ∑ x, ∑ y ∈ upTo n, f (pushEquiv.toEmbedding (x, y)) = ∑ a, ∑ l ∈ upTo n, f (push a l) -/ rfl

theorem exists_upTo (S : Finset (List ℕ)) : ∃ n, S ⊆ upTo n :=
  ⟨S.sup span, fun _ h => mem_upTo.2 (Finset.le_sup h)⟩

theorem tendsto_upTo : Filter.Tendsto upTo .atTop .atTop :=
  Filter.tendsto_atTop_atTop_of_monotone (fun _ _ h _ hl => mem_upTo.2 ((mem_upTo.1 hl).trans h)) exists_upTo

theorem tsum_eq_iSup_upTo (f : List ℕ → ℝ≥0∞) : ∑' l, f l = ⨆ n, ∑ l ∈ upTo n, f l :=
  ENNReal.tsum_eq_iSup_sum' _ exists_upTo

def next (σ : ℕ) : Bool → Bool → ℕ
  | false, false => σ
  | true, false => nextL σ
  | false, true => nextR σ
  | true, true => nextB σ

@[simp] theorem scan_nil (σ : ℕ) : scan σ [] [] = σ := by simp [scan]

theorem scan_push (σ : ℕ) (a b : Bool) (l m : List ℕ) :
    scan σ (push a l) (push b m) = scan (next σ a b) l m := by
  cases a <;> cases b <;> cases l <;> cases m <;> simp [scan, next]

theorem cells_push {i : ℕ} {a : Bool} {l : List ℕ} (h : (i + a.toNat + l.length) % 2 = 0) :
    cells i (push a l) = i % 2 + cells (i + a.toNat) l := by
  cases a <;> cases l <;> simp_all [cells]
  --> h : (i + (tail✝.length + 1)) % 2 = 0
  --> ⊢ i % 2 * (head✝ + 1 + 1) + cells (i + 1) tail✝ = i % 2 + (i % 2 * (head✝ + 1) + cells (i + 1) tail✝)
  ring

theorem cells_add_two (i : ℕ) (l : List ℕ) : cells (i + 2) l = cells i l := by
  induction l generalizing i with
  --> ⊢ cells (i + 2) [] = cells i []
  | nil => rfl
  --> a : ℕ;  ih : ∀ (i : ℕ), cells (i + 2) l = cells i l  ⊢ cells (i + 2) (a :: l) = cells i (a :: l)
  | cons a l ih => simp [cells, ← ih (i + 1)]

theorem scan_add (σ a b c : ℕ) (l m : List ℕ) :
    scan σ ((a + c) :: l) ((b + c) :: m) = scan σ (a :: l) (b :: m) := by
  induction c with
  --> ⊢ scan σ ((a + 0) :: l) ((b + 0) :: m) = scan σ (a :: l) (b :: m)
  | zero => rfl
  --> ih : scan σ ((a + c) :: l) ((b + c) :: m) = scan σ (a :: l) (b :: m)
  --> ⊢ scan σ ((a + (c + 1)) :: l) ((b + (c + 1)) :: m) = scan σ (a :: l) (b :: m)
  | succ c ih => exact (scan_push σ false false ((a + c) :: l) ((b + c) :: m)).trans ih

/-- Only the difference between the heights of the two bottoms matters. -/
theorem step_sub (s : State) (a b : ℕ) (m : List ℕ) :
    step s (b - a) m = out (scan (init s.1) (a :: s.2) (b :: m)) := by
  rw [step, ← scan_add _ _ _ (min a b)]
  --> ⊢ out (scan (init s.1) (((-(↑b - ↑a)).toNat + min a b) :: s.2) (((↑b - ↑a).toNat + min a b) :: m)) = …
  congr 3 <;> omega

@[simp] theorem next_dead (a b : Bool) : next 9 a b = 9 := by cases a <;> cases b <;> rfl

@[simp] theorem scan_dead (l m : List ℕ) : scan 9 l m = 9 := by
  induction l, m using push_induction₂ <;> simp_all [scan_push]

@[simp] theorem out_dead : out 9 = 22 := by decide

theorem out_le (σ : ℕ) : out σ ≤ 22 := List.idxOf_le_length

theorem nruns_le (p : ℕ) : nruns p ≤ 4 := by unfold nruns; /-> ⊢ (if p < 1 then 1 else if p < 3 then 2 else if p < 8 then 3 else if p < 22 then 4 else 0) ≤ 4 -/ split_ifs <;> omega

theorem nruns_pos {p : ℕ} : 0 < nruns p ↔ p < 22 := by unfold nruns; /-> ⊢ (0 < if p < 1 then 1 else if p < 3 then 2 else if p < 8 then 3 else if p < 22 then 4 else 0) ↔ p < 22 -/ split_ifs <;> omega

theorem Valid.lt {s : State} (h : Valid s) : s.1 < 22 := nruns_pos.1 (by unfold Valid at h; /-> h : s.2.length + 1 = 2 * nruns s.1  ⊢ 0 < nruns s.1 -/ omega)

@[simp] theorem valid_s0 : Valid s0 := by decide
@[simp] theorem valid_s1 : Valid s1 := by decide
@[simp] theorem size_s0 : size s0 = 1 := rfl
@[simp] theorem size_s1 : size s1 = 2 := rfl

theorem Valid.size_pos {s : State} (h : Valid s) : 0 < size s := by
  rcases s with ⟨p, _ | ⟨a, l⟩⟩
  --> p : ℕ;  h : Valid (p, [])  ⊢ 0 < size (p, [])
  · simp [Valid] at h; /-> h : 1 = 2 * nruns p -/ omega
  --> p a : ℕ;  l : List ℕ;  h : Valid (p, a :: l)  ⊢ 0 < size (p, a :: l)
  · simp [size, cells]

/-- The number of endpoints at height at most `y`. Row `y` of the column with lengths `l` has a cell
when `seg (0 :: l) y` is odd, and it belongs to run `seg (0 :: l) y / 2`. -/
def seg : List ℕ → ℤ → ℕ
  | [], _ => 0
  | a :: l, y => if y < a then 0 else seg l (y - a - 1) + 1

theorem seg_neg (l : List ℕ) {y : ℤ} (h : y < 0) : seg l y = 0 := by
  cases l <;> simp [seg]; /-> head✝ : ℕ  ⊢ y < ↑head✝ -/ omega

theorem seg_le (l : List ℕ) (y : ℤ) : seg l y ≤ l.length := by
  fun_induction seg l y <;> simp_all

theorem seg_top (l : List ℕ) {y : ℤ} (h : span l ≤ y + 1) : seg l y = l.length := by
  fun_induction seg l y <;> grind [span_cons]

theorem seg_push (a : Bool) (l : List ℕ) {y : ℤ} (h : 0 ≤ y) :
    seg (push a l) y = seg l (y - 1) + a.toNat := by
  cases a
  --> ⊢ seg (push false l) y = seg l (y - 1) + false.toNat
  · cases l <;> simp only [push, seg] <;> grind
  --> ⊢ seg (push true l) y = seg l (y - 1) + true.toNat
  · simp [seg, h]

end Core
end

section -- Core.Dfa
/-! The automaton computes connectivity. Partitions are described by the two-colourings that are
constant on their blocks. -/

namespace Core

/-- The colouring `c` of the runs is constant on the blocks of `p`. -/
def Resp (p : ℕ) (c : ℕ → Prop) : Prop := ∀ i < nruns p, (c i ↔ c (blk p i))

/-- Overlapping runs of `l` and of `m`, placed `d` higher, have the same colour. -/
def Link (l : List ℕ) (d : ℤ) (m : List ℕ) (c c' : ℕ → Prop) : Prop :=
  ∀ y, seg (0 :: l) (y + d) % 2 = 1 → seg (0 :: m) y % 2 = 1 →
    (c (seg (0 :: l) (y + d) / 2) ↔ c' (seg (0 :: m) y / 2))

/-- Every block of `s` touches `m`. -/
def Survives (s : State) (d : ℤ) (m : List ℕ) : Prop :=
  ∀ c, Resp s.1 c → Link s.2 d m c (fun _ => False) → ∀ i < nruns s.1, ¬ c i

namespace Dfa

set_option synthInstance.maxSize 10000

variable {j r K σ : ℕ} {L : ℕ → ℕ} {C : (ℕ → Prop) → Prop}

theorem seen_code (hj : j < 16) : seen (code j r L) = j := by unfold seen code; /-> ⊢ (j + 16 * r + 256 * (L 0 + 8 * (L 1 + 8 * (L 2 + 8 * (L 3 + 8 * (L 4 + 8 * (L 5 + 8 * (L 6 + 8 * L 7)))))))) % 16 = j -/ omega

theorem todo_code (hj : j < 16) (hr : r < 16) : todo (code j r L) = r := by unfold todo code; /-> ⊢ (j + 16 * r + 256 * (L 0 + 8 * (L 1 + 8 * (L 2 + 8 * (L 3 + 8 * (L 4 + 8 * (L 5 + 8 * (L 6 + 8 * L 7)))))))) / 16 % 16 = r -/ omega

theorem lab_code (hj : j < 16) (hr : r < 16) (hL : ∀ n < 8, L n < 8) {n : ℕ} (hn : n < 8) :
    lab (code j r L) n = L n := by
  have h0 (R : ℕ) : (j + 16 * r + 256 * R) / 256 = R := by omega
  have h1 (a R : ℕ) (h : a < 8) : (L a + 8 * R) / 8 = R := by have := hL a h; /-> this : L a < 8 -/ omega
  have h2 (a : ℕ) (h : a < 8) : L a % 8 = L a := Nat.mod_eq_of_lt (hL a h)
  rw [lab, code, h0]
  --> ⊢ (L 0 + 8 * (L 1 + 8 * (L 2 + 8 * (L 3 + 8 * (L 4 + 8 * (L 5 + 8 * (L 6 + 8 * L 7))))))) / 8 ^ n % 8 = L n
  interval_cases n <;> simp only [pow_zero, pow_succ, ← Nat.div_div_eq_div_mul] <;> simp [h1, h2]

theorem code_congr {L' : ℕ → ℕ} (h : ∀ n < 8, L n = L' n) : code j r L = code j r L' := by
  simp [code, h]

theorem seen_lt (σ : ℕ) : seen σ < 16 := Nat.mod_lt _ (by omega)
theorem todo_lt (σ : ℕ) : todo σ < 16 := Nat.mod_lt _ (by omega)

theorem count_touch (σ : ℕ) : seen (touch σ) = seen σ ∧ todo (touch σ) = todo σ := by
  unfold touch relabel
  split_ifs <;> simp [seen_code, todo_code, seen_lt, todo_lt]

theorem count_passL (σ : ℕ) : passL σ = 9 ∨ seen (passL σ) = seen σ ∧ todo (passL σ) + 1 = todo σ := by
  have := todo_lt σ
  --> this : todo σ < 16
  unfold passL
  split_ifs
  --> h✝ : todo σ = 0  ⊢ 9 = 9 ∨ seen 9 = seen σ ∧ todo 9 + 1 = todo σ
  · simp
  --> h✝¹ : ¬todo σ = 0;  h✝ : todo σ % 2 = 0
  --> ⊢ σ - 16 = 9 ∨ seen (σ - 16) = seen σ ∧ todo (σ - 16) + 1 = todo σ
  · unfold seen todo at *; /-> this : σ / 16 % 16 < 16;  h✝¹ : ¬σ / 16 % 16 = 0;  h✝ : σ / 16 % 16 % 2 = 0  ⊢ σ - 16 = 9 ∨ (σ - 16) % 16 = σ % 16 ∧ (σ - 16) / 16 % 16 + 1 = σ / 16 % 16 -/ omega
  --> h✝² : ¬todo σ = 0;  h✝¹ : ¬todo σ % 2 = 0;  h✝ : lab σ (4 + todo σ / 2) = 4 + todo σ / 2
  --> ⊢ 9 = 9 ∨ seen 9 = seen σ ∧ todo 9 + 1 = todo σ
  · simp
  --> h✝² : ¬todo σ = 0;  h✝¹ : ¬todo σ % 2 = 0;  h✝ : ¬lab σ (4 + todo σ / 2) = 4 + todo σ / 2
  --> ⊢ (code (seen σ) (todo σ - 1) fun n => if n < 4 + todo σ / 2 then lab σ n else 0) = 9 ∨ seen (code (seen σ) (todo σ - 1) fun n => if n < 4 + todo σ / 2 then lab σ n else 0) = seen σ ∧ todo (code (seen σ) (todo σ - 1) fun n => if n < 4 + todo σ / 2 then lab σ n else 0) + 1 = todo σ
  · rw [seen_code (seen_lt _), todo_code (seen_lt _)] <;> omega

theorem count_passR (σ : ℕ) : passR σ = 9 ∨ seen (passR σ) = seen σ + 1 ∧ todo (passR σ) = todo σ := by
  unfold passR
  --> ⊢ (if seen σ < 8 then σ + 1 else 9) = 9 ∨ seen (if seen σ < 8 then σ + 1 else 9) = seen σ + 1 ∧ todo (if seen σ < 8 then σ + 1 else 9) = todo σ
  split_ifs
  --> h✝ : seen σ < 8  ⊢ σ + 1 = 9 ∨ seen (σ + 1) = seen σ + 1 ∧ todo (σ + 1) = todo σ
  · unfold seen todo at *; /-> h✝ : σ % 16 < 8  ⊢ σ + 1 = 9 ∨ (σ + 1) % 16 = σ % 16 + 1 ∧ (σ + 1) / 16 % 16 = σ / 16 % 16 -/ omega
  --> h✝ : ¬seen σ < 8  ⊢ 9 = 9 ∨ seen 9 = seen σ + 1 ∧ todo 9 = todo σ
  · simp

theorem count_next (σ : ℕ) (a b : Bool) :
    next σ a b = 9 ∨ seen (next σ a b) = seen σ + b.toNat ∧ todo (next σ a b) + a.toNat = todo σ := by
  have h1 : touch 9 = 9 := rfl
  have h2 : passR 9 = 9 := rfl
  have := count_passL σ
  --> this : passL σ = 9 ∨ seen (passL σ) = seen σ ∧ todo (passL σ) + 1 = todo σ
  have := count_passR σ
  --> this : passR σ = 9 ∨ seen (passR σ) = seen σ + 1 ∧ todo (passR σ) = todo σ
  have := count_passR (passL σ)
  --> this : passR (passL σ) = 9 ∨ seen (passR (passL σ)) = seen (passL σ) + 1 ∧ todo (passR (passL σ)) = todo (passL σ)
  cases a <;> cases b <;> simp only [next, nextL, nextR, nextB, count_touch] <;> grind

theorem count_scan (σ : ℕ) (l m : List ℕ) :
    scan σ l m = 9 ∨ seen (scan σ l m) = seen σ + m.length ∧ todo (scan σ l m) + l.length = todo σ := by
  induction l, m using push_induction₂ generalizing σ with
  --> ⊢ scan σ [] [] = 9 ∨ seen (scan σ [] []) = seen σ + [].length ∧ todo (scan σ [] []) + [].length = todo σ
  | nil => simp
  | push a b l m ih =>
    --> a b : Bool
    --> ih : ∀ (σ : ℕ), scan σ l m = 9 ∨ seen (scan σ l m) = seen σ + m.length ∧ todo (scan σ l m) + l.length = todo σ
    --> ⊢ scan σ (push a l) (push b m) = 9 ∨ seen (scan σ (push a l) (push b m)) = seen σ + (push b m).length ∧ todo (scan σ (push a l) (push b m)) + (push a l).length = todo σ
    have := ih (next σ a b)
    --> this : scan (next σ a b) l m = 9 ∨ seen (scan (next σ a b) l m) = seen (next σ a b) + m.length ∧ todo (scan (next σ a b) l m) + l.length = todo (next σ a b)
    rw [scan_push, length_push, length_push]
    --> ⊢ scan (next σ a b) l m = 9 ∨ seen (scan (next σ a b) l m) = seen σ + (m.length + b.toNat) ∧ todo (scan (next σ a b) l m) + (l.length + a.toNat) = todo σ
    rcases count_next σ a b with h | h
    --> h : next σ a b = 9
    · simp [h]
    --> h : seen (next σ a b) = seen σ + b.toNat ∧ todo (next σ a b) + a.toNat = todo σ
    · omega

theorem count_out (h : out σ < 22) : seen σ = 2 * nruns (out σ) ∧ todo σ = 0 :=
  (by decide +kernel : ∀ σ ∈ finals, seen σ = 2 * nruns (out σ) ∧ todo σ = 0) σ
    (List.idxOf_lt_length_iff.1 h)

theorem count_init (p : ℕ) : init p = 9 ∨ seen (init p) = 0 ∧ todo (init p) = 2 * nruns p := by
  by_cases h : p < 22
  --> h : p < 22
  · revert p; /-> ⊢ ∀ p < 22, init p = 9 ∨ seen (init p) = 0 ∧ todo (init p) = 2 * nruns p -/ decide +kernel
  --> h : ¬p < 22
  · exact .inl (List.getD_eq_default _ _ (not_lt.1 h))

/-- The nodes below this number are still on the frontier. -/
def live (r : ℕ) : ℕ := 4 + (r + 1) / 2

/-- The order of the nodes along the frontier. -/
def pos (n : ℕ) : ℕ := if n < 4 then n else 11 - n

/-- No component has left the frontier. `C` is the set of admissible colourings of the `K` nodes. -/
def Kept (K : ℕ) (C : (ℕ → Prop) → Prop) (r : ℕ) : Prop :=
  ∀ g, C g → (∀ n < live r, ¬ g n) → ∀ n < K, ¬ g n

abbrev Side (b d a : ℕ) : Prop := pos b < pos a ↔ pos d < pos a

/-- Chords within different classes don't cross. -/
def Planar (r : ℕ) (L : ℕ → ℕ) : Prop :=
  ∀ a < live r, ∀ c < live r, ∀ b < live r, ∀ d < live r,
    L a = L c → L b = L d → L a ≠ L b → (Side b d a ↔ Side b d c)

structure Lab (K : ℕ) (C : (ℕ → Prop) → Prop) (r j : ℕ) (L : ℕ → ℕ) : Prop where
  le : ∀ n < 8, L n ≤ n
  idem : ∀ n < live r, L (L n) = L n
  zero : ∀ n < 8, live r ≤ n → L n = 0
  fresh : ∀ n < 4, j ≤ 2 * n → ∀ n' < live r, L n' = L n → n' = n
  planar : Planar r L
  sound : ∀ g, C g → ∀ n < live r, (g n ↔ g (L n))
  complete : ∀ f : ℕ → Prop, ∃ g, C g ∧ ∀ n < live r, (g n ↔ f (L n))
  kept : Kept K C r
  big : live r ≤ K

def Rep (K : ℕ) (C : (ℕ → Prop) → Prop) (r j σ : ℕ) : Prop :=
  σ = 9 ∧ ¬ Kept K C r ∨ ∃ L, σ = code j r L ∧ Lab K C r j L

def Edge (r j : ℕ) (g : ℕ → Prop) : Prop := j % 2 = 1 ∧ r % 2 = 1 → (g (j / 2) ↔ g (4 + r / 2))

theorem Lab.read (h : Lab K C r j L) (hr : r ≤ 8) (hj : j ≤ 8) :
    seen (code j r L) = j ∧ todo (code j r L) = r ∧ ∀ n < 8, lab (code j r L) n = L n :=
  ⟨seen_code (by omega), todo_code (by omega) (by omega), fun _ =>
    lab_code (by omega) (by omega) fun n hn => (h.le n hn).trans_lt hn⟩

theorem Rep.passR (h : Rep K C r j σ) (hj : j < 8) : Rep K C r (j + 1) (passR σ) := by
  rcases h with ⟨rfl, h⟩ | ⟨L, rfl, h⟩
  --> h : ¬Kept K C r  ⊢ Rep K C r (j + 1) (Core.passR 9)
  · exact .inl ⟨rfl, h⟩
  --> L : ℕ → ℕ;  h : Lab K C r j L  ⊢ Rep K C r (j + 1) (Core.passR (code j r L))
  · refine .inr ⟨L, ?_, { h with fresh := fun n hn hj => h.fresh n hn (by omega) }⟩
    --> ⊢ Core.passR (code j r L) = code (j + 1) r L
    rw [Core.passR, seen_code (by omega), if_pos hj, code, code]; /-> ⊢ j + 16 * r + 256 * (L 0 + 8 * (L 1 + 8 * (L 2 + 8 * (L 3 + 8 * (L 4 + 8 * (L 5 + 8 * (L 6 + 8 * L 7))))))) + 1 = j + 1 + 16 * r + 256 * (L 0 + 8 * (L 1 + 8 * (L 2 + 8 * (L 3 + 8 * (L 4 + 8 * (L 5 + 8 * (L 6 + 8 * L 7))))))) -/ omega

theorem Rep.passL (h : Rep K C (r + 1) j σ) (hr : r < 8) (hj : j ≤ 8) : Rep K C r j (passL σ) := by
  have up {n} (h : n < live r) : n < live (r + 1) := by unfold live at *; /-> h : n < 4 + (r + 1) / 2  ⊢ n < 4 + (r + 1 + 1) / 2 -/ omega
  rcases h with ⟨rfl, h⟩ | ⟨L, rfl, h⟩
  --> h : ¬Kept K C (r + 1)  ⊢ Rep K C r j (Core.passL 9)
  · exact .inl ⟨rfl, fun H => h fun g hg h0 => H g hg fun n hn => h0 n (up hn)⟩
  --> L : ℕ → ℕ;  h : Lab K C (r + 1) j L  ⊢ Rep K C r j (Core.passL (code j (r + 1) L))
  obtain ⟨e1, e2, e3⟩ := h.read hr hj
  --> e1 : seen (code j (r + 1) L) = j;  e2 : todo (code j (r + 1) L) = r + 1
  --> e3 : ∀ n < 8, lab (code j (r + 1) L) n = L n
  rw [Core.passL, e1, e2, if_neg (by omega)]
  --> ⊢ Rep K C r j (if (r + 1) % 2 = 0 then code j (r + 1) L - 16 else if lab (code j (r + 1) L) (4 + (r + 1) / 2) = 4 + (r + 1) / 2 then 9 else code j (r + 1 - 1) fun n => if n < 4 + (r + 1) / 2 then lab (code j (r + 1) L) n else 0)
  by_cases h1 : (r + 1) % 2 = 0
  --> h1 : (r + 1) % 2 = 0
  · have e : live (r + 1) = live r := by unfold live; /-> ⊢ 4 + (r + 1 + 1) / 2 = 4 + (r + 1) / 2 -/ omega
    refine .inr ⟨L, by rw [if_pos h1, code, code]; omega, ?_⟩
    --> ⊢ Lab K C r j L
    obtain ⟨a1, a2, a3, a4, a5, a6, a7, a8, a9⟩ := h
    --> a1 : ∀ n < 8, L n ≤ n;  a2 : ∀ n < live (r + 1), L (L n) = L n
    --> a3 : ∀ n < 8, live (r + 1) ≤ n → L n = 0
    --> a4 : ∀ n < 4, j ≤ 2 * n → ∀ n' < live (r + 1), L n' = L n → n' = n;  a5 : Planar (r + 1) L
    --> a6 : ∀ (g : ℕ → Prop), C g → ∀ n < live (r + 1), g n ↔ g (L n)
    --> a7 : ∀ (f : ℕ → Prop), ∃ g, C g ∧ ∀ n < live (r + 1), g n ↔ f (L n);  a8 : Kept K C (r + 1)
    --> a9 : live (r + 1) ≤ K
    simp only [Planar, Kept, e] at a2 a3 a4 a5 a6 a7 a8 a9
    --> a2 : ∀ n < live r, L (L n) = L n;  a3 : ∀ n < 8, live r ≤ n → L n = 0
    --> a4 : ∀ n < 4, j ≤ 2 * n → ∀ n' < live r, L n' = L n → n' = n
    --> a5 : ∀ a < live r, ∀ c < live r, ∀ b < live r, ∀ d < live r, L a = L c → L b = L d → L a ≠ L b → (Side b d a ↔ Side b d c)
    --> a6 : ∀ (g : ℕ → Prop), C g → ∀ n < live r, g n ↔ g (L n)
    --> a7 : ∀ (f : ℕ → Prop), ∃ g, C g ∧ ∀ n < live r, g n ↔ f (L n)
    --> a8 : ∀ (g : ℕ → Prop), C g → (∀ n < live r, ¬g n) → ∀ n < K, ¬g n;  a9 : live r ≤ K
    exact ⟨a1, a2, a3, a4, a5, a6, a7, a8, a9⟩
  --> h1 : ¬(r + 1) % 2 = 0
  have e : live (r + 1) = live r + 1 := by unfold live; /-> ⊢ 4 + (r + 1 + 1) / 2 = 4 + (r + 1) / 2 + 1 -/ omega
  have h8 : live r < 8 := by unfold live; /-> ⊢ 4 + (r + 1) / 2 < 8 -/ omega
  rw [if_neg h1, ← live, e3 _ h8]
  --> ⊢ Rep K C r j (if L (live r) = live r then 9 else code j (r + 1 - 1) fun n => if n < live r then lab (code j (r + 1) L) n else 0)
  split_ifs with h2
  --> h2 : L (live r) = live r  ⊢ Rep K C r j 9
  · refine .inl ⟨rfl, fun H => ?_⟩
    --> H : Kept K C r  ⊢ False
    obtain ⟨g, hg, hg'⟩ := h.complete (· = live r)
    --> g : ℕ → Prop;  hg : C g;  hg' : ∀ n < live (r + 1), g n ↔ L n = live r
    refine H g hg (fun n hn => ?_) (live r) (by have := h.big; omega) ((hg' _ (by omega)).2 h2)
    --> n : ℕ;  hn : n < live r  ⊢ ¬g n
    have := h.le n (by omega)
    --> this : L n ≤ n
    rw [hg' n (up hn)]; /-> ⊢ ¬L n = live r -/ omega
  --> h2 : ¬L (live r) = live r
  --> ⊢ Rep K C r j (code j (r + 1 - 1) fun n => if n < live r then lab (code j (r + 1) L) n else 0)
  have lt {n} (hn : n < live r) : L n < live r := (h.le n (by omega)).trans_lt hn
  refine .inr ⟨fun n => if n < live r then L n else 0, code_congr fun n hn => by rw [e3 n hn],
    fun n hn => ?_, fun n hn => ?_, fun n _ hn => if_neg (by omega), fun n hn hj n' hn' => ?_,
    fun a ha c hc b hb d hd => ?_, fun g hg n hn => ?_, fun f => ?_, fun g hg h0 => ?_, ?_⟩
  --> n : ℕ;  hn : n < 8  ⊢ (if n < live r then L n else 0) ≤ n
  · split_ifs <;> simp [h.le n hn]
  --> n : ℕ;  hn : n < live r
  --> ⊢ (if (if n < live r then L n else 0) < live r then L (if n < live r then L n else 0) else 0) = if n < live r then L n else 0
  · simp [hn, lt hn, h.idem n (up hn)]
  --> n : ℕ;  hn : n < 4;  hj : j ≤ 2 * n;  n' : ℕ;  hn' : n' < live r
  --> ⊢ ((if n' < live r then L n' else 0) = if n < live r then L n else 0) → n' = n
  · rw [if_pos hn', if_pos (by unfold live; /-> ⊢ n < 4 + (r + 1) / 2 -/ omega)]
    --> ⊢ L n' = L n → n' = n
    exact h.fresh n hn hj n' (up hn')
  --> a : ℕ;  ha : a < live r;  c : ℕ;  hc : c < live r;  b : ℕ;  hb : b < live r;  d : ℕ;  hd : d < live r
  --> ⊢ ((if a < live r then L a else 0) = if c < live r then L c else 0) → ((if b < live r then L b else 0) = if d < live r then L d else 0) → ((if a < live r then L a else 0) ≠ if b < live r then L b else 0) → (Side b d a ↔ Side b d c)
  · simp only [ha, hb, hc, hd, if_true]
    --> ⊢ L a = L c → L b = L d → L a ≠ L b → (Side b d a ↔ Side b d c)
    exact h.planar a (up ha) c (up hc) b (up hb) d (up hd)
  --> g : ℕ → Prop;  hg : C g;  n : ℕ;  hn : n < live r  ⊢ g n ↔ g (if n < live r then L n else 0)
  · rw [if_pos hn]; /-> ⊢ g n ↔ g (L n) -/ exact h.sound g hg n (up hn)
  --> f : ℕ → Prop  ⊢ ∃ g, C g ∧ ∀ n < live r, g n ↔ f (if n < live r then L n else 0)
  · obtain ⟨g, hg, hg'⟩ := h.complete f
    --> g : ℕ → Prop;  hg : C g;  hg' : ∀ n < live (r + 1), g n ↔ f (L n)
    exact ⟨g, hg, fun n hn => by rw [if_pos hn, hg' n (up hn)]⟩
  --> g : ℕ → Prop;  hg : C g;  h0 : ∀ n < live r, ¬g n  ⊢ ∀ n < K, ¬g n
  · refine h.kept g hg fun n hn => ?_
    --> n : ℕ;  hn : n < live (r + 1)
    have := h.le n (by omega)
    --> this : L n ≤ n
    rw [h.sound g hg n hn]
    --> ⊢ ¬g (L n)
    exact h0 _ (by grind only)
  --> ⊢ live r ≤ K
  · have := h.big; /-> this : live (r + 1) ≤ K -/ omega

theorem Lab.merge (h : Lab K C r j L) (hr : r ≤ 8) (hj : j ≤ 8) (odd : j % 2 = 1 ∧ r % 2 = 1)
    {u v : ℕ} (huv : u = j / 2 ∧ v = 4 + r / 2 ∨ v = j / 2 ∧ u = 4 + r / 2) (hle : L u ≤ L v) :
    Lab K (fun g => C g ∧ Edge r j g) r j fun n => if L n = L v then L u else L n := by
  have hu : u < live r := by unfold live; /-> ⊢ u < 4 + (r + 1) / 2 -/ omega
  have hv : v < live r := by unfold live; /-> ⊢ v < 4 + (r + 1) / 2 -/ omega
  have l8 : live r ≤ 8 := by unfold live; /-> ⊢ 4 + (r + 1) / 2 ≤ 8 -/ omega
  have edge (g) : Edge r j g ↔ (g u ↔ g v) := by
    rcases huv with ⟨rfl, rfl⟩ | ⟨rfl, rfl⟩ <;> simp [Edge, odd, Iff.comm]
  refine ⟨fun n hn => ?_, fun n hn => ?_, fun n h8 hn => ?_, fun n hn hj n' hn' => ?_, ?_,
    fun g hg n hn => ?_, fun f => ?_, fun g hg => h.kept g hg.1, h.big⟩
  --> n : ℕ;  hn : n < 8  ⊢ (if L n = L v then L u else L n) ≤ n
  · have := h.le n hn; /-> this : L n ≤ n -/ split_ifs <;> omega
  --> n : ℕ;  hn : n < live r
  --> ⊢ (if L (if L n = L v then L u else L n) = L v then L u else L (if L n = L v then L u else L n)) = if L n = L v then L u else L n
  · by_cases e : L n = L v <;> simp [e, h.idem n hn, h.idem u hu]
  --> n : ℕ;  h8 : n < 8;  hn : live r ≤ n  ⊢ (if L n = L v then L u else L n) = 0
  · have := h.zero n h8 hn; /-> this : L n = 0 -/ split_ifs <;> omega
  --> n : ℕ;  hn : n < 4;  hj : j ≤ 2 * n;  n' : ℕ;  hn' : n' < live r
  --> ⊢ ((if L n' = L v then L u else L n') = if L n = L v then L u else L n) → n' = n
  · have := h.fresh n hn hj n' hn'
    --> this : L n' = L n → n' = n
    have := h.fresh n hn hj u hu
    --> this : L u = L n → u = n
    have := h.fresh n hn hj v hv
    --> this : L v = L n → v = n
    split_ifs <;> omega
  --> ⊢ Planar r fun n => if L n = L v then L u else L n
  · have near (b) (hb : b < live r) (d) (hd : d < live r) (e : L d = L b) (ne : d ≠ b) (h1 : b ≠ u)
        (h2 : b ≠ v) : pos b < pos u ↔ pos b < pos v := by
      have := fun h1 h2 => ne (h.fresh b h1 h2 d hd e)
      --> this : b < 4 → j ≤ 2 * b → False
      unfold live at hb
      --> hb : b < 4 + (r + 1) / 2
      clear hle e hu hv hd ne
      grind only [pos]
    have key (a) (ha : a < live r) (c) (hc : c < live r) (b) (hb : b < live r) (d) (hd : d < live r)
        (e1 : L a = L u) (e2 : L c = L v) (e : L b = L d) (h1 : L b ≠ L u) (h2 : L b ≠ L v) :
        Side b d a ↔ Side b d c := by
      by_cases hbd : b = d
      --> hbd : b = d
      · simp [hbd]
      --> hbd : ¬b = d
      rw [h.planar a ha u hu b hb d hd e1 e (e1 ▸ h1.symm), h.planar c hc v hv b hb d hd e2 e (e2 ▸ h2.symm),
        Side, near b hb d hd e.symm (Ne.symm hbd) (ne_of_apply_ne L h1) (ne_of_apply_ne L h2),
        near d hd b hb e hbd (ne_of_apply_ne L (e ▸ h1)) (ne_of_apply_ne L (e ▸ h2))]
    clear near edge huv odd hle hr hj hu hv
    set L' := fun n => if L n = L v then L u else L n with hL'
    --> ⊢ Planar r L'
    have half (a) (ha : a < live r) (c) (hc : c < live r) (b) (hb : b < live r) (d) (hd : d < live r)
        (e1 : L' a = L' c) (e : L b = L d) (ne : L' a ≠ L' b) : Side b d a ↔ Side b d c := by
      have : L a = L c ∧ L a ≠ L b ∨ (L a = L u ∧ L c = L v ∨ L c = L u ∧ L a = L v) ∧
          L b ≠ L u ∧ L b ≠ L v := by
        simp only [hL'] at e1 ne
        --> e1 : (if L a = L v then L u else L a) = if L c = L v then L u else L c
        --> ne : (if L a = L v then L u else L a) ≠ if L b = L v then L u else L b
        split_ifs at e1 ne <;> omega
      rcases this with ⟨h1, h2⟩ | ⟨⟨h1, h2⟩ | ⟨h1, h2⟩, h3, h4⟩
      --> h1 : L a = L c;  h2 : L a ≠ L b
      · exact h.planar a ha c hc b hb d hd h1 e h2
      --> h1 : L a = L u;  h2 : L c = L v;  h3 : L b ≠ L u;  h4 : L b ≠ L v
      · exact key a ha c hc b hb d hd h1 h2 e h3 h4
      --> h1 : L c = L u;  h2 : L a = L v;  h3 : L b ≠ L u;  h4 : L b ≠ L v
      · exact (key c hc a ha b hb d hd h1 h2 e h3 h4).symm
    intro a ha c hc b hb d hd e1 e2 ne
    --> a : ℕ;  ha : a < live r;  c : ℕ;  hc : c < live r;  b : ℕ;  hb : b < live r;  d : ℕ;  hd : d < live r
    --> e1 : L' a = L' c;  e2 : L' b = L' d;  ne : L' a ≠ L' b  ⊢ Side b d a ↔ Side b d c
    have : L b = L d ∨ L a = L c := by
      simp only [hL'] at e1 e2 ne
      --> e1 : (if L a = L v then L u else L a) = if L c = L v then L u else L c
      --> e2 : (if L b = L v then L u else L b) = if L d = L v then L u else L d
      --> ne : (if L a = L v then L u else L a) ≠ if L b = L v then L u else L b
      split_ifs at e1 e2 ne <;> omega
    rcases this with e | e
    --> e : L b = L d
    · exact half a ha c hc b hb d hd e1 e ne
    --> e : L a = L c
    have := half b hb d hd a ha c hc e2 e ne.symm
    --> this : Side a c b ↔ Side a c d
    have swap {a b} (ha : a < live r) (hb : b < live r) (ne : L' a ≠ L' b) :
        pos a < pos b ↔ ¬ pos b < pos a := by
      have := ne_of_apply_ne L' ne
      --> this : a ≠ b
      unfold pos; /-> ⊢ ((if a < 4 then a else 11 - a) < if b < 4 then b else 11 - b) ↔ ¬(if b < 4 then b else 11 - b) < if a < 4 then a else 11 - a -/ split_ifs <;> omega
    rw [Side, Side, swap ha hb ne, swap hc hb (e1 ▸ ne), swap ha hd (e2 ▸ ne),
      swap hc hd (e1 ▸ e2 ▸ ne)] at this
    --> this : (¬pos b < pos a ↔ ¬pos b < pos c) ↔ (¬pos d < pos a ↔ ¬pos d < pos c)
    exact (by grind only : ∀ p q r s : Prop, ((¬p ↔ ¬q) ↔ (¬r ↔ ¬s)) → ((p ↔ r) ↔ (q ↔ s))) _ _ _ _ this
  --> g : ℕ → Prop;  hg : C g ∧ Edge r j g;  n : ℕ;  hn : n < live r
  --> ⊢ g n ↔ g (if L n = L v then L u else L n)
  · rw [h.sound g hg.1 n hn]
    --> ⊢ g (L n) ↔ g (if L n = L v then L u else L n)
    split_ifs with e
    --> e : L n = L v  ⊢ g (L n) ↔ g (L u)
    · rw [e, ← h.sound g hg.1 u hu, ← h.sound g hg.1 v hv, (edge g).1 hg.2]
    --> e : ¬L n = L v  ⊢ g (L n) ↔ g (L n)
    · rfl
  --> f : ℕ → Prop  ⊢ ∃ g, (C g ∧ Edge r j g) ∧ ∀ n < live r, g n ↔ f (if L n = L v then L u else L n)
  · obtain ⟨g, hg, hg'⟩ := h.complete fun n => f (if n = L v then L u else n)
    --> g : ℕ → Prop;  hg : C g;  hg' : ∀ n < live r, g n ↔ f (if L n = L v then L u else L n)
    exact ⟨g, ⟨hg, by simp [edge, hg' u hu, hg' v hv]⟩, hg'⟩

theorem Rep.congr {C' : (ℕ → Prop) → Prop} (h : Rep K C r j σ) (e : ∀ g, C g ↔ C' g) :
    Rep K C' r j σ := (funext fun g => propext (e g) : C = C') ▸ h

theorem Rep.touch (h : Rep K C r j σ) (hr : r ≤ 8) (hj : j ≤ 8) :
    Rep K (fun g => C g ∧ Edge r j g) r j (touch σ) := by
  rcases h with ⟨rfl, h⟩ | ⟨L, rfl, h⟩
  --> h : ¬Kept K C r  ⊢ Rep K (fun g => C g ∧ Edge r j g) r j (Core.touch 9)
  · refine .inl ⟨rfl, fun H => h fun g hg h0 => H g ⟨hg, fun _ => ?_⟩ h0⟩
    --> H : Kept K (fun g => C g ∧ Edge r j g) r;  g : ℕ → Prop;  hg : C g;  h0 : ∀ n < live r, ¬g n
    --> x✝ : j % 2 = 1 ∧ r % 2 = 1  ⊢ g (j / 2) ↔ g (4 + r / 2)
    exact iff_of_false (h0 _ (by unfold live; omega)) (h0 _ (by unfold live; /-> ⊢ 4 + r / 2 < 4 + (r + 1) / 2 -/ omega))
  --> L : ℕ → ℕ;  h : Lab K C r j L  ⊢ Rep K (fun g => C g ∧ Edge r j g) r j (Core.touch (code j r L))
  obtain ⟨e1, e2, e3⟩ := h.read hr hj
  --> e1 : seen (code j r L) = j;  e2 : todo (code j r L) = r;  e3 : ∀ n < 8, lab (code j r L) n = L n
  rw [Core.touch, relabel, e1, e2]
  --> ⊢ Rep K (fun g => C g ∧ Edge r j g) r j (if j % 2 = 1 ∧ r % 2 = 1 then code j r fun n => if lab (code j r L) n = max (lab (code j r L) (j / 2)) (lab (code j r L) (4 + r / 2)) then min (lab (code j r L) (j / 2)) (lab (code j r L) (4 + r / 2)) else lab (code j r L) n else code j r L)
  split_ifs with odd
  --> odd : j % 2 = 1 ∧ r % 2 = 1  ⊢ Rep K (fun g => C g ∧ Edge r j g) r j (code j r …)
  · rw [e3 (j / 2) (by omega), e3 (4 + r / 2) (by omega)]
    --> ⊢ Rep K (fun g => C g ∧ Edge r j g) r j (code j r fun n => if lab (code j r L) n = max (L (j / 2)) (L (4 + r / 2)) then min (L (j / 2)) (L (4 + r / 2)) else lab (code j r L) n)
    rcases le_total (L (j / 2)) (L (4 + r / 2)) with hle | hle <;>
      exact .inr ⟨_, code_congr fun n hn => by simp [e3 n hn, hle], h.merge hr hj odd (by simp) hle⟩
  --> odd : ¬(j % 2 = 1 ∧ r % 2 = 1)  ⊢ Rep K (fun g => C g ∧ Edge r j g) r j (code j r L)
  · exact Rep.congr (.inr ⟨L, rfl, h⟩) fun g => by simp only [Edge, odd, false_imp_iff, and_true]

theorem Rep.next {a b : Bool} (h : Rep K C (r + a.toNat) j σ) (hr : r + a.toNat ≤ 8)
    (hj : j + b.toNat ≤ 8) (he : ∀ g, C g → Edge (r + a.toNat) j g) :
    Rep K (fun g => C g ∧ Edge r (j + b.toNat) g) r (j + b.toNat) (next σ a b) := by
  cases a <;> cases b
  --> h : Rep K C (r + false.toNat) j σ;  hr : r + false.toNat ≤ 8
  --> he : ∀ (g : ℕ → Prop), C g → Edge (r + false.toNat) j g;  hj : j + false.toNat ≤ 8
  --> ⊢ Rep K (fun g => C g ∧ Edge r (j + false.toNat) g) r (j + false.toNat) (Core.next σ false false)
  · exact h.congr fun g => (and_iff_left_of_imp (he g)).symm
  --> h : Rep K C (r + false.toNat) j σ;  hr : r + false.toNat ≤ 8
  --> he : ∀ (g : ℕ → Prop), C g → Edge (r + false.toNat) j g;  hj : j + true.toNat ≤ 8
  --> ⊢ Rep K (fun g => C g ∧ Edge r (j + true.toNat) g) r (j + true.toNat) (Core.next σ false true)
  · exact (h.passR hj).touch hr hj
  --> h : Rep K C (r + true.toNat) j σ;  hr : r + true.toNat ≤ 8
  --> he : ∀ (g : ℕ → Prop), C g → Edge (r + true.toNat) j g;  hj : j + false.toNat ≤ 8
  --> ⊢ Rep K (fun g => C g ∧ Edge r (j + false.toNat) g) r (j + false.toNat) (Core.next σ true false)
  · exact (h.passL hr hj).touch (by omega) hj
  --> h : Rep K C (r + true.toNat) j σ;  hr : r + true.toNat ≤ 8
  --> he : ∀ (g : ℕ → Prop), C g → Edge (r + true.toNat) j g;  hj : j + true.toNat ≤ 8
  --> ⊢ Rep K (fun g => C g ∧ Edge r (j + true.toNat) g) r (j + true.toNat) (Core.next σ true true)
  · exact ((h.passL hr (by omega)).passR hj).touch (by omega) hj

theorem Rep.scan {l m : List ℕ} (h : Rep K C l.length j σ) (hr : l.length ≤ 8) (hj : j + m.length ≤ 8)
    (he : ∀ g, C g → Edge l.length j g) :
    Rep K (fun g => C g ∧ ∀ y, Edge (l.length - seg l y) (j + seg m y) g) 0 (j + m.length)
      (scan σ l m) := by
  induction l, m using push_induction₂ generalizing C j σ with
  --> h : Rep K C [].length j σ;  hr : [].length ≤ 8;  hj : j + [].length ≤ 8
  --> he : ∀ (g : ℕ → Prop), C g → Edge [].length j g
  --> ⊢ Rep K (fun g => C g ∧ ∀ (y : ℤ), Edge ([].length - seg [] y) (j + seg [] y) g) 0 (j + [].length) (Core.scan σ [] [])
  | nil => rw [scan_nil]; /-> ⊢ Rep K (fun g => C g ∧ ∀ (y : ℤ), Edge ([].length - seg [] y) (j + seg [] y) g) 0 (j + [].length) σ -/ exact h.congr (by simp [Edge])
  | push a b l m ih =>
    --> a b : Bool
    --> ih : ∀ {j σ : ℕ} {C : (ℕ → Prop) → Prop}, Rep K C l.length j σ → l.length ≤ 8 → j + m.length ≤ 8 → (∀ (g : ℕ → Prop), C g → Edge l.length j g) → Rep K (fun g => C g ∧ ∀ (y : ℤ), Edge (l.length - seg l y) (j + seg m y) g) 0 (j + m.length) (Core.scan σ l m)
    --> h : Rep K C (push a l).length j σ;  hr : (push a l).length ≤ 8;  hj : j + (push b m).length ≤ 8
    --> he : ∀ (g : ℕ → Prop), C g → Edge (push a l).length j g
    --> ⊢ Rep K (fun g => C g ∧ ∀ (y : ℤ), Edge ((push a l).length - seg (push a l) y) (j + seg (push b m) y) g) 0 (j + (push b m).length) (Core.scan σ (push a l) (push b m))
    simp only [length_push, scan_push] at *
    --> h : Rep K C (l.length + a.toNat) j σ;  hr : l.length + a.toNat ≤ 8;  hj : j + (m.length + b.toNat) ≤ 8
    --> he : ∀ (g : ℕ → Prop), C g → Edge (l.length + a.toNat) j g
    --> ⊢ Rep K (fun g => C g ∧ ∀ (y : ℤ), Edge (l.length + a.toNat - seg (push a l) y) (j + seg (push b m) y) g) 0 (j + (m.length + b.toNat)) (Core.scan (Core.next σ a b) l m)
    rw [show j + (m.length + b.toNat) = j + b.toNat + m.length by omega]
    --> ⊢ Rep K … 0 (j + b.toNat + m.length) (Core.scan (Core.next σ a b) l m)
    refine (ih (h.next hr (by omega) he) (by omega) (by omega) fun _ h => h.2).congr fun g => ?_
    --> g : ℕ → Prop
    --> ⊢ ((C g ∧ Edge l.length (j + b.toNat) g) ∧ ∀ (y : ℤ), Edge (l.length - seg l y) (j + b.toNat + seg m y) g) ↔ …
    rw [and_assoc]
    --> ⊢ (C g ∧ Edge l.length (j + b.toNat) g ∧ …) ↔ …
    refine and_congr_right fun hg => ?_
    --> hg : C g  ⊢ (Edge l.length (j + b.toNat) g ∧ …) ↔ …
    have e {y : ℤ} (hy : 0 ≤ y) : Edge (l.length + a.toNat - seg (push a l) y) (j + seg (push b m) y) g ↔
        Edge (l.length - seg l (y - 1)) (j + b.toNat + seg m (y - 1)) g := by
      rw [seg_push _ _ hy, seg_push _ _ hy, Nat.add_sub_add_right, add_comm (seg m _), add_assoc]
    refine ⟨fun H y => ?_, fun H => ?_⟩
    --> H : Edge l.length (j + b.toNat) g ∧ ∀ (y : ℤ), Edge (l.length - seg l y) (j + b.toNat + seg m y) g
    --> y : ℤ
    · rcases lt_or_ge y 0 with hy | hy
      --> hy : y < 0
      · simpa [seg_neg _ hy] using he g hg
      --> hy : 0 ≤ y
      · exact (e hy).2 (H.2 _)
    --> H : ∀ (y : ℤ), Edge (l.length + a.toNat - seg (push a l) y) (j + seg (push b m) y) g
    --> ⊢ Edge l.length (j + b.toNat) g ∧ ∀ (y : ℤ), Edge (l.length - seg l y) (j + b.toNat + seg m y) g
    have h0 : Edge l.length (j + b.toNat) g := by simpa [seg_neg] using (e le_rfl).1 (H 0)
    refine ⟨h0, fun y => ?_⟩
    --> y : ℤ
    rcases lt_or_ge y 0 with hy | hy
    --> hy : y < 0
    · simpa [seg_neg _ hy] using h0
    --> hy : 0 ≤ y
    · simpa using (e (by omega)).1 (H (y + 1))

theorem blk_facts : ∀ p < 22, ∀ i < 4, blk p i ≤ i ∧ blk p (blk p i) = blk p i ∧
    (nruns p ≤ i → blk p i = i) := by decide +kernel

theorem init_facts : ∀ p < 22, ∀ n < 8,
    let L := lab (init p)
    let f := fun n => blk p (nruns p + 3 - n)
    L n ≤ n ∧ L (L n) = L n ∧ (4 + nruns p ≤ n → L n = 0) ∧ (n < 4 → L n = n) ∧
      (4 ≤ n → n < 4 + nruns p → 4 ≤ L n ∧ f (L n) = f n ∧ L (nruns p + 3 - f n) = L n) := by
  dsimp only
  --> ⊢ ∀ p < 22, ∀ n < 8, lab (init p) n ≤ n ∧ lab (init p) (lab (init p) n) = lab (init p) n ∧ (4 + nruns p ≤ n → lab (init p) n = 0) ∧ (n < 4 → lab (init p) n = n) ∧ (4 ≤ n → n < 4 + nruns p → 4 ≤ lab (init p) n ∧ blk p (nruns p + 3 - lab (init p) n) = blk p (nruns p + 3 - n) ∧ lab (init p) (nruns p + 3 - blk p (nruns p + 3 - n)) = lab (init p) n)
  decide +kernel

theorem init_planar : ∀ p < 22, ∀ a ∈ [4, 5, 6, 7].take (nruns p), ∀ c ∈ [4, 5, 6, 7].take (nruns p),
    lab (init p) a = lab (init p) c → ∀ b ∈ [4, 5, 6, 7].take (nruns p), lab (init p) a ≠ lab (init p) b →
    ∀ d ∈ [4, 5, 6, 7].take (nruns p), lab (init p) b = lab (init p) d → (Side b d a ↔ Side b d c) := by
  decide +kernel

theorem rep_init {p : ℕ} (hp : p < 22) :
    Rep (4 + nruns p) (fun g => Resp p fun i => g (nruns p + 3 - i)) (2 * nruns p) 0 (init p) := by
  have e : live (2 * nruns p) = 4 + nruns p := by unfold live; /-> ⊢ 4 + (2 * nruns p + 1) / 2 = 4 + nruns p -/ omega
  have k4 := nruns_le p
  --> k4 : nruns p ≤ 4
  have h := init_facts p hp
  --> h : ∀ n < 8, have L := lab (init p); have f := fun n => blk p (nruns p + 3 - n); L n ≤ n ∧ L (L n) = L n ∧ (4 + nruns p ≤ n → L n = 0) ∧ (n < 4 → L n = n) ∧ (4 ≤ n → n < 4 + nruns p → 4 ≤ L n ∧ f (L n) = f n ∧ L (nruns p + 3 - f n) = L n)
  have hpl := init_planar p hp
  --> hpl : ∀ a ∈ List.take (nruns p) [4, 5, 6, 7], ∀ c ∈ List.take (nruns p) [4, 5, 6, 7], lab (init p) a = lab (init p) c → ∀ b ∈ List.take (nruns p) [4, 5, 6, 7], lab (init p) a ≠ lab (init p) b → ∀ d ∈ List.take (nruns p) [4, 5, 6, 7], lab (init p) b = lab (init p) d → (Side b d a ↔ Side b d c)
  refine .inr ⟨lab (init p), (by decide +kernel : ∀ p < 22, init p = code 0 (2 * nruns p) (lab (init p))) p hp, ?_⟩
  --> ⊢ Lab (4 + nruns p) (fun g => Resp p fun i => g (nruns p + 3 - i)) (2 * nruns p) 0 (lab (init p))
  generalize lab (init p) = L at h hpl
  --> L : ℕ → ℕ;  h : ∀ n < 8, have L := L; …
  --> hpl : ∀ a ∈ List.take (nruns p) [4, 5, 6, 7], ∀ c ∈ List.take (nruns p) [4, 5, 6, 7], L a = L c → ∀ b ∈ List.take (nruns p) [4, 5, 6, 7], L a ≠ L b → ∀ d ∈ List.take (nruns p) [4, 5, 6, 7], L b = L d → (Side b d a ↔ Side b d c)
  --> ⊢ Lab (4 + nruns p) (fun g => Resp p fun i => g (nruns p + 3 - i)) (2 * nruns p) 0 L
  choose h1 h2 h3 h4 h5 using h
  --> h1 : ∀ n < 8, L n ≤ n;  h2 : ∀ n < 8, L (L n) = L n;  h3 : ∀ n < 8, 4 + nruns p ≤ n → L n = 0
  --> h4 : ∀ n < 8, n < 4 → L n = n
  --> h5 : ∀ n < 8, 4 ≤ n → n < 4 + nruns p → 4 ≤ L n ∧ (fun n => blk p (nruns p + 3 - n)) (L n) = (fun n => blk p (nruns p + 3 - n)) n ∧ L (nruns p + 3 - (fun n => blk p (nruns p + 3 - n)) n) = L n
  dsimp only at h5
  --> h5 : ∀ n < 8, 4 ≤ n → n < 4 + nruns p → 4 ≤ L n ∧ blk p (nruns p + 3 - L n) = blk p (nruns p + 3 - n) ∧ L (nruns p + 3 - blk p (nruns p + 3 - n)) = L n
  constructor
  all_goals try simp only [Planar, Kept, e]
  --> ⊢ ∀ n < 8, L n ≤ n
  · exact h1
  --> ⊢ ∀ n < 4 + nruns p, L (L n) = L n
  · exact fun n hn => h2 n (by omega)
  --> ⊢ ∀ n < 8, 4 + nruns p ≤ n → L n = 0
  · exact h3
  --> ⊢ ∀ n < 4, 0 ≤ 2 * n → ∀ n' < 4 + nruns p, L n' = L n → n' = n
  · intro n hn _ n' hn'
    --> n : ℕ;  hn : n < 4;  a✝ : 0 ≤ 2 * n;  n' : ℕ;  hn' : n' < 4 + nruns p
    have := h4 n (by omega); have := h4 n' (by omega); have := h5 n' (by omega)
    --> this✝¹ : n < 4 → L n = n;  this✝ : n' < 4 → L n' = n'
    --> this : 4 ≤ n' → n' < 4 + nruns p → 4 ≤ L n' ∧ blk p (nruns p + 3 - L n') = blk p (nruns p + 3 - n') ∧ L (nruns p + 3 - blk p (nruns p + 3 - n')) = L n'
    omega
  --> ⊢ ∀ a < 4 + nruns p, ∀ c < 4 + nruns p, ∀ b < 4 + nruns p, ∀ d < 4 + nruns p, L a = L c → L b = L d → L a ≠ L b → (Side b d a ↔ Side b d c)
  · intro a ha c hc b hb d hd e1 e2 ne
    --> a : ℕ;  ha : a < 4 + nruns p;  c : ℕ;  hc : c < 4 + nruns p;  b : ℕ;  hb : b < 4 + nruns p;  d : ℕ
    --> hd : d < 4 + nruns p;  e1 : L a = L c;  e2 : L b = L d;  ne : L a ≠ L b  ⊢ Side b d a ↔ Side b d c
    by_cases hac : a = c
    --> hac : a = c
    · rw [hac]
    --> hac : ¬a = c
    by_cases hbd : b = d
    --> hbd : b = d
    · simp [hbd]
    --> hbd : ¬b = d
    have mem {a c} (ha : a < 4 + nruns p) (hc : c < 4 + nruns p) (e : L a = L c) (ne : a ≠ c) :
        a ∈ [4, 5, 6, 7].take (nruns p) := by
      have := h4 a (by omega); have := h4 c (by omega); have := h5 c (by omega)
      --> this✝¹ : a < 4 → L a = a;  this✝ : c < 4 → L c = c
      --> this : 4 ≤ c → c < 4 + nruns p → 4 ≤ L c ∧ blk p (nruns p + 3 - L c) = blk p (nruns p + 3 - c) ∧ L (nruns p + 3 - blk p (nruns p + 3 - c)) = L c
      exact (by decide : ∀ k ≤ 4, ∀ a < 4 + k, 4 ≤ a → a ∈ [4, 5, 6, 7].take k) _ k4 a ha (by omega)
    exact hpl a (mem ha hc e1 hac) c (mem hc ha e1.symm (Ne.symm hac)) e1 b (mem hb hd e2 hbd) ne
      d (mem hd hb e2.symm (Ne.symm hbd)) e2
  --> ⊢ ∀ (g : ℕ → Prop), (Resp p fun i => g (nruns p + 3 - i)) → ∀ n < 4 + nruns p, g n ↔ g (L n)
  · intro g hg n hn
    --> g : ℕ → Prop;  hg : Resp p fun i => g (nruns p + 3 - i);  n : ℕ;  hn : n < 4 + nruns p
    rcases lt_or_ge n 4 with h | h
    --> h : n < 4
    · rw [h4 n (by omega) h]
    --> h : 4 ≤ n
    obtain ⟨a1, a2, -⟩ := h5 n (by omega) h hn
    --> a1 : 4 ≤ L n;  a2 : blk p (nruns p + 3 - L n) = blk p (nruns p + 3 - n)
    have := h1 n (by omega)
    --> this : L n ≤ n
    have := (hg (nruns p + 3 - n) (by omega)).trans (a2 ▸ hg (nruns p + 3 - L n) (by omega)).symm
    --> this : (fun i => g (nruns p + 3 - i)) (nruns p + 3 - n) ↔ (fun i => g (nruns p + 3 - i)) (nruns p + 3 - L n)
    dsimp only at this
    --> this : g (nruns p + 3 - (nruns p + 3 - n)) ↔ g (nruns p + 3 - (nruns p + 3 - L n))
    rwa [Nat.sub_sub_self (by omega), Nat.sub_sub_self (by omega)] at this
  --> ⊢ ∀ (f : ℕ → Prop), ∃ g, (Resp p fun i => g (nruns p + 3 - i)) ∧ ∀ n < 4 + nruns p, g n ↔ f (L n)
  · refine fun f => ⟨fun n => f (L n), fun i hi => ?_, fun _ _ => .rfl⟩
    --> f : ℕ → Prop;  i : ℕ;  hi : i < nruns p
    --> ⊢ (fun i => (fun n => f (L n)) (nruns p + 3 - i)) i ↔ (fun i => (fun n => f (L n)) (nruns p + 3 - i)) (blk p i)
    have := (h5 (nruns p + 3 - i) (by omega) (by omega) (by omega)).2.2
    --> this : L (nruns p + 3 - blk p (nruns p + 3 - (nruns p + 3 - i))) = L (nruns p + 3 - i)
    rw [Nat.sub_sub_self (by omega)] at this
    --> this : L (nruns p + 3 - blk p i) = L (nruns p + 3 - i)
    simp only [this]
  --> ⊢ ∀ (g : ℕ → Prop), (Resp p fun i => g (nruns p + 3 - i)) → (∀ n < 4 + nruns p, ¬g n) → ∀ n < 4 + nruns p, ¬g n
  · exact fun _ _ h => h
  --> ⊢ 4 + nruns p ≤ 4 + nruns p
  · exact le_rfl

theorem final_facts : ∀ k < 4, ∀ a ≤ 1, ∀ b ≤ 2, ∀ c ≤ 3,
    (k < 1 → a = 1) ∧ (k < 2 → b = 2) ∧ (k < 3 → c = 3) ∧ (b = 1 → a = 1) ∧ (c = 1 → a = 1 ∧ b ≠ 0) ∧
      (c = 2 → b = 2) →
    let q := out (2 * (k + 1) + 256 * (8 * (a + 8 * (b + 8 * c))))
    q < 22 ∧ blk q 0 = 0 ∧ blk q 1 = a ∧ blk q 2 = b ∧ blk q 3 = c := by
  dsimp only
  --> ⊢ ∀ k < 4, ∀ a ≤ 1, ∀ b ≤ 2, ∀ c ≤ 3, … → … < 22 ∧ blk (out (2 * (k + 1) + 256 * (8 * (a + 8 * (b + 8 * c))))) 0 = 0 ∧ blk (out (2 * (k + 1) + 256 * (8 * (a + 8 * (b + 8 * c))))) 1 = a ∧ blk (out (2 * (k + 1) + 256 * (8 * (a + 8 * (b + 8 * c))))) 2 = b ∧ blk (out (2 * (k + 1) + 256 * (8 * (a + 8 * (b + 8 * c))))) 3 = c
  decide +kernel

theorem Lab.final {k : ℕ} (h : Lab K C 0 (2 * (k + 1)) L) (hk : k < 4) :
    out (code (2 * (k + 1)) 0 L) < 22 ∧ ∀ n < 4, blk (out (code (2 * (k + 1)) 0 L)) n = L n := by
  have e0 : L 0 = 0 := Nat.le_zero.1 (h.le 0 (by omega))
  have fix (n) (hn : n < 4) (hk : k < n) : L n = n :=
    h.fresh n hn (by omega) (L n) ((h.le n (by omega)).trans_lt hn) (h.idem n hn)
  have idem (n) (hn : n < 4) {a} (e : L n = a) : L a = a := e ▸ h.idem n hn
  have e : code (2 * (k + 1)) 0 L = 2 * (k + 1) + 256 * (8 * (L 1 + 8 * (L 2 + 8 * L 3))) := by
    simp [code, e0, h.zero, live]
  have := final_facts k hk _ (h.le 1 (by omega)) _ (h.le 2 (by omega)) _ (h.le 3 (by omega))
    ⟨fix 1 (by omega), fix 2 (by omega), fix 3 (by omega), idem 2 (by omega), fun h3 => by
      --> h3 : L 3 = 1  ⊢ L 1 = 1 ∧ L 2 ≠ 0
      have h1 := idem 3 (by omega) h3
      --> h1 : L 1 = 1
      refine ⟨h1, fun h2 => absurd (h.planar 0 (by decide) 2 (by decide) 1 (by decide) 3 (by decide)
        (by omega) (by omega) (by omega)) (by decide)⟩, idem 3 (by omega)⟩
  --> this : have q := out (2 * (k + 1) + 256 * (8 * (L 1 + 8 * (L 2 + 8 * L 3)))); q < 22 ∧ blk q 0 = 0 ∧ blk q 1 = L 1 ∧ blk q 2 = L 2 ∧ blk q 3 = L 3
  rw [← e] at this
  --> this : have q := out (code (2 * (k + 1)) 0 L); q < 22 ∧ blk q 0 = 0 ∧ blk q 1 = L 1 ∧ blk q 2 = L 2 ∧ blk q 3 = L 3
  obtain ⟨a1, a2, a3, a4, a5⟩ := this
  --> a1 : out (code (2 * (k + 1)) 0 L) < 22;  a2 : blk (out (code (2 * (k + 1)) 0 L)) 0 = 0
  --> a3 : blk (out (code (2 * (k + 1)) 0 L)) 1 = L 1;  a4 : blk (out (code (2 * (k + 1)) 0 L)) 2 = L 2
  --> a5 : blk (out (code (2 * (k + 1)) 0 L)) 3 = L 3
  exact ⟨a1, fun n hn => by interval_cases n <;> omega⟩

theorem seg_cons (a : ℕ) (l : List ℕ) (y : ℤ) : seg (a :: l) y = seg (0 :: l) (y - a) := by simp [seg]

/-- The admissible colourings of all the nodes. -/
def Adm (s : State) (d : ℤ) (m : List ℕ) (g : ℕ → Prop) : Prop :=
  Resp s.1 (fun i => g (nruns s.1 + 3 - i)) ∧ Link s.2 d m (fun i => g (nruns s.1 + 3 - i)) g

theorem rep_step {s : State} (hs : Valid s) (d : ℤ) {m : List ℕ} (hm : m.length < 8) :
    Rep (4 + nruns s.1) (Adm s d m) 0 (m.length + 1)
      (scan (init s.1) ((-d).toNat :: s.2) (d.toNat :: m)) := by
  have k4 := nruns_le s.1
  --> k4 : nruns s.1 ≤ 4
  have hl : ((-d).toNat :: s.2).length = 2 * nruns s.1 := hs
  have h := Rep.scan (m := d.toNat :: m) (hl ▸ rep_init hs.lt) (by omega) (by simp; omega) (by simp [Edge])
  --> h : Rep (4 + nruns s.1) (fun g => (Resp s.1 fun i => g (nruns s.1 + 3 - i)) ∧ ∀ (y : ℤ), Edge (((-d).toNat :: s.2).length - seg ((-d).toNat :: s.2) y) (0 + seg (d.toNat :: m) y) g) 0 (0 + (d.toNat :: m).length) (scan (init s.1) ((-d).toNat :: s.2) (d.toNat :: m))
  simp only [zero_add, hl] at h
  --> h : Rep (4 + nruns s.1) (fun g => … ∧ ∀ (y : ℤ), Edge (2 * nruns s.1 - seg ((-d).toNat :: s.2) y) (seg (d.toNat :: m) y) g) 0 (d.toNat :: m).length …
  refine h.congr fun g => and_congr_right fun _ => (Equiv.subRight (d.toNat : ℤ)).forall_congr fun y => ?_
  --> g : ℕ → Prop;  x✝ : Resp s.1 fun i => g (nruns s.1 + 3 - i);  y : ℤ
  --> ⊢ Edge (2 * nruns s.1 - seg ((-d).toNat :: s.2) y) (seg (d.toNat :: m) y) g ↔ seg (0 :: s.2) ((Equiv.subRight ↑d.toNat) y + d) % 2 = 1 → seg (0 :: m) ((Equiv.subRight ↑d.toNat) y) % 2 = 1 → ((fun i => g (nruns s.1 + 3 - i)) (seg (0 :: s.2) ((Equiv.subRight ↑d.toNat) y + d) / 2) ↔ g (seg (0 :: m) ((Equiv.subRight ↑d.toNat) y) / 2))
  rw [seg_cons _ s.2, seg_cons _ m, Equiv.subRight_apply, show y - d.toNat + d = y - (-d).toNat by omega]
  --> ⊢ Edge (2 * nruns s.1 - seg (0 :: s.2) (y - ↑(-d).toNat)) (seg (0 :: m) (y - ↑d.toNat)) g ↔ seg (0 :: s.2) (y - ↑(-d).toNat) % 2 = 1 → seg (0 :: m) (y - ↑d.toNat) % 2 = 1 → ((fun i => g (nruns s.1 + 3 - i)) (seg (0 :: s.2) (y - ↑(-d).toNat) / 2) ↔ g (seg (0 :: m) (y - ↑d.toNat) / 2))
  have : _ ≤ 2 * nruns s.1 := (seg_le (0 :: s.2) (y - (-d).toNat)).trans hl.le
  --> this : seg (0 :: s.2) (y - ↑(-d).toNat) ≤ 2 * nruns s.1
  generalize seg (0 :: s.2) _ = i at this
  --> i : ℕ;  this : i ≤ 2 * nruns s.1
  --> ⊢ Edge (2 * nruns s.1 - i) (seg (0 :: m) (y - ↑d.toNat)) g ↔ i % 2 = 1 → seg (0 :: m) (y - ↑d.toNat) % 2 = 1 → ((fun i => g (nruns s.1 + 3 - i)) (i / 2) ↔ g (seg (0 :: m) (y - ↑d.toNat) / 2))
  by_cases hi : i % 2 = 1
  --> hi : i % 2 = 1
  · rw [Edge, show 4 + (2 * nruns s.1 - i) / 2 = nruns s.1 + 3 - i / 2 by omega,
      show (2 * nruns s.1 - i) % 2 = 1 by omega]
    --> ⊢ seg (0 :: m) (y - ↑d.toNat) % 2 = 1 ∧ 1 = 1 → (g (seg (0 :: m) (y - ↑d.toNat) / 2) ↔ g (nruns s.1 + 3 - i / 2)) ↔ …
    simp [hi, Iff.comm]
  --> hi : ¬i % 2 = 1
  · exact iff_of_true (fun _ => by omega) fun _ => by omega

end Dfa

open Dfa

variable {s t : State} {d : ℤ} {p q : ℕ} {l m : List ℕ} {c c' e e' : ℕ → Prop}

theorem blk_le {i : ℕ} (h : i < nruns p) : blk p i ≤ i :=
  (blk_facts p (nruns_pos.1 (by omega)) i (h.trans_le (nruns_le p))).1

theorem blk_blk {i : ℕ} (h : i < nruns p) : blk p (blk p i) = blk p i :=
  (blk_facts p (nruns_pos.1 (by omega)) i (h.trans_le (nruns_le p))).2.1

theorem Resp.congr (h : Resp p c) (he : ∀ i < nruns p, (e i ↔ c i)) : Resp p e := fun i hi => by
  --> ⊢ e i ↔ e (blk p i)
  rw [he i hi, he _ ((blk_le hi).trans_lt hi), h i hi]

theorem Valid.run_lt (hs : Valid s) {y : ℤ} (h : seg (0 :: s.2) y % 2 = 1) :
    seg (0 :: s.2) y / 2 < nruns s.1 := by
  have := (seg_le (0 :: s.2) y).trans (le_of_eq hs); /-> this : seg (0 :: s.2) y ≤ 2 * nruns s.1 -/ omega

theorem Dfa.exists_adm (hs : Valid s) (hm : m.length < 8) (h1 : Resp s.1 c) (h2 : Link s.2 d m c c') :
    ∃ g, Adm s d m g ∧ (∀ n < 4, (g n ↔ c' n)) ∧ ∀ i < nruns s.1, (g (nruns s.1 + 3 - i) ↔ c i) := by
  let g := fun n => if n < 4 then c' n else c (nruns s.1 + 3 - n)
  have a1 (n) (hn : n < 4) : g n ↔ c' n := by simp [g, hn]
  have a2 (i) (hi : i < nruns s.1) : g (nruns s.1 + 3 - i) ↔ c i := by
    simp only [g]; /-> ⊢ (if nruns s.1 + 3 - i < 4 then c' (nruns s.1 + 3 - i) else c (nruns s.1 + 3 - (nruns s.1 + 3 - i))) ↔ c i -/ rw [if_neg (by omega), Nat.sub_sub_self (by omega)]
  refine ⟨g, ⟨h1.congr a2, fun y o1 o2 => ?_⟩, a1, a2⟩
  --> y : ℤ;  o1 : seg (0 :: s.2) (y + d) % 2 = 1;  o2 : seg (0 :: m) y % 2 = 1
  --> ⊢ (fun i => g (nruns s.1 + 3 - i)) (seg (0 :: s.2) (y + d) / 2) ↔ g (seg (0 :: m) y / 2)
  have : _ ≤ m.length + 1 := seg_le (0 :: m) y
  --> this : seg (0 :: m) y ≤ m.length + 1
  exact (a2 _ (hs.run_lt o1)).trans ((h2 y o1 o2).trans (a1 _ (by omega)).symm)

theorem valid_of_step (h : step s d m < 22) : Valid s ∧ Valid (step s d m, m) := by
  have := count_out h
  --> this : seen (scan (init s.1) ((-d).toNat :: s.2) (d.toNat :: m)) = 2 * nruns (out (scan (init s.1) ((-d).toNat :: s.2) (d.toNat :: m))) ∧ todo (scan (init s.1) ((-d).toNat :: s.2) (d.toNat :: m)) = 0
  unfold step at h
  --> h : out (scan (init s.1) ((-d).toNat :: s.2) (d.toNat :: m)) < 22
  rcases count_init s.1 with e | e1
  --> e : init s.1 = 9
  · simp [e] at h
  --> e1 : seen (init s.1) = 0 ∧ todo (init s.1) = 2 * nruns s.1
  rcases count_scan (init s.1) ((-d).toNat :: s.2) (d.toNat :: m) with e | e2
  --> e : scan (init s.1) ((-d).toNat :: s.2) (d.toNat :: m) = 9
  · simp [e] at h
  --> e2 : seen (scan (init s.1) ((-d).toNat :: s.2) (d.toNat :: m)) = seen (init s.1) + (d.toNat :: m).length ∧ todo (scan (init s.1) ((-d).toNat :: s.2) (d.toNat :: m)) + ((-d).toNat :: s.2).length = todo (init s.1)
  simp only [Valid, step, List.length_cons] at *
  --> e2 : … = seen (init s.1) + (m.length + 1) ∧ … + (s.2.length + 1) = todo (init s.1)
  --> ⊢ s.2.length + 1 = 2 * nruns s.1 ∧ m.length + 1 = 2 * nruns (out (scan (init s.1) ((-d).toNat :: s.2) (d.toNat :: m)))
  omega

theorem step_spec (hs : Valid s) (hm : m.length % 2 = 1 ∧ m.length < 8) (d : ℤ) :
    step s d m = 22 ∧ ¬ Survives s d m ∨ step s d m < 22 ∧ Survives s d m ∧
      ∀ c', Resp (step s d m) c' ↔ ∃ c, Resp s.1 c ∧ Link s.2 d m c c' := by
  rcases rep_step hs d hm.2 with ⟨e, h⟩ | ⟨L, e, h⟩
  --> e : scan (init s.1) ((-d).toNat :: s.2) (d.toNat :: m) = 9;  h : ¬Kept (4 + nruns s.1) (Adm s d m) 0
  · refine .inl ⟨by rw [step, e, out_dead], fun H => h fun g hg h0 n hn => ?_⟩
    --> H : Survives s d m;  g : ℕ → Prop;  hg : Adm s d m g;  h0 : ∀ n < live 0, ¬g n;  n : ℕ
    --> hn : n < 4 + nruns s.1  ⊢ ¬g n
    rcases lt_or_ge n 4 with h4 | h4
    --> h4 : n < 4
    · exact h0 n h4
    --> h4 : 4 ≤ n
    rw [← Nat.sub_sub_self (show n ≤ nruns s.1 + 3 by omega)]
    --> ⊢ ¬g (nruns s.1 + 3 - (nruns s.1 + 3 - n))
    refine H _ hg.1 (fun y o1 o2 => (hg.2 y o1 o2).trans (iff_false_intro (h0 _ ?_))) _ (by omega)
    --> y : ℤ;  o1 : seg (0 :: s.2) (y + d) % 2 = 1;  o2 : seg (0 :: m) y % 2 = 1
    --> ⊢ seg (0 :: m) y / 2 < live 0
    have : _ ≤ m.length + 1 := seg_le (0 :: m) y
    --> this : seg (0 :: m) y ≤ m.length + 1
    unfold live; /-> ⊢ seg (0 :: m) y / 2 < 4 + (0 + 1) / 2 -/ omega
  --> L : ℕ → ℕ;  e : scan (init s.1) ((-d).toNat :: s.2) (d.toNat :: m) = code (m.length + 1) 0 L
  --> h : Lab (4 + nruns s.1) (Adm s d m) 0 (m.length + 1) L
  rw [show m.length + 1 = 2 * (m.length / 2 + 1) by omega] at e h
  --> e : scan (init s.1) ((-d).toNat :: s.2) (d.toNat :: m) = code (2 * (m.length / 2 + 1)) 0 L
  --> h : Lab (4 + nruns s.1) (Adm s d m) 0 (2 * (m.length / 2 + 1)) L
  obtain ⟨h22, hb⟩ := h.final (by omega)
  --> h22 : out (code (2 * (m.length / 2 + 1)) 0 L) < 22
  --> hb : ∀ n < 4, blk (out (code (2 * (m.length / 2 + 1)) 0 L)) n = L n
  rw [← e, ← step] at h22 hb
  --> h22 : step s d m < 22;  hb : ∀ n < 4, blk (step s d m) n = L n
  have k4 := nruns_le (step s d m)
  --> k4 : nruns (step s d m) ≤ 4
  refine .inr ⟨h22, fun c h1 h2 i hi => ?_, fun c' => ⟨fun hc => ?_, fun ⟨c, h1, h2⟩ i hi => ?_⟩⟩
  --> c : ℕ → Prop;  h1 : Resp s.1 c;  h2 : Link s.2 d m c fun x => False;  i : ℕ;  hi : i < nruns s.1
  --> ⊢ ¬c i
  · obtain ⟨g, hg, a1, a2⟩ := exists_adm hs hm.2 h1 h2
    --> g : ℕ → Prop;  hg : Adm s d m g;  a1 : ∀ n < 4, g n ↔ False
    --> a2 : ∀ i < nruns s.1, g (nruns s.1 + 3 - i) ↔ c i
    exact (a2 i hi).not.1 (h.kept g hg (fun n hn => (a1 n hn).1) _ (by omega))
  --> c' : ℕ → Prop;  hc : Resp (step s d m) c'  ⊢ ∃ c, Resp s.1 c ∧ Link s.2 d m c c'
  · obtain ⟨g, hg, a1⟩ := h.complete c'
    --> g : ℕ → Prop;  hg : Adm s d m g;  a1 : ∀ n < live 0, g n ↔ c' (L n)
    refine ⟨_, hg.1, fun y o1 o2 => ?_⟩
    --> y : ℤ;  o1 : seg (0 :: s.2) (y + d) % 2 = 1;  o2 : seg (0 :: m) y % 2 = 1
    --> ⊢ g (nruns s.1 + 3 - seg (0 :: s.2) (y + d) / 2) ↔ c' (seg (0 :: m) y / 2)
    have := (valid_of_step h22).2.run_lt o2
    --> this : seg (0 :: (step s d m, m).2) y / 2 < nruns (step s d m, m).1
    refine (hg.2 y o1 o2).trans ?_
    --> ⊢ g (seg (0 :: m) y / 2) ↔ c' (seg (0 :: m) y / 2)
    rw [a1 _ (this.trans_le k4), hc _ this, hb _ (this.trans_le k4)]
  --> c' : ℕ → Prop;  x✝ : ∃ c, Resp s.1 c ∧ Link s.2 d m c c';  i : ℕ;  hi : i < nruns (step s d m)
  --> c : ℕ → Prop;  h1 : Resp s.1 c;  h2 : Link s.2 d m c c'  ⊢ c' i ↔ c' (blk (step s d m) i)
  · obtain ⟨g, hg, a1, -⟩ := exists_adm hs hm.2 h1 h2
    --> g : ℕ → Prop;  hg : Adm s d m g;  a1 : ∀ n < 4, g n ↔ c' n
    have h4 := hi.trans_le k4
    --> h4 : i < 4
    rw [← a1 i h4, ← a1 _ ((blk_le hi).trans_lt h4), hb i h4, h.sound g hg i h4]

theorem Valid.length (hs : Valid s) : s.2.length % 2 = 1 ∧ s.2.length < 8 := by
  have := nruns_le s.1; unfold Valid at hs; /-> hs : s.2.length + 1 = 2 * nruns s.1;  this : nruns s.1 ≤ 4 -/ omega

theorem step_lt_iff : step s d m < 22 ↔ Valid s ∧ (m.length % 2 = 1 ∧ m.length < 8) ∧ Survives s d m := by
  refine ⟨fun h => ?_, fun ⟨hs, hm, h⟩ => ((step_spec hs hm d).resolve_left (·.2 h)).1⟩
  --> h : step s d m < 22  ⊢ Valid s ∧ (m.length % 2 = 1 ∧ m.length < 8) ∧ Survives s d m
  obtain ⟨hs, ht⟩ := valid_of_step h
  --> hs : Valid s;  ht : Valid (step s d m, m)
  exact ⟨hs, ht.length, ((step_spec hs ht.length d).resolve_left (h.ne ·.1)).2.1⟩

theorem resp_step (h : step s d m < 22) : Resp (step s d m) c' ↔ ∃ c, Resp s.1 c ∧ Link s.2 d m c c' := by
  obtain ⟨hs, ht⟩ := valid_of_step h
  --> hs : Valid s;  ht : Valid (step s d m, m)
  exact ((step_spec hs ht.length d).resolve_left (h.ne ·.1)).2.2 c'

end Core
end

section -- Core.Kernel
/-! Facts about the kernels `N`, `J` and `K = N J`. -/

namespace Core

open scoped ENNReal

variable {s t : State} {d : ℤ} {p q : ℕ} {l m : List ℕ} {c c' : ℕ → Prop}

abbrev Step (s : State) (d : ℤ) (t : State) : Prop := t.1 < 22 ∧ step s d t.2 = t.1

theorem Step.lt (h : Step s d t) : step s d t.2 < 22 := h.2.trans_lt h.1

theorem Step.valid (h : Step s d t) : Valid s ∧ Valid t := by simpa [h.2] using valid_of_step h.lt

theorem Step.resp (h : Step s d t) : Resp t.1 c' ↔ ∃ c, Resp s.1 c ∧ Link s.2 d t.2 c c' :=
  h.2 ▸ resp_step h.lt

theorem seg_odd (hl : l.length % 2 = 1) {y : ℤ} (h : seg (0 :: l) y % 2 = 1) : 0 ≤ y ∧ y < span l := by
  have := @seg_neg (0 :: l) y
  --> this : y < 0 → seg (0 :: l) y = 0
  have := @seg_top (0 :: l) y
  --> this : ↑(span (0 :: l)) ≤ y + 1 → seg (0 :: l) y = (0 :: l).length
  simp only [span_cons, List.length_cons] at this
  --> this : ↑(0 + 1 + span l) ≤ y + 1 → seg (0 :: l) y = l.length + 1
  omega

@[simp] theorem seg_zero (l : List ℕ) : seg (0 :: l) 0 = 1 := by simp [seg, seg_neg]

theorem seg_s0 {y : ℤ} : seg (0 :: s0.2) y % 2 = 1 ↔ y = 0 :=
  ⟨fun h => by have : _ ∧ y < 1 := seg_odd rfl h; omega, by simp +contextual⟩

theorem step_bound (h : step s d m < 22) : -span m < d ∧ d < span s.2 := by
  obtain ⟨hs, hm, h⟩ := step_lt_iff.1 h
  --> hs : Valid s;  hm : m.length % 2 = 1 ∧ m.length < 8;  h : Survives s d m
  by_contra hd
  --> hd : ¬(-↑(span m) < d ∧ d < ↑(span s.2))  ⊢ False
  refine h (fun _ => True) (fun _ _ => .rfl) (fun y o1 o2 => ?_) 0 (nruns_pos.2 hs.lt) trivial
  --> y : ℤ;  o1 : seg (0 :: s.2) (y + d) % 2 = 1;  o2 : seg (0 :: m) y % 2 = 1
  --> ⊢ (fun x => True) (seg (0 :: s.2) (y + d) / 2) ↔ (fun x => False) (seg (0 :: m) y / 2)
  have := seg_odd hs.length.1 o1
  --> this : 0 ≤ y + d ∧ y + d < ↑(span s.2)
  have := seg_odd hm.1 o2
  --> this : 0 ≤ y ∧ y < ↑(span m)
  exact (hd (by omega)).elim

theorem N_eq_sum {F : Finset ℤ} (hF : ∀ d : ℤ, -span t.2 < d ∧ d < span s.2 → d ∈ F) :
    N s t = ∑ d ∈ F, if Step s d t then 1 else 0 := by
  rw [N, ← Finset.card_filter, ← Set.ncard_coe_finset, Finset.coe_filter]
  --> ⊢ {d | t.1 < 22 ∧ step s d t.2 = t.1}.ncard = {x | x ∈ F ∧ Step s x t}.ncard
  exact congrArg _ (Set.ext fun d => (and_iff_right_of_imp fun h => hF d (step_bound (Step.lt h))).symm)

theorem hasSum_N {R : Type*} [AddCommMonoidWithOne R] [TopologicalSpace R] (s t : State) :
    HasSum (fun d => if Step s d t then 1 else 0) (N s t : R) := by
  rw [N_eq_sum fun d => Finset.mem_Ioo.2]
  --> ⊢ HasSum … ↑(∑ d ∈ Finset.Ioo (-↑(span t.2)) ↑(span s.2), if Step s d t then 1 else 0)
  push_cast
  --> ⊢ HasSum … …
  exact hasSum_sum_of_ne_finset_zero fun d hd => if_neg fun h => hd (Finset.mem_Ioo.2 (step_bound h.lt))

theorem N_eq_tsum (s t : State) : (N s t : ℝ≥0∞) = ∑' d, if Step s d t then 1 else 0 :=
  (hasSum_N s t).tsum_eq.symm

theorem valid_of_N (h : N s t ≠ 0) : Valid s ∧ Valid t :=
  (Set.nonempty_of_ncard_ne_zero h).elim fun _ => Step.valid

theorem Step.one_le_N (h : Step s d t) : (1 : ℝ≥0∞) ≤ N s t := by
  rw [N_eq_tsum]; /-> ⊢ 1 ≤ ∑' (d : ℤ), if Step s d t then 1 else 0 -/ exact le_trans (by rw [if_pos h]) (ENNReal.le_tsum d)

theorem J_le_one (p q : ℕ) : J p q ≤ 1 := Nat.le_of_lt_succ (Nat.mod_lt _ (by omega))

theorem J_of_le (h : 22 ≤ p ∨ 22 ≤ q) : J p q = 0 := by
  rcases le_or_gt 22 p with hp | hp
  --> hp : 22 ≤ p
  · rw [J, List.getD_eq_default _ _ (by exact hp)]; /-> ⊢ 0 / 2 ^ q % 2 = 0 -/ simp
  --> hp : p < 22
  · rw [J, Nat.div_eq_of_lt]
    --> ⊢ [1, 4, 6, 64, 224, 208, 248, 112, 65536, 2326528, 737280, 4186112, 2736128, 2689024, 4168704, 3889664, 4194048, 3001856, 2312192, 2358272, 116736, 1047040].getD p 0 < 2 ^ q
    refine lt_of_lt_of_le ?_ (Nat.pow_le_pow_right (by omega) (show 22 ≤ q by omega))
    --> ⊢ [1, 4, 6, 64, 224, 208, 248, 112, 65536, 2326528, 737280, 4186112, 2736128, 2689024, 4168704, 3889664, 4194048, 3001856, 2312192, 2358272, 116736, 1047040].getD p 0 < 2 ^ 22
    clear h; revert p; /-> ⊢ ∀ {p : ℕ}, p < 22 → … -/ decide +kernel

instance decResp [DecidablePred c] : Decidable (Resp p c) := by unfold Resp; /-> ⊢ Decidable (∀ i < nruns p, c i ↔ c (blk p i)) -/ infer_instance

set_option synthInstance.maxSize 10000 in
theorem J_facts : ∀ p < 22, ∀ q < 22, J p q = 1 ↔ nruns p = nruns q ∧
    ∀ n < 16, Resp p (Nat.testBit n ·) → Resp q (Nat.testBit n ·) →
      ∀ i < nruns p, (Nat.testBit n i ↔ Nat.testBit n 0) := by decide +kernel

theorem J_eq_one : J p q = 1 ↔ nruns p = nruns q ∧ 0 < nruns p ∧
    ∀ c, Resp p c → Resp q c → ∀ i < nruns p, (c i ↔ c 0) := by
  have hp := @nruns_pos p
  --> hp : 0 < nruns p ↔ p < 22
  have hq := @nruns_pos q
  --> hq : 0 < nruns q ↔ q < 22
  have k4 := nruns_le p
  --> k4 : nruns p ≤ 4
  by_cases h : 22 ≤ p ∨ 22 ≤ q
  --> h : 22 ≤ p ∨ 22 ≤ q
  · exact iff_of_false (by simp [J_of_le h]) fun ⟨_, _, _⟩ => by omega
  --> h : ¬(22 ≤ p ∨ 22 ≤ q)
  rw [J_facts p (by omega) q (by omega)]
  --> ⊢ (nruns p = nruns q ∧ ∀ n < 16, (Resp p fun x => n.testBit x = true) → (Resp q fun x => n.testBit x = true) → ∀ i < nruns p, n.testBit i = true ↔ n.testBit 0 = true) ↔ …
  refine and_congr_right fun e => ⟨fun H => ⟨by omega, fun c h1 h2 i hi => ?_⟩, fun H n _ => H.2 _⟩
  --> e : nruns p = nruns q
  --> H : ∀ n < 16, (Resp p fun x => n.testBit x = true) → (Resp q fun x => n.testBit x = true) → ∀ i < nruns p, n.testBit i = true ↔ n.testBit 0 = true
  --> c : ℕ → Prop;  h1 : Resp p c;  h2 : Resp q c;  i : ℕ;  hi : i < nruns p
  classical
  obtain ⟨n, hn, hc⟩ := (by decide +kernel : ∀ a b c d : Bool, ∃ n < 16,
    [0, 1, 2, 3].map (Nat.testBit n) = [a, b, c, d]) (c 0) (c 1) (c 2) (c 3)
  --> n : ℕ;  hn : n < 16
  --> hc : List.map n.testBit [0, 1, 2, 3] = [decide (c 0), decide (c 1), decide (c 2), decide (c 3)]
  have hc (i) (hi : i < 4) : n.testBit i ↔ c i := by
    rw [(List.map_inj_left (g := fun i => decide (c i))).1 hc i (by simp; omega), decide_eq_true_iff]
  rw [← hc i (by omega), ← hc 0 (by omega)]
  --> ⊢ n.testBit i = true ↔ n.testBit 0 = true
  exact H n hn (h1.congr fun i hi => hc i (by omega)) (h2.congr fun i hi => hc i (by omega)) i hi

theorem J_congr {p' q' : ℕ} (h : J p q = 1 → J p' q' = 1) : J p q ≤ J p' q' := by
  have := J_le_one p q; /-> this : J p q ≤ 1 -/ omega

theorem J_comm (p q : ℕ) : J p q = J q p := by
  have le (p q) : J p q ≤ J q p := J_congr fun h => by
    --> h : J p q = 1  ⊢ J q p = 1
    obtain ⟨e, h0, h⟩ := J_eq_one.1 h
    --> e : nruns p = nruns q;  h0 : 0 < nruns p
    --> h : ∀ (c : ℕ → Prop), Resp p c → Resp q c → ∀ i < nruns p, c i ↔ c 0
    exact J_eq_one.2 ⟨e.symm, e ▸ h0, fun c h1 h2 => e ▸ h c h2 h1⟩
  exact (le p q).antisymm (le q p)

theorem nruns_of_J (h : J p q ≠ 0) : nruns p = nruns q :=
  (J_eq_one.1 (by have := J_le_one p q; omega)).1

theorem J_zero (q : ℕ) : J 0 q = if q = 0 then 1 else 0 := by
  split_ifs with h
  --> h : q = 0  ⊢ J 0 q = 1
  · rw [h]; /-> ⊢ J 0 0 = 1 -/ rfl
  --> h : ¬q = 0  ⊢ J 0 q = 0
  · exact congrArg (· % 2) (Nat.div_eq_of_lt (Nat.one_lt_two_pow h))

theorem exists_J : ∀ p < 22, ∃ q < 22, J q p = 1 := by decide +kernel

theorem Valid.of_J (hs : Valid s) (h : J s.1 q ≠ 0) : Valid (q, s.2) := by
  rwa [Valid, ← nruns_of_J h]

/-- The two columns form one component, with `s` joined up on the left and `t` on the right. -/
def Conn (s : State) (d : ℤ) (t : State) : Prop :=
  Valid s ∧ Valid t ∧ ∀ c c', Resp s.1 c → Resp t.1 c' → Link s.2 d t.2 c c' →
    ∀ i < nruns s.1, ∀ j < nruns t.1, (c i ↔ c' j)

theorem Link.symm (h : Link m (-d) l c' c) : Link l d m c c' := fun y o1 o2 => by
  --> ⊢ c (seg (0 :: l) (y + d) / 2) ↔ c' (seg (0 :: m) y / 2)
  have := h (y + d)
  --> this : seg (0 :: m) (y + d + -d) % 2 = 1 → seg (0 :: l) (y + d) % 2 = 1 → (c' (seg (0 :: m) (y + d + -d) / 2) ↔ c (seg (0 :: l) (y + d) / 2))
  rw [add_neg_cancel_right] at this
  --> this : seg (0 :: m) y % 2 = 1 → seg (0 :: l) (y + d) % 2 = 1 → (c' (seg (0 :: m) y / 2) ↔ c (seg (0 :: l) (y + d) / 2))
  exact (this o2 o1).symm

theorem Conn.symm (h : Conn s d t) : Conn t (-d) s :=
  ⟨h.2.1, h.1, fun c' c h2 h1 hl j hj i hi => (h.2.2 c c' h1 h2 hl.symm i hi j hj).symm⟩

theorem J_step : J (step s d t.2) t.1 = 1 ↔ Conn s d t := by
  rw [J_eq_one, nruns_pos]
  --> ⊢ (nruns (step s d t.2) = nruns t.1 ∧ step s d t.2 < 22 ∧ ∀ (c : ℕ → Prop), Resp (step s d t.2) c → Resp t.1 c → ∀ i < nruns (step s d t.2), c i ↔ c 0) ↔ Conn s d t
  refine ⟨fun ⟨e, h, H⟩ => ?_, fun ⟨hs, ht, H⟩ => ?_⟩
  --> x✝ : nruns (step s d t.2) = nruns t.1 ∧ step s d t.2 < 22 ∧ ∀ (c : ℕ → Prop), Resp (step s d t.2) c → Resp t.1 c → ∀ i < nruns (step s d t.2), c i ↔ c 0
  --> e : nruns (step s d t.2) = nruns t.1;  h : step s d t.2 < 22
  --> H : ∀ (c : ℕ → Prop), Resp (step s d t.2) c → Resp t.1 c → ∀ i < nruns (step s d t.2), c i ↔ c 0
  --> ⊢ Conn s d t
  · obtain ⟨hs, ht⟩ := valid_of_step h
    --> hs : Valid s;  ht : Valid (step s d t.2, t.2)
    refine ⟨hs, by rwa [Valid, ← e], fun c c' h1 h2 hl i hi j hj => ?_⟩
    --> c c' : ℕ → Prop;  h1 : Resp s.1 c;  h2 : Resp t.1 c';  hl : Link s.2 d t.2 c c';  i : ℕ
    --> hi : i < nruns s.1;  j : ℕ;  hj : j < nruns t.1  ⊢ c i ↔ c' j
    have const := H c' ((resp_step h).2 ⟨c, h1, hl⟩) h2
    --> const : ∀ i < nruns (step s d t.2), c' i ↔ c' 0
    rw [const j (e ▸ hj)]
    --> ⊢ c i ↔ c' 0
    refine not_not.1 ((step_lt_iff.1 h).2.2 (fun i => ¬ (c i ↔ c' 0)) (fun i hi => ?_) (fun y o1 o2 => ?_) i hi)
    --> hi✝ : i✝ < nruns s.1  ⊢ (fun i => ¬(c i ↔ c' 0)) i ↔ (fun i => ¬(c i ↔ c' 0)) (blk s.1 i)
    · dsimp only; /-> ⊢ ¬(c i ↔ c' 0) ↔ ¬(c (blk s.1 i) ↔ c' 0) -/ rw [h1 i hi]
    --> y : ℤ;  o1 : seg (0 :: s.2) (y + d) % 2 = 1;  o2 : seg (0 :: t.2) y % 2 = 1
    --> ⊢ (fun i => ¬(c i ↔ c' 0)) (seg (0 :: s.2) (y + d) / 2) ↔ (fun x => False) (seg (0 :: t.2) y / 2)
    · exact iff_false_intro (not_not.2 ((hl y o1 o2).trans (const _ (ht.run_lt o2))))
  --> x✝ : Conn s d t;  hs : Valid s;  ht : Valid t
  --> H : ∀ (c c' : ℕ → Prop), Resp s.1 c → Resp t.1 c' → Link s.2 d t.2 c c' → ∀ i < nruns s.1, ∀ j < nruns t.1, c i ↔ c' j
  --> ⊢ nruns (step s d t.2) = nruns t.1 ∧ …
  · have h : step s d t.2 < 22 := step_lt_iff.2 ⟨hs, ht.length, fun c h1 hl i hi =>
      (H c _ h1 (fun _ _ => .rfl) hl i hi 0 (nruns_pos.2 ht.lt)).1⟩
    have e : nruns (step s d t.2) = nruns t.1 := by
      have := (valid_of_step h).2; simp only [Valid] at ht this; /-> ht : t.2.length + 1 = 2 * nruns t.1;  this : t.2.length + 1 = 2 * nruns (step s d t.2) -/ omega
    refine ⟨e, h, fun c' h1 h2 j hj => ?_⟩
    --> c' : ℕ → Prop;  h1 : Resp (step s d t.2) c';  h2 : Resp t.1 c';  j : ℕ;  hj : j < nruns (step s d t.2)
    --> ⊢ c' j ↔ c' 0
    obtain ⟨c, h1, hl⟩ := (resp_step h).1 h1
    --> c : ℕ → Prop;  h1 : Resp s.1 c;  hl : Link s.2 d t.2 c c'
    have := H c c' h1 h2 hl 0 (nruns_pos.2 hs.lt)
    --> this : ∀ j < nruns t.1, c 0 ↔ c' j
    rw [← this j (e ▸ hj), this 0 (nruns_pos.2 ht.lt)]

/-- The left-right mirror symmetry. -/
theorem J_step_comm (s : State) (d : ℤ) (t : State) : J (step s d t.2) t.1 = J (step t (-d) s.2) s.1 :=
  (J_congr fun h => J_step.2 (J_step.1 h).symm).antisymm
    (J_congr fun h => J_step.2 (neg_neg d ▸ (J_step.1 h).symm))

noncomputable def K (s t : State) : ℕ := ∑ q ∈ Finset.range 22, J t.1 q * N s (q, t.2)

theorem sum_mul_N (f : ℕ → ℝ≥0∞) (s : State) (m : List ℕ) :
    ∑ q ∈ Finset.range 22, f q * N s (q, m) = ∑' d, if step s d m < 22 then f (step s d m) else 0 := by
  simp only [N_eq_tsum, ← ENNReal.tsum_mul_left]
  --> ⊢ (∑ x ∈ Finset.range 22, ∑' (i : ℤ), f x * if Step s i (x, m) then 1 else 0) = …
  rw [← Summable.tsum_finsetSum fun _ _ => ENNReal.summable]
  --> ⊢ (∑' (b : ℤ), ∑ i ∈ Finset.range 22, f i * if Step s b (i, m) then 1 else 0) = …
  refine tsum_congr fun d => ?_
  --> d : ℤ  ⊢ (∑ i ∈ Finset.range 22, f i * if Step s d (i, m) then 1 else 0) = …
  simp only [← Finset.mem_range (m := step s d m), ← Finset.sum_ite_eq]
  --> ⊢ … = ∑ x ∈ Finset.range 22, if step s d m = x then f x else 0
  exact Finset.sum_congr rfl fun q hq => by simp [Step, Finset.mem_range.1 hq]

theorem fut_eq (x : ℝ) (h : State → ℝ≥0∞) (s : State) : fut x h s =
    ∑' (m) (d), if step s d m < 22 then .ofReal (x ^ cells 1 m) * h (step s d m, m) else 0 := by
  rw [fut, ENNReal.tsum_prod', ENNReal.tsum_comm]
  --> ⊢ ∑' (b : List ℕ) (a : ℕ), ↑(N s (a, b)) * (ENNReal.ofReal (mass x (a, b)) * h (a, b)) = …
  refine tsum_congr fun m => ?_
  --> m : List ℕ  ⊢ ∑' (a : ℕ), ↑(N s (a, m)) * (ENNReal.ofReal (mass x (a, m)) * h (a, m)) = ∑' (d : ℤ), …
  rw [← sum_mul_N fun q => .ofReal (x ^ cells 1 m) * h (q, m), tsum_eq_sum (s := Finset.range 22)]
  --> ⊢ ∑ b ∈ Finset.range 22, ↑(N s (b, m)) * (ENNReal.ofReal (mass x (b, m)) * h (b, m)) = ∑ q ∈ Finset.range 22, ENNReal.ofReal (x ^ cells 1 m) * h (q, m) * ↑(N s (q, m))
  · refine Finset.sum_congr rfl fun q _ => ?_
    --> q : ℕ;  x✝ : q ∈ Finset.range 22  ⊢ ↑(N s (q, m)) * (ENNReal.ofReal (mass x (q, m)) * h (q, m)) = …
    by_cases hN : N s (q, m) = 0
    --> hN : N s (q, m) = 0
    · simp [hN]
    --> hN : ¬N s (q, m) = 0
    · rw [mass, if_pos (valid_of_N hN).2, mul_comm, size]
  --> ⊢ ∀ b ∉ Finset.range 22, ↑(N s (b, m)) * (ENNReal.ofReal (mass x (b, m)) * h (b, m)) = 0
  · intro q hq
    --> q : ℕ;  hq : q ∉ Finset.range 22  ⊢ ↑(N s (q, m)) * (ENNReal.ofReal (mass x (q, m)) * h (q, m)) = 0
    rw [mass, if_neg fun h => hq (Finset.mem_range.2 h.lt)]; /-> ⊢ ↑(N s (q, m)) * (ENNReal.ofReal 0 * h (q, m)) = 0 -/ simp

/-- To bound `fut`, start the scan any number `a` of rows below the left column. -/
theorem fut_le {x : ℝ} {h : State → ℝ≥0∞} {C : ℝ≥0∞} (H : ℕ → List ℕ → ℝ≥0∞)
    (hH : ∀ q b m, Valid (q, m) → .ofReal (x ^ cells 1 m) * h (q, m) ≤ H q (b :: m))
    (hC : ∀ a n, ∑ m ∈ upTo n, H (out (scan (init s.1) (a :: s.2) m)) m ≤ C) : fut x h s ≤ C := by
  rw [fut_eq, ENNReal.tsum_comm, ENNReal.tsum_eq_iSup_sum]
  --> ⊢ (⨆ s_1, ∑ a ∈ s_1, ∑' (a_1 : List ℕ), if step s a a_1 < 22 then ENNReal.ofReal (x ^ cells 1 a_1) * h (step s a a_1, a_1) else 0) ≤ C
  refine iSup_le fun S => ?_
  --> S : Finset ℤ  ⊢ (∑ a ∈ S, …) ≤ C
  obtain ⟨a, ha⟩ : ∃ a : ℕ, ∀ d ∈ S, d.natAbs ≤ a := ⟨_, fun _ => Finset.le_sup⟩
  refine le_trans ?_ ((ENNReal.tsum_comp_le_tsum_of_injective (f := fun z : ℕ × List ℕ => z.1 :: z.2)
    (fun _ _ h => by simpa [Prod.ext_iff] using h) _).trans ((tsum_eq_iSup_upTo _).trans_le (iSup_le (hC a))))
  --> ⊢ … ≤ ∑' (x : ℕ × List ℕ), H (out (scan (init s.1) (a :: s.2) (x.1 :: x.2))) (x.1 :: x.2)
  rw [ENNReal.tsum_prod']
  --> ⊢ … ≤ ∑' (a_1 : ℕ) (b : List ℕ), H (out (scan (init s.1) (a :: s.2) ((a_1, b).1 :: (a_1, b).2))) ((a_1, b).1 :: (a_1, b).2)
  refine le_trans ?_ (ENNReal.sum_le_tsum (S.image fun d : ℤ => (d + a).toNat))
  --> ⊢ … ≤ ∑ x ∈ Finset.image (fun d => (d + ↑a).toNat) S, ∑' (b : List ℕ), H (out (scan (init s.1) (a :: s.2) ((x, b).1 :: (x, b).2))) ((x, b).1 :: (x, b).2)
  rw [Finset.sum_image fun d hd e he h => by have := ha d hd; have := ha e he; /-> hH : ∀ (q b : ℕ) (m : List ℕ), Valid (q, m) → ENNReal.ofReal (x ^ cells 1 m) * h✝ (q, m) ≤ H q (b :: m);  d : ℤ;  hd : d ∈ ↑S;  e : ℤ;  he : e ∈ ↑S;  h : (d + ↑a).toNat = (e + ↑a).toNat;  this✝ : d.natAbs ≤ a;  this : e.natAbs ≤ a  ⊢ d = e -/ omega]
  --> ⊢ … ≤ ∑ x ∈ S, ∑' (b : List ℕ), H (out (scan (init s.1) (a :: s.2) (((x + ↑a).toNat, b).1 :: ((x + ↑a).toNat, b).2))) (((x + ↑a).toNat, b).1 :: ((x + ↑a).toNat, b).2)
  gcongr with d hd m
  --> d : ℤ;  hd : d ∈ S;  m : List ℕ
  --> ⊢ (if step s d m < 22 then ENNReal.ofReal (x ^ cells 1 m) * h (step s d m, m) else 0) ≤ H (out (scan (init s.1) (a :: s.2) (((d + ↑a).toNat, m).1 :: ((d + ↑a).toNat, m).2))) (((d + ↑a).toNat, m).1 :: ((d + ↑a).toNat, m).2)
  rw [← step_sub, show ((d + a).toNat - a : ℤ) = d by have := ha d hd; /-> this : d.natAbs ≤ a -/ omega]
  --> ⊢ … ≤ H (step s d ((d + ↑a).toNat, m).2) …
  split_ifs with lt
  --> lt : step s d m < 22
  --> ⊢ ENNReal.ofReal (x ^ cells 1 m) * h (step s d m, m) ≤ H (step s d ((d + ↑a).toNat, m).2) (((d + ↑a).toNat, m).1 :: ((d + ↑a).toNat, m).2)
  exacts [hH _ _ _ (valid_of_step lt).2, bot_le]

theorem K_eq_tsum (s t : State) : (K s t : ℝ≥0∞) = ∑' d, (J (step s d t.2) t.1 : ℝ≥0∞) := by
  push_cast [K, sum_mul_N]
  --> ⊢ (∑' (d : ℤ), if step s d t.2 < 22 then ↑(J t.1 (step s d t.2)) else 0) = ∑' (d : ℤ), ↑(J (step s d t.2) t.1)
  refine tsum_congr fun d => ?_
  --> d : ℤ  ⊢ (if step s d t.2 < 22 then ↑(J t.1 (step s d t.2)) else 0) = ↑(J (step s d t.2) t.1)
  split_ifs with h
  --> h : step s d t.2 < 22  ⊢ ↑(J t.1 (step s d t.2)) = ↑(J (step s d t.2) t.1)
  · rw [J_comm]
  --> h : ¬step s d t.2 < 22  ⊢ 0 = ↑(J (step s d t.2) t.1)
  · rw [J_of_le (by omega), Nat.cast_zero]

theorem K_comm (s t : State) : K s t = K t s := by
  rw [← Nat.cast_inj (R := ℝ≥0∞), K_eq_tsum, K_eq_tsum, ← tsum_comp_neg]
  --> ⊢ ∑' (d : ℤ), ↑(J (step s (-d) t.2) t.1) = ∑' (d : ℤ), ↑(J (step t d s.2) s.1)
  exact tsum_congr fun d => by rw [J_step_comm t]

/-- The domino dominates the single cell. -/
theorem K_s0_le (s : State) : K s s0 ≤ K s s1 := by
  rw [← Nat.cast_le (α := ℝ≥0∞), K_eq_tsum, K_eq_tsum]
  --> ⊢ ∑' (d : ℤ), ↑(J (step s d s0.2) s0.1) ≤ ∑' (d : ℤ), ↑(J (step s d s1.2) s1.1)
  refine ENNReal.tsum_le_tsum fun d => Nat.cast_le.2 (J_congr fun h => ?_)
  --> d : ℤ;  h : J (step s d s0.2) s0.1 = 1  ⊢ J (step s d s1.2) s1.1 = 1
  obtain ⟨hs, -, H⟩ := J_step.1 h
  --> hs : Valid s
  --> H : ∀ (c c' : ℕ → Prop), Resp s.1 c → Resp s0.1 c' → Link s.2 d s0.2 c c' → ∀ i < nruns s.1, ∀ j < nruns s0.1, c i ↔ c' j
  refine J_step.2 ⟨hs, valid_s1, fun c c' h1 h2 hl => H c c' h1 h2 fun y o1 o2 => ?_⟩
  --> c c' : ℕ → Prop;  h1 : Resp s.1 c;  h2 : Resp s1.1 c';  hl : Link s.2 d s1.2 c c';  y : ℤ
  --> o1 : seg (0 :: s.2) (y + d) % 2 = 1;  o2 : seg (0 :: s0.2) y % 2 = 1
  --> ⊢ c (seg (0 :: s.2) (y + d) / 2) ↔ c' (seg (0 :: s0.2) y / 2)
  obtain rfl := seg_s0.1 o2
  --> o1 : seg (0 :: s.2) (0 + d) % 2 = 1;  o2 : seg (0 :: s0.2) 0 % 2 = 1
  --> ⊢ c (seg (0 :: s.2) (0 + d) / 2) ↔ c' (seg (0 :: s0.2) 0 / 2)
  simpa using hl 0 o1 (by simp)

end Core
end

section -- Core.Column
/-! Lists of odd length correspond to finite sets of integers with least element 0. -/

namespace Core

open Finset

variable {l m : List ℕ} {y : ℤ}

theorem seg_succ (l : List ℕ) (y : ℤ) : seg l y ≤ seg l (y + 1) ∧ seg l (y + 1) ≤ seg l y + 1 := by
  induction l generalizing y with
  --> ⊢ seg [] y ≤ seg [] (y + 1) ∧ seg [] (y + 1) ≤ seg [] y + 1
  | nil => simp [seg]
  | cons a l ih =>
    --> a : ℕ;  ih : ∀ (y : ℤ), seg l y ≤ seg l (y + 1) ∧ seg l (y + 1) ≤ seg l y + 1
    --> ⊢ seg (a :: l) y ≤ seg (a :: l) (y + 1) ∧ seg (a :: l) (y + 1) ≤ seg (a :: l) y + 1
    have := ih (y - a - 1)
    --> this : seg l (y - ↑a - 1) ≤ seg l (y - ↑a - 1 + 1) ∧ seg l (y - ↑a - 1 + 1) ≤ seg l (y - ↑a - 1) + 1
    have := @seg_neg l (y - a - 1 + 1)
    --> this : y - ↑a - 1 + 1 < 0 → seg l (y - ↑a - 1 + 1) = 0
    rw [seg, seg, show y + 1 - a - 1 = y - a - 1 + 1 by omega]
    --> ⊢ ((if y < ↑a then 0 else seg l (y - ↑a - 1) + 1) ≤ if y + 1 < ↑a then 0 else seg l (y - ↑a - 1 + 1) + 1) ∧ (if y + 1 < ↑a then 0 else seg l (y - ↑a - 1 + 1) + 1) ≤ (if y < ↑a then 0 else seg l (y - ↑a - 1) + 1) + 1
    split_ifs <;> omega

theorem seg_mono (l : List ℕ) : Monotone (seg l) := monotone_int_of_le_succ fun y => (seg_succ l y).1

theorem seg_surj {i : ℕ} (h : i ≤ l.length) : ∃ y, -1 ≤ y ∧ seg l y = i := by
  induction i generalizing l with
  --> h : 0 ≤ l.length  ⊢ ∃ y, -1 ≤ y ∧ seg l y = 0
  | zero => exact ⟨-1, le_rfl, seg_neg _ (by omega)⟩
  | succ i ih =>
    --> ih : ∀ {l : List ℕ}, i ≤ l.length → ∃ y, -1 ≤ y ∧ seg l y = i;  h : i + 1 ≤ l.length
    --> ⊢ ∃ y, -1 ≤ y ∧ seg l y = i + 1
    rcases l with _ | ⟨a, l⟩
    --> h : i + 1 ≤ [].length  ⊢ ∃ y, -1 ≤ y ∧ seg [] y = i + 1
    · simp at h
    --> a : ℕ;  h : i + 1 ≤ (a :: l).length  ⊢ ∃ y, -1 ≤ y ∧ seg (a :: l) y = i + 1
    obtain ⟨y, hy, rfl⟩ := ih (l := l) (by simpa using h)
    --> y : ℤ;  hy : -1 ≤ y
    --> ih : ∀ {l_1 : List ℕ}, seg l y ≤ l_1.length → ∃ y_1, -1 ≤ y_1 ∧ seg l_1 y_1 = seg l y
    --> h : seg l y + 1 ≤ (a :: l).length  ⊢ ∃ y_1, -1 ≤ y_1 ∧ seg (a :: l) y_1 = seg l y + 1
    exact ⟨y + 1 + a, by omega, by rw [seg, if_neg (by omega)]; /-> ⊢ seg l (y + 1 + ↑a - ↑a - 1) + 1 = seg l y + 1 -/ simp⟩

/-- The colouring `a` of the cells of a column comes from the colouring `c` of its runs. -/
def Trace (l : List ℕ) (a : ℤ → Prop) (c : ℕ → Prop) : Prop :=
  ∀ y, seg (0 :: l) y % 2 = 1 → (a y ↔ c (seg (0 :: l) y / 2))

theorem exists_trace {a : ℤ → Prop}
    (h : ∀ y, seg (0 :: l) y % 2 = 1 → seg (0 :: l) (y + 1) % 2 = 1 → (a y ↔ a (y + 1))) :
    ∃ c, Trace l a c := by
  have key (y) (o : seg (0 :: l) y % 2 = 1) (z) (hz : y ≤ z) (e : seg (0 :: l) z = seg (0 :: l) y) :
      a y ↔ a z := by
    induction z, hz using Int.leInduction with
    --> e : seg (0 :: l) y = seg (0 :: l) y  ⊢ a y ↔ a y
    | base => rfl
    | succ z hz ih =>
      --> ih : seg (0 :: l) z = seg (0 :: l) y → (a y ↔ a z);  e : seg (0 :: l) (z + 1) = seg (0 :: l) y
      --> ⊢ a y ↔ a (z + 1)
      have := seg_mono (0 :: l) hz
      --> this : seg (0 :: l) y ≤ seg (0 :: l) z
      have := seg_succ (0 :: l) z
      --> this : seg (0 :: l) z ≤ seg (0 :: l) (z + 1) ∧ seg (0 :: l) (z + 1) ≤ seg (0 :: l) z + 1
      rw [ih (by omega), h z (by omega) (by omega)]
  refine ⟨fun i => ∃ z, seg (0 :: l) z = 2 * i + 1 ∧ a z, fun y o => ⟨fun h => ⟨y, by omega, h⟩, ?_⟩⟩
  --> y : ℤ;  o : seg (0 :: l) y % 2 = 1
  --> ⊢ (fun i => ∃ z, seg (0 :: l) z = 2 * i + 1 ∧ a z) (seg (0 :: l) y / 2) → a y
  rintro ⟨z, e, ha⟩
  --> z : ℤ;  e : seg (0 :: l) z = 2 * (seg (0 :: l) y / 2) + 1;  ha : a z
  rcases le_total y z with hz | hz
  --> hz : y ≤ z
  · exact (key y o z hz (by omega)).2 ha
  --> hz : z ≤ y
  · exact (key z (by omega) y hz (by omega)).1 ha

theorem sum_seg (n i : ℕ) (hn : span l ≤ n) (h : (i + l.length) % 2 = 0) :
    (∑ y ∈ range n, if (i + seg l (y - 1)) % 2 = 1 then 1 else 0) = cells i l ∧
    2 * (∑ y ∈ range n, if (i + seg l (y - 1)) % 2 = 1 ∧ ¬ (i + seg l y) % 2 = 1 then 1 else 0) =
      i % 2 + l.length := by
  induction n generalizing i l with
  --> hn : span l ≤ 0  ⊢ (∑ y ∈ range 0, …) = cells i l ∧ (2 * ∑ y ∈ range 0, …) = i % 2 + l.length
  | zero => simp_all [cells]
  | succ n ih =>
    --> ih : ∀ {l : List ℕ} (i : ℕ), span l ≤ n → (i + l.length) % 2 = 0 → (∑ y ∈ range n, if (i + seg l (↑y - 1)) % 2 = 1 then 1 else 0) = cells i l ∧ (2 * ∑ y ∈ range n, if (i + seg l (↑y - 1)) % 2 = 1 ∧ ¬(i + seg l ↑y) % 2 = 1 then 1 else 0) = i % 2 + l.length
    --> hn : span l ≤ n + 1
    --> ⊢ (∑ y ∈ range (n + 1), …) = cells i l ∧ (2 * ∑ y ∈ range (n + 1), …) = i % 2 + l.length
    obtain ⟨a, l, rfl⟩ := exists_push l
    --> a : Bool;  hn : span (push a l) ≤ n + 1;  h : (i + (push a l).length) % 2 = 0
    --> ⊢ (∑ y ∈ range (n + 1), if (i + seg (push a l) (↑y - 1)) % 2 = 1 then 1 else 0) = cells i (push a l) ∧ (2 * ∑ y ∈ range (n + 1), if (i + seg (push a l) (↑y - 1)) % 2 = 1 ∧ ¬(i + seg (push a l) ↑y) % 2 = 1 then 1 else 0) = i % 2 + (push a l).length
    have := span_push a l
    --> this : span (push a l) - 1 = span l
    rw [length_push] at h ⊢
    --> h : (i + (l.length + a.toNat)) % 2 = 0  ⊢ … ∧ … = i % 2 + (l.length + a.toNat)
    obtain ⟨h1, h2⟩ := @ih l (i + a.toNat) (by omega) (by omega)
    --> h1 : (∑ y ∈ range n, if (i + a.toNat + seg l (↑y - 1)) % 2 = 1 then 1 else 0) = cells (i + a.toNat) l
    --> h2 : (2 * ∑ y ∈ range n, if (i + a.toNat + seg l (↑y - 1)) % 2 = 1 ∧ ¬(i + a.toNat + seg l ↑y) % 2 = 1 then 1 else 0) = (i + a.toNat) % 2 + l.length
    have e (y : ℕ) : i + seg (push a l) y = i + a.toNat + seg l (y - 1) := by
      rw [seg_push _ _ (by omega)]; /-> ⊢ i + (seg l (↑y - 1) + a.toNat) = i + a.toNat + seg l (↑y - 1) -/ omega
    rw [cells_push (by omega)]
    --> ⊢ … = i % 2 + cells (i + a.toNat) l ∧ …
    simp only [sum_range_succ', Nat.cast_succ, add_sub_cancel_right, e, mul_add, h1, h2]
    --> ⊢ (cells (i + a.toNat) l + if (i + seg (push a l) (↑0 - 1)) % 2 = 1 then 1 else 0) = i % 2 + cells (i + a.toNat) l ∧ ((i + a.toNat) % 2 + l.length + 2 * if (i + seg (push a l) (↑0 - 1)) % 2 = 1 ∧ ¬(i + a.toNat + seg l (↑0 - 1)) % 2 = 1 then 1 else 0) = i % 2 + (l.length + a.toNat)
    rw [seg_neg _ (by omega), seg_neg _ (by omega)]
    --> ⊢ (cells (i + a.toNat) l + if (i + 0) % 2 = 1 then 1 else 0) = i % 2 + cells (i + a.toNat) l ∧ ((i + a.toNat) % 2 + l.length + 2 * if (i + 0) % 2 = 1 ∧ ¬(i + a.toNat + 0) % 2 = 1 then 1 else 0) = i % 2 + (l.length + a.toNat)
    have := a.toNat_le
    --> this : a.toNat ≤ 1
    clear h1 h2
    split_ifs <;> omega

theorem seg_inj (h : ∀ y, 0 ≤ y → seg l y % 2 = seg m y % 2) : l = m := by
  induction l, m using push_induction₂ with
  --> h : ∀ (y : ℤ), 0 ≤ y → seg [] y % 2 = seg [] y % 2  ⊢ [] = []
  | nil => rfl
  | push a b l m ih =>
    --> a b : Bool;  ih : (∀ (y : ℤ), 0 ≤ y → seg l y % 2 = seg m y % 2) → l = m
    --> h : ∀ (y : ℤ), 0 ≤ y → seg (push a l) y % 2 = seg (push b m) y % 2  ⊢ push a l = push b m
    simp +contextual only [seg_push] at h
    --> h : ∀ (y : ℤ), 0 ≤ y → (seg l (y - 1) + a.toNat) % 2 = (seg m (y - 1) + b.toNat) % 2
    obtain rfl : a = b := by
      have := h 0 le_rfl
      --> this : (seg l (0 - 1) + a.toNat) % 2 = (seg m (0 - 1) + b.toNat) % 2
      rw [seg_neg _ (by omega), seg_neg _ (by omega)] at this
      --> this : (0 + a.toNat) % 2 = (0 + b.toNat) % 2
      cases a <;> cases b <;> simp at this ⊢
    --> ⊢ push a l = push a m
    refine congrArg _ (ih fun y hy => ?_)
    --> y : ℤ;  hy : 0 ≤ y  ⊢ seg l y % 2 = seg m y % 2
    have := h (y + 1) (by omega)
    --> this : (seg l (y + 1 - 1) + a.toNat) % 2 = (seg m (y + 1 - 1) + a.toNat) % 2
    rw [add_sub_cancel_right] at this
    --> this : (seg l y + a.toNat) % 2 = (seg m y + a.toNat) % 2
    omega

theorem exists_seg (n i : ℕ) (f : ℕ → Prop) (h0 : f 0 ↔ i % 2 = 1) (hn : ∀ y, f y → y < n) :
    ∃ l : List ℕ, (i + l.length) % 2 = 0 ∧ ∀ y, f y ↔ (i + seg l (y - 1)) % 2 = 1 := by
  induction n generalizing i f with
  --> hn : ∀ (y : ℕ), f y → y < 0
  | zero => exact ⟨[], by grind [seg]⟩
  | succ n ih =>
    --> ih : ∀ (i : ℕ) (f : ℕ → Prop), (f 0 ↔ i % 2 = 1) → (∀ (y : ℕ), f y → y < n) → ∃ l, (i + l.length) % 2 = 0 ∧ ∀ (y : ℕ), f y ↔ (i + seg l (↑y - 1)) % 2 = 1
    --> hn : ∀ (y : ℕ), f y → y < n + 1
    obtain ⟨a, ha⟩ : ∃ a : Bool, f 1 ↔ (i + a.toNat) % 2 = 1 := by
      by_cases h : f 1 <;> simp [h] <;> omega
    obtain ⟨l, h1, h2⟩ := ih (i + a.toNat) (fun y => f (y + 1)) ha fun y h => by simpa using hn _ h
    --> l : List ℕ;  h1 : (i + a.toNat + l.length) % 2 = 0
    --> h2 : ∀ (y : ℕ), f (y + 1) ↔ (i + a.toNat + seg l (↑y - 1)) % 2 = 1
    refine ⟨push a l, by rw [length_push]; omega, ?_⟩
    --> ⊢ ∀ (y : ℕ), f y ↔ (i + seg (push a l) (↑y - 1)) % 2 = 1
    rintro (_ | y)
    --> ⊢ f 0 ↔ (i + seg (push a l) (↑0 - 1)) % 2 = 1
    · simpa [seg_neg] using h0
    --> y : ℕ  ⊢ f (y + 1) ↔ (i + seg (push a l) (↑(y + 1) - 1)) % 2 = 1
    · rw [h2, Nat.cast_succ, add_sub_cancel_right, seg_push _ _ (by omega)]; /-> ⊢ (i + a.toNat + seg l (↑y - 1)) % 2 = 1 ↔ (i + (seg l (↑y - 1) + a.toNat)) % 2 = 1 -/ omega

def col (l : List ℕ) : Finset ℤ :=
  ((range (span l)).filter fun y : ℕ => (1 + seg l (y - 1)) % 2 = 1).map Nat.castEmbedding

theorem seg_natCast (l : List ℕ) (y : ℕ) : seg (0 :: l) y = 1 + seg l (y - 1) := by
  simp [seg, add_comm]

theorem mem_col (hl : l.length % 2 = 1) : y ∈ col l ↔ seg (0 :: l) y % 2 = 1 := by
  simp only [col, mem_map, mem_filter, mem_range, Nat.castEmbedding_apply, ← seg_natCast]
  --> ⊢ (∃ a, (a < span l ∧ seg (0 :: l) ↑a % 2 = 1) ∧ ↑a = y) ↔ seg (0 :: l) y % 2 = 1
  refine ⟨fun ⟨y, h, e⟩ => e ▸ h.2, fun h => ?_⟩
  --> h : seg (0 :: l) y % 2 = 1  ⊢ ∃ a, (a < span l ∧ seg (0 :: l) ↑a % 2 = 1) ∧ ↑a = y
  obtain ⟨h1, h2⟩ := seg_odd hl h
  --> h1 : 0 ≤ y;  h2 : y < ↑(span l)
  lift y to ℕ using h1
  --> y : ℕ;  h : seg (0 :: l) ↑y % 2 = 1;  h2 : ↑y < ↑(span l)
  --> ⊢ ∃ a, (a < span l ∧ seg (0 :: l) ↑a % 2 = 1) ∧ ↑a = ↑y
  exact ⟨y, ⟨by omega, h⟩, rfl⟩

theorem card_col (hl : l.length % 2 = 1) : #(col l) = cells 1 l := by
  rw [col, card_map, card_filter]
  --> ⊢ (∑ i ∈ range (span l), if (1 + seg l (↑i - 1)) % 2 = 1 then 1 else 0) = cells 1 l
  exact (sum_seg _ 1 le_rfl (by omega)).1

theorem card_tops (hl : l.length % 2 = 1) : 2 * #{y ∈ col l | y + 1 ∉ col l} = 1 + l.length := by
  simp only [mem_col hl]
  --> ⊢ 2 * #({x ∈ col l | ¬seg (0 :: l) (x + 1) % 2 = 1}) = 1 + l.length
  rw [col, filter_map, card_map, filter_filter, card_filter]
  --> ⊢ (2 * ∑ i ∈ range (span l), if (1 + seg l (↑i - 1)) % 2 = 1 ∧ ((fun x => ¬seg (0 :: l) (x + 1) % 2 = 1) ∘ ⇑Nat.castEmbedding) i then 1 else 0) = 1 + l.length
  refine .trans ?_ (sum_seg _ 1 le_rfl (by omega)).2
  --> ⊢ … = 2 * ∑ y ∈ range (span l), if (1 + seg l (↑y - 1)) % 2 = 1 ∧ ¬(1 + seg l ↑y) % 2 = 1 then 1 else 0
  congr! 4 with y
  --> y : ℕ;  a✝ : y ∈ range (span l)
  --> ⊢ ((fun x => ¬seg (0 :: l) (x + 1) % 2 = 1) ∘ ⇑Nat.castEmbedding) y ↔ ¬(1 + seg l ↑y) % 2 = 1
  have := seg_natCast l (y + 1)
  --> this : seg (0 :: l) ↑(y + 1) = 1 + seg l (↑(y + 1) - 1)
  simp at this
  --> this : seg (0 :: l) (↑y + 1) = 1 + seg l ↑y
  simp [this]

theorem col_inj (hl : l.length % 2 = 1) (hm : m.length % 2 = 1) (h : ∀ y, y ∈ col l ↔ y ∈ col m) :
    l = m := by
  refine List.tail_eq_of_cons_eq (@seg_inj (0 :: l) (0 :: m) fun y _ => ?_)
  --> y : ℤ;  x✝ : 0 ≤ y  ⊢ seg (0 :: l) y % 2 = seg (0 :: m) y % 2
  have := h y
  --> this : y ∈ col l ↔ y ∈ col m
  rw [mem_col hl, mem_col hm] at this
  --> this : seg (0 :: l) y % 2 = 1 ↔ seg (0 :: m) y % 2 = 1
  omega

theorem exists_col {S : Set ℤ} (hS : BddAbove S) (h0 : IsLeast S 0) :
    ∃ l : List ℕ, l.length % 2 = 1 ∧ ∀ y, y ∈ col l ↔ y ∈ S := by
  obtain ⟨n, hn⟩ := hS
  --> n : ℤ;  hn : n ∈ upperBounds S
  obtain ⟨l, h1, h2⟩ := exists_seg (n.toNat + 1) 1 (fun y => (y : ℤ) ∈ S) (by simpa using h0.1)
    fun y h => by have := hn h; /-> y : ℕ;  h : ↑y ∈ S;  this : ↑y ≤ n  ⊢ y < n.toNat + 1 -/ omega
  --> l : List ℕ;  h1 : (1 + l.length) % 2 = 0;  h2 : ∀ (y : ℕ), ↑y ∈ S ↔ (1 + seg l (↑y - 1)) % 2 = 1
  refine ⟨l, by omega, fun y => ?_⟩
  --> y : ℤ
  rw [mem_col (by omega)]
  --> ⊢ seg (0 :: l) y % 2 = 1 ↔ y ∈ S
  rcases lt_or_ge y 0 with hy | hy
  --> hy : y < 0
  · exact iff_of_false (by simp [seg_neg _ hy]) fun h => hy.not_ge (h0.2 h)
  --> hy : 0 ≤ y
  · lift y to ℕ using hy
    --> y : ℕ  ⊢ seg (0 :: l) ↑y % 2 = 1 ↔ ↑y ∈ S
    rw [seg_natCast, h2]

end Core
end

section -- Core.Poly
/-! Polyominoes are built column by column. The newest column is the leftmost one, and the shape is
re-anchored at each step. -/

namespace Core

open Finset Problem

variable {P Q : Finset Site} {s t : State} {l m : List ℕ} {d e i y : ℤ} {A : ℤ → ℤ → Prop}
  {c c' : ℕ → Prop}

def grow (P : Finset Site) (d : ℤ) (m : List ℕ) : Finset Site :=
  (col m).map (.sectR 0 ℤ) ∪ P.map ((Equiv.addRight 1).prodCongr (Equiv.subRight d)).toEmbedding

theorem mem_grow : (i, y) ∈ grow P d m ↔ i = 0 ∧ y ∈ col m ∨ (i - 1, y + d) ∈ P := by
  simp [grow, and_comm, eq_comm, sub_eq_add_neg]

def Half (P : Finset Site) : Prop := ∀ i y, (i, y) ∈ P → 0 ≤ i

theorem half_empty : Half ∅ := by simp [Half]

theorem half_of_anchored (h : Anchored P) : Half P := fun i y hy => by
  --> ⊢ 0 ≤ i
  have := h.2 _ hy; dsimp only at this; /-> this : 0 < i ∨ i = 0 ∧ 0 ≤ y -/ omega

theorem Half.notMem (h : Half P) : (-1, y) ∉ P := fun hy => absurd (h _ _ hy) (by omega)

theorem Half.mem_zero (h : Half P) : (0, y) ∈ grow P d m ↔ y ∈ col m := by simp [mem_grow, h.notMem]

theorem mem_grow_succ (h : (i, y) ∈ P) : (i + 1, y - d) ∈ grow P d m := by simp [mem_grow, h]

theorem Half.sum_grow (h : Half P) (f : Site → ℕ) :
    ∑ z ∈ grow P d m, f z = ∑ y ∈ col m, f (0, y) + ∑ z ∈ P, f (z.1 + 1, z.2 - d) := by
  rw [grow, sum_union, sum_map, sum_map]
  --> ⊢ ∑ x ∈ col m, f ((Function.Embedding.sectR 0 ℤ) x) + ∑ x ∈ P, f ((Equiv.prodCongr (Equiv.addRight 1) (Equiv.subRight d)).toEmbedding x) = …
  · rfl
  --> ⊢ Disjoint (map (Function.Embedding.sectR 0 ℤ) (col m)) (map (Equiv.prodCongr (Equiv.addRight 1) (Equiv.subRight d)).toEmbedding P)
  · rw [disjoint_left, forall_mem_map]; /-> ⊢ ∀ x ∈ col m, (Function.Embedding.sectR 0 ℤ) x ∉ map … P -/ simp [h.notMem]

theorem Half.card_grow (h : Half P) (hm : m.length % 2 = 1) : #(grow P d m) = cells 1 m + #P := by
  simpa [card_col hm] using h.sum_grow (d := d) (m := m) fun _ => 1

theorem Half.runs_grow (h : Half P) (hm : m.length % 2 = 1) :
    runs (grow P d m) i = (if i = 0 then (m.length + 1) / 2 else 0) + runs P (i - 1) := by
  rw [runs, card_filter, h.sum_grow, ← card_filter, ← card_filter]
  --> ⊢ #({i_1 ∈ col m | (0, i_1).1 = i ∧ (0, i_1) + (0, 1) ∉ grow P d m}) + #({i_1 ∈ P | (i_1.1 + 1, i_1.2 - d).1 = i ∧ (i_1.1 + 1, i_1.2 - d) + (0, 1) ∉ grow P d m}) = …
  congr 1
  --> ⊢ #({i_1 ∈ col m | (0, i_1).1 = i ∧ (0, i_1) + (0, 1) ∉ grow P d m}) = if i = 0 then (m.length + 1) / 2 else 0
  · split_ifs with hi
    --> hi : i = 0  ⊢ #({i_1 ∈ col m | (0, i_1).1 = i ∧ (0, i_1) + (0, 1) ∉ grow P d m}) = (m.length + 1) / 2
    · have := card_tops hm
      --> this : 2 * #({y ∈ col m | y + 1 ∉ col m}) = 1 + m.length
      simp [hi, h.mem_zero]; /-> ⊢ #({x ∈ col m | x + 1 ∉ col m}) = (m.length + 1) / 2 -/ omega
    --> hi : ¬i = 0  ⊢ #({i_1 ∈ col m | (0, i_1).1 = i ∧ (0, i_1) + (0, 1) ∉ grow P d m}) = 0
    · simp [Ne.symm hi]
  --> ⊢ #({i_1 ∈ P | (i_1.1 + 1, i_1.2 - d).1 = i ∧ (i_1.1 + 1, i_1.2 - d) + (0, 1) ∉ grow P d m}) = runs P (i - 1)
  · refine congrArg card (filter_congr fun ⟨j, y⟩ hz => ?_)
    --> x✝ : Site;  j y : ℤ;  hz : (j, y) ∈ P
    --> ⊢ ((j, y).1 + 1, (j, y).2 - d).1 = i ∧ ((j, y).1 + 1, (j, y).2 - d) + (0, 1) ∉ grow P d m ↔ (j, y).1 = i - 1 ∧ (j, y) + (0, 1) ∉ P
    have := h _ _ hz
    --> this : 0 ≤ j
    simp [mem_grow, show j + 1 ≠ 0 by omega, show y - d + 1 + d = y + 1 by omega, eq_sub_iff_add_eq]

theorem Half.anchored_grow (h : Half P) (hm : m.length % 2 = 1) : Anchored (grow P d m) := by
  refine ⟨by simp [h.mem_zero, mem_col hm], fun ⟨i, y⟩ hz => ?_⟩
  --> x✝ : Site;  i y : ℤ;  hz : (i, y) ∈ grow P d m  ⊢ 0 < (i, y).1 ∨ (i, y).1 = 0 ∧ 0 ≤ (i, y).2
  rcases mem_grow.1 hz with ⟨hi, hy⟩ | hz
  --> hi : i = 0;  hy : y ∈ col m
  · exact .inr ⟨hi, (seg_odd hm ((mem_col hm).1 hy)).1⟩
  --> hz : (i - 1, y + d) ∈ P
  · have := h _ _ hz; /-> this : 0 ≤ i - 1 -/ exact .inl (show 0 < i by omega)

theorem Half.grow_inj (hP : Half P) (hQ : Half Q) (hl : l.length % 2 = 1) (hm : m.length % 2 = 1)
    (h : grow P d l = grow Q e m) : l = m ∧ ∀ i y, (i, y + d) ∈ P ↔ (i, y + e) ∈ Q := by
  refine ⟨col_inj hl hm fun y => by rw [← hP.mem_zero, h, hQ.mem_zero], fun i y => ?_⟩
  --> i y : ℤ
  by_cases hi : i = -1
  --> hi : i = -1
  · simp [hi, hP.notMem, hQ.notMem]
  --> hi : ¬i = -1
  · simpa [mem_grow, show i + 1 ≠ 0 by omega] using Finset.ext_iff.1 h (i + 1, y)

theorem grow_inj (hP : Anchored P) (hQ : Anchored Q) (hl : l.length % 2 = 1) (hm : m.length % 2 = 1)
    (h : grow P d l = grow Q e m) : l = m ∧ d = e ∧ P = Q := by
  obtain ⟨h1, h2⟩ := (half_of_anchored hP).grow_inj (half_of_anchored hQ) hl hm h
  --> h1 : l = m;  h2 : ∀ (i y : ℤ), (i, y + d) ∈ P ↔ (i, y + e) ∈ Q
  obtain rfl : d = e := by
    have a := hQ.2 _ ((h2 0 (-d)).1 (by simpa using hP.1))
    --> a : 0 < (0, -d + e).1 ∨ (0, -d + e).1 = 0 ∧ 0 ≤ (0, -d + e).2
    have b := hP.2 _ ((h2 0 (-e)).2 (by simpa using hQ.1))
    --> b : 0 < (0, -e + d).1 ∨ (0, -e + d).1 = 0 ∧ 0 ≤ (0, -e + d).2
    dsimp only at a b; /-> a : 0 < 0 ∨ 0 = 0 ∧ 0 ≤ -d + e;  b : 0 < 0 ∨ 0 = 0 ∧ 0 ≤ -e + d -/ omega
  --> ⊢ l = m ∧ d = d ∧ P = Q
  exact ⟨h1, rfl, Finset.ext fun z => by simpa using h2 z.1 (z.2 - d)⟩

/-- The colouring `A` is constant on the components of `P`. -/
def Const (P : Finset Site) (A : ℤ → ℤ → Prop) : Prop :=
  ∀ i y, (i, y) ∈ P → ((i + 1, y) ∈ P → (A i y ↔ A (i + 1) y)) ∧ ((i, y + 1) ∈ P → (A i y ↔ A i (y + 1)))

/-- Every component of `P` meets column 0. -/
def Alive (P : Finset Site) : Prop :=
  ∀ A, Const P A → (∀ y, (0, y) ∈ P → ¬ A 0 y) → ∀ i y, (i, y) ∈ P → ¬ A i y

theorem connected_iff : Connected P ↔ ∀ A, Const P A → ∀ a ∈ P, ∀ b ∈ P, A a.1 a.2 → A b.1 b.2 := by
  refine ⟨fun h A hA a ha b hb h0 => ?_, fun h a ha b hb => ?_⟩
  --> h : Connected P;  A : ℤ → ℤ → Prop;  hA : Const P A;  a : Site;  ha : a ∈ P;  b : Site;  hb : b ∈ P
  --> h0 : A a.1 a.2
  · suffices b ∈ P ∧ A b.1 b.2 from this.2
    have := h a ha b hb
    --> this : Relation.ReflTransGen (fun a b => b ∈ P ∧ Adjacent a b) a b
    clear hb
    induction this with
    --> ⊢ a ∈ P ∧ A a.1 a.2
    | refl => exact ⟨ha, h0⟩
    | @tail b c _ h ih =>
      --> c : Site;  h : c ∈ P ∧ Adjacent b c;  ih : b ∈ P ∧ A b.1 b.2  ⊢ c ∈ P ∧ A c.1 c.2
      obtain ⟨i, y⟩ := b
      --> i y : ℤ;  a✝ : Relation.ReflTransGen (fun a b => b ∈ P ∧ Adjacent a b) a (i, y)
      --> h : c ∈ P ∧ Adjacent (i, y) c;  ih : (i, y) ∈ P ∧ A (i, y).1 (i, y).2
      obtain ⟨j, z⟩ := c
      --> j z : ℤ;  h : (j, z) ∈ P ∧ Adjacent (i, y) (j, z)  ⊢ (j, z) ∈ P ∧ A (j, z).1 (j, z).2
      have : |i - j| + |y - z| = 1 := h.2
      simp only [Int.abs_eq_natAbs] at this
      --> this : ↑(i - j).natAbs + ↑(y - z).natAbs = 1
      have : y = z ∧ (j = i + 1 ∨ i = j + 1) ∨ i = j ∧ (z = y + 1 ∨ y = z + 1) := by omega
      refine ⟨h.1, ?_⟩
      --> ⊢ A (j, z).1 (j, z).2
      rcases this with ⟨rfl, rfl | rfl⟩ | ⟨rfl, rfl | rfl⟩
      --> h : (i + 1, y) ∈ P ∧ Adjacent (i, y) (i + 1, y);  this : ↑(i - (i + 1)).natAbs + ↑(y - y).natAbs = 1
      --> ⊢ A (i + 1, y).1 (i + 1, y).2
      exacts [((hA _ _ ih.1).1 h.1).1 ih.2, ((hA _ _ h.1).1 ih.1).2 ih.2,
        ((hA _ _ ih.1).2 h.1).1 ih.2, ((hA _ _ h.1).2 ih.1).2 ih.2]
  --> h : ∀ (A : ℤ → ℤ → Prop), Const P A → ∀ a ∈ P, ∀ b ∈ P, A a.1 a.2 → A b.1 b.2;  a : Site;  ha : a ∈ P
  --> b : Site;  hb : b ∈ P  ⊢ Relation.ReflTransGen (fun a b => b ∈ P ∧ Adjacent a b) a b
  · refine h (fun i y => Relation.ReflTransGen (fun a b => b ∈ P ∧ Adjacent a b) a (i, y))
      (fun i y h1 => ?_) a ha b hb .refl
    --> i y : ℤ;  h1 : (i, y) ∈ P
    --> ⊢ ((i + 1, y) ∈ P → ((fun i y => Relation.ReflTransGen (fun a b => b ∈ P ∧ Adjacent a b) a (i, y)) i y ↔ (fun i y => Relation.ReflTransGen (fun a b => b ∈ P ∧ Adjacent a b) a (i, y)) (i + 1) y)) ∧ ((i, y + 1) ∈ P → ((fun i y => Relation.ReflTransGen (fun a b => b ∈ P ∧ Adjacent a b) a (i, y)) i y ↔ (fun i y => Relation.ReflTransGen (fun a b => b ∈ P ∧ Adjacent a b) a (i, y)) i (y + 1)))
    constructor <;>
      exact fun h2 => ⟨(·.tail ⟨h2, by simp [Adjacent]⟩), (·.tail ⟨h1, by simp [Adjacent]⟩)⟩

theorem Const.trace (hA : Const P A) (h : ∀ y, seg (0 :: l) y % 2 = 1 → (0, y) ∈ P) :
    ∃ c, Trace l (A 0) c := exists_trace fun y o1 o2 => (hA 0 y (h _ o1)).2 (h _ o2)

theorem Const.restrict (hA : Const (grow P d m) A) : Const P fun i y => A (i + 1) (y - d) := by
  intro i y h
  --> i y : ℤ;  h : (i, y) ∈ P
  --> ⊢ ((i + 1, y) ∈ P → ((fun i y => A (i + 1) (y - d)) i y ↔ (fun i y => A (i + 1) (y - d)) (i + 1) y)) ∧ ((i, y + 1) ∈ P → ((fun i y => A (i + 1) (y - d)) i y ↔ (fun i y => A (i + 1) (y - d)) i (y + 1)))
  have := hA _ _ (mem_grow_succ h)
  --> this : ((i + 1 + 1, y - d) ∈ grow P d m → (A (i + 1) (y - d) ↔ A (i + 1 + 1) (y - d))) ∧ ((i + 1, y - d + 1) ∈ grow P d m → (A (i + 1) (y - d) ↔ A (i + 1) (y - d + 1)))
  rw [sub_add_eq_add_sub] at this
  --> this : … ∧ ((i + 1, y + 1 - d) ∈ grow P d m → (A (i + 1) (y - d) ↔ A (i + 1) (y + 1 - d)))
  exact ⟨fun h => this.1 (mem_grow_succ h), fun h => this.2 (mem_grow_succ h)⟩

theorem Const.glue (hA : Const P A) (hP : Half P) (hm : m.length % 2 = 1)
    (h : ∀ y, (0, y + d) ∈ P → seg (0 :: m) y % 2 = 1 → (A 0 (y + d) ↔ c' (seg (0 :: m) y / 2))) :
    ∃ A', Const (grow P d m) A' ∧ Trace m (A' 0) c' ∧ ∀ i y, 0 ≤ i → A i y → A' (i + 1) (y - d) := by
  refine ⟨fun i y => if i = 0 then c' (seg (0 :: m) y / 2) else A (i - 1) (y + d), fun i y hz => ?_,
    by simp [Trace], fun i y hi => by simp [show i + 1 ≠ 0 by omega]⟩
  --> i y : ℤ;  hz : (i, y) ∈ grow P d m
  --> ⊢ ((i + 1, y) ∈ grow P d m → ((fun i y => if i = 0 then c' (seg (0 :: m) y / 2) else A (i - 1) (y + d)) i y ↔ (fun i y => if i = 0 then c' (seg (0 :: m) y / 2) else A (i - 1) (y + d)) (i + 1) y)) ∧ ((i, y + 1) ∈ grow P d m → ((fun i y => if i = 0 then c' (seg (0 :: m) y / 2) else A (i - 1) (y + d)) i y ↔ (fun i y => if i = 0 then c' (seg (0 :: m) y / 2) else A (i - 1) (y + d)) i (y + 1)))
  rcases mem_grow.1 hz with ⟨rfl, hy⟩ | hz
  --> hy : y ∈ col m;  hz : (0, y) ∈ grow P d m
  --> ⊢ ((0 + 1, y) ∈ grow P d m → (… 0 y ↔ … (0 + 1) y)) ∧ ((0, y + 1) ∈ grow P d m → (… 0 y ↔ … 0 (y + 1)))
  · rw [mem_col hm] at hy
    --> hy : seg (0 :: m) y % 2 = 1
    refine ⟨fun h1 => by simpa using (h y (by simpa [mem_grow] using h1) hy).symm, fun h1 => ?_⟩
    --> h1 : (0, y + 1) ∈ grow P d m
    --> ⊢ (fun i y => if i = 0 then c' (seg (0 :: m) y / 2) else A (i - 1) (y + d)) 0 y ↔ (fun i y => if i = 0 then c' (seg (0 :: m) y / 2) else A (i - 1) (y + d)) 0 (y + 1)
    rw [hP.mem_zero, mem_col hm] at h1
    --> h1 : seg (0 :: m) (y + 1) % 2 = 1
    have := seg_succ (0 :: m) y
    --> this : seg (0 :: m) y ≤ seg (0 :: m) (y + 1) ∧ seg (0 :: m) (y + 1) ≤ seg (0 :: m) y + 1
    simp [show seg (0 :: m) (y + 1) = seg (0 :: m) y by omega]
  --> hz : (i - 1, y + d) ∈ P
  · have := hP _ _ hz
    --> this : 0 ≤ i - 1
    simpa [mem_grow, show i + 1 ≠ 0 by omega, show i ≠ 0 by omega, add_right_comm y 1] using hA _ _ hz

theorem Alive.vanish (h : Alive (grow P d m)) (hP : Half P) (hm : m.length % 2 = 1) (hA : Const P A)
    (h0 : ∀ y, (0, y + d) ∈ P → seg (0 :: m) y % 2 = 1 → ¬ A 0 (y + d)) (hz : (i, y) ∈ P) : ¬ A i y := by
  obtain ⟨A', h1, h2, h3⟩ := hA.glue (c' := fun _ => False) hP hm fun y a b => iff_false_intro (h0 y a b)
  --> A' : ℤ → ℤ → Prop;  h1 : Const (grow P d m) A';  h2 : Trace m (A' 0) fun x => False
  --> h3 : ∀ (i y : ℤ), 0 ≤ i → A i y → A' (i + 1) (y - d)
  exact mt (h3 i y (hP _ _ hz))
    (h A' h1 (fun y hy => (h2 y ((mem_col hm).1 (hP.mem_zero.1 hy))).1) _ _ (mem_grow_succ hz))

/-- `s` describes column 0 of `P` and the connections between its runs. -/
structure Shows (P : Finset Site) (s : State) : Prop where
  valid : Valid s
  anchored : Anchored P
  first : ∀ y, (0, y) ∈ P ↔ seg (0 :: s.2) y % 2 = 1
  few : ∀ i, runs P i ≤ 4
  alive : Alive P
  resp : ∀ c, Resp s.1 c ↔ ∃ A, Const P A ∧ Trace s.2 (A 0) c

theorem Half.shows (hP : Half P) (ht : Valid t) (few : ∀ i, runs P i ≤ 4)
    (alive : ∀ A, Const (grow P d t.2) A → Trace t.2 (A 0) (fun _ => False) →
      ∀ i y, (i, y) ∈ P → ¬ A (i + 1) (y - d))
    (resp : ∀ c, Resp t.1 c ↔ ∃ A, Const (grow P d t.2) A ∧ Trace t.2 (A 0) c) :
    Shows (grow P d t.2) t := by
  obtain ⟨hm, h8⟩ := ht.length
  --> hm : t.2.length % 2 = 1;  h8 : t.2.length < 8
  have first (y) : (0, y) ∈ grow P d t.2 ↔ _ := hP.mem_zero.trans (mem_col hm)
  --> first : ∀ (y : ℤ), (0, y) ∈ grow P d t.2 ↔ seg (0 :: t.2) y % 2 = 1
  refine ⟨ht, hP.anchored_grow hm, first, fun i => ?_, fun A hA h0 i y hz => ?_, resp⟩
  --> i : ℤ  ⊢ runs (grow P d t.2) i ≤ 4
  · rw [hP.runs_grow hm]
    --> ⊢ (if i = 0 then (t.2.length + 1) / 2 else 0) + runs P (i - 1) ≤ 4
    split_ifs with hi
    --> hi : i = 0  ⊢ (t.2.length + 1) / 2 + runs P (i - 1) ≤ 4
    · have : runs P (i - 1) = 0 := card_filter_eq_zero_iff.2 fun z hz h => by
        --> z : Site;  hz : z ∈ P;  h : z.1 = i - 1 ∧ z + (0, 1) ∉ P  ⊢ False
        have := hP z.1 z.2 hz; /-> this : 0 ≤ z.1 -/ omega
      omega
    --> hi : ¬i = 0  ⊢ 0 + runs P (i - 1) ≤ 4
    · simpa using few _
  --> A : ℤ → ℤ → Prop;  hA : Const (grow P d t.2) A;  h0 : ∀ (y : ℤ), (0, y) ∈ grow P d t.2 → ¬A 0 y
  --> i y : ℤ;  hz : (i, y) ∈ grow P d t.2  ⊢ ¬A i y
  · rcases mem_grow.1 hz with ⟨rfl, -⟩ | hz
    --> hz : (0, y) ∈ grow P d t.2  ⊢ ¬A 0 y
    · exact h0 y hz
    --> hz : (i - 1, y + d) ∈ P
    · simpa using alive A hA (fun y o => iff_false_intro (h0 y ((first y).2 o))) _ _ hz

theorem shows_base (h : Step s0 0 t) : Shows (grow ∅ 0 t.2) t := by
  refine half_empty.shows h.valid.2 (by simp [runs]) (by simp) fun c => iff_of_true ?_ ?_
  --> c : ℕ → Prop  ⊢ Resp t.1 c
  · refine h.resp.2 ⟨fun _ => c 0, fun _ _ => .rfl, fun y o _ => ?_⟩
    --> y : ℤ;  o : seg (0 :: s0.2) (y + 0) % 2 = 1;  x✝ : seg (0 :: t.2) y % 2 = 1
    --> ⊢ (fun x => c 0) (seg (0 :: s0.2) (y + 0) / 2) ↔ c (seg (0 :: t.2) y / 2)
    rw [add_zero, seg_s0] at o
    --> o : y = 0
    simp [o]
  --> c : ℕ → Prop  ⊢ ∃ A, Const (grow ∅ 0 t.2) A ∧ Trace t.2 (A 0) c
  · have : Const ∅ fun _ _ => True := by simp [Const]
    --> this : Const ∅ fun x x_1 => True
    obtain ⟨A, h1, h2, -⟩ := this.glue (c' := c) (d := 0) half_empty h.valid.2.length.1 (by simp)
    --> A : ℤ → ℤ → Prop;  h1 : Const (grow ∅ 0 t.2) A;  h2 : Trace t.2 (A 0) c
    exact ⟨A, h1, h2⟩

theorem Shows.half (hP : Shows P s) : Half P := half_of_anchored hP.anchored

theorem Shows.next (hP : Shows P s) (h : Step s d t) : Shows (grow P d t.2) t := by
  have hm := h.valid.2.length.1
  --> hm : t.2.length % 2 = 1
  have key {A c'} (hA : Const (grow P d t.2) A) (hc' : Trace t.2 (A 0) c') :
      ∃ c, (Resp s.1 c ∧ Link s.2 d t.2 c c') ∧ Trace s.2 (fun y => A (0 + 1) (y - d)) c := by
    obtain ⟨c, hc⟩ := hA.restrict.trace fun y => (hP.first y).2
    --> c : ℕ → Prop;  hc : Trace s.2 (fun y => A (0 + 1) (y - d)) c
    refine ⟨c, ⟨(hP.resp c).2 ⟨_, hA.restrict, hc⟩, fun y o1 o2 => ?_⟩, hc⟩
    --> y : ℤ;  o1 : seg (0 :: s.2) (y + d) % 2 = 1;  o2 : seg (0 :: t.2) y % 2 = 1
    --> ⊢ c (seg (0 :: s.2) (y + d) / 2) ↔ c' (seg (0 :: t.2) y / 2)
    rw [← hc _ o1, ← hc' _ o2, (hA 0 y (by simp [mem_grow, mem_col hm, o2])).1 (by simpa [mem_grow, hP.first])]
    --> ⊢ (fun y => A (0 + 1) (y - d)) (y + d) ↔ A (0 + 1) y
    simp
  refine hP.half.shows h.valid.2 hP.few (fun A hA h0 => ?_) fun c' => h.resp.trans
    ⟨fun ⟨c, h1, h2⟩ => ?_, fun ⟨A, hA, hc'⟩ => (key hA hc').imp fun _ h => h.1⟩
  --> A : ℤ → ℤ → Prop;  hA : Const (grow P d t.2) A;  h0 : Trace t.2 (A 0) fun x => False
  --> ⊢ ∀ (i y : ℤ), (i, y) ∈ P → ¬A (i + 1) (y - d)
  · obtain ⟨c, ⟨h1, h2⟩, h3⟩ := key hA h0
    --> c : ℕ → Prop;  h3 : Trace s.2 (fun y => A (0 + 1) (y - d)) c;  h1 : Resp s.1 c
    --> h2 : Link s.2 d t.2 c fun x => False
    refine hP.alive _ hA.restrict fun y hy => ?_
    --> y : ℤ;  hy : (0, y) ∈ P  ⊢ ¬A (0 + 1) (y - d)
    rw [hP.first] at hy
    --> hy : seg (0 :: s.2) y % 2 = 1
    exact (h3 y hy).not.2 ((step_lt_iff.1 h.lt).2.2 c h1 h2 _ (hP.valid.run_lt hy))
  --> c' : ℕ → Prop;  x✝ : ∃ c, Resp s.1 c ∧ Link s.2 d t.2 c c';  c : ℕ → Prop;  h1 : Resp s.1 c
  --> h2 : Link s.2 d t.2 c c'  ⊢ ∃ A, Const (grow P d t.2) A ∧ Trace t.2 (A 0) c'
  · obtain ⟨A, hA, hc⟩ := (hP.resp c).1 h1
    --> A : ℤ → ℤ → Prop;  hA : Const P A;  hc : Trace s.2 (A 0) c
    refine (hA.glue hP.half hm fun y o1 o2 => ?_).imp fun _ h => ⟨h.1, h.2.1⟩
    --> y : ℤ;  o1 : (0, y + d) ∈ P;  o2 : seg (0 :: t.2) y % 2 = 1
    --> ⊢ A 0 (y + d) ↔ c' (seg (0 :: t.2) y / 2)
    rw [hP.first] at o1
    --> o1 : seg (0 :: s.2) (y + d) % 2 = 1
    exact (hc _ o1).trans (h2 y o1 o2)

theorem Shows.survives (hP : Shows P s) (h : ∀ A, Const P A →
    (∀ y, (0, y + d) ∈ P → seg (0 :: m) y % 2 = 1 → ¬ A 0 (y + d)) → ∀ y, (0, y) ∈ P → ¬ A 0 y) :
    Survives s d m := by
  intro c h1 h2 i hi
  --> c : ℕ → Prop;  h1 : Resp s.1 c;  h2 : Link s.2 d m c fun x => False;  i : ℕ;  hi : i < nruns s.1
  --> ⊢ ¬c i
  obtain ⟨A, hA, hc⟩ := (hP.resp c).1 h1
  --> A : ℤ → ℤ → Prop;  hA : Const P A;  hc : Trace s.2 (A 0) c
  obtain ⟨y, -, hy⟩ := @seg_surj (0 :: s.2) (2 * i + 1) (le_trans (by omega) (ge_of_eq hP.valid))
  --> y : ℤ;  hy : seg (0 :: s.2) y = 2 * i + 1
  simp only [hP.first] at h
  --> h : ∀ (A : ℤ → ℤ → Prop), Const P A → (∀ (y : ℤ), seg (0 :: s.2) (y + d) % 2 = 1 → …) → ∀ (y : ℤ), seg (0 :: s.2) y % 2 = 1 → ¬A 0 y
  have := h A hA (fun y o1 o2 => ((hc _ o1).trans (h2 y o1 o2)).1) y (by omega)
  --> this : ¬A 0 y
  rwa [hc y (by omega), show seg (0 :: s.2) y / 2 = i by omega] at this

theorem Shows.close (hP : Shows P s) (h : Connected P) : Step s 0 s0 := by
  have h : step s 0 s0.2 < 22 := step_lt_iff.2 ⟨hP.valid, by decide, hP.survives fun A hA h0 y hy =>
    mt (connected_iff.1 h A hA _ hy _ hP.anchored.1) (h0 0 hP.anchored.1 (by simp))⟩
  exact ⟨by decide, (by decide : ∀ q < 22, Valid (q, s0.2) → q = 0) _ h (valid_of_step h).2⟩

theorem Shows.connected (hP : Shows P s0) : Connected P := by
  refine connected_iff.2 fun A hA a ha b hb => ?_
  --> A : ℤ → ℤ → Prop;  hA : Const P A;  a : Site;  ha : a ∈ P;  b : Site;  hb : b ∈ P
  --> ⊢ A a.1 a.2 → A b.1 b.2
  have := hP.alive (fun i y => ¬ (A i y ↔ A 0 0))
    (fun i y h => ⟨fun h' => by simp only [(hA i y h).1 h'], fun h' => by simp only [(hA i y h).2 h']⟩)
    fun y hy => by simp [seg_s0.1 ((hP.first y).1 hy)]
  --> this : ∀ (i y : ℤ), (i, y) ∈ P → ¬¬(A i y ↔ A 0 0)
  exact ((not_not.1 (this a.1 a.2 ha)).trans (not_not.1 (this b.1 b.2 hb)).symm).1

inductive Built : Finset Site → State → Prop
  | base {t : State} : Step s0 0 t → Built (grow ∅ 0 t.2) t
  | next {P : Finset Site} {s : State} {d : ℤ} {t : State} : Built P s → Step s d t → Built (grow P d t.2) t

theorem Built.shows (h : Built P s) : Shows P s := by
  induction h with
  --> h : Step s0 0 t✝  ⊢ Shows (grow ∅ 0 t✝.2) t✝
  | base h => exact shows_base h
  --> d✝ : ℤ;  a✝ : Built P✝ s✝;  h : Step s✝ d✝ t✝;  ih : Shows P✝ s✝  ⊢ Shows (grow P✝ d✝ t✝.2) t✝
  | next _ h ih => exact ih.next h

theorem Built.inv (h : Built P t) :
    Step s0 0 t ∧ P = grow ∅ 0 t.2 ∨ ∃ Q s d, Built Q s ∧ Step s d t ∧ P = grow Q d t.2 := by
  cases h with
  --> h : Step s0 0 t
  --> ⊢ Step s0 0 t ∧ grow ∅ 0 t.2 = grow ∅ 0 t.2 ∨ ∃ Q s d, Built Q s ∧ Step s d t ∧ grow ∅ 0 t.2 = grow Q d t.2
  | base h => exact .inl ⟨h, rfl⟩
  --> d✝ : ℤ;  hQ : Built P✝ s✝;  h : Step s✝ d✝ t
  --> ⊢ Step s0 0 t ∧ grow P✝ d✝ t.2 = grow ∅ 0 t.2 ∨ ∃ Q s d, Built Q s ∧ Step s d t ∧ grow P✝ d✝ t.2 = grow Q d t.2
  | next hQ h => exact .inr ⟨_, _, _, hQ, h, rfl⟩

theorem Built.unique (hs : Built P s) (ht : Built P t) : s = t := by
  have clash {Q u d} {s t : State} (hQ : Built Q u) (hs : Valid s) (ht : Valid t)
      (e : grow ∅ 0 s.2 = grow Q d t.2) : False := by
    simpa [hQ.shows.anchored.1] using (half_empty.grow_inj hQ.shows.half hs.length.1 ht.length.1 e).2 0 (-d)
  induction hs generalizing t with
  | base h =>
    --> h : Step s0 0 t✝;  ht : Built (grow ∅ 0 t✝.2) t  ⊢ t✝ = t
    rcases ht.inv with ⟨h', e⟩ | ⟨Q, u, d, hQ, h', e⟩
    --> h' : Step s0 0 t;  e : grow ∅ 0 t✝.2 = grow ∅ 0 t.2
    · have := (half_empty.grow_inj half_empty h.valid.2.length.1 h'.valid.2.length.1 e).1
      --> this : t✝.2 = t.2
      exact Prod.ext (by rw [← h.2, ← h'.2, this]) this
    --> Q : Finset Site;  u : State;  d : ℤ;  hQ : Built Q u;  h' : Step u d t
    --> e : grow ∅ 0 t✝.2 = grow Q d t.2
    · exact (clash hQ h.valid.2 h'.valid.2 e).elim
  | next hP h ih =>
    --> d✝ : ℤ;  hP : Built P✝ s✝;  h : Step s✝ d✝ t✝;  ih : ∀ {t : State}, Built P✝ t → s✝ = t
    --> ht : Built (grow P✝ d✝ t✝.2) t  ⊢ t✝ = t
    rcases ht.inv with ⟨h', e⟩ | ⟨Q, u, d, hQ, h', e⟩
    --> h' : Step s0 0 t;  e : grow P✝ d✝ t✝.2 = grow ∅ 0 t.2
    · exact (clash hP h'.valid.2 h.valid.2 e.symm).elim
    --> Q : Finset Site;  u : State;  d : ℤ;  hQ : Built Q u;  h' : Step u d t
    --> e : grow P✝ d✝ t✝.2 = grow Q d t.2
    · obtain ⟨e2, rfl, rfl⟩ := grow_inj hP.shows.anchored hQ.shows.anchored h.valid.2.length.1
        h'.valid.2.length.1 e
      --> e2 : t✝.2 = t.2;  h' : Step u d✝ t;  hQ : Built P✝ u;  e : grow P✝ d✝ t✝.2 = grow P✝ d✝ t.2
      exact Prod.ext (by rw [← h.2, ← h'.2, e2, ih hQ]) e2

theorem exists_grow (hP : Anchored P) (alive : Alive P) :
    ∃ m : List ℕ, m.length % 2 = 1 ∧ (P = grow ∅ 0 m ∨ ∃ Q d, Anchored Q ∧ P = grow Q d m) := by
  have fin (i : ℤ) : {y | (i, y) ∈ P}.Finite := P.finite_toSet.preimage (Prod.mk_right_injective i).injOn
  obtain ⟨m, hm, h0⟩ := exists_col (fin 0).bddAbove ⟨hP.1, fun y hy => by simpa using hP.2 _ hy⟩
  --> m : List ℕ;  hm : m.length % 2 = 1;  h0 : ∀ (y : ℤ), y ∈ col m ↔ y ∈ {y | (0, y) ∈ P}
  have eq {Q d} (h : ∀ i y, (i - 1, y + d) ∈ Q ↔ (i, y) ∈ P ∧ 0 < i) : P = grow Q d m := by
    ext ⟨i, y⟩
    --> i y : ℤ  ⊢ (i, y) ∈ P ↔ (i, y) ∈ grow Q d m
    rw [mem_grow, h0, h]
    --> ⊢ (i, y) ∈ P ↔ i = 0 ∧ y ∈ {y | (0, y) ∈ P} ∨ (i, y) ∈ P ∧ 0 < i
    have := half_of_anchored hP i y
    --> this : (i, y) ∈ P → 0 ≤ i
    clear h h0 fin
    grind
  refine ⟨m, hm, ?_⟩
  --> ⊢ P = grow ∅ 0 m ∨ ∃ Q d, Anchored Q ∧ P = grow Q d m
  by_cases h1 : ∃ y, (1, y) ∈ P
  --> h1 : ∃ y, (1, y) ∈ P
  · obtain ⟨d, hd, hmin⟩ := Int.exists_least_of_bdd (fin 1).bddBelow h1
    --> d : ℤ;  hd : d ∈ {y | (1, y) ∈ P};  hmin : ∀ z ∈ {y | (1, y) ∈ P}, d ≤ z
    refine .inr ⟨{z ∈ P | 0 < z.1}.map (Equiv.subRight (1, d)).toEmbedding, -d,
      ⟨by simpa using hd, fun ⟨i, y⟩ hz => ?_⟩, eq (by simp)⟩
    --> x✝ : Site;  i y : ℤ;  hz : (i, y) ∈ map (Equiv.subRight (1, d)).toEmbedding ({z ∈ P | 0 < z.1})
    --> ⊢ 0 < (i, y).1 ∨ (i, y).1 = 0 ∧ 0 ≤ (i, y).2
    obtain ⟨h1, h2⟩ : (i + 1, y + d) ∈ P ∧ 0 ≤ i := by simpa using hz
    rcases h2.lt_or_eq with h | rfl
    --> h : 0 < i
    · exact .inl h
    --> hz : (0, y) ∈ map (Equiv.subRight (1, d)).toEmbedding ({z ∈ P | 0 < z.1});  h1 : (0 + 1, y + d) ∈ P
    --> h2 : 0 ≤ 0  ⊢ 0 < (0, y).1 ∨ (0, y).1 = 0 ∧ 0 ≤ (0, y).2
    · simpa using hmin _ h1
  --> h1 : ¬∃ y, (1, y) ∈ P
  · refine .inl (eq fun i y => iff_of_false (by simp) fun h => ?_)
    --> i y : ℤ;  h : (i, y) ∈ P ∧ 0 < i  ⊢ False
    refine alive (fun i _ => 0 < i) (fun i y _ => ⟨fun h => ?_, fun _ => .rfl⟩) (by simp) i y h.1 h.2
    --> h✝ : (i✝, y✝) ∈ P ∧ 0 < i✝;  x✝ : (i, y) ∈ P;  h : (i + 1, y) ∈ P
    --> ⊢ (fun i x => 0 < i) i y ↔ (fun i x => 0 < i) (i + 1) y
    have : i ≠ 0 := by rintro rfl; /-> h✝ : (i, y✝) ∈ P ∧ 0 < i;  x✝ : (0, y) ∈ P;  h : (0 + 1, y) ∈ P  ⊢ False -/ exact h1 ⟨y, h⟩
    omega

theorem exists_built (hP : Anchored P) (alive : Alive P) (few : ∀ i, runs P i ≤ 4) : ∃ s, Built P s := by
  induction hn : #P using Nat.strong_induction_on generalizing P with | _ n ih
  --> n : ℕ
  --> ih : ∀ m < n, ∀ {P : Finset Site}, Anchored P → Alive P → (∀ (i : ℤ), runs P i ≤ 4) → #P = m → ∃ s, Built P s
  --> hn : #P = n
  have h8 := few 0
  --> h8 : runs P 0 ≤ 4
  obtain ⟨m, hm, rfl | ⟨Q, d, hQ, rfl⟩⟩ := exists_grow hP alive
  --> m : List ℕ;  hm : m.length % 2 = 1;  hP : Anchored (grow ∅ 0 m);  alive : Alive (grow ∅ 0 m)
  --> few : ∀ (i : ℤ), runs (grow ∅ 0 m) i ≤ 4;  hn : #(grow ∅ 0 m) = n;  h8 : runs (grow ∅ 0 m) 0 ≤ 4
  --> ⊢ ∃ s, Built (grow ∅ 0 m) s
  · rw [half_empty.runs_grow hm, if_pos rfl] at h8
    --> h8 : (m.length + 1) / 2 + runs ∅ (0 - 1) ≤ 4
    refine ⟨_, .base (t := (_, m)) ⟨step_lt_iff.2 ⟨valid_s0, ⟨hm, by omega⟩, fun c _ h i hi => ?_⟩, rfl⟩⟩
    --> c : ℕ → Prop;  x✝ : Resp s0.1 c;  h : Link s0.2 0 m c fun x => False;  i : ℕ;  hi : i < nruns s0.1
    --> ⊢ ¬c i
    obtain rfl : i = 0 := Nat.lt_one_iff.1 hi
    --> ⊢ ¬c 0
    simpa using h 0
  --> m : List ℕ;  hm : m.length % 2 = 1;  Q : Finset Site;  d : ℤ;  hQ : Anchored Q
  --> hP : Anchored (grow Q d m);  alive : Alive (grow Q d m);  few : ∀ (i : ℤ), runs (grow Q d m) i ≤ 4
  --> hn : #(grow Q d m) = n;  h8 : runs (grow Q d m) 0 ≤ 4  ⊢ ∃ s, Built (grow Q d m) s
  have half := half_of_anchored hQ
  --> half : Half Q
  rw [half.runs_grow hm, if_pos rfl] at h8
  --> h8 : (m.length + 1) / 2 + runs Q (0 - 1) ≤ 4
  have : 0 < cells 1 m := card_col hm ▸ card_pos.2 ⟨0, by simp [mem_col hm]⟩
  obtain ⟨s, hs⟩ := ih #Q (by rw [← hn, half.card_grow hm]; omega) hQ
    (fun A hA h0 i y => alive.vanish half hm hA fun y h _ => h0 _ h)
    (fun i => le_trans (by simp [half.runs_grow hm]) (few (i + 1))) rfl
  --> s : State;  hs : Built Q s
  exact ⟨_, hs.next (t := (_, m)) ⟨step_lt_iff.2 ⟨hs.shows.valid, ⟨hm, by omega⟩,
    hs.shows.survives fun A hA h0 y => alive.vanish half hm hA h0⟩, rfl⟩⟩

def Good (P : Finset Site) : Prop := Connected P ∧ Anchored P ∧ ∀ i, runs P i ≤ 4

theorem Built.good (h : Built P s0) : Good P := ⟨h.shows.connected, h.shows.anchored, h.shows.few⟩

theorem Good.built (h : Good P) : Built (grow P 0 s0.2) s0 := by
  obtain ⟨s, hs⟩ := exists_built h.2.1
    (fun A hA h0 i y hz => mt (connected_iff.1 h.1 A hA _ hz _ h.2.1.1) (h0 0 h.2.1.1)) h.2.2
  --> s : State;  hs : Built P s
  exact hs.next (hs.shows.close h.1)

end Core
end

section -- Core.Form
/-! The operators on functions with values in `ℝ≥0∞`, where all sums make sense. -/

namespace Core

open scoped ENNReal
open Finset Filter

noncomputable section

variable {x : ℝ} {f g : State → ℝ≥0∞} {s t : State} {a : ℝ≥0∞}

def me (x : ℝ) (s : State) : ℝ≥0∞ := .ofReal (mass x s)

def Te (x : ℝ) (f : State → ℝ≥0∞) (t : State) : ℝ≥0∞ := ∑' s, N s t * (me x s * f s)

def Je (f : State → ℝ≥0∞) (s : State) : ℝ≥0∞ := ∑ q ∈ range 22, J s.1 q * f (q, s.2)

def Be (x : ℝ) (f g : State → ℝ≥0∞) : ℝ≥0∞ := ∑' s, me x s * f s * Je g s

def off (f : State → ℝ≥0∞) (s : State) : ℝ≥0∞ := if s = s0 then 0 else f s

/-- `T0 ^ n f` -/
def taboo (x : ℝ) (f : State → ℝ≥0∞) : ℕ → State → ℝ≥0∞
  | 0 => off f
  | n + 1 => off (Te x (taboo x f n))

/-- `(1 - T0)⁻¹ f` -/
def Ge (x : ℝ) (f : State → ℝ≥0∞) (s : State) : ℝ≥0∞ := ∑' n, taboo x f n s

theorem mass_nonneg (hx : 0 < x) (s : State) : 0 ≤ mass x s := by unfold mass; /-> ⊢ 0 ≤ if Valid s then x ^ size s else 0 -/ positivity

theorem mass_pos (hx : 0 < x) (hs : Valid s) : 0 < mass x s := by rw [mass, if_pos hs]; /-> ⊢ 0 < x ^ size s -/ positivity

@[simp] theorem mass_s0 : mass x s0 = x := by simp [mass]

theorem me_valid (hx : 0 < x) (hs : Valid s) : me x s = .ofReal x ^ size s := by
  rw [me, mass, if_pos hs, ENNReal.ofReal_pow hx.le]

theorem me_invalid (hs : ¬ Valid s) : me x s = 0 := by simp [me, mass, hs]

theorem N_invalid (h : ¬ Valid s ∨ ¬ Valid t) : N s t = 0 := not_not.1 (mt valid_of_N (not_and_or.2 h))

theorem Te_invalid (h : ¬ Valid t) : Te x f t = 0 := by simp [Te, N_invalid (.inr h)]

theorem Te_mono (h : ∀ s, f s ≤ g s) : Te x f t ≤ Te x g t := by unfold Te; gcongr; /-> s : State  ⊢ f s ≤ g s -/ exact h _

theorem Te_add : Te x (fun s => f s + g s) t = Te x f t + Te x g t := by
  simp only [Te, mul_add, ENNReal.tsum_add]

theorem Te_mul : Te x (fun s => a * f s) t = a * Te x f t := by
  simp only [Te, ← ENNReal.tsum_mul_left, mul_left_comm a]

theorem Te_tsum (F : ℕ → State → ℝ≥0∞) : Te x (fun s => ∑' n, F n s) t = ∑' n, Te x (F n) t := by
  simp only [Te, ← ENNReal.tsum_mul_left]; /-> ⊢ ∑' (s : State) (i : ℕ), ↑(N s t) * (me x s * F i s) = ∑' (n : ℕ) (s : State), ↑(N s t) * (me x s * F n s) -/ exact ENNReal.tsum_comm

theorem Te_sum (F : ℕ → State → ℝ≥0∞) (S : Finset ℕ) :
    Te x (fun s => ∑ n ∈ S, F n s) t = ∑ n ∈ S, Te x (F n) t := by
  simp only [Te, mul_sum]; /-> ⊢ ∑' (s : State), ∑ i ∈ S, ↑(N s t) * (me x s * F i s) = ∑ n ∈ S, ∑' (s : State), ↑(N s t) * (me x s * F n s) -/ exact Summable.tsum_finsetSum fun _ _ => ENNReal.summable

theorem Te_single : Te x (Pi.single s a) t = N s t * (me x s * a) := by
  rw [Te, tsum_eq_single s] <;> simp +contextual

theorem Te_s0_le : Te x f s0 ≤ Te x f s1 := by
  unfold Te; gcongr with s
  --> s : State  ⊢ N s s0 ≤ N s s1
  simpa [K, s0, s1, J_zero] using K_s0_le s

theorem Je_zero (h : s.1 = 0) : Je f s = f s := by
  obtain ⟨p, l⟩ := s; subst h; /-> l : List ℕ  ⊢ Je f (0, l) = f (0, l) -/ simp [Je, J_zero]

theorem Be_mono {f' g' : State → ℝ≥0∞} (hf : ∀ s, Valid s → f s ≤ f' s) (hg : ∀ s, g s ≤ g' s) :
    Be x f g ≤ Be x f' g' := by
  refine ENNReal.tsum_le_tsum fun s => ?_
  --> s : State  ⊢ me x s * f s * Je g s ≤ me x s * f' s * Je g' s
  by_cases hs : Valid s
  --> hs : Valid s
  · unfold Je; gcongr; /-> ⊢ f s ≤ f' s -/ exacts [hf s hs, hg _]
  --> hs : ¬Valid s
  · simp [me_invalid hs]

theorem Be_single : Be x (Pi.single s a) g = me x s * a * Je g s := by
  rw [Be, tsum_eq_single s] <;> simp +contextual

theorem Be_add {f' : State → ℝ≥0∞} : Be x (fun s => f s + f' s) g = Be x f g + Be x f' g := by
  simp only [Be, mul_add, add_mul, ENNReal.tsum_add]

theorem Be_tsum (F : ℕ → State → ℝ≥0∞) : Be x (fun s => ∑' n, F n s) g = ∑' n, Be x (F n) g := by
  simp only [Be, ← ENNReal.tsum_mul_left, ← ENNReal.tsum_mul_right]; /-> ⊢ ∑' (s : State) (i : ℕ), me x s * F i s * Je g s = ∑' (n : ℕ) (s : State), me x s * F n s * Je g s -/ exact ENNReal.tsum_comm

theorem mass_of_J {p q : ℕ} (h : J p q ≠ 0) (l : List ℕ) : mass x (p, l) = mass x (q, l) :=
  if_congr (by simp only [Valid, nruns_of_J h]) rfl rfl

section
variable {R : Type*} [CommSemiring R] [TopologicalSpace R] [ContinuousAdd R] [T3Space R]

theorem hasSum_lengths {F : State → R} {a : R} (h : HasSum F a) (h0 : ∀ s, ¬ Valid s → F s = 0) :
    HasSum (fun l => ∑ p ∈ range 22, F (p, l)) a :=
  ((Equiv.prodComm _ _).hasSum_iff.2 h).prod_fiberwise fun _ =>
    hasSum_sum_of_ne_finset_zero fun _ hp => h0 _ fun h => hp (mem_range.2 h.lt)

theorem form_comm (ι : ℝ → R) (h0 : ι 0 = 0) {f g : State → R} {a b : R}
    (ha : HasSum (fun s => ι (mass x s) * f s * ∑ q ∈ range 22, J s.1 q * g (q, s.2)) a)
    (hb : HasSum (fun s => ι (mass x s) * g s * ∑ q ∈ range 22, J s.1 q * f (q, s.2)) b) : a = b := by
  refine (hasSum_lengths ha fun s hs => by simp [mass, hs, h0]).unique
    ((hasSum_lengths hb fun s hs => by simp [mass, hs, h0]).congr_fun fun l => ?_)
  --> l : List ℕ
  --> ⊢ ∑ p ∈ range 22, ι (mass x (p, l)) * f (p, l) * ∑ q ∈ range 22, ↑(J (p, l).1 q) * g (q, (p, l).2) = ∑ p ∈ range 22, ι (mass x (p, l)) * g (p, l) * ∑ q ∈ range 22, ↑(J (p, l).1 q) * f (q, (p, l).2)
  simp only [mul_sum]
  --> ⊢ ∑ x_1 ∈ range 22, ∑ i ∈ range 22, ι (mass x (x_1, l)) * f (x_1, l) * (↑(J x_1 i) * g (i, l)) = ∑ x_1 ∈ range 22, ∑ i ∈ range 22, ι (mass x (x_1, l)) * g (x_1, l) * (↑(J x_1 i) * f (i, l))
  refine sum_comm.trans (sum_congr rfl fun p _ => sum_congr rfl fun q _ => ?_)
  --> p : ℕ;  x✝¹ : p ∈ range 22;  q : ℕ;  x✝ : q ∈ range 22
  --> ⊢ ι (mass x (q, l)) * f (q, l) * (↑(J q p) * g (p, l)) = ι (mass x (p, l)) * g (p, l) * (↑(J p q) * f (q, l))
  rw [J_comm q]
  --> ⊢ ι (mass x (q, l)) * f (q, l) * (↑(J p q) * g (p, l)) = ι (mass x (p, l)) * g (p, l) * (↑(J p q) * f (q, l))
  by_cases h : J p q = 0
  --> h : J p q = 0
  · simp [h]
  --> h : ¬J p q = 0
  · rw [mass_of_J h]; /-> ⊢ ι (mass x (q, l)) * f (q, l) * (↑(J p q) * g (p, l)) = ι (mass x (q, l)) * g (p, l) * (↑(J p q) * f (q, l)) -/ ring

end

theorem Be_comm (f g : State → ℝ≥0∞) : Be x f g = Be x g f :=
  form_comm ENNReal.ofReal ENNReal.ofReal_zero ENNReal.summable.hasSum ENNReal.summable.hasSum

theorem Je_Te_eq : Je (Te x f) t = ∑' s, K s t * (me x s * f s) := by
  simp only [Je, Te, K, Nat.cast_sum, Nat.cast_mul, sum_mul, ← ENNReal.tsum_mul_left, mul_assoc]
  --> ⊢ ∑ q ∈ range 22, ∑' (i : State), ↑(J t.1 q) * (↑(N i (q, t.2)) * (me x i * f i)) = ∑' (s : State), ∑ x_1 ∈ range 22, ↑(J t.1 x_1) * (↑(N s (x_1, t.2)) * (me x s * f s))
  exact (Summable.tsum_finsetSum fun _ _ => ENNReal.summable).symm

theorem Je_Te : Je (Te x f) t = fut x (Je f) t := calc
  _ = _ := Je_Te_eq
  _ = Be x f (N t ·) := tsum_congr fun s => by rw [K_comm, mul_comm, K, Je]; push_cast; /-> ⊢ me x s * f s * ∑ x ∈ range 22, ↑(J s.1 x) * ↑(N t (x, s.2)) = me x s * f s * ∑ q ∈ range 22, ↑(J s.1 q) * ↑(N t (q, s.2)) -/ rfl
  _ = _ := (Be_comm _ _).trans (tsum_congr fun s => by rw [me]; /-> ⊢ ENNReal.ofReal (mass x s) * (fun x => ↑(N t x)) s * Je f s = ↑(N t s) * (ENNReal.ofReal (mass x s) * Je f s) -/ ring)

theorem Be_Te : Be x f (Te x g) = Be x (Te x f) g := by
  simp only [Be, Je_Te]
  --> ⊢ ∑' (s : State), me x s * f s * fut x (Je g) s = ∑' (s : State), me x s * Te x f s * Je g s
  simp only [fut, Te, ← ENNReal.tsum_mul_left, ← ENNReal.tsum_mul_right, me]
  --> ⊢ ∑' (s : State) (i : State), ENNReal.ofReal (mass x s) * f s * (↑(N s i) * (ENNReal.ofReal (mass x i) * Je g i)) = ∑' (s : State) (i : State), ENNReal.ofReal (mass x s) * (↑(N i s) * (ENNReal.ofReal (mass x i) * f i)) * Je g s
  exact ENNReal.tsum_comm.trans (tsum_congr₂ fun s t => by ring)

theorem ne_s0_of_J {q : ℕ} (hs : s ≠ s0) (hJ : J s.1 q ≠ 0) : (q, s.2) ≠ s0 := fun h => hJ <| by
  --> ⊢ J s.1 q = 0
  obtain ⟨rfl, h2⟩ := Prod.mk.inj h
  --> h2 : s.2 = [0];  hJ : J s.1 0 ≠ 0;  h : (0, s.2) = s0  ⊢ J s.1 0 = 0
  rw [J_comm, J_zero, if_neg fun e : s.1 = 0 => hs (Prod.ext e h2)]

theorem Je_off : Je (off f) s = off (Je f) s := by
  by_cases hs : s = s0
  --> hs : s = s0
  · simp [hs, Je_zero (s := s0) rfl, off]
  --> hs : ¬s = s0
  rw [off, if_neg hs]
  --> ⊢ Je (off f) s = Je f s
  refine sum_congr rfl fun q _ => ?_
  --> q : ℕ;  x✝ : q ∈ range 22  ⊢ ↑(J s.1 q) * off f (q, s.2) = ↑(J s.1 q) * f (q, s.2)
  by_cases hJ : J s.1 q = 0
  --> hJ : J s.1 q = 0
  · simp only [hJ, Nat.cast_zero, zero_mul]
  --> hJ : ¬J s.1 q = 0
  · rw [off, if_neg (ne_s0_of_J hs hJ)]

theorem Be_off : Be x f (off g) = Be x (off f) g := by simp [Be, Je_off, off]

theorem taboo_succ (n : ℕ) : taboo x f (n + 1) = taboo x (Te x (off f)) n := by
  induction n with
  --> ⊢ taboo x f (0 + 1) = taboo x (Te x (off f)) 0
  | zero => rfl
  --> ih : taboo x f (n + 1) = taboo x (Te x (off f)) n
  --> ⊢ taboo x f (n + 1 + 1) = taboo x (Te x (off f)) (n + 1)
  | succ n ih => rw [taboo, ih]; /-> ⊢ off (Te x (taboo x (Te x (off f)) n)) = taboo x (Te x (off f)) (n + 1) -/ rfl

theorem Be_Ge (f g : State → ℝ≥0∞) : Be x f (Ge x g) = Be x g (Ge x f) := by
  rw [Be_comm f, Be_comm g]
  --> ⊢ Be x (Ge x g) f = Be x (Ge x f) g
  refine (Be_tsum _).trans ((tsum_congr fun n => ?_).trans (Be_tsum _).symm)
  --> n : ℕ  ⊢ Be x (taboo x g n) f = Be x (taboo x f n) g
  induction n generalizing f with
  --> ⊢ Be x (taboo x g 0) f = Be x (taboo x f 0) g
  | zero => rw [Be_comm]; /-> ⊢ Be x f (taboo x g 0) = Be x (taboo x f 0) g -/ exact Be_off
  --> ih : ∀ (f : State → ℝ≥0∞), Be x (taboo x g n) f = Be x (taboo x f n) g
  --> ⊢ Be x (taboo x g (n + 1)) f = Be x (taboo x f (n + 1)) g
  | succ n ih => rw [taboo, ← Be_off, ← Be_Te, ih, taboo_succ]

@[simp] theorem taboo_s0 (n : ℕ) : taboo x f n s0 = 0 := by cases n <;> simp [taboo, off]

@[simp] theorem Ge_s0 : Ge x f s0 = 0 := by simp [Ge]

theorem Ge_eq (ht : t ≠ s0) : Ge x f t = f t + Te x (Ge x f) t := by
  unfold Ge
  --> ⊢ ∑' (n : ℕ), taboo x f n t = f t + Te x (fun s => ∑' (n : ℕ), taboo x f n s) t
  rw [Te_tsum, tsum_eq_zero_add' ENNReal.summable]
  --> ⊢ taboo x f 0 t + ∑' (b : ℕ), taboo x f (b + 1) t = f t + ∑' (n : ℕ), Te x (taboo x f n) t
  simp only [taboo, off, if_neg ht]

theorem sum_taboo (n : ℕ) : (fun t => ∑ i ∈ range (n + 1), taboo x f i t) =
    off fun t => Te x (fun s => ∑ i ∈ range n, taboo x f i s) t + f t := by
  ext t
  --> t : State
  --> ⊢ ∑ i ∈ range (n + 1), taboo x f i t = off (fun t => Te x (fun s => ∑ i ∈ range n, taboo x f i s) t + f t) t
  by_cases ht : t = s0 <;> simp [sum_range_succ', taboo, off, Te_sum, ht]

/-- `Je (Ge f)` lies below every supersolution. -/
theorem Je_Ge_le (h : ∀ s, Valid s → s ≠ s0 → fut x g s + Je f s ≤ g s) (hs : Valid s) :
    Je (Ge x f) s ≤ g s := by
  have key (n) : ∀ s, Valid s → Je (fun t => ∑ i ∈ range n, taboo x f i t) s ≤ g s := by
    induction n with
    --> ⊢ ∀ (s : State), Valid s → Je (fun t => ∑ i ∈ range 0, taboo x f i t) s ≤ g s
    | zero => simp [Je]
    | succ n ih =>
      --> ih : ∀ (s : State), Valid s → Je (fun t => ∑ i ∈ range n, taboo x f i t) s ≤ g s
      --> ⊢ ∀ (s : State), Valid s → Je (fun t => ∑ i ∈ range (n + 1), taboo x f i t) s ≤ g s
      intro s hs
      --> hs✝ : Valid s✝
      rw [sum_taboo, Je_off, off]
      --> ⊢ (if s = s0 then 0 else Je (fun t => Te x (fun s => ∑ i ∈ range n, taboo x f i s) t + f t) s) ≤ g s
      split_ifs with h0
      --> h0 : s = s0  ⊢ 0 ≤ g s
      · exact bot_le
      --> h0 : ¬s = s0  ⊢ Je (fun t => Te x (fun s => ∑ i ∈ range n, taboo x f i s) t + f t) s ≤ g s
      refine le_trans ?_ (h s hs h0)
      --> ⊢ Je (fun t => Te x (fun s => ∑ i ∈ range n, taboo x f i s) t + f t) s ≤ fut x g s + Je f s
      simp only [Je, mul_add, sum_add_distrib]
      --> ⊢ ∑ x_1 ∈ range 22, ↑(J s.1 x_1) * Te x … (x_1, s.2) + ∑ x ∈ range 22, ↑(J s.1 x) * f (x, s.2) ≤ fut x g s + ∑ x ∈ range 22, ↑(J s.1 x) * f (x, s.2)
      refine add_le_add_left (Je_Te.trans_le (ENNReal.tsum_le_tsum fun t => ?_)) _
      --> t : State
      --> ⊢ ↑(N s t) * (ENNReal.ofReal (mass x t) * Je … t) ≤ ↑(N s t) * (ENNReal.ofReal (mass x t) * g t)
      by_cases ht : Valid t
      --> ht : Valid t
      · gcongr; /-> ⊢ Je (fun s => ∑ i ∈ range n, taboo x f i s) t ≤ g t -/ exact ih t ht
      --> ht : ¬Valid t
      · simp [mass, ht]
  have this (t) : Tendsto (fun n => ∑ i ∈ range n, taboo x f i t) atTop (nhds (Ge x f t)) :=
    ENNReal.tendsto_nat_tsum _
  exact le_of_tendsto' (tendsto_finsetSum _ fun q _ => ENNReal.Tendsto.const_mul (this _) (by simp))
    fun n => key n s hs

/-- The weight of the paths from `s0` that have not returned. -/
def green (x : ℝ) (s : State) : ℝ≥0∞ :=
  (Pi.single s0 1 : State → ℝ≥0∞) s + Ge x (Te x (Pi.single s0 1)) s

@[simp] theorem green_s0 : green x s0 = 1 := by simp [green]

theorem Te_green (ht : t ≠ s0) : Te x (green x) t = green x t := by
  unfold green
  --> ⊢ Te x (fun s => Pi.single s0 1 s + Ge x (Te x (Pi.single s0 1)) s) t = Pi.single s0 1 t + Ge x (Te x (Pi.single s0 1)) t
  rw [Te_add, ← Ge_eq ht]; /-> ⊢ Ge x (Te x (Pi.single s0 1)) t = Pi.single s0 1 t + Ge x (Te x (Pi.single s0 1)) t -/ simp [ht]

def Subcritical (x : ℝ) : Prop := ∃ f, (∀ t, Te x f t ≤ f t) ∧ Te x f s0 < f s0 ∧ f s0 ≠ ⊤

theorem subcritical_iff : Subcritical x ↔ Te x (green x) s0 < 1 := by
  refine ⟨fun ⟨f, h1, h2, _⟩ => ?_, fun h => ⟨green x, fun t => ?_, by simpa, by simp⟩⟩
  --> x✝ : Subcritical x;  f : State → ℝ≥0∞;  h1 : ∀ (t : State), Te x f t ≤ f t;  h2 : Te x f s0 < f s0
  --> right✝ : f s0 ≠ ∞  ⊢ Te x (green x) s0 < 1
  · have step {g : State → ℝ≥0∞} (h0 : g s0 = 0) (h : ∀ s, f s0 * g s ≤ f s) (t) :
        f s0 * (Te x (Pi.single s0 1) t + Te x g t) ≤ Te x f t := by
      rw [← Te_add, ← Te_mul]
      --> ⊢ Te x (fun s => f s0 * (Pi.single s0 1 s + g s)) t ≤ Te x f t
      exact Te_mono fun s => by by_cases hs : s = s0 <;> simp [hs, h0, h]
    refine not_le.1 fun h => h2.not_ge ((le_mul_of_one_le_right' (h.trans_eq Te_add)).trans
      (step Ge_s0 (fun s => ?_) s0))
    --> h : 1 ≤ Te x (green x) s0;  s : State  ⊢ f s0 * Ge x (Te x (Pi.single s0 1)) s ≤ f s
    rw [Ge, ENNReal.tsum_eq_iSup_nat, ENNReal.mul_iSup]
    --> ⊢ ⨆ i, f s0 * ∑ a ∈ range i, taboo x (Te x (Pi.single s0 1)) a s ≤ f s
    refine iSup_le fun n => ?_
    --> n : ℕ  ⊢ f s0 * ∑ a ∈ range n, taboo x (Te x (Pi.single s0 1)) a s ≤ f s
    induction n generalizing s with
    --> ⊢ f s0 * ∑ a ∈ range 0, taboo x (Te x (Pi.single s0 1)) a s ≤ f s
    | zero => simp
    | succ n ih =>
      --> ih : ∀ (s : State), f s0 * ∑ a ∈ range n, taboo x (Te x (Pi.single s0 1)) a s ≤ f s
      --> ⊢ f s0 * ∑ a ∈ range (n + 1), taboo x (Te x (Pi.single s0 1)) a s ≤ f s
      rw [congrFun (sum_taboo n) s, off, add_comm]
      --> ⊢ (f s0 * if s = s0 then 0 else Te x (Pi.single s0 1) s + Te x (fun s => ∑ i ∈ range n, taboo x (Te x (Pi.single s0 1)) i s) s) ≤ f s
      split_ifs
      --> h✝ : s = s0  ⊢ f s0 * 0 ≤ f s
      · simp
      --> h✝ : ¬s = s0
      --> ⊢ f s0 * (Te x (Pi.single s0 1) s + Te x (fun s => ∑ i ∈ range n, taboo x (Te x (Pi.single s0 1)) i s) s) ≤ f s
      · exact (step (by simp) ih s).trans (h1 s)
  --> h : Te x (green x) s0 < 1;  t : State  ⊢ Te x (green x) t ≤ green x t
  · by_cases ht : t = s0
    --> ht : t = s0
    · simpa [ht] using h.le
    --> ht : ¬t = s0
    · exact (Te_green ht).le

theorem exists_subcritical (hx : 0 < x) (h : Te x (green x) s0 ≠ ⊤) : ∃ y > 0, Subcritical y := by
  obtain ⟨θ, h0, h1⟩ := ENNReal.exists_nnreal_pos_mul_lt (a := 1 + Te x (green x) s0) (by simpa) one_ne_zero
  --> θ : NNReal;  h0 : θ > 0;  h1 : ↑θ * (1 + Te x (green x) s0) < 1
  rw [mul_add, mul_one] at h1
  --> h1 : ↑θ + ↑θ * Te x (green x) s0 < 1
  have hθ := le_self_add.trans h1.le
  --> hθ : ↑θ ≤ 1
  have key (t) : Te (θ * x) (green x) t ≤ θ * Te x (green x) t := by
    rw [← Te_mul]
    --> ⊢ Te (↑θ * x) (green x) t ≤ Te x (fun s => ↑θ * green x s) t
    refine ENNReal.tsum_le_tsum fun s => ?_
    --> s : State
    --> ⊢ ↑(N s t) * (me (↑θ * x) s * green x s) ≤ ↑(N s t) * (me x s * (fun s => ↑θ * green x s) s)
    by_cases hs : Valid s
    --> hs : Valid s
    · rw [me_valid hx hs, me_valid (by positivity) hs, ← mul_assoc (_ ^ _), mul_comm _ x,
        ENNReal.ofReal_mul hx.le, mul_pow, ENNReal.ofReal_coe_nnreal]
      --> ⊢ ↑(N s t) * (ENNReal.ofReal x ^ size s * ↑θ ^ size s * green x s) ≤ ↑(N s t) * (ENNReal.ofReal x ^ size s * ↑θ * green x s)
      gcongr
      --> ⊢ ↑θ ^ size s ≤ ↑θ
      exact pow_le_of_le_one bot_le hθ hs.size_pos.ne'
    --> hs : ¬Valid s
    · simp [me_invalid hs]
  have lt : Te (θ * x) (green x) s0 < green x s0 := by
    simpa using (key s0).trans_lt (le_add_self.trans_lt h1)
  refine ⟨θ * x, by positivity, green x, fun t => ?_, lt, by simp⟩
  --> t : State  ⊢ Te (↑θ * x) (green x) t ≤ green x t
  by_cases ht : t = s0
  --> ht : t = s0
  · exact ht ▸ lt.le
  --> ht : ¬t = s0
  · exact (key t).trans ((mul_le_of_le_one_left' hθ).trans (Te_green ht).le)

end

end Core
end

section -- Core.Count
/-! The generating function of the polyominoes converges exactly at the subcritical points. -/

namespace Core

open scoped ENNReal
open Finset Filter

noncomputable section

variable {x : ℝ}

def Z (ω : ℕ → ℝ≥0∞) (t : State) : ℝ≥0∞ := ∑' P : {P | Built P t}, ω #P.1

def gf (x : ℝ) : ℝ≥0∞ := ∑' P : {P | Good P}, .ofReal x ^ #P.1

theorem Z_eq (ω : ℕ → ℝ≥0∞) {t : State} (ht : Valid t) :
    Z ω t = (if Step s0 0 t then ω (size t) else 0) + ∑' s, N s t * Z (fun n => ω (size t + n)) s := by
  have hm := ht.length.1
  --> hm : t.2.length % 2 = 1
  let S : Set (State × ℤ × Finset Problem.Site) := {z | Step z.1 z.2.1 t ∧ Built z.2.2 z.1}
  have e : {P | Built P t} = {P | Step s0 0 t ∧ P = grow ∅ 0 t.2} ∪ (fun z => grow z.2.2 z.2.1 t.2) '' S := by
    refine Set.ext fun P => ⟨fun h => (Built.inv h).imp id ?_, ?_⟩
    --> P : Finset Problem.Site;  h : P ∈ {P | Built P t}
    --> ⊢ (∃ Q s d, Built Q s ∧ Step s d t ∧ P = grow Q d t.2) → P ∈ (fun z => grow z.2.2 z.2.1 t.2) '' S
    · exact fun ⟨Q, s, d, h1, h2, e⟩ => ⟨(s, d, Q), ⟨h2, h1⟩, e.symm⟩
    --> P : Finset Problem.Site
    --> ⊢ P ∈ {P | Step s0 0 t ∧ P = grow ∅ 0 t.2} ∪ (fun z => grow z.2.2 z.2.1 t.2) '' S → P ∈ {P | Built P t}
    · rintro (⟨h, rfl⟩ | ⟨z, h, rfl⟩)
      --> h : Step s0 0 t  ⊢ grow ∅ 0 t.2 ∈ {P | Built P t}
      exacts [.base h, h.2.next h.1]
  rw [Z, e, Summable.tsum_union_disjoint (f := fun P => ω #P) _ ENNReal.summable ENNReal.summable,
    tsum_image fun P => ω #P]
  --> ⊢ ∑' (x : ↑{P | Step s0 0 t ∧ P = grow ∅ 0 t.2}), ω #↑x + ∑' (x : ↑S), ω #(grow (↑x).2.2 (↑x).2.1 t.2) = …
  · congr 1
    --> ⊢ ∑' (x : ↑{P | Step s0 0 t ∧ P = grow ∅ 0 t.2}), ω #↑x = if Step s0 0 t then ω (size t) else 0
    · rw [_root_.tsum_subtype _ fun P => ω #P, tsum_eq_single (grow ∅ 0 t.2) (by simp +contextual)]
      --> ⊢ ….indicator (fun P => ω #P) (grow ∅ 0 t.2) = …
      simp [Set.indicator, half_empty.card_grow hm, size]
    --> ⊢ ∑' (x : ↑S), ω #(grow (↑x).2.2 (↑x).2.1 t.2) = ∑' (s : State), ↑(N s t) * Z (fun n => ω (size t + n)) s
    · refine (tsum_congr fun z : S => congrArg ω (z.2.2.shows.half.card_grow hm)).trans ?_
      --> ⊢ ∑' (b : ↑S), ω (cells 1 t.2 + #(↑b).2.2) = ∑' (s : State), ↑(N s t) * Z (fun n => ω (size t + n)) s
      simp only [N_eq_tsum, ← ENNReal.tsum_mul_right]
      --> ⊢ … = ∑' (s : State) (i : ℤ), (if Step s i t then 1 else 0) * Z (fun n => ω (size t + n)) s
      simp only [Z, size, _root_.tsum_subtype _ fun P => ω (cells 1 t.2 + #P), ENNReal.tsum_prod' (α := ℤ),
        _root_.tsum_subtype S fun z => ω (cells 1 t.2 + #z.2.2), ENNReal.tsum_prod' (α := State),
        ← ENNReal.tsum_mul_left]
      --> ⊢ ∑' (a : State) (a_1 : ℤ) (b : Finset Problem.Site), S.indicator (fun z => ω (cells 1 t.2 + #z.2.2)) (a, a_1, b) = ∑' (s : State) (i : ℤ) (i_1 : Finset Problem.Site), (if Step s i t then 1 else 0) * {P | Built P s}.indicator (fun P => ω (cells 1 t.2 + #P)) i_1
      refine tsum_congr fun s => tsum_congr₂ fun d P => ?_
      --> s : State;  d : ℤ;  P : Finset Problem.Site
      --> ⊢ S.indicator (fun z => ω (cells 1 t.2 + #z.2.2)) (s, d, P) = (if Step s d t then 1 else 0) * {P | Built P s}.indicator (fun P => ω (cells 1 t.2 + #P)) P
      classical
      simp only [Set.indicator_apply, boole_mul, ← ite_and]; /-> ⊢ (if (s, d, P) ∈ S then ω (cells 1 t.2 + #P) else 0) = if Step s d t ∧ P ∈ {P | Built P s} then ω (cells 1 t.2 + #P) else 0 -/ rfl
  --> ⊢ Set.InjOn (fun z => grow z.2.2 z.2.1 t.2) S
  · rintro ⟨s, d, P⟩ ⟨-, hP⟩ ⟨s', d', Q⟩ ⟨-, hQ⟩ h
    --> s : State;  d : ℤ;  P : Finset Problem.Site;  hP : Built (s, d, P).2.2 (s, d, P).1;  s' : State
    --> d' : ℤ;  Q : Finset Problem.Site;  hQ : Built (s', d', Q).2.2 (s', d', Q).1
    --> h : (fun z => grow z.2.2 z.2.1 t.2) (s, d, P) = (fun z => grow z.2.2 z.2.1 t.2) (s', d', Q)
    --> ⊢ (s, d, P) = (s', d', Q)
    dsimp only at hP hQ h
    --> hP : Built P s;  hQ : Built Q s';  h : grow P d t.2 = grow Q d' t.2
    obtain ⟨-, rfl, rfl⟩ := grow_inj hP.shows.anchored hQ.shows.anchored hm hm h
    --> hQ : Built P s';  h : grow P d t.2 = grow P d t.2  ⊢ (s, d, P) = (s', d, P)
    rw [hP.unique hQ]
  --> ⊢ Disjoint {P | Step s0 0 t ∧ P = grow ∅ 0 t.2} ((fun z => grow z.2.2 z.2.1 t.2) '' S)
  · refine Set.disjoint_left.2 ?_
    --> ⊢ ∀ ⦃a : Finset Problem.Site⦄, a ∈ … → a ∉ (fun z => grow z.2.2 z.2.1 t.2) '' S
    rintro _ ⟨-, rfl⟩ ⟨z, ⟨-, hQ⟩, e⟩
    --> z : State × ℤ × Finset Problem.Site;  e : (fun z => grow z.2.2 z.2.1 t.2) z = grow ∅ 0 t.2
    --> hQ : Built z.2.2 z.1  ⊢ False
    simpa [hQ.shows.anchored.1] using (hQ.shows.half.grow_inj half_empty hm hm e).2 0 (-z.2.1)

theorem subcritical_of_gf (hx : 0 < x) (h : gf x ≠ ⊤) : Subcritical x := by
  let f (t) := (if Step s0 0 t then 1 else 0) + ∑' s, N s t * Z (.ofReal x ^ ·) s
  have e {t} (ht : Valid t) : me x t * f t = Z (.ofReal x ^ ·) t := by
    rw [Z_eq _ ht, me_valid hx ht]
    --> ⊢ ENNReal.ofReal x ^ size t * f t = (if Step s0 0 t then ENNReal.ofReal x ^ size t else 0) + ∑' (s : State), ↑(N s t) * Z (fun n => ENNReal.ofReal x ^ (size t + n)) s
    simp only [f, mul_add, mul_boole, Z, pow_add, ← ENNReal.tsum_mul_left, mul_left_comm (_ ^ size t)]
  have hf (t) : f t = (if Step s0 0 t then 1 else 0) + Te x f t := by
    refine congrArg₂ (· + ·) rfl (tsum_congr (α := ℝ≥0∞) fun s => ?_)
    --> s : State  ⊢ ↑(N s t) * Z (fun x_1 => ENNReal.ofReal x ^ x_1) s = ↑(N s t) * (me x s * f s)
    by_cases hs : Valid s
    --> hs : Valid s
    · rw [e hs]
    --> hs : ¬Valid s
    · simp [N_invalid (.inl hs)]
  have fin : f s0 ≠ ⊤ := fun h0 => h <| top_unique <| le_trans
    (by rw [← Z, ← e valid_s0, h0]; /-> h0 : f s0 = ∞  ⊢ ∞ ≤ me x s0 * ∞ -/ simp [me, hx])
    (ENNReal.tsum_mono_subtype (fun P => ENNReal.ofReal x ^ #P) (s := {P | Built P s0}) fun _ => Built.good)
  refine ⟨f, fun t => le_add_self.trans (hf t).ge, ?_, fin⟩
  --> ⊢ Te x f s0 < f s0
  have : Step s0 0 s0 := ⟨by decide, by simp [step, s0, scan]; /-> ⊢ out (nextB (nextB (init 0))) = 0 -/ decide +kernel⟩
  rw [hf, if_pos this, add_comm] at fin ⊢
  --> fin : Te x f s0 + 1 ≠ ∞  ⊢ Te x f s0 < Te x f s0 + 1
  exact ENNReal.lt_add_right (by simpa using fin) one_ne_zero

theorem Subcritical.gf_ne_top (h : Subcritical x) (hx : 0 < x) : gf x ≠ ⊤ := by
  obtain ⟨f, h1, h2, h3⟩ := h
  --> f : State → ℝ≥0∞;  h1 : ∀ (t : State), Te x f t ≤ f t;  h2 : Te x f s0 < f s0;  h3 : f s0 ≠ ∞
  obtain ⟨ε, hε, h2⟩ := ENNReal.lt_iff_exists_add_pos_lt.1 h2
  --> ε : NNReal;  hε : 0 < ε;  h2 : Te x f s0 + ↑ε < f s0
  set X := ENNReal.ofReal x with hX
  have key (n) : ∀ t, Valid t → Z (fun k => if k < n then X ^ k * (X * ε) else 0) t ≤ me x t * Te x f t := by
    induction n with
    --> ⊢ ∀ (t : State), Valid t → Z (fun k => if k < 0 then X ^ k * (X * ↑ε) else 0) t ≤ me x t * Te x f t
    | zero => simp [Z]
    | succ n ih =>
      --> ih : ∀ (t : State), Valid t → Z (fun k => if k < n then X ^ k * (X * ↑ε) else 0) t ≤ me x t * Te x f t
      --> ⊢ ∀ (t : State), Valid t → Z (fun k => if k < n + 1 then X ^ k * (X * ↑ε) else 0) t ≤ me x t * Te x f t
      intro t ht
      --> t : State;  ht : Valid t
      have : Te x (fun s => (Pi.single s0 ε : State → ℝ≥0∞) s + Te x f s) t ≤ Te x f t :=
        Te_mono fun s => by by_cases hs : s = s0 <;> simp [hs, h1, add_comm (ε : ℝ≥0∞), h2.le]
      grw [← this]
      --> ⊢ … ≤ me x t * Te x (fun s => Pi.single s0 (↑ε) s + Te x f s) t
      rw [Z_eq _ ht, Te_add, Te_single, mul_add, me_valid hx ht, Te, ← ENNReal.tsum_mul_left]
      --> ⊢ (if Step s0 0 t then if size t < n + 1 then X ^ size t * (X * ↑ε) else 0 else 0) + ∑' (s : State), ↑(N s t) * Z (fun n_1 => if size t + n_1 < n + 1 then X ^ (size t + n_1) * (X * ↑ε) else 0) s ≤ ENNReal.ofReal x ^ size t * (↑(N s0 t) * (me x s0 * ↑ε)) + ∑' (i : State), ENNReal.ofReal x ^ size t * (↑(N i t) * (me x i * Te x f i))
      refine add_le_add ?_ (ENNReal.tsum_le_tsum fun s => ?_)
      --> ⊢ (if Step s0 0 t then if size t < n + 1 then X ^ size t * (X * ↑ε) else 0 else 0) ≤ ENNReal.ofReal x ^ size t * (↑(N s0 t) * (me x s0 * ↑ε))
      · split_ifs with h <;> try exact bot_le
        --> h : Step s0 0 t;  h✝ : size t < n + 1
        --> ⊢ X ^ size t * (X * ↑ε) ≤ ENNReal.ofReal x ^ size t * (↑(N s0 t) * (me x s0 * ↑ε))
        grw [← h.one_le_N]; /-> ⊢ X ^ size t * (X * ↑ε) ≤ ENNReal.ofReal x ^ size t * (1 * (me x s0 * ↑ε)) -/ simp [me, X]
      --> s : State  ⊢ … ≤ ENNReal.ofReal x ^ size t * (↑(N s t) * (me x s * Te x f s))
      by_cases hs : Valid s
      --> hs : Valid s
      · grw [← ih s hs]
        --> ⊢ … ≤ ENNReal.ofReal x ^ size t * (↑(N s t) * Z (fun k => if k < n then X ^ k * (X * ↑ε) else 0) s)
        rw [mul_left_comm, Z, Z, ← ENNReal.tsum_mul_left (a := _ ^ _)]
        --> ⊢ (↑(N s t) * ∑' (P : ↑{P | Built P s}), if size t + #↑P < n + 1 then X ^ (size t + #↑P) * (X * ↑ε) else 0) ≤ ↑(N s t) * ∑' (i : ↑{P | Built P s}), ENNReal.ofReal x ^ size t * if #↑i < n then X ^ #↑i * (X * ↑ε) else 0
        gcongr with P
        --> P : ↑{P | Built P s}
        --> ⊢ (if size t + #↑P < n + 1 then X ^ (size t + #↑P) * (X * ↑ε) else 0) ≤ ENNReal.ofReal x ^ size t * if #↑P < n then X ^ #↑P * (X * ↑ε) else 0
        have := ht.size_pos
        --> this : 0 < size t
        split_ifs <;> first | omega | simp [pow_add, mul_assoc, X]
      --> hs : ¬Valid s
      · simp [N_invalid (.inl hs)]
  have fin : Z (fun k => X ^ k * (X * ε)) s0 ≠ ⊤ := by
    refine ne_top_of_le_ne_top (b := me x s0 * Te x f s0)
      (ENNReal.mul_ne_top ENNReal.ofReal_ne_top (ne_top_of_le_ne_top h3 (h1 _))) ?_
    --> ⊢ Z (fun k => X ^ k * (X * ↑ε)) s0 ≤ me x s0 * Te x f s0
    rw [Z, ENNReal.tsum_eq_iSup_sum]
    --> ⊢ ⨆ s, ∑ a ∈ s, X ^ #↑a * (X * ↑ε) ≤ me x s0 * Te x f s0
    refine iSup_le fun S => le_trans ?_ (key (S.sup (#·.1) + 1) s0 valid_s0)
    --> S : Finset ↑{P | Built P s0}
    --> ⊢ ∑ a ∈ S, X ^ #↑a * (X * ↑ε) ≤ Z (fun k => if k < (S.sup fun x => #↑x) + 1 then X ^ k * (X * ↑ε) else 0) s0
    refine le_trans (sum_le_sum fun P hP => ?_) (ENNReal.sum_le_tsum S)
    --> P : ↑{P | Built P s0};  hP : P ∈ S
    --> ⊢ X ^ #↑P * (X * ↑ε) ≤ (fun k => if k < (S.sup fun x => #↑x) + 1 then X ^ k * (X * ↑ε) else 0) #↑P
    exact ge_of_eq (if_pos (Nat.lt_succ_of_le (le_sup (f := fun P : {P | Built P s0} => #P.1) hP)))
  refine fun h => fin (top_unique (le_trans ?_ (ENNReal.tsum_comp_le_tsum_of_injective
    (f := fun P : {P | Good P} => ⟨_, P.2.built⟩)
    (fun P Q e => Subtype.ext (grow_inj P.2.2.1 Q.2.2.1 rfl rfl (congrArg Subtype.val e)).2.2) _)))
  --> h : gf x = ∞  ⊢ ∞ ≤ ∑' (x : ↑{P | Good P}), (fun k => X ^ k * (X * ↑ε)) #↑⟨grow (↑x) 0 s0.2, ⋯⟩
  have (P : {P | Good P}) := (half_of_anchored P.2.2.1).card_grow (d := 0) (m := s0.2) rfl
  --> this : ∀ (P : ↑{P | Good P}), #(grow (↑P) 0 s0.2) = cells 1 s0.2 + #↑P
  simp only [this, pow_add, ENNReal.tsum_mul_left, ENNReal.tsum_mul_right]
  --> ⊢ ∞ ≤ (X ^ cells 1 s0.2 * ∑' (i : ↑{P | Good P}), X ^ #↑i) * (X * ↑ε)
  rw [hX, ← gf, h]
  --> ⊢ ∞ ≤ ENNReal.ofReal x ^ cells 1 s0.2 * ∞ * (ENNReal.ofReal x * ↑ε)
  simp [hx, hε.ne']

theorem gf_eq (x : ℝ) : gf x = ∑' n, ENat.card {P // #P = n ∧ Good P} * ENNReal.ofReal x ^ n := by
  simp only [← ENNReal.tsum_const]
  --> ⊢ gf x = ∑' (n : ℕ) (x_1 : { P // #P = n ∧ Good P }), ENNReal.ofReal x ^ n
  rw [← ENNReal.tsum_sigma]
  --> ⊢ gf x = ∑' (p : (a : ℕ) × { P // #P = a ∧ Good P }), ENNReal.ofReal x ^ p.fst
  exact Equiv.tsum_eq (β := Σ n, {P // #P = n ∧ Good P})
    ⟨fun P : {P | Good P} => ⟨_, P.1, rfl, P.2⟩, fun z => ⟨_, z.2.2.2⟩, fun _ => rfl,
      by rintro ⟨_, _, rfl, _⟩; rfl⟩ fun z => ENNReal.ofReal x ^ z.1

theorem Subcritical.gf_eq {y : ℝ} (h : Subcritical y) (hy : 0 < y) (hx : 0 < x) :
    gf x = ∑' n, .ofReal (Problem.count n * x ^ n) := by
  refine (Core.gf_eq x).trans (tsum_congr fun n => ?_)
  --> n : ℕ
  --> ⊢ ↑(ENat.card { P // #P = n ∧ Good P }) * ENNReal.ofReal x ^ n = ENNReal.ofReal (↑(Problem.count n) * x ^ n)
  have : Finite {P // #P = n ∧ Good P} := not_infinite_iff_finite.1 fun _ =>
    ENNReal.ne_top_of_tsum_ne_top (Core.gf_eq y ▸ h.gf_ne_top hy) n (by simp [hy])
  rw [ENat.card_eq_coe_natCard, ENNReal.ofReal_mul (by positivity), ENNReal.ofReal_pow hx.le,
    ENNReal.ofReal_natCast]
  --> ⊢ ↑↑(Nat.card { P // #P = n ∧ Good P }) * ENNReal.ofReal x ^ n = ↑(Problem.count n) * ENNReal.ofReal x ^ n
  rfl

theorem root_le_iff {n : ℕ} (hn : 0 < n) (a : ℕ) {b : ℝ} (hb : 0 ≤ b) :
    (a : ℝ) ^ (1 / (n : ℝ)) ≤ b ↔ a ≤ b ^ n := by
  rw [one_div, Real.rpow_inv_le_iff_of_pos (by positivity) hb (by positivity), Real.rpow_natCast]

theorem Subcritical.eventually (h : Subcritical x) (hx : 0 < x) :
    ∀ᶠ n : ℕ in atTop, (Problem.count n : ℝ) ^ (1 / (n : ℝ)) ≤ 1 / x := by
  filter_upwards [(ENNReal.tendsto_atTop_zero_of_tsum_ne_top (h.gf_eq hx hx ▸ h.gf_ne_top hx)).eventually_le_const
    one_pos, eventually_gt_atTop 0] with n h hn
  --> n : ℕ;  h : ENNReal.ofReal (↑(Problem.count n) * x ^ n) ≤ 1;  hn : 0 < n
  rwa [root_le_iff hn _ (by positivity), one_div_pow, le_div_iff₀ (by positivity), ← ENNReal.ofReal_le_one]

theorem Subcritical.upper (h : Subcritical x) (hx : 0 < x) : Upper (1 / x) :=
  limsup_le_of_le (isCoboundedUnder_le_of_le atTop (x := 0) fun n => by positivity) (h.eventually hx)

theorem Subcritical.lower {y : ℝ} (h : Subcritical y) (hy : 0 < y) (hx : 0 < x) (hn : ¬ Subcritical x) :
    Lower (1 / x) := by
  refine not_lt.1 fun lt => hn (subcritical_of_gf hx ?_)
  --> lt : value < 1 / x  ⊢ gf x ≠ ∞
  obtain ⟨b, h1, h2⟩ := exists_between (max_lt lt (one_div_pos.2 hx))
  --> b : ℝ;  h1 : max value 0 < b;  h2 : b < 1 / x
  obtain ⟨h1, hb⟩ := max_lt_iff.1 h1
  --> h1 : value < b;  hb : 0 < b
  rw [h.gf_eq hy hx]
  --> ⊢ ∑' (n : ℕ), ENNReal.ofReal (↑(Problem.count n) * x ^ n) ≠ ∞
  refine Summable.tsum_ofReal_ne_top ((summable_geometric_of_lt_one (by positivity)
    ((lt_div_iff₀ hx).1 h2)).of_norm_bounded_eventually_nat ?_)
  --> ⊢ ∀ᶠ (i : ℕ) in atTop, ‖↑(Problem.count i) * x ^ i‖ ≤ (b * x) ^ i
  filter_upwards [eventually_lt_of_limsup_lt h1 ⟨_, h.eventually hy⟩, eventually_gt_atTop 0] with n h hn
  --> n : ℕ;  h : ↑(Problem.count n) ^ (1 / ↑n) < b;  hn : 0 < n
  --> ⊢ ‖↑(Problem.count n) * x ^ n‖ ≤ (b * x) ^ n
  rw [Real.norm_of_nonneg (by positivity), mul_pow]
  --> ⊢ ↑(Problem.count n) * x ^ n ≤ b ^ n * x ^ n
  gcongr
  --> ⊢ ↑(Problem.count n) ≤ b ^ n
  exact (root_le_iff hn _ hb.le).1 h.le

end

end Core
end

section -- Core.Schur
/-! The Schur test, and absolute convergence for signed functions. -/

namespace Core

open scoped ENNReal
open Finset Filter

noncomputable section

variable {x : ℝ} {w φ ψ : State → ℝ} {f g : State → ℝ≥0∞} {s t : State}

def en (ψ : State → ℝ) (s : State) : ℝ≥0∞ := ‖ψ s‖ₑ

theorem HasGap.term_nonneg (hg : HasGap x w) (hx : 0 < x) (ψ : State → ℝ) (s : State) :
    0 ≤ mass x s * w s * ψ s ^ 2 := by
  unfold mass; split_ifs with h
  --> h : Valid s  ⊢ 0 ≤ x ^ size s * w s * ψ s ^ 2
  · have := hg.1 s h; /-> this : 0 < w s -/ positivity
  --> h : ¬Valid s  ⊢ 0 ≤ 0 * w s * ψ s ^ 2
  · simp

theorem HasGap.norm2_nonneg (hg : HasGap x w) (hx : 0 < x) (ψ : State → ℝ) : 0 ≤ norm2 x w ψ :=
  tsum_nonneg (hg.term_nonneg hx ψ)

theorem Be_Ge_eq (f g : State → ℝ≥0∞) :
    Be x f (Ge x g) = ∑' (s) (t), f s * g t * Be x (Pi.single t 1) (Ge x (Pi.single s 1)) := by
  have e (f g) : Be x f g = ∑' s, f s * Be x (Pi.single s 1) g :=
    tsum_congr fun s => by rw [Be_single]; /-> s : State  ⊢ me x s * f s * Je g s = f s * (me x s * 1 * Je g s) -/ ring
  refine (e _ _).trans (tsum_congr fun s => ?_)
  --> s : State
  --> ⊢ f s * Be x (Pi.single s 1) (Ge x g) = ∑' (t : State), f s * g t * Be x (Pi.single t 1) (Ge x (Pi.single s 1))
  rw [Be_Ge, e, ← ENNReal.tsum_mul_left]
  --> ⊢ ∑' (i : State), f s * (g i * Be x (Pi.single i 1) (Ge x (Pi.single s 1))) = …
  simp only [mul_assoc]

theorem schur (hx : 0 < x) (hg : HasGap x w) (hφ : L2 x w φ) (hψ : L2 x w ψ) :
    Be x (en φ) (Ge x (en ψ)) ≤ .ofReal ((norm2 x w φ + norm2 x w ψ) / 2) := by
  obtain ⟨h, hh⟩ := hg.2
  --> h : State → ℝ
  --> hh : ∀ (s : State), Valid s → s ≠ s0 → 0 < h s ∧ fut x (fun t => ENNReal.ofReal (h t)) s + ENNReal.ofReal (Jop (fun t => h t / w t) s) ≤ ENNReal.ofReal (h s)
  obtain ⟨u, u0, hu⟩ : ∃ u : State → ℝ, (∀ s, 0 < u s) ∧ ∀ s, Valid s → s ≠ s0 → u s = h s / w s :=
    ⟨fun s => if 0 < h s / w s then h s / w s else 1, fun s => by dsimp only; /-> s : State  ⊢ 0 < if 0 < h s / w s then h s / w s else 1 -/ split_ifs <;> positivity,
      fun s h1 h2 => if_pos (div_pos (hh s h1 h2).1 (hg.1 s h1))⟩
  have super (s) (hs : Valid s) : Je (Ge x fun t => .ofReal (u t)) s ≤ .ofReal (u s * w s) := by
    by_cases h0 : s = s0
    --> h0 : s = s0
    · rw [h0, Je_zero rfl, Ge_s0]; /-> ⊢ 0 ≤ ENNReal.ofReal (u s0 * w s0) -/ exact bot_le
    --> h0 : ¬s = s0
    rw [hu s hs h0, div_mul_cancel₀ _ (hg.1 s hs).ne']
    --> ⊢ Je (Ge x fun t => ENNReal.ofReal (u t)) s ≤ ENNReal.ofReal (h s)
    refine Je_Ge_le (g := fun t => .ofReal (h t)) (fun s hs h0 => le_of_eq_of_le (congrArg _ ?_) (hh s hs h0).2) hs
    --> hs✝ : Valid s✝;  h0✝ : ¬s✝ = s0;  h0 : s ≠ s0
    --> ⊢ Je (fun t => ENNReal.ofReal (u t)) s = ENNReal.ofReal (Jop (fun t => h t / w t) s)
    have e : Jop (fun t => h t / w t) s = Jop u s := sum_congr rfl fun q _ => by
      --> q : ℕ;  x✝ : q ∈ range 22  ⊢ ↑(J s.1 q) * (fun t => h t / w t) (q, s.2) = ↑(J s.1 q) * u (q, s.2)
      by_cases hJ : J s.1 q = 0
      --> hJ : J s.1 q = 0
      · simp only [hJ, Nat.cast_zero, zero_mul]
      --> hJ : ¬J s.1 q = 0
      · rw [hu _ (hs.of_J hJ) (ne_s0_of_J h0 hJ)]
    rw [e, Jop, ENNReal.ofReal_sum_of_nonneg fun q _ => mul_nonneg (Nat.cast_nonneg _) (u0 _).le]
    --> ⊢ Je (fun t => ENNReal.ofReal (u t)) s = ∑ i ∈ range 22, ENNReal.ofReal (↑(J s.1 i) * u (i, s.2))
    simp only [Je, ENNReal.ofReal_mul (Nat.cast_nonneg _), ENNReal.ofReal_natCast]
  have half {φ} (hφ : L2 x w φ) : Be x (fun s => .ofReal (φ s ^ 2 / u s / 2)) (Ge x fun t => .ofReal (u t)) ≤
      .ofReal (norm2 x w φ / 2) := by
    rw [norm2, ← tsum_div_const, ENNReal.ofReal_tsum_of_nonneg
      (fun s => div_nonneg (hg.term_nonneg hx φ s) two_pos.le) (hφ.div_const 2)]
    --> ⊢ … ≤ ∑' (n : State), ENNReal.ofReal (mass x n * w n * φ n ^ 2 / 2)
    refine ENNReal.tsum_le_tsum fun s => ?_
    --> s : State  ⊢ me x s * … s * Je … s ≤ ENNReal.ofReal (mass x s * w s * φ s ^ 2 / 2)
    by_cases hs : Valid s
    --> hs : Valid s
    · have := u0 s
      --> this : 0 < u s
      have := mass_nonneg hx s
      --> this : 0 ≤ mass x s
      grw [super s hs]
      --> ⊢ … * ENNReal.ofReal (u s * w s) ≤ …
      rw [me, ← ENNReal.ofReal_mul this, ← ENNReal.ofReal_mul (by positivity)]
      --> ⊢ ENNReal.ofReal (mass x s * (φ s ^ 2 / u s / 2) * (u s * w s)) ≤ ENNReal.ofReal (mass x s * w s * φ s ^ 2 / 2)
      exact le_of_eq (congrArg _ (by field_simp))
    --> hs : ¬Valid s
    · simp only [me_invalid hs, zero_mul, zero_le]
  have n1 := hg.norm2_nonneg hx φ
  --> n1 : 0 ≤ norm2 x w φ
  have n2 := hg.norm2_nonneg hx ψ
  --> n2 : 0 ≤ norm2 x w ψ
  rw [add_div, ENNReal.ofReal_add (by positivity) (by positivity)]
  --> ⊢ Be x (en φ) (Ge x (en ψ)) ≤ ENNReal.ofReal (norm2 x w φ / 2) + ENNReal.ofReal (norm2 x w ψ / 2)
  refine le_trans ?_ (add_le_add (half hφ) ((Be_Ge _ _).trans_le (half hψ)))
  --> ⊢ Be x (en φ) (Ge x (en ψ)) ≤ Be x (fun s => ENNReal.ofReal (φ s ^ 2 / u s / 2)) (Ge x fun t => ENNReal.ofReal (u t)) + Be x (fun t => ENNReal.ofReal (u t)) (Ge x fun s => ENNReal.ofReal (ψ s ^ 2 / u s / 2))
  rw [Be_Ge_eq, Be_Ge_eq, Be_Ge_eq]
  --> ⊢ ∑' (s : State) (t : State), en φ s * en ψ t * Be x (Pi.single t 1) (Ge x (Pi.single s 1)) ≤ ∑' (s : State) (t : State), ENNReal.ofReal (φ s ^ 2 / u s / 2) * ENNReal.ofReal (u t) * Be x (Pi.single t 1) (Ge x (Pi.single s 1)) + ∑' (s : State) (t : State), ENNReal.ofReal (u s) * ENNReal.ofReal (ψ t ^ 2 / u t / 2) * Be x (Pi.single t 1) (Ge x (Pi.single s 1))
  simp only [← ENNReal.tsum_add, ← add_mul]
  --> ⊢ … ≤ ∑' (a : State) (a_1 : State), (ENNReal.ofReal (φ a ^ 2 / u a / 2) * ENNReal.ofReal (u a_1) + ENNReal.ofReal (u a) * ENNReal.ofReal (ψ a_1 ^ 2 / u a_1 / 2)) * Be x (Pi.single a_1 1) (Ge x (Pi.single a 1))
  gcongr with s t
  --> s t : State
  --> ⊢ en φ s * en ψ t ≤ ENNReal.ofReal (φ s ^ 2 / u s / 2) * ENNReal.ofReal (u t) + ENNReal.ofReal (u s) * ENNReal.ofReal (ψ t ^ 2 / u t / 2)
  have := u0 s
  --> this : 0 < u s
  have := u0 t
  --> this : 0 < u t
  simp (disch := positivity) only [en, Real.enorm_eq_ofReal_abs, ← ENNReal.ofReal_mul, ← ENNReal.ofReal_add]
  --> ⊢ ENNReal.ofReal (|φ s| * |ψ t|) ≤ ENNReal.ofReal (φ s ^ 2 / u s / 2 * u t + u s * (ψ t ^ 2 / u t / 2))
  gcongr
  --> ⊢ |φ s| * |ψ t| ≤ φ s ^ 2 / u s / 2 * u t + u s * (ψ t ^ 2 / u t / 2)
  rw [← sq_abs (φ s), ← sq_abs (ψ t)]
  --> ⊢ |φ s| * |ψ t| ≤ |φ s| ^ 2 / u s / 2 * u t + u s * (|ψ t| ^ 2 / u t / 2)
  field_simp
  --> ⊢ |φ s| * |ψ t| * u s * 2 * u t ≤ |φ s| ^ 2 * u t ^ 2 + |ψ t| ^ 2 * u s ^ 2
  linarith [sq_nonneg (|φ s| * u t - |ψ t| * u s)]

theorem Be_le (hx : 0 < x) (hg : HasGap x w) (hφ : L2 x w φ) (hψ : L2 x w ψ) :
    Be x (en φ) (en ψ) ≤ .ofReal ((1 + 1 / w s0) * (norm2 x w φ + norm2 x w ψ) / 2) := calc
  _ ≤ Be x (fun s => off (en φ) s + (Pi.single s0 (en φ s0) : State → ℝ≥0∞) s) (en ψ) :=
    Be_mono (fun s _ => by by_cases h : s = s0 <;> simp [off, h]) fun _ => le_rfl
  _ ≤ Be x (en φ) (Ge x (en ψ)) + me x s0 * en φ s0 * en ψ s0 := by
    rw [Be_add, Be_single, Je_zero rfl, ← Be_off]
    --> ⊢ Be x (en φ) (off (en ψ)) + me x s0 * en φ s0 * en ψ s0 ≤ …
    exact add_le_add_left (Be_mono (fun _ _ => le_rfl) fun s => ENNReal.le_tsum (f := (taboo x _ · s)) 0) _
  _ ≤ _ := by
    have w0 := hg.1 s0 valid_s0
    --> w0 : 0 < w s0
    have n1 := hg.norm2_nonneg hx φ
    --> n1 : 0 ≤ norm2 x w φ
    have n2 := hg.norm2_nonneg hx ψ
    --> n2 : 0 ≤ norm2 x w ψ
    have h1 : _ ≤ norm2 x w φ := hφ.le_tsum s0 fun s _ => hg.term_nonneg hx φ s
    --> h1 : mass x s0 * w s0 * φ s0 ^ 2 ≤ norm2 x w φ
    have h2 : _ ≤ norm2 x w ψ := hψ.le_tsum s0 fun s _ => hg.term_nonneg hx ψ s
    --> h2 : mass x s0 * w s0 * ψ s0 ^ 2 ≤ norm2 x w ψ
    grw [schur hx hg hφ hψ]
    --> ⊢ ENNReal.ofReal ((norm2 x w φ + norm2 x w ψ) / 2) + me x s0 * en φ s0 * en ψ s0 ≤ …
    simp (disch := positivity) only [en, me, mass_s0, Real.enorm_eq_ofReal_abs, ← ENNReal.ofReal_mul,
      ← ENNReal.ofReal_add] at h1 h2 ⊢
    --> h1 : x * w s0 * φ s0 ^ 2 ≤ norm2 x w φ;  h2 : x * w s0 * ψ s0 ^ 2 ≤ norm2 x w ψ
    --> ⊢ ENNReal.ofReal ((norm2 x w φ + norm2 x w ψ) / 2 + x * |φ s0| * |ψ s0|) ≤ …
    gcongr
    --> ⊢ (norm2 x w φ + norm2 x w ψ) / 2 + x * |φ s0| * |ψ s0| ≤ (1 + 1 / w s0) * (norm2 x w φ + norm2 x w ψ) / 2
    field_simp
    --> ⊢ (norm2 x w φ + norm2 x w ψ + 2 * x * |φ s0| * |ψ s0|) * w s0 ≤ (norm2 x w φ + norm2 x w ψ) * (w s0 + 1)
    linarith [show 0 ≤ x * w s0 * (|φ s0| - |ψ s0|) ^ 2 by positivity, sq_abs (φ s0) ▸ h1, sq_abs (ψ s0) ▸ h2]

/-- Move the value at the single cell to the domino. -/
theorem exists_lift (hx : 0 < x) (hg : HasGap x w) (hψ : L2 x w ψ) :
    ∃ φ, L2 x w φ ∧ norm2 x w φ ≤ (1 + w s1 / (x * w s0)) * norm2 x w ψ ∧
      ∀ g, Be x (en ψ) (Te x g) ≤ Be x (off (en φ)) (Te x g) := by
  have ne : s1 ≠ s0 := by decide
  have m1 : mass x s1 = x ^ 2 := by simp [mass]
  have w0 := hg.1 s0 valid_s0
  --> w0 : 0 < w s0
  have w1 := hg.1 s1 valid_s1
  --> w1 : 0 < w s1
  let φ := Function.update (Function.update ψ s1 (|ψ s1| + |ψ s0| / x)) s0 0
  have sum := ((hψ.hasSum.update s1 (x ^ 2 * w s1 * (|ψ s1| + |ψ s0| / x) ^ 2)).update s0 0).congr_fun
    (g := fun s => mass x s * w s * φ s ^ 2) fun s => by
      --> s : State
      --> ⊢ mass x s * w s * φ s ^ 2 = Function.update (Function.update (fun s => mass x s * w s * ψ s ^ 2) s1 (x ^ 2 * w s1 * (|ψ s1| + |ψ s0| / x) ^ 2)) s0 0 s
      simp only [φ, Function.update_apply]; /-> ⊢ mass x s * w s * (if s = s0 then 0 else if s = s1 then |ψ s1| + |ψ s0| / x else ψ s) ^ 2 = if s = s0 then 0 else if s = s1 then x ^ 2 * w s1 * (|ψ s1| + |ψ s0| / x) ^ 2 else mass x s * w s * ψ s ^ 2 -/ split_ifs <;> simp [*]
  --> sum : HasSum (fun s => mass x s * w s * φ s ^ 2) (0 - Function.update (fun s => mass x s * w s * ψ s ^ 2) s1 (x ^ 2 * w s1 * (|ψ s1| + |ψ s0| / x) ^ 2) s0 + (x ^ 2 * w s1 * (|ψ s1| + |ψ s0| / x) ^ 2 - mass x s1 * w s1 * ψ s1 ^ 2 + ∑' (b : State), mass x b * w b * ψ b ^ 2))
  refine ⟨φ, sum.summable, sum.tsum_eq.trans_le ?_, fun g => calc
    _ ≤ Be x (fun s => off (en ψ) s + (Pi.single s0 (en ψ s0) : State → ℝ≥0∞) s) (Te x g) :=
      Be_mono (fun s _ => by by_cases h : s = s0 <;> simp [off, h]) fun _ => le_rfl
    _ ≤ Be x (fun s => off (en ψ) s + (Pi.single s1 (.ofReal (|ψ s0| / x)) : State → ℝ≥0∞) s) (Te x g) := ?_
    _ ≤ _ := Be_mono (fun s _ => ?_) fun _ => le_rfl⟩
  --> ⊢ 0 - Function.update (fun s => mass x s * w s * ψ s ^ 2) s1 (x ^ 2 * w s1 * (|ψ s1| + |ψ s0| / x) ^ 2) s0 + (x ^ 2 * w s1 * (|ψ s1| + |ψ s0| / x) ^ 2 - mass x s1 * w s1 * ψ s1 ^ 2 + ∑' (b : State), mass x b * w b * ψ b ^ 2) ≤ …
  · have h : _ ≤ norm2 x w ψ := hψ.sum_le_tsum {s1, s0} fun s _ => hg.term_nonneg hx ψ s
    --> h : ∑ i ∈ {s1, s0}, mass x i * w i * ψ i ^ 2 ≤ norm2 x w ψ
    rw [sum_pair ne, m1, mass_s0, ← sq_abs (ψ s0), ← sq_abs (ψ s1)] at h
    --> h : x ^ 2 * w s1 * |ψ s1| ^ 2 + x * w s0 * |ψ s0| ^ 2 ≤ norm2 x w ψ
    rw [← norm2, Function.update_of_ne ne.symm, m1, mass_s0, ← sq_abs (ψ s0), ← sq_abs (ψ s1)]
    --> ⊢ 0 - x * w s0 * |ψ s0| ^ 2 + (… - x ^ 2 * w s1 * |ψ s1| ^ 2 + norm2 x w ψ) ≤ …
    field_simp
    --> ⊢ x * w s0 * (0 - x * w s0 * |ψ s0| ^ 2 + (w s1 * ((x * |ψ s1| + |ψ s0|) ^ 2 - x ^ 2 * |ψ s1| ^ 2) + norm2 x w ψ)) ≤ norm2 x w ψ * (x * w s0 + w s1)
    linarith [show 0 ≤ x ^ 2 * (w s0 * |ψ s0| - w s1 * |ψ s1|) ^ 2 by positivity,
      mul_le_mul_of_nonneg_left h w1.le]
  --> g : State → ℝ≥0∞
  --> ⊢ Be x (fun s => off (en ψ) s + Pi.single s0 (en ψ s0) s) (Te x g) ≤ Be x (fun s => off (en ψ) s + Pi.single s1 (ENNReal.ofReal (|ψ s0| / x)) s) (Te x g)
  · rw [Be_add, Be_add, Be_single, Be_single, Je_zero rfl, Je_zero rfl]
    --> ⊢ Be x (off (en ψ)) (Te x g) + me x s0 * en ψ s0 * Te x g s0 ≤ Be x (off (en ψ)) (Te x g) + me x s1 * ENNReal.ofReal (|ψ s0| / x) * Te x g s1
    refine add_le_add_right (mul_le_mul' (le_of_eq ?_) Te_s0_le) _
    --> ⊢ me x s0 * en ψ s0 = me x s1 * ENNReal.ofReal (|ψ s0| / x)
    simp (disch := positivity) only [en, me, mass_s0, m1, Real.enorm_eq_ofReal_abs, ← ENNReal.ofReal_mul]
    --> ⊢ ENNReal.ofReal (x * |ψ s0|) = ENNReal.ofReal (x ^ 2 * (|ψ s0| / x))
    exact congrArg _ (by field_simp)
  --> g : State → ℝ≥0∞;  s : State;  x✝ : Valid s
  --> ⊢ off (en ψ) s + Pi.single s1 (ENNReal.ofReal (|ψ s0| / x)) s ≤ off (en φ) s
  · by_cases h : s = s1
    --> h : s = s1
    · simp only [h, off, if_neg ne, en, φ, Function.update_of_ne ne, Function.update_self, Pi.single_eq_same]
      --> ⊢ ‖ψ s1‖ₑ + ENNReal.ofReal (|ψ s0| / x) ≤ ‖|ψ s1| + |ψ s0| / x‖ₑ
      rw [Real.enorm_eq_ofReal_abs, Real.enorm_of_nonneg, ENNReal.ofReal_add] <;> positivity
    --> h : ¬s = s1
    · simp +contextual [off, en, φ, h]

theorem Be_Te_le (hx : 0 < x) (hg : HasGap x w) (hφ : L2 x w φ) (hψ : L2 x w ψ) :
    Be x (en φ) (Te x (en ψ)) ≤ .ofReal ((1 + w s1 / (x * w s0)) * (norm2 x w φ + norm2 x w ψ) / 2) := by
  obtain ⟨φ', a1, a2, a3⟩ := exists_lift hx hg hφ
  --> φ' : State → ℝ;  a1 : L2 x w φ';  a2 : norm2 x w φ' ≤ (1 + w s1 / (x * w s0)) * norm2 x w φ
  --> a3 : ∀ (g : State → ℝ≥0∞), Be x (en φ) (Te x g) ≤ Be x (off (en φ')) (Te x g)
  obtain ⟨ψ', b1, b2, b3⟩ := exists_lift hx hg hψ
  --> ψ' : State → ℝ;  b1 : L2 x w ψ';  b2 : norm2 x w ψ' ≤ (1 + w s1 / (x * w s0)) * norm2 x w ψ
  --> b3 : ∀ (g : State → ℝ≥0∞), Be x (en ψ) (Te x g) ≤ Be x (off (en ψ')) (Te x g)
  refine le_trans ?_ ((schur hx hg b1 a1).trans (ENNReal.ofReal_le_ofReal (by linarith)))
  --> ⊢ Be x (en φ) (Te x (en ψ)) ≤ Be x (en ψ') (Ge x (en φ'))
  refine (a3 _).trans ((Be_Te.trans (Be_comm _ _)).trans_le ((b3 _).trans ?_))
  --> ⊢ Be x (off (en ψ')) (Te x (off (en φ'))) ≤ Be x (en ψ') (Ge x (en φ'))
  rw [← Be_off]
  --> ⊢ Be x (en ψ') (off (Te x (off (en φ')))) ≤ Be x (en ψ') (Ge x (en φ'))
  refine Be_mono (fun _ _ => le_rfl) fun s => ENNReal.le_tsum (f := (taboo x _ · s)) 1

/-- `f` has a finite pairing with every function of finite norm. -/
def Tame (x : ℝ) (w : State → ℝ) (f : State → ℝ≥0∞) : Prop := ∀ φ, L2 x w φ → Be x (en φ) f ≠ ⊤

theorem L2.tame (hψ : L2 x w ψ) (hx : 0 < x) (hg : HasGap x w) : Tame x w (en ψ) :=
  fun _ hφ => ne_top_of_le_ne_top ENNReal.ofReal_ne_top (Be_le hx hg hφ hψ)

theorem L2.tame_Te (hψ : L2 x w ψ) (hx : 0 < x) (hg : HasGap x w) : Tame x w (Te x (en ψ)) :=
  fun _ hφ => ne_top_of_le_ne_top ENNReal.ofReal_ne_top (Be_Te_le hx hg hφ hψ)

theorem L2.tame_Ge (hψ : L2 x w ψ) (hx : 0 < x) (hg : HasGap x w) : Tame x w (Ge x (en ψ)) :=
  fun _ hφ => ne_top_of_le_ne_top ENNReal.ofReal_ne_top (schur hx hg hφ hψ)

theorem L2_single : L2 x w (Pi.single s 1) := (hasSum_single s (by simp +contextual)).summable

theorem en_single : en (Pi.single s 1) = Pi.single s 1 := by
  ext t; /-> t : State  ⊢ en (Pi.single s 1) t = Pi.single s 1 t -/ by_cases h : t = s <;> simp [en, h]

theorem Tame.ne_top (h : Tame x w f) (hx : 0 < x) (ht : Valid t) : f t ≠ ⊤ := by
  obtain ⟨q, -, hq⟩ := exists_J t.1 ht.lt
  --> q : ℕ;  hq : J q t.1 = 1
  refine fun e => h _ (L2_single (s := (q, t.2))) ?_
  --> e : f t = ∞  ⊢ Be x (en (Pi.single (q, t.2) 1)) f = ∞
  rw [en_single, Be_single, Je, ENNReal.sum_eq_top.2 ⟨t.1, mem_range.2 ht.lt, by simp [hq, e]⟩]
  --> ⊢ me x (q, t.2) * 1 * ∞ = ∞
  simp [me, mass_pos hx (ht.of_J (q := q) (by simp [J_comm, hq]))]

theorem Tame.Te_ne_top (h : Tame x w (Te x f)) (hx : 0 < x) (t : State) : Te x f t ≠ ⊤ := by
  by_cases ht : Valid t
  --> ht : Valid t
  · exact h.ne_top hx ht
  --> ht : ¬Valid t
  · simp [Te_invalid ht]

theorem enorm_mass (hx : 0 < x) : ‖mass x s‖ₑ = me x s := Real.enorm_of_nonneg (mass_nonneg hx s)

theorem Te_en (hx : 0 < x) : Te x (en ψ) t = ∑' s, ‖N s t * (mass x s * ψ s)‖ₑ := by
  simp only [Te, en, enorm_mul, enorm_mass hx, Real.enorm_natCast]

theorem en_T_le (hx : 0 < x) (t : State) : en (T x ψ) t ≤ Te x (en ψ) t :=
  enorm_tsum_le_tsum_enorm.trans (Te_en hx).ge

theorem Tame.hasSum_T (h : Tame x w (Te x (en ψ))) (hx : 0 < x) (t : State) :
    HasSum (fun s => N s t * (mass x s * ψ s)) (T x ψ t) :=
  (Summable.of_enorm (Te_en hx ▸ h.Te_ne_top hx t)).hasSum

theorem le_Be_en (hx : 0 < x) (h : ∀ s, en ψ s ≤ g s) : ∑' s, ‖mass x s * φ s * Jop ψ s‖ₑ ≤ Be x (en φ) g := by
  simp only [Be, en, enorm_mul, enorm_mass hx]
  --> ⊢ ∑' (s : State), me x s * ‖φ s‖ₑ * ‖Jop ψ s‖ₑ ≤ ∑' (s : State), me x s * ‖φ s‖ₑ * Je g s
  gcongr with s
  --> s : State  ⊢ ‖Jop ψ s‖ₑ ≤ Je g s
  refine (enorm_sum_le _ _).trans (sum_le_sum fun q _ => ?_)
  --> q : ℕ;  x✝ : q ∈ range 22  ⊢ ‖↑(J s.1 q) * ψ (q, s.2)‖ₑ ≤ ↑(J s.1 q) * g (q, s.2)
  rw [enorm_mul, Real.enorm_natCast]
  --> ⊢ ↑(J s.1 q) * ‖ψ (q, s.2)‖ₑ ≤ ↑(J s.1 q) * g (q, s.2)
  exact mul_le_mul' le_rfl (h _)

theorem hasSum_B_of (hx : 0 < x) (h : Be x (en φ) g ≠ ⊤) (hg : ∀ s, en ψ s ≤ g s) :
    HasSum (fun s => mass x s * φ s * Jop ψ s) (B x φ ψ) :=
  (Summable.of_enorm (ne_top_of_le_ne_top h (le_Be_en hx hg))).hasSum

theorem abs_B_le_of (hx : 0 < x) {b : ℝ} (hb : 0 ≤ b) (h : Be x (en φ) g ≤ .ofReal b)
    (hg : ∀ s, en ψ s ≤ g s) : |B x φ ψ| ≤ b := by
  rw [← ENNReal.ofReal_le_ofReal_iff hb, ← Real.enorm_eq_ofReal_abs]
  --> ⊢ ‖B x φ ψ‖ₑ ≤ ENNReal.ofReal b
  exact enorm_tsum_le_tsum_enorm.trans ((le_Be_en hx hg).trans h)

theorem B_comm_of (hx : 0 < x) (h : Be x (en φ) (en ψ) ≠ ⊤) : B x φ ψ = B x ψ φ :=
  form_comm id rfl (hasSum_B_of hx h fun _ => le_rfl) (hasSum_B_of hx (Be_comm _ _ ▸ h) fun _ => le_rfl)

theorem Tame.hasSum_JT (h : Tame x w (Te x (en ψ))) (hx : 0 < x) (s : State) :
    HasSum (fun t => K s t * (mass x t * ψ t)) (Jop (T x ψ) s) := by
  simp only [K_comm s]
  --> ⊢ HasSum (fun t => ↑(K t s) * (mass x t * ψ t)) (Jop (T x ψ) s)
  simp only [K, Nat.cast_sum, Nat.cast_mul, sum_mul, mul_assoc]
  --> ⊢ HasSum (fun t => ∑ x_1 ∈ range 22, ↑(J s.1 x_1) * (↑(N t (x_1, s.2)) * (mass x t * ψ t))) (Jop (T x ψ) s)
  exact hasSum_sum fun q _ => (h.hasSum_T hx _).mul_left _

theorem Tame.hasSum_BT (h : Tame x w (Te x (en ψ))) (hx : 0 < x) (fin : Be x (en φ) (Te x (en ψ)) ≠ ⊤) :
    HasSum (fun z : State × State => mass x z.1 * φ z.1 * (K z.1 z.2 * (mass x z.2 * ψ z.2)))
      (B x φ (T x ψ)) := by
  have sum : Summable fun z : State × State => mass x z.1 * φ z.1 * (K z.1 z.2 * (mass x z.2 * ψ z.2)) := by
    refine .of_enorm (ne_of_eq_of_ne (ENNReal.tsum_prod'.trans (tsum_congr fun s => ?_)) fin)
    --> s : State
    --> ⊢ ∑' (b : State), ‖mass x (s, b).1 * φ (s, b).1 * (↑(K (s, b).1 (s, b).2) * (mass x (s, b).2 * ψ (s, b).2))‖ₑ = me x s * en φ s * Je (Te x (en ψ)) s
    simp only [enorm_mul, enorm_mass hx, Real.enorm_natCast, ENNReal.tsum_mul_left, Je_Te_eq, K_comm s, en]
  exact sum.hasSum_iff.2 (sum.hasSum.prod_fiberwise fun s => (h.hasSum_JT hx s).mul_left (mass x s * φ s)).tsum_eq.symm

theorem BT_comm_of (hx : 0 < x) (hφ : Tame x w (Te x (en φ))) (hψ : Tame x w (Te x (en ψ)))
    (fin : Be x (en φ) (Te x (en ψ)) ≠ ⊤) : B x φ (T x ψ) = B x ψ (T x φ) := by
  refine (hψ.hasSum_BT hx fin).unique (((Equiv.prodComm _ _).hasSum_iff.2
    (hφ.hasSum_BT hx (by rwa [Be_Te, Be_comm]))).congr_fun fun z => ?_)
  --> z : State × State
  --> ⊢ mass x z.1 * φ z.1 * (↑(K z.1 z.2) * (mass x z.2 * ψ z.2)) = ((fun z => mass x z.1 * ψ z.1 * (↑(K z.1 z.2) * (mass x z.2 * φ z.2))) ∘ ⇑(Equiv.prodComm State State)) z
  dsimp; rw [K_comm]; /-> ⊢ mass x z.1 * φ z.1 * (↑(K z.2 z.1) * (mass x z.2 * ψ z.2)) = mass x z.2 * ψ z.2 * (↑(K z.2 z.1) * (mass x z.1 * φ z.1)) -/ ring

theorem B_sub_of {χ : State → ℝ} (hx : 0 < x) (hf : Be x (en φ) f ≠ ⊤) (hψ : ∀ s, en ψ s ≤ f s)
    (hg : Be x (en φ) g ≠ ⊤) (hχ : ∀ s, en χ s ≤ g s) : B x φ (ψ - χ) = B x φ ψ - B x φ χ :=
  (((hasSum_B_of hx hf hψ).sub (hasSum_B_of hx hg hχ)).congr_fun fun s => by
    --> ⊢ mass x s * φ s * Jop (ψ - χ) s = mass x s * φ s * Jop ψ s - mass x s * φ s * Jop χ s
    simp only [Jop, Pi.sub_apply, mul_sub, sum_sub_distrib]).tsum_eq

theorem B_smul_left (a : ℝ) : B x (a • φ) ψ = a * B x φ ψ := by
  simp only [B, ← tsum_mul_left, Pi.smul_apply, smul_eq_mul, mul_assoc, mul_left_comm a]

theorem B_smul_right (a : ℝ) : B x φ (a • ψ) = a * B x φ ψ := by
  simp only [B, Jop, ← tsum_mul_left, Pi.smul_apply, smul_eq_mul, mul_sum, mul_left_comm a]

theorem L2.hasSum_smul (h : L2 x w φ) (a : ℝ) :
    HasSum (fun s => mass x s * w s * (a • φ) s ^ 2) (a ^ 2 * norm2 x w φ) :=
  (h.hasSum.mul_left _).congr_fun fun s => by simp only [Pi.smul_apply, smul_eq_mul]; /-> ⊢ mass x s * w s * (a * φ s) ^ 2 = a ^ 2 * (mass x s * w s * φ s ^ 2) -/ ring

theorem abs_B_le_sqrt (hx : 0 < x) (hg : HasGap x w) (hφ : L2 x w φ) {C b : ℝ} (hC : 0 ≤ C) (hb : 0 ≤ b)
    (h : ∀ φ, L2 x w φ → Be x (en φ) g ≤ .ofReal (C * (norm2 x w φ + b) / 2)) (hψ : ∀ s, en ψ s ≤ g s) :
    |B x φ ψ| ≤ C * (√(norm2 x w φ) * √b) := by
  have n := hg.norm2_nonneg hx φ
  --> n : 0 ≤ norm2 x w φ
  have := @discrim_le_zero ℝ _ _ _ (C * norm2 x w φ) (2 * B x φ ψ) (C * b) fun a => by
    --> a : ℝ  ⊢ 0 ≤ C * norm2 x w φ * (a * a) + 2 * B x φ ψ * a + C * b
    have := h (a • φ) (hφ.hasSum_smul a).summable
    --> this : Be x (en (a • φ)) g ≤ ENNReal.ofReal (C * (norm2 x w (a • φ) + b) / 2)
    rw [norm2, (hφ.hasSum_smul a).tsum_eq] at this
    --> this : Be x (en (a • φ)) g ≤ ENNReal.ofReal (C * (a ^ 2 * norm2 x w φ + b) / 2)
    have := neg_le_of_abs_le (abs_B_le_of hx (by positivity) this hψ)
    --> this : -(C * (a ^ 2 * norm2 x w φ + b) / 2) ≤ B x (a • φ) ψ
    rw [B_smul_left] at this
    --> this : -(C * (a ^ 2 * norm2 x w φ + b) / 2) ≤ a * B x φ ψ
    linarith
  --> this : discrim (C * norm2 x w φ) (2 * B x φ ψ) (C * b) ≤ 0
  refine abs_le_of_sq_le_sq ?_ (by positivity)
  --> ⊢ B x φ ψ ^ 2 ≤ (C * (√(norm2 x w φ) * √b)) ^ 2
  rw [mul_pow, mul_pow, Real.sq_sqrt n, Real.sq_sqrt hb]
  --> ⊢ B x φ ψ ^ 2 ≤ C ^ 2 * (norm2 x w φ * b)
  unfold discrim at this
  --> this : (2 * B x φ ψ) ^ 2 - 4 * (C * norm2 x w φ) * (C * b) ≤ 0
  linarith

theorem tame_Te_green (hx : 0 < x) (hg : HasGap x w) : Tame x w (green x) ∧ Tame x w (Te x (green x)) := by
  have ne : s1 ≠ s0 := by decide
  have fin {a} (ha : a ≠ ⊤) {f : State → ℝ≥0∞} (hf : f s0 ≠ ⊤) : Be x (Pi.single s0 a) f ≠ ⊤ := by
    rw [Be_single, Je_zero rfl, me]; /-> ⊢ ENNReal.ofReal (mass x s0) * a * f s0 ≠ ∞ -/ finiteness
  have h : Tame x w (green x) := fun φ hφ => by
    --> φ : State → ℝ;  hφ : L2 x w φ  ⊢ Be x (en φ) (green x) ≠ ∞
    have := (hφ.tame_Ge hx hg).ne_top hx valid_s1
    --> this : Ge x (en φ) s1 ≠ ∞
    rw [Ge_eq ne] at this
    --> this : en φ s1 + Te x (Ge x (en φ)) s1 ≠ ∞
    unfold green
    --> ⊢ (Be x (en φ) fun s => Pi.single s0 1 s + Ge x (Te x (Pi.single s0 1)) s) ≠ ∞
    rw [Be_comm, Be_add, Be_comm (Ge _ _), Be_Ge, ← Be_Te]
    --> ⊢ Be x (Pi.single s0 1) (en φ) + Be x (Pi.single s0 1) (Te x (Ge x (en φ))) ≠ ∞
    exact ENNReal.add_ne_top.2 ⟨fin (by simp) enorm_ne_top,
      fin (by simp) (ne_top_of_le_ne_top this (le_add_left Te_s0_le))⟩
  refine ⟨h, fun φ hφ => ne_top_of_le_ne_top (ENNReal.add_ne_top.2
    ⟨h φ hφ, fin (f := en φ) (h.ne_top hx valid_s1) enorm_ne_top⟩) ?_⟩
  --> φ : State → ℝ;  hφ : L2 x w φ
  --> ⊢ Be x (en φ) (Te x (green x)) ≤ Be x (en φ) (green x) + Be x (Pi.single s0 (green x s1)) (en φ)
  rw [Be_comm (en φ), Be_comm (en φ), ← Be_add]
  --> ⊢ Be x (Te x (green x)) (en φ) ≤ Be x (fun s => green x s + Pi.single s0 (green x s1) s) (en φ)
  refine Be_mono (fun s _ => ?_) fun _ => le_rfl
  --> s : State;  x✝ : Valid s  ⊢ Te x (green x) s ≤ green x s + Pi.single s0 (green x s1) s
  by_cases hs : s = s0
  --> hs : s = s0
  · exact le_add_left (by simpa [hs] using Te_s0_le.trans_eq (Te_green ne))
  --> hs : ¬s = s0
  · exact le_add_right (Te_green hs).le

/-- The Schur complement estimate for the weight of the first returns to `s0`. -/
theorem abs_return_le (hx : 0 < x) (hg : HasGap x w) (hψ : L2 x w ψ) (hr : L2 x w (T x ψ - ψ)) :
    |x * ψ s0 ^ 2 * ((Te x (green x) s0).toReal - 1) - (B x ψ (T x ψ) - B x ψ ψ)| ≤
      norm2 x w (T x ψ - ψ) := by
  obtain ⟨g1, g2⟩ := tame_Te_green hx hg
  --> g1 : Tame x w (green x);  g2 : Tame x w (Te x (green x))
  have fin (t) : green x t ≠ ⊤ := by
    by_cases ht : t = s0
    --> ht : t = s0
    · simp [ht]
    --> ht : ¬t = s0
    · exact Te_green ht ▸ g2.Te_ne_top hx t
  let φ (t) := (green x t).toReal
  have e : green x = en φ := funext fun t => by simp [en, φ, fin]
  have hT (t) : T x φ t = (Te x (green x) t).toReal := by
    rw [Te, ENNReal.tsum_toReal_eq (ENNReal.ne_top_of_tsum_ne_top (g2.Te_ne_top hx t))]
    --> ⊢ T x φ t = ∑' (a : State), (↑(N a t) * (me x a * green x a)).toReal
    simp only [T, φ, ENNReal.toReal_mul, ENNReal.toReal_natCast, me, ENNReal.toReal_ofReal (mass_nonneg hx _)]
  have hφ {t} (ht : t ≠ s0) : T x φ t = φ t := by rw [hT, Te_green ht]
  have φ0 : φ s0 = 1 := by simp [φ]
  clear_value φ
  rw [e] at g1 g2
  --> g2 : Tame x w (Te x (en φ));  g1 : Tame x w (en φ)
  have p1 := hψ.tame hx hg
  --> p1 : Tame x w (en ψ)
  have p2 := hψ.tame_Te hx hg
  --> p2 : Tame x w (Te x (en ψ))
  have res {φ ψ} (h1 : Be x (en φ) (en ψ) ≠ ⊤) (h2 : Be x (en φ) (Te x (en ψ)) ≠ ⊤) :=
    B_sub_of hx h2 (en_T_le hx) h1 fun _ => le_rfl
  --> res : ∀ {φ ψ : State → ℝ}, Be x (en φ) (en ψ) ≠ ∞ → Be x (en φ) (Te x (en ψ)) ≠ ∞ → B x φ (T x ψ - ψ) = B x φ (T x ψ) - B x φ ψ
  have e1 : B x (T x ψ - ψ) φ = x * ψ s0 * (T x φ s0 - 1) := by
    rw [B_comm_of hx (g1 _ hr), res (Be_comm _ _ ▸ g1 _ hψ) (by rw [Be_Te, Be_comm]; /-> ⊢ Be x (en ψ) (Te x (en φ)) ≠ ∞ -/ exact g2 _ hψ),
      ← BT_comm_of hx p2 g2 (g2 _ hψ), ← B_comm_of hx (g1 _ hψ), ← res (g1 _ hψ) (g2 _ hψ),
      show T x φ - φ = (T x φ s0 - 1) • Pi.single s0 1 from
        funext fun t => by by_cases ht : t = s0 <;> simp [ht, hφ, φ0],
      B_smul_right, ← B_comm_of hx (p1 _ L2_single), B, tsum_eq_single s0 (by simp +contextual),
      show Jop ψ s0 = ψ s0 by simp [Jop, s0, J_zero]]
    --> ⊢ (T x φ s0 - 1) * (mass x s0 * Pi.single s0 1 s0 * ψ s0) = x * ψ s0 * (T x φ s0 - 1)
    simp [mul_comm]
  let δ := ψ s0 • φ - ψ
  have δ0 : en δ s0 = 0 := by simp [en, δ, φ0]
  have key (n t) : en δ t ≤ Ge x (en (T x ψ - ψ)) t +
      (en ψ s0 * ∑' i, taboo x (Te x (Pi.single s0 1)) (i + n) t + taboo x (en ψ) n t) := by
    induction n generalizing t <;> rcases eq_or_ne t s0 with rfl | ht <;> try exact δ0.trans_le bot_le
    --> ht : t ≠ s0
    --> ⊢ en δ t ≤ Ge x (en (T x ψ - ψ)) t + (en ψ s0 * ∑' (i : ℕ), taboo x (Te x (Pi.single s0 1)) (i + 0) t + taboo x (en ψ) 0 t)
    · refine le_add_left (enorm_sub_le.trans_eq ?_)
      --> ⊢ ‖(ψ s0 • φ) t‖ₑ + ‖ψ t‖ₑ = … + taboo x (en ψ) 0 t
      have := congrFun e t
      --> this : green x t = en φ t
      simp only [green, Pi.single_eq_of_ne ht, zero_add, Ge] at this
      --> this : ∑' (n : ℕ), taboo x (Te x (Pi.single s0 1)) n t = en φ t
      simp only [add_zero, this, taboo, off, if_neg ht, en, Pi.smul_apply, smul_eq_mul, enorm_mul]
    --> a✝ : ∀ (t : State), en δ t ≤ Ge x (en (T x ψ - ψ)) t + (en ψ s0 * ∑' (i : ℕ), taboo x (Te x (Pi.single s0 1)) (i + n✝) t + taboo x (en ψ) n✝ t)
    --> ht : t ≠ s0
    --> ⊢ en δ t ≤ Ge x (en (T x ψ - ψ)) t + (en ψ s0 * ∑' (i : ℕ), taboo x (Te x (Pi.single s0 1)) (i + (n✝ + 1)) t + taboo x (en ψ) (n✝ + 1) t)
    rename_i n ih
    --> ih : ∀ (t : State), en δ t ≤ Ge x (en (T x ψ - ψ)) t + (en ψ s0 * ∑' (i : ℕ), taboo x (Te x (Pi.single s0 1)) (i + n) t + taboo x (en ψ) n t)
    --> ⊢ en δ t ≤ Ge x (en (T x ψ - ψ)) t + (en ψ s0 * ∑' (i : ℕ), taboo x (Te x (Pi.single s0 1)) (i + (n + 1)) t + taboo x (en ψ) (n + 1) t)
    have : T x δ t = ψ s0 * T x φ t - T x ψ t :=
      ((((g2.hasSum_T hx t).mul_left _).sub (p2.hasSum_T hx t)).congr_fun fun s => by
        --> s : State
        --> ⊢ ↑(N s t) * (mass x s * δ s) = ψ s0 * (↑(N s t) * (mass x s * φ s)) - ↑(N s t) * (mass x s * ψ s)
        simp only [δ, Pi.sub_apply, Pi.smul_apply, smul_eq_mul]; ring).tsum_eq
    have : δ t = (T x ψ - ψ) t + T x δ t := by simp [this, hφ ht, δ]
    rw [en, this, Ge_eq ht, add_assoc]
    --> ⊢ ‖(T x ψ - ψ) t + T x δ t‖ₑ ≤ en (T x ψ - ψ) t + (Te x (Ge x (en (T x ψ - ψ))) t + …)
    refine (enorm_add_le _ _).trans (add_le_add_right ((en_T_le hx t).trans ((Te_mono ih).trans_eq ?_)) _)
    --> ⊢ Te x (fun s => Ge x (en (T x ψ - ψ)) s + (en ψ s0 * ∑' (i : ℕ), taboo x (Te x (Pi.single s0 1)) (i + n) s + taboo x (en ψ) n s)) t = Te x (Ge x (en (T x ψ - ψ))) t + …
    simp only [Te_add, Te_mul, Te_tsum, Nat.add_eq, taboo, off, if_neg ht]
  have dom (t) : en δ t ≤ Ge x (en (T x ψ - ψ)) t := by
    have f1 : Ge x (en ψ) t ≠ ⊤ := by
      by_cases ht : Valid t
      --> ht : Valid t
      · exact (hψ.tame_Ge hx hg).ne_top hx ht
      --> ht : ¬Valid t
      · rw [Ge_eq fun e : t = s0 => ht (e ▸ valid_s0), Te_invalid ht, add_zero]; /-> ⊢ en ψ t ≠ ∞ -/ exact enorm_ne_top
    simpa only [mul_zero, add_zero] using ge_of_tendsto' (((ENNReal.Tendsto.const_mul
      (ENNReal.tendsto_sum_nat_add _ (ENNReal.add_ne_top.1 (fin t)).2) (.inr enorm_ne_top)).add
        (ENNReal.tendsto_atTop_zero_of_tsum_ne_top f1)).const_add _) (key · t)
  have := abs_B_le_of hx (hg.norm2_nonneg hx _) (add_self_div_two (norm2 x w _) ▸ schur hx hg hr hr) dom
  --> this : |B x (T x ψ - ψ) δ| ≤ norm2 x w (T x ψ - ψ)
  have e2 : B x (T x ψ - ψ) δ = ψ s0 * B x (T x ψ - ψ) φ - B x (T x ψ - ψ) ψ :=
    ((((hasSum_B_of hx (g1 _ hr) fun _ => le_rfl).mul_left _).sub
      (hasSum_B_of hx (p1 _ hr) fun _ => le_rfl)).congr_fun fun s => by
        --> s : State
        --> ⊢ mass x s * (T x ψ - ψ) s * Jop δ s = ψ s0 * (mass x s * (T x ψ - ψ) s * Jop φ s) - mass x s * (T x ψ - ψ) s * Jop ψ s
        simp only [Jop, δ, mul_sum, ← sum_sub_distrib, Pi.sub_apply, Pi.smul_apply, smul_eq_mul]
        --> ⊢ ∑ i ∈ range 22, mass x s * (T x ψ s - ψ s) * (↑(J s.1 i) * (ψ s0 * φ (i, s.2) - ψ (i, s.2))) = ∑ x_1 ∈ range 22, (ψ s0 * (mass x s * (T x ψ s - ψ s) * (↑(J s.1 x_1) * φ (x_1, s.2))) - mass x s * (T x ψ s - ψ s) * (↑(J s.1 x_1) * ψ (x_1, s.2)))
        exact sum_congr rfl fun _ _ => by ring).tsum_eq
  rw [e2, e1, B_comm_of hx (p1 _ hr), res (p1 _ hψ) (p2 _ hψ), hT] at this
  --> this : |ψ s0 * (x * ψ s0 * ((Te x (green x) s0).toReal - 1)) - (B x ψ (T x ψ) - B x ψ ψ)| ≤ norm2 x w (T x ψ - ψ)
  convert this using 3
  --> ⊢ x * ψ s0 ^ 2 * ((Te x (green x) s0).toReal - 1) = ψ s0 * (x * ψ s0 * ((Te x (green x) s0).toReal - 1))
  ring

end

end Core
end

section -- Core.Main
/-! The results for use elsewhere. `K s t = ∑ q < 22, J t.1 q * N s (q, t.2)` is symmetric (`K_comm`). -/

namespace Core

variable {x x₁ : ℝ} {w w' φ ψ : State → ℝ}

theorem HasGap.mono (hg : HasGap x₁ w) (hx : 0 < x) (hle : x ≤ x₁) (hw : ∀ s, Valid s → w s ≤ w' s) :
    HasGap x w' := by
  obtain ⟨w0, h, hh⟩ := hg
  --> w0 : ∀ (s : State), Valid s → 0 < w s;  h : State → ℝ
  --> hh : ∀ (s : State), Valid s → s ≠ s0 → 0 < h s ∧ fut x₁ (fun t => ENNReal.ofReal (h t)) s + ENNReal.ofReal (Jop (fun t => h t / w t) s) ≤ ENNReal.ofReal (h s)
  refine ⟨fun s hs => (w0 s hs).trans_le (hw s hs), h, fun s hs h0 => (hh s hs h0).imp_right (le_trans ?_)⟩
  --> s : State;  hs : Valid s;  h0 : s ≠ s0
  --> ⊢ fut x (fun t => ENNReal.ofReal (h t)) s + ENNReal.ofReal (Jop (fun t => h t / w' t) s) ≤ fut x₁ (fun t => ENNReal.ofReal (h t)) s + ENNReal.ofReal (Jop (fun t => h t / w t) s)
  refine add_le_add ?_ (ENNReal.ofReal_le_ofReal (Finset.sum_le_sum fun q _ => ?_))
  --> ⊢ fut x (fun t => ENNReal.ofReal (h t)) s ≤ fut x₁ (fun t => ENNReal.ofReal (h t)) s
  · unfold fut mass
    --> ⊢ ∑' (t : State), ↑(N s t) * (ENNReal.ofReal (if Valid t then x ^ size t else 0) * (fun t => ENNReal.ofReal (h t)) t) ≤ ∑' (t : State), ↑(N s t) * (ENNReal.ofReal (if Valid t then x₁ ^ size t else 0) * (fun t => ENNReal.ofReal (h t)) t)
    gcongr with t
    --> t : State  ⊢ (if Valid t then x ^ size t else 0) ≤ if Valid t then x₁ ^ size t else 0
    split_ifs <;> gcongr
  --> q : ℕ;  x✝ : q ∈ Finset.range 22
  --> ⊢ ↑(J s.1 q) * (fun t => h t / w' t) (q, s.2) ≤ ↑(J s.1 q) * (fun t => h t / w t) (q, s.2)
  by_cases hJ : J s.1 q = 0
  --> hJ : J s.1 q = 0
  · simp only [hJ, Nat.cast_zero, zero_mul, le_rfl]
  --> hJ : ¬J s.1 q = 0
  have ht := hs.of_J hJ
  --> ht : Valid (q, s.2)
  exact mul_le_mul_of_nonneg_left
    (div_le_div_of_nonneg_left (hh _ ht (ne_s0_of_J h0 hJ)).1.le (w0 _ ht) (hw _ ht)) (Nat.cast_nonneg _)

theorem lower_of_trial (hx : 0 < x) (hg : HasGap x w) (hψ : L2 x w ψ) (hr : L2 x w (T x ψ - ψ))
    (h : norm2 x w (T x ψ - ψ) < B x ψ (T x ψ) - B x ψ ψ) : Lower (1 / x) := by
  obtain ⟨y, hy, sub⟩ := exists_subcritical hx ((tame_Te_green hx hg).2.Te_ne_top hx s0)
  --> y : ℝ;  hy : y > 0;  sub : Subcritical y
  refine sub.lower hy hx fun sub => ?_
  --> sub : Subcritical x  ⊢ False
  have := ENNReal.toReal_mono ENNReal.one_ne_top (subcritical_iff.1 sub).le
  --> this : (Te x (green x) s0).toReal ≤ ENNReal.toReal 1
  linarith [neg_le_of_abs_le (abs_return_le hx hg hψ hr),
    mul_le_of_le_one_right (show 0 ≤ x * ψ s0 ^ 2 by positivity) this]

theorem upper_of_trial (hx : 0 < x) (hg : HasGap x w) (hψ : L2 x w ψ) (hr : L2 x w (T x ψ - ψ))
    (h : norm2 x w (T x ψ - ψ) < B x ψ ψ - B x ψ (T x ψ)) : Upper (1 / x) := by
  refine (subcritical_iff.2 (not_le.1 fun le => ?_)).upper hx
  --> le : 1 ≤ Te x (green x) s0  ⊢ False
  have := ENNReal.toReal_mono ((tame_Te_green hx hg).2.Te_ne_top hx s0) le
  --> this : ENNReal.toReal 1 ≤ (Te x (green x) s0).toReal
  linarith [le_of_abs_le (abs_return_le hx hg hψ hr),
    le_mul_of_one_le_right (show 0 ≤ x * ψ s0 ^ 2 by positivity) this]

theorem hasSum_T (hx : 0 < x) (hg : HasGap x w) (hψ : L2 x w ψ) (t : State) :
    HasSum (fun s => N s t * (mass x s * ψ s)) (T x ψ t) := (hψ.tame_Te hx hg).hasSum_T hx t

theorem hasSum_B (hx : 0 < x) (hg : HasGap x w) (hφ : L2 x w φ) (hψ : L2 x w ψ) :
    HasSum (fun s => mass x s * φ s * Jop ψ s) (B x φ ψ) :=
  hasSum_B_of hx (hψ.tame hx hg φ hφ) fun _ => le_rfl

theorem hasSum_BT (hx : 0 < x) (hg : HasGap x w) (hφ : L2 x w φ) (hψ : L2 x w ψ) :
    HasSum (fun z : State × State => mass x z.1 * φ z.1 * (K z.1 z.2 * (mass x z.2 * ψ z.2)))
      (B x φ (T x ψ)) := (hψ.tame_Te hx hg).hasSum_BT hx (hψ.tame_Te hx hg φ hφ)

theorem B_comm (hx : 0 < x) (hg : HasGap x w) (hφ : L2 x w φ) (hψ : L2 x w ψ) : B x φ ψ = B x ψ φ :=
  B_comm_of hx (hψ.tame hx hg φ hφ)

theorem BT_comm (hx : 0 < x) (hg : HasGap x w) (hφ : L2 x w φ) (hψ : L2 x w ψ) :
    B x φ (T x ψ) = B x ψ (T x φ) :=
  BT_comm_of hx (hφ.tame_Te hx hg) (hψ.tame_Te hx hg) (hψ.tame_Te hx hg φ hφ)

theorem B_residual (hx : 0 < x) (hg : HasGap x w) (hφ : L2 x w φ) (hψ : L2 x w ψ) :
    B x φ (T x ψ - ψ) = B x φ (T x ψ) - B x φ ψ :=
  B_sub_of hx (hψ.tame_Te hx hg φ hφ) (en_T_le hx) (hψ.tame hx hg φ hφ) fun _ => le_rfl

theorem abs_B_le (hx : 0 < x) (hg : HasGap x w) (hφ : L2 x w φ) (hψ : L2 x w ψ) :
    |B x φ ψ| ≤ (1 + 1 / w s0) * (√(norm2 x w φ) * √(norm2 x w ψ)) :=
  have := hg.1 s0 valid_s0
  abs_B_le_sqrt hx hg hφ (by positivity) (hg.norm2_nonneg hx ψ) (fun _ h => Be_le hx hg h hψ) fun _ => le_rfl

theorem abs_BT_le (hx : 0 < x) (hg : HasGap x w) (hφ : L2 x w φ) (hψ : L2 x w ψ) :
    |B x φ (T x ψ)| ≤ (1 + w s1 / (x * w s0)) * (√(norm2 x w φ) * √(norm2 x w ψ)) :=
  have := hg.1 s0 valid_s0
  have := hg.1 s1 valid_s1
  abs_B_le_sqrt hx hg hφ (by positivity) (hg.norm2_nonneg hx ψ) (fun _ h => Be_Te_le hx hg h hψ) (en_T_le hx)

end Core
end

section -- Auto.Word
/-! A column placed in a box of `n` rows is a word of `n` letters: 0 no endpoint, 1 up, 2 down,
3 the last endpoint. The sector after `j < 8` endpoints at Dyck height `h` is `3 j + h / 2`;
24 is the end, and 25 is dead. -/

namespace Auto

open Core Finset

variable {w w' d l : List ℕ} {a b n s : ℕ} {t : State}

def words : ℕ → Finset (List ℕ)
  | 0 => {[]}
  | n + 1 => (range 4 ×ˢ words n).image fun z => z.1 :: z.2

@[simp] theorem words_zero : words 0 = {[]} := rfl

theorem sum_words (f : List ℕ → ℝ) : ∑ w ∈ words (n + 1), f w = ∑ a ∈ range 4, ∑ w ∈ words n, f (a :: w) := by
  rw [words, sum_image fun _ _ _ _ h => by simpa [Prod.ext_iff] using h, sum_product]

theorem mem_words : w ∈ words (n + 1) ↔ ∃ a < 4, ∃ w' ∈ words n, a :: w' = w := by simp [words, and_assoc]

def lens : List ℕ → List ℕ
  | [] => []
  | a :: w => push (decide (a ≠ 0)) (lens w)

def dirs : List ℕ → List ℕ
  | [] => []
  | a :: w => if a = 0 then dirs w else a :: dirs w

theorem length_lens (w : List ℕ) : (lens w).length = (dirs w).length := by
  fun_induction dirs w <;> simp [lens, *]

theorem span_lens (h : w ∈ words n) : span (lens w) ≤ n := by
  induction n generalizing w with
  --> h : w ∈ words 0  ⊢ span (lens w) ≤ 0
  | zero => simp_all [lens]
  | succ n ih =>
    --> ih : ∀ {w : List ℕ}, w ∈ words n → span (lens w) ≤ n;  h : w ∈ words (n + 1)  ⊢ span (lens w) ≤ n + 1
    obtain ⟨a, -, w, hw, rfl⟩ := mem_words.1 h
    --> a : ℕ;  hw : w ∈ words n;  h : a :: w ∈ words (n + 1)  ⊢ span (lens (a :: w)) ≤ n + 1
    exact Nat.le_add_of_sub_le ((span_push _ _).trans_le (ih hw))

theorem word_ext (h : w ∈ words n) (h' : w' ∈ words n) (hl : lens w = lens w') (hd : dirs w = dirs w') :
    w = w' := by
  induction n generalizing w w' with
  --> h : w ∈ words 0;  h' : w' ∈ words 0
  | zero => simp_all
  | succ n ih =>
    --> ih : ∀ {w w' : List ℕ}, w ∈ words n → w' ∈ words n → lens w = lens w' → dirs w = dirs w' → w = w'
    --> h : w ∈ words (n + 1);  h' : w' ∈ words (n + 1)
    obtain ⟨a, -, w, hw, rfl⟩ := mem_words.1 h
    --> a : ℕ;  hw : w ∈ words n;  h : a :: w ∈ words (n + 1);  hl : lens (a :: w) = lens w'
    --> hd : dirs (a :: w) = dirs w'  ⊢ a :: w = w'
    obtain ⟨b, -, w', hw', rfl⟩ := mem_words.1 h'
    --> b : ℕ;  hw' : w' ∈ words n;  h' : b :: w' ∈ words (n + 1);  hl : lens (a :: w) = lens (b :: w')
    --> hd : dirs (a :: w) = dirs (b :: w')  ⊢ a :: w = b :: w'
    have e : (a = 0 ↔ b = 0) ∧ lens w = lens w' := by simpa [lens] using congrArg pop hl
    have := ih hw hw' e.2
    --> this : dirs w = dirs w' → w = w'
    grind only [dirs]

theorem exists_word (hd : ∀ a ∈ d, a ≠ 0 ∧ a < 4) (hl : l.length = d.length) (hn : span l ≤ n) :
    ∃ w ∈ words n, dirs w = d ∧ lens w = l := by
  induction n generalizing d l with
  --> hn : span l ≤ 0  ⊢ ∃ w ∈ words 0, dirs w = d ∧ lens w = l
  | zero => cases d <;> simp_all [dirs, lens]
  | succ n ih =>
    --> ih : ∀ {d l : List ℕ}, (∀ a ∈ d, a ≠ 0 ∧ a < 4) → l.length = d.length → span l ≤ n → ∃ w ∈ words n, dirs w = d ∧ lens w = l
    --> hn : span l ≤ n + 1  ⊢ ∃ w ∈ words (n + 1), dirs w = d ∧ lens w = l
    obtain ⟨c, l, rfl⟩ := exists_push l
    --> c : Bool;  hl : (push c l).length = d.length;  hn : span (push c l) ≤ n + 1
    --> ⊢ ∃ w ∈ words (n + 1), dirs w = d ∧ lens w = push c l
    have := span_push c l
    --> this : span (push c l) - 1 = span l
    cases c
    --> hl : (push false l).length = d.length;  hn : span (push false l) ≤ n + 1
    --> this : span (push false l) - 1 = span l  ⊢ ∃ w ∈ words (n + 1), dirs w = d ∧ lens w = push false l
    · obtain ⟨w, hw, rfl, rfl⟩ := @ih d l hd (by simpa using hl) (by omega)
      --> w : List ℕ;  hw : w ∈ words n;  hd : ∀ a ∈ dirs w, a ≠ 0 ∧ a < 4
      --> hn : span (push false (lens w)) ≤ n + 1;  this : span (push false (lens w)) - 1 = span (lens w)
      --> hl : (push false (lens w)).length = (dirs w).length
      --> ⊢ ∃ w_1 ∈ words (n + 1), dirs w_1 = dirs w ∧ lens w_1 = push false (lens w)
      exact ⟨_, mem_words.2 ⟨0, by omega, w, hw, rfl⟩, rfl, rfl⟩
    --> hl : (push true l).length = d.length;  hn : span (push true l) ≤ n + 1
    --> this : span (push true l) - 1 = span l  ⊢ ∃ w ∈ words (n + 1), dirs w = d ∧ lens w = push true l
    rcases d with _ | ⟨a, d⟩
    --> hd : ∀ a ∈ [], a ≠ 0 ∧ a < 4;  hl : (push true l).length = [].length
    --> ⊢ ∃ w ∈ words (n + 1), dirs w = [] ∧ lens w = push true l
    · simp at hl
    --> a : ℕ;  hd : ∀ a_1 ∈ a :: d, a_1 ≠ 0 ∧ a_1 < 4;  hl : (push true l).length = (a :: d).length
    --> ⊢ ∃ w ∈ words (n + 1), dirs w = a :: d ∧ lens w = push true l
    rw [List.forall_mem_cons] at hd
    --> hd : (a ≠ 0 ∧ a < 4) ∧ ∀ x ∈ d, x ≠ 0 ∧ x < 4
    obtain ⟨w, hw, rfl, rfl⟩ := @ih d l hd.2 (by simpa using hl) (by omega)
    --> w : List ℕ;  hw : w ∈ words n;  hd : (a ≠ 0 ∧ a < 4) ∧ ∀ x ∈ dirs w, x ≠ 0 ∧ x < 4
    --> hn : span (push true (lens w)) ≤ n + 1;  this : span (push true (lens w)) - 1 = span (lens w)
    --> hl : (push true (lens w)).length = (a :: dirs w).length
    --> ⊢ ∃ w_1 ∈ words (n + 1), dirs w_1 = a :: dirs w ∧ lens w_1 = push true (lens w)
    exact ⟨_, mem_words.2 ⟨a, hd.1.2, w, hw, rfl⟩, by simp [dirs, lens, hd.1.1]⟩

/-- The nonzero letters of a column with partition `p`. -/
def dk (p : ℕ) : List ℕ := (dyck p).dropLast.map (cond · 1 2) ++ [3]

theorem dk_facts : ∀ p < 22, (dk p).length = 2 * nruns p ∧ (∀ a ∈ dk p, a ≠ 0 ∧ a < 4) ∧
    ((List.range 22).map dk).idxOf (dk p) = p := by decide +kernel

/-- `w` is the column `t` with its bottom at height `b`. -/
def Reads (w : List ℕ) (t : State) (b : ℕ) : Prop := Valid t ∧ dirs w = dk t.1 ∧ lens w = b :: t.2

def nx (s a : ℕ) : ℕ :=
  let h := 2 * (s % 3) + s / 3 % 2
  if a = 0 then s else if s ≥ 24 then 25
  else if a = 1 then (if h + s / 3 < 8 then s + 3 + h % 2 else 25)
  else if a = 2 then (if 0 < h ∧ s < 21 then s + 2 + h % 2 else 25)
  else if h = 1 then 24 else 25

def paths : ℕ → ℕ → List (List ℕ)
  | 0, _ => []
  | n + 1, s => if s = 24 then [[]] else if s = 25 then [] else
      [1, 2, 3].flatMap fun a => (paths n (nx s a)).map (a :: ·)

/-- `M s a` is the `dim s × dim (nx s a)` matrix for reading `a` in sector `s`. -/
structure Mps where
  dim : ℕ → ℕ
  M : ℕ → ℕ → ℕ → ℕ → ℝ

namespace Mps

variable (P : Mps)

structure Ok : Prop where
  dim0 : P.dim 0 = 1
  dim24 : P.dim 24 = 1
  M0 : P.M 0 0 0 0 = 1
  M24 : P.M 24 0 0 0 = 1

def act (a : ℕ) (f : ℕ → ℕ → ℝ) (s u : ℕ) : ℝ := ∑ v ∈ range (P.dim (nx s a)), P.M s a u v * f (nx s a) v

def run : List ℕ → ℕ → ℕ → ℝ
  | [] => fun s _ => if s = 24 then 1 else 0
  | a :: w => P.act a (run w)

def eval : List ℕ → List ℕ → ℕ → ℕ → ℝ
  | a :: d, k :: l => (P.act 0)^[k] (P.act a (eval d l))
  | _, _ => P.run []

def val (t : State) : ℝ := if Valid t then P.eval (dk t.1) (0 :: t.2) 0 0 else 0

def weigh (ω : ℕ → ℕ → ℝ) : Mps := ⟨P.dim, fun s a u v => ω s a * P.M s a u v⟩

def unit (ω : ℕ → ℕ → ℝ) : Mps := ⟨fun _ => 1, fun s a _ _ => ω s a⟩

variable {P} {ω : ℕ → ℕ → ℝ} {u : ℕ}

@[simp] theorem nx_zero : nx s 0 = s := rfl

theorem act_unit {f : ℕ → ℕ → ℝ} : (unit ω).act a f s u = ω s a * f (nx s a) 0 := by simp [act, unit]

theorem val_weigh : (P.weigh ω).val t = (unit ω).val t * P.val t := by
  have step (a) (f g : ℕ → ℕ → ℝ) : (P.weigh ω).act a (fun s u => f s 0 * g s u) =
      fun s u => (unit ω).act a f s 0 * P.act a g s u := by
    simp only [act_unit]
    --> ⊢ ((P.weigh ω).act a fun s u => f s 0 * g s u) = fun s u => ω s a * f (nx s a) 0 * P.act a g s u
    ext; /-> ⊢ (P.weigh ω).act a (fun s u => f s 0 * g s u) x✝¹ x✝ = ω x✝¹ a * f (nx x✝¹ a) 0 * P.act a g x✝¹ x✝ -/ simp only [act, weigh, mul_sum, mul_mul_mul_comm]
  have key (d l) : (P.weigh ω).eval d l = fun s u => (unit ω).eval d l s 0 * P.eval d l s u := by
    fun_induction P.eval d l with
    | case1 a d k l ih =>
      --> a k : ℕ;  ih : (P.weigh ω).eval d l = fun s u => (unit ω).eval d l s 0 * P.eval d l s u
      --> ⊢ (P.weigh ω).eval (a :: d) (k :: l) = fun s u => (unit ω).eval (a :: d) (k :: l) s 0 * (P.act 0)^[k] (P.act a (P.eval d l)) s u
      simp only [eval, ih, step]
      --> ⊢ (((P.weigh ω).act 0)^[k] fun s u => (unit ω).act a ((unit ω).eval d l) s 0 * P.act a (P.eval d l) s u) = fun s u => ((unit ω).act 0)^[k] ((unit ω).act a ((unit ω).eval d l)) s 0 * …
      induction k with
      --> ⊢ (((P.weigh ω).act 0)^[0] …) = fun s u => ((unit ω).act 0)^[0] … s 0 * (P.act 0)^[0] (P.act a (P.eval d l)) s u
      | zero => rfl
      --> ih : (((P.weigh ω).act 0)^[k] fun s u => (unit ω).act a ((unit ω).eval d l) s 0 * P.act a (P.eval d l) s u) = fun s u => ((unit ω).act 0)^[k] ((unit ω).act a ((unit ω).eval d l)) s 0 * (P.act 0)^[k] (P.act a (P.eval d l)) s u
      --> ⊢ (((P.weigh ω).act 0)^[k + 1] …) = fun s u => ((unit ω).act 0)^[k + 1] … s 0 * (P.act 0)^[k + 1] (P.act a (P.eval d l)) s u
      | succ k ih => simp only [Function.iterate_succ_apply', ih, step]
    --> x✝ : ∀ (a : ℕ) (d : List ℕ) (k : ℕ) (l : List ℕ), t✝ = a :: d → x✝¹ = k :: l → False
    --> ⊢ (P.weigh ω).eval t✝ x✝¹ = fun s u => (unit ω).eval t✝ x✝¹ s 0 * P.run [] s u
    | case2 => simp +contextual [eval, run]
  simp +contextual [val, key]

theorem Ok.weigh (h : P.Ok) (hω : (unit ω).Ok) : (P.weigh ω).Ok :=
  ⟨h.1, h.2, (congrArg₂ _ hω.3 h.3).trans (mul_one _), (congrArg₂ _ hω.4 h.4).trans (mul_one _)⟩

theorem Ok.run_eq (h : P.Ok) (hu : u < P.dim s) : P.run w s u = P.eval (dirs w) (lens w) s u := by
  induction w generalizing s u with
  --> ⊢ P.run [] s u = P.eval (dirs []) (lens []) s u
  | nil => rfl
  | cons a w ih =>
    --> a : ℕ;  ih : ∀ {s u : ℕ}, u < P.dim s → P.run w s u = P.eval (dirs w) (lens w) s u
    --> ⊢ P.run (a :: w) s u = P.eval (dirs (a :: w)) (lens (a :: w)) s u
    refine (sum_congr rfl fun v hv => congrArg _ (ih (mem_range.1 hv))).trans ?_
    --> ⊢ ∑ v ∈ range (P.dim (nx s a)), P.M s a u v * P.eval (dirs w) (lens w) (nx s a) v = …
    have := length_lens w
    --> this : (lens w).length = (dirs w).length
    rw [← act, dirs, lens]
    --> ⊢ P.act a (P.eval (dirs w) (lens w)) s u = P.eval (if a = 0 then dirs w else a :: dirs w) (push (decide (a ≠ 0)) (lens w)) s u
    generalize lens w = l, dirs w = d at this
    --> l d : List ℕ;  this : l.length = d.length
    --> ⊢ P.act a (P.eval d l) s u = P.eval (if a = 0 then d else a :: d) (push (decide (a ≠ 0)) l) s u
    by_cases ha : a = 0
    --> ha : a = 0
    · cases l <;> cases d <;> simp [ha, eval, Function.iterate_succ_apply', -Function.iterate_succ] at this ⊢
      --> this : True  ⊢ P.act 0 (P.run []) s u = P.run [] s u
      by_cases hs : s = 24
      --> hs : s = 24
      · simp [hs, act, run, h.2, h.4, show u = 0 by simpa [hs, h.2] using hu]
      --> hs : ¬s = 24
      · simp [hs, act, run]
    --> ha : ¬a = 0
    · simp [ha, eval]

theorem Ok.run_reads (h : P.Ok) (hw : Reads w t b) : P.run w 0 0 = P.val t := by
  rw [h.run_eq (by simp [h.1]), hw.2.1, hw.2.2, val, if_pos hw.1]
  --> ⊢ P.eval (dk t.1) (b :: t.2) 0 0 = P.eval (dk t.1) (0 :: t.2) 0 0
  clear hw
  cases dk t.1 <;> simp only [eval]
  --> ⊢ (P.act 0)^[b] (P.act head✝ (P.eval tail✝ t.2)) 0 0 = (P.act 0)^[0] (P.act head✝ (P.eval tail✝ t.2)) 0 0
  induction b with
  --> ⊢ (P.act 0)^[0] (P.act head✝ (P.eval tail✝ t.2)) 0 0 = (P.act 0)^[0] (P.act head✝ (P.eval tail✝ t.2)) 0 0
  | zero => rfl
  --> ih : (P.act 0)^[b] (P.act head✝ (P.eval tail✝ t.2)) 0 0 = (P.act 0)^[0] (P.act head✝ (P.eval tail✝ t.2)) 0 0
  --> ⊢ (P.act 0)^[b + 1] (P.act head✝ (P.eval tail✝ t.2)) 0 0 = (P.act 0)^[0] (P.act head✝ (P.eval tail✝ t.2)) 0 0
  | succ b ih => rw [← ih, Function.iterate_succ_apply', act]; /-> ⊢ ∑ v ∈ range (P.dim (nx 0 0)), P.M 0 0 0 v * (P.act 0)^[b] (P.act head✝ (P.eval tail✝ t.2)) (nx 0 0) v = (P.act 0)^[b] (P.act head✝ (P.eval tail✝ t.2)) 0 0 -/ simp [h.1, h.3]

theorem exists_reads (hw : w ∈ words n) (h : P.run w 0 0 ≠ 0) : ∃ t b, Reads w t b := by
  have key (s u) (hs : s < 26) (h : P.run w s u ≠ 0) : dirs w ∈ paths 9 s := by
    clear * - hw hs h
    induction n generalizing w s u with
    --> hw : w ∈ words 0
    | zero => simp_all [run, paths, dirs]
    | succ n ih =>
      --> ih : ∀ {w : List ℕ}, w ∈ words n → ∀ (s u : ℕ), s < 26 → P.run w s u ≠ 0 → dirs w ∈ paths 9 s
      --> hw : w ∈ words (n + 1)
      obtain ⟨a, ha, w, mw, rfl⟩ := mem_words.1 hw
      --> a : ℕ;  ha : a < 4;  mw : w ∈ words n;  hw : a :: w ∈ words (n + 1);  h : P.run (a :: w) s u ≠ 0
      --> ⊢ dirs (a :: w) ∈ paths 9 s
      rw [run, act] at h
      --> h : ∑ v ∈ range (P.dim (nx s a)), P.M s a u v * P.run w (nx s a) v ≠ 0
      obtain ⟨v, -, hv⟩ := exists_ne_zero_of_sum_ne_zero h
      --> v : ℕ;  hv : P.M s a u v * P.run w (nx s a) v ≠ 0
      have := (by decide +kernel : ∀ s < 26, ∀ a < 4, nx s a < 26 ∧
        ∀ d ∈ paths 9 (nx s a), (if a = 0 then d else a :: d) ∈ paths 9 s) s hs a ha
      --> this : nx s a < 26 ∧ ∀ d ∈ paths 9 (nx s a), (if a = 0 then d else a :: d) ∈ paths 9 s
      exact this.2 _ (ih mw _ _ this.1 (right_ne_zero_of_mul hv))
  obtain ⟨p, hp, e⟩ := (by decide +kernel : ∀ d ∈ paths 9 0, ∃ p < 22, d = dk p) _ (key 0 0 (by omega) h)
  --> p : ℕ;  hp : p < 22;  e : dirs w = dk p
  have hl := length_lens w
  --> hl : (lens w).length = (dirs w).length
  rw [e, (dk_facts p hp).1] at hl
  --> hl : (lens w).length = 2 * nruns p
  obtain ⟨b, l, e'⟩ := List.exists_cons_of_length_pos (l := lens w) (by have := nruns_pos.2 hp; /-> this : 0 < nruns p  ⊢ 0 < (lens w).length -/ omega)
  --> b : ℕ;  l : List ℕ;  e' : lens w = b :: l
  exact ⟨(p, l), b, by rwa [e'] at hl, e, e'⟩

theorem Ok.hasSum (h : P.Ok) {G : List ℕ → ℝ} (F : State → ℕ → ℝ)
    (hG : ∀ w ∈ words n, ∀ t b, Reads w t b → G w = F t b) :
    HasSum (fun z : State × ℕ => P.val z.1 * if span z.1.2 < n - z.2 then F z.1 z.2 else 0)
      (∑ w ∈ words n, P.run w 0 0 * G w) := by
  let dec (w) : State × ℕ := ((((List.range 22).map dk).idxOf (dirs w), (lens w).tail), (lens w).headD 0)
  have hdec {w t b} (r : Reads w t b) : dec w = (t, b) := by
    simp [dec, r.2.1, r.2.2, (dk_facts _ r.1.lt).2.2]
  classical
  rw [← sum_filter_of_ne fun w hw h => exists_reads hw (left_ne_zero_of_mul h)]
  --> ⊢ HasSum … (∑ x ∈ words n with ∃ t b, Reads x t b, P.run x 0 0 * G x)
  convert hasSum_sum_of_ne_finset_zero (L := .unconditional _)
    (s := {w ∈ words n | ∃ t b, Reads w t b}.image dec) _
  --> ⊢ ∑ x ∈ words n with ∃ t b, Reads x t b, P.run x 0 0 * G x = ∑ b ∈ image dec ({w ∈ words n | ∃ t b, Reads w t b}), P.val b.1 * if span b.1.2 < n - b.2 then F b.1 b.2 else 0
  · rw [sum_image]
    --> ⊢ … = ∑ x ∈ words n with ∃ t b, Reads x t b, P.val (dec x).1 * if span (dec x).1.2 < n - (dec x).2 then F (dec x).1 (dec x).2 else 0
    · refine sum_congr rfl fun w hw => ?_
      --> w : List ℕ;  hw : w ∈ {w ∈ words n | ∃ t b, Reads w t b}
      --> ⊢ P.run w 0 0 * G w = P.val (dec w).1 * if span (dec w).1.2 < n - (dec w).2 then F (dec w).1 (dec w).2 else 0
      obtain ⟨hw, t, b, r⟩ := mem_filter.1 hw
      --> hw : w ∈ words n;  t : State;  b : ℕ;  r : Reads w t b
      have := span_lens hw
      --> this : span (lens w) ≤ n
      rw [r.2.2, span_cons] at this
      --> this : b + 1 + span t.2 ≤ n
      rw [hdec r, h.run_reads r, hG w hw t b r, if_pos (by dsimp only; /-> ⊢ span t.2 < n - b -/ omega)]
    --> ⊢ Set.InjOn dec ↑({w ∈ words n | ∃ t b, Reads w t b})
    · simp only [coe_filter]
      --> ⊢ Set.InjOn dec {x | x ∈ words n ∧ ∃ t b, Reads x t b}
      rintro w ⟨hw, t, b, r⟩ w' ⟨hw', t', b', r'⟩ e
      --> w : List ℕ;  hw : w ∈ words n;  t : State;  b : ℕ;  r : Reads w t b;  w' : List ℕ;  hw' : w' ∈ words n
      --> t' : State;  b' : ℕ;  r' : Reads w' t' b';  e : dec w = dec w'  ⊢ w = w'
      rw [hdec r, hdec r'] at e
      --> e : (t, b) = (t', b')
      cases e
      --> r' : Reads w' t b
      exact word_ext hw hw' (r.2.2.trans r'.2.2.symm) (r.2.1.trans r'.2.1.symm)
  --> ⊢ ∀ b ∉ image dec ({w ∈ words n | ∃ t b, Reads w t b}), (P.val b.1 * if span b.1.2 < n - b.2 then F b.1 b.2 else 0) = 0
  · rintro ⟨t, b⟩ hz
    --> t : State;  b : ℕ;  hz : (t, b) ∉ image dec ({w ∈ words n | ∃ t b, Reads w t b})
    --> ⊢ (P.val (t, b).1 * if span (t, b).1.2 < n - (t, b).2 then F (t, b).1 (t, b).2 else 0) = 0
    dsimp only [val]
    --> ⊢ ((if Valid t then P.eval (dk t.1) (0 :: t.2) 0 0 else 0) * if span t.2 < n - b then F t b else 0) = 0
    split_ifs with ht hn <;> try simp only [zero_mul, mul_zero]
    --> ht : Valid t;  hn : span t.2 < n - b  ⊢ P.eval (dk t.1) (0 :: t.2) 0 0 * F t b = 0
    obtain ⟨h1, h2, -⟩ := dk_facts _ ht.lt
    --> h1 : (dk t.1).length = 2 * nruns t.1;  h2 : ∀ a ∈ dk t.1, a ≠ 0 ∧ a < 4
    obtain ⟨w, hw, r⟩ := @exists_word _ (b :: t.2) n h2 (ht.trans h1.symm) (by simp; /-> ⊢ b + 1 + span t.2 ≤ n -/ omega)
    --> w : List ℕ;  hw : w ∈ words n;  r : dirs w = dk t.1 ∧ lens w = b :: t.2
    exact (hz (mem_image.2 ⟨w, mem_filter.2 ⟨hw, t, b, ht, r⟩, hdec ⟨ht, r⟩⟩)).elim

end Mps

/-- The product weight with factor `ω s a` for each letter `a` read in sector `s`. -/
def pw (ω : ℕ → ℕ → ℝ) (s : ℕ) : List ℕ → List ℕ → ℝ
  | a :: d, k :: l => ω s 0 ^ k * (ω s a * pw ω (nx s a) d l)
  | _, _ => if s = 24 then 1 else 0

theorem val_unit {ω : ℕ → ℕ → ℝ} : (Mps.unit ω).val t = if Valid t then pw ω 0 (dk t.1) (0 :: t.2) else 0 := by
  have key (s d l) : (Mps.unit ω).eval d l s 0 = pw ω s d l := by
    fun_induction pw ω s d l with
    | case1 s a d k l ih =>
      --> a k : ℕ;  ih : (Mps.unit ω).eval d l (nx s a) 0 = pw ω (nx s a) d l
      --> ⊢ (Mps.unit ω).eval (a :: d) (k :: l) s 0 = ω s 0 ^ k * (ω s a * pw ω (nx s a) d l)
      rw [Mps.eval]
      --> ⊢ ((Mps.unit ω).act 0)^[k] ((Mps.unit ω).act a ((Mps.unit ω).eval d l)) s 0 = …
      induction k with
      --> ⊢ ((Mps.unit ω).act 0)^[0] … s 0 = ω s 0 ^ 0 * (ω s a * pw ω (nx s a) d l)
      | zero => simp [Mps.act_unit, ih]
      --> ih : ((Mps.unit ω).act 0)^[k] ((Mps.unit ω).act a ((Mps.unit ω).eval d l)) s 0 = ω s 0 ^ k * (ω s a * pw ω (nx s a) d l)
      --> ⊢ ((Mps.unit ω).act 0)^[k + 1] … s 0 = ω s 0 ^ (k + 1) * (ω s a * pw ω (nx s a) d l)
      | succ k ih => rw [Function.iterate_succ_apply', Mps.act_unit, Mps.nx_zero, ih]; /-> ⊢ ω s 0 * (ω s 0 ^ k * (ω s a * pw ω (nx s a) d l)) = ω s 0 ^ (k + 1) * (ω s a * pw ω (nx s a) d l) -/ ring
    | _ => simp [Mps.eval, Mps.run, *]
  rw [Mps.val, key]

/-- The sector of partition `p` after `i` endpoints. -/
def sec (p i : ℕ) : ℕ := if i = 2 * nruns p then 24 else 3 * i + ht p i / 2

theorem sec_facts : ∀ p < 22, sec p 0 = 0 ∧ ∀ i < 2 * nruns p, sec p i / 3 = i ∧
    nx (sec p i) ((dk p).getD i 0) = sec p (i + 1) ∧
    (dk p).drop i = (dk p).getD i 0 :: (dk p).drop (i + 1) := by decide +kernel

theorem val_unit_eq {ω : ℕ → ℕ → ℝ} (ht : Valid t) : (Mps.unit ω).val t = ∏ i ∈ range (2 * nruns t.1),
    ω (sec t.1 i) 0 ^ (0 :: t.2).getD i 0 * ω (sec t.1 i) ((dk t.1).getD i 0) := by
  obtain ⟨h0, h⟩ := sec_facts _ ht.lt
  --> h0 : sec t.1 0 = 0
  --> h : ∀ i < 2 * nruns t.1, sec t.1 i / 3 = i ∧ nx (sec t.1 i) ((dk t.1).getD i 0) = sec t.1 (i + 1) ∧ List.drop i (dk t.1) = (dk t.1).getD i 0 :: List.drop (i + 1) (dk t.1)
  have key (l : List ℕ) (j) (hl : j + l.length = 2 * nruns t.1) : pw ω (sec t.1 j) ((dk t.1).drop j) l =
      ∏ i ∈ range l.length, ω (sec t.1 (j + i)) 0 ^ l.getD i 0 * ω (sec t.1 (j + i)) ((dk t.1).getD (j + i) 0) := by
    induction l generalizing j with
    --> hl : j + [].length = 2 * nruns t.1
    --> ⊢ pw ω (sec t.1 j) (List.drop j (dk t.1)) [] = ∏ i ∈ range [].length, ω (sec t.1 (j + i)) 0 ^ [].getD i 0 * …
    | nil => simp [pw, sec, ← hl]
    | cons k l ih =>
      --> k : ℕ
      --> ih : ∀ (j : ℕ), j + l.length = 2 * nruns t.1 → pw ω (sec t.1 j) (List.drop j (dk t.1)) l = ∏ i ∈ range l.length, ω (sec t.1 (j + i)) 0 ^ l.getD i 0 * ω (sec t.1 (j + i)) ((dk t.1).getD (j + i) 0)
      --> hl : j + (k :: l).length = 2 * nruns t.1
      --> ⊢ pw ω (sec t.1 j) (List.drop j (dk t.1)) (k :: l) = ∏ i ∈ range (k :: l).length, ω (sec t.1 (j + i)) 0 ^ (k :: l).getD i 0 * …
      rw [List.length_cons] at hl ⊢
      --> hl : j + (l.length + 1) = 2 * nruns t.1  ⊢ … = ∏ i ∈ range (l.length + 1), …
      obtain ⟨-, h1, h2⟩ := h j (by omega)
      --> h1 : nx (sec t.1 j) ((dk t.1).getD j 0) = sec t.1 (j + 1)
      --> h2 : List.drop j (dk t.1) = (dk t.1).getD j 0 :: List.drop (j + 1) (dk t.1)
      rw [h2, pw, h1, ih _ (by omega), prod_range_succ', ← mul_assoc, mul_comm]
      simp only [add_right_comm j 1]; rfl
  rw [val_unit, if_pos ht, ← ht]
  --> ⊢ pw ω 0 (dk t.1) (0 :: t.2) = ∏ i ∈ range (t.2.length + 1), …
  simpa only [h0, zero_add, List.drop_zero, List.length_cons] using key (0 :: t.2) 0 ((zero_add _).trans ht)

theorem le_val_unit {μ W ω : ℕ → ℕ → ℝ} {C : ℝ} {S a : ℕ → ℕ} (ht : Valid t) (μ0 : ∀ s a, 0 ≤ μ s a)
    (C0 : 0 ≤ C) (ω0 : ∀ i, 0 ≤ ω t.1 i) (e : ∀ i < 2 * nruns t.1, sec t.1 i = S i ∧ (dk t.1).getD i 0 = a i)
    (h : C * ∏ i ∈ range (2 * nruns t.1), μ (S i) (a i) ≤ ∏ i ∈ range (2 * nruns t.1), W (S i) (a i) ∧
      ∀ i < 2 * nruns t.1 - 1, μ (S (i + 1)) 0 * ω t.1 (i + 1) ≤ W (S (i + 1)) 0) :
    (Mps.unit μ).val t * (C * ∏ i ∈ range t.2.length, ω t.1 (i + 1) ^ t.2.getD i 0) ≤ (Mps.unit W).val t := by
  have eq (W) : (Mps.unit W).val t = (∏ i ∈ range t.2.length, W (S (i + 1)) 0 ^ t.2.getD i 0) *
      ∏ i ∈ range (2 * nruns t.1), W (S i) (a i) := by
    rw [val_unit_eq ht, prod_congr rfl fun i hi => by rw [(e i (mem_range.1 hi)).1, (e i (mem_range.1 hi)).2],
      prod_mul_distrib, ← ht, prod_range_succ']
    --> ⊢ (∏ k ∈ range t.2.length, W (S (k + 1)) 0 ^ (0 :: t.2).getD (k + 1) 0) * W (S 0) 0 ^ (0 :: t.2).getD 0 0 * ∏ x ∈ range (t.2.length + 1), W (S x) (a x) = … * ∏ i ∈ range (t.2.length + 1), W (S i) (a i)
    simp
  have pos (i) := mul_nonneg (μ0 (S i) 0) (ω0 i)
  --> pos : ∀ (i : ℕ), 0 ≤ μ (S i) 0 * ω t.1 i
  rw [eq, eq, mul_comm C, mul_mul_mul_comm, mul_comm _ C, ← prod_mul_distrib]
  --> ⊢ (∏ x ∈ range t.2.length, μ (S (x + 1)) 0 ^ t.2.getD x 0 * ω t.1 (x + 1) ^ t.2.getD x 0) * (C * ∏ i ∈ range (2 * nruns t.1), μ (S i) (a i)) ≤ (∏ i ∈ range t.2.length, W (S (i + 1)) 0 ^ t.2.getD i 0) * ∏ i ∈ range (2 * nruns t.1), W (S i) (a i)
  simp only [← mul_pow]
  --> ⊢ (∏ x ∈ range t.2.length, (μ (S (x + 1)) 0 * ω t.1 (x + 1)) ^ t.2.getD x 0) * … ≤ …
  refine mul_le_mul_of_nonneg (prod_le_prod (fun i _ => pow_nonneg (pos _) _) fun i hi =>
    pow_le_pow_left₀ (pos _) (h.2 i (ht ▸ mem_range.1 hi)) _) h.1 (prod_nonneg fun i _ => pow_nonneg (pos _) _)
    ((mul_nonneg C0 (prod_nonneg fun _ _ => μ0 _ _)).trans h.1)

theorem val_mass {x : ℝ} : (Mps.unit fun s _ => if s / 3 % 2 = 1 then x else 1).val t = mass x t := by
  by_cases ht : Valid t
  swap; /-> ht : ¬Valid t -/ · simp [Mps.val, mass, ht]
  --> ht : Valid t
  have key (l : List ℕ) (j) : cells j l = ∑ i ∈ range l.length, (j + i) % 2 * (l.getD i 0 + 1) := by
    fun_induction cells j l <;> simp [sum_range_succ', add_comm, add_left_comm, *]
  rw [val_unit_eq ht, mass, if_pos ht, show size t = cells 0 (0 :: t.2) by simp [cells, size], key,
    ← prod_pow_eq_pow_sum, List.length_cons, ht]
  --> ⊢ (∏ i ∈ range (2 * nruns t.1), (if sec t.1 i / 3 % 2 = 1 then x else 1) ^ (0 :: t.2).getD i 0 * if sec t.1 i / 3 % 2 = 1 then x else 1) = ∏ i ∈ range (2 * nruns t.1), x ^ ((0 + i) % 2 * ((0 :: t.2).getD i 0 + 1))
  refine prod_congr rfl fun i hi => ?_
  --> i : ℕ;  hi : i ∈ range (2 * nruns t.1)
  --> ⊢ ((if sec t.1 i / 3 % 2 = 1 then x else 1) ^ (0 :: t.2).getD i 0 * if sec t.1 i / 3 % 2 = 1 then x else 1) = x ^ ((0 + i) % 2 * ((0 :: t.2).getD i 0 + 1))
  rw [((sec_facts _ ht.lt).2 i (mem_range.1 hi)).1, ← pow_succ]
  --> ⊢ (if i % 2 = 1 then x else 1) ^ ((0 :: t.2).getD i 0 + 1) = x ^ ((0 + i) % 2 * ((0 :: t.2).getD i 0 + 1))
  rcases Nat.mod_two_eq_zero_or_one i with h | h <;> simp [h]

end Auto
end

section -- Auto.Limit
/-! Sums over states are limits of sums over the words of length `n`, divided by `n`. -/

namespace Auto

open Core Finset Filter Topology

theorem cesaro₂ {H : ℕ × ℕ → ℝ} {L A : ℝ} (hL : Tendsto H atTop (𝓝 L)) (hA : ∀ z, |H z| ≤ A) :
    Tendsto (fun n : ℕ => (∑ b ∈ range n, H (b, n - b)) / n) atTop (𝓝 L) := by
  rw [Metric.tendsto_nhds] at hL ⊢
  --> hL : ∀ ε > 0, ∀ᶠ (x : ℕ × ℕ) in atTop, dist (H x) L < ε
  --> ⊢ ∀ ε > 0, ∀ᶠ (x : ℕ) in atTop, dist ((∑ b ∈ range x, H (b, x - b)) / ↑x) L < ε
  intro ε hε
  --> ε : ℝ;  hε : ε > 0
  obtain ⟨N, hN⟩ := eventually_atTop_prod_self.1 (hL _ (half_pos hε))
  --> N : ℕ;  hN : ∀ (k l : ℕ), N ≤ k → N ≤ l → dist (H (k, l)) L < ε / 2
  have A0 := (abs_nonneg _).trans (hA 0)
  --> A0 : 0 ≤ A
  filter_upwards [(tendsto_const_div_atTop_nhds_zero_nat ((N + N) * (A + |L|))).eventually_lt_const
    (half_pos hε), eventually_gt_atTop 0] with n hn n0
  --> n : ℕ;  hn : (↑N + ↑N) * (A + |L|) / ↑n < ε / 2;  n0 : 0 < n
  --> ⊢ dist ((∑ b ∈ range n, H (b, n - b)) / ↑n) L < ε
  have n0 : (0 : ℝ) < n := by positivity
  let S := range N ∪ Ico (n - N) n
  have le (b) (hb : b ∈ range n) : |H (b, n - b) - L| ≤ ε / 2 + if b ∈ S then A + |L| else 0 := by
    split_ifs with h
    --> h : b ∈ S  ⊢ |H (b, n - b) - L| ≤ ε / 2 + (A + |L|)
    · linarith [abs_sub (H (b, n - b)) L, hA (b, n - b)]
    --> h : b ∉ S  ⊢ |H (b, n - b) - L| ≤ ε / 2 + 0
    · simp [S] at h hb
      --> h : N ≤ b ∧ (n ≤ b + N → n ≤ b);  hb : b < n
      exact (hN b (n - b) (by omega) (by omega)).le.trans (by simp)
  have card : #(range n ∩ S) ≤ N + N :=
    (card_le_card inter_subset_right).trans ((card_union_le _ _).trans (by simp; /-> ⊢ n ≤ N + (n - N) -/ omega))
  have := (abs_sum_le_sum_abs _ _).trans (sum_le_sum le)
  --> this : |∑ i ∈ range n, (H (i, n - i) - L)| ≤ ∑ i ∈ range n, (ε / 2 + if i ∈ S then A + |L| else 0)
  simp only [sum_sub_distrib, sum_add_distrib, sum_ite_mem, sum_const, card_range, nsmul_eq_mul] at this
  --> this : |∑ x ∈ range n, H (x, n - x) - ↑n * L| ≤ ↑n * (ε / 2) + (↑(#(range n ∩ S)) * A + ↑(#(range n ∩ S)) * |L|)
  grw [card] at this
  --> this : |∑ x ∈ range n, H (x, n - x) - ↑n * L| ≤ ↑n * (ε / 2) + (↑(N + N) * A + ↑(N + N) * |L|)
  rw [Real.dist_eq, div_sub' n0.ne', abs_div, abs_of_pos n0]
  --> ⊢ |∑ b ∈ range n, H (b, n - b) - ↑n * L| / ↑n < ε
  rw [div_lt_iff₀ n0] at hn ⊢
  --> hn : (↑N + ↑N) * (A + |L|) < ε / 2 * ↑n  ⊢ |∑ b ∈ range n, H (b, n - b) - ↑n * L| < ε * ↑n
  push_cast at this
  --> this : |∑ x ∈ range n, H (x, n - x) - ↑n * L| ≤ ↑n * (ε / 2) + ((↑N + ↑N) * A + (↑N + ↑N) * |L|)
  linarith

/-- `G` tends to `F t` when the column `t` is far from both ends of the box, and is at most `A t`. -/
def Approx (G : List ℕ → ℝ) (F A : State → ℝ) : Prop :=
  ∃ H : State → ℕ × ℕ → ℝ, (∀ n, ∀ w ∈ words n, ∀ t b, Reads w t b → G w = H t (b, n - b)) ∧
    ∀ t, Valid t → Tendsto (H t) atTop (𝓝 (F t)) ∧ ∀ z, |H t z| ≤ A t

variable {G G' : List ℕ → ℝ} {F F' A A' : State → ℝ} {P : Mps} {V V' e e' : ℝ}

theorem Approx.sub (h : Approx G F A) (h' : Approx G' F' A') : Approx (G - G') (F - F') (A + A') := by
  obtain ⟨H, a, b⟩ := h
  --> H : State → ℕ × ℕ → ℝ
  --> a : ∀ (n : ℕ), ∀ w ∈ words n, ∀ (t : State) (b : ℕ), Reads w t b → G w = H t (b, n - b)
  --> b : ∀ (t : State), Valid t → Tendsto (H t) atTop (𝓝 (F t)) ∧ ∀ (z : ℕ × ℕ), |H t z| ≤ A t
  obtain ⟨H', a', b'⟩ := h'
  --> H' : State → ℕ × ℕ → ℝ
  --> a' : ∀ (n : ℕ), ∀ w ∈ words n, ∀ (t : State) (b : ℕ), Reads w t b → G' w = H' t (b, n - b)
  --> b' : ∀ (t : State), Valid t → Tendsto (H' t) atTop (𝓝 (F' t)) ∧ ∀ (z : ℕ × ℕ), |H' t z| ≤ A' t
  exact ⟨H - H', fun n w hw t b r => congrArg₂ (· - ·) (a n w hw t b r) (a' n w hw t b r), fun t ht =>
    ⟨(b t ht).1.sub (b' t ht).1, fun z => (abs_sub _ _).trans (add_le_add ((b t ht).2 z) ((b' t ht).2 z))⟩⟩

theorem Approx.mul (h : Approx G F A) (h' : Approx G' F' A') : Approx (G * G') (F * F') (A * A') := by
  obtain ⟨H, a, b⟩ := h
  --> H : State → ℕ × ℕ → ℝ
  --> a : ∀ (n : ℕ), ∀ w ∈ words n, ∀ (t : State) (b : ℕ), Reads w t b → G w = H t (b, n - b)
  --> b : ∀ (t : State), Valid t → Tendsto (H t) atTop (𝓝 (F t)) ∧ ∀ (z : ℕ × ℕ), |H t z| ≤ A t
  obtain ⟨H', a', b'⟩ := h'
  --> H' : State → ℕ × ℕ → ℝ
  --> a' : ∀ (n : ℕ), ∀ w ∈ words n, ∀ (t : State) (b : ℕ), Reads w t b → G' w = H' t (b, n - b)
  --> b' : ∀ (t : State), Valid t → Tendsto (H' t) atTop (𝓝 (F' t)) ∧ ∀ (z : ℕ × ℕ), |H' t z| ≤ A' t
  exact ⟨H * H', fun n w hw t b r => congrArg₂ (· * ·) (a n w hw t b r) (a' n w hw t b r), fun t ht =>
    ⟨(b t ht).1.mul (b' t ht).1, fun z => norm_mul_le_of_le (α := ℝ) ((b t ht).2 z) ((b' t ht).2 z)⟩⟩

/-- Each further row of the box eventually adds `V ± e` to the sum of `G`, weighted by `P`. -/
def Slope (P : Mps) (G : List ℕ → ℝ) (V e : ℝ) : Prop :=
  ∀ᶠ n in atTop, |∑ w ∈ words (n + 1), P.run w 0 0 * G w - ∑ w ∈ words n, P.run w 0 0 * G w - V| ≤ e

theorem Slope.sub (h : Slope P G V e) (h' : Slope P G' V' e') : Slope P (G - G') (V - V') (e + e') := by
  filter_upwards [h, h'] with n h h'
  --> n : ℕ;  h : |∑ w ∈ words (n + 1), P.run w 0 0 * G w - ∑ w ∈ words n, P.run w 0 0 * G w - V| ≤ e
  --> h' : |∑ w ∈ words (n + 1), P.run w 0 0 * G' w - ∑ w ∈ words n, P.run w 0 0 * G' w - V'| ≤ e'
  --> ⊢ |∑ w ∈ words (n + 1), P.run w 0 0 * (G - G') w - ∑ w ∈ words n, P.run w 0 0 * (G - G') w - (V - V')| ≤ e + e'
  simp only [abs_le, Pi.sub_apply, mul_sub, sum_sub_distrib] at *
  --> h : -e ≤ … ∧ ∑ w ∈ words (n + 1), P.run w 0 0 * G w - ∑ w ∈ words n, P.run w 0 0 * G w - V ≤ e
  --> h' : -e' ≤ … ∧ ∑ w ∈ words (n + 1), P.run w 0 0 * G' w - ∑ w ∈ words n, P.run w 0 0 * G' w - V' ≤ e'
  --> ⊢ -(e + e') ≤ ∑ x ∈ words (n + 1), P.run x 0 0 * G x - ∑ x ∈ words (n + 1), P.run x 0 0 * G' x - (∑ x ∈ words n, P.run x 0 0 * G x - ∑ x ∈ words n, P.run x 0 0 * G' x) - (V - V') ∧ ∑ x ∈ words (n + 1), P.run x 0 0 * G x - ∑ x ∈ words (n + 1), P.run x 0 0 * G' x - (∑ x ∈ words n, P.run x 0 0 * G x - ∑ x ∈ words n, P.run x 0 0 * G' x) - (V - V') ≤ e + e'
  constructor <;> linarith

theorem le_slope {S a : ℕ → ℝ} {L : ℝ} (h : ∀ᶠ n in atTop, S (n + 1) - S n ≤ V)
    (ha : Tendsto a atTop (𝓝 L)) (le : ∀ n, a n ≤ S n / n) : L ≤ V := by
  obtain ⟨N, hN⟩ := eventually_atTop.1 h
  --> N : ℕ;  hN : ∀ (b : ℕ), N ≤ b → S (b + 1) - S b ≤ V
  have key (n) (hn : N ≤ n) : S n ≤ S N - N * V + V * n := by
    induction n, hn using Nat.le_induction with
    --> ⊢ S N ≤ S N - ↑N * V + V * ↑N
    | base => linarith
    --> ih : S n ≤ S N - ↑N * V + V * ↑n  ⊢ S (n + 1) ≤ S N - ↑N * V + V * ↑(n + 1)
    | succ n hn ih => push_cast; /-> ⊢ S (n + 1) ≤ S N - ↑N * V + V * (↑n + 1) -/ linarith [hN n hn]
  rw [← zero_add V]
  --> ⊢ L ≤ 0 + V
  refine le_of_tendsto_of_tendsto ha ((tendsto_const_div_atTop_nhds_zero_nat (S N - N * V)).add_const V) ?_
  --> ⊢ a ≤ᶠ[atTop] fun x => (S N - ↑N * V) / ↑x + V
  filter_upwards [eventually_gt_atTop N] with n hn
  --> n : ℕ;  hn : N < n  ⊢ a n ≤ (S N - ↑N * V) / ↑n + V
  grw [le, key n hn.le, div_add' _ _ _ (Nat.cast_ne_zero.2 hn.ne_bot)]

noncomputable def avg (H : ℕ × ℕ → ℝ) (k n : ℕ) : ℝ := (∑ b ∈ range n, if k < n - b then H (b, n - b) else 0) / n

theorem avg_spec {H : ℕ × ℕ → ℝ} {L A : ℝ} {t : State} (h : Valid t → Tendsto H atTop (𝓝 L) ∧ ∀ z, |H z| ≤ A)
    (k : ℕ) : Tendsto (P.val t * avg H k ·) atTop (𝓝 (P.val t * L)) ∧ ∀ n, |P.val t * avg H k n| ≤ |P.val t * A| := by
  by_cases ht : Valid t
  swap; · simp [Mps.val, ht]
  --> ht : Valid t
  obtain ⟨hL, hA⟩ := h ht
  --> hL : Tendsto H atTop (𝓝 L);  hA : ∀ (z : ℕ × ℕ), |H z| ≤ A
  have le (z : ℕ × ℕ) : |if k < z.2 then H z else 0| ≤ |A| := by
    split_ifs; /-> h✝ : k < z.2  ⊢ |H z| ≤ |A| -/ exacts [(hA z).trans (le_abs_self _), by simp]
  refine ⟨(cesaro₂ (hL.congr' ?_) le).const_mul _, fun n => ?_⟩
  --> ⊢ H =ᶠ[atTop] fun z => if k < z.2 then H z else 0
  · filter_upwards [eventually_ge_atTop (0, k + 1)] with z hz using (if_pos hz.2).symm
  --> n : ℕ
  · rw [abs_mul, abs_mul, avg, abs_div]
    --> ⊢ |P.val t| * (|∑ b ∈ range n, if k < n - b then H (b, n - b) else 0| / |↑n|) ≤ |P.val t| * |A|
    gcongr
    --> ⊢ |∑ b ∈ range n, if k < n - b then H (b, n - b) else 0| / |↑n| ≤ |A|
    exact div_le_of_le_mul₀ (abs_nonneg _) (abs_nonneg _) ((abs_sum_le_sum_abs _ _).trans
      ((sum_le_sum fun b _ => le (b, n - b)).trans (by simp [mul_comm])))

theorem hasSum_avg (hP : P.Ok) {H : State → ℕ × ℕ → ℝ} {n : ℕ}
    (h : ∀ w ∈ words n, ∀ t b, Reads w t b → G w = H t (b, n - b)) :
    HasSum (fun t => P.val t * avg (H t) (span t.2) n) ((∑ w ∈ words n, P.run w 0 0 * G w) / n) := by
  simp only [avg, ← mul_div_assoc, mul_sum]
  --> ⊢ HasSum (fun t => (∑ i ∈ range n, P.val t * if span t.2 < n - i then H t (i, n - i) else 0) / ↑n) …
  refine ((hP.hasSum _ h).prod_fiberwise fun t => hasSum_sum_of_ne_finset_zero fun b hb => ?_).div_const _
  --> t : State;  b : ℕ;  hb : b ∉ range n
  --> ⊢ (P.val (t, b).1 * if span (t, b).1.2 < n - (t, b).2 then H (t, b).1 ((t, b).2, n - (t, b).2) else 0) = 0
  simp [show n - b = 0 by simp at hb; /-> hb : n ≤ b -/ omega]

theorem Slope.abs_le (h : Slope P G V e) (hP : P.Ok) (hG : Approx G F A)
    (hA : Summable fun t => P.val t * A t) : |∑' t, P.val t * F t - V| ≤ e := by
  obtain ⟨H, a, b⟩ := hG
  --> H : State → ℕ × ℕ → ℝ
  --> a : ∀ (n : ℕ), ∀ w ∈ words n, ∀ (t : State) (b : ℕ), Reads w t b → G w = H t (b, n - b)
  --> b : ∀ (t : State), Valid t → Tendsto (H t) atTop (𝓝 (F t)) ∧ ∀ (z : ℕ × ℕ), |H t z| ≤ A t
  have lim := tendsto_tsum_of_dominated_convergence hA.abs (fun t => (avg_spec (b t) (span t.2)).1)
    (.of_forall fun n t => (avg_spec (b t) _).2 n)
  --> lim : Tendsto (fun x => ∑' (k : State), P.val k * avg (H k) (span k.2) x) atTop (𝓝 (∑' (k : State), P.val k * F k))
  simp only [(hasSum_avg hP (a _)).tsum_eq] at lim
  --> lim : Tendsto (fun x => (∑ w ∈ words x, P.run w 0 0 * G w) / ↑x) atTop (𝓝 (∑' (k : State), P.val k * F k))
  have h1 := le_slope (V := V + e) (h.mono fun n h => by linarith [le_of_abs_le h]) lim fun _ => le_rfl
  --> h1 : ∑' (k : State), P.val k * F k ≤ V + e
  have h2 := le_slope (V := e - V) (h.mono fun n h => by linarith [neg_le_of_abs_le h]) lim.neg
    fun _ => (neg_div _ _).ge
  --> h2 : -∑' (k : State), P.val k * F k ≤ e - V
  rw [_root_.abs_le]; /-> ⊢ -e ≤ ∑' (t : State), P.val t * F t - V ∧ ∑' (t : State), P.val t * F t - V ≤ e -/ constructor <;> linarith

theorem Slope.sq_le (h : Slope P (G * G) V e) (hP : P.Ok) (h0 : ∀ t, 0 ≤ P.val t) (hG : Approx G F A) :
    Summable (fun t => P.val t * F t ^ 2) ∧ ∑' t, P.val t * F t ^ 2 ≤ V + e := by
  have pos : 0 ≤ fun t => P.val t * F t ^ 2 := fun t => mul_nonneg (h0 t) (sq_nonneg _)
  suffices ∀ S, ∑ t ∈ S, P.val t * F t ^ 2 ≤ V + e from
    ⟨summable_of_sum_le pos this, Real.tsum_le_of_sum_le pos this⟩
  obtain ⟨H, a, b⟩ := hG
  --> H : State → ℕ × ℕ → ℝ
  --> a : ∀ (n : ℕ), ∀ w ∈ words n, ∀ (t : State) (b : ℕ), Reads w t b → G w = H t (b, n - b)
  --> b : ∀ (t : State), Valid t → Tendsto (H t) atTop (𝓝 (F t)) ∧ ∀ (z : ℕ × ℕ), |H t z| ≤ A t
  have sum (n) := @hasSum_avg (G * G) P hP (fun t z => H t z ^ 2) n fun w hw t b r => by
    --> n : ℕ;  w : List ℕ;  hw : w ∈ words n;  t : State;  b : ℕ;  r : Reads w t b
    --> ⊢ (G * G) w = H t (b, n - b) ^ 2
    rw [← a n w hw t b r, sq]; /-> ⊢ (G * G) w = G w * G w -/ rfl
  --> sum : ∀ (n : ℕ), HasSum (fun t => P.val t * avg (fun z => H t z ^ 2) (span t.2) n) ((∑ w ∈ words n, P.run w 0 0 * (G * G) w) / ↑n)
  refine fun S => le_slope (h.mono fun n h => ?_) (tendsto_finsetSum S fun t _ => (avg_spec (A := A t ^ 2)
    (fun ht => ⟨(b t ht).1.pow 2, fun z => ?_⟩) _).1) fun n => sum_le_hasSum S (fun t _ => ?_) (sum n)
  --> S : Finset State;  n : ℕ
  --> h : |∑ w ∈ words (n + 1), P.run w 0 0 * (G * G) w - ∑ w ∈ words n, P.run w 0 0 * (G * G) w - V| ≤ e
  --> ⊢ ∑ w ∈ words (n + 1), P.run w 0 0 * (G * G) w - ∑ w ∈ words n, P.run w 0 0 * (G * G) w ≤ V + e
  · linarith [le_of_abs_le h]
  --> S : Finset State;  t : State;  x✝ : t ∈ S;  ht : Valid t;  z : ℕ × ℕ  ⊢ |H t z ^ 2| ≤ A t ^ 2
  · grw [abs_pow, (b t ht).2]
  --> S : Finset State;  n : ℕ;  t : State;  x✝ : t ∉ S
  --> ⊢ 0 ≤ P.val t * avg (fun x => H t x ^ 2) (span t.2) n
  · exact mul_nonneg (h0 t) (by unfold avg; /-> ⊢ 0 ≤ (∑ b ∈ range n, if span t.2 < n - b then (fun x => H t x ^ 2) (b, n - b) else 0) / ↑n -/ positivity)

end Auto
end

section -- Auto.Trans
/-! Transducers, their certificates, and their action on a matrix product. -/

namespace Auto

open Core Finset Filter Topology

/-- State `t` has the sectors `os t` and `ns t` of the old and the new column, and for the letters `a`, `b`
the successors `tgt t a b k`, `k < deg t a b`. State 0 is the start and 1 is the end. -/
structure Tr where
  nt : ℕ
  os : ℕ → ℕ
  ns : ℕ → ℕ
  deg : ℕ → ℕ → ℕ → ℕ
  tgt : ℕ → ℕ → ℕ → ℕ → ℕ

/-- A deterministic specification, to which only `a = 0` and `b = 0` matter. -/
structure Spec where
  ini : ℕ → ℕ
  nxt : ℕ → ℕ → ℕ → ℕ
  fin : ℕ → ℕ → ℕ

def Spec.Means (S : Spec) (κ : State → ℤ → State → ℕ) : Prop :=
  ∃ sc : ℕ → List ℕ → List ℕ → ℕ, (∀ σ, sc σ [] [] = σ) ∧
    (∀ σ a b l m, sc σ (push (decide (a ≠ 0)) l) (push (decide (b ≠ 0)) m) = sc (S.nxt σ a b) l m) ∧
    ∀ s t, Valid s → Valid t → ∀ a b : ℕ, S.fin (sc (S.ini s.1) (a :: s.2) (b :: t.2)) t.1 = κ s (b - a) t

/-- Node `c` says: on the remaining nonzero letters `od c` and `nd c` (in base 4), the sum of the states
`el c i`, `i < len c`, agrees with the specification's state `st c` and output `q c`. -/
structure Cert where
  nc : ℕ
  (st q od nd len : ℕ → ℕ)
  (el root : ℕ → ℕ → ℕ)
  succ : ℕ → ℕ → ℕ → ℕ

namespace Tr

variable (R : Tr) (P : Mps)

def Ok : Prop :=
  (1 < R.nt ∧ R.os 0 = 0 ∧ R.ns 0 = 0 ∧ R.os 1 = 24 ∧ R.ns 1 = 24) ∧
  (∀ t < R.nt, R.deg t 0 0 = 1 ∧ R.tgt t 0 0 0 = t) ∧
  ∀ t < R.nt, ∀ a < 4, ∀ b < 4, ∀ k < R.deg t a b, R.tgt t a b k < R.nt ∧
    R.os (R.tgt t a b k) = nx (R.os t) a ∧ R.ns (R.tgt t a b k) = nx (R.ns t) b ∧
    (a + b = 0 ∨ t ≠ 1 ∧ R.tgt t a b k ≠ 0)

def count : List ℕ → List ℕ → ℕ → ℕ
  | a :: w, b :: w', t => ∑ k ∈ range (R.deg t a b), count w w' (R.tgt t a b k)
  | _, _, t => if t = 1 then 1 else 0

def Computes (κ : State → ℤ → State → ℕ) : Prop :=
  ∀ n, ∀ w' ∈ words n, ∀ t b, Reads w' t b → ∀ w ∈ words n, ∀ s a, Reads w s a → R.count w w' 0 = κ s (b - a) t

def Checked (S : Spec) (C : Cert) (code : ℕ → ℕ) : Prop :=
  (∀ p < 22, ∀ q < 22, C.root p q < C.nc ∧ C.st (C.root p q) = S.ini p ∧ C.q (C.root p q) = q ∧
    C.od (C.root p q) = code p ∧ C.nd (C.root p q) = code q ∧ C.len (C.root p q) = 1 ∧ C.el (C.root p q) 0 = 0) ∧
  (∀ c < C.nc, ∀ i < C.len c, C.el c i < R.nt) ∧
  (∀ c < C.nc, C.od c + C.nd c ≠ 0 ∨ (∑ i ∈ range (C.len c), if C.el c i = 1 then 1 else 0) = S.fin (C.st c) (C.q c)) ∧
  ∀ c < C.nc, ∀ α < 2, ∀ β < 2, C.succ c α β < C.nc ∧
    C.st (C.succ c α β) = S.nxt (C.st c) (C.od c % 4 ^ α) (C.nd c % 4 ^ β) ∧ C.q (C.succ c α β) = C.q c ∧
    C.od (C.succ c α β) = C.od c / 4 ^ α ∧ C.nd (C.succ c α β) = C.nd c / 4 ^ β ∧
    ∀ t < R.nt, (∑ i ∈ range (C.len (C.succ c α β)), if C.el (C.succ c α β) i = t then 1 else 0) =
      ∑ i ∈ range (C.len c), ∑ k ∈ range (R.deg (C.el c i) (C.od c % 4 ^ α) (C.nd c % 4 ^ β)),
        if R.tgt (C.el c i) (C.od c % 4 ^ α) (C.nd c % 4 ^ β) k = t then 1 else 0

/-- The matrix of the new letter `b` in the transduced automaton. -/
def act (b : ℕ) (f : ℕ → ℕ → ℝ) (t u : ℕ) : ℝ :=
  ∑ a ∈ range 4, ∑ k ∈ range (R.deg t a b), ∑ v ∈ range (P.dim (nx (R.os t) a)),
    P.M (R.os t) a u v * f (R.tgt t a b k) v

def run : List ℕ → ℕ → ℕ → ℝ
  | [] => fun t _ => if t = 1 then 1 else 0
  | b :: w => R.act P b (run w)

variable {R P} {κ : State → ℤ → State → ℕ}

theorem Checked.computes {S : Spec} {C : Cert} {code : ℕ → ℕ} (h : R.Checked S C code) (ok : R.Ok)
    (hcode : ∀ p < 22, code p = Nat.ofDigits 4 (dk p)) (hS : S.Means κ) : R.Computes κ := by
  obtain ⟨root, lt, fin, step⟩ := h
  --> root : ∀ p < 22, ∀ q < 22, C.root p q < C.nc ∧ C.st (C.root p q) = S.ini p ∧ C.q (C.root p q) = q ∧ C.od (C.root p q) = code p ∧ C.nd (C.root p q) = code q ∧ C.len (C.root p q) = 1 ∧ C.el (C.root p q) 0 = 0
  --> lt : ∀ c < C.nc, ∀ i < C.len c, C.el c i < R.nt
  --> fin : ∀ c < C.nc, C.od c + C.nd c ≠ 0 ∨ (∑ i ∈ range (C.len c), if C.el c i = 1 then 1 else 0) = S.fin (C.st c) (C.q c)
  obtain ⟨sc, nil, push, spec⟩ := hS
  --> sc : ℕ → List ℕ → List ℕ → ℕ;  nil : ∀ (σ : ℕ), sc σ [] [] = σ
  --> push : ∀ (σ a b : ℕ) (l m : List ℕ), sc σ (Core.push (decide (a ≠ 0)) l) (Core.push (decide (b ≠ 0)) m) = sc (S.nxt σ a b) l m
  --> spec : ∀ (s t : State), Valid s → Valid t → ∀ (a b : ℕ), S.fin (sc (S.ini s.1) (a :: s.2) (b :: t.2)) t.1 = κ s (↑b - ↑a) t
  have digit {a w z} (ha : a < 4) (h : z = Nat.ofDigits 4 (dirs (a :: w))) :
      ∃ α < 2, z % 4 ^ α = a ∧ z / 4 ^ α = Nat.ofDigits 4 (dirs w) := by
    by_cases h0 : a = 0
    --> h0 : a = 0
    · exact ⟨0, by simp [h, h0, dirs, Nat.mod_one]⟩
    --> h0 : ¬a = 0
    · rw [dirs, if_neg h0, Nat.ofDigits_cons] at h; /-> h : z = a + 4 * Nat.ofDigits 4 (dirs w) -/ exact ⟨1, by omega⟩
  have key (n) : ∀ w ∈ words n, ∀ w' ∈ words n, ∀ c < C.nc, C.od c = Nat.ofDigits 4 (dirs w) →
      C.nd c = Nat.ofDigits 4 (dirs w') →
      ∑ i ∈ range (C.len c), R.count w w' (C.el c i) = S.fin (sc (C.st c) (lens w) (lens w')) (C.q c) := by
    induction n with
    | zero =>
      --> ⊢ ∀ w ∈ words 0, ∀ w' ∈ words 0, …
      simp only [words_zero, mem_singleton, forall_eq, lens, nil]
      --> ⊢ ∀ c < C.nc, C.od c = Nat.ofDigits 4 (dirs []) → C.nd c = Nat.ofDigits 4 (dirs []) → ∑ i ∈ range (C.len c), R.count [] [] (C.el c i) = S.fin (C.st c) (C.q c)
      exact fun c hc h1 h2 => (fin c hc).resolve_left (by simp [h1, h2, dirs])
    | succ n ih =>
      --> ih : ∀ w ∈ words n, ∀ w' ∈ words n, ∀ c < C.nc, C.od c = Nat.ofDigits 4 (dirs w) → C.nd c = Nat.ofDigits 4 (dirs w') → ∑ i ∈ range (C.len c), R.count w w' (C.el c i) = S.fin (sc (C.st c) (lens w) (lens w')) (C.q c)
      --> ⊢ ∀ w ∈ words (n + 1), ∀ w' ∈ words (n + 1), …
      intro w hw w' hw' c hc h1 h2
      --> w : List ℕ;  hw : w ∈ words (n + 1);  w' : List ℕ;  hw' : w' ∈ words (n + 1);  c : ℕ;  hc : c < C.nc
      --> h1 : C.od c = Nat.ofDigits 4 (dirs w);  h2 : C.nd c = Nat.ofDigits 4 (dirs w')
      obtain ⟨a, ha, w, mw, rfl⟩ := mem_words.1 hw
      --> a : ℕ;  ha : a < 4;  mw : w ∈ words n;  hw : a :: w ∈ words (n + 1)
      --> h1 : C.od c = Nat.ofDigits 4 (dirs (a :: w))
      --> ⊢ ∑ i ∈ range (C.len c), R.count (a :: w) w' (C.el c i) = S.fin (sc (C.st c) (lens (a :: w)) (lens w')) (C.q c)
      obtain ⟨b, hb, w', mw', rfl⟩ := mem_words.1 hw'
      --> b : ℕ;  hb : b < 4;  mw' : w' ∈ words n;  hw' : b :: w' ∈ words (n + 1)
      --> h2 : C.nd c = Nat.ofDigits 4 (dirs (b :: w'))
      --> ⊢ ∑ i ∈ range (C.len c), R.count (a :: w) (b :: w') (C.el c i) = S.fin (sc (C.st c) (lens (a :: w)) (lens (b :: w'))) (C.q c)
      obtain ⟨α, hα, a1, a2⟩ := digit ha h1
      --> α : ℕ;  hα : α < 2;  a1 : C.od c % 4 ^ α = a;  a2 : C.od c / 4 ^ α = Nat.ofDigits 4 (dirs w)
      obtain ⟨β, hβ, b1, b2⟩ := digit hb h2
      --> β : ℕ;  hβ : β < 2;  b1 : C.nd c % 4 ^ β = b;  b2 : C.nd c / 4 ^ β = Nat.ofDigits 4 (dirs w')
      have := step c hc α hα β hβ
      rw [a1, a2, b1, b2] at this
      --> this : C.succ c α β < C.nc ∧ C.st (C.succ c α β) = S.nxt (C.st c) a b ∧ C.q (C.succ c α β) = C.q c ∧ C.od (C.succ c α β) = Nat.ofDigits 4 (dirs w) ∧ C.nd (C.succ c α β) = Nat.ofDigits 4 (dirs w') ∧ ∀ t < R.nt, (∑ i ∈ range (C.len (C.succ c α β)), if C.el (C.succ c α β) i = t then 1 else 0) = ∑ i ∈ range (C.len c), ∑ k ∈ range (R.deg (C.el c i) a b), if R.tgt (C.el c i) a b k = t then 1 else 0
      obtain ⟨e1, e2, e3, e4, e5, e6⟩ := this
      --> e1 : C.succ c α β < C.nc;  e2 : C.st (C.succ c α β) = S.nxt (C.st c) a b
      --> e3 : C.q (C.succ c α β) = C.q c;  e4 : C.od (C.succ c α β) = Nat.ofDigits 4 (dirs w)
      --> e5 : C.nd (C.succ c α β) = Nat.ofDigits 4 (dirs w')
      --> e6 : ∀ t < R.nt, (∑ i ∈ range (C.len (C.succ c α β)), if C.el (C.succ c α β) i = t then 1 else 0) = ∑ i ∈ range (C.len c), ∑ k ∈ range (R.deg (C.el c i) a b), if R.tgt (C.el c i) a b k = t then 1 else 0
      rw [lens, lens, push, ← e2, ← e3, ← ih w mw w' mw' _ e1 e4 e5]
      --> ⊢ … = ∑ i ∈ range (C.len (C.succ c α β)), R.count w w' (C.el (C.succ c α β) i)
      have := sum_congr (M := ℕ) rfl fun t ht => congrArg (· * R.count w w' t) (e6 t (mem_range.1 ht)).symm
      --> this : ∑ t ∈ range R.nt, (∑ i ∈ range (C.len c), …) * R.count w w' t = ∑ t ∈ range R.nt, (∑ i ∈ range (C.len (C.succ c α β)), if C.el (C.succ c α β) i = t then 1 else 0) * R.count w w' t
      simp only [sum_mul, boole_mul, sum_comm (s := range R.nt), sum_ite_eq, mem_range] at this
      --> this : (∑ x ∈ range (C.len c), ∑ x_1 ∈ range (R.deg (C.el c x) a b), if R.tgt (C.el c x) a b x_1 < R.nt then R.count w w' (R.tgt (C.el c x) a b x_1) else 0) = ∑ x ∈ range (C.len (C.succ c α β)), if C.el (C.succ c α β) x < R.nt then R.count w w' (C.el (C.succ c α β) x) else 0
      refine .trans (sum_congr rfl fun i hi => sum_congr rfl fun k hk => (if_pos ?_).symm)
        (this.trans (sum_congr rfl fun i hi => if_pos (lt _ e1 i (mem_range.1 hi))))
      --> i : ℕ;  hi : i ∈ range (C.len c);  k : ℕ;  hk : k ∈ range (R.deg (C.el c i) a b)
      --> ⊢ R.tgt (C.el c i) a b k < R.nt
      exact (ok.2.2 _ (lt c hc i (mem_range.1 hi)) a ha b hb k (mem_range.1 hk)).1
  intro n w' hw' t b r' w hw s a r
  --> n : ℕ;  w' : List ℕ;  hw' : w' ∈ words n;  t : State;  b : ℕ;  r' : Reads w' t b;  w : List ℕ
  --> hw : w ∈ words n;  s : State;  a : ℕ;  r : Reads w s a  ⊢ R.count w w' 0 = κ s (↑b - ↑a) t
  obtain ⟨e1, e2, e3, e4, e5, e6, e7⟩ := root _ r.1.lt _ r'.1.lt
  --> e1 : C.root s.1 t.1 < C.nc;  e2 : C.st (C.root s.1 t.1) = S.ini s.1;  e3 : C.q (C.root s.1 t.1) = t.1
  --> e4 : C.od (C.root s.1 t.1) = code s.1;  e5 : C.nd (C.root s.1 t.1) = code t.1
  --> e6 : C.len (C.root s.1 t.1) = 1;  e7 : C.el (C.root s.1 t.1) 0 = 0
  have := key n w hw w' hw' _ e1 (by rw [e4, hcode _ r.1.lt, r.2.1]) (by rw [e5, hcode _ r'.1.lt, r'.2.1])
  --> this : ∑ i ∈ range (C.len (C.root s.1 t.1)), R.count w w' (C.el (C.root s.1 t.1) i) = S.fin (sc (C.st (C.root s.1 t.1)) (lens w) (lens w')) (C.q (C.root s.1 t.1))
  rwa [e2, e3, e6, sum_range_one, e7, r.2.2, r'.2.2, spec s t r.1 r'.1] at this

theorem Ok.run_eq (ok : R.Ok) {n t u : ℕ} {w' : List ℕ} (hw : w' ∈ words n) (ht : t < R.nt) :
    R.run P w' t u = ∑ w ∈ words n, P.run w (R.os t) u * R.count w w' t := by
  induction n generalizing w' t u with
  --> hw : w' ∈ words 0  ⊢ R.run P w' t u = ∑ w ∈ words 0, P.run w (R.os t) u * ↑(R.count w w' t)
  | zero => simp +contextual [mem_singleton.1 hw, run, Mps.run, count, ok.1]
  | succ n ih =>
    --> ih : ∀ {t u : ℕ} {w' : List ℕ}, w' ∈ words n → t < R.nt → R.run P w' t u = ∑ w ∈ words n, P.run w (R.os t) u * ↑(R.count w w' t)
    --> hw : w' ∈ words (n + 1)
    --> ⊢ R.run P w' t u = ∑ w ∈ words (n + 1), P.run w (R.os t) u * ↑(R.count w w' t)
    obtain ⟨b, hb, w', mw, rfl⟩ := mem_words.1 hw
    --> b : ℕ;  hb : b < 4;  mw : w' ∈ words n;  hw : b :: w' ∈ words (n + 1)
    --> ⊢ R.run P (b :: w') t u = ∑ w ∈ words (n + 1), P.run w (R.os t) u * ↑(R.count w (b :: w') t)
    rw [sum_words, run, act]
    --> ⊢ ∑ a ∈ range 4, ∑ k ∈ range (R.deg t a b), ∑ v ∈ range (P.dim (nx (R.os t) a)), P.M (R.os t) a u v * R.run P w' (R.tgt t a b k) v = ∑ a ∈ range 4, ∑ w ∈ words n, P.run (a :: w) (R.os t) u * ↑(R.count (a :: w) (b :: w') t)
    refine sum_congr rfl fun a ha => ?_
    --> a : ℕ;  ha : a ∈ range 4
    --> ⊢ ∑ k ∈ range (R.deg t a b), ∑ v ∈ range (P.dim (nx (R.os t) a)), P.M (R.os t) a u v * R.run P w' (R.tgt t a b k) v = ∑ w ∈ words n, P.run (a :: w) (R.os t) u * ↑(R.count (a :: w) (b :: w') t)
    simp only [count, Nat.cast_sum, mul_sum]
    --> ⊢ … = ∑ x ∈ words n, ∑ i ∈ range (R.deg t a b), P.run (a :: x) (R.os t) u * ↑(R.count x w' (R.tgt t a b i))
    simp only [Mps.run, Mps.act, sum_mul, sum_comm (s := words n), mul_assoc]
    --> ⊢ … = ∑ x ∈ range (R.deg t a b), ∑ y ∈ range (P.dim (nx (R.os t) a)), ∑ x_1 ∈ words n, P.M (R.os t) a u y * (P.run x_1 (nx (R.os t) a) y * ↑(R.count x_1 w' (R.tgt t a b x)))
    refine sum_congr rfl fun k hk => sum_congr rfl fun v _ => ?_
    --> k : ℕ;  hk : k ∈ range (R.deg t a b);  v : ℕ;  x✝ : v ∈ range (P.dim (nx (R.os t) a))
    --> ⊢ … = ∑ x ∈ words n, P.M (R.os t) a u v * (P.run x (nx (R.os t) a) v * ↑(R.count x w' (R.tgt t a b k)))
    obtain ⟨h1, h2, -⟩ := ok.2.2 t ht a (mem_range.1 ha) b hb k (mem_range.1 hk)
    --> h1 : R.tgt t a b k < R.nt;  h2 : R.os (R.tgt t a b k) = nx (R.os t) a
    rw [ih mw h1, h2, mul_sum]

/-- The operator with kernel `κ` maps `φ` to `F`. -/
def Maps (κ : State → ℤ → State → ℕ) (φ F : State → ℝ) : Prop :=
  ∀ t, Valid t → HasSum (fun z : State × ℤ => φ z.1 * κ z.1 z.2 t) (F t)

theorem Computes.approx (h : R.Computes κ) (ok : R.Ok) (hP : P.Ok) {F A : State → ℝ}
    (hF : Maps κ P.val F) (hA : Maps κ (|P.val ·|) A) : Approx (R.run P · 0 0) F A := by
  let f (t) (y : ℕ × ℕ) (z : State × ℤ) : ℝ :=
    P.val z.1 * if z.2 ≤ y.1 ∧ span z.1.2 < y.2 + z.2 then (κ z.1 z.2 t : ℝ) else 0
  have le (t y z) : ‖f t y z‖ ≤ |P.val z.1| * κ z.1 z.2 t := by
    dsimp only [f]; split_ifs <;> simp; /-> h✝ : ¬(z.2 ≤ ↑y.1 ∧ ↑(span z.1.2) < ↑y.2 + z.2)  ⊢ 0 ≤ |P.val z.1| * ↑(κ z.1 z.2 t) -/ positivity
  refine ⟨fun t y => ∑' z, f t y z, fun n w hw t b r => ?_, fun t ht =>
    ⟨?_, fun y => tsum_of_norm_bounded (hA t ht) (le t y)⟩⟩
  --> n : ℕ;  w : List ℕ;  hw : w ∈ words n;  t : State;  b : ℕ;  r : Reads w t b
  --> ⊢ (fun x => R.run P x 0 0) w = (fun t y => ∑' (z : State × ℤ), f t y z) t (b, n - b)
  · have hb := span_lens hw
    --> hb : span (lens w) ≤ n
    rw [r.2.2, span_cons] at hb
    --> hb : b + 1 + span t.2 ≤ n
    dsimp only
    --> ⊢ R.run P w 0 0 = ∑' (z : State × ℤ), f t (b, n - b) z
    rw [ok.run_eq hw ok.1.1.pos, ok.1.2.1, ← (hP.hasSum _ fun w1 h1 s a r1 =>
      congrArg Nat.cast (h n w hw t b r w1 h1 s a r1)).tsum_eq]
    --> ⊢ (∑' (b_1 : State × ℕ), P.val b_1.1 * if span b_1.1.2 < n - b_1.2 then ↑(κ b_1.1 (↑b - ↑b_1.2) t) else 0) = …
    refine .trans (tsum_congr fun z => ?_) (Function.Injective.tsum_eq
      (g := fun z : State × ℕ => (z.1, (b - z.2 : ℤ))) (fun _ _ h => by simpa [Prod.ext_iff] using h) fun z hz => ?_)
    --> z : State × ℕ
    --> ⊢ (P.val z.1 * if span z.1.2 < n - z.2 then ↑(κ z.1 (↑b - ↑z.2) t) else 0) = f t (b, n - b) (z.1, ↑b - ↑z.2)
    · exact congrArg _ (if_congr (by dsimp only; omega) rfl rfl)
    --> z : State × ℤ;  hz : z ∈ Function.support (f t (b, n - b))  ⊢ z ∈ Set.range fun z => (z.1, ↑b - ↑z.2)
    · have : z.2 ≤ b := (ite_ne_right_iff.1 (right_ne_zero_of_mul hz)).1.1
      exact ⟨(z.1, (b - z.2).toNat), Prod.ext rfl (by dsimp only; /-> ⊢ ↑b - ↑(↑b - z.2).toNat = z.2 -/ omega)⟩
  --> t : State;  ht : Valid t  ⊢ Tendsto ((fun t y => ∑' (z : State × ℤ), f t y z) t) atTop (𝓝 (F t))
  · rw [← (hF t ht).tsum_eq]
    --> ⊢ Tendsto … atTop (𝓝 (∑' (b : State × ℤ), P.val b.1 * ↑(κ b.1 b.2 t)))
    refine tendsto_tsum_of_dominated_convergence (hA t ht).summable
      (fun z => tendsto_nhds_of_eventually_eq ?_) (.of_forall (le t))
    --> z : State × ℤ  ⊢ ∀ᶠ (x' : ℕ × ℕ) in atTop, f t x' z = P.val z.1 * ↑(κ z.1 z.2 t)
    filter_upwards [eventually_ge_atTop (z.2.toNat, (span z.1.2 + 1 - z.2).toNat)] with y ⟨h1, h2⟩
    --> y : ℕ × ℕ;  h1 : (z.2.toNat, (↑(span z.1.2) + 1 - z.2).toNat).1 ≤ y.1
    --> h2 : (z.2.toNat, (↑(span z.1.2) + 1 - z.2).toNat).2 ≤ y.2  ⊢ f t y z = P.val z.1 * ↑(κ z.1 z.2 t)
    dsimp only at h1 h2
    --> h1 : z.2.toNat ≤ y.1;  h2 : (↑(span z.1.2) + 1 - z.2).toNat ≤ y.2
    exact congrArg _ (if_pos (by omega))

end Tr

def stepKer (s : State) (d : ℤ) (t : State) : ℕ := if Step s d t then 1 else 0

def sameKer (j : ℕ → ℕ → ℕ) (s : State) (d : ℤ) (t : State) : ℕ := if s.2 = t.2 ∧ d = 0 then j s.1 t.1 else 0

theorem means_step {S : Spec} (ini : ∀ p < 22, S.ini p = init p)
    (nxt : ∀ σ a b, S.nxt σ a b = if a = 0 then (if b = 0 then σ else nextR σ) else if b = 0 then nextL σ else nextB σ)
    (fin : ∀ σ q, S.fin σ q = if out σ = q then 1 else 0) : S.Means stepKer := by
  refine ⟨scan, scan_nil, fun σ a b l m => ?_, fun s t hs ht a b => ?_⟩
  --> σ a b : ℕ;  l m : List ℕ
  --> ⊢ scan σ (push (decide (a ≠ 0)) l) (push (decide (b ≠ 0)) m) = scan (S.nxt σ a b) l m
  · rw [scan_push, nxt]; /-> ⊢ scan (next σ (decide (a ≠ 0)) (decide (b ≠ 0))) l m = scan (if a = 0 then if b = 0 then σ else nextR σ else if b = 0 then nextL σ else nextB σ) l m -/ split_ifs <;> simp [next, *]
  --> s t : State;  hs : Valid s;  ht : Valid t;  a b : ℕ
  --> ⊢ S.fin (scan (S.ini s.1) (a :: s.2) (b :: t.2)) t.1 = stepKer s (↑b - ↑a) t
  · simp [fin, ini _ hs.lt, stepKer, Step, step_sub, ht.lt]

theorem means_same {S : Spec} {j : ℕ → ℕ → ℕ}
    (nxt : ∀ σ a b, S.nxt σ a b = if a = 0 then (if b = 0 then σ else 22) else if b = 0 then 22 else σ)
    (fin : ∀ q < 22, S.fin 22 q = 0 ∧ ∀ p < 22, S.fin (S.ini p) q = j p q) : S.Means (sameKer j) := by
  refine ⟨fun σ l m => if l = m then σ else 22, by simp, fun σ a b l m => ?_, fun s t hs ht a b => ?_⟩
  --> σ a b : ℕ;  l m : List ℕ
  --> ⊢ (fun σ l m => if l = m then σ else 22) σ (push (decide (a ≠ 0)) l) (push (decide (b ≠ 0)) m) = (fun σ l m => if l = m then σ else 22) (S.nxt σ a b) l m
  · have inj (a b) : push a l = push b m ↔ (a, l) = (b, m) := @Equiv.apply_eq_iff_eq _ _ pushEquiv (a, l) (b, m)
    simp only [inj, nxt]
    --> ⊢ (if (decide (a ≠ 0), l) = (decide (b ≠ 0), m) then σ else 22) = if l = m then if a = 0 then if b = 0 then σ else 22 else if b = 0 then 22 else σ else 22
    by_cases ha : a = 0 <;> by_cases hb : b = 0 <;> simp [ha, hb]
  --> s t : State;  hs : Valid s;  ht : Valid t;  a b : ℕ
  --> ⊢ S.fin ((fun σ l m => if l = m then σ else 22) (S.ini s.1) (a :: s.2) (b :: t.2)) t.1 = sameKer j s (↑b - ↑a) t
  · obtain ⟨h1, h2⟩ := fin _ ht.lt
    --> h1 : S.fin 22 t.1 = 0;  h2 : ∀ p < 22, S.fin (S.ini p) t.1 = j p t.1
    simp [sameKer, apply_ite (S.fin · t.1), h1, h2 _ hs.lt, sub_eq_zero, and_comm, eq_comm]

theorem maps_same {j : ℕ → ℕ → ℕ} {φ F : State → ℝ} (h0 : ∀ s, ¬ Valid s → φ s = 0)
    (h : ∀ t, Valid t → F t = ∑ p ∈ range 22, φ (p, t.2) * j p t.1) : Tr.Maps (sameKer j) φ F := by
  intro t ht
  --> t : State;  ht : Valid t  ⊢ HasSum (fun z => φ z.1 * ↑(sameKer j z.1 z.2 t)) (F t)
  rw [h t ht, ← Function.Injective.hasSum_iff (g := fun p => ((p, t.2), 0)) (fun _ _ h => by simpa using h)]
  --> ⊢ HasSum (… ∘ fun p => ((p, t.2), 0)) (∑ p ∈ range 22, φ (p, t.2) * ↑(j p t.1))
  · simp only [Function.comp_def, sameKer, and_self, if_true]
    --> ⊢ HasSum (fun x => φ (x, t.2) * ↑(j x t.1)) (∑ x ∈ range 22, φ (x, t.2) * ↑(j x t.1))
    exact hasSum_sum_of_ne_finset_zero fun p hp => by rw [h0 _ fun h => hp (mem_range.2 h.lt), zero_mul]
  --> ⊢ ∀ x ∉ Set.range fun p => ((p, t.2), 0), φ x.1 * ↑(sameKer j x.1 x.2 t) = 0
  · intro z hz
    --> z : (ℕ × List ℕ) × ℤ;  hz : z ∉ Set.range fun p => ((p, t.2), 0)
    --> ⊢ φ z.1 * ↑(sameKer j z.1 z.2 t) = 0
    rw [sameKer, if_neg fun h => hz ⟨z.1.1, by rw [← h.1, ← h.2]⟩]; /-> ⊢ φ z.1 * ↑0 = 0 -/ simp

theorem maps_step {φ F : State → ℝ} (h : ∀ t, HasSum (fun s => N s t * φ s) (F t)) : Tr.Maps stepKer φ F := by
  intro t _
  --> t : State;  a✝ : Valid t  ⊢ HasSum (fun z => φ z.1 * ↑(stepKer z.1 z.2 t)) (F t)
  have fib (s) (c : ℝ) : HasSum (fun d => c * stepKer s d t) (N s t * c) := by
    simpa [stepKer, mul_comm] using (hasSum_N s t).mul_left c
  have sum : Summable fun z : State × ℤ => φ z.1 * stepKer z.1 z.2 t := by
    refine .of_abs ((summable_prod_of_nonneg fun _ => abs_nonneg _).2 ⟨fun s => (fib s (φ s)).summable.abs, ?_⟩)
    --> ⊢ Summable fun x => ∑' (y : ℤ), |φ (x, y).1 * ↑(stepKer (x, y).1 (x, y).2 t)|
    simpa only [abs_mul, Nat.abs_cast, (fib _ _).tsum_eq] using (h t).summable.abs
  exact sum.hasSum_iff.2 ((sum.hasSum.prod_fiberwise fun s => fib s (φ s)).unique (h t))

end Auto
end

section -- Auto.Stein
/-! An approximate solution of the Stein equations gives the inner product of two transduced automata.
The errors are controlled entrywise, by a supersolution `h` for the absolute values of the matrices. -/

namespace Auto

open Core Finset Filter Topology

noncomputable section

structure Aut where
  R : Tr
  P : Mps
  h : ℕ → ℕ → ℝ

namespace Aut

variable (A A' : Aut) (ω : ℕ → ℕ → ℝ) (X : ℕ → ℕ → ℕ → ℕ → ℝ) (Y : ℕ → ℕ → ℕ → ℕ → ℕ → ℝ)

structure Ok : Prop where
  tr : A.R.Ok
  mps : A.P.Ok
  pos : ∀ t u, 0 < A.h t u

abbrev dim (t : ℕ) : ℕ := A.P.dim (A.R.os t)

abbrev act := A.R.act A.P

abbrev G (w : List ℕ) : ℝ := A.R.run A.P w 0 0

def H (b t u : ℕ) : ℝ := A.R.act ⟨A.P.dim, fun s a u v => |A.P.M s a u v|⟩ b A.h t u

def F (t u t' u' : ℕ) : ℝ := ∑ b ∈ range 4, ω (A.R.ns t) b * A.act b (Y b t' u') t u

def E (t u t' u' : ℕ) : ℝ := ∑ b ∈ range 4, |ω (A.R.ns t) b| * (A.H b t u * (A'.H b t' u' + A'.h t' u' / 1000))

def Solves : Prop :=
  (X 0 0 0 0 = 0 ∧ X 1 0 1 0 = 1) ∧
  (∀ t < A.R.nt, ∀ t' < A'.R.nt, ∀ b < 4, A.R.ns t ≠ nx (A'.R.ns t') b ∨ ∀ u < A.dim t, ∀ u' < A'.dim t',
    |A'.act b (X t u) t' u' - Y b t' u' t u| ≤ A.h t u * A'.h t' u' / 1000) ∧
  ∀ t < A.R.nt, ∀ t' < A'.R.nt, A.R.ns t ≠ A'.R.ns t' ∨ (t = t' ∧ t < 2) ∨ ∀ u < A.dim t, ∀ u' < A'.dim t',
    |F A ω Y t u t' u' - X t u t' u'| + E A A' ω t u t' u' ≤ 0.999 * A.h t u * A'.h t' u'

def gram (n t u t' u' : ℕ) : ℝ :=
  ∑ w ∈ words n, (Mps.unit ω).run w (A.R.ns t) 0 * (A.R.run A.P w t u * A'.R.run A'.P w t' u')

def kron (t : ℕ) : ℝ := if t = 0 then 1 else 0

def gram' (n t u t' u' : ℕ) : ℝ := gram A A' ω n t u t' u' - kron t' * (kron t * gram A A' ω n 0 0 0 0)

def Close (c : ℝ) (n : ℕ) : Prop :=
  ∀ t < A.R.nt, ∀ u < A.dim t, ∀ t' < A'.R.nt, ∀ u' < A'.dim t', A'.R.ns t' = A.R.ns t →
    |gram' A A' ω n t u t' u' - X t u t' u'| ≤ A'.h t' u' * (c * A.h t u)

variable {A A' ω X Y} {b n t u t' u' : ℕ} {f g : ℕ → ℕ → ℝ} {c : ℝ}

theorem Ok.abs_act (ok : A.Ok) (hb : b < 4) (ht : t < A.R.nt)
    (h : ∀ s < A.R.nt, ∀ v < A.dim s, A.R.ns s = nx (A.R.ns t) b → |f s v - g s v| ≤ A.h s v * c) :
    |A.act b f t u - A.act b g t u| ≤ A.H b t u * c := by
  simp only [Tr.act, H, ← sum_sub_distrib, sum_mul, ← Real.norm_eq_abs, ← mul_sub, mul_assoc]
  --> ⊢ ‖∑ x ∈ range 4, ∑ x_1 ∈ range (A.R.deg t x b), ∑ x_2 ∈ range (A.P.dim (nx (A.R.os t) x)), A.P.M (A.R.os t) x u x_2 * (f (A.R.tgt t x b x_1) x_2 - g (A.R.tgt t x b x_1) x_2)‖ ≤ ∑ x ∈ range 4, ∑ x_1 ∈ range (A.R.deg t x b), ∑ x_2 ∈ range (A.P.dim (nx (A.R.os t) x)), ‖A.P.M (A.R.os t) x u x_2‖ * (A.h (A.R.tgt t x b x_1) x_2 * c)
  refine norm_sum_le_of_le _ fun a ha => norm_sum_le_of_le _ fun k hk => norm_sum_le_of_le _ fun v hv => ?_
  --> a : ℕ;  ha : a ∈ range 4;  k : ℕ;  hk : k ∈ range (A.R.deg t a b);  v : ℕ
  --> hv : v ∈ range (A.P.dim (nx (A.R.os t) a))
  --> ⊢ ‖A.P.M (A.R.os t) a u v * (f (A.R.tgt t a b k) v - g (A.R.tgt t a b k) v)‖ ≤ ‖A.P.M (A.R.os t) a u v‖ * (A.h (A.R.tgt t a b k) v * c)
  obtain ⟨h1, h2, h3, -⟩ := ok.tr.2.2 t ht a (mem_range.1 ha) b hb k (mem_range.1 hk)
  --> h1 : A.R.tgt t a b k < A.R.nt;  h2 : A.R.os (A.R.tgt t a b k) = nx (A.R.os t) a
  --> h3 : A.R.ns (A.R.tgt t a b k) = nx (A.R.ns t) b
  exact norm_mul_le_of_le le_rfl (h _ h1 v (by rwa [dim, h2, ← mem_range]) h3)

theorem act_sum (S : Finset (List ℕ)) (c : List ℕ → ℝ) (f : List ℕ → ℕ → ℕ → ℝ) :
    A.act b (fun s v => ∑ w ∈ S, c w * f w s v) t u = ∑ w ∈ S, c w * A.act b (f w) t u := by
  simp only [Tr.act, mul_sum, sum_comm (s := S), mul_left_comm (c _)]

theorem Ok.gram_succ (ok : A.Ok) (ht : t < A.R.nt) : gram A A' ω (n + 1) t u t' u' =
    ∑ b ∈ range 4, ω (A.R.ns t) b * A.act b (fun s v => A'.act b (gram A A' ω n s v) t' u') t u := by
  unfold gram
  --> ⊢ ∑ w ∈ words (n + 1), (Mps.unit ω).run w (A.R.ns t) 0 * (A.R.run A.P w t u * A'.R.run A'.P w t' u') = ∑ b ∈ range 4, ω (A.R.ns t) b * A.act b (fun s v => A'.act b (fun t' u' => ∑ w ∈ words n, (Mps.unit ω).run w (A.R.ns s) 0 * (A.R.run A.P w s v * A'.R.run A'.P w t' u')) t' u') t u
  rw [sum_words]
  --> ⊢ ∑ a ∈ range 4, ∑ w ∈ words n, (Mps.unit ω).run (a :: w) (A.R.ns t) 0 * (A.R.run A.P (a :: w) t u * A'.R.run A'.P (a :: w) t' u') = …
  refine sum_congr rfl fun b hb => ?_
  --> b : ℕ;  hb : b ∈ range 4
  --> ⊢ ∑ w ∈ words n, (Mps.unit ω).run (b :: w) (A.R.ns t) 0 * (A.R.run A.P (b :: w) t u * A'.R.run A'.P (b :: w) t' u') = …
  have := ok.abs_act (u := u) (c := 0) (mem_range.1 hb) ht
    (f := fun s v => ∑ w ∈ words n, (Mps.unit ω).run w (A.R.ns s) 0 * A.R.run A.P w s v * A'.act b (A'.R.run A'.P w) t' u')
    (g := fun s v => ∑ w ∈ words n, (Mps.unit ω).run w (nx (A.R.ns t) b) 0 * A'.act b (A'.R.run A'.P w) t' u' * A.R.run A.P w s v)
    fun s _ v _ e => by simp only [e, mul_right_comm _ (A.R.run _ _ _ _), sub_self, abs_zero, mul_zero, le_rfl]
  --> this : |A.act b (fun s v => ∑ w ∈ words n, (Mps.unit ω).run w (A.R.ns s) 0 * A.R.run A.P w s v * A'.act b (A'.R.run A'.P w) t' u') t u - A.act b (fun s v => ∑ w ∈ words n, (Mps.unit ω).run w (nx (A.R.ns t) b) 0 * A'.act b (A'.R.run A'.P w) t' u' * A.R.run A.P w s v) t u| ≤ A.H b t u * 0
  rw [mul_zero, abs_nonpos_iff, sub_eq_zero, act_sum] at this
  --> this : … = ∑ w ∈ words n, … * A.act b (A.R.run A.P w) t u
  simp only [← mul_assoc, act_sum, this, mul_sum, Mps.run, Mps.act_unit, Tr.run]
  --> ⊢ ∑ w ∈ words n, ω (A.R.ns t) b * (Mps.unit ω).run w (nx (A.R.ns t) b) 0 * A.R.act A.P b (A.R.run A.P w) t u * A'.R.act A'.P b (A'.R.run A'.P w) t' u' = ∑ x ∈ words n, ω (A.R.ns t) b * (Mps.unit ω).run x (nx (A.R.ns t) b) 0 * A'.act b (A'.R.run A'.P x) t' u' * A.act b (A.R.run A.P x) t u
  exact sum_congr rfl fun w _ => by ring

theorem Ok.act_sub (ok : A.Ok) (ht : t < A.R.nt) (hu : u < A.dim t) (b : ℕ) (f : ℕ → ℕ → ℝ) (c : ℝ) (hb : b < 4) :
    A.act b (fun s v => f s v - kron s * c) t u = A.act b f t u - c * (kron t * kron b) := by
  simp only [Tr.act, mul_sub, sum_sub_distrib]
  have ne (a) (ha : a ∈ range 4) (h : a + b ≠ 0) : ∑ k ∈ range (A.R.deg t a b),
      ∑ v ∈ range (A.P.dim (nx (A.R.os t) a)), A.P.M (A.R.os t) a u v * (kron (A.R.tgt t a b k) * c) = 0 :=
    sum_eq_zero fun k hk => by
      --> a : ℕ;  ha : a ∈ range 4;  h : a + b ≠ 0;  k : ℕ;  hk : k ∈ range (A.R.deg t a b)
      --> ⊢ ∑ v ∈ range (A.P.dim (nx (A.R.os t) a)), A.P.M (A.R.os t) a u v * (kron (A.R.tgt t a b k) * c) = 0
      simp [kron, ((ok.tr.2.2 t ht a (mem_range.1 ha) b hb k (mem_range.1 hk)).2.2.2.resolve_left h).2]
  rw [sub_right_inj, sum_eq_single_of_mem 0 (by simp) fun a ha h => ne a ha (by omega)]
  --> ⊢ ∑ k ∈ range (A.R.deg t 0 b), ∑ v ∈ range (A.P.dim (nx (A.R.os t) 0)), A.P.M (A.R.os t) 0 u v * (kron (A.R.tgt t 0 b k) * c) = c * (kron t * kron b)
  by_cases b0 : b = 0
  --> b0 : b = 0
  · by_cases t0 : t = 0
    --> t0 : t = 0
    · subst t0
      --> ht : 0 < A.R.nt;  hu : u < A.dim 0
      --> ne : ∀ a ∈ range 4, a + b ≠ 0 → ∑ k ∈ range (A.R.deg 0 a b), ∑ v ∈ range (A.P.dim (nx (A.R.os 0) a)), A.P.M (A.R.os 0) a u v * (kron (A.R.tgt 0 a b k) * c) = 0
      --> ⊢ ∑ k ∈ range (A.R.deg 0 0 b), ∑ v ∈ range (A.P.dim (nx (A.R.os 0) 0)), A.P.M (A.R.os 0) 0 u v * (kron (A.R.tgt 0 0 b k) * c) = c * (kron 0 * kron b)
      obtain rfl : u = 0 := by simpa [dim, ok.tr.1, ok.mps.1] using hu
      --> ⊢ ∑ k ∈ range (A.R.deg 0 0 b), ∑ v ∈ range (A.P.dim (nx (A.R.os 0) 0)), A.P.M (A.R.os 0) 0 0 v * (kron (A.R.tgt 0 0 b k) * c) = c * (kron 0 * kron b)
      simp [b0, ok.tr.2.1 _ ht, kron, ok.tr.1, ok.mps.1, ok.mps.3]
    --> t0 : ¬t = 0
    · simp [b0, ok.tr.2.1 t ht, kron, t0]
  --> b0 : ¬b = 0
  · rw [ne 0 (by simp) (by omega)]; /-> ⊢ 0 = c * (kron t * kron b) -/ simp [kron, b0]

theorem Close.step (h : Close A A' ω X c n) (ok : A.Ok) (ok' : A'.Ok) (hω : (Mps.unit ω).Ok)
    (sol : Solves A A' ω X Y) (hc : 1 ≤ c) (ht : t < A.R.nt) (hu : u < A.dim t) (ht' : t' < A'.R.nt)
    (hu' : u' < A'.dim t') (e : A'.R.ns t' = A.R.ns t) :
    |gram A A' ω (n + 1) t u t' u' - kron t' * (kron t * gram A A' ω n 0 0 0 0) - F A ω Y t u t' u'| ≤
      c * E A A' ω t u t' u' := by
  have : gram A A' ω (n + 1) t u t' u' - kron t' * (kron t * gram A A' ω n 0 0 0 0) =
      ∑ b ∈ range 4, ω (A.R.ns t) b * A.act b (fun s v => A'.act b (gram' A A' ω n s v) t' u') t u := by
    unfold gram'
    --> ⊢ … = ∑ b ∈ range 4, ω (A.R.ns t) b * A.act b (fun s v => A'.act b (fun t' u' => A.gram A' ω n s v t' u' - kron t' * (kron s * A.gram A' ω n 0 0 0 0)) t' u') t u
    simp (disch := decide) only [ok.gram_succ ht, sum_range_succ, ok'.act_sub ht' hu', mul_assoc, ok.act_sub ht hu]
    have : ω 0 0 = 1 := hω.3
    by_cases t0 : t = 0 <;> simp [kron, t0, ok.tr.1, this, sub_add_eq_add_sub]
  rw [this, F, E, ← sum_sub_distrib, mul_sum]
  --> ⊢ |∑ x ∈ range 4, (ω (A.R.ns t) x * A.act x (fun s v => A'.act x (A.gram' A' ω n s v) t' u') t u - ω (A.R.ns t) x * A.act x (Y x t' u') t u)| ≤ ∑ i ∈ range 4, c * (|ω (A.R.ns t) i| * (A.H i t u * (A'.H i t' u' + A'.h t' u' / 1000)))
  refine norm_sum_le_of_le (E := ℝ) _ fun b hb => ?_
  --> b : ℕ;  hb : b ∈ range 4
  --> ⊢ ‖ω (A.R.ns t) b * A.act b (fun s v => A'.act b (A.gram' A' ω n s v) t' u') t u - ω (A.R.ns t) b * A.act b (Y b t' u') t u‖ ≤ c * (|ω (A.R.ns t) b| * (A.H b t u * (A'.H b t' u' + A'.h t' u' / 1000)))
  rw [mem_range] at hb
  --> hb : b < 4
  rw [← mul_sub, mul_left_comm c, mul_left_comm c]
  --> ⊢ ‖ω (A.R.ns t) b * (… - A.act b (Y b t' u') t u)‖ ≤ |ω (A.R.ns t) b| * (A.H b t u * (c * (A'.H b t' u' + A'.h t' u' / 1000)))
  refine norm_mul_le_of_le le_rfl (ok.abs_act hb ht fun s hs v hv e1 => ?_)
  --> s : ℕ;  hs : s < A.R.nt;  v : ℕ;  hv : v < A.dim s;  e1 : A.R.ns s = nx (A.R.ns t) b
  --> ⊢ |A'.act b (A.gram' A' ω n s v) t' u' - Y b t' u' s v| ≤ A.h s v * (c * (A'.H b t' u' + A'.h t' u' / 1000))
  rw [← e] at e1
  --> e1 : A.R.ns s = nx (A'.R.ns t') b
  have h1 := ok'.abs_act (u := u') hb ht' (e1 ▸ h s hs v hv)
  --> h1 : |A'.act b (A.gram' A' ω n s v) t' u' - A'.act b (X s v) t' u'| ≤ A'.H b t' u' * (c * A.h s v)
  have h2 := (sol.2.1 s hs t' ht' b hb).resolve_left (not_not.2 e1) v hv u' hu'
  --> h2 : |A'.act b (X s v) t' u' - Y b t' u' s v| ≤ A.h s v * A'.h t' u' / 1000
  linarith [(abs_sub_le _ _ _).trans (add_le_add h1 h2), le_mul_of_one_le_left ((abs_nonneg _).trans h2) hc]

theorem Close.succ (h : Close A A' ω X c n) (ok : A.Ok) (ok' : A'.Ok) (hω : (Mps.unit ω).Ok)
    (sol : Solves A A' ω X Y) (hc : 1 ≤ c) : Close A A' ω X (0.999 * c) (n + 1) := by
  intro t ht u hu t' ht' u' hu' e
  --> t : ℕ;  ht : t < A.R.nt;  u : ℕ;  hu : u < A.dim t;  t' : ℕ;  ht' : t' < A'.R.nt;  u' : ℕ
  --> hu' : u' < A'.dim t';  e : A'.R.ns t' = A.R.ns t
  --> ⊢ |A.gram' A' ω (n + 1) t u t' u' - X t u t' u'| ≤ A'.h t' u' * (0.999 * c * A.h t u)
  have pos : 0 ≤ A'.h t' u' * (0.999 * c * A.h t u) := by
    have := ok.pos t u; have := ok'.pos t' u'; /-> this✝ : 0 < A.h t u;  this : 0 < A'.h t' u' -/ positivity
  rcases (sol.2.2 t ht t' ht').resolve_left (not_not.2 e.symm) with ⟨rfl, t2⟩ | le
  --> t2 : t < 2;  ht' : t < A'.R.nt;  hu' : u' < A'.dim t;  e : A'.R.ns t = A.R.ns t
  --> pos : 0 ≤ A'.h t u' * (0.999 * c * A.h t u)
  --> ⊢ |A.gram' A' ω (n + 1) t u t u' - X t u t u'| ≤ A'.h t u' * (0.999 * c * A.h t u)
  · refine le_of_eq_of_le ?_ pos
    --> ⊢ |A.gram' A' ω (n + 1) t u t u' - X t u t u'| = 0
    obtain ⟨rfl, rfl⟩ : u = 0 ∧ u' = 0 := by
      interval_cases t <;>
        simpa [dim, ok.tr.1, ok'.tr.1, ok.mps.1, ok.mps.2, ok'.mps.1, ok'.mps.2] using And.intro hu hu'
    --> ⊢ |A.gram' A' ω (n + 1) t 0 t 0 - X t 0 t 0| = 0
    obtain rfl | rfl : t = 0 ∨ t = 1 := by omega
    --> ⊢ |A.gram' A' ω (n + 1) 0 0 0 0 - X 0 0 0 0| = 0
    · simp [gram', kron, sol.1]
    --> ⊢ |A.gram' A' ω (n + 1) 1 0 1 0 - X 1 0 1 0| = 0
    have act1 {A : Aut} (ok : A.Ok) (b) (hb : b < 4) (f) : A.act b f 1 0 = if b = 0 then f 1 0 else 0 := by
      have deg (a) (ha : a < 4) (h : a + b ≠ 0) : A.R.deg 1 a b = 0 := Nat.eq_zero_of_not_pos fun hk =>
        ((ok.tr.2.2 1 ok.tr.1.1 a ha b hb 0 hk).2.2.2.resolve_left h).1 rfl
      rcases b with _ | b <;>
        simp [Tr.act, sum_range_succ, deg, ok.tr.1, ok.tr.2.1 1 ok.tr.1.1, ok.mps.2, ok.mps.4]
    have one (n) : gram A A' ω n 1 0 1 0 = 1 := by
      induction n with
      --> h : A.Close A' ω X c n  ⊢ A.gram A' ω 0 1 0 1 0 = 1
      | zero => simp [gram, Mps.run, Tr.run, ok.tr.1]
      | succ n ih =>
        --> ih : A.gram A' ω n 1 0 1 0 = 1  ⊢ A.gram A' ω (n + 1) 1 0 1 0 = 1
        have : ω 24 0 = 1 := hω.4
        simp [ok.gram_succ ht, sum_range_succ, act1 ok, act1 ok', ih, ok.tr.1, this]
    simp [gram', kron, one, sol.1]
  --> le : ∀ u < A.dim t, ∀ u' < A'.dim t', |A.F ω Y t u t' u' - X t u t' u'| + A.E A' ω t u t' u' ≤ 0.999 * A.h t u * A'.h t' u'
  · have h1 := h.step ok ok' hω sol hc ht hu ht' hu' e
    --> h1 : |A.gram A' ω (n + 1) t u t' u' - kron t' * (kron t * A.gram A' ω n 0 0 0 0) - A.F ω Y t u t' u'| ≤ c * A.E A' ω t u t' u'
    by_cases t0 : t = 0 ∧ t' = 0
    --> t0 : t = 0 ∧ t' = 0
    · obtain ⟨rfl, rfl⟩ : u = 0 ∧ u' = 0 := by
        simpa [dim, t0, ok.tr.1, ok'.tr.1, ok.mps.1, ok'.mps.1] using And.intro hu hu'
      --> ⊢ |A.gram' A' ω (n + 1) t 0 t' 0 - X t 0 t' 0| ≤ A'.h t' 0 * (0.999 * c * A.h t 0)
      exact le_of_eq_of_le (by simp [gram', kron, sol.1, t0]) pos
    --> t0 : ¬(t = 0 ∧ t' = 0)
    have z (c) : kron t' * (kron t * c) = 0 := by rcases not_and_or.1 t0 with h | h <;> simp [kron, h]
    rw [z] at h1
    --> h1 : |A.gram A' ω (n + 1) t u t' u' - 0 - A.F ω Y t u t' u'| ≤ c * A.E A' ω t u t' u'
    rw [gram', z]
    --> ⊢ |A.gram A' ω (n + 1) t u t' u' - 0 - X t u t' u'| ≤ A'.h t' u' * (0.999 * c * A.h t u)
    linarith [(abs_sub_le _ _ (X t u t' u')).trans (add_le_add h1 (le_mul_of_one_le_left (abs_nonneg _) hc)),
      mul_le_mul_of_nonneg_left (le u hu u' hu') (zero_le_one.trans hc)]

theorem Solves.slope (sol : Solves A A' ω X Y) (ok : A.Ok) (ok' : A'.Ok) (hω : (Mps.unit ω).Ok) :
    Slope (Mps.unit ω) (A.G * A'.G) (F A ω Y 0 0 0 0) (E A A' ω 0 0 0 0) := by
  have : ∀ᶠ c in atTop, Close A A' ω X c 0 := by
    simp only [Close, ← mem_range, eventually_all_finset]
    --> ⊢ ∀ i ∈ range A.R.nt, ∀ i_1 ∈ range (A.dim i), ∀ i_2 ∈ range A'.R.nt, ∀ i_3 ∈ range (A'.dim i_2), ∀ᶠ (x : ℝ) in atTop, A'.R.ns i_2 = A.R.ns i → |A.gram' A' ω 0 i i_1 i_2 i_3 - X i i_1 i_2 i_3| ≤ A'.h i_2 i_3 * (x * A.h i i_1)
    exact fun t _ u _ t' _ u' _ => (((tendsto_id.atTop_mul_const (ok.pos t u)).const_mul_atTop
      (ok'.pos t' u')).eventually_ge_atTop _).mono fun _ h _ => h
  obtain ⟨c0, h0⟩ := eventually_atTop.1 this
  --> c0 : ℝ;  h0 : ∀ (b : ℝ), c0 ≤ b → A.Close A' ω X b 0
  have key (n c) (hc : 1 ≤ c) (hn : 0.999 ^ n * c0 ≤ c) : Close A A' ω X c n := by
    induction n generalizing c with
    --> hn : 0.999 ^ 0 * c0 ≤ c  ⊢ A.Close A' ω X c 0
    | zero => exact h0 c (by linarith)
    | succ n ih =>
      --> ih : ∀ (c : ℝ), 1 ≤ c → 0.999 ^ n * c0 ≤ c → A.Close A' ω X c n;  hn : 0.999 ^ (n + 1) * c0 ≤ c
      --> ⊢ A.Close A' ω X c (n + 1)
      convert (ih (c * 1000 / 999) (by linarith) (by rw [pow_succ] at hn; linarith)).succ ok ok' hω sol (by linarith)
      --> ⊢ c = 0.999 * (c * 1000 / 999)
      ring
  filter_upwards [((tendsto_pow_atTop_nhds_zero_of_lt_one (r := (0.999 : ℝ)) (by norm_num)
    (by norm_num)).mul_const c0).eventually_le_const (u := 1) (by simp)] with n hn
  --> n : ℕ;  hn : 0.999 ^ n * c0 ≤ 1
  --> ⊢ |∑ w ∈ words (n + 1), (Mps.unit ω).run w 0 0 * (A.G * A'.G) w - ∑ w ∈ words n, (Mps.unit ω).run w 0 0 * (A.G * A'.G) w - A.F ω Y 0 0 0 0| ≤ A.E A' ω 0 0 0 0
  simpa only [kron, if_true, one_mul, gram, ok.tr.1, Pi.mul_apply] using
    (key n 1 le_rfl hn).step (u := 0) (u' := 0) ok ok' hω sol le_rfl ok.tr.1.1.pos (by simp [dim, ok.tr.1, ok.mps.1])
      ok'.tr.1.1.pos (by simp [dim, ok'.tr.1, ok'.mps.1]) (by simp [ok.tr.1, ok'.tr.1])

end Aut

/-- From the five inner products `⟨ψ, ψ⟩`, `⟨Tψ, ψ⟩`, `⟨Tψ, Tψ⟩` (weight `W`) and `⟨Jψ, ψ⟩`, `⟨Tψ, Jψ⟩`
(weight `μ`) to a bound. -/
theorem bounds {x : ℝ} {w : State → ℝ} {μ : ℕ → ℕ → ℝ} {P W : Mps} {RI RJ RT : Tr} {V e : ℕ → ℝ}
    (hx : 0 < x) (hg : HasGap x w) (hμ : μ = fun s _ => if s / 3 % 2 = 1 then x else 1)
    (hP : P.Ok) (hW : W.Ok) (hw : ∀ t, Valid t → mass x t * w t ≤ W.val t)
    (okI : RI.Ok) (okJ : RJ.Ok) (okT : RT.Ok) (cI : RI.Computes (sameKer fun p q => if p = q then 1 else 0))
    (cJ : RJ.Computes (sameKer J)) (cT : RT.Computes stepKer)
    (s0 : Slope W ((RI.run P · 0 0) * (RI.run P · 0 0)) (V 0) (e 0))
    (s1 : Slope W ((RT.run (P.weigh μ) · 0 0) * (RI.run P · 0 0)) (V 1) (e 1))
    (s2 : Slope W ((RT.run (P.weigh μ) · 0 0) * (RT.run (P.weigh μ) · 0 0)) (V 2) (e 2))
    (s3 : Slope (.unit μ) ((RI.run P · 0 0) * (RJ.run P · 0 0)) (V 3) (e 3))
    (s4 : Slope (.unit μ) ((RT.run (P.weigh μ) · 0 0) * (RJ.run P · 0 0)) (V 4) (e 4)) :
    let err := V 0 + V 2 - 2 * V 1 + (e 0 + 2 * e 1 + e 2 + e 3 + e 4)
    (err < V 4 - V 3 → Lower (1 / x)) ∧ (err < V 3 - V 4 → Upper (1 / x)) := by
  obtain ⟨w, hg, eW⟩ : ∃ w, HasGap x w ∧ ∀ t, W.val t = mass x t * w t := by
    refine ⟨_, hg.mono hx le_rfl fun t ht => (le_div_iff₀' (mass_pos hx ht)).2 (hw t ht), fun t => ?_⟩
    --> t : State  ⊢ W.val t = mass x t * (W.val t / mass x t)
    by_cases ht : Valid t
    --> ht : Valid t
    · exact (mul_div_cancel₀ _ (mass_pos hx ht).ne').symm
    --> ht : ¬Valid t
    · simp [Mps.val, ht]
  have pos (t) : 0 ≤ W.val t := by simpa [eW] using hg.term_nonneg hx 1 t
  have okμ : (Mps.unit μ).Ok := hμ ▸ ⟨rfl, rfl, rfl, rfl⟩
  have eμ (t) : (Mps.unit μ).val t = mass x t := hμ ▸ val_mass
  have z1 (s) (hs : ¬ Valid s) : P.val s = 0 := if_neg hs
  have z2 (s) (hs : ¬ Valid s) : |P.val s| = 0 := abs_eq_zero.2 (z1 s hs)
  have mI {φ} (z) : Tr.Maps (sameKer fun p q => if p = q then 1 else 0) φ φ := maps_same z fun t ht => by simp [ht.lt]
  have mJ {φ} (z) : Tr.Maps (sameKer J) φ (Jop φ) :=
    maps_same z fun t ht => sum_congr rfl fun q _ => by rw [J_comm, mul_comm]
  have aI := cI.approx okI hP (mI z1) (mI z2)
  --> aI : Approx (fun x => RI.run P x 0 0) P.val fun x => |P.val x|
  have aJ := cJ.approx okJ hP (mJ z1) (mJ z2)
  --> aJ : Approx (fun x => RJ.run P x 0 0) (Jop P.val) (Jop fun x => |P.val x|)
  have hψ : L2 x w P.val := by simpa only [eW, L2] using (s0.sq_le hW pos aI).1
  have hψ' : L2 x w (|P.val ·|) := by simpa only [L2, sq_abs] using hψ
  have aT := cT.approx (F := T x P.val) (A := T x (|P.val ·|)) okT (hP.weigh okμ)
    (maps_step (by simpa only [Mps.val_weigh, eμ] using hasSum_T hx hg hψ))
    (maps_step (by simpa only [Mps.val_weigh, eμ, abs_mul, abs_of_nonneg (mass_nonneg hx _)] using hasSum_T hx hg hψ'))
  --> aT : Approx (fun x => RT.run (P.weigh μ) x 0 0) (T x P.val) (T x fun x => |P.val x|)
  obtain ⟨hr, r⟩ := Slope.sq_le (V := V 2 - V 1 - (V 1 - V 0)) (e := e 2 + e 1 + (e 1 + e 0))
    (by convert (s2.sub s1).sub (s1.sub s0) using 1; ring) hW pos (aT.sub aI)
  --> hr : Summable fun t => W.val t * (T x P.val - P.val) t ^ 2
  --> r : ∑' (t : State), W.val t * (T x P.val - P.val) t ^ 2 ≤ V 2 - V 1 - (V 1 - V 0) + (e 2 + e 1 + (e 1 + e 0))
  have q1 := s3.abs_le okμ (aI.mul aJ)
    (by simpa only [eμ, Pi.mul_apply, mul_assoc] using (hasSum_B hx hg hψ' hψ').summable)
  --> q1 : |∑' (t : State), (Mps.unit μ).val t * (P.val * Jop P.val) t - V 3| ≤ e 3
  have fin {ψ} (h : L2 x w ψ) : Be x (en (T x ψ)) (en ψ) ≠ ⊤ := ne_top_of_le_ne_top (h.tame_Te hx hg _ h)
    ((Be_comm _ _).trans_le (Be_mono (fun _ _ => le_rfl) (en_T_le hx)))
  have q2 := s4.abs_le okμ (aT.mul aJ)
    (by simpa only [eμ, Pi.mul_apply, mul_assoc] using (hasSum_B_of hx (fin hψ') fun _ => le_rfl).summable)
  --> q2 : |∑' (t : State), (Mps.unit μ).val t * (T x P.val * Jop P.val) t - V 4| ≤ e 4
  simp only [eW, eμ, Pi.mul_apply, ← mul_assoc] at hr r q1 q2
  --> hr : Summable fun t => mass x t * w t * (T x P.val - P.val) t ^ 2
  --> r : ∑' (t : State), mass x t * w t * (T x P.val - P.val) t ^ 2 ≤ …
  --> q1 : |∑' (t : State), mass x t * P.val t * Jop P.val t - V 3| ≤ e 3
  --> q2 : |∑' (t : State), mass x t * T x P.val t * Jop P.val t - V 4| ≤ e 4
  rw [← B, abs_le] at q1 q2
  --> q1 : -e 3 ≤ B x P.val P.val - V 3 ∧ B x P.val P.val - V 3 ≤ e 3
  --> q2 : -e 4 ≤ B x (T x P.val) P.val - V 4 ∧ B x (T x P.val) P.val - V 4 ≤ e 4
  rw [B_comm_of hx (fin hψ)] at q2
  --> q2 : -e 4 ≤ B x P.val (T x P.val) - V 4 ∧ B x P.val (T x P.val) - V 4 ≤ e 4
  rw [← norm2] at r
  --> r : norm2 x w (T x P.val - P.val) ≤ V 2 - V 1 - (V 1 - V 0) + (e 2 + e 1 + (e 1 + e 0))
  exact ⟨fun h => lower_of_trial hx hg hψ hr (by linarith), fun h => upper_of_trial hx hg hψ hr (by linarith)⟩

end

end Auto
end

section -- Gap.Cone
/-! Comparing two nonnegative layered automata, held in one with a sign on each state. Finitely many
generators span cones that hold all prefix vectors and all suffix vectors, and they meet in the middle. -/

namespace Gap

open Finset Core

section fold

variable {V : Type*} {F : ℕ → ℕ → V → V} {β : V} {j a : ℕ} {l : List ℕ}

/-- Applies `F j 0` for a row without an endpoint, and `F j 1` for a row with endpoint number `j`. -/
def fold (F : ℕ → ℕ → V → V) (β : V) : ℕ → List ℕ → V
  | _, [] => β
  | j, a :: l => (F j 0)^[a] (F j 1 (fold F β (j + 1) l))

@[simp] theorem fold_nil : fold F β j [] = β := rfl

theorem fold_zero : fold F β j (0 :: l) = F j 1 (fold F β (j + 1) l) := rfl

theorem fold_succ : fold F β j ((a + 1) :: l) = F j 0 (fold F β j (a :: l)) :=
  Function.iterate_succ_apply' _ _ _

theorem fold_push {b : Bool} (h : 0 < b.toNat + l.length) :
    fold F β j (push b l) = F j b.toNat (fold F β (j + b.toNat) l) := by
  cases b <;> cases l <;> simp_all [fold_zero, fold_succ]

theorem fold_rel {V' : Type*} {F' : ℕ → ℕ → V' → V'} {β' : V'} (R : ℕ → V → V' → Prop) {n : ℕ}
    (nil : R n β β') (step : ∀ i, j ≤ i → i < n → ∀ b < 2, ∀ v v', R (i + b) v v' → R i (F i b v) (F' i b v'))
    (h : j + l.length = n) : R j (fold F β j l) (fold F' β' j l) := by
  induction l generalizing j with
  --> h : j + [].length = n  ⊢ R j (fold F β j []) (fold F' β' j [])
  | nil => subst h; /-> nil : R (j + [].length) β β';  step : ∀ (i : ℕ), j ≤ i → i < j + [].length → … -/ exact nil
  | cons a l ih =>
    --> a : ℕ
    --> ih : ∀ {j : ℕ}, (∀ (i : ℕ), j ≤ i → i < n → ∀ b < 2, ∀ (v : V) (v' : V'), R (i + b) v v' → R i (F i b v) (F' i b v')) → j + l.length = n → R j (fold F β j l) (fold F' β' j l)
    --> h : j + (a :: l).length = n  ⊢ R j (fold F β j (a :: l)) (fold F' β' j (a :: l))
    rw [List.length_cons] at h
    --> h : j + (l.length + 1) = n
    induction a with
    --> ⊢ R j (fold F β j (0 :: l)) (fold F' β' j (0 :: l))
    | zero => exact step j le_rfl (by omega) 1 (by omega) _ _ (ih (fun i hi => step i (by omega)) (by omega))
    --> ih : R j (fold F β j (a :: l)) (fold F' β' j (a :: l))
    --> ⊢ R j (fold F β j ((a + 1) :: l)) (fold F' β' j ((a + 1) :: l))
    | succ a ih => rw [fold_succ, fold_succ]; /-> ⊢ R j (F j 0 (fold F β j (a :: l))) (F' j 0 (fold F' β' j (a :: l))) -/ exact step j le_rfl (by omega) 0 (by omega) _ _ ih

theorem fold_ind (P : ℕ → V → Prop) {n : ℕ} (nil : P n β)
    (step : ∀ i, j ≤ i → i < n → ∀ b < 2, ∀ v, P (i + b) v → P i (F i b v))
    (h : j + l.length = n) : P j (fold F β j l) :=
  fold_rel (F' := F) (β' := β) (fun i v _ => P i v) nil (fun i h1 h2 b hb v _ => step i h1 h2 b hb v) h

theorem fold_nonneg [Zero V] [LE V] (nil : 0 ≤ β) (step : ∀ i b v, 0 ≤ v → 0 ≤ F i b v) : 0 ≤ fold F β j l :=
  fold_ind (fun _ v => 0 ≤ v) nil (fun i _ _ b _ => step i b) rfl

end fold

/-- `K i b` goes from the states `S i` to the states `S (i + b)`. -/
structure Layers (ι : Type) where
  S : ℕ → Finset ι
  K : ℕ → ℕ → ι → ι → ℝ
  sg : ι → ℝ
  nonneg : ∀ i b s s', 0 ≤ K i b s s'

namespace Layers

variable {ι : Type} (L : Layers ι) {i b : ℕ} {ξ ζ : ι → ℝ}

def bwd (i b : ℕ) (ζ : ι → ℝ) (s : ι) : ℝ := ∑ s' ∈ L.S (i + b), L.K i b s s' * ζ s'

def fwd (i b : ℕ) (ξ : ι → ℝ) (s' : ι) : ℝ := ∑ s ∈ L.S i, L.K i b s s' * ξ s

def pair (i : ℕ) (ξ ζ : ι → ℝ) : ℝ := ∑ s ∈ L.S i, L.sg s * ξ s * ζ s

def Pos (i : ℕ) (X : Set (ι → ℝ)) (ζ : ι → ℝ) : Prop := 0 ≤ ζ ∧ ∀ g ∈ X, 0 ≤ L.pair i g ζ

/-- `ξ` is in the cone spanned by `X` and by the signed unit vectors. -/
def Below (i : ℕ) (X : Set (ι → ℝ)) (ξ : ι → ℝ) : Prop := ∀ ζ, L.Pos i X ζ → 0 ≤ L.pair i ξ ζ

def Signed (i b : ℕ) : Prop := ∀ s ∈ L.S i, ∀ s' ∈ L.S (i + b), L.K i b s s' = 0 ∨ L.sg s = L.sg s'

variable {L}

theorem bwd_nonneg (h : 0 ≤ ζ) : 0 ≤ L.bwd i b ζ := fun _ => sum_nonneg fun s _ => mul_nonneg (L.nonneg ..) (h s)

theorem fwd_nonneg (h : 0 ≤ ξ) : 0 ≤ L.fwd i b ξ := fun _ => sum_nonneg fun s _ => mul_nonneg (L.nonneg ..) (h s)

theorem pair_comm : L.pair i ξ ζ = L.pair i ζ ξ := sum_congr rfl fun _ _ => mul_right_comm ..

theorem Signed.adjoint (h : L.Signed i b) : L.pair i ξ (L.bwd i b ζ) = L.pair (i + b) (L.fwd i b ξ) ζ := by
  simp only [pair, bwd, fwd, mul_sum, sum_mul]
  --> ⊢ ∑ s ∈ L.S i, ∑ i_1 ∈ L.S (i + b), L.sg s * ξ s * (L.K i b s i_1 * ζ i_1) = ∑ x ∈ L.S (i + b), ∑ i_1 ∈ L.S i, L.sg x * (L.K i b i_1 x * ξ i_1) * ζ x
  rw [sum_comm]
  --> ⊢ ∑ y ∈ L.S (i + b), ∑ x ∈ L.S i, L.sg x * ξ x * (L.K i b x y * ζ y) = …
  refine sum_congr rfl fun s' hs' => sum_congr rfl fun s hs => ?_
  --> s' : ι;  hs' : s' ∈ L.S (i + b);  s : ι;  hs : s ∈ L.S i
  --> ⊢ L.sg s * ξ s * (L.K i b s s' * ζ s') = L.sg s' * (L.K i b s s' * ξ s) * ζ s'
  rcases h s hs s' hs' with h | h <;> rw [h] <;> ring

theorem below_of_le {X : Set (ι → ℝ)} {g g' : ι → ℝ} {c c' : ℝ} (hg : g ∈ X) (hg' : g' ∈ X) (hc : 0 ≤ c)
    (hc' : 0 ≤ c') (h : ∀ s ∈ L.S i, L.sg s * (c * g s + c' * g' s) ≤ L.sg s * ξ s) : L.Below i X ξ := by
  rintro ζ ⟨h0, hζ⟩
  --> ζ : ι → ℝ;  h0 : 0 ≤ ζ;  hζ : ∀ g ∈ X, 0 ≤ L.pair i g ζ  ⊢ 0 ≤ L.pair i ξ ζ
  refine (add_nonneg (mul_nonneg hc (hζ g hg)) (mul_nonneg hc' (hζ g' hg'))).trans ?_
  --> ⊢ c * L.pair i g ζ + c' * L.pair i g' ζ ≤ L.pair i ξ ζ
  simp only [pair, mul_sum, ← sum_add_distrib]
  --> ⊢ ∑ x ∈ L.S i, (c * (L.sg x * g x * ζ x) + c' * (L.sg x * g' x * ζ x)) ≤ ∑ s ∈ L.S i, L.sg s * ξ s * ζ s
  exact sum_le_sum fun s hs => by linarith [mul_le_mul_of_nonneg_right (h s hs) (h0 s)]

theorem pos_fold {k a : ℕ} {X Y : ℕ → Set (ι → ℝ)} {X' : Set (ι → ℝ)} {β : ι → ℝ} {l m : List ℕ}
    (sign : ∀ i < 2 * k, ∀ b < 2, L.Signed i b) (β0 : 0 ≤ β) (hβ : β ∈ Y (2 * k)) (sub : X' ⊆ X k)
    (hX : ∀ i < k, ∀ b < 2, ∀ g ∈ X i, L.Below (i + b) (X (i + b)) (L.fwd i b g))
    (hX' : ∀ g ∈ X k, L.Below k X' (L.fwd k 0 g))
    (hY : ∀ i < 2 * k, ∀ b < 2, k < i + b → ∀ z ∈ Y (i + b), L.Below i (Y i) (L.bwd i b z))
    (mid : ∀ g ∈ X', L.Pos k (Y k) g) (hl : l.length = k) (hm : m.length + 1 = k) (ha : a = 0 → X k ⊆ X') :
    L.Pos 0 (X 0) (fold L.bwd β 0 (l ++ a :: m)) := by
  have nn {i l} : 0 ≤ fold L.bwd β i l := fold_nonneg β0 fun _ _ _ => bwd_nonneg
  have back (i) (hi : i < 2 * k) (b) (hb : b < 2) (hk : k < i + b) (ζ) (h : L.Below (i + b) (Y (i + b)) ζ) :
      L.Below i (Y i) (L.bwd i b ζ) := fun ξ hξ => by
    --> i : ℕ;  hi : i < 2 * k;  b : ℕ;  hb : b < 2;  hk : k < i + b;  ζ : ι → ℝ
    --> h : L.Below (i + b) (Y (i + b)) ζ;  ξ : ι → ℝ;  hξ : L.Pos i (Y i) ξ  ⊢ 0 ≤ L.pair i (L.bwd i b ζ) ξ
    have e (ζ) : L.pair i (L.bwd i b ζ) ξ = L.pair (i + b) ζ (L.fwd i b ξ) := by
      rw [pair_comm, (sign i hi b hb).adjoint, pair_comm]
    exact e ζ ▸ h _ ⟨fwd_nonneg hξ.1, fun z hz => e z ▸ hY i hi b hb hk z hz ξ hξ⟩
  have h1 : L.Below k (Y k) (fold L.bwd β k (0 :: m)) :=
    back k (by omega) 1 (by omega) (by omega) _ <| fold_ind (fun i => L.Below i (Y i))
      (fun _ h => h.2 β hβ) (fun i _ hi b hb => back i hi b hb (by omega)) (by omega)
  have h2 (a) (h : L.Pos k X' (fold L.bwd β k (a :: m))) : L.Pos k (X k) (fold L.bwd β k ((a + 1) :: m)) :=
    ⟨nn, fun g hg => by rw [fold_succ, (sign k (by omega) 0 (by omega)).adjoint]; /-> ha : a✝ = 0 → X k ⊆ X';  h : L.Pos k X' (fold L.bwd β k (a :: m));  g : ι → ℝ;  hg : g ∈ X k  ⊢ 0 ≤ L.pair (k + 0) (L.fwd k 0 g) (fold L.bwd β k (a :: m)) -/ exact hX' g hg _ h⟩
  have h3 (a) : L.Pos k X' (fold L.bwd β k (a :: m)) := by
    induction a with
    --> ha : a = 0 → X k ⊆ X'  ⊢ L.Pos k X' (fold L.bwd β k (0 :: m))
    | zero => exact ⟨nn, fun g hg => (h1 g (mid g hg)).trans_eq pair_comm⟩
    --> ih : L.Pos k X' (fold L.bwd β k (a :: m))  ⊢ L.Pos k X' (fold L.bwd β k ((a + 1) :: m))
    | succ a ih => exact ⟨nn, fun g hg => (h2 a ih).2 g (sub hg)⟩
  have h4 : L.Pos k (X k) (fold L.bwd β k (a :: m)) := by
    cases a
    --> ha : 0 = 0 → X k ⊆ X'  ⊢ L.Pos k (X k) (fold L.bwd β k (0 :: m))
    exacts [⟨nn, fun g hg => (h3 0).2 g (ha rfl hg)⟩, h2 _ (h3 _)]
  have e (l m j) : fold L.bwd β j (l ++ m) = fold L.bwd (fold L.bwd β (j + l.length) m) j l := by
    induction l generalizing j with
    --> hl : l.length = k  ⊢ fold L.bwd β j ([] ++ m) = fold L.bwd (fold L.bwd β (j + [].length) m) j []
    | nil => rfl
    --> ha : a✝ = 0 → X k ⊆ X';  h4 : L.Pos k (X k) (fold L.bwd β k (a✝ :: m✝))
    --> ih : ∀ (j : ℕ), fold L.bwd β j (l ++ m) = fold L.bwd (fold L.bwd β (j + l.length) m) j l
    --> ⊢ fold L.bwd β j (a :: l ++ m) = fold L.bwd (fold L.bwd β (j + (a :: l).length) m) j (a :: l)
    | cons a l ih => simp [fold, ih, add_assoc, add_comm 1]
  rw [e, hl, zero_add]
  --> ⊢ L.Pos 0 (X 0) (fold L.bwd (fold L.bwd β k (a :: m)) 0 l)
  refine fold_ind (fun i => L.Pos i (X i)) h4 (fun i _ hi b hb ζ h => ⟨bwd_nonneg h.1, fun g hg => ?_⟩) (by omega)
  --> i : ℕ;  x✝ : 0 ≤ i;  hi : i < k;  b : ℕ;  hb : b < 2;  ζ : ι → ℝ;  h : L.Pos (i + b) (X (i + b)) ζ
  --> g : ι → ℝ;  hg : g ∈ X i  ⊢ 0 ≤ L.pair i g (L.bwd i b ζ)
  rw [(sign i (by omega) b hb).adjoint]
  --> ⊢ 0 ≤ L.pair (i + b) (L.fwd i b g) ζ
  exact hX i hi b hb g hg ζ h

end Layers

end Gap
end

section -- Gap.Auto
/-! A nonnegative automaton `h`, and for each partition `p` its product with a transducer, which bounds
`T* h` (kind 1) and `J (h / w)` (kind 2) from above. Transducer state 0 carries `h` itself (kind 0). -/

namespace Gap

open Finset Core

/-- `node κ q j` is the block of states after `j` endpoints of partition `q`, in the copy of `h` of kind `κ`,
whose rows are scaled by `fac κ q j`. `M` and `fac` have denominator `one`. After `i` endpoints of partition `p`
the transducer has `nT p i` states, which lie over the nodes `nd p i`. -/
structure Auto where
  one : ℕ
  node : ℕ → ℕ → ℕ → ℕ
  dim : ℕ → ℕ
  M : ℕ → ℕ → ℕ → ℕ → ℕ
  fac : ℕ → ℕ → ℕ → ℕ → ℕ
  nT : ℕ → ℕ → ℕ
  nd : ℕ → ℕ → ℕ → ℕ
  adj : ℕ → ℕ → ℕ → ℕ → ℕ → ℕ

namespace Auto

noncomputable section

abbrev Ix := Σ _ : ℕ, ℕ

variable (A : Auto) {p q κ i j t a : ℕ} {l m : List ℕ} {β : Ix → ℝ}

structure Ok : Prop where
  one : 0 < A.one
  ends : ∀ κ < 3, ∀ q < 22, ∀ e < 2, A.dim (A.node κ q (2 * nruns q * e)) = 1 ∧
    A.M (A.node κ q (2 * nruns q * e)) (A.node κ q (2 * nruns q * e)) 0 0 = A.one
  dims : ∀ κ < 3, ∀ q < 22, ∀ j < 2 * nruns q + 1, A.dim (A.node κ q j) = A.dim (A.node 0 q j)
  mats : ∀ κ < 3, ∀ q < 22, ∀ j < 2 * nruns q, ∀ b < 2, ∀ a < A.dim (A.node 0 q j), ∀ a' < A.dim (A.node 0 q (j + b)),
    A.fac κ q j b * A.M (A.node 0 q j) (A.node 0 q (j + b)) a a' ≤ A.M (A.node κ q j) (A.node κ q (j + b)) a a' * A.one
  ne : ∀ κ < 3, ∀ q < 22, ∀ j < 2 * nruns q, A.node κ q j ≠ A.node κ q (j + 1)
  inj : ∀ κ < 3, ∀ q < 22, ∀ r < 22, q = r ∨ ∏ j ∈ range (2 * nruns q + 1), (if A.node κ q j = A.node κ r j then 1 else 0) = 0
  low : ∀ p < 22, ∀ i < 2 * nruns p + 1, 2 < A.nT p i ∧ A.nd p i 0 = A.node 0 p i
  sign : ∀ p < 22, ∀ i < 2 * nruns p, ∀ b < 2, ∀ t < A.nT p i, ∀ t' < A.nT p (i + b),
    0 < min t t' ∨ A.adj p i b t t' = 1 - t - t'

def layers (p : ℕ) : Layers Ix where
  S i := (range (A.nT p i)).sigma fun t => range (A.dim (A.nd p i t))
  K i b s s' := A.adj p i b s.1 s'.1 * (A.M (A.nd p i s.1) (A.nd p (i + b) s'.1) s.2 s'.2 / A.one)
  sg s := if s.1 = 0 then 1 else -1
  nonneg _ _ _ _ := by positivity

def mul (u v : ℕ) (f : ℕ → ℝ) (a : ℕ) : ℝ := ∑ a' ∈ range (A.dim v), A.M u v a a' / A.one * f a'

def hv (κ q : ℕ) : ℕ → List ℕ → ℕ → ℝ := fold (fun j b => A.mul (A.node κ q j) (A.node κ q (j + b))) 1

def wt (κ q : ℕ) : ℕ → List ℕ → ℝ := fold (fun j b r => A.fac κ q j b / A.one * r) 1

def val (p : ℕ) := fold (A.layers p).bwd

/-- From transducer state `t`, there is a path that reads `l` and writes the rest `m` of a state of type `q`. -/
structure Sim (p κ : ℕ) (R : ℕ → ℕ → ℕ → ℕ → List ℕ → List ℕ → Prop) : Prop where
  here : ∀ {q i j t l m}, R q i j t l m → q < 22 ∧ 0 < t ∧ t < A.nT p i ∧ A.nd p i t = A.node κ q j ∧
    i + l.length = 2 * nruns p ∧ j + m.length = 2 * nruns q
  next : ∀ {q i j t a b l m}, R q i j t (push a l) (push b m) →
    ∃ t', 0 < A.adj p i a.toNat t t' ∧ R q (i + a.toNat) (j + b.toNat) t' l m

/-- `β` accounts for everything above the top of the old column. -/
structure Top (p : ℕ) (β : Ix → ℝ) : Prop where
  nonneg : 0 ≤ β
  pos : 0 < β ⟨0, 0⟩
  loop : ∀ s ∈ (A.layers p).S (2 * nruns p), 0 < s.1 → (A.layers p).bwd (2 * nruns p) 0 β s ≤ β s
  final : ∀ κ < 3, ∀ q < 22, ∀ t < A.nT p (2 * nruns p), A.nd p (2 * nruns p) t = A.node κ q (2 * nruns q) →
    β ⟨0, 0⟩ ≤ β ⟨t, 0⟩

def Dominated (p : ℕ) : Prop := ∃ β, A.Top p β ∧ ∀ a l, Valid (p, l) → (p, l) ≠ s0 →
  A.val p β 0 (a :: l) ⟨1, 0⟩ + A.val p β 0 (a :: l) ⟨2, 0⟩ ≤ A.val p β 0 (a :: l) ⟨0, 0⟩

variable {A}

theorem mem_S {s : Ix} : s ∈ (A.layers p).S i ↔ s.1 < A.nT p i ∧ s.2 < A.dim (A.nd p i s.1) := by simp [layers]

theorem bwd_eq {b : ℕ} : (A.layers p).bwd i b β ⟨t, a⟩ = ∑ t' ∈ range (A.nT p (i + b)),
    A.adj p i b t t' * A.mul (A.nd p i t) (A.nd p (i + b) t') (β ⟨t', ·⟩) a := by
  simp only [Layers.bwd, layers, mul, sum_sigma, mul_sum, mul_assoc]

theorem mul_nn {u v : ℕ} {f : ℕ → ℝ} (h : ∀ a, 0 ≤ f a) (a) : 0 ≤ A.mul u v f a :=
  sum_nonneg fun a _ => mul_nonneg (by positivity) (h a)

theorem hv_nn : 0 ≤ A.hv κ q j m := fold_nonneg zero_le_one fun _ _ _ => mul_nn

theorem wt_nn : 0 ≤ A.wt κ q j m := fold_nonneg zero_le_one fun _ _ _ _ => by positivity

theorem val_nn (h : 0 ≤ β) : 0 ≤ A.val p β i l := fold_nonneg h fun _ _ _ => Layers.bwd_nonneg

theorem Ok.first (ok : A.Ok) (hκ : κ < 3) (hq : q < 22) :
    A.dim (A.node κ q 0) = 1 ∧ ∀ f, A.mul (A.node κ q 0) (A.node κ q 0) f 0 = f 0 := by
  have := ok.ends κ hκ q hq 0 (by omega)
  --> this : A.dim (A.node κ q (2 * nruns q * 0)) = 1 ∧ A.M (A.node κ q (2 * nruns q * 0)) (A.node κ q (2 * nruns q * 0)) 0 0 = A.one
  rw [mul_zero] at this
  --> this : A.dim (A.node κ q 0) = 1 ∧ A.M (A.node κ q 0) (A.node κ q 0) 0 0 = A.one
  simp [mul, this, ok.one.ne']

theorem Ok.last (ok : A.Ok) (hκ : κ < 3) (hq : q < 22) (hj : j = 2 * nruns q) :
    A.dim (A.node κ q j) = 1 ∧ ∀ f, A.mul (A.node κ q j) (A.node κ q j) f 0 = f 0 := by
  have := ok.ends κ hκ q hq 1 (by omega)
  --> this : A.dim (A.node κ q (2 * nruns q * 1)) = 1 ∧ A.M (A.node κ q (2 * nruns q * 1)) (A.node κ q (2 * nruns q * 1)) 0 0 = A.one
  rw [mul_one, ← hj] at this
  --> this : A.dim (A.node κ q j) = 1 ∧ A.M (A.node κ q j) (A.node κ q j) 0 0 = A.one
  simp [mul, this, ok.one.ne']

theorem Ok.hv_pad (ok : A.Ok) (hκ : κ < 3) (hq : q < 22) (a) : A.hv κ q 0 (a :: m) 0 = A.hv κ q 0 (0 :: m) 0 := by
  induction a with
  --> ⊢ A.hv κ q 0 (0 :: m) 0 = A.hv κ q 0 (0 :: m) 0
  | zero => rfl
  --> ih : A.hv κ q 0 (a :: m) 0 = A.hv κ q 0 (0 :: m) 0
  --> ⊢ A.hv κ q 0 ((a + 1) :: m) 0 = A.hv κ q 0 (0 :: m) 0
  | succ a ih => rw [← ih, hv, fold_succ]; /-> ⊢ A.mul (A.node κ q 0) (A.node κ q (0 + 0)) (fold (fun j b => A.mul (A.node κ q j) (A.node κ q (j + b))) 1 0 (a :: m)) 0 = fold (fun j b => A.mul (A.node κ q j) (A.node κ q (j + b))) 1 0 (a :: m) 0 -/ exact (ok.first hκ hq).2 _

theorem Ok.hv_push (ok : A.Ok) (hκ : κ < 3) (hq : q < 22) {b : Bool} (hj : j + (push b m).length = 2 * nruns q)
    (ha : a < A.dim (A.node κ q j)) :
    A.hv κ q j (push b m) a = A.mul (A.node κ q j) (A.node κ q (j + b.toNat)) (A.hv κ q (j + b.toNat) m) a := by
  by_cases h : 0 < b.toNat + m.length
  --> h : 0 < b.toNat + m.length
  · rw [hv, fold_push h]
  --> h : ¬0 < b.toNat + m.length
  obtain ⟨rfl, rfl⟩ : b = false ∧ m = [] := by simpa using h
  --> ⊢ A.hv κ q j (push false []) a = A.mul (A.node κ q j) (A.node κ q (j + false.toNat)) (A.hv κ q (j + false.toNat) []) a
  have := ok.last hκ hq (j := j) hj
  --> this : A.dim (A.node κ q j) = 1 ∧ ∀ (f : ℕ → ℝ), A.mul (A.node κ q j) (A.node κ q j) f 0 = f 0
  obtain rfl : a = 0 := by omega
  --> ⊢ A.hv κ q j (push false []) 0 = A.mul (A.node κ q j) (A.node κ q (j + false.toNat)) (A.hv κ q (j + false.toNat) []) 0
  exact (this.2 _).symm

theorem Ok.wt_hv (ok : A.Ok) (hκ : κ < 3) (hs : Valid (q, m)) (a) :
    A.wt κ q 0 (0 :: m) * A.hv 0 q 0 (0 :: m) 0 ≤ A.hv κ q 0 (a :: m) 0 := by
  have hq : q < 22 := hs.lt
  rw [ok.hv_pad hκ hq]
  --> ⊢ A.wt κ q 0 (0 :: m) * A.hv 0 q 0 (0 :: m) 0 ≤ A.hv κ q 0 (0 :: m) 0
  suffices ∀ m j, j + m.length = 2 * nruns q → ∀ a < A.dim (A.node 0 q j),
      A.wt κ q j m * A.hv 0 q j m a ≤ A.hv κ q j m a from
    this _ 0 (by simpa using hs.symm.symm) 0 (by simp [ok.first, hq])
  --> ⊢ ∀ (m : List ℕ) (j : ℕ), j + m.length = 2 * nruns q → ∀ a < A.dim (A.node 0 q j), A.wt κ q j m * A.hv 0 q j m a ≤ A.hv κ q j m a
  intro m
  --> hs : Valid (q, m✝)
  --> ⊢ ∀ (j : ℕ), j + m.length = 2 * nruns q → ∀ a < A.dim (A.node 0 q j), A.wt κ q j m * A.hv 0 q j m a ≤ A.hv κ q j m a
  induction m using push_induction with
  --> hs : Valid (q, m)
  --> ⊢ ∀ (j : ℕ), j + [].length = 2 * nruns q → ∀ a < A.dim (A.node 0 q j), A.wt κ q j [] * A.hv 0 q j [] a ≤ A.hv κ q j [] a
  | nil => simp [wt, hv]
  | push b m ih =>
    --> b : Bool
    --> ih : ∀ (j : ℕ), j + m.length = 2 * nruns q → ∀ a < A.dim (A.node 0 q j), A.wt κ q j m * A.hv 0 q j m a ≤ A.hv κ q j m a
    --> ⊢ ∀ (j : ℕ), j + (push b m).length = 2 * nruns q → ∀ a < A.dim (A.node 0 q j), A.wt κ q j (push b m) * A.hv 0 q j (push b m) a ≤ A.hv κ q j (push b m) a
    by_cases h : 0 < b.toNat + m.length
    swap
    --> h : ¬0 < b.toNat + m.length
    · obtain ⟨rfl, rfl⟩ : b = false ∧ m = [] := by simpa using h
      --> ⊢ ∀ (j : ℕ), j + (push false []).length = 2 * nruns q → ∀ a < A.dim (A.node 0 q j), A.wt κ q j (push false []) * A.hv 0 q j (push false []) a ≤ A.hv κ q j (push false []) a
      exact ih
    --> h : 0 < b.toNat + m.length
    intro j hj a ha
    --> j : ℕ;  hj : j + (push b m).length = 2 * nruns q;  ha : a < A.dim (A.node 0 q j)
    rw [length_push] at hj
    --> hj : j + (m.length + b.toNat) = 2 * nruns q
    simp only [wt, hv, fold_push h, mul, ok.dims κ hκ q hq (j + b.toNat) (by omega), mul_sum]
    refine sum_le_sum fun a' ha' => ?_
    --> a' : ℕ;  ha' : a' ∈ range (A.dim (A.node 0 q (j + b.toNat)))
    --> ⊢ ↑(A.fac κ q j b.toNat) / ↑A.one * fold (fun j b r => ↑(A.fac κ q j b) / ↑A.one * r) 1 (j + b.toNat) m * (↑(A.M (A.node 0 q j) (A.node 0 q (j + b.toNat)) a a') / ↑A.one * fold (fun j b => A.mul (A.node 0 q j) (A.node 0 q (j + b))) 1 (j + b.toNat) m a') ≤ ↑(A.M (A.node κ q j) (A.node κ q (j + b.toNat)) a a') / ↑A.one * fold (fun j b => A.mul (A.node κ q j) (A.node κ q (j + b))) 1 (j + b.toNat) m a'
    rw [mem_range] at ha'
    --> ha' : a' < A.dim (A.node 0 q (j + b.toNat))
    rw [mul_mul_mul_comm]
    --> ⊢ ↑(A.fac κ q j b.toNat) / ↑A.one * (… / ↑A.one) * (fold (fun j b r => ↑(A.fac κ q j b) / ↑A.one * r) 1 (j + b.toNat) m * …) ≤ …
    refine mul_le_mul ?_ (ih _ (by omega) a' ha') (mul_nonneg wt_nn (hv_nn _)) (by positivity)
    --> ⊢ ↑(A.fac κ q j b.toNat) / ↑A.one * (↑(A.M (A.node 0 q j) (A.node 0 q (j + b.toNat)) a a') / ↑A.one) ≤ ↑(A.M (A.node κ q j) (A.node κ q (j + b.toNat)) a a') / ↑A.one
    have := ok.one
    --> this : 0 < A.one
    field_simp
    --> ⊢ ↑(A.fac κ q j b.toNat) * … ≤ ↑A.one * …
    exact_mod_cast (ok.mats κ hκ q hq j (by omega) _ b.toNat_lt a ha a' ha').trans_eq (by ring)

theorem Ok.val_low (ok : A.Ok) (hs : Valid (p, l)) (a) :
    A.val p β 0 (a :: l) ⟨0, 0⟩ = β ⟨0, 0⟩ * A.hv 0 p 0 (0 :: l) 0 := by
  have hp : p < 22 := hs.lt
  rw [← ok.hv_pad (by omega) hp a]
  --> ⊢ A.val p β 0 (a :: l) ⟨0, 0⟩ = β ⟨0, 0⟩ * A.hv 0 p 0 (a :: l) 0
  refine fold_rel (fun i (v : Ix → ℝ) (f : ℕ → ℝ) => ∀ a < A.dim (A.node 0 p i), v ⟨0, a⟩ = β ⟨0, 0⟩ * f a)
    (n := 2 * nruns p) (by simp [ok.last, hp]) (fun i _ hi b hb v f h a _ => ?_) (by simpa using hs.symm.symm) 0
    (by simp [ok.first, hp])
  --> i : ℕ;  x✝¹ : 0 ≤ i;  hi : i < 2 * nruns p;  b : ℕ;  hb : b < 2;  v : Ix → ℝ;  f : ℕ → ℝ
  --> h : ∀ a < A.dim (A.node 0 p (i + b)), v ⟨0, a⟩ = β ⟨0, 0⟩ * f a;  x✝ : a < A.dim (A.node 0 p i)
  --> ⊢ (A.layers p).bwd i b v ⟨0, a⟩ = β ⟨0, 0⟩ * A.mul (A.node 0 p i) (A.node 0 p (i + b)) f a
  have h1 := ok.low p hp i (by omega)
  --> h1 : 2 < A.nT p i ∧ A.nd p i 0 = A.node 0 p i
  have h2 := ok.low p hp (i + b) (by omega)
  --> h2 : 2 < A.nT p (i + b) ∧ A.nd p (i + b) 0 = A.node 0 p (i + b)
  have e (t) (ht) := (ok.sign p hp i hi b hb 0 (by omega) t ht).resolve_left (by omega)
  --> e : ∀ t < A.nT p (i + b), A.adj p i b 0 t = 1 - 0 - t
  rw [bwd_eq, sum_eq_single_of_mem 0 (mem_range.2 (by omega)), e 0 (by omega), h1.2, h2.2]
  --> ⊢ ↑(1 - 0 - 0) * A.mul (A.node 0 p i) (A.node 0 p (i + b)) (fun x => v ⟨0, x⟩) a = …
  · simp only [mul, mul_sum]
    --> ⊢ ∑ i_1 ∈ range (A.dim (A.node 0 p (i + b))), ↑(1 - 0 - 0) * (↑(A.M (A.node 0 p i) (A.node 0 p (i + b)) a i_1) / ↑A.one * v ⟨0, i_1⟩) = ∑ i_1 ∈ range (A.dim (A.node 0 p (i + b))), β ⟨0, 0⟩ * (↑(A.M (A.node 0 p i) (A.node 0 p (i + b)) a i_1) / ↑A.one * f i_1)
    exact sum_congr rfl fun a ha => by rw [h a (mem_range.1 ha)]; push_cast; /-> x✝ : a✝ < A.dim (A.node 0 p i);  ha : a ∈ range (A.dim (A.node 0 p (i + b)))  ⊢ 1 * (↑(A.M (A.node 0 p i) (A.node 0 p (i + b)) a✝ a) / ↑A.one * (β ⟨0, 0⟩ * f a)) = β ⟨0, 0⟩ * (↑(A.M (A.node 0 p i) (A.node 0 p (i + b)) a✝ a) / ↑A.one * f a) -/ ring
  --> ⊢ ∀ b_1 ∈ range (A.nT p (i + b)), b_1 ≠ 0 → ↑(A.adj p i b 0 b_1) * A.mul (A.nd p i 0) (A.nd p (i + b) b_1) (fun x => v ⟨b_1, x⟩) a = 0
  · intro t ht _
    --> t : ℕ;  ht : t ∈ range (A.nT p (i + b));  a✝ : t ≠ 0
    --> ⊢ ↑(A.adj p i b 0 t) * A.mul (A.nd p i 0) (A.nd p (i + b) t) (fun x => v ⟨t, x⟩) a = 0
    simp [e t (mem_range.1 ht)]; /-> ⊢ 1 - t = 0 ∨ A.mul (A.nd p i 0) (A.nd p (i + b) t) (fun x => v ⟨t, x⟩) a = 0 -/ omega

theorem Top.val_push (top : A.Top p β) {c : Bool} (hi : i + (push c l).length = 2 * nruns p) (t0 : 0 < t)
    (ht : t < A.nT p i) (ha : a < A.dim (A.nd p i t)) :
    (A.layers p).bwd i c.toNat (A.val p β (i + c.toNat) l) ⟨t, a⟩ ≤ A.val p β i (push c l) ⟨t, a⟩ := by
  by_cases h : 0 < c.toNat + l.length
  --> h : 0 < c.toNat + l.length
  · rw [val, fold_push h]
  --> h : ¬0 < c.toNat + l.length
  obtain ⟨rfl, rfl⟩ : c = false ∧ l = [] := by simpa using h
  --> ⊢ (A.layers p).bwd i false.toNat (A.val p β (i + false.toNat) []) ⟨t, a⟩ ≤ A.val p β i (push false []) ⟨t, a⟩
  obtain rfl : i = _ := hi
  --> ht : t < A.nT p (2 * nruns p);  ha : a < A.dim (A.nd p (2 * nruns p) t)
  --> ⊢ (A.layers p).bwd (2 * nruns p) false.toNat (A.val p β (2 * nruns p + false.toNat) []) ⟨t, a⟩ ≤ A.val p β (2 * nruns p) (push false []) ⟨t, a⟩
  exact top.loop _ (mem_S.2 ⟨ht, ha⟩) t0

/-- Distinct words of nodes need distinct paths. -/
theorem Sim.sum_le {ι : Type} {R} (sim : A.Sim p κ R) (ok : A.Ok) (top : A.Top p β) (hκ : κ < 3) (n : ℕ)
    (X : Finset ι) (q j : ι → ℕ) (m : ι → List ℕ) (hl : span l ≤ n) (hm : ∀ x ∈ X, span (m x) ≤ n)
    (hR : ∀ x ∈ X, R (q x) i (j x) t l (m x)) (ha : a < A.dim (A.nd p i t))
    (inj : ∀ x ∈ X, ∀ y ∈ X, m x = m y →
      (∀ e ≤ (m x).length, A.node κ (q x) (j x + e) = A.node κ (q y) (j y + e)) → x = y) :
    ∑ x ∈ X, β ⟨0, 0⟩ * A.hv κ (q x) (j x) (m x) a ≤ A.val p β i l ⟨t, a⟩ := by
  induction n generalizing X j m l i t a <;> rcases X.eq_empty_or_nonempty with rfl | ⟨z, hz⟩
  --> hl : span l ≤ 0;  hm : ∀ x ∈ ∅, span (m x) ≤ 0;  hR : ∀ x ∈ ∅, R (q x) i (j x) t l (m x)
  --> inj : ∀ x ∈ ∅, ∀ y ∈ ∅, …  ⊢ ∑ x ∈ ∅, β ⟨0, 0⟩ * A.hv κ (q x) (j x) (m x) a ≤ A.val p β i l ⟨t, a⟩
  any_goals exact val_nn top.nonneg _
  --> hl : span l ≤ 0;  hm : ∀ x ∈ X, span (m x) ≤ 0;  z : ι;  hz : z ∈ X
  all_goals obtain ⟨hq, t0, ht, e, hi, hj⟩ := sim.here (hR z hz)
  --> hq : q z < 22;  t0 : 0 < t;  ht : t < A.nT p i;  e : A.nd p i t = A.node κ (q z) (j z)
  --> hi : i + l.length = 2 * nruns p;  hj : j z + (m z).length = 2 * nruns (q z)
  · simp only [Nat.le_zero, span_eq_zero] at hl hm
    --> hl : l = [];  hm : ∀ x ∈ X, m x = []
    subst hl
    --> hR : ∀ x ∈ X, R (q x) i (j x) t [] (m x);  hi : i + [].length = 2 * nruns p
    --> ⊢ ∑ x ∈ X, β ⟨0, 0⟩ * A.hv κ (q x) (j x) (m x) a ≤ A.val p β i [] ⟨t, a⟩
    rw [sum_eq_single_of_mem z hz fun x hx ne => (ne (inj x hx z hz (by rw [hm x hx, hm z hz]) ?_)).elim]
    --> ⊢ β ⟨0, 0⟩ * A.hv κ (q z) (j z) (m z) a ≤ A.val p β i [] ⟨t, a⟩
    · obtain rfl : i = _ := hi
      --> ha : a < A.dim (A.nd p (2 * nruns p) t);  ht : t < A.nT p (2 * nruns p)
      --> e : A.nd p (2 * nruns p) t = A.node κ (q z) (j z)
      --> hR : ∀ x ∈ X, R (q x) (2 * nruns p) (j x) t [] (m x)
      --> ⊢ β ⟨0, 0⟩ * A.hv κ (q z) (j z) (m z) a ≤ A.val p β (2 * nruns p) [] ⟨t, a⟩
      rw [hm z hz] at hj ⊢
      --> hj : j z + [].length = 2 * nruns (q z)
      --> ⊢ β ⟨0, 0⟩ * A.hv κ (q z) (j z) [] a ≤ A.val p β (2 * nruns p) [] ⟨t, a⟩
      obtain rfl : a = 0 := by rwa [e, (ok.last hκ hq (j := j z) hj).1, Nat.lt_one_iff] at ha
      --> ⊢ β ⟨0, 0⟩ * A.hv κ (q z) (j z) [] 0 ≤ A.val p β (2 * nruns p) [] ⟨t, 0⟩
      simpa [hv, val] using top.final κ hκ _ hq t ht (hj ▸ e)
    --> x : ι;  hx : x ∈ X;  ne : x ≠ z
    --> ⊢ ∀ e ≤ (m x).length, A.node κ (q x) (j x + e) = A.node κ (q z) (j z + e)
    · simp [hm x hx, ← e, (sim.here (hR x hx)).2.2.2.1]
  --> a✝ : ∀ {i t a : ℕ} {l : List ℕ} (X : Finset ι) (j : ι → ℕ) (m : ι → List ℕ), span l ≤ n✝ → (∀ x ∈ X, span (m x) ≤ n✝) → (∀ x ∈ X, R (q x) i (j x) t l (m x)) → a < A.dim (A.nd p i t) → (∀ x ∈ X, ∀ y ∈ X, m x = m y → (∀ e ≤ (m x).length, A.node κ (q x) (j x + e) = A.node κ (q y) (j y + e)) → x = y) → ∑ x ∈ X, β ⟨0, 0⟩ * A.hv κ (q x) (j x) (m x) a ≤ A.val p β i l ⟨t, a⟩
  --> hl : span l ≤ n✝ + 1;  hm : ∀ x ∈ X, span (m x) ≤ n✝ + 1;  hq : q z < 22;  t0 : 0 < t
  --> ht : t < A.nT p i;  e : A.nd p i t = A.node κ (q z) (j z);  hi : i + l.length = 2 * nruns p
  --> hj : j z + (m z).length = 2 * nruns (q z)
  rename_i n ih
  --> ih : ∀ {i t a : ℕ} {l : List ℕ} (X : Finset ι) (j : ι → ℕ) (m : ι → List ℕ), span l ≤ n → (∀ x ∈ X, span (m x) ≤ n) → (∀ x ∈ X, R (q x) i (j x) t l (m x)) → a < A.dim (A.nd p i t) → (∀ x ∈ X, ∀ y ∈ X, m x = m y → (∀ e ≤ (m x).length, A.node κ (q x) (j x + e) = A.node κ (q y) (j y + e)) → x = y) → ∑ x ∈ X, β ⟨0, 0⟩ * A.hv κ (q x) (j x) (m x) a ≤ A.val p β i l ⟨t, a⟩
  --> hl : span l ≤ n + 1;  hm : ∀ x ∈ X, span (m x) ≤ n + 1
  obtain ⟨c, l, rfl⟩ := exists_push l
  --> c : Bool;  hl : span (push c l) ≤ n + 1;  hR : ∀ x ∈ X, R (q x) i (j x) t (push c l) (m x)
  --> hi : i + (push c l).length = 2 * nruns p
  --> ⊢ ∑ x ∈ X, β ⟨0, 0⟩ * A.hv κ (q x) (j x) (m x) a ≤ A.val p β i (push c l) ⟨t, a⟩
  obtain ⟨b, m, rfl⟩ : ∃ (b : ι → Bool) (m' : ι → List ℕ), m = fun x => push (b x) (m' x) :=
    ⟨_, _, funext fun x => (push_pop (m x)).symm⟩
  --> ⊢ ∑ x ∈ X, β ⟨0, 0⟩ * A.hv κ (q x) (j x) ((fun x => push (b x) (m x)) x) a ≤ A.val p β i (push c l) ⟨t, a⟩
  choose! T hT hR' using fun x hx => sim.next (hR x hx)
  --> T : ι → ℕ;  hT : ∀ x ∈ X, 0 < A.adj p i c.toNat t (T x)
  --> hR' : ∀ x ∈ X, R (q x) (i + c.toNat) (j x + (b x).toNat) (T x) l (m x)
  have e0 (x) (hx : x ∈ X) := (sim.here (hR x hx)).2.2.2.1
  --> e0 : ∀ x ∈ X, A.nd p i t = A.node κ (q x) (j x)
  have e1 (x) (hx : x ∈ X) := (sim.here (hR' x hx)).2.2.2.1
  --> e1 : ∀ x ∈ X, A.nd p (i + c.toNat) (T x) = A.node κ (q x) (j x + (b x).toNat)
  refine le_trans ?_ (top.val_push hi t0 ht ha)
  --> ⊢ … ≤ (A.layers p).bwd i c.toNat (A.val p β (i + c.toNat) l) ⟨t, a⟩
  rw [bwd_eq, ← sum_fiberwise_of_maps_to (g := T) fun x hx => mem_range.2 (sim.here (hR' x hx)).2.2.1]
  --> ⊢ ∑ j_1 ∈ range (A.nT p (i + c.toNat)), ∑ i ∈ X with T i = j_1, β ⟨0, 0⟩ * A.hv κ (q i) (j i) ((fun x => push (b x) (m x)) i) a ≤ ∑ t' ∈ range (A.nT p (i + c.toNat)), ↑(A.adj p i c.toNat t t') * A.mul (A.nd p i t) (A.nd p (i + c.toNat) t') (fun x => A.val p β (i + c.toNat) l ⟨t', x⟩) a
  refine sum_le_sum fun t' _ => ?_
  --> t' : ℕ;  x✝ : t' ∈ range (A.nT p (i + c.toNat))  ⊢ ∑ i ∈ X with T i = t', … ≤ …
  have nn := @mul_nn A (A.nd p i t) (A.nd p (i + c.toNat) t') (A.val p β (i + c.toNat) l ⟨t', ·⟩)
    (fun _ => val_nn top.nonneg _) a
  --> nn : 0 ≤ A.mul (A.nd p i t) (A.nd p (i + c.toNat) t') (fun x => A.val p β (i + c.toNat) l ⟨t', x⟩) a
  rcases {x ∈ X | T x = t'}.eq_empty_or_nonempty with h | ⟨y, hy⟩
  --> h : {x ∈ X | T x = t'} = ∅
  · rw [h, sum_empty]; /-> ⊢ 0 ≤ ↑(A.adj p i c.toNat t t') * A.mul (A.nd p i t) (A.nd p (i + c.toNat) t') (fun x => A.val p β (i + c.toNat) l ⟨t', x⟩) a -/ positivity
  --> y : ι;  hy : y ∈ {x ∈ X | T x = t'}
  rw [mem_filter] at hy
  --> hy : y ∈ X ∧ T y = t'
  refine le_trans ?_ (le_mul_of_one_le_left nn (Nat.one_le_cast.2 (hy.2 ▸ hT y hy.1)))
  --> ⊢ ∑ i ∈ X with T i = t', β ⟨0, 0⟩ * A.hv κ (q i) (j i) ((fun x => push (b x) (m x)) i) a ≤ A.mul (A.nd p i t) (A.nd p (i + c.toNat) t') (fun x => A.val p β (i + c.toNat) l ⟨t', x⟩) a
  trans ∑ x ∈ X with T x = t', β ⟨0, 0⟩ * A.mul (A.nd p i t) (A.nd p (i + c.toNat) t') (A.hv κ (q x) (j x + (b x).toNat) (m x)) a
  --> ⊢ … ≤ ∑ x ∈ X with T x = t', β ⟨0, 0⟩ * A.mul (A.nd p i t) (A.nd p (i + c.toNat) t') (A.hv κ (q x) (j x + (b x).toNat) (m x)) a
  · refine sum_le_sum fun x hx => ?_
    --> x : ι;  hx : x ∈ {i ∈ X | T i = t'}
    --> ⊢ β ⟨0, 0⟩ * A.hv κ (q x) (j x) ((fun x => push (b x) (m x)) x) a ≤ …
    rw [mem_filter] at hx
    --> hx : x ∈ X ∧ T x = t'
    have h := sim.here (hR x hx.1)
    --> h : q x < 22 ∧ 0 < t ∧ t < A.nT p i ∧ A.nd p i t = A.node κ (q x) (j x) ∧ i + (push c l).length = 2 * nruns p ∧ j x + ((fun x => push (b x) (m x)) x).length = 2 * nruns (q x)
    rw [ok.hv_push hκ h.1 h.2.2.2.2.2 (e0 x hx.1 ▸ ha), ← e0 x hx.1, ← e1 x hx.1, hx.2]
  --> ⊢ ∑ x ∈ X with T x = t', β ⟨0, 0⟩ * A.mul (A.nd p i t) (A.nd p (i + c.toNat) t') (A.hv κ (q x) (j x + (b x).toNat) (m x)) a ≤ …
  simp only [mul, mul_sum, mul_left_comm (β _)]
  --> ⊢ ∑ x ∈ X with T x = t', ∑ x_1 ∈ range (A.dim (A.nd p (i + c.toNat) t')), ↑(A.M (A.nd p i t) (A.nd p (i + c.toNat) t') a x_1) / ↑A.one * (β ⟨0, 0⟩ * A.hv κ (q x) (j x + (b x).toNat) (m x) x_1) ≤ ∑ x ∈ range (A.dim (A.nd p (i + c.toNat) t')), ↑(A.M (A.nd p i t) (A.nd p (i + c.toNat) t') a x) / ↑A.one * A.val p β (i + c.toNat) l ⟨t', x⟩
  rw [sum_comm]
  --> ⊢ ∑ y ∈ …, ∑ x ∈ X with T x = t', ↑(A.M (A.nd p i t) (A.nd p (i + c.toNat) t') a y) / ↑A.one * (β ⟨0, 0⟩ * A.hv κ (q x) (j x + (b x).toNat) (m x) y) ≤ …
  refine sum_le_sum fun a' ha' => ?_
  --> a' : ℕ;  ha' : a' ∈ range (A.dim (A.nd p (i + c.toNat) t'))
  --> ⊢ ∑ x ∈ X with T x = t', ↑(A.M (A.nd p i t) (A.nd p (i + c.toNat) t') a a') / ↑A.one * (β ⟨0, 0⟩ * A.hv κ (q x) (j x + (b x).toNat) (m x) a') ≤ ↑(A.M (A.nd p i t) (A.nd p (i + c.toNat) t') a a') / ↑A.one * A.val p β (i + c.toNat) l ⟨t', a'⟩
  rw [← mul_sum]
  --> ⊢ … * ∑ i ∈ X with T i = t', β ⟨0, 0⟩ * A.hv κ (q i) (j i + (b i).toNat) (m i) a' ≤ …
  gcongr
  --> ⊢ … ≤ A.val p β (i + c.toNat) l ⟨t', a'⟩
  refine ih _ _ m (by have := span_push c l; omega) ?_ ?_ (mem_range.1 ha') ?_ <;> simp only [mem_filter]
  --> ⊢ ∀ (x : ι), x ∈ X ∧ T x = t' → span (m x) ≤ n
  · intro x hx
    --> x : ι;  hx : x ∈ X ∧ T x = t'
    have : span (push _ _) ≤ _ := hm x hx.1
    --> this : span (push (b x) (m x)) ≤ n + 1
    have := span_push (b x) (m x)
    --> this : span (push (b x) (m x)) - 1 = span (m x)
    omega
  --> ⊢ ∀ (x : ι), x ∈ X ∧ T x = t' → R (q x) (i + c.toNat) (j x + (b x).toNat) t' l (m x)
  · exact fun x hx => hx.2 ▸ hR' x hx.1
  --> ⊢ ∀ (x : ι), x ∈ X ∧ T x = t' → ∀ (y : ι), y ∈ X ∧ T y = t' → m x = m y → (∀ e ≤ (m x).length, A.node κ (q x) (j x + (b x).toNat + e) = A.node κ (q y) (j y + (b y).toNat + e)) → x = y
  have mono (x y) (hx : x ∈ X ∧ T x = t') (hy : y ∈ X ∧ T y = t') (h1 : b x) : b y := by
    by_contra h2
    --> h2 : ¬b y = true  ⊢ False
    have h := sim.here (hR' x hx.1)
    --> h : q x < 22 ∧ 0 < T x ∧ T x < A.nT p (i + c.toNat) ∧ A.nd p (i + c.toNat) (T x) = A.node κ (q x) (j x + (b x).toNat) ∧ i + c.toNat + l.length = 2 * nruns p ∧ j x + (b x).toNat + (m x).length = 2 * nruns (q x)
    have h' := e1 y hy.1
    --> h' : A.nd p (i + c.toNat) (T y) = A.node κ (q y) (j y + (b y).toNat)
    simp only [h1, Bool.eq_false_iff.2 h2, hx.2, hy.2, Bool.toNat_true, Bool.toNat_false, add_zero] at h h'
    --> h : q x < 22 ∧ 0 < t' ∧ t' < A.nT p (i + c.toNat) ∧ A.nd p (i + c.toNat) t' = A.node κ (q x) (j x + 1) ∧ … ∧ j x + 1 + (m x).length = 2 * nruns (q x)
    --> h' : A.nd p (i + c.toNat) t' = A.node κ (q y) (j y)
    exact ok.ne κ hκ _ h.1 (j x) (by omega) (by rw [← e0 x hx.1, e0 y hy.1, ← h', h.2.2.2.1])
  intro x hx y hy em h
  --> hy✝ : y✝ ∈ X ∧ T y✝ = t';  x : ι;  hx : x ∈ X ∧ T x = t';  em : m x = m y
  --> h : ∀ e ≤ (m x).length, A.node κ (q x) (j x + (b x).toNat + e) = A.node κ (q y) (j y + (b y).toNat + e)
  have eb : b x = b y := Bool.eq_iff_iff.2 ⟨mono x y hx hy, mono y x hy hx⟩
  refine inj x hx.1 y hy.1 (by simp only [eb, em]) fun e he => ?_
  --> e : ℕ;  he : e ≤ ((fun x => push (b x) (m x)) x).length
  --> ⊢ A.node κ (q x) (j x + e) = A.node κ (q y) (j y + e)
  rcases e.eq_zero_or_pos with rfl | pos
  --> e : A.nd p i t = A.node κ (q z) (j z);  he : 0 ≤ ((fun x => push (b x) (m x)) x).length
  --> ⊢ A.node κ (q x) (j x + 0) = A.node κ (q y) (j y + 0)
  · exact (e0 x hx.1).symm.trans (e0 y hy.1)
  --> pos : e > 0
  have := (b x).toNat_le
  --> this : (b x).toNat ≤ 1
  rw [length_push] at he
  --> he : e ≤ (m x).length + (b x).toNat
  rw [← eb] at h
  --> h : ∀ e ≤ (m x).length, A.node κ (q x) (j x + (b x).toNat + e) = A.node κ (q y) (j y + (b x).toNat + e)
  convert h (e - (b x).toNat) (by omega) using 2 <;> omega

theorem Sim.sum_le_root {ι : Type} {R} (sim : A.Sim p κ R) (ok : A.Ok) (top : A.Top p β) (hκ : κ < 3)
    (X : Finset ι) (q : ι → ℕ) (m : ι → List ℕ) (hR : ∀ x ∈ X, R (q x) 0 0 κ l (m x))
    (inj : ∀ x y, m x = m y → q x = q y → x = y) :
    β ⟨0, 0⟩ * ∑ x ∈ X, A.hv κ (q x) 0 (m x) 0 ≤ A.val p β 0 l ⟨κ, 0⟩ := by
  rw [mul_sum]
  --> ⊢ ∑ i ∈ X, β ⟨0, 0⟩ * A.hv κ (q i) 0 (m i) 0 ≤ A.val p β 0 l ⟨κ, 0⟩
  rcases X.eq_empty_or_nonempty with rfl | ⟨z, hz⟩
  --> hR : ∀ x ∈ ∅, R (q x) 0 0 κ l (m x)
  --> ⊢ ∑ i ∈ ∅, β ⟨0, 0⟩ * A.hv κ (q i) 0 (m i) 0 ≤ A.val p β 0 l ⟨κ, 0⟩
  · exact val_nn top.nonneg _
  --> z : ι;  hz : z ∈ X
  have h := sim.here (hR z hz)
  --> h : q z < 22 ∧ 0 < κ ∧ κ < A.nT p 0 ∧ A.nd p 0 κ = A.node κ (q z) 0 ∧ 0 + l.length = 2 * nruns p ∧ 0 + (m z).length = 2 * nruns (q z)
  refine sim.sum_le ok top hκ (span l ⊔ X.sup (span ∘ m)) X q 0 m le_sup_left
    (fun x hx => le_sup_of_le_right (le_sup (f := span ∘ m) hx)) hR (by simp [h, ok.first hκ]) fun x hx y hy e H => ?_
  --> x : ι;  hx : x ∈ X;  y : ι;  hy : y ∈ X;  e : m x = m y
  --> H : ∀ e ≤ (m x).length, A.node κ (q x) (0 x + e) = A.node κ (q y) (0 y + e)  ⊢ x = y
  have h := sim.here (hR x hx)
  --> h : q x < 22 ∧ 0 < κ ∧ κ < A.nT p 0 ∧ A.nd p 0 κ = A.node κ (q x) 0 ∧ 0 + l.length = 2 * nruns p ∧ 0 + (m x).length = 2 * nruns (q x)
  refine inj x y e ((ok.inj κ hκ _ h.1 _ (sim.here (hR y hy)).1).resolve_right (prod_ne_zero_iff.2 fun j hj => ?_))
  --> j : ℕ;  hj : j ∈ range (2 * nruns (q x) + 1)
  --> ⊢ (if A.node κ (q x) j = A.node κ (q y) j then 1 else 0) ≠ 0
  simpa using H j (by rw [mem_range] at hj; /-> hj : j < 2 * nruns (q x) + 1  ⊢ j ≤ (m x).length -/ omega)

theorem wt_cons : A.wt κ q j (a :: m) =
    (A.fac κ q j 0 / A.one) ^ a * (A.fac κ q j 1 / A.one * A.wt κ q (j + 1) m) := mul_left_iterate_apply _ _

theorem wt_eq : A.wt κ q j m =
    ∏ i ∈ range m.length, (A.fac κ q (i + j) 1 / A.one * (A.fac κ q (i + j) 0 / A.one) ^ m.getD i 0 : ℝ) := by
  induction m generalizing j with
  --> ⊢ A.wt κ q j [] = ∏ i ∈ range [].length, ↑(A.fac κ q (i + j) 1) / ↑A.one * (↑(A.fac κ q (i + j) 0) / ↑A.one) ^ [].getD i 0
  | nil => rfl
  | cons a m ih =>
    --> a : ℕ
    --> ih : ∀ {j : ℕ}, A.wt κ q j m = ∏ i ∈ range m.length, ↑(A.fac κ q (i + j) 1) / ↑A.one * (↑(A.fac κ q (i + j) 0) / ↑A.one) ^ m.getD i 0
    --> ⊢ A.wt κ q j (a :: m) = ∏ i ∈ range (a :: m).length, ↑(A.fac κ q (i + j) 1) / ↑A.one * (↑(A.fac κ q (i + j) 0) / ↑A.one) ^ (a :: m).getD i 0
    rw [wt_cons, ih, List.length_cons, prod_range_succ']
    --> ⊢ (↑(A.fac κ q j 0) / ↑A.one) ^ a * (↑(A.fac κ q j 1) / ↑A.one * ∏ i ∈ range m.length, ↑(A.fac κ q (i + (j + 1)) 1) / ↑A.one * (↑(A.fac κ q (i + (j + 1)) 0) / ↑A.one) ^ m.getD i 0) = (∏ k ∈ range m.length, ↑(A.fac κ q (k + 1 + j) 1) / ↑A.one * (↑(A.fac κ q (k + 1 + j) 0) / ↑A.one) ^ (a :: m).getD (k + 1) 0) * (↑(A.fac κ q (0 + j) 1) / ↑A.one * (↑(A.fac κ q (0 + j) 0) / ↑A.one) ^ (a :: m).getD 0 0)
    simp only [List.getD_cons_succ, List.getD_cons_zero, add_assoc, add_comm 1, zero_add]; /-> ⊢ … = (∏ x ∈ range m.length, ↑(A.fac κ q (x + (j + 1)) 1) / ↑A.one * (↑(A.fac κ q (x + (j + 1)) 0) / ↑A.one) ^ m.getD x 0) * (↑(A.fac κ q j 1) / ↑A.one * (↑(A.fac κ q j 0) / ↑A.one) ^ a) -/ ring

theorem pow_cells_le {x : ℝ} {n : ℕ} (hx : 0 ≤ x) (h : ∀ j < n, ∀ b < 2, x ^ (j % 2) ≤ A.fac κ q j b / A.one)
    (hj : j + m.length = n) : x ^ cells j m ≤ A.wt κ q j m := by
  induction m generalizing j with
  --> hj : j + [].length = n  ⊢ x ^ cells j [] ≤ A.wt κ q j []
  | nil => simp [cells, wt]
  | cons a m ih =>
    --> a : ℕ;  ih : ∀ {j : ℕ}, j + m.length = n → x ^ cells j m ≤ A.wt κ q j m;  hj : j + (a :: m).length = n
    --> ⊢ x ^ cells j (a :: m) ≤ A.wt κ q j (a :: m)
    rw [List.length_cons] at hj
    --> hj : j + (m.length + 1) = n
    rw [wt_cons, cells, pow_add, pow_mul, pow_succ, mul_assoc]
    --> ⊢ (x ^ (j % 2)) ^ a * (x ^ (j % 2) * x ^ cells (j + 1) m) ≤ (↑(A.fac κ q j 0) / ↑A.one) ^ a * (↑(A.fac κ q j 1) / ↑A.one * A.wt κ q (j + 1) m)
    gcongr
    --> ⊢ x ^ (j % 2) ≤ ↑(A.fac κ q j 0) / ↑A.one
    exacts [h _ (by omega) _ (by omega), h _ (by omega) _ (by omega), ih (by omega)]

theorem le_fut_run {x : ℝ} {h : State → ENNReal} {s : State} (hs : Valid s) {n : ℕ}
    (hn : ∀ i < nruns s.1, ∃ y ≤ (n : ℤ), seg (0 :: s.2) y = 2 * i + 1) :
    .ofReal (x ^ size (0, [n])) * h (0, [n]) ≤ fut x h s := by
  have lt : step s 0 [n] < 22 := step_lt_iff.2 ⟨hs, by simp, fun c _ hl i hi => by
    --> c : ℕ → Prop;  x✝ : Resp s.1 c;  hl : Link s.2 0 [n] c fun x => False;  i : ℕ;  hi : i < nruns s.1
    --> ⊢ ¬c i
    obtain ⟨y, hy, e⟩ := hn i hi
    --> y : ℤ;  hy : y ≤ ↑n;  e : seg (0 :: s.2) y = 2 * i + 1
    have := seg_odd hs.length.1 (y := y) (by omega)
    --> this : 0 ≤ y ∧ y < ↑(span s.2)
    have := hl y (by simp [e]) (by simp only [seg]; /-> ⊢ (if y < ↑0 then 0 else (if y - ↑0 - 1 < ↑n then 0 else 0 + 1) + 1) % 2 = 1 -/ split_ifs <;> omega)
    --> this : c (seg (0 :: s.2) (y + 0) / 2) ↔ (fun x => False) (seg [0, n] y / 2)
    simpa [e, show (2 * i + 1) / 2 = i by omega] using this⟩
  have st : Step s 0 (0, [n]) := ⟨by simp, by
    --> ⊢ step s 0 (0, [n]).2 = (0, [n]).1
    have := (valid_of_step lt).2
    --> this : Valid (step s 0 [n], [n])
    simp only [Valid, nruns, List.length_singleton] at this ⊢
    --> this : 1 + 1 = 2 * if step s 0 [n] < 1 then 1 else if step s 0 [n] < 3 then 2 else if step s 0 [n] < 8 then 3 else if step s 0 [n] < 22 then 4 else 0
    --> ⊢ step s 0 [n] = 0
    split_ifs at this <;> omega⟩
  refine le_trans ?_ (ENNReal.le_tsum (0, [n]))
  --> ⊢ … ≤ ↑(N s (0, [n])) * (ENNReal.ofReal (mass x (0, [n])) * h (0, [n]))
  rw [mass, if_pos st.valid.2]
  --> ⊢ … ≤ ↑(N s (0, [n])) * (ENNReal.ofReal (x ^ size (0, [n])) * h (0, [n]))
  exact le_mul_of_one_le_left' st.one_le_N

theorem hasGap {x : ℝ} {w : State → ℝ} (ok : A.Ok) (hx : 0 < x) (dom : ∀ p < 22, A.Dominated p)
    (simF : ∀ p < 22, ∃ R, A.Sim p 1 R ∧ ∀ l m, out (scan (init p) l m) < 22 → R (out (scan (init p) l m)) 0 0 1 l m)
    (simJ : ∀ p < 22, ∃ R, A.Sim p 2 R ∧ ∀ q l, J p q = 1 → l.length = 2 * nruns p → R q 0 0 2 l l)
    (facF : ∀ q < 22, ∀ j < 2 * nruns q, ∀ b < 2, x ^ (j % 2) ≤ A.fac 1 q j b / A.one)
    (pos : 0 < A.hv 0 0 0 [0, 1] 0) (hw : ∀ s, Valid s → 1 ≤ w s * A.wt 2 s.1 0 (0 :: s.2)) : HasGap x w := by
  let h (s : State) := A.hv 0 s.1 0 (0 :: s.2) 0
  have h0 (s) : 0 ≤ h s := hv_nn _
  have w0 (s) (hs : Valid s) : 0 < w s := pos_of_mul_pos_left (one_pos.trans_le (hw s hs)) wt_nn
  have main (s) (hs : Valid s) (ne : s ≠ s0) :
      fut x (fun t => .ofReal (h t)) s + .ofReal (Jop (fun t => h t / w t) s) ≤ .ofReal (h s) := by
    obtain ⟨β, top, dom⟩ := dom _ hs.lt
    --> β : Ix → ℝ;  top : A.Top s.1 β
    --> dom : ∀ (a : ℕ) (l : List ℕ), Valid (s.1, l) → (s.1, l) ≠ s0 → A.val s.1 β 0 (a :: l) ⟨1, 0⟩ + A.val s.1 β 0 (a :: l) ⟨2, 0⟩ ≤ A.val s.1 β 0 (a :: l) ⟨0, 0⟩
    obtain ⟨R, simF, hF⟩ := simF _ hs.lt
    --> R : ℕ → ℕ → ℕ → ℕ → List ℕ → List ℕ → Prop;  simF : A.Sim s.1 1 R
    --> hF : ∀ (l m : List ℕ), out (scan (init s.1) l m) < 22 → R (out (scan (init s.1) l m)) 0 0 1 l m
    obtain ⟨R', simJ, hJ⟩ := simJ _ hs.lt
    --> R' : ℕ → ℕ → ℕ → ℕ → List ℕ → List ℕ → Prop;  simJ : A.Sim s.1 2 R'
    --> hJ : ∀ (q : ℕ) (l : List ℕ), J s.1 q = 1 → l.length = 2 * nruns s.1 → R' q 0 0 2 l l
    let S := ∑ q ∈ range 22 with J s.1 q = 1, A.hv 2 q 0 (0 :: s.2) 0
    have hS : Jop (fun t => h t / w t) s ≤ S := by
      simp only [S, sum_filter]
      --> ⊢ Jop (fun t => h t / w t) s ≤ ∑ a ∈ range 22, if J s.1 a = 1 then A.hv 2 a 0 (0 :: s.2) 0 else 0
      refine sum_le_sum fun q _ => ?_
      --> q : ℕ;  x✝ : q ∈ range 22
      --> ⊢ ↑(J s.1 q) * (fun t => h t / w t) (q, s.2) ≤ if J s.1 q = 1 then A.hv 2 q 0 (0 :: s.2) 0 else 0
      rcases Nat.le_one_iff_eq_zero_or_eq_one.1 (J_le_one s.1 q) with e | e
      --> e : J s.1 q = 0
      · simp [e]
      --> e : J s.1 q = 1
      have v : Valid (q, s.2) := hs.of_J (by omega)
      simp only [e, if_true, Nat.cast_one, one_mul]
      --> ⊢ h (q, s.2) / w (q, s.2) ≤ A.hv 2 q 0 (0 :: s.2) 0
      refine le_trans ?_ (ok.wt_hv (by omega) v 0)
      --> ⊢ h (q, s.2) / w (q, s.2) ≤ A.wt 2 q 0 (0 :: s.2) * A.hv 0 q 0 (0 :: s.2) 0
      rw [div_le_iff₀' (w0 _ v), ← mul_assoc]
      --> ⊢ h (q, s.2) ≤ w (q, s.2) * A.wt 2 q 0 (0 :: s.2) * A.hv 0 q 0 (0 :: s.2) 0
      exact le_mul_of_one_le_left (h0 _) (hw _ v)
    let H (q m) : ℝ := if q < 22 then A.hv 1 q 0 m 0 else 0
    have H0 (q m) : 0 ≤ H q m := ite_nonneg (hv_nn _) le_rfl
    have key (a) (X) : ∑ m ∈ X, H (out (scan (init s.1) (a :: s.2) m)) m ≤ h s - S := by
      let q (m) := out (scan (init s.1) (a :: s.2) m)
      have h1 := simF.sum_le_root ok top (by omega) {m ∈ X | q m < 22} q id
        (fun m hm => hF _ m (mem_filter.1 hm).2) fun _ _ e _ => e
      --> h1 : β ⟨0, 0⟩ * ∑ x ∈ X with q x < 22, A.hv 1 (q x) 0 (id x) 0 ≤ A.val s.1 β 0 (a :: s.2) ⟨1, 0⟩
      have h2 := simJ.sum_le_root ok top (by omega) {q ∈ range 22 | J s.1 q = 1} id (fun _ => a :: s.2)
        (fun q hq => hJ q _ (mem_filter.1 hq).2 hs) fun _ _ _ e => e
      --> h2 : β ⟨0, 0⟩ * ∑ x ∈ range 22 with J s.1 x = 1, A.hv 2 (id x) 0 (a :: s.2) 0 ≤ A.val s.1 β 0 (a :: s.2) ⟨2, 0⟩
      rw [sum_filter] at h1
      --> h1 : (β ⟨0, 0⟩ * ∑ a ∈ X, if q a < 22 then A.hv 1 (q a) 0 (id a) 0 else 0) ≤ A.val s.1 β 0 (a :: s.2) ⟨1, 0⟩
      rw [sum_congr rfl fun q hq => ok.hv_pad (q := id q) (by omega) (mem_range.1 (mem_filter.1 hq).1) a] at h2
      --> h2 : β ⟨0, 0⟩ * ∑ q ∈ range 22 with J s.1 q = 1, A.hv 2 (id q) 0 (0 :: s.2) 0 ≤ A.val s.1 β 0 (a :: s.2) ⟨2, 0⟩
      have h3 := (add_le_add h1 h2).trans (dom a _ hs ne)
      --> h3 : (β ⟨0, 0⟩ * ∑ a ∈ X, if q a < 22 then A.hv 1 (q a) 0 (id a) 0 else 0) + β ⟨0, 0⟩ * ∑ q ∈ range 22 with J s.1 q = 1, A.hv 2 (id q) 0 (0 :: s.2) 0 ≤ A.val s.1 β 0 (a :: s.2) ⟨0, 0⟩
      rw [ok.val_low hs, ← mul_add] at h3
      --> h3 : β ⟨0, 0⟩ * ((∑ a ∈ X, …) + …) ≤ β ⟨0, 0⟩ * A.hv 0 s.1 0 (0 :: s.2) 0
      exact le_sub_iff_add_le.2 (le_of_mul_le_mul_left h3 top.pos)
    rw [← sub_add_cancel (h s) S, ENNReal.ofReal_add (key 0 ∅) (sum_nonneg fun _ _ => hv_nn _)]
    --> ⊢ … ≤ ENNReal.ofReal (h s - S) + ENNReal.ofReal (∑ i ∈ range 22 with J s.1 i = 1, A.hv 2 i 0 (0 :: s.2) 0)
    refine add_le_add (fut_le (fun q m => .ofReal (H q m)) (fun q b m v => ?_) fun a n => ?_) (by gcongr)
    --> q b : ℕ;  m : List ℕ;  v : Valid (q, m)
    --> ⊢ ENNReal.ofReal (x ^ cells 1 m) * ENNReal.ofReal (h (q, m)) ≤ ENNReal.ofReal (H q (b :: m))
    · rw [← ENNReal.ofReal_mul' (h0 _)]
      --> ⊢ ENNReal.ofReal (x ^ cells 1 m * h (q, m)) ≤ ENNReal.ofReal (H q (b :: m))
      refine ENNReal.ofReal_le_ofReal (le_trans ?_ ((ok.wt_hv (by omega) v b).trans (if_pos v.lt).ge))
      --> ⊢ x ^ cells 1 m * h (q, m) ≤ A.wt 1 q 0 (0 :: m) * A.hv 0 q 0 (0 :: m) 0
      refine mul_le_mul_of_nonneg_right ?_ (h0 _)
      --> ⊢ x ^ cells 1 m ≤ A.wt 1 q 0 (0 :: m)
      simpa [cells] using pow_cells_le (j := 0) (m := 0 :: m) hx.le (facF q v.lt) (by simpa using v.symm.symm)
    --> a n : ℕ
    --> ⊢ ∑ m ∈ upTo n, ENNReal.ofReal (H (out (scan (init s.1) (a :: s.2) m)) m) ≤ ENNReal.ofReal (h s - S)
    · rw [← ENNReal.ofReal_sum_of_nonneg fun _ _ => H0 _ _]
      --> ⊢ ENNReal.ofReal (∑ i ∈ upTo n, H (out (scan (init s.1) (a :: s.2) i)) i) ≤ ENNReal.ofReal (h s - S)
      exact ENNReal.ofReal_le_ofReal (key a _)
  have run (s) (hs : Valid s) (ne : s ≠ s0) (n) (hn : 0 < h (0, [n]))
      (H : ∀ i < nruns s.1, ∃ y ≤ (n : ℤ), seg (0 :: s.2) y = 2 * i + 1) : 0 < h s := by
    refine ENNReal.ofReal_pos.1 (lt_of_lt_of_le ?_ ((le_fut_run (n := n) hs H).trans (le_self_add.trans (main s hs ne))))
    --> ⊢ 0 < ENNReal.ofReal (x ^ size (0, [n])) * ENNReal.ofReal (h (0, [n]))
    positivity
  refine ⟨w0, h, fun s hs ne => ⟨run s hs ne (span s.2 + 1) ?_ fun i hi => ?_, main s hs ne⟩⟩
  --> s : State;  hs : Valid s;  ne : s ≠ s0  ⊢ 0 < h (0, [span s.2 + 1])
  · exact run _ rfl (by simp [s0]) 1 pos fun i (hi : i < 1) => ⟨0, by simp, by simp; /-> i : ℕ;  hi : i < 1  ⊢ i = 0 -/ omega⟩
  --> s : State;  hs : Valid s;  ne : s ≠ s0;  i : ℕ;  hi : i < nruns s.1
  --> ⊢ ∃ y ≤ ↑(span s.2 + 1), seg (0 :: s.2) y = 2 * i + 1
  · obtain ⟨y, _, e⟩ := seg_surj (l := 0 :: s.2) (i := 2 * i + 1) (by rw [List.length_cons, hs]; /-> ⊢ 2 * i + 1 ≤ 2 * nruns s.1 -/ omega)
    --> y : ℤ;  left✝ : -1 ≤ y;  e : seg (0 :: s.2) y = 2 * i + 1
    have := seg_odd hs.length.1 (y := y) (by omega)
    --> this : 0 ≤ y ∧ y < ↑(span s.2)
    exact ⟨y, by omega, e⟩

end

end Auto

end Gap
end

section -- Gap.Check
/-! The finite checks, in the form that `Num.py` asserts them. -/

namespace Gap

open Finset Core Auto

/-- A sparse row is `64 * start + length`, and a matrix entry is `64 * value + index`. Generator `g` of layer `i`,
counted from the bottom (`d = 0`) or top (`d = 1`), has its state `⟨t, a⟩` at `pos p d i g + off p i t + a`.
`code p r` lists the states of `Core.next` reachable from `init p`, and `cls p r q` is the transducer state
on the way to output `q`, or 0. -/
structure Tables extends Auto where
  row : ℕ → ℕ → ℕ → ℕ → ℕ
  nb : ℕ → ℕ
  mrow : ℕ → ℕ → ℕ → ℕ → ℕ
  ent : ℕ → ℕ
  off : ℕ → ℕ → ℕ → ℕ
  nG : ℕ → ℕ → ℕ → ℕ
  pos : ℕ → ℕ → ℕ → ℕ → ℕ
  tgt : ℕ → ℕ → ℕ → ℕ → ℕ → ℕ
  coef : ℕ → ℕ → ℕ → ℕ → ℕ → ℕ
  nR : ℕ → ℕ
  code : ℕ → ℕ → ℕ
  nxt : ℕ → ℕ → ℕ → ℕ → ℕ
  cls : ℕ → ℕ → ℕ → ℕ
  jcls : ℕ → ℕ → ℕ → ℕ
  wit : ℕ

def Sparse (n r : ℕ) (idx val dense : ℕ → ℕ) : Prop :=
  (∀ e < r % 64, idx (r / 64 + e) < n) ∧
    ∀ s < n, ∑ e ∈ range (r % 64), (if idx (r / 64 + e) = s then val (r / 64 + e) else 0) = dense s

theorem Sparse.sum {n r : ℕ} {idx val dense : ℕ → ℕ} (h : Sparse n r idx val dense) (f : ℕ → ℕ) :
    ∑ e ∈ range (r % 64), val (r / 64 + e) * f (idx (r / 64 + e)) = ∑ s ∈ range n, dense s * f s := by
  rw [← sum_fiberwise_of_maps_to fun e he => mem_range.2 (h.1 e (mem_range.1 he))]
  --> ⊢ ∑ j ∈ range n, ∑ i ∈ range (r % 64) with idx (r / 64 + i) = j, val (r / 64 + i) * f (idx (r / 64 + i)) = ∑ s ∈ range n, dense s * f s
  refine sum_congr rfl fun s hs => ?_
  --> s : ℕ;  hs : s ∈ range n
  --> ⊢ ∑ i ∈ range (r % 64) with idx (r / 64 + i) = s, val (r / 64 + i) * f (idx (r / 64 + i)) = dense s * f s
  rw [← h.2 s (mem_range.1 hs), sum_mul, sum_filter]
  --> ⊢ (∑ a ∈ range (r % 64), if idx (r / 64 + a) = s then val (r / 64 + a) * f (idx (r / 64 + a)) else 0) = ∑ i ∈ range (r % 64), (if idx (r / 64 + i) = s then val (r / 64 + i) else 0) * f s
  simp +contextual

def dir (p i : ℕ) : ℕ := if nruns p < i then 1 else 0

def nextN (σ a b : ℕ) : ℕ := if a = 0 then if b = 0 then σ else nextR σ else if b = 0 then nextL σ else nextB σ

/-- The product weight: `C p` at the shortest column, and a factor `ω p i` for each further row of segment `i ≥ 1`. -/
noncomputable def weight (C : ℕ → ℝ) (ω : ℕ → ℕ → ℝ) (s : State) : ℝ :=
  C s.1 * ∏ i ∈ range s.2.length, ω s.1 (i + 1) ^ s.2.getD i 0

namespace Tables

variable (A : Tables) (G : ℕ → ℕ) {p : ℕ}

def block (d u v a o : ℕ) : ℕ :=
  ∑ e ∈ range (A.mrow d u v a % 64), A.ent (A.mrow d u v a / 64 + e) / 64 * G (o + A.ent (A.mrow d u v a / 64 + e) % 64)

/-- The step `i, b` takes generator `g` of layer `j` to layer `k`. -/
def defect (p i b d j k g : ℕ) : ℕ :=
  ∑ t ∈ range (A.nT p k), ∑ a ∈ range (A.dim (A.nd p k t)),
    let x := ∑ e ∈ range (A.row p i b t % 64), A.block G d (A.nd p k t) (A.nd p j (A.nb (A.row p i b t / 64 + e))) a
      (A.pos p d j g + A.off p j (A.nb (A.row p i b t / 64 + e)))
    let y := A.coef p i b g 0 * G (A.pos p d k (A.tgt p i b g 0) + A.off p k t + a) +
      A.coef p i b g 1 * G (A.pos p d k (A.tgt p i b g 1) + A.off p k t + a)
    if t = 0 then y - x else x - y

def dot (f z n : ℕ) : ℕ := ∑ s ∈ range n, G (f + s) * G (z + s)

def root (p d t : ℕ) : ℕ := G (A.pos p d (2 * nruns p * d) 0 + A.off p (2 * nruns p * d) t)

structure Job (p : ℕ) : Prop where
  close : ∀ b < 2, ∀ i < 2 * nruns p + 1 - b, ∀ g < A.nG p (dir p (i + b)) (i + b * dir p (i + b)),
    A.defect G p i b (dir p (i + b)) (i + b * dir p (i + b)) (i + b * (1 - dir p (i + b))) g = 0
  mid : ∀ g < A.nG p 0 (nruns p), 0 < p + g → ∀ z < A.nG p 1 (nruns p),
    dot G (A.pos p 0 (nruns p) g) (A.pos p 1 (nruns p) z) (A.off p (nruns p) (A.nT p (nruns p))) ≤
      2 * dot G (A.pos p 0 (nruns p) g) (A.pos p 1 (nruns p) z) (A.off p (nruns p) 1)
  roots : ∀ d < 2, ∀ t < 3, max 1 (A.root G p d 0) ≤ A.root G p d t

structure Good : Prop where
  ok : A.Ok
  wit : 0 < A.dim (A.node 0 0 1) - A.wit ∧ 0 < A.M (A.node 0 0 0) (A.node 0 0 1) 0 0 ∧
    0 < A.M (A.node 0 0 1) (A.node 0 0 1) 0 A.wit ∧ 0 < A.M (A.node 0 0 1) (A.node 0 0 2) A.wit 0
  start : ∀ p < 22, 0 < A.nR p ∧ A.code p 0 = init p ∧ ∀ q < 22, A.cls p 0 q ≤ 1
  here : ∀ p < 22, ∀ r < A.nR p, ∀ q < 22, A.cls p r q = 0 ∧ out (A.code p r) ≠ q ∨
    0 < A.cls p r q ∧ A.cls p r q < A.nT p (2 * nruns p - todo (A.code p r)) ∧
      A.nd p (2 * nruns p - todo (A.code p r)) (A.cls p r q) = A.node 1 q (seen (A.code p r))
  next : ∀ p < 22, ∀ r < A.nR p, ∀ a < 2, ∀ b < 2,
    A.nxt p r a b < A.nR p ∧ A.code p (A.nxt p r a b) = nextN (A.code p r) a b ∧
    ∀ q < 22, A.cls p (A.nxt p r a b) q = 0 ∨ 0 < A.cls p r q ∧
      0 < A.adj p (2 * nruns p - todo (A.code p r)) a (A.cls p r q) (A.cls p (A.nxt p r a b) q)
  join : ∀ p < 22, ∀ q < 22, J p q = 0 ∨ A.jcls p q 0 = 2 ∧ ∀ b < 2, ∀ j < 2 * nruns p + 1 - b,
    0 < A.jcls p q j ∧ A.jcls p q j < A.nT p j ∧ A.nd p j (A.jcls p q j) = A.node 2 q j ∧
      0 < A.adj p j b (A.jcls p q j) (A.jcls p q (j + b))
  mrow : ∀ d < 2, ∀ u < 96, ∀ v < 96, ∀ a < A.dim u, Sparse (A.dim v) (A.mrow d u v a) (A.ent · % 64) (A.ent · / 64)
    fun c => if d = 0 then A.M v u c a else A.M u v a c
  row : ∀ p < 22, ∀ b < 2, ∀ i < 2 * nruns p + 1 - b, ∀ t < A.nT p (i + b * (1 - dir p (i + b))),
    Sparse (A.nT p (i + b * dir p (i + b))) (A.row p i b t) A.nb (fun _ => 1)
      fun s => if dir p (i + b) = 0 then A.adj p i b s t else A.adj p i b t s
  off : ∀ p < 22, ∀ i < 2 * nruns p + 1, A.off p i 0 = 0 ∧ ∀ t < A.nT p i,
    A.nd p i t < 96 ∧ A.off p i (t + 1) = A.off p i t + A.dim (A.nd p i t)
  tgt : ∀ p < 22, ∀ b < 2, ∀ i < 2 * nruns p + 1 - b, ∀ g < A.nG p (dir p (i + b)) (i + b * dir p (i + b)), ∀ e < 2,
    A.tgt p i b g e < A.nG p (dir p (i + b)) (i + b * (1 - dir p (i + b)))
  taboo : ∀ g < A.nG 0 0 1, ∀ e < 2, 0 < A.tgt 0 1 0 g e
  ends : ∀ p < 22, 0 < A.nG p 0 0 ∧ A.nG p 1 (2 * nruns p) = 1 ∧
    A.coef p (2 * nruns p) 0 0 0 + A.coef p (2 * nruns p) 0 0 1 = A.one ∧ (∀ t < 3, 0 < A.dim (A.nd p 0 t)) ∧
    ∀ κ < 3, ∀ q < 22, ∀ t < A.nT p (2 * nruns p), t < 3 ∨ A.nd p (2 * nruns p) t ≠ A.node κ q (2 * nruns q)

noncomputable def gen (p d i g : ℕ) (s : Ix) : ℝ := G (A.pos p d i g + A.off p i s.1 + s.2)

variable {A G}

theorem Good.simF (h : A.Good) (hp : p < 22) :
    ∃ R, A.Sim p 1 R ∧ ∀ l m, out (scan (init p) l m) < 22 → R (out (scan (init p) l m)) 0 0 1 l m := by
  have e (σ) (a b : Bool) : nextN σ a.toNat b.toNat = Core.next σ a b := by cases a <;> cases b <;> simp [nextN, Core.next]
  have next (r hr) (a b : Bool) := h.next p hp r hr _ a.toNat_lt _ b.toNat_lt
  --> next : ∀ r < A.nR p, ∀ (a b : Bool), A.nxt p r a.toNat b.toNat < A.nR p ∧ A.code p (A.nxt p r a.toNat b.toNat) = nextN (A.code p r) a.toNat b.toNat ∧ ∀ q < 22, A.cls p (A.nxt p r a.toNat b.toNat) q = 0 ∨ 0 < A.cls p r q ∧ 0 < A.adj p (2 * nruns p - todo (A.code p r)) a.toNat (A.cls p r q) (A.cls p (A.nxt p r a.toNat b.toNat) q)
  simp only [e] at next
  --> next : ∀ r < A.nR p, ∀ (a b : Bool), A.nxt p r a.toNat b.toNat < A.nR p ∧ … = Core.next (A.code p r) a b ∧ …
  have live (l m) : ∀ r < A.nR p, ∀ q < 22, out (scan (A.code p r) l m) = q → 0 < A.cls p r q := by
    induction l, m using push_induction₂ with
    --> ⊢ ∀ r < A.nR p, ∀ q < 22, out (scan (A.code p r) [] []) = q → 0 < A.cls p r q
    | nil => intro r hr q hq; have := h.here p hp r hr q hq; rw [scan_nil]; /-> r : ℕ;  hr : r < A.nR p;  q : ℕ;  hq : q < 22;  this : A.cls p r q = 0 ∧ out (A.code p r) ≠ q ∨ 0 < A.cls p r q ∧ A.cls p r q < A.nT p (2 * nruns p - todo (A.code p r)) ∧ A.nd p (2 * nruns p - todo (A.code p r)) (A.cls p r q) = A.node 1 q (seen (A.code p r))  ⊢ out (A.code p r) = q → 0 < A.cls p r q -/ omega
    | push a b l m ih =>
      --> a b : Bool;  ih : ∀ r < A.nR p, ∀ q < 22, out (scan (A.code p r) l m) = q → 0 < A.cls p r q
      --> ⊢ ∀ r < A.nR p, ∀ q < 22, out (scan (A.code p r) (push a l) (push b m)) = q → 0 < A.cls p r q
      intro r hr q hq e
      --> r : ℕ;  hr : r < A.nR p;  q : ℕ;  hq : q < 22;  e : out (scan (A.code p r) (push a l) (push b m)) = q
      obtain ⟨h1, h2, h3⟩ := next r hr a b
      --> h1 : A.nxt p r a.toNat b.toNat < A.nR p
      --> h2 : A.code p (A.nxt p r a.toNat b.toNat) = Core.next (A.code p r) a b
      --> h3 : ∀ q < 22, A.cls p (A.nxt p r a.toNat b.toNat) q = 0 ∨ 0 < A.cls p r q ∧ 0 < A.adj p (2 * nruns p - todo (A.code p r)) a.toNat (A.cls p r q) (A.cls p (A.nxt p r a.toNat b.toNat) q)
      exact ((h3 q hq).resolve_left (ih _ h1 q hq (by rw [h2, ← scan_push, e])).ne').1
  have count {σ l m q} (hq : q < 22) (e : out (scan σ l m) = q) : l.length = todo σ ∧ seen σ + m.length = 2 * nruns q := by
    subst e
    --> e : ∀ (σ : ℕ) (a b : Bool), nextN σ a.toNat b.toNat = Core.next σ a b;  hq : out (scan σ l m) < 22
    --> ⊢ l.length = todo σ ∧ seen σ + m.length = 2 * nruns (out (scan σ l m))
    have := Dfa.count_out hq
    --> this : seen (scan σ l m) = 2 * nruns (out (scan σ l m)) ∧ todo (scan σ l m) = 0
    have := (Dfa.count_scan σ l m).resolve_left fun e => by simp [e] at hq
    --> this : seen (scan σ l m) = seen σ + m.length ∧ todo (scan σ l m) + l.length = todo σ
    omega
  refine ⟨fun q i j t l m => q < 22 ∧ i + l.length = 2 * nruns p ∧ j + m.length = 2 * nruns q ∧
    ∃ r < A.nR p, t = A.cls p r q ∧ out (scan (A.code p r) l m) = q, ⟨?_, ?_⟩, fun l m hq => ?_⟩
  --> ⊢ ∀ {q i j t : ℕ} {l m : List ℕ}, (q < 22 ∧ i + l.length = 2 * nruns p ∧ j + m.length = 2 * nruns q ∧ ∃ r < A.nR p, t = A.cls p r q ∧ out (scan (A.code p r) l m) = q) → q < 22 ∧ 0 < t ∧ t < A.nT p i ∧ A.nd p i t = A.node 1 q j ∧ i + l.length = 2 * nruns p ∧ j + m.length = 2 * nruns q
  · rintro q i j t l m ⟨hq, hi, hj, r, hr, rfl, e⟩
    --> q i j : ℕ;  l m : List ℕ;  hq : q < 22;  hi : i + l.length = 2 * nruns p
    --> hj : j + m.length = 2 * nruns q;  r : ℕ;  hr : r < A.nR p;  e : out (scan (A.code p r) l m) = q
    --> ⊢ q < 22 ∧ 0 < A.cls p r q ∧ A.cls p r q < A.nT p i ∧ A.nd p i (A.cls p r q) = A.node 1 q j ∧ …
    have := live l m r hr q hq e
    --> this : 0 < A.cls p r q
    have := count hq e
    --> this : l.length = todo (A.code p r) ∧ seen (A.code p r) + m.length = 2 * nruns q
    have := (h.here p hp r hr q hq).resolve_left (by omega)
    --> this : 0 < A.cls p r q ∧ A.cls p r q < A.nT p (2 * nruns p - todo (A.code p r)) ∧ A.nd p (2 * nruns p - todo (A.code p r)) (A.cls p r q) = A.node 1 q (seen (A.code p r))
    rw [show 2 * nruns p - todo (A.code p r) = i by omega, show seen (A.code p r) = j by omega] at this
    --> this : 0 < A.cls p r q ∧ A.cls p r q < A.nT p i ∧ A.nd p i (A.cls p r q) = A.node 1 q j
    exact ⟨hq, this.1, this.2.1, this.2.2, hi, hj⟩
  --> ⊢ ∀ {q i j t : ℕ} {a b : Bool} {l m : List ℕ}, (q < 22 ∧ i + (push a l).length = 2 * nruns p ∧ j + (push b m).length = 2 * nruns q ∧ ∃ r < A.nR p, t = A.cls p r q ∧ out (scan (A.code p r) (push a l) (push b m)) = q) → ∃ t', 0 < A.adj p i a.toNat t t' ∧ q < 22 ∧ i + a.toNat + l.length = 2 * nruns p ∧ j + b.toNat + m.length = 2 * nruns q ∧ ∃ r < A.nR p, t' = A.cls p r q ∧ out (scan (A.code p r) l m) = q
  · rintro q i j t a b l m ⟨hq, hi, hj, r, hr, rfl, e⟩
    --> q i j : ℕ;  a b : Bool;  l m : List ℕ;  hq : q < 22;  hi : i + (push a l).length = 2 * nruns p
    --> hj : j + (push b m).length = 2 * nruns q;  r : ℕ;  hr : r < A.nR p
    --> e : out (scan (A.code p r) (push a l) (push b m)) = q
    --> ⊢ ∃ t', 0 < A.adj p i a.toNat (A.cls p r q) t' ∧ …
    have := count hq e
    --> this : (push a l).length = todo (A.code p r) ∧ seen (A.code p r) + (push b m).length = 2 * nruns q
    obtain ⟨h1, h2, h3⟩ := next r hr a b
    --> h1 : A.nxt p r a.toNat b.toNat < A.nR p
    --> h2 : A.code p (A.nxt p r a.toNat b.toNat) = Core.next (A.code p r) a b
    --> h3 : ∀ q < 22, A.cls p (A.nxt p r a.toNat b.toNat) q = 0 ∨ 0 < A.cls p r q ∧ 0 < A.adj p (2 * nruns p - todo (A.code p r)) a.toNat (A.cls p r q) (A.cls p (A.nxt p r a.toNat b.toNat) q)
    rw [scan_push, ← h2] at e
    --> e : out (scan (A.code p (A.nxt p r a.toNat b.toNat)) l m) = q
    rw [show 2 * nruns p - todo (A.code p r) = i by omega] at h3
    --> h3 : ∀ q < 22, … ∨ 0 < A.cls p r q ∧ 0 < A.adj p i a.toNat (A.cls p r q) …
    rw [length_push] at hi hj
    --> hi : i + (l.length + a.toNat) = 2 * nruns p;  hj : j + (m.length + b.toNat) = 2 * nruns q
    exact ⟨_, ((h3 q hq).resolve_left (live l m _ h1 q hq e).ne').2, hq, by omega, by omega, _, h1, rfl, e⟩
  --> l m : List ℕ;  hq : out (scan (init p) l m) < 22
  --> ⊢ (fun q i j t l m => q < 22 ∧ i + l.length = 2 * nruns p ∧ j + m.length = 2 * nruns q ∧ ∃ r < A.nR p, t = A.cls p r q ∧ out (scan (A.code p r) l m) = q) (out (scan (init p) l m)) 0 0 1 l m
  · obtain ⟨h1, h2, h3⟩ := h.start p hp
    --> h1 : 0 < A.nR p;  h2 : A.code p 0 = init p;  h3 : ∀ q < 22, A.cls p 0 q ≤ 1
    --> ⊢ out (scan (init p) l m) < 22 ∧ 0 + l.length = 2 * nruns p ∧ 0 + m.length = 2 * nruns (out (scan (init p) l m)) ∧ ∃ r < A.nR p, 1 = A.cls p r (out (scan (init p) l m)) ∧ out (scan (A.code p r) l m) = out (scan (init p) l m)
    have := count hq rfl
    --> this : l.length = todo (init p) ∧ seen (init p) + m.length = 2 * nruns (out (scan (init p) l m))
    have := (Dfa.count_init p).resolve_left fun e => by simp [e] at hq
    --> this : seen (init p) = 0 ∧ todo (init p) = 2 * nruns p
    exact ⟨hq, by omega, by omega, 0, h1, le_antisymm (live l m 0 h1 _ hq (by rw [h2])) (h3 _ hq), by rw [h2]⟩

theorem Good.simJ (h : A.Good) (hp : p < 22) :
    ∃ R, A.Sim p 2 R ∧ ∀ q l, J p q = 1 → l.length = 2 * nruns p → R q 0 0 2 l l := by
  have lt {q} (e : J p q = 1) : q < 22 := by have := @J_of_le p q; /-> this : 22 ≤ p ∨ 22 ≤ q → J p q = 0 -/ omega
  have H {q} (e : J p q = 1) := (h.join p hp q (lt e)).resolve_left (by omega)
  --> H : ∀ {q : ℕ}, J p q = 1 → A.jcls p q 0 = 2 ∧ ∀ b < 2, ∀ j < 2 * nruns p + 1 - b, 0 < A.jcls p q j ∧ A.jcls p q j < A.nT p j ∧ A.nd p j (A.jcls p q j) = A.node 2 q j ∧ 0 < A.adj p j b (A.jcls p q j) (A.jcls p q (j + b))
  refine ⟨fun q i j t l m => J p q = 1 ∧ j = i ∧ m = l ∧ t = A.jcls p q i ∧ i + l.length = 2 * nruns p,
    ⟨?_, ?_⟩, fun q l e hl => ⟨e, rfl, rfl, (H e).1.symm, by omega⟩⟩
  --> ⊢ ∀ {q i j t : ℕ} {l m : List ℕ}, J p q = 1 ∧ j = i ∧ m = l ∧ t = A.jcls p q i ∧ i + l.length = 2 * nruns p → q < 22 ∧ 0 < t ∧ t < A.nT p i ∧ A.nd p i t = A.node 2 q j ∧ i + l.length = 2 * nruns p ∧ j + m.length = 2 * nruns q
  · rintro q i j t l m ⟨e, rfl, rfl, rfl, hl⟩
    --> q j : ℕ;  m : List ℕ;  e : J p q = 1;  hl : j + m.length = 2 * nruns p
    --> ⊢ q < 22 ∧ 0 < A.jcls p q j ∧ A.jcls p q j < A.nT p j ∧ A.nd p j (A.jcls p q j) = A.node 2 q j ∧ j + m.length = 2 * nruns p ∧ j + m.length = 2 * nruns q
    obtain ⟨h1, h2, h3, -⟩ := (H e).2 0 (by omega) j (by omega)
    --> h1 : 0 < A.jcls p q j;  h2 : A.jcls p q j < A.nT p j;  h3 : A.nd p j (A.jcls p q j) = A.node 2 q j
    exact ⟨lt e, h1, h2, h3, hl, by rw [hl, nruns_of_J (q := q) (by omega)]⟩
  --> ⊢ ∀ {q i j t : ℕ} {a b : Bool} {l m : List ℕ}, J p q = 1 ∧ j = i ∧ push b m = push a l ∧ t = A.jcls p q i ∧ i + (push a l).length = 2 * nruns p → ∃ t', 0 < A.adj p i a.toNat t t' ∧ J p q = 1 ∧ j + b.toNat = i + a.toNat ∧ m = l ∧ t' = A.jcls p q (i + a.toNat) ∧ i + a.toNat + l.length = 2 * nruns p
  · rintro q i j t a b l m ⟨e, rfl, em, rfl, hl⟩
    --> q j : ℕ;  a b : Bool;  l m : List ℕ;  e : J p q = 1;  em : push b m = push a l
    --> hl : j + (push a l).length = 2 * nruns p
    --> ⊢ ∃ t', 0 < A.adj p j a.toNat (A.jcls p q j) t' ∧ J p q = 1 ∧ j + b.toNat = j + a.toNat ∧ m = l ∧ t' = A.jcls p q (j + a.toNat) ∧ j + a.toNat + l.length = 2 * nruns p
    obtain ⟨rfl, rfl⟩ : b = a ∧ m = l := by simpa using congrArg pop em
    --> ⊢ ∃ t', 0 < A.adj p j b.toNat (A.jcls p q j) t' ∧ J p q = 1 ∧ j + b.toNat = j + b.toNat ∧ m = m ∧ t' = A.jcls p q (j + b.toNat) ∧ j + b.toNat + m.length = 2 * nruns p
    rw [length_push] at hl
    --> hl : j + (m.length + b.toNat) = 2 * nruns p
    exact ⟨_, ((H e).2 _ b.toNat_lt j (by omega)).2.2.2, e, rfl, rfl, rfl, by omega⟩

theorem Good.of_defect (h : A.Good) (hp : p < 22) {i b d j k g : ℕ} (hd : d < 2) (hj : j < 2 * nruns p + 1)
    (hk : k < 2 * nruns p + 1) {f : ℕ → ℕ → ℕ}
    (sp : ∀ t < A.nT p k, Sparse (A.nT p j) (A.row p i b t) A.nb (fun _ => 1) (f t))
    (H : A.defect G p i b d j k g = 0) (s) (hs : s ∈ (A.layers p).S k) :
    (A.layers p).sg s * (A.coef p i b g 0 / A.one * A.gen G p d k (A.tgt p i b g 0) s +
      A.coef p i b g 1 / A.one * A.gen G p d k (A.tgt p i b g 1) s) ≤
    (A.layers p).sg s * ∑ r ∈ (A.layers p).S j, f s.1 r.1 * ((if d = 0 then A.M (A.nd p j r.1) (A.nd p k s.1) r.2 s.2
      else A.M (A.nd p k s.1) (A.nd p j r.1) s.2 r.2 : ℕ) / A.one) * A.gen G p d j g r := by
  obtain ⟨t, a⟩ := s
  --> t a : ℕ;  hs : ⟨t, a⟩ ∈ (A.layers p).S k
  --> ⊢ (A.layers p).sg ⟨t, a⟩ * (↑(A.coef p i b g 0) / ↑A.one * A.gen G p d k (A.tgt p i b g 0) ⟨t, a⟩ + ↑(A.coef p i b g 1) / ↑A.one * A.gen G p d k (A.tgt p i b g 1) ⟨t, a⟩) ≤ (A.layers p).sg ⟨t, a⟩ * ∑ r ∈ (A.layers p).S j, ↑(f ⟨t, a⟩.fst r.fst) * (↑(if d = 0 then A.M (A.nd p j r.fst) (A.nd p k ⟨t, a⟩.fst) r.snd ⟨t, a⟩.snd else A.M (A.nd p k ⟨t, a⟩.fst) (A.nd p j r.fst) ⟨t, a⟩.snd r.snd) / ↑A.one) * A.gen G p d j g r
  obtain ⟨ht, ha⟩ := mem_S.1 hs
  --> ht : ⟨t, a⟩.fst < A.nT p k;  ha : ⟨t, a⟩.snd < A.dim (A.nd p k ⟨t, a⟩.fst)
  simp only [defect, sum_eq_zero_iff, mem_range] at H
  replace H := H t ht a ha
  have e := (sp t ht).sum fun s => A.block G d (A.nd p k t) (A.nd p j s) a (A.pos p d j g + A.off p j s)
  --> e : ∑ e ∈ range (A.row p i b t % 64), 1 * A.block G d (A.nd p k t) (A.nd p j (A.nb (A.row p i b t / 64 + e))) a (A.pos p d j g + A.off p j (A.nb (A.row p i b t / 64 + e))) = ∑ s ∈ range (A.nT p j), f t s * A.block G d (A.nd p k t) (A.nd p j s) a (A.pos p d j g + A.off p j s)
  simp only [one_mul] at e
  --> e : ∑ x ∈ range (A.row p i b t % 64), A.block G d (A.nd p k t) (A.nd p j (A.nb (A.row p i b t / 64 + x))) a (A.pos p d j g + A.off p j (A.nb (A.row p i b t / 64 + x))) = …
  rw [e, sum_congr rfl fun s hs => congrArg (f t s * ·) (show A.block .. = _ from (h.mrow d hd _ ((h.off p hp k hk).2 t ht).1 _
    ((h.off p hp j hj).2 s (mem_range.1 hs)).1 a ha).sum fun c => G (A.pos p d j g + A.off p j s + c))] at H
  simp only [layers, gen, div_mul_eq_mul_div, ← mul_div_assoc, ← sum_div, ← add_div, sum_sigma, mul_assoc, ← mul_sum]
  gcongr ?_ / _
  --> ⊢ (if t = 0 then 1 else -1) * (↑(A.coef p i b g 0) * ↑(G (A.pos p d k (A.tgt p i b g 0) + A.off p k t + a)) + ↑(A.coef p i b g 1) * ↑(G (A.pos p d k (A.tgt p i b g 1) + A.off p k t + a))) ≤ (if t = 0 then 1 else -1) * ∑ x ∈ range (A.nT p j), ↑(f t x) * ∑ i ∈ range (A.dim (A.nd p j x)), ↑(if d = 0 then A.M (A.nd p j x) (A.nd p k t) i a else A.M (A.nd p k t) (A.nd p j x) a i) * ↑(G (A.pos p d j g + A.off p j x + i))
  by_cases t0 : t = 0
  --> t0 : t = 0
  · rw [if_pos t0] at H ⊢
    --> H : A.coef p i b g 0 * G (A.pos p d k (A.tgt p i b g 0) + A.off p k t + a) + A.coef p i b g 1 * G (A.pos p d k (A.tgt p i b g 1) + A.off p k t + a) - ∑ s ∈ range (A.nT p j), f t s * ∑ s_1 ∈ range (A.dim (A.nd p j s)), (if d = 0 then A.M (A.nd p j s) (A.nd p k t) s_1 a else A.M (A.nd p k t) (A.nd p j s) a s_1) * G (A.pos p d j g + A.off p j s + s_1) = 0
    --> ⊢ 1 * (↑(A.coef p i b g 0) * ↑(G (A.pos p d k (A.tgt p i b g 0) + A.off p k t + a)) + ↑(A.coef p i b g 1) * ↑(G (A.pos p d k (A.tgt p i b g 1) + A.off p k t + a))) ≤ 1 * ∑ x ∈ range (A.nT p j), ↑(f t x) * ∑ i ∈ range (A.dim (A.nd p j x)), ↑(if d = 0 then A.M (A.nd p j x) (A.nd p k t) i a else A.M (A.nd p k t) (A.nd p j x) a i) * ↑(G (A.pos p d j g + A.off p j x + i))
    simp only [one_mul]; /-> ⊢ ↑(A.coef p i b g 0) * ↑(G (A.pos p d k (A.tgt p i b g 0) + A.off p k t + a)) + ↑(A.coef p i b g 1) * ↑(G (A.pos p d k (A.tgt p i b g 1) + A.off p k t + a)) ≤ ∑ x ∈ range (A.nT p j), ↑(f t x) * ∑ i ∈ range (A.dim (A.nd p j x)), ↑(if d = 0 then A.M (A.nd p j x) (A.nd p k t) i a else A.M (A.nd p k t) (A.nd p j x) a i) * ↑(G (A.pos p d j g + A.off p j x + i)) -/ exact_mod_cast Nat.le_of_sub_eq_zero H
  --> t0 : ¬t = 0
  · rw [if_neg t0] at H ⊢
    --> H : ∑ s ∈ range (A.nT p j), f t s * ∑ s_1 ∈ range (A.dim (A.nd p j s)), (if d = 0 then A.M (A.nd p j s) (A.nd p k t) s_1 a else A.M (A.nd p k t) (A.nd p j s) a s_1) * G (A.pos p d j g + A.off p j s + s_1) - (A.coef p i b g 0 * G (A.pos p d k (A.tgt p i b g 0) + A.off p k t + a) + A.coef p i b g 1 * G (A.pos p d k (A.tgt p i b g 1) + A.off p k t + a)) = 0
    --> ⊢ -1 * … ≤ -1 * …
    simp only [neg_one_mul, neg_le_neg_iff]; /-> ⊢ … ≤ ↑(A.coef p i b g 0) * ↑(G (A.pos p d k (A.tgt p i b g 0) + A.off p k t + a)) + ↑(A.coef p i b g 1) * ↑(G (A.pos p d k (A.tgt p i b g 1) + A.off p k t + a)) -/ exact_mod_cast Nat.le_of_sub_eq_zero H

theorem Good.of_dot (h : A.Good) (hp : p < 22) {k g z : ℕ} (hk : k < 2 * nruns p + 1)
    (H : dot G (A.pos p 0 k g) (A.pos p 1 k z) (A.off p k (A.nT p k)) ≤
      2 * dot G (A.pos p 0 k g) (A.pos p 1 k z) (A.off p k 1)) :
    0 ≤ (A.layers p).pair k (A.gen G p 0 k g) (A.gen G p 1 k z) := by
  obtain ⟨h0, h1⟩ := h.off p hp k hk
  --> h0 : A.off p k 0 = 0
  --> h1 : ∀ t < A.nT p k, A.nd p k t < 96 ∧ A.off p k (t + 1) = A.off p k t + A.dim (A.nd p k t)
  have e (n) (hn : n < A.nT p k) : ∑ t ∈ range (n + 1), ∑ a ∈ range (A.dim (A.nd p k t)),
      (A.layers p).sg ⟨t, a⟩ * A.gen G p 0 k g ⟨t, a⟩ * A.gen G p 1 k z ⟨t, a⟩ =
      2 * dot G (A.pos p 0 k g) (A.pos p 1 k z) (A.off p k 1) -
        dot G (A.pos p 0 k g) (A.pos p 1 k z) (A.off p k (n + 1)) := by
    induction n with
    --> hn : 0 < A.nT p k
    --> ⊢ ∑ t ∈ range (0 + 1), … = … - ↑(dot G (A.pos p 0 k g) (A.pos p 1 k z) (A.off p k (0 + 1)))
    | zero => simp [two_mul, (h1 0 hn).2, h0, dot, layers, gen]
    | succ n ih =>
      --> ih : n < A.nT p k → ∑ t ∈ range (n + 1), ∑ a ∈ range (A.dim (A.nd p k t)), (A.layers p).sg ⟨t, a⟩ * A.gen G p 0 k g ⟨t, a⟩ * A.gen G p 1 k z ⟨t, a⟩ = 2 * ↑(dot G (A.pos p 0 k g) (A.pos p 1 k z) (A.off p k 1)) - ↑(dot G (A.pos p 0 k g) (A.pos p 1 k z) (A.off p k (n + 1)))
      --> hn : n + 1 < A.nT p k
      --> ⊢ ∑ t ∈ range (n + 1 + 1), … = … - ↑(dot G (A.pos p 0 k g) (A.pos p 1 k z) (A.off p k (n + 1 + 1)))
      rw [sum_range_succ, ih (by omega), (h1 _ hn).2]
      --> ⊢ … - ↑(dot G (A.pos p 0 k g) (A.pos p 1 k z) (A.off p k (n + 1))) + ∑ a ∈ range (A.dim (A.nd p k (n + 1))), (A.layers p).sg ⟨n + 1, a⟩ * A.gen G p 0 k g ⟨n + 1, a⟩ * A.gen G p 1 k z ⟨n + 1, a⟩ = 2 * ↑(dot G (A.pos p 0 k g) (A.pos p 1 k z) (A.off p k 1)) - ↑(dot G (A.pos p 0 k g) (A.pos p 1 k z) (A.off p k (n + 1) + A.dim (A.nd p k (n + 1))))
      simp [dot, sum_range_add, layers, gen, add_assoc]; ring
  have := (h.ok.low p hp k hk).1
  --> this : 2 < A.nT p k
  have := e (A.nT p k - 1) (by omega)
  --> this : ∑ t ∈ range (A.nT p k - 1 + 1), ∑ a ∈ range (A.dim (A.nd p k t)), (A.layers p).sg ⟨t, a⟩ * A.gen G p 0 k g ⟨t, a⟩ * A.gen G p 1 k z ⟨t, a⟩ = 2 * ↑(dot G (A.pos p 0 k g) (A.pos p 1 k z) (A.off p k 1)) - ↑(dot G (A.pos p 0 k g) (A.pos p 1 k z) (A.off p k (A.nT p k - 1 + 1)))
  rw [Nat.sub_add_cancel (by omega)] at this
  --> this : ∑ t ∈ range (A.nT p k), … = … - ↑(dot G (A.pos p 0 k g) (A.pos p 1 k z) (A.off p k (A.nT p k)))
  exact le_of_le_of_eq (sub_nonneg.2 (by exact_mod_cast H)) ((sum_sigma ..).trans this).symm

theorem Good.dominated (h : A.Good) (hp : p < 22) (job : A.Job G p) : A.Dominated p := by
  let L := A.layers p
  let X (d i) := A.gen G p d i '' Set.Iio (A.nG p d i)
  have nn {d i g} : 0 ≤ A.gen G p d i g := fun _ => Nat.cast_nonneg _
  have k0 := nruns_pos.2 hp
  --> k0 : 0 < nruns p
  let C (i b d k g) (ξ : Ix → ℝ) := (∀ e < 2, A.tgt p i b g e < A.nG p d k) ∧ ∀ s ∈ L.S k,
    L.sg s * (A.coef p i b g 0 / A.one * A.gen G p d k (A.tgt p i b g 0) s +
      A.coef p i b g 1 / A.one * A.gen G p d k (A.tgt p i b g 1) s) ≤ L.sg s * ξ s
  have close (b hb i hi g hg) := And.intro (h.tgt p hp b hb i hi g hg) <|
    h.of_defect hp (by unfold dir; split <;> omega) (by unfold dir; split <;> omega) (by unfold dir; /-> b : ℕ;  hb : b < 2;  i : ℕ;  hi : i < 2 * nruns p + 1 - b;  g : ℕ;  hg : g < A.nG p (dir p (i + b)) (i + b * dir p (i + b))  ⊢ i + b * (1 - if nruns p < i + b then 1 else 0) < 2 * nruns p + 1 -/ split <;> omega)
      (h.row p hp b hb i hi) (job.close b hb i hi g hg)
  have up (i b g) (hb : b < 2) (hi : i + b ≤ nruns p) : g < A.nG p 0 i → C i b 0 (i + b) g (L.fwd i b (A.gen G p 0 i g)) := by
    have := close b hb i (by omega) g
    rwa [show dir p (i + b) = 0 from if_neg (by omega), Nat.sub_zero, mul_one] at this
  have down (i b g) (hb : b < 2) (hi : nruns p < i + b ∧ i + b ≤ 2 * nruns p) :
      g < A.nG p 1 (i + b) → C i b 1 i g (L.bwd i b (A.gen G p 1 (i + b) g)) := by
    have := close b hb i (by omega) g
    rwa [show dir p (i + b) = 1 from if_pos hi.1, mul_one] at this
  have below {i b d k g ξ S} (c : C i b d k g ξ) (H : ∀ e < 2, A.tgt p i b g e ∈ S) : L.Below k (A.gen G p d k '' S) ξ :=
    Layers.below_of_le ⟨_, H 0 (by omega), rfl⟩ ⟨_, H 1 (by omega), rfl⟩ (by positivity) (by positivity) c.2
  obtain ⟨n0, n1, one, dim, fin⟩ := h.ends p hp
  --> n0 : 0 < A.nG p 0 0;  n1 : A.nG p 1 (2 * nruns p) = 1
  --> one : A.coef p (2 * nruns p) 0 0 0 + A.coef p (2 * nruns p) 0 0 1 = A.one
  --> dim : ∀ t < 3, 0 < A.dim (A.nd p 0 t)
  --> fin : ∀ κ < 3, ∀ q < 22, ∀ t < A.nT p (2 * nruns p), t < 3 ∨ A.nd p (2 * nruns p) t ≠ A.node κ q (2 * nruns q)
  have r0 (t ht) := job.roots 0 (by omega) t ht
  --> r0 : ∀ t < 3, max 1 (A.root G p 0 0) ≤ A.root G p 0 t
  have r1 (t ht) := job.roots 1 (by omega) t ht
  --> r1 : ∀ t < 3, max 1 (A.root G p 1 0) ≤ A.root G p 1 t
  simp only [root, mul_zero, mul_one, max_le_iff] at r0 r1
  --> r0 : ∀ t < 3, 1 ≤ G (A.pos p 0 0 0 + A.off p 0 t) ∧ G (A.pos p 0 0 0 + A.off p 0 0) ≤ G (A.pos p 0 0 0 + A.off p 0 t)
  --> r1 : ∀ t < 3, 1 ≤ G (A.pos p 1 (2 * nruns p) 0 + A.off p (2 * nruns p) t) ∧ G (A.pos p 1 (2 * nruns p) 0 + A.off p (2 * nruns p) 0) ≤ G (A.pos p 1 (2 * nruns p) 0 + A.off p (2 * nruns p) t)
  refine ⟨A.gen G p 1 (2 * nruns p) 0, ⟨nn, Nat.cast_pos.2 (r1 0 (by omega)).1, fun s hs t0 => ?_,
    fun κ hκ q hq t ht e => Nat.cast_le.2 (r1 t ((fin κ hκ q hq t ht).resolve_right (· e))).2⟩, fun a l hs ne => ?_⟩
  --> s : Ix;  hs : s ∈ (A.layers p).S (2 * nruns p);  t0 : 0 < s.fst
  --> ⊢ (A.layers p).bwd (2 * nruns p) 0 (A.gen G p 1 (2 * nruns p) 0) s ≤ A.gen G p 1 (2 * nruns p) 0 s
  · obtain ⟨h1, h2⟩ := down (2 * nruns p) 0 0 (by omega) (by omega) n1.ge
    --> h1 : ∀ e < 2, A.tgt p (2 * nruns p) 0 0 e < A.nG p 1 (2 * nruns p)
    --> h2 : ∀ s ∈ L.S (2 * nruns p), L.sg s * (↑(A.coef p (2 * nruns p) 0 0 0) / ↑A.one * A.gen G p 1 (2 * nruns p) (A.tgt p (2 * nruns p) 0 0 0) s + ↑(A.coef p (2 * nruns p) 0 0 1) / ↑A.one * A.gen G p 1 (2 * nruns p) (A.tgt p (2 * nruns p) 0 0 1) s) ≤ L.sg s * L.bwd (2 * nruns p) 0 (A.gen G p 1 (2 * nruns p + 0) 0) s
    simp only [n1, Nat.lt_one_iff] at h1
    --> h1 : ∀ e < 2, A.tgt p (2 * nruns p) 0 0 e = 0
    have := h2 s hs
    --> this : L.sg s * (↑(A.coef p (2 * nruns p) 0 0 0) / ↑A.one * A.gen G p 1 (2 * nruns p) (A.tgt p (2 * nruns p) 0 0 0) s + ↑(A.coef p (2 * nruns p) 0 0 1) / ↑A.one * A.gen G p 1 (2 * nruns p) (A.tgt p (2 * nruns p) 0 0 1) s) ≤ L.sg s * L.bwd (2 * nruns p) 0 (A.gen G p 1 (2 * nruns p + 0) 0) s
    rw [h1 0 (by omega), h1 1 (by omega), ← add_mul, ← add_div, ← Nat.cast_add, one, show L.sg s = -1 from if_neg t0.ne'] at this
    --> this : -1 * (↑A.one / ↑A.one * A.gen G p 1 (2 * nruns p) 0 s) ≤ -1 * …
    simpa [h.ok.one.ne'] using this
  --> a : ℕ;  l : List ℕ;  hs : Valid (p, l);  ne : (p, l) ≠ s0
  --> ⊢ A.val p (A.gen G p 1 (2 * nruns p) 0) 0 (a :: l) ⟨1, 0⟩ + A.val p (A.gen G p 1 (2 * nruns p) 0) 0 (a :: l) ⟨2, 0⟩ ≤ A.val p (A.gen G p 1 (2 * nruns p) 0) 0 (a :: l) ⟨0, 0⟩
  have len : (a :: l).length = 2 * nruns p := hs
  have key := L.pos_fold (k := nruns p) (X := X 0) (Y := X 1) (l := (a :: l).take (nruns p))
    (X' := A.gen G p 0 (nruns p) '' {g | g < A.nG p 0 (nruns p) ∧ 0 < p + g})
    (a := (a :: l)[nruns p]) (m := (a :: l).drop (nruns p + 1)) ?_ nn ⟨0, n1.ge, rfl⟩
    (Set.image_mono fun _ => And.left) ?_ ?_ ?_ ?_ (by rw [List.length_take]; omega) (by rw [List.length_drop]; omega) ?_
  --> key : L.Pos 0 (X 0 0) (fold L.bwd (A.gen G p 1 (2 * nruns p) 0) 0 (List.take (nruns p) (a :: l) ++ (a :: l)[nruns p] :: List.drop (nruns p + 1) (a :: l)))
  · rw [List.getElem_cons_drop, List.take_append_drop] at key
    --> key : L.Pos 0 (X 0 0) (fold L.bwd (A.gen G p 1 (2 * nruns p) 0) 0 (a :: l))
    change L.Pos 0 _ (A.val _ _ _ _) at key
    --> key : L.Pos 0 (X 0 0) (A.val p (A.gen G p 1 (2 * nruns p) 0) 0 (a :: l))
    generalize A.val p _ 0 (a :: l) = v at key ⊢
    --> v : Ix → ℝ;  key : L.Pos 0 (X 0 0) v  ⊢ v ⟨1, 0⟩ + v ⟨2, 0⟩ ≤ v ⟨0, 0⟩
    have low := h.ok.low p hp 0 (by omega)
    --> low : 2 < A.nT p 0 ∧ A.nd p 0 0 = A.node 0 p 0
    have := (key.2 _ ⟨0, n0, rfl⟩).trans (sum_le_sum_of_subset_of_nonpos' (s := {⟨0, 0⟩, ⟨1, 0⟩, ⟨2, 0⟩}) ?_ ?_)
    --> this : 0 ≤ ∑ i ∈ {⟨0, 0⟩, ⟨1, 0⟩, ⟨2, 0⟩}, L.sg i * A.gen G p 0 0 0 i * v i
    · have le (t ht) := mul_le_mul_of_nonneg_right (Nat.cast_le.2 (r0 t ht).2) (key.1 ⟨t, 0⟩)
      --> le : ∀ t < 3, ↑(G (A.pos p 0 0 0 + A.off p 0 0)) * v ⟨t, 0⟩ ≤ ↑(G (A.pos p 0 0 0 + A.off p 0 t)) * v ⟨t, 0⟩
      refine le_of_mul_le_mul_left ?_ (Nat.cast_pos.2 (r0 0 (by omega)).1)
      --> ⊢ ↑(G (A.pos p 0 0 0 + A.off p 0 0)) * (v ⟨1, 0⟩ + v ⟨2, 0⟩) ≤ ↑(G (A.pos p 0 0 0 + A.off p 0 0)) * v ⟨0, 0⟩
      simp [L, layers, gen] at this
      --> this : 0 ≤ ↑(G (A.pos p 0 0 0 + A.off p 0 0)) * v ⟨0, 0⟩ + (-(↑(G (A.pos p 0 0 0 + A.off p 0 1)) * v ⟨1, 0⟩) + -(↑(G (A.pos p 0 0 0 + A.off p 0 2)) * v ⟨2, 0⟩))
      linarith [le 1 (by omega), le 2 (by omega)]
    --> ⊢ {⟨0, 0⟩, ⟨1, 0⟩, ⟨2, 0⟩} ⊆ L.S 0
    · simp [insert_subset_iff, L, mem_S, dim]; /-> ⊢ 0 < A.nT p 0 ∧ 1 < A.nT p 0 ∧ 2 < A.nT p 0 -/ omega
    --> ⊢ ∀ i ∈ L.S 0, i ∉ {⟨0, 0⟩, ⟨1, 0⟩, ⟨2, 0⟩} → L.sg i * A.gen G p 0 0 0 i * v i ≤ 0
    · rintro ⟨t, c⟩ h1 h2
      --> t c : ℕ;  h1 : ⟨t, c⟩ ∈ L.S 0;  h2 : ⟨t, c⟩ ∉ {⟨0, 0⟩, ⟨1, 0⟩, ⟨2, 0⟩}
      --> ⊢ L.sg ⟨t, c⟩ * A.gen G p 0 0 0 ⟨t, c⟩ * v ⟨t, c⟩ ≤ 0
      rw [show L.sg ⟨t, c⟩ = -1 from if_neg ?_]
      --> ⊢ -1 * A.gen G p 0 0 0 ⟨t, c⟩ * v ⟨t, c⟩ ≤ 0
      · simpa using mul_nonneg (nn _) (key.1 _)
      --> ⊢ ¬⟨t, c⟩.fst = 0
      rintro (rfl : t = 0)
      --> h1 : ⟨0, c⟩ ∈ L.S 0;  h2 : ⟨0, c⟩ ∉ {⟨0, 0⟩, ⟨1, 0⟩, ⟨2, 0⟩}  ⊢ False
      simp [L, mem_S, low, h.ok.first, hp] at h1 h2; /-> h1 : 0 < A.nT p 0 ∧ c = 0;  h2 : ¬c = 0 -/ omega
  --> ⊢ ∀ i < 2 * nruns p, ∀ b < 2, L.Signed i b
  · intro i hi b hb s hs s' hs'
    --> i : ℕ;  hi : i < 2 * nruns p;  b : ℕ;  hb : b < 2;  s : Ix;  hs : s ∈ L.S i;  s' : Ix
    --> hs' : s' ∈ L.S (i + b)  ⊢ L.K i b s s' = 0 ∨ L.sg s = L.sg s'
    have := h.ok.sign p hp i hi b hb _ (mem_S.1 hs).1 _ (mem_S.1 hs').1
    --> this : 0 < min s.fst s'.fst ∨ A.adj p i b s.fst s'.fst = 1 - s.fst - s'.fst
    rcases (by omega : A.adj p i b s.1 s'.1 = 0 ∨ (s.1 = 0 ↔ s'.1 = 0)) with e | e <;> simp [L, layers, e]
  --> ⊢ ∀ i < nruns p, ∀ b < 2, ∀ g ∈ X 0 i, L.Below (i + b) (X 0 (i + b)) (L.fwd i b g)
  · rintro i hi b hb _ ⟨g, hg, rfl⟩
    --> i : ℕ;  hi : i < nruns p;  b : ℕ;  hb : b < 2;  g : ℕ;  hg : g ∈ Set.Iio (A.nG p 0 i)
    --> ⊢ L.Below (i + b) (X 0 (i + b)) (L.fwd i b (A.gen G p 0 i g))
    have := up i b g hb (by omega) hg
    --> this : C i b 0 (i + b) g (L.fwd i b (A.gen G p 0 i g))
    exact below this this.1
  --> ⊢ ∀ g ∈ X 0 (nruns p), L.Below (nruns p) (A.gen G p 0 (nruns p) '' {g | g < A.nG p 0 (nruns p) ∧ 0 < p + g}) (L.fwd (nruns p) 0 g)
  · rintro _ ⟨g, hg, rfl⟩
    --> g : ℕ;  hg : g ∈ Set.Iio (A.nG p 0 (nruns p))
    --> ⊢ L.Below (nruns p) … (L.fwd (nruns p) 0 (A.gen G p 0 (nruns p) g))
    have := up _ 0 g (by omega) le_rfl hg
    refine below this fun e he => ⟨this.1 e he, ?_⟩
    --> e : ℕ;  he : e < 2
    --> ⊢ 0 < p + A.tgt p (Decidable.rec (fun h => (fun x => if p < 3 then 2 else if p < 8 then 3 else if p < 22 then 4 else 0) h) (fun h => (fun x => 1) h) (p.decLt 1)) 0 g e
    rcases p.eq_zero_or_pos with rfl | _
    --> hp : 0 < 22;  job : A.Job G 0;  nn : ∀ {d i g : ℕ}, 0 ≤ A.gen G 0 d i g;  k0 : 0 < nruns 0
    --> up : ∀ (i b g : ℕ), b < 2 → i + b ≤ nruns 0 → g < A.nG 0 0 i → C i b 0 (i + b) g (L.fwd i b (A.gen G 0 0 i g))
    --> down : ∀ (i b g : ℕ), b < 2 → nruns 0 < i + b ∧ i + b ≤ 2 * nruns 0 → g < A.nG 0 1 (i + b) → C i b 1 i g (L.bwd i b (A.gen G 0 1 (i + b) g))
    --> below : ∀ {i b d k g : ℕ} {ξ : Ix → ℝ} {S : Set ℕ}, C i b d k g ξ → (∀ e < 2, A.tgt 0 i b g e ∈ S) → L.Below k (A.gen G 0 d k '' S) ξ
    --> n0 : 0 < A.nG 0 0 0;  n1 : A.nG 0 1 (2 * nruns 0) = 1
    --> one : A.coef 0 (2 * nruns 0) 0 0 0 + A.coef 0 (2 * nruns 0) 0 0 1 = A.one
    --> dim : ∀ t < 3, 0 < A.dim (A.nd 0 0 t)
    --> fin : ∀ κ < 3, ∀ q < 22, ∀ t < A.nT 0 (2 * nruns 0), t < 3 ∨ A.nd 0 (2 * nruns 0) t ≠ A.node κ q (2 * nruns q)
    --> r0 : ∀ t < 3, 1 ≤ G (A.pos 0 0 0 0 + A.off 0 0 t) ∧ G (A.pos 0 0 0 0 + A.off 0 0 0) ≤ G (A.pos 0 0 0 0 + A.off 0 0 t)
    --> r1 : ∀ t < 3, 1 ≤ G (A.pos 0 1 (2 * nruns 0) 0 + A.off 0 (2 * nruns 0) t) ∧ G (A.pos 0 1 (2 * nruns 0) 0 + A.off 0 (2 * nruns 0) 0) ≤ G (A.pos 0 1 (2 * nruns 0) 0 + A.off 0 (2 * nruns 0) t)
    --> hs : Valid (0, l);  ne : (0, l) ≠ s0;  len : (a :: l).length = 2 * nruns 0
    --> hg : g ∈ Set.Iio (A.nG 0 0 (nruns 0))
    --> ⊢ 0 < 0 + A.tgt 0 (Decidable.rec (fun h => (fun x => if 0 < 3 then 2 else if 0 < 8 then 3 else if 0 < 22 then 4 else 0) h) (fun h => (fun x => 1) h) (Nat.decLt 0 1)) 0 g e
    exacts [Nat.add_pos_right _ (h.taboo g hg e he), by omega]
  --> ⊢ ∀ i < 2 * nruns p, ∀ b < 2, nruns p < i + b → ∀ z ∈ X 1 (i + b), L.Below i (X 1 i) (L.bwd i b z)
  · rintro i hi b hb hk _ ⟨g, hg, rfl⟩
    --> i : ℕ;  hi : i < 2 * nruns p;  b : ℕ;  hb : b < 2;  hk : nruns p < i + b;  g : ℕ
    --> hg : g ∈ Set.Iio (A.nG p 1 (i + b))  ⊢ L.Below i (X 1 i) (L.bwd i b (A.gen G p 1 (i + b) g))
    have := down i b g hb (by omega) hg
    --> this : C i b 1 i g (L.bwd i b (A.gen G p 1 (i + b) g))
    exact below this this.1
  --> ⊢ ∀ g ∈ A.gen G p 0 (nruns p) '' {g | g < A.nG p 0 (nruns p) ∧ 0 < p + g}, L.Pos (nruns p) (X 1 (nruns p)) g
  · rintro _ ⟨g, hg, rfl⟩
    --> g : ℕ;  hg : g ∈ {g | g < A.nG p 0 (nruns p) ∧ 0 < p + g}
    --> ⊢ L.Pos (nruns p) (X 1 (nruns p)) (A.gen G p 0 (nruns p) g)
    refine ⟨nn, ?_⟩
    --> ⊢ ∀ g_1 ∈ X 1 (nruns p), 0 ≤ L.pair (nruns p) g_1 (A.gen G p 0 (nruns p) g)
    rintro _ ⟨z, hz, rfl⟩
    --> z : ℕ;  hz : z ∈ Set.Iio (A.nG p 1 (nruns p))
    --> ⊢ 0 ≤ L.pair (nruns p) (A.gen G p 1 (nruns p) z) (A.gen G p 0 (nruns p) g)
    exact (h.of_dot hp (by omega) (job.mid g hg.1 hg.2 z hz)).trans_eq Layers.pair_comm
  --> ⊢ (a :: l)[nruns p] = 0 → X 0 (nruns p) ⊆ A.gen G p 0 (nruns p) '' {g | g < A.nG p 0 (nruns p) ∧ 0 < p + g}
  · refine fun e => Set.image_mono fun g hg => ⟨hg, Nat.add_pos_left (Nat.pos_of_ne_zero ?_) _⟩
    --> e : (a :: l)[nruns p] = 0;  g : ℕ;  hg : g ∈ Set.Iio (A.nG p 0 (nruns p))  ⊢ p ≠ 0
    rintro rfl
    --> hp : 0 < 22;  job : A.Job G 0;  nn : ∀ {d i g : ℕ}, 0 ≤ A.gen G 0 d i g;  k0 : 0 < nruns 0
    --> up : ∀ (i b g : ℕ), b < 2 → i + b ≤ nruns 0 → g < A.nG 0 0 i → C i b 0 (i + b) g (L.fwd i b (A.gen G 0 0 i g))
    --> down : ∀ (i b g : ℕ), b < 2 → nruns 0 < i + b ∧ i + b ≤ 2 * nruns 0 → g < A.nG 0 1 (i + b) → C i b 1 i g (L.bwd i b (A.gen G 0 1 (i + b) g))
    --> below : ∀ {i b d k g : ℕ} {ξ : Ix → ℝ} {S : Set ℕ}, C i b d k g ξ → (∀ e < 2, A.tgt 0 i b g e ∈ S) → L.Below k (A.gen G 0 d k '' S) ξ
    --> n0 : 0 < A.nG 0 0 0;  n1 : A.nG 0 1 (2 * nruns 0) = 1
    --> one : A.coef 0 (2 * nruns 0) 0 0 0 + A.coef 0 (2 * nruns 0) 0 0 1 = A.one
    --> dim : ∀ t < 3, 0 < A.dim (A.nd 0 0 t)
    --> fin : ∀ κ < 3, ∀ q < 22, ∀ t < A.nT 0 (2 * nruns 0), t < 3 ∨ A.nd 0 (2 * nruns 0) t ≠ A.node κ q (2 * nruns q)
    --> r0 : ∀ t < 3, 1 ≤ G (A.pos 0 0 0 0 + A.off 0 0 t) ∧ G (A.pos 0 0 0 0 + A.off 0 0 0) ≤ G (A.pos 0 0 0 0 + A.off 0 0 t)
    --> r1 : ∀ t < 3, 1 ≤ G (A.pos 0 1 (2 * nruns 0) 0 + A.off 0 (2 * nruns 0) t) ∧ G (A.pos 0 1 (2 * nruns 0) 0 + A.off 0 (2 * nruns 0) 0) ≤ G (A.pos 0 1 (2 * nruns 0) 0 + A.off 0 (2 * nruns 0) t)
    --> hs : Valid (0, l);  ne : (0, l) ≠ s0;  len : (a :: l).length = 2 * nruns 0;  e : (a :: l)[nruns 0] = 0
    --> hg : g ∈ Set.Iio (A.nG 0 0 (nruns 0))  ⊢ False
    obtain ⟨c, rfl⟩ := List.length_eq_one_iff.1 (Nat.succ.inj len)
    --> c : ℕ;  hs : Valid (0, [c]);  ne : (0, [c]) ≠ s0;  len : [a, c].length = 2 * nruns 0
    --> e : [a, c][nruns 0] = 0
    exact ne (congrArg (fun c => (0, [c])) e)

theorem Good.hasGap (h : A.Good) (jobs : ∀ p < 22, ∃ G, A.Job G p) {x : ℕ} (hx : 0 < x)
    (hF : ∀ q < 22, ∀ j < 2 * nruns q, ∀ b < 2,
      A.fac 1 q j b = (if j % 2 = 0 then A.one else x) ∧ 0 < A.fac 2 q j b) :
    HasGap (x / A.one) (weight (fun p => ∏ j ∈ range (2 * nruns p), (A.one / A.fac 2 p j 1 : ℝ))
      fun p j => A.one / A.fac 2 p j 0) := by
  have one := h.ok.one
  --> one : 0 < A.one
  refine Auto.hasGap h.ok (by positivity) (fun p hp => (jobs p hp).elim fun _ => h.dominated hp)
    (fun _ => h.simF) (fun _ => h.simJ) (fun q hq j hj b hb => ?_) ?_ fun s hs => ?_
  --> q : ℕ;  hq : q < 22;  j : ℕ;  hj : j < 2 * nruns q;  b : ℕ;  hb : b < 2
  --> ⊢ (↑x / ↑A.one) ^ (j % 2) ≤ ↑(A.fac 1 q j b) / ↑A.one
  · rw [(hF q hq j hj b hb).1]
    --> ⊢ (↑x / ↑A.one) ^ (j % 2) ≤ ↑(if j % 2 = 0 then A.one else x) / ↑A.one
    rcases j.mod_two_eq_zero_or_one with e | e <;> simp [e, one.ne']
  --> ⊢ 0 < A.hv 0 0 0 [0, 1] 0
  · have pos {j b a c m} (hc : c < A.dim (A.node 0 0 (j + b))) (h1 : 0 < A.M (A.node 0 0 j) (A.node 0 0 (j + b)) a c)
        (h2 : 0 < A.hv 0 0 (j + b) m c) : 0 < A.mul (A.node 0 0 j) (A.node 0 0 (j + b)) (A.hv 0 0 (j + b) m) a :=
      sum_pos' (fun a _ => mul_nonneg (by positivity) (hv_nn a)) ⟨c, mem_range.2 hc, by positivity⟩
    obtain ⟨h0, h1, h2, h3⟩ := h.wit
    --> h0 : 0 < A.dim (A.node 0 0 1) - A.wit;  h1 : 0 < A.M (A.node 0 0 0) (A.node 0 0 1) 0 0
    --> h2 : 0 < A.M (A.node 0 0 1) (A.node 0 0 1) 0 A.wit
    --> h3 : 0 < A.M (A.node 0 0 1) (A.node 0 0 2) A.wit 0
    rw [Nat.sub_pos_iff_lt] at h0
    --> h0 : A.wit < A.dim (A.node 0 0 1)
    exact pos (j := 0) (b := 1) (m := [1]) (Nat.zero_lt_of_lt h0) h1 (pos (j := 1) (b := 0) (m := [0]) h0 h2
      (pos (j := 1) (b := 1) (m := []) (h.ok.last (by omega) (by omega) rfl).1.ge h3 one_pos))
  --> s : State;  hs : Valid s
  --> ⊢ 1 ≤ weight … (fun p j => ↑A.one / ↑(A.fac 2 p j 0)) s * A.wt 2 s.1 0 (0 :: s.2)
  · simp only [weight, wt_cons, ← show _ = _ from hs, prod_range_succ']
    --> ⊢ 1 ≤ ((∏ k ∈ range s.2.length, ↑A.one / ↑(A.fac 2 s.1 (k + 1) 1)) * (↑A.one / ↑(A.fac 2 s.1 0 1)) * ∏ x ∈ range s.2.length, (↑A.one / ↑(A.fac 2 s.1 (x + 1) 0)) ^ s.2.getD x 0) * ((↑(A.fac 2 s.1 0 0) / ↑A.one) ^ 0 * (↑(A.fac 2 s.1 0 1) / ↑A.one * A.wt 2 s.1 (0 + 1) s.2))
    rw [wt_eq, mul_right_comm (∏ _ ∈ _, _), ← prod_mul_distrib, pow_zero, one_mul, mul_comm (_ / _ : ℝ),
      mul_mul_mul_comm, ← prod_mul_distrib, prod_eq_one fun i hi => ?_]
    --> ⊢ 1 ≤ 1 * (↑A.one / ↑(A.fac 2 s.1 0 1) * (↑(A.fac 2 s.1 0 1) / ↑A.one))
    all_goals unfold Valid at hs
    --> hs : s.2.length + 1 = 2 * nruns s.1
    · have := (hF _ (Valid.lt hs) 0 (by omega) 1 (by omega)).2
      --> this : 0 < A.fac 2 s.1 0 1
      field_simp; /-> ⊢ 1 ≤ 1 -/ rfl
    --> hs : s.2.length + 1 = 2 * nruns s.1;  i : ℕ;  hi : i ∈ range s.2.length
    --> ⊢ ↑A.one / ↑(A.fac 2 s.1 (i + 1) 1) * (↑A.one / ↑(A.fac 2 s.1 (i + 1) 0)) ^ s.2.getD i 0 * (↑(A.fac 2 s.1 (i + (0 + 1)) 1) / ↑A.one * (↑(A.fac 2 s.1 (i + (0 + 1)) 0) / ↑A.one) ^ s.2.getD i 0) = 1
    · have H (b hb) := (hF _ (Valid.lt hs) (i + 1) (by rw [mem_range] at hi; omega) b hb).2
      --> H : ∀ b < 2, 0 < A.fac 2 s.1 (i + 1) b
      have := H 0 (by omega)
      --> this : 0 < A.fac 2 s.1 (i + 1) 0
      have := H 1 (by omega)
      --> this : 0 < A.fac 2 s.1 (i + 1) 1
      simp only [div_pow]; /-> ⊢ ↑A.one / ↑(A.fac 2 s.1 (i + 1) 1) * (↑A.one ^ s.2.getD i 0 / ↑(A.fac 2 s.1 (i + 1) 0) ^ s.2.getD i 0) * (… * (↑(A.fac 2 s.1 (i + (0 + 1)) 0) ^ s.2.getD i 0 / ↑A.one ^ s.2.getD i 0)) = 1 -/ field_simp

end Tables

theorem weight_mono {C C' : ℕ → ℝ} {ω ω' : ℕ → ℕ → ℝ} (C0 : ∀ p, 0 ≤ C p) (ω0 : ∀ p i, 0 ≤ ω p i)
    (h : ∀ p < 22, C p ≤ C' p ∧ ∀ i < 2 * nruns p - 1, ω p (i + 1) ≤ ω' p (i + 1)) (s) (hs : Valid s) :
    weight C ω s ≤ weight C' ω' s := by
  obtain ⟨h1, h2⟩ := h _ hs.lt
  --> h1 : C s.1 ≤ C' s.1;  h2 : ∀ i < 2 * nruns s.1 - 1, ω s.1 (i + 1) ≤ ω' s.1 (i + 1)
  have nn (i) (_ : i ∈ range s.2.length) := pow_nonneg (ω0 s.1 (i + 1)) (s.2.getD i 0)
  --> nn : ∀ i ∈ range s.2.length, 0 ≤ ω s.1 (i + 1) ^ s.2.getD i 0
  exact mul_le_mul h1 (prod_le_prod nn fun i hi => pow_le_pow_left₀ (ω0 ..) (h2 i (by rw [← hs]; simpa using hi)) _)
    (prod_nonneg nn) ((C0 _).trans h1)

end Gap
end

section -- Base.Link
/-! To use the certificate in another program, copy this file and change the first import. The fragment's one
assertion must be the program's first, or else change `facts.1`. -/

namespace Gap

open Finset Core Numerics

noncomputable def tables : Tables :=
  ⟨⟨67108864, g_node, g_dim, g_M, g_fac, g_nT, g_nd, g_adj⟩, g_row, g_nb, g_mrow, g_ent, g_off, g_nG, g_pos, g_tgt,
    g_coef, g_nR, g_code, g_nxt, g_cls, g_jcls, g_wit⟩

theorem dot_eq (G : ℕ → ℕ) (f z n : ℕ) : (∑ e ∈ range (n / 8),
    let s (i) := G (max (f + 8 * e + 7) 7 - i) * G (max (z + 8 * e + 7) 7 - i)
    s 7 + (s 6 + (s 5 + (s 4 + (s 3 + (s 2 + (s 1 + s 0))))))) +
    ∑ e ∈ range (n % 8), G (f + n / 8 * 8 + e) * G (z + n / 8 * 8 + e) = Tables.dot G f z n := by
  conv_rhs => rw [← n.div_add_mod' 8, Tables.dot, sum_range_add]
  --> ⊢ … = ∑ x ∈ range (n / 8 * 8), G (f + x) * G (z + x) + ∑ x ∈ range (n % 8), G (f + (n / 8 * 8 + x)) * G (z + (n / 8 * 8 + x))
  congr 1
  --> ⊢ (∑ e ∈ range (n / 8), let s := fun i => G (max (f + 8 * e + 7) 7 - i) * G (max (z + 8 * e + 7) 7 - i); s 7 + (s 6 + (s 5 + (s 4 + (s 3 + (s 2 + (s 1 + s 0))))))) = ∑ x ∈ range (n / 8 * 8), G (f + x) * G (z + x)
  · induction n / 8 with
    --> ⊢ (∑ e ∈ range 0, …) = ∑ x ∈ range (0 * 8), G (f + x) * G (z + x)
    | zero => rfl
    --> k : ℕ
    --> ih : (∑ e ∈ range k, let s := fun i => G (max (f + 8 * e + 7) 7 - i) * G (max (z + 8 * e + 7) 7 - i); s 7 + (s 6 + (s 5 + (s 4 + (s 3 + (s 2 + (s 1 + s 0))))))) = ∑ x ∈ range (k * 8), G (f + x) * G (z + x)
    --> ⊢ (∑ e ∈ range (k + 1), …) = ∑ x ∈ range ((k + 1) * 8), G (f + x) * G (z + x)
    | succ k ih => simp only [add_mul, one_mul, sum_range_succ, ih]; simp [mul_comm 8, ← add_assoc]
  --> ⊢ ∑ e ∈ range (n % 8), G (f + n / 8 * 8 + e) * G (z + n / 8 * 8 + e) = ∑ x ∈ range (n % 8), G (f + (n / 8 * 8 + x)) * G (z + (n / 8 * 8 + x))
  · simp only [add_assoc]

theorem job_of {p : ℕ} (h : g_job p = 0) : ∃ G, tables.Job G p := by
  delta g_job at h
  extract_lets -underBinder -merge _ _ _ _ G _ _ defect dot mid root k at h
  --> g_stage✝ : ℕ → ℕ;  g_state✝ g_info✝ : ℕ → ℕ → ℕ;  G : ℕ → ℕ;  g_term✝ g_terms✝ : ℕ → ℕ → ℕ
  --> defect : ℕ → ℕ → ℕ → ℕ → ℕ → ℕ → ℕ;  dot mid : ℕ → ℕ → ℕ → ℕ;  root : ℕ → ℕ → ℕ;  k : ℕ
  simp only [Nat.add_eq_zero_iff, sum_eq_zero_iff, mem_range, ite_eq_right_iff, Nat.sub_eq_zero_iff_le, mid] at h
  have e : dot = Tables.dot G := by funext f z n; /-> f z n : ℕ  ⊢ dot f z n = Tables.dot G f z n -/ exact dot_eq G f z n
  rw [e] at h
  exact ⟨G, h.1.1, fun g hg pos z hz => h.1.2 g hg z hz pos, h.2⟩

theorem out_eq : c_out = out := funext fun σ => by
  --> ⊢ c_out σ = out σ
  by_cases h : σ ∈ finals
  --> h : σ ∈ finals
  · revert σ; /-> ⊢ ∀ σ ∈ finals, c_out σ = out σ -/ decide +kernel
  --> h : σ ∉ finals
  · rw [out, List.idxOf_of_notMem h]
    --> ⊢ c_out σ = finals.length
    simp only [finals, List.mem_cons, not_or] at h
    --> h : ¬σ = 428034 ∧ ¬σ = 428036 ∧ ¬σ = 425988 ∧ ¬σ = 428038 ∧ ¬σ = 411654 ∧ ¬σ = 425990 ∧ ¬σ = 393222 ∧ ¬σ = 395270 ∧ ¬σ = 428040 ∧ ¬σ = 296968 ∧ ¬σ = 411656 ∧ ¬σ = 149512 ∧ ¬σ = 165896 ∧ ¬σ = 425992 ∧ ¬σ = 294920 ∧ ¬σ = 393224 ∧ ¬σ = 8 ∧ ¬σ = 32776 ∧ ¬σ = 395272 ∧ ¬σ = 2056 ∧ ¬σ = 34824 ∧ ¬σ = 18440 ∧ σ ∉ []
    simp only [c_out, h, if_false]; /-> ⊢ 22 = finals.length -/ rfl

theorem gap (facts : Facts) : HasGap g_xmax (weight g_C g_om) := by
  obtain ⟨job, x, fac, a1, a2, a3, a4, a5, a6, a7, wit, start, here, next, join, b1, b2, b3, b4, b5, b6⟩ := facts.1
  --> job : ∀ g_p < 22, g_job (21 - g_p) = 0;  x : 0 < g_x1
  --> fac : ∀ g_q < 22, ∀ g_j < 2 * c_nruns g_q, ∀ g_b < 2, (g_fac 1 g_q g_j g_b = if g_j % 2 = 0 then 67108864 else g_x1) ∧ 0 < g_fac 2 g_q g_j g_b
  --> a1 : ∀ g_k < 3, ∀ g_q < 22, ∀ g_e < 2, g_dim (g_node g_k g_q (2 * c_nruns g_q * g_e)) = 1 ∧ g_M (g_node g_k g_q (2 * c_nruns g_q * g_e)) (g_node g_k g_q (2 * c_nruns g_q * g_e)) 0 0 = 67108864
  --> a2 : ∀ g_k < 3, ∀ g_q < 22, ∀ g_j < 2 * c_nruns g_q + 1, g_dim (g_node g_k g_q g_j) = g_dim (g_node 0 g_q g_j)
  --> a3 : ∀ g_k < 3, ∀ g_q < 22, ∀ g_j < 2 * c_nruns g_q, ∀ g_b < 2, ∀ g_a < g_dim (g_node 0 g_q g_j), ∀ g_c < g_dim (g_node 0 g_q (g_j + g_b)), g_fac g_k g_q g_j g_b * g_M (g_node 0 g_q g_j) (g_node 0 g_q (g_j + g_b)) g_a g_c ≤ g_M (g_node g_k g_q g_j) (g_node g_k g_q (g_j + g_b)) g_a g_c * 67108864
  --> a4 : ∀ g_k < 3, ∀ g_q < 22, ∀ g_j < 2 * c_nruns g_q, g_node g_k g_q g_j ≠ g_node g_k g_q (g_j + 1)
  --> a5 : ∀ g_k < 3, ∀ g_q < 22, ∀ g_r < 22, g_q = g_r ∨ (∏ g_j ∈ range (2 * c_nruns g_q + 1), if g_node g_k g_q g_j = g_node g_k g_r g_j then 1 else 0) = 0
  --> a6 : ∀ g_p < 22, ∀ g_i < 2 * c_nruns g_p + 1, 2 < g_nT g_p g_i ∧ g_nd g_p g_i 0 = g_node 0 g_p g_i
  --> a7 : ∀ g_p < 22, ∀ g_i < 2 * c_nruns g_p, ∀ g_b < 2, ∀ g_t < g_nT g_p g_i, ∀ g_s < g_nT g_p (g_i + g_b), 0 < min g_t g_s ∨ g_adj g_p g_i g_b g_t g_s = 1 - g_t - g_s
  --> wit : 0 < g_dim (g_node 0 0 1) - g_wit ∧ 0 < g_M (g_node 0 0 0) (g_node 0 0 1) 0 0 ∧ 0 < g_M (g_node 0 0 1) (g_node 0 0 1) 0 g_wit ∧ 0 < g_M (g_node 0 0 1) (g_node 0 0 2) g_wit 0
  --> start : ∀ g_p < 22, 0 < g_nR g_p ∧ g_code g_p 0 = c_init g_p ∧ ∀ g_q < 22, g_cls g_p 0 g_q ≤ 1
  --> here : ∀ g_p < 22, ∀ g_r < g_nR g_p, ∀ g_q < 22, g_cls g_p g_r g_q = 0 ∧ c_out (g_code g_p g_r) ≠ g_q ∨ 0 < g_cls g_p g_r g_q ∧ g_cls g_p g_r g_q < g_nT g_p (2 * c_nruns g_p - c_todo (g_code g_p g_r)) ∧ g_nd g_p (2 * c_nruns g_p - c_todo (g_code g_p g_r)) (g_cls g_p g_r g_q) = g_node 1 g_q (c_seen (g_code g_p g_r))
  --> next : ∀ g_p < 22, ∀ g_r < g_nR g_p, ∀ g_a < 2, ∀ g_b < 2, g_nxt g_p g_r g_a g_b < g_nR g_p ∧ g_code g_p (g_nxt g_p g_r g_a g_b) = g_next (g_code g_p g_r) g_a g_b ∧ ∀ g_q < 22, g_cls g_p (g_nxt g_p g_r g_a g_b) g_q = 0 ∨ 0 < g_cls g_p g_r g_q ∧ 0 < g_adj g_p (2 * c_nruns g_p - c_todo (g_code g_p g_r)) g_a (g_cls g_p g_r g_q) (g_cls g_p (g_nxt g_p g_r g_a g_b) g_q)
  --> join : ∀ g_p < 22, ∀ g_q < 22, c_J g_p g_q = 0 ∨ g_jcls g_p g_q 0 = 2 ∧ ∀ g_b < 2, ∀ g_j < 2 * c_nruns g_p + 1 - g_b, 0 < g_jcls g_p g_q g_j ∧ g_jcls g_p g_q g_j < g_nT g_p g_j ∧ g_nd g_p g_j (g_jcls g_p g_q g_j) = g_node 2 g_q g_j ∧ 0 < g_adj g_p g_j g_b (g_jcls g_p g_q g_j) (g_jcls g_p g_q (g_j + g_b))
  --> b1 : ∀ g_d < 2, ∀ g_u < 96, ∀ g_v < 96, ∀ g_a < g_dim g_u, (∀ g_e < g_mrow g_d g_u g_v g_a % 64, g_ent (g_mrow g_d g_u g_v g_a / 64 + g_e) % 64 < g_dim g_v) ∧ ∀ g_c < g_dim g_v, (∑ g_e ∈ range (g_mrow g_d g_u g_v g_a % 64), if g_ent (g_mrow g_d g_u g_v g_a / 64 + g_e) % 64 = g_c then g_ent (g_mrow g_d g_u g_v g_a / 64 + g_e) / 64 else 0) = if g_d = 0 then g_M g_v g_u g_c g_a else g_M g_u g_v g_a g_c
  --> b3 : ∀ g_p < 22, ∀ g_i < 2 * c_nruns g_p + 1, g_off g_p g_i 0 = 0 ∧ ∀ g_t < g_nT g_p g_i, g_nd g_p g_i g_t < 96 ∧ g_off g_p g_i (g_t + 1) = g_off g_p g_i g_t + g_dim (g_nd g_p g_i g_t)
  --> b4 : ∀ g_p < 22, ∀ g_b < 2, ∀ g_i < 2 * c_nruns g_p + 1 - g_b, ∀ g_g < g_nG g_p (g_dir g_p (g_i + g_b)) (g_i + g_b * g_dir g_p (g_i + g_b)), ∀ g_e < 2, g_tgt g_p g_i g_b g_g g_e < g_nG g_p (g_dir g_p (g_i + g_b)) (g_i + g_b * (1 - g_dir g_p (g_i + g_b)))
  --> b5 : ∀ g_g < g_nG 0 0 1, ∀ g_e < 2, 0 < g_tgt 0 1 0 g_g g_e
  --> b6 : ∀ g_p < 22, 0 < g_nG g_p 0 0 ∧ g_nG g_p 1 (2 * c_nruns g_p) = 1 ∧ g_coef g_p (2 * c_nruns g_p) 0 0 0 + g_coef g_p (2 * c_nruns g_p) 0 0 1 = 67108864 ∧ (∀ g_t < 3, 0 < g_dim (g_nd g_p 0 g_t)) ∧ ∀ g_k < 3, ∀ g_q < 22, ∀ g_t < g_nT g_p (2 * c_nruns g_p), g_t < 3 ∨ g_nd g_p (2 * c_nruns g_p) g_t ≠ g_node g_k g_q (2 * c_nruns g_q)
  have e1 : ∀ p < 22, c_init p = init p := by decide +kernel
  have e2 : ∀ p < 22, ∀ q < 22, c_J p q = J p q := by decide +kernel
  rw [out_eq] at here
  --> here : ∀ g_p < 22, ∀ g_r < g_nR g_p, ∀ g_q < 22, g_cls g_p g_r g_q = 0 ∧ out (g_code g_p g_r) ≠ g_q ∨ …
  exact Tables.Good.hasGap (A := tables) ⟨⟨by decide, a1, a2, a3, a4, a5, a6, a7⟩, by dsimp only [tables]; /-> ⊢ 0 < g_dim (g_node 0 0 1) - g_wit ∧ 0 < g_M (g_node 0 0 0) (g_node 0 0 1) 0 0 ∧ 0 < g_M (g_node 0 0 1) (g_node 0 0 1) 0 g_wit ∧ 0 < g_M (g_node 0 0 1) (g_node 0 0 2) g_wit 0 -/ exact wit,
    fun p hp => e1 p hp ▸ start p hp,
    here, next, fun p hp q hq => (join p hp q hq).imp_left (e2 p hp q hq).symm.trans, b1, b2, b3, b4, b5, b6⟩
    (fun p hp => job_of (Nat.sub_sub_self (Nat.le_of_lt_succ hp) ▸ job (21 - p) (Nat.sub_lt_succ 21 p))) x fac

theorem gap_of_le (facts : Facts) {x : ℝ} {C : ℕ → ℝ} {ω : ℕ → ℕ → ℝ} (x0 : 0 < x) (x1 : x ≤ g_xmax)
    (h : ∀ p < 22, g_C p ≤ C p ∧ ∀ i < 2 * nruns p - 1, g_om p (i + 1) ≤ ω p (i + 1)) : HasGap x (weight C ω) :=
  (gap facts).mono x0 x1 (weight_mono (fun _ => by unfold g_C; positivity) (fun _ _ => by unfold g_om; positivity) h)

end Gap
end

section -- Base.Glue
/-! The baseline's numerics (`exp/base/template.py`) as an instance of `Auto.bounds`. -/

namespace Base

open Auto Core Finset

noncomputable section

def tr (k : ℕ) : Tr := ⟨Numerics.nt k, Numerics.os k, Numerics.ns k, Numerics.deg k, Numerics.tgt k⟩

def spec (k : ℕ) : Spec := ⟨Numerics.ini k, Numerics.nxt k, Numerics.fin k⟩

def cert (k : ℕ) : Cert := ⟨Numerics.nc k, Numerics.st k, Numerics.cq k, Numerics.od k, Numerics.nd k,
  Numerics.ln k, Numerics.el k, Numerics.root k, Numerics.succ k⟩

def aut (k : ℕ) : Aut := ⟨tr k, ⟨Numerics.dim, Numerics.M k⟩, Numerics.h k⟩

open Numerics (V D k1 k2 om X Y x)

theorem bracket (facts : Facts) :
    let err := V 0 + V 2 - 2 * V 1 + (D 0 + 2 * D 1 + D 2 + D 3 + D 4)
    (err < V 4 - V 3 → Lower (1 / x)) ∧ (err < V 3 - V 4 → Upper (1 / x)) := by
  have hg := Gap.gap facts
  --> hg : HasGap Numerics.g_xmax (Gap.weight Numerics.g_C Numerics.g_om)
  obtain ⟨-, trok, checked, ⟨d0, d24, m0, m24, w0, w24⟩, ⟨hx, x1, le⟩, -, ends, stein, -⟩ := facts
  --> d0 : Numerics.dim 0 = 1;  d24 : Numerics.dim 24 = 1;  m0 : Numerics.M0 0 0 0 0 = 1
  --> m24 : Numerics.M0 24 0 0 0 = 1;  w0 : Numerics.W 0 0 = 1;  w24 : Numerics.W 24 0 = 1;  hx : 0 < x
  --> x1 : x ≤ Numerics.g_xmax
  --> le : ∀ p < 22, Numerics.g_C p * ∏ i ∈ range (2 * Numerics.c_nruns p), Numerics.mu (Numerics.sec p i) (Numerics.letter p i) ≤ ∏ i ∈ range (2 * Numerics.c_nruns p), Numerics.W (Numerics.sec p i) (Numerics.letter p i) ∧ ∀ i < 2 * Numerics.c_nruns p - 1, Numerics.mu (Numerics.sec p (i + 1)) 0 * Numerics.g_om p (i + 1) ≤ Numerics.W (Numerics.sec p (i + 1)) 0
  --> ends : ∀ j < 5, X j 0 0 0 0 = 0 ∧ X j 1 0 1 0 = 1
  have hw (t) (ht : Valid t) := le_val_unit (μ := Numerics.mu) (W := Numerics.W) (ω := Numerics.g_om)
    (C := Numerics.g_C t.1) ht (fun _ _ => by unfold Numerics.mu; positivity) (by unfold Numerics.g_C; /-> t : State;  ht : Valid t  ⊢ 0 ≤ ∏ g_j ∈ range (2 * Numerics.c_nruns t.1), 67108864 / ↑(Numerics.g_fac 2 t.1 g_j 1) -/ positivity)
    (fun _ => by unfold Numerics.g_om; positivity) ((by decide +kernel : ∀ p < 22, ∀ i < 2 * nruns p,
      sec p i = Numerics.sec p i ∧ (dk p).getD i 0 = Numerics.letter p i) _ ht.lt) (le _ ht.lt)
  --> hw : ∀ (t : State), Valid t → (Mps.unit Numerics.mu).val t * (Numerics.g_C t.1 * ∏ i ∈ range t.2.length, Numerics.g_om t.1 (i + 1) ^ t.2.getD i 0) ≤ (Mps.unit Numerics.W).val t
  have hP : Mps.Ok ⟨Numerics.dim, Numerics.M0⟩ := ⟨d0, d24, m0, m24⟩
  have hW : (Mps.unit Numerics.W).Ok := ⟨rfl, rfl, w0, w24⟩
  have hμ : (Mps.unit Numerics.mu).Ok := ⟨rfl, rfl, rfl, rfl⟩
  have ok (k) (hk : k < 3) : (aut k).Ok :=
    ⟨trok k hk, by interval_cases k; exacts [hP, hP, hP.weigh hμ], fun _ _ => Real.exp_pos _⟩
  have comp (k) (hk : k < 3) {κ} (h : (spec k).Means κ) : (tr k).Computes κ :=
    Tr.Checked.computes (S := spec k) (C := cert k) (code := Numerics.code) (checked k hk) (ok k hk).tr (by decide +kernel) h
  have slope (j) (hj : j < 5) : Slope (.unit (om j)) ((aut (k1 j)).G * (aut (k2 j)).G) (V j) (D j) := by
    have h (t) (ht : t < Numerics.nt (k1 j)) :=
      (stein t (by unfold k1 at ht; split_ifs at ht <;> omega) j hj).resolve_left ht.not_ge
    refine Aut.Solves.slope (X := X j) (Y := Y j) ⟨ends j hj, fun t ht => (h t ht).1, fun t ht => (h t ht).2⟩
      (ok _ (by unfold k1; split_ifs <;> omega)) (ok _ (by unfold k2; split_ifs <;> omega)) ?_
    --> ⊢ (Mps.unit (om j)).Ok
    unfold om; split_ifs; /-> h✝ : j < 3  ⊢ (Mps.unit fun s a => Numerics.W s a).Ok -/ exacts [hW, hμ]
  exact bounds (μ := Numerics.mu) hx (hg.mono hx x1 fun _ _ => le_rfl) rfl hP hW
    (fun t ht => val_mass ▸ hw t ht) (ok 0 (by omega)).tr (ok 1 (by omega)).tr (ok 2 (by omega)).tr
    (comp 0 (by omega) (means_same (fun _ _ _ => rfl) (by decide +kernel)))
    (comp 1 (by omega) (means_same (fun _ _ _ => rfl) (by decide +kernel)))
    (comp 2 (by omega) (means_step (by decide +kernel) (fun _ _ _ => rfl) fun σ _ => Gap.out_eq ▸ rfl))
    (slope 0 (by omega)) (slope 1 (by omega)) (slope 2 (by omega)) (slope 3 (by omega)) (slope 4 (by omega))

end

end Base
end

section -- Base.Main
end

section -- Lift.Tool
/-! Used by exp/m/mk.py (docs/mk.md). `lift_def f plan` removes the dead branches of fast.py from a numerics function, makes the inner
definitions named in the plan global, and proves the resulting equation `f.eq`. The kernel checks everything as usual. -/

namespace Lift
open Lean Meta Elab Command

partial def junk (e : Expr) : Bool :=
  if e.isAppOfArity ``HSub.hSub 6 then junk e.appFn!.appArg! else
  match e.getAppFn with
  | .const (.str `Numerics s) _ => s.startsWith "hot"
  | _ => false

def dead (e : Expr) : Bool := e.isAppOfArity ``ite 5 && junk e.appFn!.appArg!

def relay : Expr → Bool
  | .lam _ _ b _ | .letE _ _ _ b _ | .mdata _ b => relay b
  | e => dead e

def artifact (n : Name) : Bool :=
  n == `hbody || ["hz", "hr"].any fun p => n.getString!.startsWith p && (n.getString!.drop 2).isNat

def cold (p : String) (e : Expr) : Bool := if let .const (.str `Numerics s) _ := e then s.startsWith p else false

partial def outlined (e : Expr) : Bool :=
  if e.isAppOfArity ``ite 5 then cold "coldF" e.appArg!.getAppFn || e.appArg!.isAppOf ``ite && outlined e.appArg! else cold "coldF" e.getAppFn || cold "coldS" e.getAppFn

theorem test_eq (c : Prop) (d : Decidable c) : (ite c 1 0 = 1) = c := by simp

def dirty (e : Expr) : Bool := Option.isSome <| e.find? fun e => e.isConst && (junk e || cold "cold" e) || e.isLet && artifact e.letName!

/-- A new term, and a proof that the old one equals it. -/
abbrev Res := Expr × Option Expr

def app1 (n : Name) (args : Array Expr) : Expr := mkAppN (mkConst n [1]) args

def app2 (n : Name) (args : Array Expr) : Expr := mkAppN (mkConst n [1, 1]) args

def proof (t : Expr) (r : Res) : Expr := r.2.getD (app1 ``Eq.refl #[t, r.1])

def chain (t a : Expr) : Res → Res → Res
  | (b, some p), (c, some q) => (c, some (app1 ``Eq.trans #[t, a, b, c, p, q]))
  | (_, p), (c, q) => (c, p <|> q)

def typeOf (e : Expr) : MetaM Expr := do
  Core.transform (← inferType e) (post := fun e => pure (.done (if e.isLet then e.letBody! else e)))

theorem ite_eq {α : Type} {c c' : Prop} (d : Decidable c) (d' : Decidable c') (h : c = c') : @ite α c d = @ite α c' d' := by
  congr!

def binder (t e : Expr) (k : Expr → Expr → MetaM Res) : MetaM Res :=
  withLocalDeclD e.bindingName! e.bindingDomain! fun x => do
    let u := e.bindingDomain!
    let lam (b : Expr) := Expr.lam e.bindingName! u b .default
    let t := if e.isLambda then t.bindingBody! else t
    let r ← k t (e.bindingBody!.instantiate1 x)
    let b := r.1.abstract #[x]
    let args := #[lam e.bindingBody!, lam b, lam (mkExpectedPropHint ((proof t r).abstract #[x]) (app1 ``Eq #[t, e.bindingBody!, b]))]
    if e.isLambda then return (lam b, some (app2 ``funext (#[u, lam t] ++ args)))
    return (e.updateForallE! u b, some (app1 ``forall_congr (#[u] ++ args)))

/-- A proof of `value xs = name xs` in which the kernel only compares closed terms. -/
def fold (name : Name) (xs : Array Expr) : MetaM Res := do
  let c ← getConstInfo name
  let p := mkExpectedPropHint (proof c.type (mkConst name, none)) (app1 ``Eq #[c.type, c.value!, mkConst name])
  return (mkAppN (mkConst name) xs, some (← xs.foldlM mkCongrFun p))

/-- Takes a branch that `decide` finds, or unfolds the head. -/
def step (t e : Expr) : MetaM Res := do
  let_expr ite _ c d x y := e |
    let h ← mkEqSymm (proof t (← fold e.getAppFn.constName! e.getAppArgs))
    return ((← inferType h).appArg!.headBeta, h)
  let b := !dead e && c.appFn!.appArg!.nat?.get!.blt c.appArg!.nat?.get!
  let h := mkApp3 (mkConst (.mkSimple s!"of_decide_eq_{b}")) c d (← mkEqRefl (toExpr b))
  return (cond b x y, mkApp6 (mkConst (cond b ``if_pos ``if_neg) [1]) c d h t x y)

partial def clean (t e : Expr) : MetaM Res := do
  unless dirty e do return (e, none)
  let next (r : Res) := chain t e r <$> clean t r.1
  let app (u f a : Expr) (k : Expr → Expr → Expr) : MetaM Res := do
    let s := .forallE `x u t .default
    let g ← clean s f
    let b ← clean u a
    return (k g.1 b.1, some (app2 ``congr #[u, t, f, g.1, a, b.1, proof s g, proof u b]))
  match e with
  | .letE n u v b d =>
    if artifact n || v.isLambda && relay v then clean t (b.instantiate1 v)
    else app u (.lam n u b .default) v fun f v => .letE n u v f.bindingBody! d
  | .forallE _ u b _ =>
    if u.isConstOf ``Nat then return ← binder t e clean
    let r ← clean t u
    let s ← clean t b
    return (e.updateForallE! r.1 s.1, some (mkApp6 (mkConst ``implies_congr [0, 0]) u r.1 b s.1 (proof t r) (proof t s)))
  | .app f a =>
    let xs := e.getAppArgs
    if dead e || outlined e then next (← step t e)
    else if e.isEq && outlined xs[1]! then
      let s ← step xs[0]! xs[1]!
      let eq x := app1 ``Eq #[xs[0]!, x, a]
      let r := (eq s.1, some (app2 ``congrArg #[xs[0]!, t, xs[1]!, s.1, .lam `x xs[0]! (eq (.bvar 0)) .default, s.2.get!]))
      next (if s.1.isAppOf ``ite && !outlined s.1 then chain t e r (s.1.getArg! 1, mkApp2 (mkConst ``test_eq) (s.1.getArg! 1) (s.1.getArg! 2)) else r)
    else if e.getAppFn.isLambda then clean t e.headBeta
    else if e.isAppOfArity ``ite 3 then
      let c ← clean (.sort 0) xs[1]!
      let d ← synthInstance (mkApp (mkConst ``Decidable) c.1)
      return (app1 ``ite #[xs[0]!, c.1, d], some (mkApp6 (mkConst ``ite_eq) xs[0]! xs[1]! c.1 a d (proof (.sort 0) c)))
    else app (← typeOf a) f a .app
  | .mdata _ e => clean t e
  | .const n _ => return ((← getConstInfo (n ++ `link)).type.appArg!, mkConst (n ++ `link))
  | _ => binder t e clean

def thm (name : Name) (xs : Array Expr) (t a b p : Expr) : MetaM Unit := do
  addDecl (.thmDecl { name, levelParams := [], type := ← mkForallFVars xs (app1 ``Eq #[t, a, b]), value := ← mkLambdaFVars xs p })

partial def define (name : Name) (xs : Array Expr) (t e : Expr) : MetaM Res := do
  if let some a := xs.find? (!·.isFVar) then
    return ← withLocalDeclD `table (← inferType a) fun x => do
      let r ← define name (xs.replace a x) t (e.replace fun s => if s == a then some x else none)
      return (r.1.replaceFVar x a, r.2.map (·.replaceFVar x a))
  let value ← mkLambdaFVars xs e
  addDecl (.defnDecl { name, levelParams := [], type := ← mkForallFVars xs t, value, hints := .regular (getMaxHeight (← getEnv) value + 1), safety := .safe })
  modifyEnv (addNoncomputable · name)
  enableRealizationsForConst name
  fold name xs

def hole (i : Nat) (n := `hole) : Expr := .fvar ⟨.num n i⟩

/-- The common shape of terms that differ only in literals. The state lists the values of each hole. -/
partial def common (es : Array Expr) : StateT (Array (Array Expr)) Option Expr := do
  let e := es[0]!
  if es.all (· == e) then return e
  if es.all (·.nat?.isSome) then
    unless (← get).contains es do modify (·.push es)
    return hole ((← get).idxOf es)
  guard (es.all (·.ctorName == e.ctorName))
  match e with
  | .app .. => return .app (← common (es.map (·.appFn!))) (← common (es.map (·.appArg!)))
  | .lam n _ _ i => return .lam n (← common (es.map (·.bindingDomain!))) (← common (es.map (·.bindingBody!))) i
  | .forallE n _ _ i => return .forallE n (← common (es.map (·.bindingDomain!))) (← common (es.map (·.bindingBody!))) i
  | .letE n t _ _ d => return .letE n t (← common (es.map (·.letValue!))) (← common (es.map (·.letBody!))) d
  | .mdata d _ => return .mdata d (← common (es.map (·.mdataExpr!)))
  | _ => failure

def base (x : Expr) : MetaM (List String) := return (← x.fvarId!.getUserName).getString!.splitOn "__"

partial def lets (e : Expr) (k : Array Expr → Array Expr → Expr → MetaM Res) (xs vs : Array Expr := #[]) : MetaM Res :=
  match e.consumeMData with
  | .letE n t v b _ => withLocalDeclD n t fun x => lets b k (xs.push x) (vs.push (v.instantiateRev xs))
  | e => k xs vs (e.instantiateRev xs)

def underLets (new : Expr) : Expr → Expr
  | .letE n t v b _ => .letE n t v (underLets new b) false
  | .mdata _ e => underLets new e
  | _ => new

/-- The copies `f__0`, `f__1`, .. become instances of `Inner.f`, those of another shape of `Inner.f'`. -/
def templates (xs vs : Array Expr) : MetaM (Array (Option Res)) := do
  let mut out := xs.map fun _ => none
  let mut groups : Array (String × Array (Nat × Array Expr × Expr)) := #[]
  for i in [:xs.size] do
    let [s, k] ← base xs[i]! | continue
    unless k.isNat do continue
    let fs := (collectFVars {} vs[i]!).fvarIds.map Expr.fvar
    let e ← fs.foldrM (fun x b => return .lam (.mkSimple (← base x)[0]!) (← inferType x) b .default) (vs[i]!.abstract fs)
    match groups.findIdx? fun g => g.1 == s && ((common #[g.2[0]!.2.2, e]).run #[]).isSome with
    | some j => groups := groups.modify j fun g => (g.1, g.2.push (i, fs, e))
    | none => groups := groups.push (s, #[(i, fs, e)])
  for (s, g) in groups do
    let mut n := Name.str `Inner s
    while (← getEnv).contains n do n := n.appendAfter "'"
    let some (e, ls) := (common (g.map (·.2.2))).run #[] | throwError "no common shape: {n}"
    let t ← inferType xs[g[0]!.1]!
    let name := n
    let e := ls.size.foldRev (fun i _ b => .lam (.mkSimple s!"lit{i}") Nat.mkType b .default) (e.abstract (ls.mapIdx fun i _ => hole i))
    let f ← lambdaBoundedTelescope e (ls.size + g[0]!.2.1.size) fun ys e => do
      let r ← clean t e
      let r := chain t e r (← define name (ys.filter (·.occurs r.1)) t r.1)
      thm (name ++ `link) ys t e r.1 (proof t r)
      return r.1.abstract ys
    for (i, fs, _) in g, k in [:g.size] do
      let args := ls.map (·[k]!) ++ fs
      out := out.set! i (some (f.instantiateRev args, some (mkAppN (mkConst (name ++ `link)) args)))
  return out

/-- `proof : term = lifted`. -/
structure Entry where (type term lifted proof : Expr)

def subst (es : Array Entry) (keep : Array Expr) (t e : Expr) (r : Res) : Res :=
  es.foldr (init := r) fun x r =>
    if !x.term.occurs r.1 || keep.contains x.term then r else
    let f := (r.1.replace fun s => if s == x.term then some (hole 0) else none).abstract #[hole 0]
    chain t e r (f.instantiate1 x.lifted, some (app2 ``congrArg #[x.type, t, x.term, x.lifted, .lam `x x.type f .default, x.proof]))

/-- Moves a proof into its own theorem. Otherwise nanoda, which substitutes let values, is very slow. -/
def close (name : Name) (es : Array Entry) (t e : Expr) (r : Res) : MetaM Res := do
  let used := collectFVars {} (proof t r)
  let es := es.filter fun x => x.proof.isFVar && used.fvarSet.contains x.proof.fvarId!
  withLocalDeclsDND (es.map fun x => (`h, app1 ``Eq #[x.type, x.term, x.lifted])) fun hs => do
    let l ← getLCtx
    let xs := (l.sortFVarsByContextOrder ((collectFVars used e).fvarIds.filter l.contains)).map Expr.fvar
    thm name (xs ++ hs) t e r.1 ((proof t r).replaceFVars (es.map (·.proof)) hs)
    return (r.1, some (mkAppN (mkConst name) (xs ++ es.map (·.proof))))

/-- Declares `f.eq`. `e` is `f` or what it was lifted from, and `k` rewrites the body. -/
def equation (es : Array Entry) (f e : Expr) (k : Expr → Expr → MetaM Res) : MetaM Unit := do
  forallTelescope (← inferType e) fun xs t => do
    let a := mkAppN e xs
    let c := a.getAppFn.constName!
    let h ← match ← getUnfoldEqnFor? c with
      | some h => pure (mkAppN (mkConst h) a.getAppArgs)
      | none => do mkEqSymm (proof t (← fold c a.getAppArgs))
    let b := (← inferType h).appArg!.headBeta
    let ps := f.getAppArgs
    let l := subst es ps t a (a, none)
    let r := subst es ps t a (chain t a (b, some h) (← k t b))
    let p := es.foldr (init := proof t (chain t l.1 (a, some (app1 ``Eq.symm #[t, a, l.1, proof t l])) r)) fun x p =>
      if ps.contains x.term || !x.term.isFVar || e == f || !x.term.occurs p then p
      else p.replaceFVars #[x.term, x.proof] #[x.lifted, proof x.type (x.lifted, none)]
    thm (f.getAppFn.constName! ++ `eq) (ps ++ xs) t l.1 r.1 p
    setIrreducibleAttribute f.getAppFn.constName!

/-- A row of the plan is: parent, old name, new name, parameters. -/
partial def lift (plan : List (List Name)) (me : Name) (es : Array Entry) (t e : Expr) : MetaM Res := do
  let rows := plan.filter (·[0]! == me)
  if rows.isEmpty then return ← clean t e
  if e.isLambda then return ← binder t e (lift plan me es)
  if e.isLet && (artifact e.letName! || relay e.letValue!) then
    let r ← clean t e
    return chain t e r (← lift plan me es t r.1)
  lets e fun xs vs res => do
    let var (n : Name) := return (← getLocalDeclFromUserName n).toExpr
    let copies ← templates xs vs
    let mut new := #[]
    let mut hs := #[]
    let mut ps := #[]
    for row in rows do
      let params ← (row.drop 3).toArray.mapM fun n =>
        (((es ++ new).map (·.lifted)).find? (·.isAppOf (`Numerics ++ n.appendAfter "'"))).getDM (var n)
      let keep := params ++ params.flatMap (·.getAppArgs)
      if row[1]!.isAtomic then
        let i := hs.size
        let (x, v) := (xs[i]!, vs[i]!)
        unless x == (← var row[1]!) do throwError "unexpected {x}"
        let u ← inferType x
        let r := subst (es ++ new) keep u v (← copies[i]!.getDM (lift plan row[2]! (es ++ new) u v))
        let r := chain u v r (← define row[2]! params u r.1)
        let r ← if copies[i]!.isSome then pure r else close (row[2]! ++ `link) (es ++ new) u v r
        ps := ps.push (app1 ``Eq #[u, x, r.1], (proof u r).abstract hs)
        hs := hs.push (hole i me)
        new := new.push ⟨u, x, r.1, hole i me⟩
      else
        let a := mkAppN (mkConst row[1]!) (← ((← getConstInfo row[1]!).type.getForallBinderNames.takeWhile (← getLCtx).usesUserName).toArray.mapM var)
        let u ← inferType a
        let r := subst (es ++ new) keep u a (a, none)
        let r := chain u a r (← define row[2]! params u r.1)
        new := new.push ⟨u, a, r.1, proof u r⟩
        equation (es ++ new) r.1 a (lift plan row[2]! (es ++ new))
    let r := subst new #[] t res (← clean t res)
    return (r.1, some (underLets ((ps.foldr (fun p b => Expr.letE `h p.1 p.2 b false) ((proof t r).abstract hs)).abstract xs) e))

elab "lift_def " f:ident plan:str : command => liftTermElabM do
  let plan := (plan.getString.splitOn ",").map fun row => (row.splitOn " ").map String.toName
  equation #[] (mkConst f.getId) (mkConst f.getId) (lift plan f.getId #[])

elab "conjunct% " f:ident n:num : term => do
  let e := (← getConstInfo f.getId).value!.beta (((← getLCtx).findFromUserName? `draw).map (·.toExpr)).toArray
  return (← clean (.sort 0) (Expr.appArg!^[n.getNat] e).appFn!.appArg!).1

elab "thaw% " h:term : term => do
  let h ← instantiateMVars (← Term.elabTerm h none)
  mkEqMP (proof (.sort 0) (← clean (.sort 0) (← inferType h))) h

/-- Undoes exp/m/cold.py: defines `f` and proves `cold_f = f`. -/
elab "thaw " names:str : command => (names.getString.splitOn " ").forM fun n => liftTermElabM do
  let c ← getConstInfo (.str `Numerics ("cold_" ++ n))
  let (f, a, h) := (Name.str `Numerics n, mkConst c.name, ← getUnfoldEqnFor? c.name)
  let r ← if h.isSome then pure (a, none) else clean c.type c.value!
  let r := chain c.type a r (← define f #[] c.type r.1)
  thm (c.name ++ `link) #[] c.type a r.1 (proof c.type r)
  let some h := h | return
  forallTelescope c.type fun xs t => do
    let h := mkAppN (mkConst h) xs
    let r ← clean (.sort 0) (← inferType h)
    for s in [`eq_1, `eq_def] do thm (f ++ s) xs t r.1.appFn!.appArg! r.1.appArg! (← mkEqMP r.2.get! h)
  setIrreducibleAttribute f

end Lift
end

section -- Circ.Defs
/-! What the circuit means. A point of a node is the list of its lengths, bottom first: the lengths themselves, not minus one. -/

namespace Circ

open Numerics Finset
open scoped ENNReal

noncomputable section

/-- `∏ f as[j] l[j]`, and 0 if the lengths differ. -/
def tensor {α β R : Type} [CommSemiring R] (f : α → β → R) : List α → List β → R
  | [], [] => 1
  | a :: as, n :: l => f a n * tensor f as l
  | _, _ => 0

def turn {α : Type} (f : ℕ) (l : List α) : List α := if f = 0 then l else l.reverse

def signed (c : ℕ) : ℝ := (-1) ^ c * (c / 2 : ℕ)

/-! ### Words. Letter `c` is a point followed by a stretch with digit `c / 4`; the last letter has no stretch.
Bit 0 says that the point is a mark of the input (side 0), bit 1 of the output (side 1). -/

def word (w : ℕ) : List ℕ := (List.range (k_wlen w + 1)).map fun k => k_w w / 16 ^ k % 16

/-- Given the lengths `s` of the stretches: the distance to the first mark of side `d`, then the distances between its marks. -/
def gaps (d : ℕ) : List ℕ → List ℕ → List ℕ
  | [], _ => []
  | c :: w, s => (if c.testBit d then [0] else []) ++ (gaps d w s.tail).modifyHead (· + s.headD 0)

def stretch (x : ℝ) (c n : ℕ) : ℝ≥0∞ := if n = 0 then 0 else .ofReal x ^ (c / 4 * n)

def wordKer (x : ℝ) (w i o : List ℕ) : ℝ≥0∞ :=
  ∑' s : List ℕ, if (gaps 0 w s).tail = i ∧ (gaps 1 w s).tail = o then tensor (stretch x) w.dropLast s else 0

/-- Also for decoder ops, so without the power of `y`. No offsets are imposed. -/
def kernel (x : ℝ) (op : ℕ) (i o : List ℕ) : ℝ≥0∞ := ∑ w ∈ Ico (k_word op) (k_word (op + 1)), wordKer x (word w) i o

/-! ### Nodes -/

def kinds (u : ℕ) : List ℕ := (List.range (k_dim u)).map (k_kind u)

def ikinds (op : ℕ) : List ℕ := (List.range (k_ni op)).map (k_ikind op)

def okinds (op : ℕ) : List ℕ := (List.range (k_no op)).map (k_okind op)

def Valid (ks l : List ℕ) : Prop := List.Forall₂ (fun k n => k_off k ≤ n) ks l

def mass (x : ℝ) (k n : ℕ) : ℝ := if k_off k ≤ n then x ^ (k_m k * n) else 0

def pair (x : ℝ) (ks : List ℕ) (X Y : List ℕ → ℝ) : ℝ := ∑' l, tensor (mass x) ks l * (X l * Y l)

/-- Variable `j` has weight `w j (length - off)`. -/
def norm2 (x : ℝ) (u : ℕ) (w : ℕ → ℕ → ℝ) (X : List ℕ → ℝ) : ℝ≥0∞ :=
  ∑' l, .ofReal (tensor (fun j n => mass x (k_kind u j) n * w j (n - k_off (k_kind u j))) (List.range (k_dim u)) l * X l ^ 2)

/-! ### Edges and bonds -/

/-- 0 if the window of `l` isn't valid, by division by zero. -/
def act (x : ℝ) (op pos : ℕ) (X : List ℕ → ℝ) (l : List ℕ) : ℝ :=
  (x / (1 - x)) ^ k_ypow op / tensor (mass x) (okinds op) ((l.drop pos).take (k_no op)) *
    ∑' i, (kernel x op i ((l.drop pos).take (k_no op))).toReal * X (l.take pos ++ i ++ l.drop (pos + k_no op))

structure Link where
  (op pos dst fd src fs : ℕ)

def Link.act (x : ℝ) (a : Link) (X : ℕ → List ℕ → ℝ) (l : List ℕ) : ℝ :=
  Circ.act x a.op a.pos (fun i => X a.src (turn a.fs i)) (turn a.fd l)

def ins (u : ℕ) : Finset ℕ := Ico (k_edge u) (k_edge (u + 1))

def edge (e : ℕ) : Link := ⟨k_op e, k_pos e, k_dst e, k_fd e, k_src e, k_fs e⟩

def coef (e : ℕ) : ℝ := signed (k_c e) / k_den

/-- `M X - X`, at virtual nodes and on the cut as well. -/
def delta (x : ℝ) (X : ℕ → List ℕ → ℝ) (u : ℕ) (l : List ℕ) : ℝ := ∑ e ∈ ins u, coef e * (edge e).act x X l - X u l

def bond (b a c : ℕ) : Link :=
  ⟨k_bop b, k_bpos b, k_bnode (k_bfirst b + k_bnv b + a), k_bfd b, k_bnode (k_bfirst b + c), k_bfs b⟩

def bcoef (b a c : ℕ) : ℝ := signed (k_bc (k_bmat b + a * k_bnv b + c)) / k_bden

def L (x : ℝ) (X : ℕ → List ℕ → ℝ) : ℝ :=
  ∑ b ∈ range k_bonds, ∑ a ∈ range (k_bnw b), ∑ c ∈ range (k_bnv b),
    bcoef b a c * pair x (kinds (bond b a c).dst) (X (bond b a c).dst) ((bond b a c).act x X)

/-! ### What Form hands to Err -/

def Omega (c n : ℕ) : ℝ := ∑ t ∈ range (g_terms c), g_c c t * g_om (g_rate c t) ^ n

def const (k : ℕ) : ℝ := (32 + k % 32 : ℕ) * 2 ^ (k / 32) / 2 ^ 128

/-- The 1.001 pays for the rounding of `y` in edges 0 → 0. -/
def spread (u : ℕ) : ℝ :=
  1.001 / const (g_Cu u) + ∑ e ∈ ins u, if k_ni (k_op e) + k_no (k_op e) = 0 then 0 else coef e ^ 2 / const (g_Ce e)

/-- `σ = 1` is to give `Lower (1 / x)`, and `σ = -1` `Upper (1 / x)`. -/
structure Trial (x σ : ℝ) (X : ℕ → List ℕ → ℝ) : Prop where
  valid : ∀ u < k_nodes, ∀ l, X u l ≠ 0 → Valid (kinds u) l
  finite : ∀ u < k_nodes, norm2 x u (fun j => Omega (g_class u j)) (X u) ≠ ⊤
  small : ∑ u ∈ range k_nodes, norm2 x u (fun j => Omega (g_class u j)) (delta x X u) / .ofReal (spread u) < .ofReal (2 * σ * L x X)

end

end Circ
end

section -- Circ.Basic
namespace Circ

open Numerics Finset
open scoped ENNReal

variable {α β γ R : Type} [CommSemiring R] {f g : α → β → R} {as : List α} {l : List β}

@[simp] theorem turn_turn (b : ℕ) (l : List α) : turn b (turn b l) = l := by cases b <;> simp [turn]

@[simp] theorem length_turn (b : ℕ) (l : List α) : (turn b l).length = l.length := by cases b <;> simp [turn]

theorem turn_map (b : ℕ) (f : α → β) (l : List α) : turn b (l.map f) = (turn b l).map f := by cases b <;> simp [turn]

theorem turn_range (u b : ℕ) : turn b (List.range (k_dim u)) = (List.range (k_dim u)).map (k_var u b) := by
  refine List.ext_getElem (by simp) ?_
  --> ⊢ ∀ (i : ℕ) (h₁ : i < (turn b (List.range (k_dim u))).length) (h₂ : i < (List.map (k_var u b) (List.range (k_dim u))).length), (turn b (List.range (k_dim u)))[i] = (List.map (k_var u b) (List.range (k_dim u)))[i]
  cases b <;> simp [turn, k_var]

theorem tsum_turn [TopologicalSpace R] (b : ℕ) (f : List α → R) : ∑' l, f (turn b l) = ∑' l, f l :=
  (Function.Involutive.toPerm _ (turn_turn b)).tsum_eq f

@[simp] theorem tensor_nil : tensor f [] [] = 1 := rfl
@[simp] theorem tensor_cons {a n} : tensor f (a :: as) (n :: l) = f a n * tensor f as l := rfl
@[simp] theorem tensor_nil_cons {n} : tensor f [] (n :: l) = 0 := rfl
@[simp] theorem tensor_cons_nil {a} : tensor f (a :: as) [] = 0 := rfl

theorem tensor_ne_zero (h : tensor f as l ≠ 0) : List.Forall₂ (f · · ≠ 0) as l := by
  induction as generalizing l with
  --> h : tensor f [] l ≠ 0  ⊢ List.Forall₂ (fun x1 x2 => f x1 x2 ≠ 0) [] l
  | nil => cases l <;> simp_all
  | cons a as ih =>
    --> a : α;  ih : ∀ {l : List β}, tensor f as l ≠ 0 → List.Forall₂ (fun x1 x2 => f x1 x2 ≠ 0) as l
    --> h : tensor f (a :: as) l ≠ 0  ⊢ List.Forall₂ (fun x1 x2 => f x1 x2 ≠ 0) (a :: as) l
    cases l
    --> h : tensor f (a :: as) [] ≠ 0  ⊢ List.Forall₂ (fun x1 x2 => f x1 x2 ≠ 0) (a :: as) []
    exacts [(h rfl).elim, .cons (left_ne_zero_of_mul h) (ih (right_ne_zero_of_mul h))]

theorem tensor_eq_zero (h : as.length ≠ l.length) : tensor f as l = 0 := by_contra fun n => h (tensor_ne_zero n).length_eq

theorem tensor_take (n : ℕ) : tensor f as l = tensor f (as.take n) (l.take n) * tensor f (as.drop n) (l.drop n) := by
  induction n generalizing as l with
  --> ⊢ tensor f as l = tensor f (List.take 0 as) (List.take 0 l) * tensor f (List.drop 0 as) (List.drop 0 l)
  | zero => simp
  --> ih : ∀ {as : List α} {l : List β}, tensor f as l = tensor f (List.take n as) (List.take n l) * tensor f (List.drop n as) (List.drop n l)
  --> ⊢ tensor f as l = tensor f (List.take (n + 1) as) (List.take (n + 1) l) * tensor f (List.drop (n + 1) as) (List.drop (n + 1) l)
  | succ n ih => cases as <;> cases l <;> simp [mul_assoc, ← ih]

theorem tensor_append {bs m} (h : as.length = l.length) : tensor f (as ++ bs) (l ++ m) = tensor f as l * tensor f bs m := by
  rw [tensor_take l.length]; /-> ⊢ tensor f (List.take l.length (as ++ bs)) (List.take l.length (l ++ m)) * tensor f (List.drop l.length (as ++ bs)) (List.drop l.length (l ++ m)) = tensor f as l * tensor f bs m -/ simp [h]

@[simp] theorem tensor_reverse : tensor f as.reverse l.reverse = tensor f as l := by
  by_cases h : as.length = l.length
  --> h : as.length = l.length
  · induction as generalizing l <;> cases l <;> simp_all [tensor_append, mul_comm]
  --> h : ¬as.length = l.length
  · rw [tensor_eq_zero h, tensor_eq_zero (by simpa)]

@[simp] theorem tensor_turn (b : ℕ) : tensor f (turn b as) (turn b l) = tensor f as l := by cases b <;> simp [turn]

theorem tensor_map (v : γ → α) (cs : List γ) : tensor f (cs.map v) l = tensor (fun c => f (v c)) cs l := by
  induction cs generalizing l <;> cases l <;> simp [*]

theorem tensor_mul : tensor (fun a n => f a n * g a n) as l = tensor f as l * tensor g as l := by
  induction as generalizing l <;> cases l <;> simp [*]; /-> head✝¹ : α;  tail_ih✝ : ∀ {l : List β}, tensor (fun a n => f a n * g a n) tail✝¹ l = tensor f tail✝¹ l * tensor g tail✝¹ l;  head✝ : β  ⊢ f head✝¹ head✝ * g head✝¹ head✝ * (tensor f tail✝¹ tail✝ * tensor g tail✝¹ tail✝) = f head✝¹ head✝ * tensor f tail✝¹ tail✝ * (g head✝¹ head✝ * tensor g tail✝¹ tail✝) -/ ring

theorem map_tensor {S : Type} [CommSemiring S] (φ : R →+* S) : φ (tensor f as l) = tensor (fun a n => φ (f a n)) as l := by
  induction as generalizing l <;> cases l <;> simp [*]

theorem tensor_congr (h : ∀ a ∈ as, ∀ n, f a n = g a n) : tensor f as l = tensor g as l := by
  induction as generalizing l <;> cases l <;> simp_all

theorem tensor_range (f : ℕ → β → R) (v : ℕ → β) (n : ℕ) :
    tensor f (List.range n) ((List.range n).map v) = ∏ j ∈ range n, f j (v j) := by
  induction n <;> simp [List.range_succ, tensor_append, prod_range_succ, *]

theorem tensor_nonneg [PartialOrder R] [IsOrderedRing R] (h : ∀ a ∈ as, ∀ n, 0 ≤ f a n) : 0 ≤ tensor f as l := by
  induction as generalizing l <;> cases l <;> simp_all [mul_nonneg]

theorem tensor_mono [PartialOrder R] [IsOrderedRing R] (h0 : ∀ a ∈ as, ∀ n, 0 ≤ f a n) (h : ∀ a ∈ as, ∀ n, f a n ≤ g a n) :
    tensor f as l ≤ tensor g as l := by
  induction as generalizing l <;> cases l <;> simp_all
  --> head✝¹ : α;  head✝ : β;  tail_ih✝ : ∀ {l : List β}, tensor f tail✝¹ l ≤ tensor g tail✝¹ l
  --> h0 : (∀ (n : β), 0 ≤ f head✝¹ n) ∧ ∀ a ∈ tail✝¹, ∀ (n : β), 0 ≤ f a n
  --> h : (∀ (n : β), f head✝¹ n ≤ g head✝¹ n) ∧ ∀ a ∈ tail✝¹, ∀ (n : β), f a n ≤ g a n
  --> ⊢ f head✝¹ head✝ * tensor f tail✝¹ tail✝ ≤ g head✝¹ head✝ * tensor g tail✝¹ tail✝
  exact mul_le_mul (h.1 _) (by apply_assumption) (tensor_nonneg h0.2) ((h0.1 _).trans (h.1 _))

theorem ofReal_tensor {f : α → β → ℝ} (h : ∀ a ∈ as, ∀ n, 0 ≤ f a n) :
    .ofReal (tensor f as l) = tensor (fun a n => ENNReal.ofReal (f a n)) as l := by
  induction as generalizing l <;> cases l <;> simp_all [ENNReal.ofReal_mul]

theorem cons_injective : Function.Injective fun z : α × List α => z.1 :: z.2 := fun _ _ => by simp [Prod.ext_iff]

theorem tsum_list (f : List α → ℝ≥0∞) : ∑' l, f l = f [] + ∑' (a) (l), f (a :: l) := by
  rw [ENNReal.tsum_eq_add_tsum_ite [], ← ENNReal.tsum_prod, ← cons_injective.tsum_eq]
  --> ⊢ (f [] + ∑' (c : α × List α), if c.1 :: c.2 = [] then 0 else f (c.1 :: c.2)) = f [] + ∑' (p : α × List α), f (p.1 :: p.2)
  · simp
  --> ⊢ (Function.support fun x => if x = [] then 0 else f x) ⊆ Set.range fun z => z.1 :: z.2
  · rintro (_ | _) <;> simp

theorem tsum_tensor (f : α → β → ℝ≥0∞) (as : List α) : ∑' l, tensor f as l = (as.map fun a => ∑' n, f a n).prod := by
  induction as <;> rw [tsum_list] <;> simp [ENNReal.tsum_mul_left, ENNReal.tsum_mul_right, *]

theorem hasSum_mul {f : α → ℝ} {g : β → ℝ} {a b : ℝ} (hf : HasSum f a) (hg : HasSum g b) :
    HasSum (fun z : α × β => f z.1 * g z.2) (a * b) :=
  hf.mul hg (summable_mul_of_summable_norm hf.summable.norm hg.summable.norm)

theorem hasSum_tensor {f : α → β → ℝ} {r : α → ℝ} (h : ∀ a ∈ as, HasSum (f a) (r a)) : HasSum (tensor f as) (as.map r).prod := by
  induction as with
  --> h : ∀ a ∈ [], HasSum (f a) (r a)  ⊢ HasSum (tensor f []) (List.map r []).prod
  | nil => exact hasSum_single (f := tensor f []) [] (by rintro (_ | _) <;> simp)
  | cons a as ih =>
    --> a : α;  ih : (∀ a ∈ as, HasSum (f a) (r a)) → HasSum (tensor f as) (List.map r as).prod
    --> h : ∀ a_1 ∈ a :: as, HasSum (f a_1) (r a_1)
    --> ⊢ HasSum (tensor f (a :: as)) (List.map r (a :: as)).prod
    rw [List.forall_mem_cons] at h
    --> h : HasSum (f a) (r a) ∧ ∀ x ∈ as, HasSum (f x) (r x)
    exact (cons_injective.hasSum_iff (by rintro (_ | _) <;> simp)).1 (hasSum_mul h.1 (ih h.2) :)

theorem length_gaps (d : ℕ) (w s : List ℕ) : (gaps d w s).length = w.countP (·.testBit d) := by
  induction w generalizing s <;> grind [gaps]

/-! ### One end of a link cuts any list (lengths, kinds, indices, `List.range dim`) into spectators and window. -/

structure Port where
  (f pos k : ℕ)

def Link.inp (a : Link) : Port := ⟨a.fs, a.pos, k_ni a.op⟩

def Link.out (a : Link) : Port := ⟨a.fd, a.pos, k_no a.op⟩

namespace Port

variable (p : Port)

def win (l : List α) : List α := ((turn p.f l).drop p.pos).take p.k

def spec (l : List α) : List α := (turn p.f l).take p.pos ++ (turn p.f l).drop (p.pos + p.k)

def glue (φ o : List α) : List α := turn p.f (φ.take p.pos ++ o ++ φ.drop p.pos)

def skip (j : ℕ) : ℕ := if j < p.pos then j else j + p.k

theorem take_spec : (p.spec l).take p.pos = (turn p.f l).take p.pos := by
  rcases le_total p.pos l.length with h | h
  --> h : p.pos ≤ l.length
  · exact List.take_left' (by simpa)
  --> h : l.length ≤ p.pos
  · rw [spec, List.drop_eq_nil_of_le (by simp; omega)]; /-> ⊢ List.take p.pos (List.take p.pos (turn p.f l) ++ []) = List.take p.pos (turn p.f l) -/ simp

theorem drop_spec : (p.spec l).drop p.pos = (turn p.f l).drop (p.pos + p.k) :=
  List.append_cancel_left (p.take_spec ▸ (p.spec l).take_append_drop p.pos)

@[simp] theorem glue_spec_win : p.glue (p.spec l) (p.win l) = l := by simp [glue, take_spec, drop_spec, win]

theorem spec_glue {φ o : List α} (h : p.pos ≤ φ.length) (ho : o.length = p.k) : p.spec (p.glue φ o) = φ := by
  rw [spec, glue, turn_turn, List.drop_left' (by simp [*]), List.append_assoc, List.take_left' (by simpa), List.take_append_drop]

theorem win_glue {φ o : List α} (h : p.pos ≤ φ.length) (ho : o.length = p.k) : p.win (p.glue φ o) = o := by
  rw [win, glue, turn_turn, List.append_assoc, List.drop_left' (by simpa), List.take_left' ho]

@[simp] theorem length_glue (φ o : List α) : (p.glue φ o).length = φ.length + o.length := by simp [glue]; /-> ⊢ min p.pos φ.length + (o.length + (φ.length - p.pos)) = φ.length + o.length -/ omega

theorem length_win (h : p.pos + p.k ≤ l.length) : (p.win l).length = p.k := by simp [win]; /-> ⊢ p.k ≤ l.length - p.pos -/ omega

theorem length_spec (h : p.pos + p.k ≤ l.length) : (p.spec l).length = l.length - p.k := by simp [spec]; /-> ⊢ min p.pos l.length + (l.length - (p.pos + p.k)) = l.length - p.k -/ omega

theorem win_map (v : β → α) : p.win (l.map v) = (p.win l).map v := by simp [win, turn_map]

theorem spec_map (v : β → α) : p.spec (l.map v) = (p.spec l).map v := by simp [spec, turn_map]

theorem win_range {u : ℕ} (h : p.pos + p.k ≤ k_dim u) :
    p.win (List.range (k_dim u)) = (List.range p.k).map fun j => k_var u p.f (p.pos + j) :=
  List.ext_getElem (by simp [length_win, h]) (by simp [win, turn_range])

theorem spec_range {u : ℕ} (h : p.pos + p.k ≤ k_dim u) :
    p.spec (List.range (k_dim u)) = (List.range (k_dim u - p.k)).map fun j => k_var u p.f (p.skip j) :=
  List.ext_getElem (by simp [length_spec, h]) (by simp only [spec, turn_range, skip]; grind)

theorem tensor_eq : tensor f as l = tensor f (p.spec as) (p.spec l) * tensor f (p.win as) (p.win l) := by
  rw [tensor_take (as := p.spec as) p.pos, ← tensor_turn p.f, tensor_take p.pos, tensor_take (as := (turn _ _).drop _) p.k]
  simp only [take_spec, drop_spec, win, List.drop_drop]
  ring

theorem forall₂_iff {P : α → β → Prop} : as.Forall₂ P l ↔ (p.spec as).Forall₂ P (p.spec l) ∧ (p.win as).Forall₂ P (p.win l) := by
  classical
  have e (as l) : List.Forall₂ P as l ↔ tensor (if P · · then 1 else 0) as l ≠ 0 := by
    induction as generalizing l <;> cases l <;> simp [*]
  simp only [e, p.tensor_eq (as := as), mul_ne_zero_iff]

theorem injective : Function.Injective fun l : List α => (p.spec l, p.win l) :=
  Function.LeftInverse.injective (g := fun z => p.glue z.1 z.2) fun _ => p.glue_spec_win

/-- With `p.injective.tsum_eq`, `.hasSum_iff`: a sum over lists is a sum over spectators and windows. -/
theorem mem_range {z : List α × List α} (h : p.pos ≤ z.1.length) (ho : z.2.length = p.k) :
    z ∈ Set.range fun l => (p.spec l, p.win l) := ⟨_, Prod.ext (p.spec_glue h ho) (p.win_glue h ho)⟩

theorem tsum_eq (f : α → β → ℝ≥0∞) (h : p.pos + p.k ≤ as.length) (F : List β → List β → ℝ≥0∞) :
    ∑' l, tensor f as l * F (p.spec l) (p.win l) = ∑' φ, tensor f (p.spec as) φ * ∑' o, tensor f (p.win as) o * F φ o := by
  simp only [← ENNReal.tsum_mul_left, ← ENNReal.tsum_prod, p.tensor_eq (as := as), mul_assoc]
  --> ⊢ ∑' (l : List β), tensor f (p.spec as) (p.spec l) * (tensor f (p.win as) (p.win l) * F (p.spec l) (p.win l)) = ∑' (p_1 : List β × List β), tensor f (p.spec as) p_1.1 * (tensor f (p.win as) p_1.2 * F p_1.1 p_1.2)
  refine Eq.trans rfl (p.injective.tsum_eq (f := fun z => tensor f _ z.1 * (tensor f _ z.2 * F z.1 z.2)) fun z hz => ?_)
  --> z : List β × List β
  --> hz : z ∈ Function.support fun z => tensor f (p.spec as) z.1 * (tensor f (p.win as) z.2 * F z.1 z.2)
  --> ⊢ z ∈ Set.range fun l => (p.spec l, p.win l)
  have h1 := (tensor_ne_zero (left_ne_zero_of_mul hz)).length_eq
  --> h1 : (p.spec as).length = z.1.length
  have h2 := (tensor_ne_zero (left_ne_zero_of_mul (right_ne_zero_of_mul hz))).length_eq
  --> h2 : (p.win as).length = z.2.length
  rw [p.length_spec h] at h1
  --> h1 : as.length - p.k = z.1.length
  exact p.mem_range (by omega) (h2 ▸ p.length_win h)

end Port

/-- The op on its window alone. -/
noncomputable def opAct (x : ℝ) (op : ℕ) (X : List ℕ → ℝ) (o : List ℕ) : ℝ :=
  (x / (1 - x)) ^ k_ypow op / tensor (mass x) (okinds op) o * ∑' i, (kernel x op i o).toReal * X i

theorem Link.act_eq (x : ℝ) (a : Link) (X : ℕ → List ℕ → ℝ) (l : List ℕ) :
    a.act x X l = opAct x a.op (fun i => X a.src (a.inp.glue (a.out.spec l) i)) (a.out.win l) := by
  have : a.inp.pos = a.out.pos := rfl
  simp only [Port.glue, this, Port.take_spec, Port.drop_spec]
  --> ⊢ act x a X l = opAct x a.op (fun i => X a.src (turn a.inp.f (List.take a.out.pos (turn a.out.f l) ++ i ++ List.drop (a.out.pos + a.out.k) (turn a.out.f l)))) (a.out.win l)
  rfl

/-- `b = 0` for an edge, 1 for a bond. -/
structure Link.Typed (b : ℕ) (a : Link) : Prop where
  op : a.op < k_ops
  dst : a.dst < k_nodes
  src : a.src < k_nodes
  fd : a.fd < 2
  fs : a.fs < 2
  inp : a.inp.pos + a.inp.k ≤ k_dim a.src
  out : a.out.pos + a.out.k ≤ k_dim a.dst
  dim : k_dim a.dst - a.out.k = k_dim a.src - a.inp.k
  ikinds : a.inp.win (kinds a.src) = ikinds a.op
  okinds : a.out.win (kinds a.dst) = okinds a.op
  spec : List.Forall₂ (fun i j => k_kind a.dst i = k_kind a.src j ∧ k_unb a.src j ≤ if b = 0 then k_unb a.dst i else 1 - k_unb a.dst i)
    (a.out.spec (List.range (k_dim a.dst))) (a.inp.spec (List.range (k_dim a.src)))

theorem ite_eq_one {P : Prop} [Decidable P] : (if P then 1 else 0) = 1 ↔ P := by simp

theorem Link.typed {b : ℕ} (a : Link) (h : k_typed b a.op a.pos a.dst a.fd a.src a.fs = 1) : a.Typed b := by
  simp only [k_typed, k_spectator, ite_eq_one] at h
  obtain ⟨h1, h2, h3, h4, h5, hi, hd, ki, ko, sp⟩ := h
  --> h1 : a.op < k_ops;  h2 : a.dst < k_nodes;  h3 : a.src < k_nodes;  h4 : a.fd < 2;  h5 : a.fs < 2
  --> hi : a.pos + k_ni a.op ≤ k_dim a.src;  hd : k_dim a.dst + k_ni a.op = k_dim a.src + k_no a.op
  --> ki : ∀ j < k_ni a.op, k_kind a.src (k_var a.src a.fs (a.pos + j)) = k_ikind a.op j
  --> ko : ∀ j < k_no a.op, k_kind a.dst (k_var a.dst a.fd (a.pos + j)) = k_okind a.op j
  have ho : a.pos + k_no a.op ≤ k_dim a.dst := by omega
  have e : k_dim a.dst - a.out.k = k_dim a.src - a.inp.k := by dsimp [inp, out]; /-> ⊢ k_dim a.dst - k_no a.op = k_dim a.src - k_ni a.op -/ omega
  refine ⟨h1, h2, h3, h4, h5, hi, ho, e, ?_, ?_, ?_⟩
  --> ⊢ a.inp.win (kinds a.src) = ikinds a.op
  · rw [kinds, Port.win_map, a.inp.win_range hi]; /-> ⊢ List.map (k_kind a.src) (List.map (fun j => k_var a.src a.inp.f (a.inp.pos + j)) (List.range a.inp.k)) = ikinds a.op -/ simpa [ikinds, inp]
  --> ⊢ a.out.win (kinds a.dst) = okinds a.op
  · rw [kinds, Port.win_map, a.out.win_range ho]; /-> ⊢ List.map (k_kind a.dst) (List.map (fun j => k_var a.dst a.out.f (a.out.pos + j)) (List.range a.out.k)) = okinds a.op -/ simpa [okinds, out]
  --> ⊢ List.Forall₂ (fun i j => k_kind a.dst i = k_kind a.src j ∧ k_unb a.src j ≤ if b = 0 then k_unb a.dst i else 1 - k_unb a.dst i) (a.out.spec (List.range (k_dim a.dst))) (a.inp.spec (List.range (k_dim a.src)))
  · rw [a.inp.spec_range hi, a.out.spec_range ho, e]; /-> ⊢ List.Forall₂ … (List.map (fun j => k_var a.dst a.out.f (a.out.skip j)) (List.range (k_dim a.src - a.inp.k))) (List.map (fun j => k_var a.src a.inp.f (a.inp.skip j)) (List.range (k_dim a.src - a.inp.k))) -/ simpa

theorem Link.Typed.kinds {b : ℕ} {a : Link} (h : a.Typed b) : a.out.spec (kinds a.dst) = a.inp.spec (kinds a.src) := by
  rw [← List.forall₂_eq_eq_eq, Circ.kinds, Circ.kinds, Port.spec_map, Port.spec_map, List.forall₂_map_left_iff, List.forall₂_map_right_iff]
  --> ⊢ List.Forall₂ (fun a_1 c => k_kind a.dst a_1 = k_kind a.src c) (a.out.spec (List.range (k_dim a.dst))) (a.inp.spec (List.range (k_dim a.src)))
  exact h.spec.imp fun _ _ => And.left

theorem Valid.of_mass {x : ℝ} {ks l : List ℕ} (h : tensor (mass x) ks l ≠ 0) : Valid ks l :=
  (tensor_ne_zero h).imp fun _ _ h => (ite_ne_right_iff.1 h).1

theorem Valid.mass_pos {x : ℝ} {ks l : List ℕ} (hx : 0 < x) (h : Valid ks l) : 0 < tensor (mass x) ks l := by
  induction h <;> simp [mass, *]

theorem countP_range (P : ℕ → Bool) (n : ℕ) : (List.range n).countP P = ∑ k ∈ range n, (P k).toNat := by
  induction n <;> simp [List.range_succ, sum_range_succ, List.countP_cons, Bool.toNat, *]

/-- Data's `marks`, for one op and side. -/
def Marks (op d m : ℕ) : Prop :=
  ∀ n < k_word (op + 1) - k_word op, ∑ k ∈ range (k_wlen (k_word op + n) + 1), k_w (k_word op + n) / 16 ^ k % 16 / 2 ^ d % 2 = m + 1

theorem Marks.length {op d m w : ℕ} (h : Marks op d m) (hw : w ∈ Ico (k_word op) (k_word (op + 1))) (s) : (gaps d (word w) s).tail.length = m := by
  rw [mem_Ico] at hw
  --> hw : k_word op ≤ w ∧ w < k_word (op + 1)
  obtain ⟨n, rfl⟩ := Nat.exists_eq_add_of_le hw.1
  --> n : ℕ;  hw : k_word op ≤ k_word op + n ∧ k_word op + n < k_word (op + 1)
  --> ⊢ (gaps d (word (k_word op + n)) s).tail.length = m
  simp [length_gaps, word, countP_range, Nat.toNat_testBit, h n (by omega)]

theorem exists_of_kernel {x op i o} (h : kernel x op i o ≠ 0) :
    ∃ w ∈ Ico (k_word op) (k_word (op + 1)), ∃ s, (gaps 0 (word w) s).tail = i ∧ (gaps 1 (word w) s).tail = o := by
  obtain ⟨w, hw, h⟩ := exists_ne_zero_of_sum_ne_zero h
  --> w : ℕ;  hw : w ∈ Ico (k_word op) (k_word (op + 1));  h : wordKer x (word w) i o ≠ 0
  obtain ⟨s, h⟩ := not_forall.1 (mt ENNReal.tsum_eq_zero.2 h)
  --> s : List ℕ
  --> h : ¬(if (gaps 0 (word w) s).tail = i ∧ (gaps 1 (word w) s).tail = o then tensor (stretch x) (word w).dropLast s else 0) = 0
  exact ⟨w, hw, s, (ite_ne_right_iff.1 h).1⟩

theorem Link.Typed.valid_glue {b : ℕ} {a : Link} (h : a.Typed b) (hm : Marks a.op 0 (k_ni a.op)) {x i o l} (hk : kernel x a.op i o ≠ 0)
    (hi : Valid (Circ.kinds a.src) (a.inp.glue (a.out.spec l) i)) (ho : Valid (Circ.okinds a.op) (a.out.win l)) : Valid (Circ.kinds a.dst) l := by
  obtain ⟨w, hw, s, e, -⟩ := exists_of_kernel hk
  --> w : ℕ;  hw : w ∈ Ico (k_word a.op) (k_word (a.op + 1));  s : List ℕ;  e : (gaps 0 (word w) s).tail = i
  have e : i.length = a.inp.k := e ▸ hm.length hw s
  refine a.out.forall₂_iff.2 ⟨?_, h.okinds ▸ ho⟩
  --> ⊢ List.Forall₂ (fun k n => k_off k ≤ n) (a.out.spec (Circ.kinds a.dst)) (a.out.spec l)
  have := (a.inp.forall₂_iff.1 hi).1
  --> this : List.Forall₂ (fun k n => k_off k ≤ n) (a.inp.spec (Circ.kinds a.src)) (a.inp.spec (a.inp.glue (a.out.spec l) i))
  rwa [a.inp.spec_glue _ e, ← h.kinds] at this
  --> ⊢ a.inp.pos ≤ (a.out.spec l).length
  have := hi.length_eq
  --> this : (Circ.kinds a.src).length = (a.inp.glue (a.out.spec l) i).length
  simp only [Circ.kinds, Port.length_glue, List.length_map, List.length_range] at this
  --> this : k_dim a.src = (a.out.spec l).length + i.length
  linarith [h.inp]

theorem Link.Typed.valid {b : ℕ} {a : Link} (h : a.Typed b) (hm : Marks a.op 0 (k_ni a.op)) {x X l}
    (hX : ∀ l, X a.src l ≠ 0 → Valid (Circ.kinds a.src) l) (hl : a.act x X l ≠ 0) : Valid (Circ.kinds a.dst) l := by
  rw [a.act_eq, opAct, mul_ne_zero_iff, div_ne_zero_iff] at hl
  --> hl : ((x / (1 - x)) ^ k_ypow a.op ≠ 0 ∧ tensor (mass x) (Circ.okinds a.op) (a.out.win l) ≠ 0) ∧ ∑' (i : List ℕ), (kernel x a.op i (a.out.win l)).toReal * X a.src (a.inp.glue (a.out.spec l) i) ≠ 0
  refine by_contra fun n => hl.2 ((tsum_congr fun i => by_contra fun hi => n ?_).trans tsum_zero)
  --> n : ¬Valid (Circ.kinds a.dst) l;  i : List ℕ
  --> hi : ¬(kernel x a.op i (a.out.win l)).toReal * X a.src (a.inp.glue (a.out.spec l) i) = 0
  exact h.valid_glue hm (ENNReal.toReal_ne_zero.1 (left_ne_zero_of_mul hi)).1 (hX _ (right_ne_zero_of_mul hi)) (.of_mass hl.1.2)

/-- An op 0 → 0. The hypotheses are in Data's `op` and `Link.Typed`. -/
theorem Link.act_scalar (x : ℝ) (a : Link) (X l) (h0 : k_no a.op = 0)
    (h : k_word (a.op + 1) = k_word a.op + 1 ∧ k_w (k_word a.op) = 3 ∧ k_wlen (k_word a.op) = 0) :
    a.act x X l = (x / (1 - x)) ^ k_ypow a.op * X a.src (turn a.fs (turn a.fd l)) := by
  have e (i) : kernel x a.op i [] = if i = [] then 1 else 0 := by
    simp only [kernel, h, Nat.Ico_succ_singleton, sum_singleton, wordKer]
    --> ⊢ (∑' (s : List ℕ), if (gaps 0 (word (k_word a.op)) s).tail = i ∧ (gaps 1 (word (k_word a.op)) s).tail = [] then tensor (stretch x) (word (k_word a.op)).dropLast s else 0) = if i = [] then 1 else 0
    rw [tsum_list]
    --> ⊢ ((if (gaps 0 (word (k_word a.op)) []).tail = i ∧ (gaps 1 (word (k_word a.op)) []).tail = [] then tensor (stretch x) (word (k_word a.op)).dropLast [] else 0) + ∑' (a_1 : ℕ) (l : List ℕ), if (gaps 0 (word (k_word a.op)) (a_1 :: l)).tail = i ∧ (gaps 1 (word (k_word a.op)) (a_1 :: l)).tail = [] then tensor (stretch x) (word (k_word a.op)).dropLast (a_1 :: l) else 0) = if i = [] then 1 else 0
    simp +decide [word, h, gaps]
  simp [Link.act, Circ.act, okinds, h0, e, apply_ite ENNReal.toReal]

end Circ
end

section -- Circ.Poly
/-! Schwartz–Zippel. `Rep A k e v` says that `e` and `v` are the same linear combination of words, evaluated at random numbers and by `A`. -/

namespace Strip

open Chance MeasureTheory ProbabilityTheory Finset

noncomputable section

instance : Lean.Grind.NoNatZeroDivisors (Lean.Grind.Ring.OfSemiring.Q ℕ) := inferInstance

abbrev Var := List ℕ × ℕ

def rv (i : Var) (d : Draw) : ℕ := ⌊((1048576 : ℕ) : ℝ) * d i⌋₊ % 1048576

theorem measurable_rv (i : Var) : Measurable (rv i) :=
  (measurable_from_nat (f := … (left out)

theorem law_rv (i : Var) {t : ℕ} (h : t < 1048576) : law.real {d | rv i d = t} = 1 / 1048576 := by
  obtain ⟨p, j⟩ := i
  --> p : List ℕ;  j : ℕ  ⊢ law.real {d | rv (p, j) d = t} = 1 / 1048576
  induction p with
  --> ⊢ law.real {d | rv ([], j) d = t} = 1 / 1048576
  | nil => exact law_randint j h
  --> a : ℕ;  ih : law.real {d | rv (p, j) d = t} = 1 / 1048576
  --> ⊢ law.real {d | rv (a :: p, j) d = t} = 1 / 1048576
  | cons a p ih => exact ((law_part a).measureReal_preimage (measurable_rv (p, j) (.singleton t)).nullMeasurableSet).trans ih

def Free (j : Var) (e : Draw → ℝ) : Prop := Measurable[⨆ i ∈ ({j}ᶜ : Set Var), .comap (rv i) ⊤] e

theorem root_le {j : Var} {a b : Draw → ℝ} (ha : Free j a) (hb : Free j b) :
    law.real {d | rv j d * a d + b d = 0} ≤ law.real {d | a d = 0} + 1 / 1048576 := by
  let E (t : ℕ) := {d | a d ≠ 0 ∧ t * a d + b d = 0}
  have le (i) := (measurable_rv i).comap_le
  --> le : ∀ (i : Var), MeasurableSpace.comap (rv i) Nat.instMeasurableSpace ≤ MeasurableSpace.pi
  have mE (t) : MeasurableSet[⨆ i ∈ ({j}ᶜ : Set Var), .comap (rv i) ⊤] (E t) :=
    (ha (.singleton 0)).compl.inter ((Measurable.const_mul ha _).add hb (.singleton 0))
  have ind : iIndepFun rv law := iIndepFun_infinitePi (X := fun _ (u : unitInterval) => rv j fun _ => u)
    fun _ => (measurable_rv j).comp (by fun_prop)
  replace ind := (Indep_iff _ _ _).1 (indep_biSup_compl le ind.iIndep {j})
  --> ind : ∀ (t1 t2 : Set Draw), MeasurableSet t1 → MeasurableSet t2 → law (t1 ∩ t2) = law t1 * law t2
  calc _ ≤ law.real ({d | a d = 0} ∪ ⋃ t ∈ range 1048576, {d | rv j d = t} ∩ E t) :=
        measureReal_mono fun d h => (em _).imp_right fun n => Set.mem_biUnion (mem_range.2 (Nat.mod_lt _ (by omega))) ⟨rfl, n, h⟩
    _ ≤ _ := by
      grw [measureReal_union_le, measureReal_biUnion_finset_le, sum_congr rfl (g := fun t => 1 / 1048576 * law.real (E t)),
        ← mul_sum, ← measureReal_biUnion_finset _ fun t _ => iSup₂_le (fun i _ => le i) _ (mE t), measureReal_le_one (s := ⋃ _, _), mul_one]
      --> ⊢ (↑(range 1048576)).PairwiseDisjoint E
      · exact fun s _ t _ n => Set.disjoint_left.2 fun d p q => n (Nat.cast_injective (mul_right_cancel₀ p.1 (add_right_cancel (p.2.trans q.2.symm))))
      --> ⊢ ∀ x ∈ range 1048576, law.real ({d | rv j d = x} ∩ E x) = 1 / 1048576 * law.real (E x)
      · intro t ht
        --> t : ℕ;  ht : t ∈ range 1048576  ⊢ law.real ({d | rv j d = t} ∩ E t) = 1 / 1048576 * law.real (E t)
        rw [← law_rv j (mem_range.1 ht), Measure.real, ind _ _ _ (mE t), ENNReal.toReal_mul]; /-> ⊢ (law {d | rv j d = t}).toReal * (law (E t)).toReal = law.real {d | rv j d = t} * law.real (E t) -/ rfl
        --> ⊢ MeasurableSet {d | rv j d = t}
        rw [_root_.iSup_singleton]; exact ⟨{t}, trivial, rfl⟩

def grade (i : Var) : ℕ := i.1.headD 0

def Below : ℕ → List Var → Prop
  | _, [] => True
  | k, i :: w => grade i < k ∧ Below (grade i) w

theorem Below.lt {k w} (h : Below k w) : ∀ i ∈ w, grade i < k := by
  induction w generalizing k <;> grind [Below]

def mono (w : List Var) (d : Draw) : ℝ := (w.map fun i => (rv i d : ℝ)).prod

variable {α β U V : Type} [AddCommGroup U] [Module ℝ U] [AddCommGroup V] [Module ℝ V]

theorem free_sum {j S} {w : α → List Var} (c : α → ℝ) (h : ∀ a ∈ S, j ∉ w a) : Free j fun d => ∑ a ∈ S, c a * mono (w a) d := by
  refine Finset.measurable_fun_sum _ fun a ha => .const_mul ?_ _
  --> a : α;  ha : a ∈ S  ⊢ Measurable (mono (w a))
  have h := h a ha
  --> h : j ∉ w a
  generalize w a = w at h
  --> h✝ : ∀ a ∈ S, j ∉ w✝ a;  w : List Var;  h : j ∉ w  ⊢ Measurable (mono w)
  induction w with
  --> w : α → List Var;  h : j ∉ []  ⊢ Measurable (mono [])
  | nil => exact measurable_const (a := (1 : ℝ))
  | cons i w ih =>
    --> i : Var;  ih : j ∉ w → Measurable (mono w);  h : j ∉ i :: w  ⊢ Measurable (mono (i :: w))
    refine .mul (measurable_from_nat.comp (.of_comap_le (le_iSup₂_of_le i ?_ le_rfl))) (ih ?_) <;> grind

theorem zeros_le (k : ℕ) {S : Finset α} {w : α → List Var} {c : α → ℝ} (hS : S.Nonempty) (hw : Set.InjOn w S)
    (h : ∀ a ∈ S, c a ≠ 0 ∧ Below k (w a)) : law.real {d | ∑ a ∈ S, c a * mono (w a) d = 0} ≤ k / 1048576 := by
  induction k generalizing S w with
  | zero =>
    --> h : ∀ a ∈ S, c a ≠ 0 ∧ Below 0 (w a)  ⊢ law.real {d | ∑ a ∈ S, c a * mono (w a) d = 0} ≤ ↑0 / 1048576
    have e (a ha) : w a = [] := List.eq_nil_iff_forall_not_mem.2 fun i hi => nomatch (h a ha).2.lt i hi
    obtain ⟨a, ha⟩ := hS
    --> a : α;  ha : a ∈ S
    obtain rfl : S = {a} := eq_singleton_iff_unique_mem.2 ⟨ha, fun b hb => hw hb ha (by rw [e a ha, e b hb])⟩
    --> ⊢ law.real {d | ∑ a ∈ {a}, c a * mono (w a) d = 0} ≤ ↑0 / 1048576
    simp [e, mono, h]
  | succ k ih =>
    --> ih : ∀ {S : Finset α} {w : α → List Var}, S.Nonempty → Set.InjOn w ↑S → (∀ a ∈ S, c a ≠ 0 ∧ Below k (w a)) → law.real {d | ∑ a ∈ S, c a * mono (w a) d = 0} ≤ ↑k / 1048576
    --> h : ∀ a ∈ S, c a ≠ 0 ∧ Below (k + 1) (w a)
    --> ⊢ law.real {d | ∑ a ∈ S, c a * mono (w a) d = 0} ≤ ↑(k + 1) / 1048576
    by_cases! hk : ∀ a ∈ S, Below k (w a)
    --> hk : ∀ a ∈ S, Below k (w a)
    · grw [ih hS hw fun a ha => ⟨(h a ha).1, hk a ha⟩, ← k.le_add_right 1]
    --> hk : ∃ a ∈ S, ¬Below k (w a)
    obtain ⟨a, ha, hk⟩ := hk
    --> a : α;  ha : a ∈ S;  hk : ¬Below k (w a)
    obtain ⟨j, hj, rfl⟩ : ∃ j, (w a).head? = some j ∧ grade j = k := by
      have := (h a ha).2
      --> this : Below (k + 1) (w a)
      cases e : w a <;> simp only [e, Below] at * <;> grind
    --> ⊢ law.real {d | ∑ a ∈ S, c a * mono (w a) d = 0} ≤ ↑(grade j + 1) / 1048576
    have hd {a} (ha : a ∈ {a ∈ S | (w a).head? = some j}) : a ∈ S ∧ w a = j :: (w a).tail :=
      (mem_filter.1 ha).imp_right List.eq_cons_of_mem_head?
    have tl (a ha) : Below (grade j) (w a).tail := ((@hd a ha).2 ▸ (h a (hd ha).1).2).2
    grw [Nat.cast_succ, add_div, ← ih (w := fun a => (w a).tail) ⟨a, mem_filter.2 ⟨ha, hj⟩⟩ _ fun a ha => ⟨(h a (hd ha).1).1, tl a ha⟩,
      ← root_le (free_sum c fun a ha m => ((tl a ha).lt j m).false) (free_sum (S := {a ∈ S | ¬ (w a).head? = some j}) (w := w) c _)]
    --> ⊢ … ≤ law.real {d | ↑(rv j d) * ∑ a ∈ S with (w a).head? = some j, c a * mono (w a).tail d + ∑ a ∈ S with ¬(w a).head? = some j, c a * mono (w a) d = 0}
    · refine measureReal_mono fun d e => Eq.trans ?_ e
      --> d : Draw;  e : d ∈ {d | ∑ a ∈ S, c a * mono (w a) d = 0}  ⊢ … = ∑ a ∈ S, c a * mono (w a) d
      rw [← S.sum_filter_add_sum_filter_not fun a => (w a).head? = some j, mul_sum]
      --> ⊢ ∑ i ∈ S with (w i).head? = some j, ↑(rv j d) * (c i * mono (w i).tail d) + … = ∑ x ∈ S with (w x).head? = some j, c x * mono (w x) d + ∑ x ∈ S with ¬(w x).head? = some j, c x * mono (w x) d
      congr 1
      --> ⊢ ∑ i ∈ S with (w i).head? = some j, ↑(rv j d) * (c i * mono (w i).tail d) = ∑ x ∈ S with (w x).head? = some j, c x * mono (w x) d
      exact sum_congr rfl fun a ha => by rw [(hd ha).2]; /-> ha✝ : a✝ ∈ S;  hj : (w a✝).head? = some j;  hk : ¬Below (grade j) (w a✝);  ha : a ∈ {x ∈ S | (w x).head? = some j}  ⊢ ↑(rv j d) * (c a * mono (j :: (w a).tail).tail d) = c a * mono (j :: (w a).tail) d -/ exact mul_left_comm ..
    --> ⊢ ∀ a ∈ {a ∈ S | ¬(w a).head? = some j}, j ∉ w a
    · intro a ha
      --> ha✝ : a✝ ∈ S;  hj : (w a✝).head? = some j;  hk : ¬Below (grade j) (w a✝)
      --> ha : a ∈ {a ∈ S | ¬(w a).head? = some j}
      rw [mem_filter] at ha
      --> ha : a ∈ S ∧ ¬(w a).head? = some j
      have := (h a ha.1).2
      --> this : Below (grade j + 1) (w a)
      cases e : w a
      --> e : w a = []  ⊢ j ∉ []
      · simp
      --> tail✝ : List Var;  e : w a = head✝ :: tail✝  ⊢ j ∉ head✝ :: tail✝
      · rw [e] at this ha; have := this.2.lt j; /-> ha : a ∈ S ∧ ¬(head✝ :: tail✝).head? = some j;  this✝ : Below (grade j + 1) (head✝ :: tail✝);  this : j ∈ tail✝ → grade j < grade head✝ -/ grind [Below]
    --> ⊢ Set.InjOn (fun a => (w a).tail) ↑({a ∈ S | (w a).head? = some j})
    · exact fun a ha b hb e => hw (hd ha).1 (hd hb).1 (by rw [(hd ha).2, (hd hb).2]; /-> ha✝ : a✝ ∈ S;  hj : (w a✝).head? = some j;  hk : ¬Below (grade j) (w a✝);  ha : a ∈ ↑({a ∈ S | (w a).head? = some j});  b : α;  hb : b ∈ ↑({a ∈ S | (w a).head? = some j});  e : (fun a => (w a).tail) a = (fun a => (w a).tail) b  ⊢ j :: (w a).tail = j :: (w b).tail -/ exact congrArg _ e)

inductive Sp (S : α → Prop) (m : α → Draw → ℝ) (φ : α → V) : (Draw → ℝ) → V → Prop
  | atom (i) : S i → Sp S m φ (m i) (φ i)
  | zero : Sp S m φ (fun _ => 0) 0
  | add {e v f u} : Sp S m φ e v → Sp S m φ f u → Sp S m φ (fun d => e d + f d) (v + u)
  | smul (c : ℝ) {e v} : Sp S m φ e v → Sp S m φ (fun d => c * e d) (c • v)

namespace Sp

variable {S : α → Prop} {m : α → Draw → ℝ} {φ : α → V} {e f : Draw → ℝ} {u v : V}

theorem of (h : Sp S m φ e v) (he : ∀ d, f d = e d) (hv : u = v) : Sp S m φ f u := funext he ▸ hv ▸ h

theorem sub (h : Sp S m φ e v) (g : Sp S m φ f u) : Sp S m φ (fun d => e d - f d) (v - u) :=
  (h.add (g.smul (-1))).of (fun _ => by ring) (by module)

theorem sum {s : Finset β} {e : β → Draw → ℝ} {v : β → V} (h : ∀ i ∈ s, Sp S m φ (e i) (v i)) :
    Sp S m φ (fun d => ∑ i ∈ s, e i d) (∑ i ∈ s, v i) := by
  induction s using Finset.cons_induction with
  --> h : ∀ i ∈ ∅, Sp S m φ (e i) (v i)  ⊢ Sp S m φ (fun d => ∑ i ∈ ∅, e i d) (∑ i ∈ ∅, v i)
  | empty => exact zero
  --> a : β;  ha : a ∉ s
  --> ih : (∀ i ∈ s, Sp S m φ (e i) (v i)) → Sp S m φ (fun d => ∑ i ∈ s, e i d) (∑ i ∈ s, v i)
  --> h : ∀ i ∈ cons a s ha, Sp S m φ (e i) (v i)
  --> ⊢ Sp S m φ (fun d => ∑ i ∈ cons a s ha, e i d) (∑ i ∈ cons a s ha, v i)
  | cons a s ha ih => rw [forall_mem_cons] at h; /-> h : Sp S m φ (e a) (v a) ∧ ∀ x ∈ s, Sp S m φ (e x) (v x) -/ simpa only [sum_cons] using h.1.add (ih h.2)

theorem ite {p : Prop} [Decidable p] (h : p → Sp S m φ e v) (g : ¬ p → Sp S m φ f u := by exact fun _ => .zero) :
    Sp S m φ (fun d => if p then e d else f d) (if p then v else u) := by split_ifs <;> tauto

theorem map {T : β → Prop} {n ψ} (h : Sp S m φ e v) (L : V →ₗ[ℝ] U) (π : Draw → Draw)
    (H : ∀ i, S i → Sp T n ψ (fun d => m i (π d) * f d) (L (φ i))) : Sp T n ψ (fun d => e (π d) * f d) (L v) := by
  induction h with
  --> i : α;  h : S i  ⊢ Sp T n ψ (fun d => m i (π d) * f d) (L (φ i))
  | atom i h => exact H i h
  --> ⊢ Sp T n ψ (fun d => (fun x => 0) (π d) * f d) (L 0)
  | zero => simpa using zero
  --> a✝¹ : Sp S m φ e✝ v✝;  a✝ : Sp S m φ f✝ u✝;  a : Sp T n ψ (fun d => e✝ (π d) * f d) (L v✝)
  --> b : Sp T n ψ (fun d => f✝ (π d) * f d) (L u✝)
  --> ⊢ Sp T n ψ (fun d => (fun d => e✝ d + f✝ d) (π d) * f d) (L (v✝ + u✝))
  | add _ _ a b => simpa [add_mul] using a.add b
  --> c : ℝ;  a✝ : Sp S m φ e✝ v✝;  a : Sp T n ψ (fun d => e✝ (π d) * f d) (L v✝)
  --> ⊢ Sp T n ψ (fun d => (fun d => c * e✝ d) (π d) * f d) (L (c • v✝))
  | smul c _ a => simpa [mul_assoc] using a.smul c

end Sp

abbrev Rep (A : Var → V → V) (k : ℕ) := Sp (Below (k + 1)) mono (List.foldr A 0)

def Sure (P : Draw → Prop) : Prop := 1 / 10 ^ 9 < law.real {d | ∀ i < 2, P (part d i)}

variable {A : Var → V → V} {k : ℕ} {e : Draw → ℝ} {v : V} {P Q : Draw → Prop}

theorem Sure.mono (h : Sure P) (H : ∀ d, P d → Q d) : Sure Q := h.trans_le (measureReal_mono fun _ p i hi => H _ (p i hi))

theorem Sure.ex (h : Sure P) : ∃ d, P d :=
  have ⟨_, p⟩ := nonempty_of_measureReal_ne_zero (lt_trans (by norm_num) h).ne'
  ⟨_, p 0 two_pos⟩

theorem Rep.base (j : ℕ) : Rep A k (rv ([], j) ·) (A ([], j) 0) :=
  (Sp.atom [([], j)] (by simp [Below, grade])).of (by simp [mono]) rfl

theorem Rep.mul {S : α → Prop} {m φ g χ} {u : U} [AddCommGroup β] [Module ℝ β] (hg : Sp S m φ g u) (h : Rep A k e v) (L : U →ₗ[ℝ] V →ₗ[ℝ] β) (π : Draw → Draw)
    (i : α → Var) (H : ∀ a, grade (i a) = k + 1 ∧ (∀ w, χ (i a :: w) = L (φ a) (w.foldr A 0)) ∧ ∀ d, m a (π d) = rv (i a) d := by
      exact fun _ => ⟨rfl, fun _ => rfl, fun _ => rfl⟩) : Sp (Below (k + 2)) mono χ (fun d => g (π d) * e d) (L u v) := by
  refine hg.map (L.flip v) π fun a _ => (h.map (L (φ a)) id fun w hw => ?_).of (fun _ => mul_comm ..) rfl
  --> a : α;  x✝ : S a;  w : List Var;  hw : Below (k + 1) w
  --> ⊢ Sp (Below (k + 2)) mono χ (fun d => mono w (id d) * m a (π d)) ((L (φ a)) (List.foldr A 0 w))
  apply (Sp.atom (i a :: w) _).of <;> simp [H, Below, hw, mono, mul_comm]

theorem Rep.zero {φ} (h : Sp (Below (k + 1)) mono φ e v) (hk : k < 32) (s : Sure (e · = 0)) : v = 0 := by
  obtain ⟨p, hp, rfl, rfl⟩ : ∃ p ∈ Finsupp.supported ℝ ℝ {w | Below (k + 1) w},
      e = (fun d => p.linearCombination ℝ (mono · d)) ∧ v = p.linearCombination ℝ φ := by
    clear s
    induction h with
    --> i : List Var;  h : Below (k + 1) i  ⊢ ∃ p ∈ …, (mono i = …) ∧ φ i = (Finsupp.linearCombination ℝ φ) p
    | atom i h => exact ⟨.single i 1, Finsupp.single_mem_supported _ _ h, by simp⟩
    --> ⊢ ∃ p ∈ …, ((fun x => 0) = …) ∧ 0 = (Finsupp.linearCombination ℝ φ) p
    | zero => exact ⟨0, by simp⟩
    --> a✝¹ : Sp (Below (k + 1)) mono φ e✝ v✝;  a✝ : Sp (Below (k + 1)) mono φ f✝ u✝
    --> a : ∃ p ∈ Finsupp.supported ℝ ℝ {w | Below (k + 1) w}, (e✝ = fun d => (Finsupp.linearCombination ℝ fun x => mono x d) p) ∧ v✝ = (Finsupp.linearCombination ℝ φ) p
    --> b : ∃ p ∈ Finsupp.supported ℝ ℝ {w | Below (k + 1) w}, (f✝ = fun d => (Finsupp.linearCombination ℝ fun x => mono x d) p) ∧ u✝ = (Finsupp.linearCombination ℝ φ) p
    --> ⊢ ∃ p ∈ …, ((fun d => e✝ d + f✝ d) = …) ∧ v✝ + u✝ = (Finsupp.linearCombination ℝ φ) p
    | add _ _ a b => obtain ⟨p, hp, a⟩ := a; obtain ⟨q, hq, b⟩ := b; /-> p : List Var →₀ ℝ;  hp : p ∈ Finsupp.supported ℝ ℝ {w | Below (k + 1) w};  a : (e✝ = fun d => (Finsupp.linearCombination ℝ fun x => mono x d) p) ∧ v✝ = (Finsupp.linearCombination ℝ φ) p;  q : List Var →₀ ℝ;  hq : q ∈ Finsupp.supported ℝ ℝ {w | Below (k + 1) w};  b : (f✝ = fun d => (Finsupp.linearCombination ℝ fun x => mono x d) q) ∧ u✝ = (Finsupp.linearCombination ℝ φ) q -/ exact ⟨_, add_mem hp hq, by simp [a, b]⟩
    --> c : ℝ;  a✝ : Sp (Below (k + 1)) mono φ e✝ v✝
    --> a : ∃ p ∈ Finsupp.supported ℝ ℝ {w | Below (k + 1) w}, (e✝ = fun d => (Finsupp.linearCombination ℝ fun x => mono x d) p) ∧ v✝ = (Finsupp.linearCombination ℝ φ) p
    --> ⊢ ∃ p ∈ …, ((fun d => c * e✝ d) = …) ∧ c • v✝ = (Finsupp.linearCombination ℝ φ) p
    | smul c _ a => obtain ⟨p, hp, a⟩ := a; /-> p : List Var →₀ ℝ;  hp : p ∈ Finsupp.supported ℝ ℝ {w | Below (k + 1) w};  a : (e✝ = fun d => (Finsupp.linearCombination ℝ fun x => mono x d) p) ∧ v✝ = (Finsupp.linearCombination ℝ φ) p -/ exact ⟨_, Submodule.smul_mem _ c hp, by simp [a]⟩
  --> ⊢ (Finsupp.linearCombination ℝ φ) p = 0
  by_cases p0 : p = 0
  --> p0 : p = 0
  · simp [p0]
  --> p0 : ¬p = 0
  let E := {d | ∑ w ∈ p.support, p w * mono w d = 0}
  have b : law.real E ≤ _ := zeros_le (k + 1) (by simpa) (Set.injOn_id _) fun w hw => ⟨by simpa using hw, hp hw⟩
  --> b : law.real E ≤ ↑(k + 1) / 1048576
  have m : MeasurableSet E := Finset.measurable_fun_sum _ (fun w _ => .const_mul (w.rec (measurable_const (a := (1 : ℝ)))
    (motive := fun w => Measurable (mono w)) fun i _ => (measurable_from_nat.comp (measurable_rv i)).mul) _) (.singleton 0)
  have i := (indep_part.indepFun zero_ne_one).measure_inter_preimage_eq_mul E E m m
  --> i : law ((fun d => part d 0) ⁻¹' E ∩ (fun d => part d 1) ⁻¹' E) = law ((fun d => part d 0) ⁻¹' E) * law ((fun d => part d 1) ⁻¹' E)
  simp only [(law_part _).measure_preimage m.nullMeasurableSet] at i
  --> i : law ((fun d => part d 0) ⁻¹' E ∩ (fun d => part d 1) ⁻¹' E) = law E * law E
  have : _ < law.real _ := s.trans_le (measureReal_mono (s₂ := (part · 0) ⁻¹' E ∩ (part · 1) ⁻¹' E) fun d h => ⟨h 0 two_pos, h 1 one_lt_two⟩)
  --> this : 1 / 10 ^ 9 < law.real ((fun x => part x 0) ⁻¹' E ∩ (fun x => part x 1) ⁻¹' E)
  grw [Measure.real, i, ENNReal.toReal_mul, ← sq, ← Measure.real, b, show k + 1 ≤ 32 from hk] at this
  --> this : 1 / 10 ^ 9 < (↑32 / 1048576) ^ 2
  norm_num at this

theorem Rep.eq {φ f u} (h : Sp (Below (k + 1)) mono φ e v) (g : Sp (Below (k + 1)) mono φ f u) (hk : k < 32) (s : Sure fun d => e d = f d) : v = u :=
  sub_eq_zero.1 (Rep.zero (h.sub g) hk (s.mono fun _ => sub_eq_zero.2))

end

end Strip
end

section -- Circ.Row
/-! Words as kernels on finite strips. A point is a list of bits, one per line, so all sums are finite. -/

namespace Strip

open Chance Finset Numerics Circ

noncomputable section

abbrev Fn := List Bool → ℝ
abbrev Ker := List (Bool × Bool) → ℝ

def bits : ℕ → Finset (List Bool)
  | 0 => {[]}
  | n + 1 => (univ ×ˢ bits n).map ⟨_, cons_injective⟩

@[simp] theorem mem_bits {n I} : I ∈ bits n ↔ I.length = n := by
  induction n generalizing I <;> rcases I with _ | ⟨_ | _, I⟩ <;> simp [bits, *]

theorem sum_bits (n : ℕ) (f : Fn) : ∑ I ∈ bits (n + 1), f I = ∑ b, ∑ I ∈ bits n, f (b :: I) := by
  rw [bits, sum_map, sum_product]; /-> ⊢ ∑ x, ∑ y ∈ bits n, f ({ toFun := fun z => z.1 :: z.2, inj' := ⋯ } (x, y)) = ∑ b, ∑ I ∈ bits n, f (b :: I) -/ rfl

def app : Ker →ₗ[ℝ] Fn →ₗ[ℝ] Fn := by
  apply LinearMap.mk₂ ℝ fun (J : Ker) (F : Fn) (O : List Bool) => ∑ I ∈ bits O.length, J (I.zip O) * F I
  --> ⊢ ∀ (m₁ m₂ : Ker) (n : Fn), (fun O => ∑ I ∈ bits O.length, (m₁ + m₂) (I.zip O) * n I) = (fun O => ∑ I ∈ bits O.length, m₁ (I.zip O) * n I) + fun O => ∑ I ∈ bits O.length, m₂ (I.zip O) * n I
  all_goals intros; ext; simp [add_mul, mul_add, sum_add_distrib, mul_sum, mul_assoc, mul_left_comm]

theorem app_eq (J F O) : app J F O = ∑ I ∈ bits O.length, J (I.zip O) * F I := rfl

variable (x : ℝ)

def waits (d : ℕ) (J : Ker) : Ker
  | [] => x ^ d * J []
  | r :: R => x ^ d * ((if r = (false, false) then waits d J R else 0) + J (r :: R))

def wait (d : ℕ) : Ker →ₗ[ℝ] Ker := by
  refine ⟨⟨waits x d, ?_⟩, ?_⟩ <;> intros <;> ext R <;> induction R <;> simp_all [waits] <;> grind

def first (t : Bool × Bool) : Ker →ₗ[ℝ] Ker := by
  refine ⟨⟨fun J R => if R.head? = t then J R.tail else 0, ?_⟩, ?_⟩ <;> intros <;> ext <;> simp [ite_add_zero]

@[simp] theorem first_nil (t J) : first t J [] = 0 := rfl
@[simp] theorem first_cons (t J r R) : first t J (r :: R) = if r = t then J R else 0 := by simp [first]

def ty (c : ℕ) : Bool × Bool := (c % 2 = 1, c / 2 % 2 = 1)

def K' : List ℕ → Ker
  | [] => fun R => if R = [] then 1 else 0
  | c :: w => first (ty c) (wait x (c / 4) (K' w))

/-- `d` is the digit below the first point. -/
def K (d : ℕ) (w : List ℕ) : Ker := wait x d (K' x w)

@[simp] theorem K'_nil (R) : K' x [] R = if R = [] then 1 else 0 := rfl
@[simp] theorem K'_cons (c w) : K' x (c :: w) = first (ty c) (K x (c / 4) w) := rfl
@[simp] theorem K_nil (d w) : K x d w [] = if w = [] then x ^ d else 0 := by cases w <;> simp [K, wait, waits]
@[simp] theorem K_cons (d w r R) : K x d w (r :: R) = x ^ d * ((if r = (false, false) then K x d w R else 0) + K' x w (r :: R)) := rfl

/-- `g` enumerates the words of a kernel. -/
abbrev Words (φ : List ℕ → Ker) := Sp (fun _ => True) (fun w d => rv (w, 0) d) φ

variable {x} {g : Draw → ℝ} {J J' : Ker} {c d s : ℕ} {I O : List Bool} {F G : Fn}

theorem Words.nil : Words (K' x) (k_rand · 0) (K' x []) := Sp.atom [] trivial

theorem Words.cons (h : Words (K x d) g J) (e : c / 4 = d) : Words (K' x) (fun d => g (part d c)) (first (ty c) J) := by
  subst e
  --> h : Words (K x (c / 4)) g J
  exact (h.map (f := 1) _ (part · c) fun w _ => (Sp.atom (c :: w) trivial).of (fun _ => mul_one _) rfl).of (by simp) rfl

theorem Words.wait (h : Words (K' x) g J) (nil : J' [] = x ^ d * J [])
    (cons : ∀ r R, J' (r :: R) = x ^ d * ((if r = (false, false) then J' R else 0) + J (r :: R))) : Words (K x d) g J' := by
  refine (h.map (f := 1) (Strip.wait x d) id fun w _ => (Sp.atom w trivial).of (fun _ => mul_one _) rfl).of (by simp) ?_
  --> ⊢ J' = (Strip.wait x d) J
  show J' = waits x d J
  ext R; /-> R : List (Bool × Bool)  ⊢ J' R = waits x d J R -/ induction R <;> simp only [waits, *]

def backs (d : ℕ) : List ℕ → List ℕ
  | [] => []
  | c :: w => backs (c / 4) w ++ [c % 4 + 4 * d]

theorem K_snoc (d w c r R) : K x d (w ++ [c]) (R ++ [r]) =
    x ^ (c / 4) * ((if r = (false, false) then K x d (w ++ [c]) R else 0) + if r = ty c then K x d w R else 0) ∧
    K x d [] (R ++ [r]) = x ^ d * if r = (false, false) then K x d [] R else 0 := by
  induction R generalizing d w with
  --> ⊢ K x d (w ++ [c]) ([] ++ [r]) = x ^ (c / 4) * ((if r = (false, false) then K x d (w ++ [c]) [] else 0) + if r = ty c then K x d w [] else 0) ∧ K x d [] ([] ++ [r]) = x ^ d * if r = (false, false) then K x d [] [] else 0
  | nil => cases w <;> simp [mul_comm]
  | cons a R ih =>
    --> a : Bool × Bool
    --> ih : ∀ (d : ℕ) (w : List ℕ), K x d (w ++ [c]) (R ++ [r]) = x ^ (c / 4) * ((if r = (false, false) then K x d (w ++ [c]) R else 0) + if r = ty c then K x d w R else 0) ∧ K x d [] (R ++ [r]) = x ^ d * if r = (false, false) then K x d [] R else 0
    --> ⊢ K x d (w ++ [c]) (a :: R ++ [r]) = x ^ (c / 4) * ((if r = (false, false) then K x d (w ++ [c]) (a :: R) else 0) + if r = ty c then K x d w (a :: R) else 0) ∧ K x d [] (a :: R ++ [r]) = x ^ d * if r = (false, false) then K x d [] (a :: R) else 0
    have := (ih d w).1
    --> this : K x d (w ++ [c]) (R ++ [r]) = x ^ (c / 4) * ((if r = (false, false) then K x d (w ++ [c]) R else 0) + if r = ty c then K x d w R else 0)
    cases w <;> simp [ih, (ih _ []).2] at this ⊢ <;> simp only [this] <;> split_ifs <;> constructor <;> ring

theorem K_back (d w R) : K x (w.foldl (fun _ c => c / 4) d) (backs d w) R.reverse = K x d w R := by
  induction R generalizing d w with
  --> ⊢ K x (List.foldl (fun x c => c / 4) d w) (backs d w) [].reverse = K x d w []
  | nil => cases w <;> simp [backs]
  | cons r R ih =>
    --> r : Bool × Bool
    --> ih : ∀ (d : ℕ) (w : List ℕ), K x (List.foldl (fun x c => c / 4) d w) (backs d w) R.reverse = K x d w R
    --> ⊢ K x (List.foldl (fun x c => c / 4) d w) (backs d w) (r :: R).reverse = K x d w (r :: R)
    rw [K_cons, ← ih]
    --> ⊢ … = x ^ d * ((if r = (false, false) then K x (List.foldl (fun x c => c / 4) d w) (backs d w) R.reverse else 0) + K' x w (r :: R))
    rcases w with _ | ⟨c, w⟩
    --> ⊢ K x (List.foldl (fun x c => c / 4) d []) (backs d []) (r :: R).reverse = x ^ d * ((if r = (false, false) then K x (List.foldl (fun x c => c / 4) d []) (backs d []) R.reverse else 0) + K' x [] (r :: R))
    · simp [backs, (K_snoc _ [] 0 _ _).2]
    --> c : ℕ
    --> ⊢ K x (List.foldl (fun x c => c / 4) d (c :: w)) (backs d (c :: w)) (r :: R).reverse = x ^ d * ((if r = (false, false) then K x (List.foldl (fun x c => c / 4) d (c :: w)) (backs d (c :: w)) R.reverse else 0) + K' x (c :: w) (r :: R))
    · simp [backs, K_snoc, ih, show (c % 4 + 4 * d) / 4 = d by omega, show ty (c % 4 + 4 * d) = ty c by simp [ty]; /-> ⊢ ((c % 4 + 4 * d) % 2 = 1 ↔ c % 2 = 1) ∧ ((c % 4 + 4 * d) / 2 % 2 = 1 ↔ c / 2 % 2 = 1) -/ omega]

def tr (J : Ker) : Ker := fun R => J (R.map .swap)

theorem K_cross (d w) : K x d (w.map k_cross) = tr (K x d w) := by
  ext R
  --> R : List (Bool × Bool)  ⊢ K x d (List.map k_cross w) R = tr (K x d w) R
  induction R generalizing d w with
  --> ⊢ K x d (List.map k_cross w) [] = tr (K x d w) []
  | nil => simp [tr]
  | cons r R ih =>
    --> r : Bool × Bool;  ih : ∀ (d : ℕ) (w : List ℕ), K x d (List.map k_cross w) R = tr (K x d w) R
    --> ⊢ K x d (List.map k_cross w) (r :: R) = tr (K x d w) (r :: R)
    have this (c) : k_cross c / 4 = c / 4 ∧ ty (k_cross c) = (ty c).swap := by simp only [ty, k_cross, Prod.swap, Prod.mk.injEq]; /-> ⊢ (c / 2 % 2 + 2 * (c % 2) + 4 * (c / 4)) / 4 = c / 4 ∧ decide ((c / 2 % 2 + 2 * (c % 2) + 4 * (c / 4)) % 2 = 1) = decide (c / 2 % 2 = 1) ∧ decide ((c / 2 % 2 + 2 * (c % 2) + 4 * (c / 4)) / 2 % 2 = 1) = decide (c % 2 = 1) -/ grind
    rw [K_cons, ih]
    --> ⊢ x ^ d * ((if r = (false, false) then tr (K x d w) R else 0) + K' x (List.map k_cross w) (r :: R)) = tr (K x d w) (r :: R)
    cases w <;> simp [tr, this, ih, Prod.swap_eq_iff_eq_swap]

def fl {α : Type} (f : ℕ) : (List α → ℝ) →ₗ[ℝ] List α → ℝ := .funLeft ℝ ℝ (turn (f % 2))

theorem fl_eq {α : Type} (f F) (l : List α) : fl f F l = F (turn (f % 2) l) := rfl

@[simp] theorem fl_zero {α : Type} (F : List α → ℝ) : fl 0 F = F := rfl

theorem fl_fl {α : Type} (f g) (F : List α → ℝ) : fl g (fl f F) = fl (f + g) F := by
  ext; /-> x✝ : List α  ⊢ (fl g) ((fl f) F) x✝ = (fl (f + g)) F x✝ -/ cases f.mod_two_eq_zero_or_one <;> cases g.mod_two_eq_zero_or_one <;> simp [fl_eq, turn, Nat.add_mod, *]

theorem fl_app (f) : fl f (app J F) = app (fl f J) (fl f F) := by
  ext O
  --> O : List Bool  ⊢ (fl f) ((app J) F) O = (app ((fl f) J)) ((fl f) F) O
  refine (sum_equiv (Function.Involutive.toPerm _ (turn_turn (f % 2))) (by simp [Function.Involutive.toPerm]) fun I h => ?_).symm
  --> I : List Bool;  h : I ∈ bits O.length
  --> ⊢ (fl f) J (I.zip O) * (fl f) F I = J (((Function.Involutive.toPerm (turn (f % 2)) ⋯) I).zip (turn (f % 2) O)) * F ((Function.Involutive.toPerm (turn (f % 2)) ⋯) I)
  cases f.mod_two_eq_zero_or_one <;> simp_all [fl_eq, turn, List.zip, List.reverse_zipWith]

/-! ### Lists as numbers -/

def dec (B n : ℕ) : List ℕ := if n = 0 then [] else (n - 1) % B :: dec B ((n - 1) / B)
decreasing_by grw [Nat.div_le_self]; /-> ⊢ n - 1 < n -/ omega

@[simp] theorem dec_zero (B) : dec B 0 = [] := by simp [dec]
theorem dec_pos {B n} (h : n ≠ 0) : dec B n = (n - 1) % B :: dec B ((n - 1) / B) := by rw [dec, if_neg h]
@[simp] theorem dec_cons {B : ℕ} [NeZero B] (a r : ℕ) : dec B (B * r + a % B + 1) = a % B :: dec B r := by
  rw [dec]; /-> ⊢ (if B * r + a % B + 1 = 0 then [] else (B * r + a % B + 1 - 1) % B :: dec B ((B * r + a % B + 1 - 1) / B)) = a % B :: dec B r -/ simp [Nat.mul_add_div (NeZero.pos B)]

def pads (s j n : ℕ) : List ℕ := (List.range' j n).map fun i => 3 + 4 * k_sm s (i + 1)

theorem dec_pad (s j n r) : dec 16 (k_pad s j n r) = pads s j n ++ dec 16 r := by
  induction n generalizing j <;> rw [k_pad] <;> simp [pads, k_cons, List.range'_succ, *]
  --> a✝ : ∀ (j : ℕ), dec 16 (k_pad s j n✝ r) = pads s j n✝ ++ dec 16 r  ⊢ 3 + 4 * k_sm s (j + 1) < 16
  grind [k_sm]

theorem dec_copy (w n r) : dec 16 (k_copy w n r) = (List.range n).map (w / 16 ^ · % 16) ++ dec 16 r := by
  induction n generalizing w <;> rw [k_copy] <;> simp [k_cons, List.range_succ_eq_map, pow_succ', Nat.div_div_eq_div_mul, *]

theorem dec_back (w d r) (h : d < 4) : dec 16 (k_back w d r) = backs d (dec 16 w) ++ dec 16 r := by
  fun_induction k_back w d r
  --> h : d✝ < 4  ⊢ dec 16 r✝ = backs d✝ (dec 16 0) ++ dec 16 r✝
  · simp [backs]
  --> h✝ : ¬w✝ = 0
  --> ih1✝ : (w✝ - 1) % 16 / 4 < 4 → dec 16 (k_back ((w✝ - 1) / 16) ((w✝ - 1) % 16 / 4) (k_cons ((w✝ - 1) % 16 % 4 + 4 * d✝) r✝)) = backs ((w✝ - 1) % 16 / 4) (dec 16 ((w✝ - 1) / 16)) ++ dec 16 (k_cons ((w✝ - 1) % 16 % 4 + 4 * d✝) r✝)
  --> h : d✝ < 4
  --> ⊢ dec 16 (k_back ((w✝ - 1) / 16) ((w✝ - 1) % 16 / 4) (k_cons ((w✝ - 1) % 16 % 4 + 4 * d✝) r✝)) = backs d✝ (dec 16 w✝) ++ dec 16 r✝
  · next n ih => simp [ih (by omega), dec_pos n, backs, -Nat.mod_mod_of_dvd]; simp [k_cons]; /-> n : ¬w✝ = 0;  ih : (w✝ - 1) % 16 / 4 < 4 → dec 16 (k_back ((w✝ - 1) / 16) ((w✝ - 1) % 16 / 4) (k_cons ((w✝ - 1) % 16 % 4 + 4 * d✝) r✝)) = backs ((w✝ - 1) % 16 / 4) (dec 16 ((w✝ - 1) / 16)) ++ dec 16 (k_cons ((w✝ - 1) % 16 % 4 + 4 * d✝) r✝)  ⊢ (w✝ - 1) % 4 + 4 * d✝ < 16 -/ omega

theorem dec_swap (w) : dec 16 (k_swap w) = (dec 16 w).map k_cross := by
  fun_induction k_swap w
  --> ⊢ dec 16 0 = List.map k_cross (dec 16 0)
  · simp
  --> h✝ : ¬x✝ = 0;  ih1✝ : dec 16 (k_swap ((x✝ - 1) / 16)) = List.map k_cross (dec 16 ((x✝ - 1) / 16))
  --> ⊢ dec 16 (k_cons (k_cross ((x✝ - 1) % 16)) (k_swap ((x✝ - 1) / 16))) = List.map k_cross (dec 16 x✝)
  · next n ih => simp [ih, dec_pos n, k_cons, k_cross]; /-> n : ¬x✝ = 0;  ih : dec 16 (k_swap ((x✝ - 1) / 16)) = List.map k_cross (dec 16 ((x✝ - 1) / 16))  ⊢ (x✝ - 1) % 16 / 2 % 2 + 2 * ((x✝ - 1) % 2) + 4 * ((x✝ - 1) % 16 / 4) < 16 -/ omega

theorem word_eq (w) : word w = (word w).dropLast ++ [k_last w] := by simp [word, List.range_succ, k_last]

theorem dec_full {w} (h : k_last w < 4) (lo hi e s) : dec 16 (k_full w lo hi e s) = (if e % 2 = 0 then [] else [4]) ++
    (pads s 0 lo ++ (word w).dropLast ++ pads s hi (s % 8 - hi) ++ if e < 2 then [k_last w] else [k_last w + 4, 0]) := by
  unfold k_full
  --> ⊢ dec 16 (have r := k_pad s 0 lo (k_copy (k_w w) (k_wlen w) (k_pad s hi (s % 8 - hi) (if e < 2 then k_cons (k_last w) 0 else k_cons (k_last w + 4) (k_cons 0 0)))); if e % 2 = 0 then r else k_cons 4 r) = …
  have this (r) : dec 16 (k_cons 4 r) = 4 :: dec 16 r := dec_cons 4 r
  simp only [apply_ite (dec 16), this]
  --> ⊢ (if e % 2 = 0 then dec 16 (k_pad s 0 lo …) else 4 :: dec 16 (k_pad s 0 lo (k_copy (k_w w) (k_wlen w) (k_pad s hi (s % 8 - hi) (if e < 2 then k_cons (k_last w) 0 else k_cons (k_last w + 4) (k_cons 0 0)))))) = …
  split_ifs <;> simp only [k_cons, dec_cons, dec_pad, dec_copy] <;> simp [word, List.range_succ, show dec 16 1 = [0] by simp [dec_pos]] <;> try omega

def ker (x : ℝ) (op lo hi e s : ℕ) : Ker := ∑ i ∈ range (k_word (op + 1) - k_word op), K x 0 (dec 16 (k_full (k_word op + i) lo hi e s))

theorem words_hash (w) : Words (K x 0) (k_hash · w) (K x 0 (dec 16 w)) := by
  refine (Sp.atom (dec 16 w) trivial).of (fun d => congrArg _ ?_) rfl
  --> d : Draw  ⊢ k_hash d w = rv (dec 16 w, 0) d
  fun_induction k_hash d w
  --> ⊢ k_rand d✝ 0 = rv (dec 16 0, 0) d✝
  · rw [dec_zero]; /-> ⊢ k_rand d✝ 0 = rv ([], 0) d✝ -/ rfl
  --> h✝ : ¬w✝ = 0
  --> ih1✝ : k_hash (part d✝ ((w✝ - 1) % 16)) ((w✝ - 1) / 16) = rv (dec 16 ((w✝ - 1) / 16), 0) (part d✝ ((w✝ - 1) % 16))
  --> ⊢ k_hash (part d✝ ((w✝ - 1) % 16)) ((w✝ - 1) / 16) = rv (dec 16 w✝, 0) d✝
  · next n ih => rw [ih, dec_pos n]; /-> n : ¬w✝ = 0;  ih : k_hash (part d✝ ((w✝ - 1) % 16)) ((w✝ - 1) / 16) = rv (dec 16 ((w✝ - 1) / 16), 0) (part d✝ ((w✝ - 1) % 16))  ⊢ rv (dec 16 ((w✝ - 1) / 16), 0) (part d✝ ((w✝ - 1) % 16)) = rv ((w✝ - 1) % 16 :: dec 16 ((w✝ - 1) / 16), 0) d✝ -/ rfl

theorem words_weight {op lo hi s f} (h : f = 0 ∨ k_misfits op lo hi s = 0) (e t) :
    Words (K x 0) (k_weight · op lo hi e s f t) ((if t = 0 then id else tr) (fl f (ker x op lo hi e s))) := by
  refine (Sp.sum fun i _ => words_hash _).of (fun _ => Nat.cast_sum ..) ?_
  --> ⊢ (if t = 0 then id else tr) ((fl f) (ker x op lo hi e s)) = ∑ i ∈ range (k_word (op + 1) - k_word op), K x 0 (dec 16 (k_image (k_full (k_word op + i) lo hi e s) f t))
  rw [ker, map_sum, sum_congr rfl (g := fun i => K x 0 (dec 16 (k_turn (k_full (k_word op + i) lo hi e s) f)))]
  --> ⊢ (if t = 0 then id else tr) (∑ i ∈ range (k_word (op + 1) - k_word op), K x 0 (dec 16 (k_turn (k_full (k_word op + i) lo hi e s) f))) = …
  · ext; /-> x✝ : List (Bool × Bool)  ⊢ (if t = 0 then id else tr) … x✝ = (∑ i ∈ range (k_word (op + 1) - k_word op), …) x✝ -/ split_ifs <;> simp [k_image, dec_swap, K_cross, tr, *]
  --> ⊢ ∀ x_1 ∈ range (k_word (op + 1) - k_word op), (fl f) (K x 0 (dec 16 (k_full (k_word op + x_1) lo hi e s))) = K x 0 (dec 16 (k_turn (k_full (k_word op + x_1) lo hi e s) f))
  intro i hi
  --> h : f = 0 ∨ k_misfits op lo hi✝ s = 0;  i : ℕ;  hi : i ∈ range (k_word (op + 1) - k_word op)
  --> ⊢ (fl f) (K x 0 (dec 16 (k_full (k_word op + i) lo hi✝ e s))) = K x 0 (dec 16 (k_turn (k_full (k_word op + i) lo hi✝ e s) f))
  obtain rfl | h := h; /-> ⊢ (fl 0) … = K x 0 (dec 16 (k_turn (k_full (k_word op + i) lo hi✝ e s) 0)) -/ rfl
  --> h : k_misfits op lo hi✝ s = 0
  have : k_last (k_word op + i) < 4 := by have := sum_eq_zero_iff.1 h i hi; simp [k_misfit] at this; /-> this : k_last (k_word op + i) < 4 ∧ k_seen (k_copy (k_w (k_word op + i)) (k_wlen (k_word op + i) + 1) 0) 0 = 1 ∧ k_seen (k_copy (k_w (k_word op + i)) (k_wlen (k_word op + i) + 1) 0) 1 = 1 ∧ (lo = 0 ∨ k_w (k_word op + i) % 4 = 3) ∧ (hi✝ < s % 8 → k_last (k_word op + i) = 3) -/ exact this.1
  ext R
  --> R : List (Bool × Bool)  ⊢ (fl f) … R = K x 0 … R
  rw [fl_eq, turn, k_turn]
  --> ⊢ K x 0 … (if f % 2 = 0 then R else R.reverse) = K x 0 (dec 16 (if f % 2 = 0 then k_full (k_word op + i) lo hi✝ e s else k_back (k_full (k_word op + i) lo hi✝ e s) 0 0)) R
  split_ifs
  --> h✝ : f % 2 = 0
  --> ⊢ K x 0 (dec 16 (k_full (k_word op + i) lo hi✝ e s)) R = K x 0 (dec 16 (k_full (k_word op + i) lo hi✝ e s)) R
  · rfl
  --> h✝ : ¬f % 2 = 0
  --> ⊢ K x 0 … R.reverse = K x 0 (dec 16 (k_back (k_full (k_word op + i) lo hi✝ e s) 0 0)) R
  rw [← K_back, dec_back _ _ _ four_pos]
  --> ⊢ K x (List.foldl (fun x c => c / 4) 0 …) (backs 0 (dec 16 (k_full (k_word op + i) lo hi✝ e s))) R.reverse.reverse = K x 0 (backs 0 (dec 16 (k_full (k_word op + i) lo hi✝ e s)) ++ dec 16 0) R
  rw [dec_zero, List.append_nil, List.reverse_reverse]; congr 1
  --> ⊢ List.foldl (fun x c => c / 4) 0 (dec 16 (k_full (k_word op + i) lo hi✝ e s)) = 0
  rw [dec_full this]; /-> ⊢ List.foldl (fun x c => c / 4) 0 ((if e % 2 = 0 then [] else [4]) ++ (pads s 0 lo ++ (word (k_word op + i)).dropLast ++ pads s hi✝ (s % 8 - hi✝) ++ if e < 2 then [k_last (k_word op + i)] else [k_last (k_word op + i) + 4, 0])) = 0 -/ split_ifs <;> simp [this]

/-! ### Signatures -/

/-- `nrm x s 0 0` is 1 / mass, and 0 at invalid points. `j` marks are passed, and the next needs `n` more cells. -/
def nrm (x : ℝ) (s j n : ℕ) : Fn
  | [] => if j = s % 8 + 1 then 1 else 0
  | false :: M => nrm x s j (n - 1) M / x ^ k_sm s j
  | true :: M => if n ≤ 1 then nrm x s (j + 1) (k_so s (j + 1)) M / x ^ k_sm s j else 0

def Op (x : ℝ) (s : ℕ) : Ker →ₗ[ℝ] Fn →ₗ[ℝ] Fn := app.compr₂ (.mulLeft ℝ (nrm x s 0 0))

theorem Op_eq (J F O) : Op x s J F O = nrm x s 0 0 O * app J F O := rfl

def supp (x : ℝ) (s : ℕ) : Submodule ℝ Fn := .pi {O | nrm x s 0 0 O = 0} ⊥

theorem mem_supp : F ∈ supp x s ↔ ∀ O, nrm x s 0 0 O = 0 → F O = 0 := .rfl

theorem Op_mem : Op x s J F ∈ supp x s := by simp +contextual [mem_supp, Op_eq]

theorem nrm_le {j n} (h : nrm x s j n O ≠ 0) : j ≤ s % 8 + 1 := by fun_induction nrm x s j n O <;> grind

@[simp] theorem ty_pad (m) : ty (3 + 4 * m) = (true, true) := by simp [ty]; /-> ⊢ (3 + 4 * m) % 2 = 1 ∧ (3 + 4 * m) / 2 % 2 = 1 -/ omega

theorem Op_id (hx : x ≠ 0) (h : F ∈ supp x s) : Op x s (K x 0 (dec 16 (k_id s))) F = F := by
  ext O
  --> O : List Bool  ⊢ ((Op x s) (K x 0 (dec 16 (k_id s)))) F O = F O
  by_cases z : nrm x s 0 0 O = 0
  --> z : nrm x s 0 0 O = 0
  · simp [Op_eq, z, mem_supp.1 h]
  --> z : ¬nrm x s 0 0 O = 0
  have key (j n) (I : List Bool) (e : I.length = O.length) (z : nrm x s j n O ≠ 0) :
      nrm x s j n O * K x (k_sm s j) (pads s j (s % 8 + 1 - j)) (I.zip O) = if I = O then 1 else 0 := by
    clear * - e z hx
    induction O generalizing j n I with
    --> e : I.length = [].length;  z : nrm x s j n [] ≠ 0
    --> ⊢ nrm x s j n [] * K x (k_sm s j) (pads s j (s % 8 + 1 - j)) (I.zip []) = if I = [] then 1 else 0
    | nil => simp_all [nrm, pads, k_sm]
    | cons b O ih =>
      --> b : Bool
      --> ih : ∀ (j n : ℕ) (I : List Bool), I.length = O.length → nrm x s j n O ≠ 0 → nrm x s j n O * K x (k_sm s j) (pads s j (s % 8 + 1 - j)) (I.zip O) = if I = O then 1 else 0
      --> e : I.length = (b :: O).length;  z : nrm x s j n (b :: O) ≠ 0
      --> ⊢ nrm x s j n (b :: O) * K x (k_sm s j) (pads s j (s % 8 + 1 - j)) (I.zip (b :: O)) = if I = b :: O then 1 else 0
      obtain _ | ⟨a, I⟩ := I; /-> e : [].length = (b :: O).length  ⊢ nrm x s j n (b :: O) * K x (k_sm s j) (pads s j (s % 8 + 1 - j)) ([].zip (b :: O)) = if [] = b :: O then 1 else 0 -/ cases e
      --> a : Bool;  e : (a :: I).length = (b :: O).length
      --> ⊢ nrm x s j n (b :: O) * K x (k_sm s j) (pads s j (s % 8 + 1 - j)) ((a :: I).zip (b :: O)) = if a :: I = b :: O then 1 else 0
      replace ih j n := ih j n I (Nat.succ_injective e)
      --> ih : ∀ (j n : ℕ), …
      cases b <;> simp [nrm, hx] at z
      --> e : (a :: I).length = (false :: O).length;  z : ¬nrm x s j (n - 1) O = 0
      --> ⊢ nrm x s j n (false :: O) * K x (k_sm s j) (pads s j (s % 8 + 1 - j)) ((a :: I).zip (false :: O)) = if a :: I = false :: O then 1 else 0
      · have this (R) : K' x (pads s j (s % 8 + 1 - j)) ((a, false) :: R) = 0 := by
          cases s % 8 + 1 - j <;> simp [pads, List.range'_succ]
        cases a <;> simp [this, nrm, ← ih _ _ z, field]
      --> e : (a :: I).length = (true :: O).length;  z : n ≤ 1 ∧ ¬nrm x s (j + 1) (k_so s (j + 1)) O = 0
      --> ⊢ nrm x s j n (true :: O) * K x (k_sm s j) (pads s j (s % 8 + 1 - j)) ((a :: I).zip (true :: O)) = if a :: I = true :: O then 1 else 0
      · rw [Nat.succ_sub (Nat.le_of_succ_le_succ (nrm_le z.2)), pads, List.range'_succ]
        --> ⊢ nrm x s j n (true :: O) * K x (k_sm s j) (List.map (fun i => 3 + 4 * k_sm s (i + 1)) (j :: List.range' (j + 1) (s % 8 - j))) ((a :: I).zip (true :: O)) = if a :: I = true :: O then 1 else 0
        cases a <;> simp [nrm, z.1, ← ih _ _ z.2, pads, Nat.add_mul_div_left, field]
  rw [Op_eq, app_eq, mul_sum, ← sum_ite_eq_of_mem' _ O F (mem_bits.2 rfl)]
  --> ⊢ ∑ i ∈ bits O.length, nrm x s 0 0 O * (K x 0 (dec 16 (k_id s)) (i.zip O) * F i) = ∑ x ∈ bits O.length, if x = O then F x else 0
  refine sum_congr rfl fun I e => ?_
  --> I : List Bool;  e : I ∈ bits O.length
  --> ⊢ nrm x s 0 0 O * (K x 0 (dec 16 (k_id s)) (I.zip O) * F I) = if I = O then F I else 0
  rw [← boole_mul, ← key 0 0 I (mem_bits.1 e) z, k_id, dec_pad, k_cons]
  --> ⊢ nrm x s 0 0 O * (K x 0 (pads s 0 (s % 8) ++ dec 16 (16 * 0 + 3 % 16 + 1)) (I.zip O) * F I) = nrm x s 0 0 O * K x (k_sm s 0) (pads s 0 (s % 8 + 1 - 0)) (I.zip O) * F I
  simp [pads, dec_pos, List.range'_concat, k_sm, mul_assoc]

def dot (H : ℕ) : Fn →ₗ[ℝ] Fn →ₗ[ℝ] ℝ := (LinearMap.mul ℝ Fn).compr₂ (∑ O ∈ bits H, .proj O)

theorem dot_eq (H F G) : dot H F G = ∑ O ∈ bits H, F O * G O := by simp [dot]

def inner (x : ℝ) (H s : ℕ) : Fn →ₗ[ℝ] Fn →ₗ[ℝ] ℝ := (dot H).compl₂ (.mulLeft ℝ (nrm x s 0 0)⁻¹)

theorem inner_eq (H F G) : inner x H s F G = ∑ O ∈ bits H, (nrm x s 0 0 O)⁻¹ * (F O * G O) := by simp [inner, dot_eq, mul_left_comm]

theorem inner_comm (H F G) : inner x H s F G = inner x H s G F := by simp [inner_eq, mul_comm]

theorem inner_Op {H} (h : F ∈ supp x s) : inner x H s F (Op x s J G) = dot H F (app J G) := by
  rw [inner_eq, dot_eq]
  --> ⊢ ∑ O ∈ bits H, (nrm x s 0 0 O)⁻¹ * (F O * ((Op x s) J) G O) = ∑ O ∈ bits H, F O * (app J) G O
  refine sum_congr rfl fun O _ => ?_
  --> O : List Bool;  x✝ : O ∈ bits H  ⊢ (nrm x s 0 0 O)⁻¹ * (F O * ((Op x s) J) G O) = F O * (app J) G O
  have := mem_supp.1 h O
  --> this : nrm x s 0 0 O = 0 → F O = 0
  grind [Op_eq]

theorem dot_tr {H} : dot H F (app (tr J) G) = dot H G (app J F) := by
  have this (F G J) : dot H F (app J G) = ∑ O ∈ bits H, ∑ I ∈ bits H, F O * (J (I.zip O) * G I) :=
    (dot_eq ..).trans (sum_congr rfl fun O h => by rw [app_eq, mem_bits.1 h, mul_sum])
  rw [this, this, sum_comm]; unfold tr; /-> ⊢ ∑ y ∈ bits H, ∑ x ∈ bits H, F x * (J (List.map Prod.swap (y.zip x)) * G y) = ∑ O ∈ bits H, ∑ I ∈ bits H, G O * (J (I.zip O) * F I) -/ simp [mul_comm, mul_left_comm]

theorem dot_fl {H} (f) : dot H (fl f F) (fl f G) = dot H F G := by
  rw [dot_eq, dot_eq]
  --> ⊢ ∑ O ∈ bits H, (fl f) F O * (fl f) G O = ∑ O ∈ bits H, F O * G O
  exact sum_equiv (Function.Involutive.toPerm _ (turn_turn (f % 2))) (by simp [Function.Involutive.toPerm]) fun _ _ => rfl

/-- The height of the first mark, then the lengths. -/
def code : List Bool → List ℕ
  | [] => []
  | true :: O => 1 :: code O
  | false :: O => (code O).modifyHead (· + 1)

def lens (O : List Bool) : List ℕ := if code O = [] then [0] else (code O).tail

theorem code_snoc (O b) : code (O ++ [b]) = code O ++ (if b then [O.length + 1 - (code O).sum] else []) ∧ (code O).sum ≤ O.length := by
  induction O with
  --> ⊢ (code ([] ++ [b]) = code [] ++ if b = true then [[].length + 1 - (code []).sum] else []) ∧ (code []).sum ≤ [].length
  | nil => cases b <;> simp [code]
  --> a : Bool
  --> ih : (code (O ++ [b]) = code O ++ if b = true then [O.length + 1 - (code O).sum] else []) ∧ (code O).sum ≤ O.length
  --> ⊢ (code (a :: O ++ [b]) = code (a :: O) ++ if b = true then [(a :: O).length + 1 - (code (a :: O)).sum] else []) ∧ (code (a :: O)).sum ≤ (a :: O).length
  | cons a O ih => cases a <;> cases b <;> cases e : code O <;> simp_all [code] <;> omega

theorem code_back (O) : code (O ++ [true]) = (O.length + 1 - (code O.reverse).sum) :: (code O.reverse).reverse := by
  induction O with
  --> ⊢ code ([] ++ [true]) = ([].length + 1 - (code [].reverse).sum) :: (code [].reverse).reverse
  | nil => rfl
  --> a : Bool;  ih : code (O ++ [true]) = (O.length + 1 - (code O.reverse).sum) :: (code O.reverse).reverse
  --> ⊢ code (a :: O ++ [true]) = ((a :: O).length + 1 - (code (a :: O).reverse).sum) :: (code (a :: O).reverse).reverse
  | cons a O ih => have := code_snoc O.reverse a; /-> this : (code (O.reverse ++ [a]) = code O.reverse ++ if a = true then [O.reverse.length + 1 - (code O.reverse).sum] else []) ∧ (code O.reverse).sum ≤ O.reverse.length -/ cases a <;> simp_all [code] <;> omega

theorem lens_turn (f O) : lens (turn f O) = turn f (lens O) := by
  have := code_back O
  --> this : code (O ++ [true]) = (O.length + 1 - (code O.reverse).sum) :: (code O.reverse).reverse
  rw [(code_snoc ..).1] at this
  --> this : (code O ++ if true = true then [O.length + 1 - (code O).sum] else []) = …
  cases f
  --> ⊢ lens (turn 0 O) = turn 0 (lens O)
  · rfl
  --> ⊢ lens (turn (n✝ + 1) O) = turn (n✝ + 1) (lens O)
  show lens O.reverse = (lens O).reverse
  unfold lens
  --> ⊢ (if code O.reverse = [] then [0] else (code O.reverse).tail) = (if code O = [] then [0] else (code O).tail).reverse
  cases e : code O <;> simp [e, eq_comm (b := List.reverse _), List.reverse_eq_iff] at this <;> simp [this.2]

def wt (x : ℝ) (m o n : ℕ) : ℝ := if o ≤ n then x ^ (m * n) else 0

def W (x : ℝ) (s : ℕ) := tensor (fun i => wt x (k_sm s (i + 1)) (k_so s (i + 1))) (.range (s % 8))

theorem nrm_inv : (nrm x s 0 0 O)⁻¹ = W x s (lens O) := by
  have key (j n) : (nrm x s j n O)⁻¹ = (code O).casesOn (if j = s % 8 + 1 then 1 else 0) fun a l =>
      if j ≤ s % 8 then wt x (k_sm s j) n a * tensor (fun i => wt x (k_sm s (i + 1)) (k_so s (i + 1))) (.range' j (s % 8 - j)) l else 0 := by
    induction O generalizing j n with
    --> ⊢ (nrm x s j n [])⁻¹ = List.casesOn (code []) (if j = s % 8 + 1 then 1 else 0) …
    | nil => simp [nrm, code, apply_ite Inv.inv]
    | cons b O ih =>
      --> b : Bool
      --> ih : ∀ (j n : ℕ), (nrm x s j n O)⁻¹ = List.casesOn (code O) (if j = s % 8 + 1 then 1 else 0) fun a l => if j ≤ s % 8 then wt x (k_sm s j) n a * tensor (fun i => wt x (k_sm s (i + 1)) (k_so s (i + 1))) (List.range' j (s % 8 - j)) l else 0
      --> ⊢ (nrm x s j n (b :: O))⁻¹ = List.casesOn (code (b :: O)) (if j = s % 8 + 1 then 1 else 0) …
      cases b <;> simp only [nrm, apply_ite Inv.inv, div_eq_mul_inv, mul_inv, ih, code, inv_inv]
      · cases code O <;> simp [wt]
        --> ⊢ (if j = s % 8 + 1 then x ^ k_sm s j else 0) = if j = s % 8 + 1 then 1 else 0
        · split_ifs with h <;> simp [k_sm, h]
        --> tail✝ : List ℕ
        --> ⊢ (if j ≤ s % 8 then if n ≤ head✝ + 1 then x ^ (k_sm s j * head✝) * tensor … (List.range' j (s % 8 - j)) tail✝ * x ^ k_sm s j else 0 else 0) = if j ≤ s % 8 then if n ≤ head✝ + 1 then x ^ (k_sm s j * (head✝ + 1)) * tensor (fun i => wt x (k_sm s (i + 1)) (k_so s (i + 1))) (List.range' j (s % 8 - j)) tail✝ else 0 else 0
        · ring_nf
      --> ⊢ (if n ≤ 1 then List.rec (if j + 1 = s % 8 + 1 then 1 else 0) (fun head tail tail_ih => if j + 1 ≤ s % 8 then wt x (k_sm s (j + 1)) (k_so s (j + 1)) head * tensor … (List.range' (j + 1) (s % 8 - (j + 1))) tail else 0) (code O) * x ^ k_sm s j else 0⁻¹) = if j ≤ s % 8 then wt x (k_sm s j) n 1 * tensor (fun i => wt x (k_sm s (i + 1)) (k_so s (i + 1))) (List.range' j (s % 8 - j)) (code O) else 0
      · cases code O <;> cases e : s % 8 - j <;> simp [wt, List.range'_succ, Nat.sub_add_eq, e] <;> clear ih <;> grind
  rw [key, lens, W, List.range_eq_range']
  --> ⊢ (List.casesOn (code O) (if 0 = s % 8 + 1 then 1 else 0) fun a l => if 0 ≤ s % 8 then wt x (k_sm s 0) 0 a * tensor (fun i => wt x (k_sm s (i + 1)) (k_so s (i + 1))) (List.range' 0 (s % 8 - 0)) l else 0) = tensor (fun i => wt x (k_sm s (i + 1)) (k_so s (i + 1))) (List.range' 0 (s % 8)) (if code O = [] then [0] else (code O).tail)
  cases code O
  --> ⊢ (List.casesOn [] (if 0 = s % 8 + 1 then 1 else 0) …) = tensor … (List.range' 0 (s % 8)) (if [] = [] then [0] else [].tail)
  · cases e : s % 8 <;> simp [List.range'_succ, wt, k_so, e]
  --> tail✝ : List ℕ
  --> ⊢ (List.casesOn (head✝ :: tail✝) (if 0 = s % 8 + 1 then 1 else 0) …) = tensor … (List.range' 0 (s % 8)) (if head✝ :: tail✝ = [] then [0] else (head✝ :: tail✝).tail)
  · simp [show wt x (k_sm s 0) 0 = 1 by ext; /-> ⊢ wt x (k_sm s 0) 0 x✝ = 1 x✝ -/ simp [wt, k_sm]]

/-! ### Ports: node `n / 2`, upside down if `n` is odd -/

def port (Z : ℕ → Fn) (n : ℕ) : Fn := fl n (Z (n / 2))

@[simp] theorem port_div (u f) : k_port u f / 2 = u := by unfold k_port; /-> ⊢ (2 * u + f % 2) / 2 = u -/ omega
@[simp] theorem port_mod (u f) : k_port u f % 2 = f % 2 := by unfold k_port; /-> ⊢ (2 * u + f % 2) % 2 = f % 2 -/ omega
@[simp] theorem port_port (Z u f) : port Z (k_port u f) = fl f (Z u) := by simp [port, fl]

variable [Word] {u : ℕ}

theorem sig_spec (h : u < k_nodes) (f) : k_sig (k_port u f) % 8 = k_dim u ∧ ∀ j < k_dim u,
    k_sm (k_sig (k_port u f)) (j + 1) = k_m (k_kind u (k_var u (f % 2) j)) ∧ k_so (k_sig (k_port u f)) (j + 1) = k_off (k_kind u (k_var u (f % 2) j)) := by
  simpa [k_pkind] using (Word.port (k_port u f) (by unfold k_port; omega)).imp_right And.left

theorem nrm_sig (h : u < k_nodes) (f) : (nrm x (k_sig (k_port u f)) 0 0 O)⁻¹ = tensor (mass x) (turn (f % 2) (kinds u)) (lens O) := by
  rw [nrm_inv, W, kinds, turn_map, turn_range, tensor_map, tensor_map, (sig_spec h f).1]
  --> ⊢ tensor (fun i => wt x (k_sm (k_sig (k_port u f)) (i + 1)) (k_so (k_sig (k_port u f)) (i + 1))) (List.range (k_dim u)) (lens O) = tensor (fun c => mass x (k_kind u (k_var u (f % 2) c))) (List.range (k_dim u)) (lens O)
  exact tensor_congr fun j hj n => by simp [(sig_spec h f).2 j (List.mem_range.1 hj), wt, mass]

theorem fl_nrm (h : u < k_nodes) (f g) : fl g (nrm x (k_sig (k_port u f)) 0 0) = nrm x (k_sig (k_port u (f + g))) 0 0 := by
  have this (f) : nrm x (k_sig (k_port u f)) 0 0 = fl f fun O => (tensor (mass x) (kinds u) (lens O))⁻¹ := by
    ext; /-> x✝ : List Bool  ⊢ nrm x (k_sig (k_port u f)) 0 0 x✝ = (fl f) (fun O => (tensor (mass x) (kinds u) (lens O))⁻¹) x✝ -/ rw [fl_eq, lens_turn, ← tensor_turn (f % 2), turn_turn, ← nrm_sig h, inv_inv]
  rw [this, this, fl_fl]

theorem fl_Op (h : u < k_nodes) (f g) : fl g (Op x (k_sig (k_port u f)) J F) = Op x (k_sig (k_port u (f + g))) (fl g J) (fl g F) := by
  ext; rw [Op_eq, ← fl_nrm h, ← fl_app]; /-> x✝ : List Bool  ⊢ (fl g) (((Op x (k_sig (k_port u f))) J) F) x✝ = (fl g) (nrm x (k_sig (k_port u f)) 0 0) x✝ * (fl g) ((app J) F) x✝ -/ rfl

theorem fl_mem (h : u < k_nodes) {f} (g) (m : F ∈ supp x (k_sig (k_port u f))) : fl g F ∈ supp x (k_sig (k_port u (f + g))) :=
  fun O z => m _ ((congrFun (fl_nrm h f g) O).trans z)

end

end Strip
end

section -- Circ.Cone
/-! A box is a sum over the heights `z` of named points, subject to difference constraints. `k_box` enumerates its words. -/

namespace Strip

open Chance Finset Numerics Circ
open scoped Classical
set_option maxHeartbeats 200000

noncomputable section

variable {x : ℝ} {a b e l m n p q r H : ℕ} {y z S T : ℕ → ℕ}

theorem bit_eq : k_bit m p = (m.testBit p).toNat := (Nat.toNat_testBit ..).symm
theorem bit_le (m p) : k_bit m p ≤ 1 := by unfold k_bit; /-> ⊢ m / k_pow p % 2 ≤ 1 -/ omega
grind_pattern bit_le => k_bit m p
theorem bit_high (h : m < 2 ^ 32) (p) (hp : 32 ≤ p) : k_bit m p = 0 := by
  rw [bit_eq, Nat.testBit_lt_two_pow (by grw [← hp] <;> omega)]; /-> ⊢ false.toNat = 0 -/ rfl
@[simp] theorem bit_zero : k_bit 0 = 0 := by ext; /-> x✝ : ℕ  ⊢ k_bit 0 x✝ = 0 x✝ -/ simp [k_bit]

theorem bit_ext (hm : m < 2 ^ 32) (hr : r < 2 ^ 32) (h : ∀ p < 32, k_bit m p = k_bit r p) : m = r :=
  Nat.eq_of_testBit_eq fun p => by
    --> ⊢ m.testBit p = r.testBit p
    have : k_bit m p = k_bit r p := by grind [bit_high]
    simp_all [Nat.testBit_eq_decide_div_mod_eq, k_bit, k_pow]

def Has (l p n : ℕ) : Prop := p < 32 ∧ p + 32 * n ∈ dec 128 l

@[simp] theorem has_zero : ¬ Has 0 p n := by simp [Has]

theorem has_pos (h : l ≠ 0) : Has l p n ↔ p = (l - 1) % 32 ∧ n = (l - 1) % 128 / 32 ∨ Has ((l - 1) / 128) p n := by
  rw [Has, dec_pos h, List.mem_cons, and_or_left]
  --> ⊢ p < 32 ∧ p + 32 * n = (l - 1) % 128 ∨ p < 32 ∧ p + 32 * n ∈ dec 128 ((l - 1) / 128) ↔ …
  exact or_congr_left (by omega)

@[simp] theorem has_ins : Has (k_ins a l) p n ↔ p = a % 32 ∧ n = a % 128 / 32 ∨ Has l p n := by
  fun_induction k_ins a l
  --> ⊢ Has (a % 128 + 1) p n ↔ p = a % 32 ∧ n = a % 128 / 32 ∨ Has 0 p n
  · simp [has_pos]
  --> h✝¹ : ¬x✝ = 0;  h✝ : (x✝ - 1) % 128 = a % 128
  --> ⊢ Has x✝ p n ↔ p = a % 32 ∧ n = a % 128 / 32 ∨ Has x✝ p n
  · next h _ => rw [has_pos h]; /-> h : ¬x✝ = 0  ⊢ p = (x✝ - 1) % 32 ∧ n = (x✝ - 1) % 128 / 32 ∨ Has ((x✝ - 1) / 128) p n ↔ p = a % 32 ∧ n = a % 128 / 32 ∨ p = (x✝ - 1) % 32 ∧ n = (x✝ - 1) % 128 / 32 ∨ Has ((x✝ - 1) / 128) p n -/ exact (or_iff_right_of_imp fun _ => .inl (by omega)).symm
  --> h✝¹ : ¬x✝ = 0;  h✝ : ¬(x✝ - 1) % 128 = a % 128
  --> ih1✝ : Has (k_ins a ((x✝ - 1) / 128)) p n ↔ p = a % 32 ∧ n = a % 128 / 32 ∨ Has ((x✝ - 1) / 128) p n
  --> ⊢ Has (128 * k_ins a ((x✝ - 1) / 128) + (x✝ - 1) % 128 + 1) p n ↔ p = a % 32 ∧ n = a % 128 / 32 ∨ Has x✝ p n
  · next h _ ih => simp [has_pos, has_pos h, Nat.mul_add_div, ih, or_left_comm, Nat.add_mod, Nat.mul_mod]

@[simp] theorem has_union : Has (k_union l r) p n ↔ Has l p n ∨ Has r p n := by
  fun_induction k_union l r
  --> ⊢ Has r✝ p n ↔ Has 0 p n ∨ Has r✝ p n
  · simp
  --> h✝ : ¬l✝ = 0
  --> ih1✝ : Has (k_union ((l✝ - 1) / 128) (k_ins (l✝ - 1) r✝)) p n ↔ Has ((l✝ - 1) / 128) p n ∨ Has (k_ins (l✝ - 1) r✝) p n
  --> ⊢ Has (k_union ((l✝ - 1) / 128) (k_ins (l✝ - 1) r✝)) p n ↔ Has l✝ p n ∨ Has r✝ p n
  · next h ih => rw [ih, has_ins, has_pos h]; /-> h : ¬l✝ = 0;  ih : Has (k_union ((l✝ - 1) / 128) (k_ins (l✝ - 1) r✝)) p n ↔ Has ((l✝ - 1) / 128) p n ∨ Has (k_ins (l✝ - 1) r✝) p n  ⊢ Has ((l✝ - 1) / 128) p n ∨ p = (l✝ - 1) % 32 ∧ n = (l✝ - 1) % 128 / 32 ∨ Has r✝ p n ↔ (p = (l✝ - 1) % 32 ∧ n = (l✝ - 1) % 128 / 32 ∨ Has ((l✝ - 1) / 128) p n) ∨ Has r✝ p n -/ tauto

theorem has_only : Has (k_only l q m r) p n ↔ k_bit m q ≠ 0 ∧ k_bit m p ≠ 0 ∧ ∃ k, Has l p k ∧ n = min r k := by
  induction l using Nat.strong_induction_on with | _ l ih
  --> ih : ∀ m_1 < l, Has (k_only m_1 q m r) p n ↔ k_bit m q ≠ 0 ∧ k_bit m p ≠ 0 ∧ ∃ k, Has m_1 p k ∧ n = min r k
  rw [k_only]
  --> ⊢ Has (if l = 0 ∨ k_bit m q = 0 then 0 else if k_bit m ((l - 1) % 32) = 0 then k_only ((l - 1) / 128) q m r else k_ins ((l - 1) % 32 + 32 * min r ((l - 1) % 128 / 32)) (k_only ((l - 1) / 128) q m r)) p n ↔ …
  by_cases h : l = 0
  --> h : l = 0
  · simp [h]
  --> h : ¬l = 0
  replace ih := ih ((l - 1) / 128) (by omega)
  --> ih : Has (k_only ((l - 1) / 128) q m r) p n ↔ k_bit m q ≠ 0 ∧ k_bit m p ≠ 0 ∧ ∃ k, Has ((l - 1) / 128) p k ∧ n = min r k
  have e : let a := (l - 1) % 32 + 32 * min r ((l - 1) % 128 / 32); a % 32 = (l - 1) % 32 ∧ a % 128 / 32 = min r ((l - 1) % 128 / 32) := by omega
  by_cases g : p = (l - 1) % 32 <;> simp only [h, false_or, ih, apply_ite (Has · p n), has_ins, has_pos h, e] <;> split_ifs <;> simp [*, or_and_right, exists_or]

def Sat (S z : ℕ → ℕ) : Prop := ∀ q < 32, ∀ p n, Has (S q) p n → z p + n ≤ z q

theorem sat_union : Sat (fun q => k_union (S q) (T q)) z ↔ Sat S z ∧ Sat T z := by simp [Sat, or_imp, forall_and]

theorem sat_of_misses {t u i} (h : k_misses t e u i 32 = 0) (s : Sat (k_set t e) z) : Sat (k_set u i) z := by
  have reach (f l p n v) (h : k_reach f t e l p n = 1) (hl : ∀ p n, Has l p n → z p + n ≤ v) : z p + n ≤ v := by
    induction f generalizing l n v <;> rw [k_reach] at h
    --> h : (if l = 0 ∨ 0 = 0 then 0 else if (l - 1) % 128 % 32 = p ∧ n ≤ (l - 1) % 128 / 32 ∨ k_reach (0 - 1) t e ((l - 1) / 128) p n = 1 then 1 else k_reach (0 - 1) t e (k_set t e ((l - 1) % 128 % 32)) p (n - (l - 1) % 128 / 32)) = 1
    · simp at h
    --> a✝ : ∀ (l n v : ℕ), k_reach n✝ t e l p n = 1 → (∀ (p n : ℕ), Has l p n → z p + n ≤ v) → z p + n ≤ v
    --> h : (if l = 0 ∨ n✝ + 1 = 0 then 0 else if (l - 1) % 128 % 32 = p ∧ n ≤ (l - 1) % 128 / 32 ∨ k_reach (n✝ + 1 - 1) t e ((l - 1) / 128) p n = 1 then 1 else k_reach (n✝ + 1 - 1) t e (k_set t e ((l - 1) % 128 % 32)) p (n - (l - 1) % 128 / 32)) = 1
    next f ih =>
    --> ih : ∀ (l n v : ℕ), k_reach f t e l p n = 1 → (∀ (p n : ℕ), Has l p n → z p + n ≤ v) → z p + n ≤ v
    --> h : (if l = 0 ∨ f + 1 = 0 then 0 else if … ∨ k_reach (f + 1 - 1) t e ((l - 1) / 128) p n = 1 then 1 else k_reach (f + 1 - 1) t e (k_set t e ((l - 1) % 128 % 32)) p (n - (l - 1) % 128 / 32)) = 1
    dsimp at h
    --> h : (if l = 0 ∨ f + 1 = 0 then 0 else if … ∨ k_reach f t e ((l - 1) / 128) p n = 1 then 1 else k_reach f t e (k_set t e ((l - 1) % 128 % 32)) p (n - (l - 1) % 128 / 32)) = 1
    simp [has_pos (show l ≠ 0 by rintro rfl; cases h), or_imp, forall_and] at hl
    --> hl : z ((l - 1) % 32) + (l - 1) % 128 / 32 ≤ v ∧ ∀ (x x_1 : ℕ), Has ((l - 1) / 128) x x_1 → z x + x_1 ≤ v
    rw [if_neg (by rintro (rfl | ⟨⟨⟩⟩); cases h)] at h
    --> h : (if … then 1 else …) = 1
    split_ifs at h with h1
    --> h1 : (l - 1) % 128 % 32 = p ∧ n ≤ (l - 1) % 128 / 32 ∨ k_reach f t e ((l - 1) / 128) p n = 1
    --> h : 1 = 1
    · exact h1.elim (by grind) (ih _ _ _ · hl.2)
    --> h1 : ¬((l - 1) % 128 % 32 = p ∧ n ≤ (l - 1) % 128 / 32 ∨ k_reach f t e ((l - 1) / 128) p n = 1)
    --> h : k_reach f t e (k_set t e ((l - 1) % 128 % 32)) p (n - (l - 1) % 128 / 32) = 1
    · have := ih _ _ _ h (s _ (by omega)); /-> this : z p + (n - (l - 1) % 128 / 32) ≤ z ((l - 1) % 128 % 32) -/ grind
  have miss (l q) (hq : q < 32) (h : k_miss t e q l = 0) (p n) (hl : Has l p n) : z p + n ≤ z q := by
    fun_induction k_miss t e q l
    --> h : 0 = 0;  hl : Has 0 p n
    · simp at hl
    --> h✝¹ : ¬x✝ = 0;  h✝ : k_reach 16 t e (k_set t e q) ((x✝ - 1) % 32) ((x✝ - 1) % 128 / 32) = 1
    --> ih1✝ : k_miss t e q ((x✝ - 1) / 128) = 0 → Has ((x✝ - 1) / 128) p n → z p + n ≤ z q
    --> h : k_miss t e q ((x✝ - 1) / 128) = 0;  hl : Has x✝ p n
    · next h0 h1 ih => obtain ⟨rfl, rfl⟩ | hl := (has_pos h0).1 hl; /-> h0 : ¬x✝ = 0;  h1 : k_reach 16 t e (k_set t e q) ((x✝ - 1) % 32) ((x✝ - 1) % 128 / 32) = 1;  ih : k_miss t e q ((x✝ - 1) / 128) = 0 → Has ((x✝ - 1) / 128) ((x✝ - 1) % 32) ((x✝ - 1) % 128 / 32) → z ((x✝ - 1) % 32) + (x✝ - 1) % 128 / 32 ≤ z q;  hl : Has x✝ ((x✝ - 1) % 32) ((x✝ - 1) % 128 / 32)  ⊢ z ((x✝ - 1) % 32) + (x✝ - 1) % 128 / 32 ≤ z q -/ exacts [reach _ _ _ _ _ h1 (s q hq), ih h hl]
    --> h✝¹ : ¬x✝ = 0;  h✝ : ¬k_reach 16 t e (k_set t e q) ((x✝ - 1) % 32) ((x✝ - 1) % 128 / 32) = 1
    --> h : 1 = 0;  hl : Has x✝ p n
    · cases h
  have all (n) : k_misses t e u i n = ∑ q ∈ range n, k_miss t e q (k_set u i q) := by
    induction n <;> rw [k_misses] <;> simp [sum_range_succ_comm, *]
  exact fun q hq => miss _ q hq (sum_eq_zero_iff.1 (all 32 ▸ h) q (mem_range.2 hq))

theorem finite_box (H : ℕ) (P : ℕ → Prop) (y : ℕ → ℕ) : {z : ℕ → ℕ | ∀ p, (p < 32 ∧ P p → 0 < z p ∧ z p ≤ H) ∧ (¬ (p < 32 ∧ P p) → z p = y p)}.Finite :=
  .of_finite_image (f := fun z (p : Fin 32) => (⟨min (z p) H, by omega⟩ : Fin (H + 1))) (Set.toFinite _) fun a ha b hb e => funext fun p => by
    --> ⊢ a p = b p
    have := ha p; have := hb p; have := fun h => congrArg Fin.val (congrFun e ⟨p, h⟩); /-> this✝¹ : (p < 32 ∧ P p → 0 < a p ∧ a p ≤ H) ∧ (¬(p < 32 ∧ P p) → a p = y p);  this✝ : (p < 32 ∧ P p → 0 < b p ∧ b p ≤ H) ∧ (¬(p < 32 ∧ P p) → b p = y p);  this : ∀ (h : p < 32), ↑((fun z p => ⟨min (z ↑p) H, ⋯⟩) a ⟨p, h⟩) = ↑((fun z p => ⟨min (z ↑p) H, ⋯⟩) b ⟨p, h⟩) -/ grind

/-- Move the slots in `P` anywhere in the strip. -/
def box (H P y) := (finite_box H P y).toFinset

theorem mem_box {P} : z ∈ box H P y ↔ ∀ p, (p < 32 ∧ P p → 0 < z p ∧ z p ≤ H) ∧ (¬ (p < 32 ∧ P p) → z p = y p) := Set.Finite.mem_toFinset _

theorem sum_box_box {P Q : ℕ → Prop} (h : ∀ p < 32, Q p → P p) (f : (ℕ → ℕ) → ℝ) :
    ∑ z ∈ box H P y, f z = ∑ z ∈ box H (fun p => P p ∧ ¬ Q p) y, ∑ z ∈ box H Q z, f z := by
  rw [← sum_fiberwise_of_maps_to (g := fun z p => if Q p then y p else z p)]
  --> ⊢ ∑ j ∈ ?m.33, ∑ i ∈ box H P y with (fun p => if Q p then y p else i p) = j, f i = …
  · congr! 2 with v hv; ext; simp only [mem_filter, mem_box, funext_iff, ← forall_and] at *; /-> v : ℕ → ℕ;  hv : ∀ (p : ℕ), (p < 32 ∧ P p ∧ ¬Q p → 0 < v p ∧ v p ≤ H) ∧ (¬(p < 32 ∧ P p ∧ ¬Q p) → v p = y p)  ⊢ (∀ (x : ℕ), ((x < 32 ∧ P x → 0 < a✝ x ∧ a✝ x ≤ H) ∧ (¬(x < 32 ∧ P x) → a✝ x = y x)) ∧ (if Q x then y x else a✝ x) = v x) ↔ ∀ (p : ℕ), (p < 32 ∧ Q p → 0 < a✝ p ∧ a✝ p ≤ H) ∧ (¬(p < 32 ∧ Q p) → a✝ p = v p) -/ grind
  --> ⊢ ∀ i ∈ box H P y, (fun p => if Q p then y p else i p) ∈ box H (fun p => P p ∧ ¬Q p) y
  · simp only [mem_box]; /-> ⊢ ∀ (i : ℕ → ℕ), (∀ (p : ℕ), (p < 32 ∧ P p → 0 < i p ∧ i p ≤ H) ∧ (¬(p < 32 ∧ P p) → i p = y p)) → ∀ (p : ℕ), (p < 32 ∧ P p ∧ ¬Q p → (0 < if Q p then y p else i p) ∧ (if Q p then y p else i p) ≤ H) ∧ (¬(p < 32 ∧ P p ∧ ¬Q p) → (if Q p then y p else i p) = y p) -/ grind

opaque masks' : {s // s = range (2 ^ 32)} := ⟨_, rfl⟩

def masks := masks'.1

theorem masks_def : masks = range (2 ^ 32) := masks'.2

theorem mem_masks : m ∈ masks ↔ m < 2 ^ 32 := by rw [masks_def, mem_range]

theorem sum_box_succ (hm : m < 2 ^ 32) (f : (ℕ → ℕ) → ℝ) : ∑ z ∈ box (H + 1) (k_bit m · ≠ 0) 0, f z =
    ∑ r ∈ masks with ∀ p < 32, k_bit r p ≤ k_bit m p, ∑ z ∈ box H (k_bit r · ≠ 0) 0, f (z + k_bit m) := by
  rw [sum_sigma']
  --> ⊢ … = ∑ x ∈ {r ∈ masks | ∀ p < 32, k_bit r p ≤ k_bit m p}.sigma fun r => box H (fun x => k_bit r x ≠ 0) 0, f (x.snd + k_bit m)
  have := bit_high hm
  --> this : ∀ (p : ℕ), 32 ≤ p → k_bit m p = 0
  refine (sum_bij (fun z _ => z.2 + k_bit m) ?_ ?_ ?_ fun _ _ => rfl).symm <;>
    simp only [mem_sigma, mem_filter, mem_masks, mem_box, Pi.add_apply, Pi.zero_apply, Sigma.forall, add_left_inj]
  --> ⊢ ∀ (a : ℕ) (b : ℕ → ℕ), ((a < 2 ^ 32 ∧ ∀ p < 32, k_bit a p ≤ k_bit m p) ∧ ∀ (p : ℕ), (p < 32 ∧ k_bit a p ≠ 0 → 0 < b p ∧ b p ≤ H) ∧ (¬(p < 32 ∧ k_bit a p ≠ 0) → b p = 0)) → ∀ (p : ℕ), (p < 32 ∧ k_bit m p ≠ 0 → 0 < b p + k_bit m p ∧ b p + k_bit m p ≤ H + 1) ∧ (¬(p < 32 ∧ k_bit m p ≠ 0) → b p + k_bit m p = 0)
  · grind
  --> ⊢ ∀ (a : ℕ) (b : ℕ → ℕ), ((a < 2 ^ 32 ∧ ∀ p < 32, k_bit a p ≤ k_bit m p) ∧ ∀ (p : ℕ), (p < 32 ∧ k_bit a p ≠ 0 → 0 < b p ∧ b p ≤ H) ∧ (¬(p < 32 ∧ k_bit a p ≠ 0) → b p = 0)) → ∀ (a_1 : ℕ) (b_1 : ℕ → ℕ), ((a_1 < 2 ^ 32 ∧ ∀ p < 32, k_bit a_1 p ≤ k_bit m p) ∧ ∀ (p : ℕ), (p < 32 ∧ k_bit a_1 p ≠ 0 → 0 < b_1 p ∧ b_1 p ≤ H) ∧ (¬(p < 32 ∧ k_bit a_1 p ≠ 0) → b_1 p = 0)) → b = b_1 → ⟨a, b⟩ = ⟨a_1, b_1⟩
  · rintro r z h s _ g rfl
    --> r : ℕ;  z : ℕ → ℕ
    --> h : (r < 2 ^ 32 ∧ ∀ p < 32, k_bit r p ≤ k_bit m p) ∧ ∀ (p : ℕ), (p < 32 ∧ k_bit r p ≠ 0 → 0 < z p ∧ z p ≤ H) ∧ (¬(p < 32 ∧ k_bit r p ≠ 0) → z p = 0)
    --> s : ℕ
    --> g : (s < 2 ^ 32 ∧ ∀ p < 32, k_bit s p ≤ k_bit m p) ∧ ∀ (p : ℕ), (p < 32 ∧ k_bit s p ≠ 0 → 0 < z p ∧ z p ≤ H) ∧ (¬(p < 32 ∧ k_bit s p ≠ 0) → z p = 0)
    --> ⊢ ⟨r, z⟩ = ⟨s, z⟩
    rw [bit_ext h.1.1 g.1.1 (by grind)]
  --> ⊢ ∀ (b : ℕ → ℕ), (∀ (p : ℕ), (p < 32 ∧ k_bit m p ≠ 0 → 0 < b p ∧ b p ≤ H + 1) ∧ (¬(p < 32 ∧ k_bit m p ≠ 0) → b p = 0)) → ∃ a, ∃ (_ : (a.fst < 2 ^ 32 ∧ ∀ p < 32, k_bit a.fst p ≤ k_bit m p) ∧ ∀ (p : ℕ), (p < 32 ∧ k_bit a.fst p ≠ 0 → 0 < a.snd p ∧ a.snd p ≤ H) ∧ (¬(p < 32 ∧ k_bit a.fst p ≠ 0) → a.snd p = 0)), a.snd + k_bit m = b
  · intro z h
    --> z : ℕ → ℕ
    --> h : ∀ (p : ℕ), (p < 32 ∧ k_bit m p ≠ 0 → 0 < z p ∧ z p ≤ H + 1) ∧ (¬(p < 32 ∧ k_bit m p ≠ 0) → z p = 0)
    --> ⊢ ∃ a, ∃ (_ : …), a.snd + k_bit m = z
    obtain ⟨r, hr, e⟩ : ∃ r < 2 ^ 32, ∀ p < 32, k_bit r p = 0 ↔ z p ≤ 1 :=
      ⟨_, Nat.ofBits_lt_two_pow (1 < z ·), by simp +contextual [bit_eq]⟩
    exact ⟨⟨r, (z · - 1)⟩, by grind, by ext; dsimp; /-> ⊢ z x✝ - 1 + k_bit m x✝ = z x✝ -/ grind⟩

/-! ### Marks -/

def posn (a : ℕ) (z : ℕ → ℕ) : List ℕ := (List.range (k_ssig a % 8 + 1)).map fun j => z (k_mark a j)

def line (l : List ℕ) (H : ℕ) : List Bool := (List.range' 1 H).map (· ∈ l)

def Rising (l : List ℕ) (H : ℕ) : Prop := (List.range' 1 H).filter (· ∈ l) = l

def Spaced (a : ℕ) (z : ℕ → ℕ) : Prop := ∀ j < k_ssig a % 8, z (k_mark a j) + k_so (k_ssig a) (j + 1) ≤ z (k_mark a (j + 1))

@[simp] theorem length_line (l) : (line l H).length = H := by simp [line]

theorem mark_lt (a j) : k_mark a j < 32 := Nat.mod_lt _ (by omega)
grind_pattern mark_lt => k_mark a j

theorem so_pos (h : n < m % 8) : 0 < k_so m (n + 1) ∧ k_so m (n + 1) ≤ 3 := by rw [k_so, if_pos] <;> omega

theorem rising (h : ∀ j < k_ssig a % 8, z (k_mark a j) < z (k_mark a (j + 1)))
    (g : ∀ j < k_ssig a % 8 + 1, 0 < z (k_mark a j) ∧ z (k_mark a j) ≤ H) : Rising (posn a z) H := by
  refine ((List.pairwise_lt_range' 1).filter _).eq_of_mem_iff ?_ (by simp [posn]; /-> ⊢ ∀ a_1 ≤ k_ssig a % 8, 1 ≤ z (k_mark a a_1) ∧ z (k_mark a a_1) < 1 + H -/ grind)
  --> ⊢ List.Pairwise (fun x1 x2 => x1 < x2) (posn a z)
  rwa [← List.isChain_iff_pairwise, posn, List.isChain_map, List.isChain_range_succ]

def mpow (b o : ℕ) (z : ℕ → ℕ) : ℕ := ∑ j ∈ range (k_ssig b % 8), k_sm (k_ssig b) (j + 1) * z (k_mark b (j + o))

theorem scanl_code (P : ℕ → Bool) (t n) : (code ((List.range' (t + 1) n).map P)).scanl (· + ·) t = t :: (List.range' (t + 1) n).filter P := by
  induction n generalizing t with
  --> ⊢ List.scanl (fun x1 x2 => x1 + x2) t (code (List.map P (List.range' (t + 1) 0))) = t :: List.filter P (List.range' (t + 1) 0)
  | zero => rfl
  | succ n ih =>
    --> ih : ∀ (t : ℕ), List.scanl (fun x1 x2 => x1 + x2) t (code (List.map P (List.range' (t + 1) n))) = t :: List.filter P (List.range' (t + 1) n)
    --> ⊢ List.scanl (fun x1 x2 => x1 + x2) t (code (List.map P (List.range' (t + 1) (n + 1)))) = t :: List.filter P (List.range' (t + 1) (n + 1))
    specialize ih (t + 1)
    --> ih : List.scanl (fun x1 x2 => x1 + x2) (t + 1) (code (List.map P (List.range' (t + 1 + 1) n))) = (t + 1) :: List.filter P (List.range' (t + 1 + 1) n)
    cases e : P (t + 1) <;> simp [List.range'_succ, code, e, ih]
    --> e : P (t + 1) = false
    --> ⊢ List.scanl (fun x1 x2 => x1 + x2) t (List.modifyHead (fun x => x + 1) (code (List.map P (List.range' (t + 1 + 1) n)))) = t :: List.filter P (List.range' (t + 1 + 1) n)
    generalize code _ = l at *
    --> l : List ℕ
    --> ih : List.scanl (fun x1 x2 => x1 + x2) (t + 1) l = (t + 1) :: List.filter P (List.range' (t + 1 + 1) n)
    --> ⊢ List.scanl (fun x1 x2 => x1 + x2) t (List.modifyHead (fun x => x + 1) l) = …
    cases l <;> simp_all [add_assoc, add_comm 1]

theorem nrm_line (hx : x ≠ 0) (h : Rising (posn a z) H) :
    nrm x (k_ssig a) 0 0 (line (posn a z) H) = if Spaced a z then x ^ mpow a 0 z / x ^ mpow a 1 z else 0 := by
  have key (f : ℕ → ℕ) (n j t) (l : List ℕ) (e : l.scanl (· + ·) t = (List.range' j (n + 1)).map f) :
      t = f j ∧ l = (List.range' j n).map fun j => f (j + 1) - f j := by
    induction n generalizing j t l with
    --> e : List.scanl (fun x1 x2 => x1 + x2) t l = List.map f (List.range' j (0 + 1))
    --> ⊢ t = f j ∧ l = List.map (fun j => f (j + 1) - f j) (List.range' j 0)
    | zero => cases l <;> simp_all
    --> ih : ∀ (j t : ℕ) (l : List ℕ), List.scanl (fun x1 x2 => x1 + x2) t l = List.map f (List.range' j (n + 1)) → t = f j ∧ l = List.map (fun j => f (j + 1) - f j) (List.range' j n)
    --> e : List.scanl (fun x1 x2 => x1 + x2) t l = List.map f (List.range' j (n + 1 + 1))
    --> ⊢ t = f j ∧ l = List.map (fun j => f (j + 1) - f j) (List.range' j (n + 1))
    | succ n ih => rw [List.range'_succ] at e ⊢; cases l <;> simp at e; obtain ⟨a, rfl⟩ := ih _ _ _ e.2; /-> h : Rising (posn a✝ z) H;  a : t + head✝ = f (j + 1);  e : t = f j ∧ List.scanl (fun x1 x2 => x1 + x2) (t + head✝) (List.map (fun j => f (j + 1) - f j) (List.range' (j + 1) n)) = List.map f (List.range' (j + 1) (n + 1))  ⊢ t = f j ∧ head✝ :: List.map (fun j => f (j + 1) - f j) (List.range' (j + 1) n) = List.map (fun j => f (j + 1) - f j) (j :: List.range' (j + 1) n) -/ simp [← a, e.1]
  have e := scanl_code (· ∈ posn a z) 0 H
  --> e : List.scanl (fun x1 x2 => x1 + x2) 0 (code (List.map (fun x => decide (x ∈ posn a z)) (List.range' (0 + 1) H))) = 0 :: List.filter (fun x => decide (x ∈ posn a z)) (List.range' (0 + 1) H)
  rw [h, ← line] at e
  --> e : List.scanl (fun x1 x2 => x1 + x2) 0 (code (line (posn a z) H)) = 0 :: posn a z
  rw [← inv_inv (nrm ..), nrm_inv, W, lens]
  --> ⊢ (tensor (fun i => wt x (k_sm (k_ssig a) (i + 1)) (k_so (k_ssig a) (i + 1))) (List.range (k_ssig a % 8)) (if code (line (posn a z) H) = [] then [0] else (code (line (posn a z) H)).tail))⁻¹ = …
  generalize code _ = l at e
  --> l : List ℕ;  e : List.scanl (fun x1 x2 => x1 + x2) 0 l = 0 :: posn a z
  --> ⊢ (tensor … (List.range (k_ssig a % 8)) (if l = [] then [0] else l.tail))⁻¹ = …
  cases l <;> simp [posn, List.range_eq_range'] at e
  --> e : List.scanl (fun x1 x2 => x1 + x2) head✝ tail✝ = List.map (fun j => z (k_mark a j)) (List.range' 0 (k_ssig a % 8 + 1))
  --> ⊢ (tensor … (List.range (k_ssig a % 8)) (if head✝ :: tail✝ = [] then [0] else (head✝ :: tail✝).tail))⁻¹ = …
  simp only [(key _ _ _ _ _ e).2, ← List.range_eq_range', reduceCtorEq, if_false, List.tail, tensor_range, wt, prod_ite_zero, mem_range]
  --> ⊢ (if ∀ i < k_ssig a % 8, k_so (k_ssig a) (i + 1) ≤ z (k_mark a (i + 1)) - z (k_mark a i) then ∏ i ∈ range (k_ssig a % 8), x ^ (k_sm (k_ssig a) (i + 1) * (z (k_mark a (i + 1)) - z (k_mark a i))) else 0)⁻¹ = …
  rw [if_congr (Q := Spaced a z) (forall₂_congr fun j hj => by have := so_pos hj; omega) rfl rfl]
  --> ⊢ (if Spaced a z then … else 0)⁻¹ = …
  split_ifs with h
  --> h : Spaced a z  ⊢ (∏ i ∈ range (k_ssig a % 8), …)⁻¹ = x ^ mpow a 0 z / x ^ mpow a 1 z
  · simp only [mpow, ← prod_pow_eq_pow_sum, ← prod_div_distrib, ← prod_inv_distrib]
    --> ⊢ ∏ x_1 ∈ range (k_ssig a % 8), (x ^ (k_sm (k_ssig a) (x_1 + 1) * (z (k_mark a (x_1 + 1)) - z (k_mark a x_1))))⁻¹ = ∏ x_1 ∈ range (k_ssig a % 8), x ^ (k_sm (k_ssig a) (x_1 + 1) * z (k_mark a (x_1 + 0))) / x ^ (k_sm (k_ssig a) (x_1 + 1) * z (k_mark a (x_1 + 1)))
    refine prod_congr rfl fun j hj => ?_
    --> j : ℕ;  hj : j ∈ range (k_ssig a % 8)
    --> ⊢ (x ^ (k_sm (k_ssig a) (j + 1) * (z (k_mark a (j + 1)) - z (k_mark a j))))⁻¹ = x ^ (k_sm (k_ssig a) (j + 1) * z (k_mark a (j + 0))) / x ^ (k_sm (k_ssig a) (j + 1) * z (k_mark a (j + 1)))
    have := h j (mem_range.1 hj)
    --> this : z (k_mark a j) + k_so (k_ssig a) (j + 1) ≤ z (k_mark a (j + 1))
    rw [pow_mul, pow_sub₀ _ (pow_ne_zero _ hx) (by omega)]; /-> ⊢ ((x ^ k_sm (k_ssig a) (j + 1)) ^ z (k_mark a (j + 1)) * ((x ^ k_sm (k_ssig a) (j + 1)) ^ z (k_mark a j))⁻¹)⁻¹ = … -/ simp [pow_mul, field]
  --> h : ¬Spaced a z  ⊢ 0⁻¹ = 0
  · simp

/-! ### The kernel of a box -/

def pot (x : ℝ) (a : ℕ) (z : ℕ → ℕ) : ℝ := x ^ ∑ p ∈ range 32, k_raw 2 a p * z p

def gain (x : ℝ) (e : ℕ) (z : ℕ → ℕ) : ℝ := pot x (k_head e) z / pot x (k_tail e) z * (x ^ mpow (k_head e) 1 z / x ^ mpow (k_head e) 0 z)

def cone (x : ℝ) (e m : ℕ) : Ker := fun R => ∑ z ∈ box R.length (k_bit m · ≠ 0) 0,
  if Sat (fun q => k_bit m q * k_pre e q) z ∧ R = (line (posn (k_tail e) z) R.length).zip (line (posn (k_head e) z) R.length) then gain x e z else 0

theorem gain_bit : gain x e (k_bit m) = x ^ k_power (k_head e) (k_head e) 1 m / x ^ k_power (k_tail e) (k_head e) 0 m := by
  have h (a p) : (if k_bit m p = 0 then 0 else a) = a * k_bit m p := by cases Nat.le_one_iff_eq_zero_or_eq_one.1 (bit_le m p) <;> simp [*]
  simp only [k_power, h, pow_add, gain, pot, mpow, div_mul_div_comm]

theorem has_bit : Has (k_bit m q * l) p n ↔ k_bit m q ≠ 0 ∧ Has l p n := by
  cases Nat.le_one_iff_eq_zero_or_eq_one.1 (bit_le m q) <;> simp [*]

theorem blocked_iff : k_blocked l m r = 0 ↔ ∀ p n, Has l p n → k_bit (if n = 0 then r else m) p = 0 := by
  fun_induction k_blocked l m r
  --> ⊢ 0 = 0 ↔ ∀ (p n : ℕ), Has 0 p n → k_bit (if n = 0 then r else m) p = 0
  · simp
  --> h✝ : ¬x✝ = 0
  --> ih1✝ : k_blocked ((x✝ - 1) / 128) m r = 0 ↔ ∀ (p n : ℕ), Has ((x✝ - 1) / 128) p n → k_bit (if n = 0 then r else m) p = 0
  --> ⊢ k_bit (if (x✝ - 1) % 128 < 32 then r else m) ((x✝ - 1) % 32) + k_blocked ((x✝ - 1) / 128) m r = 0 ↔ ∀ (p n : ℕ), Has x✝ p n → …
  · next h ih => simp [has_pos h, ih, or_imp, forall_and]

theorem bad_iff : k_bad e m r = 0 ↔ ∀ q < 32, k_bit r q ≠ k_bit m q → k_bit r q = 0 ∧ k_blocked (k_pre e q) m r = 0 := by simp [k_bad]

theorem now_eq : k_now a m r n = if ∃ j < n, k_bit r (k_mark a j) < k_bit m (k_mark a j) then 1 else 0 := by
  induction n <;> rw [k_now] <;> simp only [Nat.exists_lt_succ_right] <;> simp [*]; /-> a✝ : k_now a m r n✝ = if ∃ j < n✝, k_bit r (k_mark a j) < k_bit m (k_mark a j) then 1 else 0  ⊢ (if k_bit r (k_mark a n✝) < k_bit m (k_mark a n✝) then 1 else if ∃ j < n✝, … then 1 else 0) = if (∃ m_1 < n✝, k_bit r (k_mark a m_1) < k_bit m (k_mark a m_1)) ∨ k_bit r (k_mark a n✝) < k_bit m (k_mark a n✝) then 1 else 0 -/ grind

theorem ty_type : ty (k_type e m r) = (decide (∃ j < k_ssig (k_tail e) % 8 + 1, k_bit r (k_mark (k_tail e) j) < k_bit m (k_mark (k_tail e) j)),
    decide (∃ j < k_ssig (k_head e) % 8 + 1, k_bit r (k_mark (k_head e) j) < k_bit m (k_mark (k_head e) j))) := by
  simp only [k_type, now_eq]; /-> ⊢ ty ((if ∃ j < k_ssig (k_tail e) % 8 + 1, … then 1 else 0) + 2 * if ∃ j < k_ssig (k_head e) % 8 + 1, … then 1 else 0) = (decide (∃ j < k_ssig (k_tail e) % 8 + 1, k_bit r (k_mark (k_tail e) j) < k_bit m (k_mark (k_tail e) j)), decide (∃ j < k_ssig (k_head e) % 8 + 1, k_bit r (k_mark (k_head e) j) < k_bit m (k_mark (k_head e) j))) -/ split_ifs <;> simp only [*] <;> rfl

theorem cone_cons (hm : m < 2 ^ 32) (t R) : cone x e m (t :: R) =
    gain x e (k_bit m) * ∑ r ∈ masks with k_bad e m r = 0, first (ty (k_type e m r)) (cone x e r) (t :: R) := by
  rw [cone, List.length_cons, sum_box_succ hm, mul_sum, sum_filter, sum_filter]
  refine sum_congr rfl fun r hr => ?_
  --> r : ℕ;  hr : r ∈ masks
  --> ⊢ (if ∀ p < 32, k_bit r p ≤ k_bit m p then ∑ z ∈ box R.length (fun x => k_bit r x ≠ 0) 0, if Sat (fun q => k_bit m q * k_pre e q) (z + k_bit m) ∧ t :: R = (line (posn (k_tail e) (z + k_bit m)) (R.length + 1)).zip (line (posn (k_head e) (z + k_bit m)) (R.length + 1)) then gain x e (z + k_bit m) else 0 else 0) = if k_bad e m r = 0 then gain x e (k_bit m) * … else 0
  by_cases h : ∀ p < 32, k_bit r p ≤ k_bit m p; swap
  --> h : ¬∀ p < 32, k_bit r p ≤ k_bit m p
  · rw [if_neg h, if_neg]; rw [bad_iff]; /-> ⊢ ¬∀ q < 32, k_bit r q ≠ k_bit m q → k_bit r q = 0 ∧ k_blocked (k_pre e q) m r = 0 -/ grind
  --> h : ∀ p < 32, k_bit r p ≤ k_bit m p
  simp only [if_pos h, first_cons, cone, ite_sum_zero, mul_sum]
  --> ⊢ (∑ z ∈ …, …) = ∑ x_1 ∈ box R.length (fun x => k_bit r x ≠ 0) 0, if k_bad e m r = 0 then gain x e (k_bit m) * if t = ty (k_type e m r) then if Sat (fun q => k_bit r q * k_pre e q) x_1 ∧ R = (line (posn (k_tail e) x_1) R.length).zip (line (posn (k_head e) x_1) R.length) then gain x e x_1 else 0 else 0 else 0
  refine sum_congr rfl fun z hz => ?_
  --> z : ℕ → ℕ;  hz : z ∈ box R.length (fun x => k_bit r x ≠ 0) 0
  --> ⊢ (if … then gain x e (z + k_bit m) else 0) = if k_bad e m r = 0 then gain x e (k_bit m) * if t = ty (k_type e m r) then if Sat (fun q => k_bit r q * k_pre e q) z ∧ R = (line (posn (k_tail e) z) R.length).zip (line (posn (k_head e) z) R.length) then gain x e z else 0 else 0 else 0
  simp only [mem_box, Pi.zero_apply] at hz
  --> hz : ∀ (p : ℕ), (p < 32 ∧ k_bit r p ≠ 0 → 0 < z p ∧ z p ≤ R.length) ∧ (¬(p < 32 ∧ k_bit r p ≠ 0) → z p = 0)
  have l (a) : line (posn a (z + k_bit m)) (R.length + 1) =
      decide (∃ j < k_ssig a % 8 + 1, k_bit r (k_mark a j) < k_bit m (k_mark a j)) :: line (posn a z) R.length := by
    rw [line, List.range'_succ]
    --> ⊢ List.map (fun x => decide (x ∈ posn a (z + k_bit m))) (1 :: List.range' (1 + 1) R.length) = …
    simp [line, posn, List.range'_eq_map_range]
    --> ⊢ ((∃ a_1 ≤ k_ssig a % 8, z (k_mark a a_1) + k_bit m (k_mark a a_1) = 1) ↔ ∃ j ≤ k_ssig a % 8, …) ∧ ∀ a_1 < R.length, (∃ a_3 ≤ k_ssig a % 8, z (k_mark a a_3) + k_bit m (k_mark a a_3) = 2 + a_1) ↔ ∃ a_3 ≤ k_ssig a % 8, z (k_mark a a_3) = 1 + a_1
    exact ⟨exists_congr fun j => by grind, fun _ _ => exists_congr fun j => by grind⟩
  have s : Sat (fun q => k_bit m q * k_pre e q) (z + k_bit m) ↔ k_bad e m r = 0 ∧ Sat (fun q => k_bit r q * k_pre e q) z := by
    have b (q p n) (h : Has (k_pre e q) p n) : p < 32 ∧ n ≤ 1 := ⟨h.1, by have := has_only.1 h; /-> q p n : ℕ;  h : Has (k_pre e q) p n;  this : k_bit (k_points e) q ≠ 0 ∧ k_bit (k_points e) p ≠ 0 ∧ ∃ k, Has (k_union (k_union (k_tie e q) (k_raw 1 (k_tail e) q)) (k_raw 1 (k_head e) q)) p k ∧ n = min 1 k  ⊢ n ≤ 1 -/ grind⟩
    simp only [Sat, has_bit, bad_iff, blocked_iff, Pi.add_apply]
    --> ⊢ (∀ q < 32, ∀ (p n : ℕ), k_bit m q ≠ 0 ∧ Has (k_pre e q) p n → z p + k_bit m p + n ≤ z q + k_bit m q) ↔ (∀ q < 32, k_bit r q ≠ k_bit m q → k_bit r q = 0 ∧ ∀ (p n : ℕ), Has (k_pre e q) p n → k_bit (if n = 0 then r else m) p = 0) ∧ ∀ q < 32, ∀ (p n : ℕ), k_bit r q ≠ 0 ∧ Has (k_pre e q) p n → z p + n ≤ z q
    clear l
    refine ⟨fun s => ⟨fun q hq _ => ⟨by grind, fun p n _ => ?_⟩, fun q hq p n _ => ?_⟩, fun s q hq p n hn => ?_⟩
    --> s : ∀ q < 32, ∀ (p n : ℕ), k_bit m q ≠ 0 ∧ Has (k_pre e q) p n → z p + k_bit m p + n ≤ z q + k_bit m q
    --> q : ℕ;  hq : q < 32;  x✝¹ : k_bit r q ≠ k_bit m q;  p n : ℕ;  x✝ : Has (k_pre e q) p n
    --> ⊢ k_bit (if n = 0 then r else m) p = 0
    · have := s q hq p n; /-> this : k_bit m q ≠ 0 ∧ Has (k_pre e q) p n → z p + k_bit m p + n ≤ z q + k_bit m q -/ grind
    --> s : ∀ q < 32, ∀ (p n : ℕ), k_bit m q ≠ 0 ∧ Has (k_pre e q) p n → z p + k_bit m p + n ≤ z q + k_bit m q
    --> q : ℕ;  hq : q < 32;  p n : ℕ;  x✝ : k_bit r q ≠ 0 ∧ Has (k_pre e q) p n
    · have := s q hq p n; grind
    --> s : (∀ q < 32, k_bit r q ≠ k_bit m q → k_bit r q = 0 ∧ ∀ (p n : ℕ), Has (k_pre e q) p n → k_bit (if n = 0 then r else m) p = 0) ∧ ∀ q < 32, ∀ (p n : ℕ), k_bit r q ≠ 0 ∧ Has (k_pre e q) p n → z p + n ≤ z q
    --> q : ℕ;  hq : q < 32;  p n : ℕ;  hn : k_bit m q ≠ 0 ∧ Has (k_pre e q) p n
    --> ⊢ z p + k_bit m p + n ≤ z q + k_bit m q
    · have := s.2 q hq p n; have := fun h => (s.1 q hq h).2 p n hn.2; have := hz p; have := hz q; have := b _ _ _ hn.2; clear s hz b; /-> this✝³ : k_bit r q ≠ 0 ∧ Has (k_pre e q) p n → z p + n ≤ z q;  this✝² : k_bit r q ≠ k_bit m q → k_bit (if n = 0 then r else m) p = 0;  this✝¹ : (p < 32 ∧ k_bit r p ≠ 0 → 0 < z p ∧ z p ≤ R.length) ∧ (¬(p < 32 ∧ k_bit r p ≠ 0) → z p = 0);  this✝ : (q < 32 ∧ k_bit r q ≠ 0 → 0 < z q ∧ z q ≤ R.length) ∧ (¬(q < 32 ∧ k_bit r q ≠ 0) → z q = 0);  this : p < 32 ∧ n ≤ 1 -/ grind
  have g : gain x e (z + k_bit m) = gain x e (k_bit m) * gain x e z := by
    simp only [gain, pot, mpow, Pi.add_apply, mul_add, sum_add_distrib]; ring
  simp only [l, s, g, List.zip_cons_cons, ← ty_type, List.cons.injEq]
  --> ⊢ (if (k_bad e m r = 0 ∧ …) ∧ t = ty (k_type e m r) ∧ … then gain x e (k_bit m) * gain x e z else 0) = if k_bad e m r = 0 then gain x e (k_bit m) * if t = ty (k_type e m r) then if Sat (fun q => k_bit r q * k_pre e q) z ∧ R = (line (posn (k_tail e) z) R.length).zip (line (posn (k_head e) z) R.length) then gain x e z else 0 else 0 else 0
  clear * -; grind

theorem pick_eq (hm : m ≠ 0) (hq : q ≤ 32) (d f) : k_pick f q d e m r = ∑ t ∈ range (2 ^ q), k_pick f 0 d e m (2 ^ q * r + t) := by
  induction q generalizing r with
  --> hq : 0 ≤ 32  ⊢ k_pick f 0 d e m r = ∑ t ∈ range (2 ^ 0), k_pick f 0 d e m (2 ^ 0 * r + t)
  | zero => simp
  | succ q ih =>
    --> ih : ∀ {r : ℕ}, q ≤ 32 → k_pick f q d e m r = ∑ t ∈ range (2 ^ q), k_pick f 0 d e m (2 ^ q * r + t)
    --> hq : q + 1 ≤ 32
    --> ⊢ k_pick f (q + 1) d e m r = ∑ t ∈ range (2 ^ (q + 1)), k_pick f 0 d e m (2 ^ (q + 1) * r + t)
    replace ih r := @ih r (by omega)
    --> ih : ∀ (r : ℕ), k_pick f q d e m r = ∑ t ∈ range (2 ^ q), k_pick f 0 d e m (2 ^ q * r + t)
    have no (r) (h : r % 2 ≠ k_bit m q) (g : r % 2 = 0 → k_blocked (k_pre e q) m 0 ≠ 0) : k_pick f q d e m r = 0 := by
      refine (ih r).trans (sum_eq_zero fun t ht => ?_)
      --> t : ℕ;  ht : t ∈ range (2 ^ q)  ⊢ k_pick f 0 d e m (2 ^ q * r + t) = 0
      suffices k_bad e m (2 ^ q * r + t) ≠ 0 by rw [k_pick]; /-> this : k_bad e m (2 ^ q * r + t) ≠ 0  ⊢ (long) -/ simp [this, hm]
      intro b
      --> b : k_bad e m (2 ^ q * r + t) = 0  ⊢ False
      have := bad_iff.1 b q hq
      --> this : k_bit (2 ^ q * r + t) q ≠ k_bit m q → k_bit (2 ^ q * r + t) q = 0 ∧ k_blocked (k_pre e q) m (2 ^ q * r + t) = 0
      rw [k_bit, k_pow, Nat.mul_add_div (by positivity), Nat.div_eq_of_lt (mem_range.1 ht)] at this
      --> this : (r + 0) % 2 ≠ k_bit m q → (r + 0) % 2 = 0 ∧ k_blocked (k_pre e q) m (2 ^ q * r + t) = 0
      refine g (this h).1 (blocked_iff.2 fun p n hn => ?_)
      --> p n : ℕ;  hn : Has (k_pre e q) p n  ⊢ k_bit (if n = 0 then 0 else m) p = 0
      have := blocked_iff.1 (this h).2 p n hn
      --> this : k_bit (if n = 0 then 2 ^ q * r + t else m) p = 0
      split_ifs at * <;> simp [this]
    trans k_pick f q d e m (2 * r) + k_pick f q d e m (2 * r + 1)
    --> ⊢ k_pick f (q + 1) d e m r = k_pick f q d e m (2 * r) + k_pick f q d e m (2 * r + 1)
    · rw [k_pick]; have := no (2 * r); have := no (2 * r + 1); clear ih no; /-> this✝ : 2 * r % 2 ≠ k_bit m q → (2 * r % 2 = 0 → k_blocked (k_pre e q) m 0 ≠ 0) → k_pick f q d e m (2 * r) = 0;  this : (2 * r + 1) % 2 ≠ k_bit m q → ((2 * r + 1) % 2 = 0 → k_blocked (k_pre e q) m 0 ≠ 0) → k_pick f q d e m (2 * r + 1) = 0  ⊢ (long) -/ grind
    --> ⊢ k_pick f q d e m (2 * r) + k_pick f q d e m (2 * r + 1) = …
    · rw [ih, ih, pow_succ, mul_two, sum_range_add]; /-> ⊢ ∑ t ∈ range (2 ^ q), k_pick f 0 d e m (2 ^ q * (2 * r) + t) + ∑ t ∈ range (2 ^ q), k_pick f 0 d e m (2 ^ q * (2 * r + 1) + t) = ∑ x ∈ range (2 ^ q), k_pick f 0 d e m ((2 ^ q + 2 ^ q) * r + x) + ∑ x ∈ range (2 ^ q), k_pick f 0 d e m ((2 ^ q + 2 ^ q) * r + (2 ^ q + x)) -/ congr! 3 <;> ring

theorem words_pick (hx : x ≠ 0) (f) (hm : m < 2 ^ 32) (hn : gain x e (k_bit m) = x ^ n) {d} (h : k_pick f 32 d e m 0 < 2 ^ 60) :
    Words (K x n) (k_pick f 32 · e m 0) (cone x e m) := by
  induction f using Nat.strong_induction_on generalizing m n d with | _ f ih
  --> ih : ∀ m < f, ∀ {m_1 n : ℕ}, m_1 < 2 ^ 32 → gain x e (k_bit m_1) = x ^ n → ∀ {d : Draw}, k_pick m 32 d e m_1 0 < 2 ^ 60 → Words (K x n) (fun x => ↑(k_pick m 32 x e m_1 0)) (cone x e m_1)
  refine .wait (J := (if m = 0 then K' x [] else 0) + ∑ r ∈ {r ∈ masks | k_bad e m r = 0}.erase m, first (ty (k_type e m r)) (cone x e r)) ?_ ?_ fun t R => ?_
  --> ⊢ Words (K' x) (fun x => ↑(k_pick f 32 x e m 0)) ((if m = 0 then K' x [] else 0) + ∑ r ∈ {r ∈ masks | k_bad e m r = 0}.erase m, (first (ty (k_type e m r))) (cone x e r))
  · split_ifs with m0
    --> m0 : m = 0  ⊢ Words (K' x) (fun x => ↑(k_pick f 32 x e m 0)) (K' x [] + …)
    · refine (Words.nil (x := x)).of (fun d => by rw [k_pick, if_pos m0]) (add_eq_left.2 (sum_eq_zero fun r hr => ?_))
      --> r : ℕ;  hr : r ∈ {r ∈ masks | k_bad e m r = 0}.erase m
      --> ⊢ (first (ty (k_type e m r))) (cone x e r) = 0
      simp only [mem_erase, mem_filter, mem_masks, bad_iff] at hr
      --> hr : r ≠ m ∧ r < 2 ^ 32 ∧ ∀ q < 32, k_bit r q ≠ k_bit m q → k_bit r q = 0 ∧ k_blocked (k_pre e q) m r = 0
      exact (hr.1 (bit_ext hr.2.1 hm fun p hp => by have := hr.2.2 p hp; simp [m0] at *; grind)).elim
    --> m0 : ¬m = 0  ⊢ Words (K' x) (fun x => ↑(k_pick f 32 x e m 0)) (0 + …)
    have eq (d) : k_pick f 32 d e m 0 = ∑ r ∈ {r ∈ masks | k_bad e m r = 0}.erase m, k_pick f 0 d e m r := by
      rw [pick_eq m0 le_rfl, ← masks_def]
      --> ⊢ ∑ t ∈ masks, k_pick f 0 d e m (2 ^ 32 * 0 + t) = …
      simp only [mul_zero, zero_add]
      --> ⊢ ∑ x ∈ masks, k_pick f 0 d e m x = ∑ x ∈ {r ∈ masks | k_bad e m r = 0}.erase m, k_pick f 0 d e m x
      refine (sum_subset ((erase_subset ..).trans (filter_subset ..)) fun r hr h => ?_).symm
      --> r : ℕ;  hr : r ∈ masks;  h : r ∉ {r ∈ masks | k_bad e m r = 0}.erase m  ⊢ k_pick f 0 d e m r = 0
      rw [k_pick]; grind
    refine (Sp.sum fun r hr => ?_).of (fun d => by rw [eq, Nat.cast_sum]) (zero_add _)
    --> r : ℕ;  hr : r ∈ {r ∈ masks | k_bad e m r = 0}.erase m
    --> ⊢ Sp (fun x => True) (fun w d => ↑(rv (w, 0) d)) (K' x) (fun d => ↑(k_pick f 0 d e m r)) ((first (ty (k_type e m r))) (cone x e r))
    replace h := (single_le_sum_of_canonicallyOrdered hr).trans_lt (eq d ▸ h)
    --> h : k_pick f 0 d e m r < 2 ^ 60
    simp only [mem_erase, mem_filter, mem_masks] at hr
    --> hr : r ≠ m ∧ r < 2 ^ 32 ∧ k_bad e m r = 0
    have ok : k_digit e r ≠ 0 ∧ f ≠ 0 := by rw [k_pick] at h; grind
    replace eq (d) : k_pick f 0 d e m r = k_pick (f - 1) 32 (part d (k_type e m r + 4 * (k_digit e r - 1))) e r 0 := by
      rw [k_pick]; simp [ok, hr, m0]
    have t : k_type e m r < 4 := by simp only [k_type, now_eq]; /-> ⊢ ((if ∃ j < k_ssig (k_tail e) % 8 + 1, k_bit r (k_mark (k_tail e) j) < k_bit m (k_mark (k_tail e) j) then 1 else 0) + 2 * if ∃ j < k_ssig (k_head e) % 8 + 1, k_bit r (k_mark (k_head e) j) < k_bit m (k_mark (k_head e) j) then 1 else 0) < 4 -/ split_ifs <;> omega
    simp only [eq] at h ⊢
    --> h : k_pick (f - 1) 32 (part d (k_type e m r + 4 * (k_digit e r - 1))) e r 0 < 2 ^ 60
    --> ⊢ Sp (fun x => True) (fun w d => ↑(rv (w, 0) d)) (K' x) (fun d => ↑(k_pick (f - 1) 32 (part d (k_type e m r + 4 * (k_digit e r - 1))) e r 0)) …
    rw [show ty (k_type e m r) = ty (k_type e m r + 4 * (k_digit e r - 1)) by simp only [ty, Prod.mk.injEq, decide_eq_decide]; /-> ⊢ (k_type e m r % 2 = 1 ↔ … % 2 = 1) ∧ (k_type e m r / 2 % 2 = 1 ↔ (k_type e m r + 4 * (k_digit e r - 1)) / 2 % 2 = 1) -/ omega]
    --> ⊢ Sp (fun x => True) (fun w d => ↑(rv (w, 0) d)) (K' x) … ((first (ty (k_type e m r + 4 * (k_digit e r - 1)))) (cone x e r))
    refine (ih (f - 1) (by omega) (n := k_digit e r - 1) hr.2.1 ?_ h).cons (by omega)
    --> ⊢ gain x e (k_bit r) = x ^ (k_digit e r - 1)
    · rw [gain_bit, div_eq_iff (by positivity), ← pow_add]; /-> ⊢ x ^ k_power (k_head e) (k_head e) 1 r = x ^ (k_digit e r - 1 + k_power (k_tail e) (k_head e) 0 r) -/ exact congrArg _ (by have := ok.1; unfold k_digit at this ⊢; /-> this : k_power (k_head e) (k_head e) 1 r + 1 - k_power (k_tail e) (k_head e) 0 r ≠ 0  ⊢ k_power (k_head e) (k_head e) 1 r = k_power (k_head e) (k_head e) 1 r + 1 - k_power (k_tail e) (k_head e) 0 r - 1 + k_power (k_tail e) (k_head e) 0 r -/ omega)
  --> ⊢ cone x e m [] = x ^ n * ((if m = 0 then K' x [] else 0) + ∑ r ∈ {r ∈ masks | k_bad e m r = 0}.erase m, (first (ty (k_type e m r))) (cone x e r)) []
  · simp only [Pi.add_apply, Finset.sum_apply, first_nil, sum_const_zero, cone, ← hn]
    --> ⊢ (∑ z ∈ box [].length (fun x => k_bit m x ≠ 0) 0, if Sat (fun q => k_bit m q * k_pre e q) z ∧ [] = (line (posn (k_tail e) z) [].length).zip (line (posn (k_head e) z) [].length) then gain x e z else 0) = gain x e (k_bit m) * ((if m = 0 then K' x [] else 0) [] + 0)
    split_ifs with m0
    --> m0 : m = 0  ⊢ … = gain x e (k_bit m) * (K' x [] [] + 0)
    · rw [show box _ _ _ = {0} by ext; simp [mem_box, m0, funext_iff]]; /-> ⊢ (∑ z ∈ {0}, …) = … -/ simp [m0, Sat, line]
    --> m0 : ¬m = 0  ⊢ … = gain x e (k_bit m) * (0 [] + 0)
    · rw [sum_eq_zero fun z hz => (m0 (bit_ext hm (by omega) ?_)).elim]; /-> ⊢ 0 = gain x e (k_bit m) * (0 [] + 0) -/ simp
      --> z : ℕ → ℕ;  hz : z ∈ box [].length (fun x => k_bit m x ≠ 0) 0  ⊢ ∀ p < 32, k_bit m p = k_bit 0 p
      simp [mem_box] at *; /-> hx : ¬x = 0;  ih : ∀ m < f, ∀ {m_1 n : ℕ}, m_1 < 4294967296 → gain x e (k_bit m_1) = x ^ n → ∀ {d : Draw}, k_pick m 32 d e m_1 0 < 1152921504606846976 → …;  hm : m < 4294967296;  h : k_pick f 32 d e m 0 < 1152921504606846976;  hz : ∀ (p : ℕ), (p < 32 → ¬k_bit m p = 0 → 0 < z p ∧ z p = 0) ∧ ((p < 32 → k_bit m p = 0) → z p = 0)  ⊢ ∀ p < 32, k_bit m p = 0 -/ grind
  --> t : Bool × Bool;  R : List (Bool × Bool)
  --> ⊢ cone x e m (t :: R) = x ^ n * ((if t = (false, false) then cone x e m R else 0) + ((if m = 0 then K' x [] else 0) + ∑ r ∈ {r ∈ masks | k_bad e m r = 0}.erase m, (first (ty (k_type e m r))) (cone x e r)) (t :: R))
  · rw [cone_cons hm, hn, ← add_sum_erase (a := m) _ _ (mem_filter.2 ⟨mem_masks.2 hm, by simp [bad_iff]⟩), ty_type]
    simp [ite_apply]

/-! ### Its action -/

def Named (a m : ℕ) : Prop :=
  ∀ j < k_ssig a % 8 + 1, k_rank a (k_mark a j) = j ∧ k_bit m (k_mark a j) = 1 ∧ k_bit (k_alive a) (k_mark a j) = 1

theorem named_iff : k_named a m = 1 ↔ Named a m := ite_eq_one

theorem Named.has (h : Named a m) : Has (k_ord a q) p n ↔ ∃ j < k_ssig a % 8, q = k_mark a (j + 1) ∧ p = k_mark a j ∧ n = k_so (k_ssig a) (j + 1) := by
  have so (j) : k_so (k_ssig a) j < 4 := by grind [k_so]
  simp only [k_ord, apply_ite (Has · p n), has_ins, has_zero]
  --> ⊢ (if 0 < k_rank a q ∧ k_rank a q ≤ k_ssig a % 8 ∧ k_mark a (k_rank a q) = q then p = (k_mark a (k_rank a q - 1) + 32 * k_so (k_ssig a) (k_rank a q)) % 32 ∧ n = (k_mark a (k_rank a q - 1) + 32 * k_so (k_ssig a) (k_rank a q)) % 128 / 32 ∨ False else False) ↔ …
  exact ⟨fun h => ⟨k_rank a q - 1, by grind⟩, fun ⟨j, _⟩ => by have := h (j + 1); /-> x✝ : ∃ j < k_ssig a % 8, q = k_mark a (j + 1) ∧ p = k_mark a j ∧ n = k_so (k_ssig a) (j + 1);  j : ℕ;  h✝ : j < k_ssig a % 8 ∧ q = k_mark a (j + 1) ∧ p = k_mark a j ∧ n = k_so (k_ssig a) (j + 1);  this : j + 1 < k_ssig a % 8 + 1 → k_rank a (k_mark a (j + 1)) = j + 1 ∧ k_bit m (k_mark a (j + 1)) = 1 ∧ k_bit (k_alive a) (k_mark a (j + 1)) = 1  ⊢ if … then … else False -/ grind⟩

theorem Named.sat (h : Named a m) : Sat (k_ord a) z ↔ Spaced a z := by
  simp only [Sat, h.has]
  --> ⊢ (∀ q < 32, ∀ (p n : ℕ), (∃ j < k_ssig a % 8, q = k_mark a (j + 1) ∧ p = k_mark a j ∧ n = k_so (k_ssig a) (j + 1)) → z p + n ≤ z q) ↔ Spaced a z
  exact ⟨fun s j hj => s _ (mark_lt ..) _ _ ⟨j, hj, rfl, rfl, rfl⟩, by grind [Spaced]⟩

theorem Named.raw (h : Named a m) {j} (hj : j < k_ssig a % 8) : Has (k_raw 1 a (k_mark a (j + 1))) (k_mark a j) (k_so (k_ssig a) (j + 1)) :=
  has_union.2 (.inr (h.has.2 ⟨j, hj, rfl, rfl, rfl⟩))

theorem Named.le (h : Named a m) (s : Sat (fun q => k_only (S q) q m r) z) (hS : ∀ q p n, Has (k_raw 1 a q) p n → Has (S q) p n)
    (j) (hj : j < k_ssig a % 8) : z (k_mark a j) + min r (k_so (k_ssig a) (j + 1)) ≤ z (k_mark a (j + 1)) :=
  s _ (mark_lt ..) _ _ (has_only.2 ⟨by grind [Named], by grind [Named], _, hS _ _ _ (h.raw hj), rfl⟩)

def Agree (m : ℕ) (z y : ℕ → ℕ) : Prop := ∀ p < 32, k_bit m p ≠ 0 → z p = y p

theorem Agree.sat (h : Agree m z y) : Sat (fun q => k_only (S q) q m r) z ↔ Sat (fun q => k_only (S q) q m r) y :=
  forall₅_congr fun q hq p n g => by rw [h q hq (has_only.1 g).1, h p g.1 (has_only.1 g).2.1]

theorem Agree.posn (h : Agree m z y) (n : Named a m) : posn a z = posn a y :=
  List.map_congr_left fun j hj => h _ (mark_lt ..) (by grind [Named])

theorem of_posn (h : posn a z = posn a y) : (Spaced a z ↔ Spaced a y) ∧ ∀ o < 2, mpow a o z = mpow a o y := by
  simp [posn] at h
  --> h : ∀ a_1 ≤ k_ssig a % 8, z (k_mark a a_1) = y (k_mark a a_1)
  exact ⟨forall₂_congr fun j hj => by grind, fun o ho => sum_congr rfl fun j hj => by grind⟩

variable [Box]

structure Sound (e a b m : ℕ) : Prop where
  lt : m < 2 ^ 32
  tail : Named a m
  head : Named b m
  power : k_power a b 0 m = k_power b b 1 m
  slot : ∀ p < 32, if k_bit m p = 0 then k_bit (k_alive a) p = k_bit (k_alive b) p ∧ k_raw 2 a p = k_raw 2 b p else
    k_bit (k_alive a) p = 1 ∧ (k_bit (k_alive b) p = 0 ∨ k_rank b p ≤ k_ssig b % 8 ∧ k_mark b (k_rank b p) = p)
  imp : k_misses 1 a 1 b 32 = 0 ∧ k_misses 4 e 3 a 32 = 0 ∧ k_misses 5 e 6 e 32 = 0 ∧ k_misses 6 e 5 e 32 = 0

theorem sound (he : e < k_boxes) : Sound e (k_tail e) (k_head e) (k_points e) :=
  have ⟨a, b, c, d, e, f⟩ := ite_eq_one.1 (Box.sound e he)
  ⟨a, named_iff.1 b, named_iff.1 c, d, e, f⟩

theorem Agree.pot (h : Agree (k_points e) z y) (hx : x ≠ 0) (he : e < k_boxes) :
    pot x (k_head e) z / pot x (k_tail e) z = pot x (k_head e) y / pot x (k_tail e) y := by
  simp only [Strip.pot, ← prod_pow_eq_pow_sum, ← prod_div_distrib]
  --> ⊢ ∏ x_1 ∈ range 32, x ^ (k_raw 2 (k_head e) x_1 * z x_1) / x ^ (k_raw 2 (k_tail e) x_1 * z x_1) = ∏ x_1 ∈ range 32, x ^ (k_raw 2 (k_head e) x_1 * y x_1) / x ^ (k_raw 2 (k_tail e) x_1 * y x_1)
  refine prod_congr rfl fun p hp => ?_
  --> p : ℕ;  hp : p ∈ range 32
  --> ⊢ x ^ (k_raw 2 (k_head e) p * z p) / x ^ (k_raw 2 (k_tail e) p * z p) = x ^ (k_raw 2 (k_head e) p * y p) / x ^ (k_raw 2 (k_tail e) p * y p)
  have := (sound he).slot p (mem_range.1 hp)
  --> this : if k_bit (k_points e) p = 0 then k_bit (k_alive (k_tail e)) p = k_bit (k_alive (k_head e)) p ∧ k_raw 2 (k_tail e) p = k_raw 2 (k_head e) p else k_bit (k_alive (k_tail e)) p = 1 ∧ (k_bit (k_alive (k_head e)) p = 0 ∨ k_rank (k_head e) p ≤ k_ssig (k_head e) % 8 ∧ k_mark (k_head e) (k_rank (k_head e) p) = p)
  split_ifs at this with c
  --> c : k_bit (k_points e) p = 0
  --> this : k_bit (k_alive (k_tail e)) p = k_bit (k_alive (k_head e)) p ∧ k_raw 2 (k_tail e) p = k_raw 2 (k_head e) p
  · simp [this, hx]
  --> c : ¬k_bit (k_points e) p = 0
  --> this : k_bit (k_alive (k_tail e)) p = 1 ∧ (k_bit (k_alive (k_head e)) p = 0 ∨ k_rank (k_head e) p ≤ k_ssig (k_head e) % 8 ∧ k_mark (k_head e) (k_rank (k_head e) p) = p)
  · rw [h p (mem_range.1 hp) c]

theorem words_box (hx : x ≠ 0) (he : e < k_boxes) {d} (h : k_box d e < 2 ^ 60) : Words (K x 0) (k_box · e) (cone x e (k_points e)) :=
  words_pick hx 32 (sound he).lt (by simp [gain_bit, (sound he).power, hx]) h

theorem Op_cone (hx : x ≠ 0) (he : e < k_boxes) {F} (hF : F ∈ supp x (k_ssig (k_tail e))) (hy : ∀ p < 32, 0 < y p ∧ y p ≤ H) (sp : Spaced (k_head e) y) :
    Op x (k_ssig (k_head e)) (cone x e (k_points e)) F (line (posn (k_head e) y) H) =
    ∑ z ∈ box H (fun p => k_bit (k_alive (k_head e)) p = 0 ∧ ¬ k_bit (k_alive (k_tail e)) p = 0) y,
      if Spaced (k_tail e) z ∧ Sat (k_pre e) z then pot x (k_head e) z / pot x (k_tail e) z * F (line (posn (k_tail e) z) H) else 0 := by
  obtain ⟨-, na, nb, -, sl, -⟩ := sound he
  --> na : Named (k_tail e) (k_points e);  nb : Named (k_head e) (k_points e)
  --> sl : ∀ p < 32, if k_bit (k_points e) p = 0 then k_bit (k_alive (k_tail e)) p = k_bit (k_alive (k_head e)) p ∧ k_raw 2 (k_tail e) p = k_raw 2 (k_head e) p else k_bit (k_alive (k_tail e)) p = 1 ∧ (k_bit (k_alive (k_head e)) p = 0 ∨ k_rank (k_head e) p ≤ k_ssig (k_head e) % 8 ∧ k_mark (k_head e) (k_rank (k_head e) p) = p)
  have ry : Rising (posn (k_head e) y) H := rising (fun j hj => by have := sp j hj; have := so_pos hj; omega) fun _ _ => hy _ (mark_lt ..)
  have rz {a z} (n : Named a (k_points e)) (ha : a = k_tail e ∨ a = k_head e) (s : Sat (k_pre e) z) (hz : z ∈ box H (k_bit (k_points e) · ≠ 0) 0) :
      Rising (posn a z) H :=
    rising (fun j hj => by have := n.le s (by obtain rfl | rfl := ha <;> simp +contextual) j hj; have := so_pos hj; /-> a : ℕ;  z : ℕ → ℕ;  n : Named a (k_points e);  ha : a = k_tail e ∨ a = k_head e;  s : Sat (k_pre e) z;  hz : z ∈ box H (fun x => k_bit (k_points e) x ≠ 0) 0;  j : ℕ;  hj : j < k_ssig a % 8;  this✝ : z (k_mark a j) + min 1 (k_so (k_ssig a) (j + 1)) ≤ z (k_mark a (j + 1));  this : 0 < k_so (k_ssig a) (j + 1) ∧ k_so (k_ssig a) (j + 1) ≤ 3  ⊢ z (k_mark a j) < z (k_mark a (j + 1)) -/ omega)
      fun j hj => (mem_box.1 hz _).1 ⟨mark_lt .., by simp [n j hj]⟩
  have pre (z) : Sat (fun q => k_bit (k_points e) q * k_pre e q) z ↔ Sat (k_pre e) z := by simp only [Sat, has_bit, k_pre, has_only, and_self_left]
  rw [Op_eq, nrm_line hx ry, if_pos sp, show app _ _ _ = ∑ z ∈ box H (k_bit (k_points e) · ≠ 0) 0,
    if Sat (k_pre e) z ∧ line (posn (k_head e) y) H = line (posn (k_head e) z) H then gain x e z * F (line (posn (k_tail e) z) H) else 0 from ?_, mul_sum]; swap
  --> ⊢ (app (cone x e (k_points e))) F (line (posn (k_head e) y) H) = ∑ z ∈ box H (fun x => k_bit (k_points e) x ≠ 0) 0, if Sat (k_pre e) z ∧ line (posn (k_head e) y) H = line (posn (k_head e) z) H then gain x e z * F (line (posn (k_tail e) z) H) else 0
  · rw [app_eq, sum_congr rfl fun I hI => by rw [cone, List.length_zip, mem_bits.1 hI, min_self, length_line, sum_mul], sum_comm]
    --> ⊢ ∑ y_1 ∈ …, ∑ x_1 ∈ bits (line (posn (k_head e) y) H).length, (if Sat (fun q => k_bit (k_points e) q * k_pre e q) y_1 ∧ x_1.zip (line (posn (k_head e) y) H) = (line (posn (k_tail e) y_1) H).zip (line (posn (k_head e) y_1) H) then gain x e y_1 else 0) * F x_1 = ∑ z ∈ box H (fun x => k_bit (k_points e) x ≠ 0) 0, …
    refine sum_congr rfl fun z _ => ?_
    --> z : ℕ → ℕ;  x✝ : z ∈ box H (fun x => k_bit (k_points e) x ≠ 0) 0
    --> ⊢ ∑ x_1 ∈ …, (if Sat … z ∧ … = (line (posn (k_tail e) z) H).zip (line (posn (k_head e) z) H) then gain x e z else 0) * F x_1 = …
    have inj {I O I' O' : List Bool} (h : I.length = O.length) (g : I'.length = O'.length) : I.zip O = I'.zip O' ↔ I = I' ∧ O = O' :=
      ⟨fun e => by simpa [List.unzip_zip, h, g] using congrArg List.unzip e, fun e => by rw [e.1, e.2]⟩
    rw [sum_eq_single (line (posn (k_tail e) z) H)] <;> simp +contextual [inj, pre]
  --> ⊢ (∑ i ∈ box H (fun x => k_bit (k_points e) x ≠ 0) 0, x ^ mpow (k_head e) 0 y / x ^ mpow (k_head e) 1 y * if Sat (k_pre e) i ∧ line (posn (k_head e) y) H = line (posn (k_head e) i) H then gain x e i * F (line (posn (k_tail e) i) H) else 0) = …
  let i (z : ℕ → ℕ) (p) := if p < 32 ∧ k_bit (k_points e) p ≠ 0 then z p else 0
  have into {z} (hz : z ∈ box H (fun p => k_bit (k_alive (k_head e)) p = 0 ∧ ¬ k_bit (k_alive (k_tail e)) p = 0) y) :
      i z ∈ box H (k_bit (k_points e) · ≠ 0) 0 := mem_box.2 fun p => by have a := mem_box.1 hz p; have b := hy p; dsimp [i]; clear * - a b; grind
  refine (sum_of_injOn i (fun a ha b hb e => funext fun p => ?_) @into (fun z hz n => ?_) fun z hz => ?_).symm
  --> he : e✝ < k_boxes;  hF : F ∈ supp x (k_ssig (k_tail e✝));  sp : Spaced (k_head e✝) y
  --> na : Named (k_tail e✝) (k_points e✝);  nb : Named (k_head e✝) (k_points e✝)
  --> sl : ∀ p < 32, if k_bit (k_points e✝) p = 0 then k_bit (k_alive (k_tail e✝)) p = k_bit (k_alive (k_head e✝)) p ∧ k_raw 2 (k_tail e✝) p = k_raw 2 (k_head e✝) p else k_bit (k_alive (k_tail e✝)) p = 1 ∧ (k_bit (k_alive (k_head e✝)) p = 0 ∨ k_rank (k_head e✝) p ≤ k_ssig (k_head e✝) % 8 ∧ k_mark (k_head e✝) (k_rank (k_head e✝) p) = p)
  --> ry : Rising (posn (k_head e✝) y) H
  --> rz : ∀ {a : ℕ} {z : ℕ → ℕ}, Named a (k_points e✝) → a = k_tail e✝ ∨ a = k_head e✝ → Sat (k_pre e✝) z → z ∈ box H (fun x => k_bit (k_points e✝) x ≠ 0) 0 → Rising (posn a z) H
  --> pre : ∀ (z : ℕ → ℕ), Sat (fun q => k_bit (k_points e✝) q * k_pre e✝ q) z ↔ Sat (k_pre e✝) z
  --> into : ∀ {z : ℕ → ℕ}, z ∈ box H (fun p => k_bit (k_alive (k_head e✝)) p = 0 ∧ ¬k_bit (k_alive (k_tail e✝)) p = 0) y → i z ∈ box H (fun x => k_bit (k_points e✝) x ≠ 0) 0
  --> a : ℕ → ℕ
  --> ha : a ∈ ↑(box H (fun p => k_bit (k_alive (k_head e✝)) p = 0 ∧ ¬k_bit (k_alive (k_tail e✝)) p = 0) y)
  --> b : ℕ → ℕ
  --> hb : b ∈ ↑(box H (fun p => k_bit (k_alive (k_head e✝)) p = 0 ∧ ¬k_bit (k_alive (k_tail e✝)) p = 0) y)
  --> e : i a = i b;  p : ℕ  ⊢ a p = b p
  · have := And.intro (mem_box.1 ha p) <| And.intro (mem_box.1 hb p) <| And.intro (congrFun e p) (sl p)
    dsimp [i] at this; clear * - this; /-> e : ℕ -/ grind
  --> z : ℕ → ℕ;  hz : z ∈ box H (fun x => k_bit (k_points e) x ≠ 0) 0
  --> n : z ∉ i '' ↑(box H (fun p => k_bit (k_alive (k_head e)) p = 0 ∧ ¬k_bit (k_alive (k_tail e)) p = 0) y)
  --> ⊢ (… * if Sat (k_pre e) z ∧ line (posn (k_head e) y) H = line (posn (k_head e) z) H then gain x e z * F (line (posn (k_tail e) z) H) else 0) = 0
  · refine mul_eq_zero_of_right _ (if_neg fun ⟨s, l⟩ => n ?_)
    --> x✝ : Sat (k_pre e) z ∧ line (posn (k_head e) y) H = line (posn (k_head e) z) H;  s : Sat (k_pre e) z
    --> l : line (posn (k_head e) y) H = line (posn (k_head e) z) H
    --> ⊢ z ∈ i '' ↑(box H (fun p => k_bit (k_alive (k_head e)) p = 0 ∧ ¬k_bit (k_alive (k_tail e)) p = 0) y)
    have : posn (k_head e) y = posn (k_head e) z := by rw [← ry, ← rz nb (.inr rfl) s hz, List.filter_congr (List.map_inj_left.1 l)]
    simp [posn] at this
    --> this : ∀ a ≤ k_ssig (k_head e) % 8, y (k_mark (k_head e) a) = z (k_mark (k_head e) a)
    refine ⟨fun p => if p < 32 ∧ k_bit (k_points e) p ≠ 0 then z p else y p, mem_box.2 fun p => ?_, funext fun p => ?_⟩ <;>
      have h := And.intro (this (k_rank (k_head e) p)) (And.intro (sl p) (mem_box.1 hz p)) <;> dsimp [i] at h ⊢ <;> clear * - h <;> grind
  --> z : ℕ → ℕ
  --> hz : z ∈ box H (fun p => k_bit (k_alive (k_head e)) p = 0 ∧ ¬k_bit (k_alive (k_tail e)) p = 0) y
  --> ⊢ (if … then … else 0) = x ^ mpow (k_head e) 0 y / x ^ mpow (k_head e) 1 y * if Sat (k_pre e) (i z) ∧ line (posn (k_head e) y) H = line (posn (k_head e) (i z)) H then gain x e (i z) * F (line (posn (k_tail e) (i z)) H) else 0
  have ag : Agree (k_points e) (i z) z := fun p a b => if_pos ⟨a, b⟩
  have pb : posn (k_head e) (i z) = posn (k_head e) y :=
    (ag.posn nb).trans (List.map_congr_left fun j hj => (mem_box.1 hz _).2 (by simp [nb j (List.mem_range.1 hj)]))
  simp only [← show Sat (k_pre e) _ ↔ Sat (k_pre e) _ from ag.sat, ← (of_posn (ag.posn na)).1, ← ag.posn na, pb, gain, ag.pot hx he]
  --> ⊢ (if Spaced (k_tail e) (i z) ∧ Sat (k_pre e) (i z) then … * F (line (posn (k_tail e) (i z)) H) else 0) = … * if Sat (k_pre e) (i z) ∧ True then pot x (k_head e) z / pot x (k_tail e) z * (x ^ mpow (k_head e) 1 (i z) / x ^ mpow (k_head e) 0 (i z)) * F (line (posn (k_tail e) (i z)) H) else 0
  by_cases s : Sat (k_pre e) (i z); swap; /-> s : ¬Sat (k_pre e) (i z) -/ simp [s]
  --> s : Sat (k_pre e) (i z)
  by_cases t : Spaced (k_tail e) (i z)
  --> t : Spaced (k_tail e) (i z)
  · simp [s, t, (of_posn pb).2, field]
  --> t : ¬Spaced (k_tail e) (i z)
  · simp [mem_supp.1 hF _ ((nrm_line hx (rz na (.inl rfl) s (into hz))).trans (if_neg t))]

end

end Strip
end

section -- Circ.Major
/-! What Err has to bound. Everything is in `ℝ≥0∞`; signs and convergence are dealt with in `Circ.bracket`. -/

namespace Circ

open Numerics Finset
open scoped ENNReal

noncomputable section

def opActE (x : ℝ) (op : ℕ) (X : List ℕ → ℝ≥0∞) (o : List ℕ) : ℝ≥0∞ :=
  .ofReal ((x / (1 - x)) ^ k_ypow op / tensor (mass x) (okinds op) o) * ∑' i, kernel x op i o * X i

def Link.actE (x : ℝ) (a : Link) (X : ℕ → List ℕ → ℝ≥0∞) (l : List ℕ) : ℝ≥0∞ :=
  opActE x a.op (fun i => X a.src (a.inp.glue (a.out.spec l) i)) (a.out.win l)

def pairE (x : ℝ) (ks : List ℕ) (X Y : List ℕ → ℝ≥0∞) : ℝ≥0∞ := ∑' l, .ofReal (tensor (mass x) ks l) * (X l * Y l)

def duals (u : ℕ) : Finset ℕ := Ico (k_dual u) (k_dual (u + 1))

def decE (x : ℝ) (X : ℕ → List ℕ → ℝ≥0∞) (s : Core.State) : ℝ≥0∞ :=
  ∑ e ∈ range k_decs with k_pp e = s.1, ‖signed (k_pc e) / k_pden‖ₑ *
    (.ofReal (Core.mass x s)⁻¹ * ∑' i, kernel x (k_pop e) i (s.2.map (· + 1)) * X (k_psrc e) (turn (k_pflip e) i))

abbrev Active (k e : ℕ) : Prop := k = 0 ∧ k_virt (k_src e) = 1 ∨ k = 1 ∧ k_src e < k_cut ∨ k = 2

/-- `d` propagated through stored sums (copy 0), through one sweep (1), and on into the next (2). -/
structure Major (x : ℝ) (d : ℕ → List ℕ → ℝ≥0∞) (V : ℕ → ℕ → List ℕ → ℝ≥0∞) : Prop where
  valid : ∀ k < 3, ∀ u < k_nodes, ∀ l, V k u l ≠ 0 → Valid (kinds u) l
  cut : ∀ u < k_nodes, k_cut ≤ u → V 2 u = V 1 u
  step : ∀ k < 3, ∀ u < k_nodes, (k = 2 → u < k_cut) → ∀ l,
    V k u l = d u l + ∑ e ∈ ins u with Active k e, ‖coef e‖ₑ * (edge e).actE x (V k) l

def short (x : ℝ) (V : ℕ → ℕ → List ℕ → ℝ≥0∞) : ℝ≥0∞ :=
  ∑ u ∈ range k_nodes, ∑ e ∈ duals u, ‖signed (k_dc e) / k_dden‖ₑ *
    ((if k_dsrc e < k_cut then pairE x (kinds u) (V 1 (k_dsrc e) ∘ turn (k_dflip e)) (V 0 u) else 0) +
      if k_cut ≤ u then pairE x (kinds u) (V 2 (k_dsrc e) ∘ turn (k_dflip e)) (V 1 u) else 0)

def cost (x : ℝ) (w : Core.State → ℝ) (V : ℕ → ℕ → List ℕ → ℝ≥0∞) : ℝ≥0∞ :=
  ∑' s, .ofReal (Core.mass x s * w s) * decE x (V 1) s ^ 2 + 2 * short x V

def crude (x : ℝ) (X : ℕ → List ℕ → ℝ) (u : ℕ) (l : List ℕ) : ℝ≥0∞ :=
  ∑ e ∈ ins u, ‖coef e‖ₑ * (edge e).actE x (‖X · ·‖ₑ) l + ‖X u l‖ₑ

def BondsConverge (x : ℝ) (X : ℕ → List ℕ → ℝ) : Prop :=
  ∀ b < k_bonds, ∀ a < k_bnw b, ∀ c < k_bnv b, k_bc (k_bmat b + a * k_bnv b + c) ≠ 0 →
    pairE x (kinds (bond b a c).dst) (‖X (bond b a c).dst ·‖ₑ) ((bond b a c).actE x (‖X · ·‖ₑ)) ≠ ⊤

end

end Circ
end

section -- Circ.Family
/-! The circuit on a strip. -/

namespace Strip

open Chance Finset Numerics Circ

noncomputable section

variable (x : ℝ) (H : ℕ) (P Q Y : ℕ → Fn)

abbrev sg (u f : ℕ) := k_sig (k_port u f)

def lker (a : Link) (e : ℕ) : Ker := ker x a.op a.pos (a.pos + k_no a.op) e (sg a.dst a.fd)

def actS (a : Link) (e : ℕ) (F : Fn) : Fn := fl a.fd (Op x (sg a.dst a.fd) (lker x a e) (fl a.fs F))

def MS (u : ℕ) : Fn := ∑ e ∈ ins u, coef e • actS x (edge e) (k_ends e) (Y (k_src e))

def Sg (u : ℕ) : Fn := ∑ e ∈ duals u, (signed (k_dc e) / k_dden) • fl (k_dflip e) (Y (k_dsrc e))

def form : ℝ := ∑ u ∈ range k_nodes, inner x H (sg u 0) (Sg P u) (Q u)

def LS : ℝ := ∑ b ∈ range k_bonds, ∑ a ∈ range (k_bnw b), ∑ c ∈ range (k_bnv b),
  bcoef b a c * inner x H (sg (bond b a c).dst 0) (P (bond b a c).dst) (actS x (bond b a c) (k_bends b) (Q (bond b a c).src))

def Fam : Submodule ℝ (ℕ → Fn) := .pi {u | u < k_nodes} fun u => supp x (sg u 0)

abbrev Fits (a : Link) (e : ℕ) : Prop := e < 4 ∧ k_ypow a.op = e % 2 + e / 2 ∧ k_misfits a.op a.pos (a.pos + k_no a.op) (sg a.dst a.fd) = 0

theorem ratio_eq (c d) : k_ratio c d = signed c / d := by simp [k_ratio, signed, neg_one_pow_eq_ite, Nat.even_iff]

theorem sg_self (n) : sg (n / 2) n = k_sig n := congrArg _ (n.div_add_mod 2)

theorem fl_self (f) (F : Fn) : fl f (fl f F) = F := by ext; /-> x✝ : List Bool  ⊢ (fl f) ((fl f) F) x✝ = F x✝ -/ simp [fl_eq]

variable [Word] {x H Y} {a b c e f n u : ℕ} {F G : Fn}

theorem in_edge (hu : u < k_nodes) (he : e ∈ ins u) : k_dst e = u ∧ (edge e).Typed 0 ∧ Fits (edge e) (k_ends e) ∧ (k_cut ≤ k_src e ∨ k_src e < u) := by
  rw [ins, mem_Ico] at he
  --> he : k_edge u ≤ e ∧ e < k_edge (u + 1)
  obtain ⟨i, rfl⟩ := Nat.exists_eq_add_of_le he.1
  --> i : ℕ;  he : k_edge u ≤ k_edge u + i ∧ k_edge u + i < k_edge (u + 1)
  --> ⊢ k_dst (k_edge u + i) = u ∧ Link.Typed 0 (edge (k_edge u + i)) ∧ Fits (edge (k_edge u + i)) (k_ends (k_edge u + i)) ∧ (k_cut ≤ k_src (k_edge u + i) ∨ k_src (k_edge u + i) < u)
  have h := he.2.trans_le (Data.node u hu).2.2
  --> h : k_edge u + i < k_edges
  have d := Data.dst u hu i (by omega)
  --> d : k_dst (k_edge u + i) = u
  have p := (Word.port (2 * u) (by omega)).2.2.1
  --> p : ∀ i < k_edge (2 * u / 2 + 1) - k_edge (2 * u / 2), k_plain (k_edge (2 * u / 2) + i) (2 * u) = 1
  rw [Nat.mul_div_right _ two_pos] at p
  --> p : ∀ i < k_edge (u + 1) - k_edge u, k_plain (k_edge u + i) (2 * u) = 1
  exact ⟨d, Link.typed _ (Data.edge _ h), ite_eq_one.1 (ite_eq_one.1 (p i (by omega))).1, by have := Order.src _ h; /-> this : k_cut ≤ k_src (k_edge u + i) ∨ k_src (k_edge u + i) < k_dst (k_edge u + i) ∧ k_layer (k_src (k_edge u + i)) < k_layer (k_dst (k_edge u + i))  ⊢ k_cut ≤ k_src (k_edge u + i) ∨ k_src (k_edge u + i) < u -/ omega⟩

theorem in_bond (hb : b ∈ range k_bonds) (ha : a ∈ range (k_bnw b)) (hc : c ∈ range (k_bnv b)) (h : k_bc (k_bmat b + a * k_bnv b + c) ≠ 0) :
    (bond b a c).Typed 1 ∧ Fits (bond b a c) (k_bends b) ∧ sg (bond b a c).dst (bond b a c).fd = k_bsig b := by
  rw [mem_range] at *
  --> hb : b < k_bonds;  ha : a < k_bnw b;  hc : c < k_bnv b
  obtain ⟨f, s⟩ := Word.bond b hb
  --> f : k_fits (k_bop b) (k_bpos b) (k_bends b) (k_bsig b) = 1
  --> s : ∀ i < k_bnv b + k_bnw b, k_virt (k_bnode (k_bfirst b + i)) = 0 ∧ (i < k_bnv b ∨ k_sig (k_port (k_bnode (k_bfirst b + i)) (k_bfd b)) = k_bsig b)
  replace s := (s (k_bnv b + a) (by omega)).2.resolve_left (by omega)
  --> s : k_sig (k_port (k_bnode (k_bfirst b + (k_bnv b + a))) (k_bfd b)) = k_bsig b
  rw [← add_assoc] at s
  --> s : k_sig (k_port (k_bnode (k_bfirst b + k_bnv b + a)) (k_bfd b)) = k_bsig b
  rw [← s] at f
  --> f : k_fits (k_bop b) (k_bpos b) (k_bends b) (k_sig (k_port (k_bnode (k_bfirst b + k_bnv b + a)) (k_bfd b))) = 1
  exact ⟨Link.typed _ ((Data.bond b hb a ha c hc).resolve_left h), ite_eq_one.1 f, s⟩

theorem port_mem (hY : Y ∈ Fam x) (hn : n / 2 < k_nodes) : port Y n ∈ supp x (k_sig n) := by
  simpa [sg_self, port] using fl_mem hn n (hY _ hn)

theorem actS_mem {a : Link} (h : a.dst < k_nodes) : actS x a e F ∈ supp x (sg a.dst 0) := by
  rw [show sg a.dst 0 = sg a.dst (a.fd + a.fd) by simp [sg, k_port, ← two_mul]]
  --> ⊢ actS x a e F ∈ supp x (sg a.dst (a.fd + a.fd))
  exact fl_mem h _ Op_mem

theorem fl_actS {a : Link} (h : a.dst < k_nodes) (p : (a.fd + n) % 2 = f % 2) :
    fl n (actS x a e F) = Op x (sg a.dst n) (fl f (lker x a e)) (fl (a.fs + f) F) := by
  rw [actS, fl_fl, fl, p, ← fl, fl_Op h, fl_fl, k_port, show (a.fd + f) % 2 = n % 2 by omega]; /-> ⊢ ((Op x (k_sig (2 * a.dst + n % 2))) ((fl f) (lker x a e))) ((fl (a.fs + f)) F) = … -/ rfl

theorem inner_fl (h : u < k_nodes) (f) : inner x H (sg u 0) F G = inner x H (sg u f) (fl f F) (fl f G) := by
  rw [inner, inner, show nrm x (sg u f) 0 0 = _ from f.zero_add ▸ (fl_nrm h 0 f).symm]
  --> ⊢ (((dot H).compl₂ (LinearMap.mulLeft ℝ (nrm x (sg u 0) 0 0)⁻¹)) F) G = (((dot H).compl₂ (LinearMap.mulLeft ℝ ((fl f) (nrm x (k_sig (k_port u 0)) 0 0))⁻¹)) ((fl f) F)) ((fl f) G)
  exact (dot_fl f).symm

theorem lker_id {a : Link} (t : a.Typed b) (fit : Fits a e) (h : a.op = 0) : lker x a e = K x 0 (dec 16 (k_id (sg a.dst a.fd))) := by
  have z := h ▸ Data.sizes.2.2.2.2.2.1
  --> z : k_ni a.op + k_no a.op + k_ypow a.op = a.op
  have w := (Data.op _ t.op).2.2.2.resolve_left (by omega)
  --> w : k_word (a.op + 1) = k_word a.op + 1 ∧ k_w (k_word a.op) = 3 ∧ k_wlen (k_word a.op) = 0
  obtain ⟨n, o⟩ := Nat.exists_eq_add_of_le t.out
  --> n : ℕ;  o : k_dim a.dst = a.out.pos + a.out.k + n
  obtain ⟨rfl, no⟩ : e = 0 ∧ k_no a.op = 0 := by have := fit.2.1; /-> this : k_ypow a.op = e % 2 + e / 2 -/ omega
  --> ⊢ lker x a 0 = K x 0 (dec 16 (k_id (sg a.dst a.fd)))
  have l : k_last (k_word a.op) = 3 := by simp [k_last, w]
  simp [lker, ker, w, dec_full, l, k_id, dec_pad, word, (sig_spec t.dst _).1, o, no, Link.out, pads, ← List.range'_append_1, k_cons, dec_pos]

end

end Strip
end

section -- Circ.Path
/-! A path of boxes acts in a way that depends only on its ends and masks. So a node whose path sums cancel is zero. -/

namespace Strip

open Chance Finset Numerics Circ
open scoped Classical
set_option maxHeartbeats 200000

noncomputable section

variable {x : ℝ} {a e n H : ℕ} {y z : ℕ → ℕ} {F : Fn} {G : (ℕ → ℕ) → ℝ} {X : ℕ → Fn}

theorem length_code {O} (h : nrm x a 0 0 O ≠ 0) : (code O).length = a % 8 + 1 := by
  suffices ∀ j n, nrm x a j n O ≠ 0 → (code O).length + j = a % 8 + 1 from this 0 0 h
  clear h; intro j n
  --> j n : ℕ
  fun_induction nrm x a j n O <;> simp_all [code, add_assoc, add_comm 1]

def config (z : ℕ → ℕ) : ℕ := finFunctionFinEquiv fun r : Fin 4 => (⟨min 2 (z (r + 4) + 1 - z r), by omega⟩ : Fin 3)

theorem untied_iff : k_untied e (config z) 8 = 0 ↔ Sat (k_tie e) z := by
  have h (m n) : k_untied e m n = 0 ↔ ∀ q < n, k_mask e ≠ 0 → k_level e q ≠ 0 → k_at m ((q + 4) % 8) + k_level e q / 2 % 2 ≤ k_at m q := by
    induction n <;> rw [k_untied] <;> by_cases k_mask e = 0 <;> simp only [Nat.forall_lt_succ_right] <;>
      simp_all [ite_eq_iff, or_iff_not_imp_left, and_comm]
  have v (r) (h : r < 4) : k_at (config z) r = 1 ∧ k_at (config z) (r + 4) = min 2 (z (r + 4) + 1 - z r) :=
    ⟨if_pos h, (if_neg (by omega)).trans ((finFunctionFinEquiv_symm_apply_val _ ⟨r, h⟩).symm.trans (by rw [Equiv.symm_apply_apply]))⟩
  have g (q n) (h : q < 8) : k_at (config z) ((q + 4) % 8) + n % 2 ≤ k_at (config z) q ↔ z ((q + 4) % 8) + n % 2 ≤ z q := by
    obtain h | h := lt_or_ge q 4
    --> h : q < 4
    · have := v q h; rw [Nat.mod_eq_of_lt (by omega)]; /-> this : k_at (config z) q = 1 ∧ k_at (config z) (q + 4) = min 2 (z (q + 4) + 1 - z q)  ⊢ k_at (config z) (q + 4) + n % 2 ≤ k_at (config z) q ↔ z (q + 4) + n % 2 ≤ z q -/ omega
    --> h : 4 ≤ q
    · obtain ⟨q, rfl⟩ := Nat.exists_eq_add_of_le' h
      --> h✝ : q + 4 < 8;  h : 4 ≤ q + 4
      --> ⊢ k_at (config z) ((q + 4 + 4) % 8) + n % 2 ≤ k_at (config z) (q + 4) ↔ z ((q + 4 + 4) % 8) + n % 2 ≤ z (q + 4)
      have := v q (by omega); rw [show (q + 4 + 4) % 8 = q by omega]; /-> this : k_at (config z) q = 1 ∧ k_at (config z) (q + 4) = min 2 (z (q + 4) + 1 - z q)  ⊢ k_at (config z) q + n % 2 ≤ k_at (config z) (q + 4) ↔ z q + n % 2 ≤ z (q + 4) -/ omega
  have c (a b : ℕ) : (a % 8 + b % 2 * 32) % 32 = a % 8 ∧ (a % 8 + b % 2 * 32) % 128 / 32 = b % 2 := by omega
  simp +contextual only [h, g, Sat, k_tie, apply_ite Has, ite_apply, has_ins, has_zero, c, or_false, if_false_right]
  --> ⊢ (∀ q < 8, k_mask e ≠ 0 → k_level e q ≠ 0 → z ((q + 4) % 8) + k_level e q / 2 % 2 ≤ z q) ↔ ∀ q < 32, ∀ (p n : ℕ), (q < 8 ∧ k_mask e ≠ 0 ∧ k_level e q ≠ 0) ∧ p = (q + 4) % 8 ∧ n = k_level e q / 2 % 2 → z ((q + 4) % 8) + k_level e q / 2 % 2 ≤ z q
  exact ⟨fun h q _ _ _ a => h q a.1.1 a.1.2.1 a.1.2.2, fun h q a b c => h q (by omega) _ _ ⟨⟨a, b, c⟩, rfl, rfl⟩⟩

/-- Wherever the future can see it, `F` is `G` summed over the dead slots. -/
def Marginal (x : ℝ) (H a : ℕ) : Submodule ℝ (Fn × ((ℕ → ℕ) → ℝ)) where
  carrier := {F | (∀ z, ¬ Sat (k_raw 0 a) z → F.2 z = 0) ∧ ∀ y, (∀ p < 32, 0 < y p ∧ y p ≤ H) → Sat (k_own 3 a) y →
    F.1 (line (posn a y) H) = ∑ z ∈ box H (k_bit (k_alive a) · = 0) y with Sat (k_raw 1 a) z, pot x a z * F.2 z}
  zero_mem' := by simp
  add_mem' := by simp +contextual [mul_add, sum_add_distrib]
  smul_mem' := by simp +contextual [mul_sum, mul_left_comm]

theorem agree_box (h : z ∈ box H (k_bit n · = 0) y) : Agree n z y := fun p _ b => (mem_box.1 h p).2 (b ·.2)

theorem Named.exists {O} (na : Named a n) (h : nrm x (k_ssig a) 0 0 O ≠ 0) :
    ∃ y : ℕ → ℕ, (∀ p < 32, 0 < y p ∧ y p ≤ O.length) ∧ Rising (posn a y) O.length ∧ line (posn a y) O.length = O := by
  obtain ⟨H, P, rfl⟩ : ∃ H P, O = (List.range' 1 H).map P := ⟨O.length, (O[· - 1]!), List.ext_getElem (by simp) (by simp +contextual)⟩
  --> ⊢ ∃ y, (∀ p < 32, 0 < y p ∧ y p ≤ (List.map P (List.range' 1 H)).length) ∧ Rising (posn a y) (List.map P (List.range' 1 H)).length ∧ line (posn a y) (List.map P (List.range' 1 H)).length = List.map P (List.range' 1 H)
  have c := congrArg List.length (scanl_code P 0 H)
  --> c : (List.scanl (fun x1 x2 => x1 + x2) 0 (code (List.map P (List.range' (0 + 1) H)))).length = (0 :: List.filter P (List.range' (0 + 1) H)).length
  have len := length_code h
  --> len : (code (List.map P (List.range' 1 H))).length = k_ssig a % 8 + 1
  simp only [List.length_scanl, zero_add, len, List.length_cons, Nat.add_right_cancel_iff] at c
  --> c : k_ssig a % 8 + 1 = (List.filter P (List.range' 1 H)).length
  set l := (List.range' 1 H).filter P
  let y (p) := l[min (k_rank a p) (k_ssig a % 8)]
  have e : posn a y = l := List.ext_getElem (by simpa [posn]) fun j _ h => by
    --> j : ℕ;  x✝ : j < (posn a y).length;  h : j < l.length  ⊢ (posn a y)[j] = l[j]
    simp only [posn, List.getElem_map, List.getElem_range, y, na j (by omega)]; congr; /-> ⊢ min j (k_ssig a % 8) = j -/ omega
  refine ⟨y, fun p _ => ?_, ?_⟩
  --> p : ℕ;  x✝ : p < 32  ⊢ 0 < y p ∧ y p ≤ (List.map P (List.range' 1 H)).length
  · have : 1 ≤ y p ∧ y p < 1 + H := List.mem_range'_1.1 (List.mem_of_mem_filter (List.getElem_mem _ : y p ∈ l)); simp; /-> ⊢ 0 < y p ∧ y p ≤ H -/ omega
  --> ⊢ Rising (posn a y) (List.map P (List.range' 1 H)).length ∧ line (posn a y) (List.map P (List.range' 1 H)).length = List.map P (List.range' 1 H)
  · simp only [e, List.length_map, List.length_range']
    --> ⊢ Rising l H ∧ line l H = List.map P (List.range' 1 H)
    exact ⟨List.filter_congr fun _ h => by simp only [l, List.mem_filter, h]; simp, List.map_congr_left fun _ h => by simp only [l, List.mem_filter, h]; /-> h : x✝ ∈ List.range' 1 H  ⊢ decide (True ∧ P x✝ = true) = P x✝ -/ simp⟩

def input (x : ℝ) (H : ℕ) (X : ℕ → Fn) (j : ℕ) (z : ℕ → ℕ) : ℝ :=
  let a := j % 1048576
  if z = (fun p => if p < 32 ∧ k_bit (k_alive a) p = 0 then 1 else z p) ∧ Sat (k_raw 0 a) z then X (j / 1048576) (line (posn a z) H) / pot x a z else 0

def flow (x : ℝ) (H : ℕ) (X : ℕ → Fn) (m n : ℕ) : (ℕ → ℕ) → ℝ := if n < k_inputs then input x H X (k_name n) else
  ∑ i ∈ range (k_deg n), if k_arg n i < n ∧ k_untied (k_via n i) m 8 = 0 then k_coef n i • flow x H X m (k_arg n i) else 0
termination_by n

def net (x : ℝ) (X : ℕ → Fn) (n : ℕ) : Fn := if n < k_inputs then X (k_iport n) else
  ∑ i ∈ range (k_deg n), if k_arg n i < n then k_coef n i • Op x (k_ssig (k_shape n)) (cone x (k_via n i) (k_points (k_via n i))) (net x X (k_arg n i)) else 0
termination_by n

variable [Net]

theorem marginal_box (hx : x ≠ 0) (he : e < k_boxes) (hF : F ∈ supp x (k_ssig (k_tail e))) (h : (F, G) ∈ Marginal x H (k_tail e)) :
    (Op x (k_ssig (k_head e)) (cone x e (k_points e)) F, fun z => if Sat (k_tie e) z then G z else 0) ∈ Marginal x H (k_head e) := by
  obtain ⟨-, na, nb, -, sl, i1, i2, i3, i4⟩ := sound he
  --> na : Named (k_tail e) (k_points e);  nb : Named (k_head e) (k_points e)
  --> sl : ∀ p < 32, if k_bit (k_points e) p = 0 then k_bit (k_alive (k_tail e)) p = k_bit (k_alive (k_head e)) p ∧ k_raw 2 (k_tail e) p = k_raw 2 (k_head e) p else k_bit (k_alive (k_tail e)) p = 1 ∧ (k_bit (k_alive (k_head e)) p = 0 ∨ k_rank (k_head e) p ≤ k_ssig (k_head e) % 8 ∧ k_mark (k_head e) (k_rank (k_head e) p) = p)
  --> i1 : k_misses 1 (k_tail e) 1 (k_head e) 32 = 0;  i2 : k_misses 4 e 3 (k_tail e) 32 = 0
  --> i3 : k_misses 5 e 6 e 32 = 0;  i4 : k_misses 6 e 5 e 32 = 0
  replace sl (p) (hp : p < 32) (h : k_bit (k_alive (k_tail e)) p = 0) : k_bit (k_alive (k_head e)) p = 0 ∧ k_bit (k_points e) p = 0 := by
    have := sl p hp; /-> this : if k_bit (k_points e) p = 0 then k_bit (k_alive (k_tail e)) p = k_bit (k_alive (k_head e)) p ∧ k_raw 2 (k_tail e) p = k_raw 2 (k_head e) p else k_bit (k_alive (k_tail e)) p = 1 ∧ (k_bit (k_alive (k_head e)) p = 0 ∨ k_rank (k_head e) p ≤ k_ssig (k_head e) % 8 ∧ k_mark (k_head e) (k_rank (k_head e) p) = p) -/ split_ifs at this <;> omega
  refine ⟨fun z n => by simp [show G z = 0 from h.1 z (mt (sat_of_misses i1) n)], fun y hy s => ?_⟩
  --> y : ℕ → ℕ;  hy : ∀ p < 32, 0 < y p ∧ y p ≤ H;  s : Sat (k_own 3 (k_head e)) y
  --> ⊢ ….1 (line (posn (k_head e) y) H) = ∑ z ∈ box H (fun x => k_bit (k_alive (k_head e)) x = 0) y with Sat (k_raw 1 (k_head e)) z, pot x (k_head e) z * (((Op x (k_ssig (k_head e))) (cone x e (k_points e))) F, fun z => if Sat (k_tie e) z then G z else 0).2 z
  dsimp only
  --> ⊢ … F (line (posn (k_head e) y) H) = ∑ z ∈ … with Sat (k_raw 1 (k_head e)) z, pot x (k_head e) z * if Sat (k_tie e) z then G z else 0
  rw [Op_cone hx he hF hy fun j hj => ?_, sum_filter, sum_box_box fun p hp h => (sl p hp h).1]; swap
  --> j : ℕ;  hj : j < k_ssig (k_head e) % 8
  --> ⊢ y (k_mark (k_head e) j) + k_so (k_ssig (k_head e)) (j + 1) ≤ y (k_mark (k_head e) (j + 1))
  · simpa [so_pos hj] using Named.le (fun j h => (nb j h).imp_right fun h => ⟨h.2, h.2⟩) s (fun _ _ _ => id) j hj
  refine sum_congr rfl fun z hz => ?_
  --> z : ℕ → ℕ
  --> hz : z ∈ box H (fun p => k_bit (k_alive (k_head e)) p = 0 ∧ ¬k_bit (k_alive (k_tail e)) p = 0) y
  --> ⊢ (if Spaced (k_tail e) z ∧ Sat (k_pre e) z then pot x (k_head e) z / pot x (k_tail e) z * F (line (posn (k_tail e) z) H) else 0) = ∑ z ∈ box H (fun p => k_bit (k_alive (k_tail e)) p = 0) z, if Sat (k_raw 1 (k_head e)) z then … else 0
  rw [mem_box] at hz
  --> hz : ∀ (p : ℕ), (p < 32 ∧ … → 0 < z p ∧ z p ≤ H) ∧ (¬(p < 32 ∧ k_bit (k_alive (k_head e)) p = 0 ∧ ¬k_bit (k_alive (k_tail e)) p = 0) → z p = y p)
  replace s := (Agree.sat (z := z) fun p _ b => (hz p).2 (b ·.2.1)).2 s
  --> s : Sat (fun q => k_only (k_raw 1 (k_head e) q) q (k_alive (k_head e)) 3) z
  have step (v) (hv : v ∈ box H (k_bit (k_alive (k_tail e)) · = 0) z) : Agree (k_points e) v z ∧ (Sat (k_step e) v ↔ Spaced (k_tail e) z ∧ Sat (k_pre e) z) := by
    have a := agree_box hv
    --> a : Agree (k_alive (k_tail e)) v z
    have b : Agree (k_points e) v z := fun p hp n => a p hp fun h => n (sl p hp h).2
    refine ⟨b, sat_union.trans <| (and_iff_left ((Agree.sat fun p hp n => a p hp fun h => n (sl p hp h).1).2 s)).trans <| sat_union.trans ?_⟩
    --> ⊢ Sat (k_ord (k_tail e)) v ∧ Sat (k_pre e) v ↔ Spaced (k_tail e) z ∧ Sat (k_pre e) z
    exact (na.sat.trans (of_posn (b.posn na)).1).and b.sat
  trans ∑ v ∈ box H (k_bit (k_alive (k_tail e)) · = 0) z, if Sat (k_step e) v ∧ Sat (k_raw 1 (k_tail e)) v then pot x (k_head e) v * G v else 0
  --> ⊢ … = ∑ v ∈ box H (fun x => k_bit (k_alive (k_tail e)) x = 0) z, if Sat (k_step e) v ∧ Sat (k_raw 1 (k_tail e)) v then pot x (k_head e) v * G v else 0
  · split_ifs with c; swap
    --> c : ¬(Spaced (k_tail e) z ∧ Sat (k_pre e) z)
    --> ⊢ 0 = ∑ v ∈ box H (fun x => k_bit (k_alive (k_tail e)) x = 0) z, if Sat (k_step e) v ∧ Sat (k_raw 1 (k_tail e)) v then pot x (k_head e) v * G v else 0
    · exact (sum_eq_zero fun v hv => if_neg fun h => c ((step v hv).2.1 h.1)).symm
    --> c : Spaced (k_tail e) z ∧ Sat (k_pre e) z
    --> ⊢ pot x (k_head e) z / pot x (k_tail e) z * F (line (posn (k_tail e) z) H) = ∑ v ∈ box H (fun x => k_bit (k_alive (k_tail e)) x = 0) z, if Sat (k_step e) v ∧ Sat (k_raw 1 (k_tail e)) v then pot x (k_head e) v * G v else 0
    rw [show F _ = _ from h.2 z _ (sat_of_misses i2 (sat_union.2 ⟨sat_union.2 (c.imp_left na.sat.2), s⟩)), mul_sum, sum_filter]
    --> ⊢ (∑ a ∈ …, if Sat (k_raw 1 (k_tail e)) a then pot x (k_head e) z / pot x (k_tail e) z * (pot x (k_tail e) a * (F, G).2 a) else 0) = ∑ v ∈ box H (fun x => k_bit (k_alive (k_tail e)) x = 0) z, …
    · refine sum_congr rfl fun v hv => ?_
      --> v : ℕ → ℕ;  hv : v ∈ box H (fun x => k_bit (k_alive (k_tail e)) x = 0) z
      --> ⊢ (if Sat (k_raw 1 (k_tail e)) v then … * (pot x (k_tail e) v * (F, G).2 v) else 0) = …
      rw [← (step v hv).1.pot hx he]; /-> ⊢ (if Sat (k_raw 1 (k_tail e)) v then pot x (k_head e) v / pot x (k_tail e) v * (pot x (k_tail e) v * (F, G).2 v) else 0) = … -/ simp [step v hv, c, ← mul_assoc, show pot x (k_tail e) v ≠ 0 from pow_ne_zero _ hx]
    --> ⊢ ∀ p < 32, 0 < z p ∧ z p ≤ H
    · exact fun p hp => (em _).elim (hz p).1 fun n => (hz p).2 n ▸ hy p hp
  --> ⊢ (∑ v ∈ box H (fun x => k_bit (k_alive (k_tail e)) x = 0) z, if Sat (k_step e) v ∧ Sat (k_raw 1 (k_tail e)) v then pot x (k_head e) v * G v else 0) = …
  refine sum_congr rfl fun v _ => ?_
  --> v : ℕ → ℕ;  x✝ : v ∈ box H (fun p => k_bit (k_alive (k_tail e)) p = 0) z
  --> ⊢ (if … then pot x (k_head e) v * G v else 0) = if Sat (k_raw 1 (k_head e)) v then pot x (k_head e) v * if Sat (k_tie e) v then G v else 0 else 0
  by_cases a : Sat (k_raw 0 (k_tail e)) v; swap
  --> a : ¬Sat (k_raw 0 (k_tail e)) v
  · simp [show G v = 0 from h.1 v a]
  --> a : Sat (k_raw 0 (k_tail e)) v
  have := sat_union.symm.trans <| (Iff.intro (sat_of_misses (z := v) i3) (sat_of_misses i4)).trans sat_union
  --> this : Sat (k_step e) v ∧ Sat (k_raw 1 (k_tail e)) v ↔ Sat (fun q => k_union (k_tie e q) (k_raw 0 (k_tail e) q)) v ∧ Sat (k_raw 1 (k_head e)) v
  simp only [this, sat_union, a, and_true, true_and, ← ite_and, and_comm, mul_ite, mul_zero]

structure Linked (e a b : ℕ) : Prop where
  lt : e < k_boxes
  tail : k_tail e = a
  head : k_head e = b
  rest : k_lo a + k_isop e ≤ k_lo b ∧ k_hi b ≤ k_hi a + k_isop e ∧ (k_isop e = 1 ∨ k_isop e = 0 ∧ k_ssig a = k_ssig b)

theorem linked (hn : n < k_total) {i} (hi : i ∈ range (k_deg n)) : Linked (k_via n i) (k_shape (k_arg n i)) (k_shape n) :=
  have ⟨a, b, c, d⟩ := ite_eq_one.1 ((ite_eq_one.1 (Net.wired n hn)).1 i (mem_range.1 hi))
  ⟨a, b, c, d⟩

variable (hX : ∀ j, X j ∈ supp x (k_sig j))
include hX

theorem net_mem (hn : n < k_total) : net x X n ∈ supp x (k_ssig (k_shape n)) := by
  rw [net]
  --> ⊢ (if n < k_inputs then X (k_iport n) else ∑ i ∈ range (k_deg n), if k_arg n i < n then k_coef n i • ((Op x (k_ssig (k_shape n))) (cone x (k_via n i) (k_points (k_via n i)))) (net x X (k_arg n i)) else 0) ∈ supp x (k_ssig (k_shape n))
  split_ifs with h
  --> h : n < k_inputs  ⊢ X (k_iport n) ∈ supp x (k_ssig (k_shape n))
  · exact ((ite_eq_one.1 (Net.wired n hn)).2.1.resolve_left h.not_ge).2.1 ▸ hX _
  --> h : ¬n < k_inputs  ⊢ (∑ i ∈ range (k_deg n), …) ∈ supp x (k_ssig (k_shape n))
  · exact sum_mem fun i _ => ite_mem.2 ⟨fun _ => Submodule.smul_mem _ _ Op_mem, fun _ => zero_mem _⟩

theorem net_marginal (hx : x ≠ 0) (hn : n < k_total) : (net x X n, fun z => flow x H X (config z) n z) ∈ Marginal x H (k_shape n) := by
  induction n using Nat.strong_induction_on with | _ n ih
  --> ih : ∀ m < n, m < k_total → (net x X m, fun z => flow x H X (config z) m z) ∈ Marginal x H (k_shape m)
  unfold net flow
  split_ifs with h
  --> h : n < k_inputs  ⊢ (X (k_iport n), fun z => input x H X (k_name n) z) ∈ Marginal x H (k_shape n)
  · obtain ⟨lt, -, na, i1, i2⟩ := (ite_eq_one.1 (Net.wired n hn)).2.1.resolve_left h.not_ge
    --> lt : k_shape n < 1048576;  na : k_named (k_shape n) (k_alive (k_shape n)) = 1
    --> i1 : k_misses 3 (k_shape n) 2 (k_shape n) 32 = 0;  i2 : k_misses 3 (k_shape n) 1 (k_shape n) 32 = 0
    simp only [input, show k_name n % 1048576 = k_shape n ∧ k_name n / 1048576 = k_iport n by unfold k_name; /-> ⊢ (1048576 * k_iport n + k_shape n) % 1048576 = k_shape n ∧ (1048576 * k_iport n + k_shape n) / 1048576 = k_iport n -/ omega]
    --> ⊢ (X (k_iport n), fun z => if (z = fun p => if p < 32 ∧ k_bit (k_alive (k_shape n)) p = 0 then 1 else z p) ∧ Sat (k_raw 0 (k_shape n)) z then X (k_iport n) (line (posn (k_shape n) z) H) / pot x (k_shape n) z else 0) ∈ Marginal x H (k_shape n)
    refine ⟨fun z n => if_neg (n ·.2), fun y hy s => ?_⟩
    --> y : ℕ → ℕ;  hy : ∀ p < 32, 0 < y p ∧ y p ≤ H;  s : Sat (k_own 3 (k_shape n)) y
    --> ⊢ ….1 (line (posn (k_shape n) y) H) = ∑ z ∈ box H (fun x => k_bit (k_alive (k_shape n)) x = 0) y with Sat (k_raw 1 (k_shape n)) z, pot x (k_shape n) z * (X (k_iport n), fun z => if (z = fun p => if p < 32 ∧ k_bit (k_alive (k_shape n)) p = 0 then 1 else z p) ∧ Sat (k_raw 0 (k_shape n)) z then X (k_iport n) (line (posn (k_shape n) z) H) / pot x (k_shape n) z else 0).2 z
    let z (p) := if p < 32 ∧ k_bit (k_alive (k_shape n)) p = 0 then 1 else y p
    have hz : z ∈ box H (k_bit (k_alive (k_shape n)) · = 0) y :=
      mem_box.2 fun p => ⟨fun h => by have := hy p h.1; simp only [z, if_pos h]; omega, (if_neg ·)⟩
    replace s := (agree_box hz).sat.2 s
    --> s : Sat (fun q => k_only (k_raw 1 (k_shape n) q) q (k_alive (k_shape n)) 3) z
    dsimp only
    --> ⊢ X (k_iport n) (line (posn (k_shape n) y) H) = ∑ z ∈ … with Sat (k_raw 1 (k_shape n)) z, pot x (k_shape n) z * …
    rw [sum_eq_single_of_mem z ((mem_filter (p := Sat (k_raw 1 _))).2 ⟨hz, sat_of_misses i1 s⟩), if_pos ⟨by simp +contextual [z], sat_of_misses i2 s⟩,
      (agree_box hz).posn (named_iff.1 na), pot, mul_div_cancel₀ _ (pow_ne_zero _ hx)]
    --> ⊢ ∀ b ∈ filter (Sat (k_raw 1 (k_shape n))) (box H … y), b ≠ z → (pot x (k_shape n) b * if (b = fun p => if … then 1 else b p) ∧ Sat (k_raw 0 (k_shape n)) b then X (k_iport n) (line (posn (k_shape n) b) H) / pot x (k_shape n) b else 0) = 0
    exact fun v hv n => by rw [if_neg fun h => n (h.1.trans (funext fun p => ite_congr rfl (fun _ => rfl) (mem_box.1 (mem_filter.1 hv).1 p).2)), mul_zero]
  --> h : ¬n < k_inputs
  --> ⊢ (∑ i ∈ range (k_deg n), if k_arg n i < n then k_coef n i • ((Op x (k_ssig (k_shape n))) (cone x (k_via n i) (k_points (k_via n i)))) (net x X (k_arg n i)) else 0, fun z => (∑ i ∈ range (k_deg n), if k_arg n i < n ∧ k_untied (k_via n i) (config z) 8 = 0 then k_coef n i • flow x H X (config z) (k_arg n i) else 0) z) ∈ Marginal x H (k_shape n)
  simp only [← sum_fn, Finset.sum_apply, prod_mk_sum]
  --> ⊢ ∑ x_1 ∈ range (k_deg n), (if k_arg n x_1 < n then k_coef n x_1 • ((Op x (k_ssig (k_shape n))) (cone x (k_via n x_1) (k_points (k_via n x_1)))) (net x X (k_arg n x_1)) else 0, fun a => (if k_arg n x_1 < n ∧ k_untied (k_via n x_1) (config a) 8 = 0 then k_coef n x_1 • flow x H X (config a) (k_arg n x_1) else 0) a) ∈ Marginal x H (k_shape n)
  refine sum_mem fun i hi => ?_
  --> i : ℕ;  hi : i ∈ range (k_deg n)
  --> ⊢ (if k_arg n i < n then k_coef n i • ((Op x (k_ssig (k_shape n))) (cone x (k_via n i) (k_points (k_via n i)))) (net x X (k_arg n i)) else 0, fun a => (if k_arg n i < n ∧ k_untied (k_via n i) (config a) 8 = 0 then k_coef n i • flow x H X (config a) (k_arg n i) else 0) a) ∈ Marginal x H (k_shape n)
  obtain ⟨he, a, b, -⟩ := linked hn hi
  --> he : k_via n i < k_boxes;  a : k_tail (k_via n i) = k_shape (k_arg n i)
  --> b : k_head (k_via n i) = k_shape n
  by_cases c : k_arg n i < n <;> simp only [c, true_and, false_and, if_true, if_false, untied_iff, ← b]
  --> c : k_arg n i < n
  --> ⊢ (k_coef n i • ((Op x (k_ssig (k_head (k_via n i)))) …) (net x X (k_arg n i)), fun a => (if Sat (k_tie (k_via n i)) a then … else 0) a) ∈ Marginal x H (k_head (k_via n i))
  · convert Submodule.smul_mem _ (k_coef n i) (marginal_box hx he (a ▸ net_mem hX (c.trans hn)) (a ▸ ih _ c (c.trans hn))) using 1
    --> ⊢ … = k_coef n i • (((Op x (k_ssig (k_head (k_via n i)))) (cone x (k_via n i) (k_points (k_via n i)))) (net x X (k_arg n i)), fun z => if Sat (k_tie (k_via n i)) z then flow x H X (config z) (k_arg n i) z else 0)
    ext <;> simp [ite_apply]
  --> c : ¬k_arg n i < n  ⊢ (0, fun a => 0 a) ∈ Marginal x H (k_head (k_via n i))
  · exact zero_mem _

theorem net_zero (hx : x ≠ 0) (s : ∀ m < 81, Sure (k_paths · m = 0)) (hn : n < k_total) (hz : k_zero n ≠ 0) : net x X n = 0 := by
  ext O
  --> O : List Bool  ⊢ net x X n O = 0 O
  have rep (m n) : Rep (fun i _ => input x O.length X i.2) 0 (k_paths.G' · m n) (flow x O.length X m n) := by
    induction n using Nat.strong_induction_on with | _ n ih
    --> ih : ∀ m_1 < n, Rep (fun i x_1 => input x O.length X i.2) 0 (fun x => k_paths.G' x m m_1) (flow x O.length X m m_1)
    exact (Sp.ite (fun _ => Rep.base _) fun _ => .sum fun i _ => .ite fun h => .smul _ (ih _ (And.left h))).of (fun _ => k_paths.G'.eq ..) (flow.eq_1 ..)
  --> rep : ∀ (m n : ℕ), Rep (fun i x_1 => input x O.length X i.2) 0 (fun x => k_paths.G' x m n) (flow x O.length X m n)
  have zero (z) : flow x O.length X (config z) n = 0 := Rep.zero (rep _ n) (by omega) <| (s (config z) (Fin.is_lt _)).mono fun d h => by
    --> z : ℕ → ℕ;  d : Draw;  h : k_paths d (config z) = 0  ⊢ k_paths.G' d (config z) n = 0
    simpa [hz] using sum_eq_zero_iff.1 ((k_paths.eq ..).symm.trans h) n (mem_range.2 hn)
  obtain ⟨na, i⟩ := (ite_eq_one.1 (Net.wired n hn)).2.2.resolve_left hz
  --> na : k_named (k_shape n) (k_alive (k_shape n)) = 1;  i : k_misses 0 (k_shape n) 3 (k_shape n) 32 = 0
  rw [named_iff] at na
  --> na : Named (k_shape n) (k_alive (k_shape n))
  by_cases h : nrm x (k_ssig (k_shape n)) 0 0 O = 0
  --> h : nrm x (k_ssig (k_shape n)) 0 0 O = 0
  · exact net_mem hX hn O h
  --> h : ¬nrm x (k_ssig (k_shape n)) 0 0 O = 0
  obtain ⟨y, hy, r, e⟩ := na.exists h
  --> y : ℕ → ℕ;  hy : ∀ p < 32, 0 < y p ∧ y p ≤ O.length;  r : Rising (posn (k_shape n) y) O.length
  --> e : line (posn (k_shape n) y) O.length = O
  rw [← e, nrm_line hx r] at h
  --> h : ¬(if Spaced (k_shape n) y then x ^ mpow (k_shape n) 0 y / x ^ mpow (k_shape n) 1 y else 0) = 0
  simpa [zero, e] using (net_marginal hX hx hn).2 y hy (sat_of_misses i (na.sat.2 (ite_ne_right_iff.1 h).1))

end

end Strip
end

section -- Circ.Inter
/-! Encoding and then decoding is the transfer operator: both have the same words. -/

namespace Strip

open Chance Finset Numerics Circ
set_option maxHeartbeats 200000

noncomputable section

variable {x : ℝ}

def tri (N : Fn) : Ker →ₗ[ℝ] Ker →ₗ[ℝ] Ker := by
  apply LinearMap.mk₂ ℝ fun (J J' : Ker) (R : List (Bool × Bool)) => ∑ M ∈ bits R.length, J ((R.map (·.1)).zip M) * N M * J' (M.zip (R.map (·.2)))
  --> ⊢ ∀ (m₁ m₂ n : Ker), (fun R => ∑ M ∈ bits R.length, (m₁ + m₂) ((List.map (fun x => x.1) R).zip M) * N M * n (M.zip (List.map (fun x => x.2) R))) = (fun R => ∑ M ∈ bits R.length, m₁ ((List.map (fun x => x.1) R).zip M) * N M * n (M.zip (List.map (fun x => x.2) R))) + fun R => ∑ M ∈ bits R.length, m₂ ((List.map (fun x => x.1) R).zip M) * N M * n (M.zip (List.map (fun x => x.2) R))
  all_goals intros; ext; simp only [Pi.add_apply, Pi.smul_apply, smul_eq_mul, ← sum_add_distrib, mul_sum]; exact sum_congr rfl fun _ _ => by ring

theorem tri_eq (N J J' R) : tri N J J' R = ∑ M ∈ bits R.length, J ((R.map (·.1)).zip M) * N M * J' (M.zip (R.map (·.2))) := rfl

theorem Op_Op (s t J J' F) : Op x t J' (Op x s J F) = Op x t (tri (nrm x s 0 0) J J') F := by
  refine funext fun O => congrArg (nrm x t 0 0 O * ·) ?_
  --> O : List Bool  ⊢ (app J') (((Op x s) J) F) O = (app (((tri (nrm x s 0 0)) J) J')) F O
  rw [app_eq, app_eq, sum_congr rfl fun M h => by rw [Op_eq, app_eq, mem_bits.1 h, mul_sum, mul_sum], sum_comm]
  --> ⊢ ∑ y ∈ bits O.length, ∑ x_1 ∈ bits O.length, J' (x_1.zip O) * (nrm x s 0 0 x_1 * (J (y.zip x_1) * F y)) = ∑ I ∈ bits O.length, ((tri (nrm x s 0 0)) J) J' (I.zip O) * F I
  refine sum_congr rfl fun I h => ?_
  --> I : List Bool;  h : I ∈ bits O.length
  --> ⊢ ∑ x_1 ∈ bits O.length, J' (x_1.zip O) * (nrm x s 0 0 x_1 * (J (I.zip x_1) * F I)) = …
  rw [mem_bits] at h
  --> h : I.length = O.length
  rw [tri_eq, List.map_fst_zip h.le, List.map_snd_zip h.ge, List.length_zip, h, min_self, sum_mul]
  --> ⊢ … = ∑ i ∈ bits O.length, J (I.zip i) * nrm x s 0 0 i * J' (i.zip O) * F I
  exact sum_congr rfl fun _ _ => by ring

def hd (u a : ℕ) (g : Bool) : ℕ := if g then (u - 1) % 16 else 4 * a

def tl (u : ℕ) (g : Bool) : ℕ := if g then (u - 1) / 16 else u

theorem tri_cons (N a b u v r R) : tri N (K x a (dec 16 u)) (K x b (dec 16 v)) (r :: R) = x ^ (a + b) * ∑ t : Bool × Bool,
    if ¬ (t.1 ∧ u = 0 ∨ t.2 ∧ v = 0 ∨ hd u a t.1 / 2 % 2 ≠ hd v b t.2 % 2) ∧ r = ((ty (hd u a t.1)).1, (ty (hd v b t.2)).2) then
      tri (N <| (ty (hd v b t.2)).1 :: ·) (K x (hd u a t.1 / 4) (dec 16 (tl u t.1))) (K x (hd v b t.2 / 4) (dec 16 (tl v t.2))) R else 0 := by
  have h (a u r R) : K x a (dec 16 u) (r :: R) = ∑ g : Bool, if ¬ (g ∧ u = 0) ∧ r = ty (hd u a g) then x ^ a * K x (hd u a g / 4) (dec 16 (tl u g)) R else 0 := by
    have : ty (4 * a) = (false, false) := by simp [ty]; /-> ⊢ 4 * a % 2 = 0 ∧ 4 * a / 2 % 2 = 0 -/ omega
    by_cases h : u = 0
    --> h : u = 0
    · simp [h, hd, tl, this]
    --> h : ¬u = 0
    · simp [h, dec_pos h, hd, tl, this, mul_add, add_comm]
  have e (c e) : c / 2 % 2 = e % 2 ↔ (ty c).2 = (ty e).1 := by simp [ty]; /-> ⊢ c / 2 % 2 = e % 2 ↔ (c / 2 % 2 = 1 ↔ e % 2 = 1) -/ omega
  simp only [tri_eq, List.length_cons, sum_bits, List.map_cons, List.zip_cons_cons, h, ite_sum_zero, mul_sum, sum_mul]
  rw [sum_comm, sum_comm (s := univ)]
  refine sum_congr rfl fun M _ => ?_
  --> M : List Bool;  x✝ : M ∈ bits R.length  ⊢ (long)
  simp only [← Fintype.sum_prod_type_right' (α₁ := Bool)]
  rw [sum_comm]
  refine sum_congr rfl fun t _ => ?_
  --> t : Bool × Bool;  x✝ : t ∈ univ  ⊢ (long)
  rw [Fintype.sum_eq_single (ty (hd v b t.2)).1 fun m n => mul_eq_zero_of_right _ (if_neg fun h => n (congrArg (·.1) h.2)), ite_zero_mul, ite_zero_mul_ite_zero, mul_ite_zero]
  exact if_congr (by simp only [Ne, e, Prod.ext_iff]; clear h e; tauto) (by ring) rfl

theorem sum_three (g : _ → ℕ) : ∑ t ∈ univ.erase (false, false), g t = g (true, true) + (g (true, false) + g (false, true)) := rfl

theorem words_merge (hx : x ≠ 0) {d u v a b s j n f k} (h : k_merge f 3 d u v a b s j n < 2 ^ 60) (hk : a + b = k + k_sm s j) :
    ∃ J, Words (K x k) (k_merge f 3 · u v a b s j n) J ∧ ∀ m ≤ n, tri (nrm x s j m) (K x a (dec 16 u)) (K x b (dec 16 v)) = J := by
  induction f using Nat.strong_induction_on generalizing d u v a b j n k with | _ f ih
  --> ih : ∀ m < f, ∀ {d : Draw} {u v a b j n k : ℕ}, k_merge m 3 d u v a b s j n < 2 ^ 60 → a + b = k + k_sm s j → ∃ J, Words (K x k) (fun x => ↑(k_merge m 3 x u v a b s j n)) J ∧ ∀ m ≤ n, ((tri (nrm x s j m)) (K x a (dec 16 u))) (K x b (dec 16 v)) = J
  let P (m) := tri (nrm x s j m) (K x a (dec 16 u)) (K x b (dec 16 v))
  let c (t : Bool × Bool) := hd u a t.1
  let e (t : Bool × Bool) := hd v b t.2
  let Q (m r R) (t : Bool × Bool) := if ¬ (t.1 ∧ u = 0 ∨ t.2 ∧ v = 0 ∨ c t / 2 % 2 ≠ e t % 2) ∧ r = ((ty (c t)).1, (ty (e t)).2) then
    tri (nrm x s j m <| (ty (e t)).1 :: ·) (K x (c t / 4) (dec 16 (tl u t.1))) (K x (e t / 4) (dec 16 (tl v t.2))) R else 0
  let g (d) (t : Bool × Bool) := if t.1 ∧ u = 0 ∨ t.2 ∧ v = 0 ∨ c t / 2 % 2 ≠ e t % 2 then 0 else
    if e t % 2 = 1 ∧ 1 < n ∨ c t / 4 + e t / 4 < k_sm s (j + e t % 2) then 1152921504606846976 else
    k_merge (f - 1) 3 (part d (c t % 2 + 2 * (e t / 2 % 2) + 4 * (c t / 4 + e t / 4 - k_sm s (j + e t % 2)))) (tl u t.1) (tl v t.2) (c t / 4) (e t / 4)
      s (j + e t % 2) (if e t % 2 = 0 then n - 1 else k_so s (j + e t % 2))
  have f0 : f = 0 → u = 0 ∧ v = 0 := fun f0 => by_contra fun n => by rw [k_merge] at h; simp only [n, f0] at h; /-> f0 : f = 0;  n : ¬(u = 0 ∧ v = 0)  ⊢ False -/ simp at h
  have eq (d) : k_merge f 3 d u v a b s j n = (if (u = 0 ∧ v = 0) ∧ j = s % 8 + 1 then k_rand d 0 else 0) + ∑ t ∈ univ.erase (false, false), g d t := by
    rw [sum_three, add_comm (g ..), k_merge]
    by_cases z : u = 0 ∧ v = 0
    --> z : u = 0 ∧ v = 0  ⊢ (long)
    · simp only [g, z]; simp
    --> z : ¬(u = 0 ∧ v = 0)  ⊢ (long)
    rw [k_merge, k_merge]
    simp only [z, eq_false (mt f0 z), false_and, if_false, zero_add, Nat.reduceSub, Nat.reduceLT, Nat.reduceMod, Nat.reduceEqDiff, if_true, g, c, e, hd, tl, Bool.false_eq_true]
  have div (N : Fn) (y J J' R) : tri (N · / y) J J' R = tri N J J' R / y := by simp only [tri_eq, sum_div]; /-> ⊢ ∑ M ∈ bits R.length, J ((List.map (fun x => x.1) R).zip M) * (N M / y) * J' (M.zip (List.map (fun x => x.2) R)) = ∑ i ∈ bits R.length, J ((List.map (fun x => x.1) R).zip i) * N i * J' (i.zip (List.map (fun x => x.2) R)) / y -/ exact sum_congr rfl fun _ _ => by ring
  have next (t) (ht : t ∈ univ.erase (false, false)) : ∃ J, Words (K' x) (g · t) J ∧ J [] = 0 ∧ ∀ m ≤ n, ∀ r R, Q m r R t = J (r :: R) / x ^ k_sm s j := by
    replace h : g d t < 2 ^ 60 := by grw [← h, eq, ← single_le_sum_of_canonicallyOrdered ht]; /-> ⊢ g d t ≤ (if (u = 0 ∧ v = 0) ∧ j = s % 8 + 1 then k_rand d 0 else 0) + g d t -/ omega
    by_cases no : t.1 ∧ u = 0 ∨ t.2 ∧ v = 0 ∨ c t / 2 % 2 ≠ e t % 2 <;> simp only [g, Q, no, if_true, if_false] at h ⊢
    --> no : t.1 = true ∧ u = 0 ∨ t.2 = true ∧ v = 0 ∨ c t / 2 % 2 ≠ e t % 2;  h : 0 < 2 ^ 60
    --> ⊢ ∃ J, Words (K' x) (fun x => ↑0) J ∧ J [] = 0 ∧ ∀ m ≤ n, ∀ (r : Bool × Bool) (R : List (Bool × Bool)), (if ¬True ∧ r = ((ty (c t)).1, (ty (e t)).2) then ((tri fun x_1 => nrm x s j m ((ty (e t)).1 :: x_1)) (K x (c t / 4) (dec 16 (tl u t.1)))) (K x (e t / 4) (dec 16 (tl v t.2))) R else 0) = J (r :: R) / x ^ k_sm s j
    · exact ⟨0, by simpa using .zero⟩
    --> no : ¬(t.1 = true ∧ u = 0 ∨ t.2 = true ∧ v = 0 ∨ c t / 2 % 2 ≠ e t % 2)
    --> h : (if e t % 2 = 1 ∧ 1 < n ∨ c t / 4 + e t / 4 < k_sm s (j + e t % 2) then 1152921504606846976 else k_merge (f - 1) 3 (part d (c t % 2 + 2 * (e t / 2 % 2) + 4 * (c t / 4 + e t / 4 - k_sm s (j + e t % 2)))) (tl u t.1) (tl v t.2) (c t / 4) (e t / 4) s (j + e t % 2) (if e t % 2 = 0 then n - 1 else k_so s (j + e t % 2))) < 2 ^ 60
    --> ⊢ (long)
    have ok : ¬ (e t % 2 = 1 ∧ 1 < n ∨ c t / 4 + e t / 4 < k_sm s (j + e t % 2)) := fun c => by rw [if_pos c] at h; /-> no : ¬(t.1 = true ∧ u = 0 ∨ t.2 = true ∧ v = 0 ∨ c✝ t / 2 % 2 ≠ e t % 2);  h : 1152921504606846976 < 2 ^ 60;  c : e t % 2 = 1 ∧ 1 < n ∨ c✝ t / 4 + e t / 4 < k_sm s (j + e t % 2)  ⊢ False -/ exact h.false
    have : f ≠ 0 := fun z => no (by obtain ⟨_ | _, _ | _⟩ := t <;> simp [f0 z] at ht ⊢)
    simp only [if_neg ok] at h ⊢
    --> h : k_merge (f - 1) 3 (part d (c t % 2 + 2 * (e t / 2 % 2) + 4 * (c t / 4 + e t / 4 - k_sm s (j + e t % 2)))) (tl u t.1) (tl v t.2) (c t / 4) (e t / 4) s (j + e t % 2) (if e t % 2 = 0 then n - 1 else k_so s (j + e t % 2)) < 2 ^ 60
    --> ⊢ (long)
    generalize c t = c, e t = e at ok h ⊢
    --> no : ¬(t.1 = true ∧ u = 0 ∨ t.2 = true ∧ v = 0 ∨ c✝ t / 2 % 2 ≠ e✝ t % 2);  c e : ℕ
    --> ok : ¬(e % 2 = 1 ∧ 1 < n ∨ c / 4 + e / 4 < k_sm s (j + e % 2))
    --> h : k_merge (f - 1) 3 (part d (c % 2 + 2 * (e / 2 % 2) + 4 * (c / 4 + e / 4 - k_sm s (j + e % 2)))) (tl u t.1) (tl v t.2) (c / 4) (e / 4) s (j + e % 2) (if e % 2 = 0 then n - 1 else k_so s (j + e % 2)) < 2 ^ 60
    --> ⊢ (long)
    clear * - ih ok h div this
    obtain ⟨J, w, hJ⟩ := ih _ (by omega) h (Nat.sub_add_cancel (by omega)).symm
    --> J : Ker
    --> w : Words (K x (c / 4 + e / 4 - k_sm s (j + e % 2))) (fun x => ↑(k_merge (f - 1) 3 x (tl u t.1) (tl v t.2) (c / 4) (e / 4) s (j + e % 2) (if e % 2 = 0 then n - 1 else k_so s (j + e % 2)))) J
    --> hJ : ∀ m ≤ if e % 2 = 0 then n - 1 else k_so s (j + e % 2), ((tri (nrm x s (j + e % 2) m)) (K x (c / 4) (dec 16 (tl u t.1)))) (K x (e / 4) (dec 16 (tl v t.2))) = J
    --> ⊢ (long)
    refine ⟨_, w.cons (by omega), rfl, fun m hm r R => ?_⟩
    --> m : ℕ;  hm : m ≤ n;  r : Bool × Bool;  R : List (Bool × Bool)
    --> ⊢ (if ¬False ∧ r = ((ty c).1, (ty e).2) then ((tri fun x_1 => nrm x s j m ((ty e).1 :: x_1)) (K x (c / 4) (dec 16 (tl u t.1)))) (K x (e / 4) (dec 16 (tl v t.2))) R else 0) = (first (ty (c % 2 + 2 * (e / 2 % 2) + 4 * (c / 4 + e / 4 - k_sm s (j + e % 2))))) J (r :: R) / x ^ k_sm s j
    rw [first_cons, ← hJ (if e % 2 = 0 then m - 1 else k_so s (j + e % 2)) (by split_ifs <;> omega), ite_div, ← div, zero_div,
      show ty (_ + _) = ((ty c).1, (ty e).2) by simp only [ty, Prod.mk.injEq, decide_eq_decide]; clear ok; /-> ⊢ (… % 2 = 1 ↔ c % 2 = 1) ∧ ((c % 2 + 2 * (e / 2 % 2) + 4 * (c / 4 + e / 4 - k_sm s (j + e % 2))) / 2 % 2 = 1 ↔ e / 2 % 2 = 1) -/ omega]
    --> ⊢ … = if r = ((ty c).1, (ty e).2) then ((tri fun x_1 => nrm x s (j + e % 2) (if e % 2 = 0 then m - 1 else k_so s (j + e % 2)) x_1 / x ^ k_sm s j) (K x (c / 4) (dec 16 (tl u t.1)))) (K x (e / 4) (dec 16 (tl v t.2))) R else 0
    obtain p | p := e.mod_two_eq_zero_or_one
    --> p : e % 2 = 0
    · simp [ty, p, nrm]
    --> p : e % 2 = 1
    · simp [ty, p, nrm, show m ≤ 1 by omega]
  choose! J w nil hJ using next
  --> J : Bool × Bool → Ker;  w : ∀ t ∈ univ.erase (false, false), Words (K' x) (fun x => ↑(g x t)) (J t)
  --> nil : ∀ t ∈ univ.erase (false, false), J t [] = 0
  --> hJ : ∀ t ∈ univ.erase (false, false), ∀ m ≤ n, ∀ (r : Bool × Bool) (R : List (Bool × Bool)), Q m r R t = J t (r :: R) / x ^ k_sm s j
  let S := (if (u = 0 ∧ v = 0) ∧ j = s % 8 + 1 then K' x [] else 0) + ∑ t ∈ univ.erase (false, false), J t
  refine ⟨waits x k S, .wait (J := S) (((Sp.ite (fun _ => Words.nil) fun _ => .zero).add (.sum w)).of (fun d => by rw [eq]; push_cast; rfl) rfl) rfl fun _ _ => rfl, fun m hm => funext fun R => ?_⟩
  --> m : ℕ;  hm : m ≤ n;  R : List (Bool × Bool)
  --> ⊢ ((tri (nrm x s j m)) (K x a (dec 16 u))) (K x b (dec 16 v)) R = waits x k S R
  clear ih eq h
  induction R generalizing m with
  | nil =>
    --> ⊢ ((tri (nrm x s j m)) (K x a (dec 16 u))) (K x b (dec 16 v)) [] = waits x k S []
    have z (u) : dec 16 u = [] ↔ u = 0 := by rw [dec]; /-> ⊢ (if u = 0 then [] else (u - 1) % 16 :: dec 16 ((u - 1) / 16)) = [] ↔ u = 0 -/ simp
    simp only [waits, S, Pi.add_apply, Finset.sum_apply, sum_eq_zero nil]
    --> ⊢ … = x ^ k * ((if (u = 0 ∧ v = 0) ∧ j = s % 8 + 1 then K' x [] else 0) [] + 0)
    by_cases p : j = s % 8 + 1 <;> simp [tri_eq, bits, nrm, z, p, ite_apply, ← ite_and, ← pow_add, hk, k_sm, and_comm]
  | cons r R ih =>
    --> r : Bool × Bool
    --> ih : ∀ m ≤ n, ((tri (nrm x s j m)) (K x a (dec 16 u))) (K x b (dec 16 v)) R = waits x k S R
    --> ⊢ ((tri (nrm x s j m)) (K x a (dec 16 u))) (K x b (dec 16 v)) (r :: R) = waits x k S (r :: R)
    rw [show tri _ _ _ _ = _ * ∑ t, Q m r R t from tri_cons .., ← add_sum_erase _ _ (mem_univ (false, false)), sum_congr rfl (hJ · · m hm r R),
      waits, ← ih (m - 1) (by omega), ← sum_div, hk, pow_add, mul_assoc]
    --> ⊢ x ^ k * (x ^ k_sm s j * (Q m r R (false, false) + (∑ i ∈ univ.erase (false, false), J i (r :: R)) / x ^ k_sm s j)) = x ^ k * ((if r = (false, false) then ((tri (nrm x s j (m - 1))) (K x a (dec 16 u))) (K x b (dec 16 v)) R else 0) + S (r :: R))
    have t (a) : ty (4 * a) = (false, false) ∧ 4 * a / 2 % 2 = 0 ∧ 4 * a % 2 = 0 := by simp [ty]; /-> ⊢ (4 * a % 2 = 0 ∧ 4 * a / 2 % 2 = 0) ∧ 4 * a / 2 % 2 = 0 ∧ 4 * a % 2 = 0 -/ omega
    simp [Q, S, c, e, hd, tl, t, nrm, div, mul_add, mul_div_cancel₀, hx, ite_apply, -sum_erase_eq_sub]

def dfa (x : ℝ) (q σ i o : ℕ) : Ker
  | [] => x ^ (i % 2 + o % 2) * if Core.out σ = q then 1 else 0
  | r :: R => x ^ (i % 2 + o % 2) * dfa x q (Core.next σ r.1 r.2) (i + r.1.toNat) (o + r.2.toNat) R

theorem c_out_eq : c_out = Core.out := funext fun σ => by
  by_cases h : σ ∈ Core.finals
  · revert σ; decide +kernel
  · rw [Core.out, List.idxOf_of_notMem h]
    simp only [Core.finals, List.mem_cons, not_or] at h
    simp only [c_out, h, if_false]; rfl

theorem words_scan (x) {d g σ i o f} (h : k_scan f d g σ i o < 2 ^ 60) : ∃ G : ℕ → Draw → ℝ,
    (∀ d g, k_scan f d g σ i o = ∑ q ∈ range 22, G q d * k_rand g q) ∧ ∀ q < 22, Words (K x (i % 2 + o % 2)) (G q) (dfa x q σ i o) := by
  induction f using Nat.strong_induction_on generalizing d σ i o with | _ f ih
  --> ih : ∀ m < f, ∀ {d : Draw} {σ i o : ℕ}, k_scan m d g σ i o < 2 ^ 60 → ∃ G, (∀ (d g : Draw), ↑(k_scan m d g σ i o) = ∑ q ∈ range 22, G q d * ↑(k_rand g q)) ∧ ∀ q < 22, Words (K x (i % 2 + o % 2)) (G q) (dfa x q σ i o)
  have dead (d g i o f) : k_scan f d g 9 i o = 0 := by rw [k_scan, if_pos rfl]
  by_cases z : σ = 9
  --> z : σ = 9
  · refine ⟨0, by simp [z, dead], fun q hq => Sp.zero.of (fun _ => rfl) (funext fun R => ?_)⟩
    --> q : ℕ;  hq : q < 22;  R : List (Bool × Bool)  ⊢ dfa x q σ i o R = 0 R
    clear ih h; induction R generalizing i o <;> simp_all [dfa, hq.ne']
  --> z : ¬σ = 9
  have f0 : f ≠ 0 := fun e => by rw [k_scan, if_neg z, if_pos e] at h; /-> h : 1152921504606846976 < 2 ^ 60;  e : f = 0  ⊢ False -/ exact h.false
  let c (t : Bool × Bool) := t.1.toNat + 2 * t.2.toNat + 4 * ((i + t.1.toNat) % 2 + (o + t.2.toNat) % 2)
  have hc (t) : c t / 4 = (i + t.1.toNat) % 2 + (o + t.2.toNat) % 2 ∧ ty (c t) = t := by
    dsimp [c]; generalize _ % 2 + _ % 2 = n; clear * -; /-> n : ℕ  ⊢ (t.1.toNat + 2 * t.2.toNat + 4 * n) / 4 = n ∧ ty (t.1.toNat + 2 * t.2.toNat + 4 * n) = t -/ obtain ⟨_ | _, _ | _⟩ := t <;> simp [ty] <;> omega
  have eq (d g) : k_scan f d g σ i o = (if Core.out σ < 22 then k_rand d 0 * k_rand g (Core.out σ) else 0) +
      ∑ t ∈ univ.erase (false, false), k_scan (f - 1) (part d (c t)) g (Core.next σ t.1 t.2) (i + t.1.toNat) (o + t.2.toNat) := by
    have e (d σ i o f) : (if σ = 9 then 0 else k_scan f d g σ i o) = k_scan f d g σ i o := by simp +contextual [dead]
    rw [k_scan, if_neg z, if_neg f0, e, e, e, c_out_eq, mul_comm, add_assoc _ (k_scan ..), add_assoc, add_rotate' (k_scan ..), add_rotate' (k_scan ..),
      show c_nextL = Core.nextL from rfl, show c_nextR = Core.nextR from rfl, show c_nextB = Core.nextB from rfl]
    --> ⊢ … + (k_scan (f - 1) (part d (3 + 4 * ((i + 1) % 2 + (o + 1) % 2))) g (Core.nextB σ) (i + 1) (o + 1) + (k_scan (f - 1) (part d (1 + 4 * ((i + 1) % 2 + o % 2))) g (Core.nextL σ) (i + 1) o + k_scan (f - 1) (part d (2 + 4 * (i % 2 + (o + 1) % 2))) g (Core.nextR σ) i (o + 1))) = (if Core.out σ < 22 then k_rand d 0 * k_rand g (Core.out σ) else 0) + …
    rw [sum_three]; rfl
  rw [eq] at h
  --> h : (if Core.out σ < 22 then k_rand d 0 * k_rand g (Core.out σ) else 0) + ∑ t ∈ univ.erase (false, false), k_scan (f - 1) (part d (c t)) g (Core.next σ t.1 t.2) (i + t.1.toNat) (o + t.2.toNat) < 2 ^ 60
  choose! G e w using fun t ht => ih (f - 1) (by omega) ((le_add_self.trans_lt h).trans_le' (single_le_sum_of_canonicallyOrdered (i := t) ht) :)
  --> G : Bool × Bool → ℕ → Draw → ℝ
  --> e : ∀ t ∈ univ.erase (false, false), ∀ (d g : Draw), ↑(k_scan (f - 1) d g (Core.next σ t.1 t.2) (i + t.1.toNat) (o + t.2.toNat)) = ∑ q ∈ range 22, G t q d * ↑(k_rand g q)
  --> w : ∀ t ∈ univ.erase (false, false), ∀ q < 22, Words (K x ((i + t.1.toNat) % 2 + (o + t.2.toNat) % 2)) (G t q) (dfa x q (Core.next σ t.1 t.2) (i + t.1.toNat) (o + t.2.toNat))
  refine ⟨_, ?_, fun q hq => .wait ((Sp.ite (p := Core.out σ = q) fun _ => Words.nil).add (.sum fun t ht => (w t ht q hq).cons (hc t).1)) ?_ fun r R => ?_⟩
  --> ⊢ ∀ (d g : Draw), ↑(k_scan f d g σ i o) = ∑ q ∈ range 22, ((if Core.out σ = q then ↑(k_rand d 0) else 0) + ∑ i ∈ univ.erase (false, false), G i q (part d (c i))) * ↑(k_rand g q)
  · intro d g
    --> ih : ∀ m < f, ∀ {d : Draw} {σ i o : ℕ}, k_scan m d g✝ σ i o < 2 ^ 60 → …
    --> h : (if Core.out σ < 22 then k_rand d✝ 0 * k_rand g✝ (Core.out σ) else 0) + ∑ t ∈ univ.erase (false, false), k_scan (f - 1) (part d✝ (c t)) g✝ (Core.next σ t.1 t.2) (i + t.1.toNat) (o + t.2.toNat) < 2 ^ 60
    rw [eq, Nat.cast_add, Nat.cast_sum, sum_congr rfl fun t ht => e t ht _ _, sum_comm]
    --> ⊢ ↑(if Core.out σ < 22 then k_rand d 0 * k_rand g (Core.out σ) else 0) + ∑ y ∈ range 22, ∑ x ∈ univ.erase (false, false), G x y (part d (c x)) * ↑(k_rand g y) = …
    simp [add_mul, sum_add_distrib, sum_mul, -sum_erase_eq_sub]
  --> q : ℕ;  hq : q < 22
  --> ⊢ dfa x q σ i o [] = x ^ (i % 2 + o % 2) * ((if Core.out σ = q then K' x [] else 0) + ∑ i_1 ∈ univ.erase (false, false), (first (ty (c i_1))) (dfa x q (Core.next σ i_1.1 i_1.2) (i + i_1.1.toNat) (o + i_1.2.toNat))) []
  · simp [dfa, ite_apply]
  --> q : ℕ;  hq : q < 22;  r : Bool × Bool;  R : List (Bool × Bool)
  --> ⊢ dfa x q σ i o (r :: R) = x ^ (i % 2 + o % 2) * ((if r = (false, false) then dfa x q σ i o R else 0) + ((if Core.out σ = q then K' x [] else 0) + ∑ i_1 ∈ univ.erase (false, false), (first (ty (c i_1))) (dfa x q (Core.next σ i_1.1 i_1.2) (i + i_1.1.toNat) (o + i_1.2.toNat))) (r :: R))
  · by_cases e : r = (false, false) <;> simp [dfa, ite_apply, hc, e, show Core.next σ false false = σ from rfl]

variable (x) in
def decS (X : ℕ → Fn) (p : ℕ) : Fn :=
  ∑ e ∈ range k_decs, if k_pp e = p then k_ratio (k_pc e) k_pden • Op x (k_col p) (ker x (k_pop e) 0 0 0 0) (X (k_pport e)) else 0

variable (x) in
def encS (ψ : ℕ → Fn) (n : ℕ) : Fn := ∑ i ∈ range (k_entry (n + 1) - k_entry n),
  k_ec (k_entry n + i) • Op x (k_sig n) (tr (ker x (k_ops + k_eop (k_entry n + i)) 0 0 0 0)) (ψ (k_ep (k_entry n + i)))

variable [Face]

theorem face (hx : x ≠ 0) (s : Sure (k_face · = 0)) (ψ) {q} (hq : q < 22) :
    decS x (encS x ψ) q = ∑ p ∈ range 22, Op x (k_col q) (dfa x q (Core.init p) 0 0) (ψ p) := by
  replace s (p) (hp : p < 23) : Sure fun d => k_scan 32 (part d 1) d (Core.init p) 0 0 < 2 ^ 60 ∧ k_face.total d p = k_scan 32 (part d 1) d (Core.init p) 0 0 :=
    s.mono fun d h => by
      --> p : ℕ;  hp : p < 23;  d : Draw;  h : k_face d = 0
      --> ⊢ k_scan 32 (part d 1) d (Core.init p) 0 0 < 2 ^ 60 ∧ k_face.total d p = ↑(k_scan 32 (part d 1) d (Core.init p) 0 0)
      simpa [k_face.test, k_face.g, (by decide +kernel : ∀ p < 23, c_init p = Core.init p) p hp] using sum_eq_zero_iff.1 ((k_face.eq d).symm.trans h) p (mem_range.2 hp)
  have ep (j) : k_ep j < 22 := Nat.mod_lt _ (by omega)
  let J (e j) := tri (nrm x (k_sig (k_pport e)) 0 0) (tr (ker x (k_ops + k_eop j) 0 0 0 0)) (ker x (k_pop e) 0 0 0 0)
  have join (e) (he : e ∈ range k_decs) (i) (hi : i ∈ range (k_entry (k_pport e + 1) - k_entry (k_pport e))) :
      Words (K x 0) (k_join · (k_pop e - k_ops) (k_eop (k_entry (k_pport e) + i))) (J e (k_entry (k_pport e) + i)) := by
    obtain ⟨-, -, -, -, le, sig, met⟩ := Face.dec e (mem_range.1 he)
    --> le : k_mapped (k_pop e) = 1;  sig : k_insig (k_pop e - k_ops) = k_sig (k_pport e)
    --> met : ∀ i < k_entry (k_pport e + 1) - k_entry (k_pport e), k_met (k_pop e - k_ops) (k_eop (k_entry (k_pport e) + i)) = 1
    obtain ⟨d, -, h⟩ := (s 22 (by omega)).ex
    --> d : Draw;  h : k_face.total d 22 = ↑(k_scan 32 (part d 1) d (Core.init 22) 0 0)
    rw [k_scan, if_pos (by rfl)] at h
    --> h : k_face.total d 22 = ↑0
    simp only [k_face.total, k_face.term, (ep _).ne, if_true, if_false, one_mul, true_and] at h
    --> h : ∑ x ∈ range k_decs, ∑ i ∈ range (k_entry (k_pport x + 1) - k_entry (k_pport x)), ↑(if 1152921504606846976 ≤ k_face.T d (k_pop x - k_ops) (k_eop (k_entry (k_pport x) + i)) then 1 else 0) = ↑0
    norm_cast at h
    --> h : (∑ x ∈ range k_decs, ∑ x_1 ∈ …, if 1152921504606846976 ≤ k_face.T d (k_pop x - k_ops) (k_eop (k_entry (k_pport x) + x_1)) then 1 else 0) = 0
    replace h := sum_eq_zero_iff.1 (sum_eq_zero_iff.1 h e he) i hi
    --> h : (if 1152921504606846976 ≤ k_face.T d (k_pop e - k_ops) (k_eop (k_entry (k_pport e) + i)) then 1 else 0) = 0
    simp [k_face.T, met i (mem_range.1 hi), k_join, sig, (ite_eq_one.1 le).1] at h ⊢
    --> h : ∑ x ∈ range (k_word (k_ops + k_eop (k_entry (k_pport e) + i) + 1) - k_word (k_ops + k_eop (k_entry (k_pport e) + i))), ∑ x_1 ∈ range (k_word (k_pop e + 1) - k_word (k_pop e)), k_merge 32 3 (k_face.g d) (k_swap (k_full (k_word (k_ops + k_eop (k_entry (k_pport e) + i)) + x) 0 0 0 0)) (k_full (k_word (k_pop e) + x_1) 0 0 0 0) 0 0 (k_sig (k_pport e)) 0 0 < 1152921504606846976
    --> ⊢ Words (K x 0) (fun x => ∑ x_1 ∈ range (k_word (k_ops + k_eop (k_entry (k_pport e) + i) + 1) - k_word (k_ops + k_eop (k_entry (k_pport e) + i))), ∑ x_2 ∈ range (k_word (k_pop e + 1) - k_word (k_pop e)), ↑(k_merge 32 3 x (k_swap (k_full (k_word (k_ops + k_eop (k_entry (k_pport e) + i)) + x_1) 0 0 0 0)) (k_full (k_word (k_pop e) + x_2) 0 0 0 0) 0 0 (k_sig (k_pport e)) 0 0)) (J e (k_entry (k_pport e) + i))
    have this (S) (f : ℕ → Ker) : tr (∑ i ∈ S, f i) = ∑ i ∈ S, tr (f i) := by ext; /-> x✝ : List (Bool × Bool)  ⊢ tr (∑ i ∈ S, f i) x✝ = (∑ i ∈ S, tr (f i)) x✝ -/ simp [tr]
    simp only [J, ker, this, map_sum, LinearMap.sum_apply, ← K_cross, ← dec_swap]
    --> ⊢ Words (K x 0) … (∑ x_1 ∈ range (k_word (k_pop e + 1) - k_word (k_pop e)), ∑ d ∈ range (k_word (k_ops + k_eop (k_entry (k_pport e) + i) + 1) - k_word (k_ops + k_eop (k_entry (k_pport e) + i))), ((tri (nrm x (k_sig (k_pport e)) 0 0)) (K x 0 (dec 16 (k_swap (k_full (k_word (k_ops + k_eop (k_entry (k_pport e) + i)) + d) 0 0 0 0))))) (K x 0 (dec 16 (k_full (k_word (k_pop e) + x_1) 0 0 0 0))))
    rw [sum_comm]
    --> ⊢ Words (K x 0) … (∑ y ∈ …, ∑ x_1 ∈ range (k_word (k_pop e + 1) - k_word (k_pop e)), (… (K x 0 (dec 16 (k_swap (k_full (… + y) 0 0 0 0))))) …)
    refine .sum fun a ha => .sum fun b hb => ?_
    --> a : ℕ
    --> ha : a ∈ range (k_word (k_ops + k_eop (k_entry (k_pport e) + i) + 1) - k_word (k_ops + k_eop (k_entry (k_pport e) + i)))
    --> b : ℕ;  hb : b ∈ range (k_word (k_pop e + 1) - k_word (k_pop e))
    --> ⊢ Sp (fun x => True) (fun w d => ↑(rv (w, 0) d)) (K x 0) (fun x => ↑(k_merge 32 3 x (k_swap (k_full (… + a) 0 0 0 0)) (k_full (k_word (k_pop e) + b) 0 0 0 0) 0 0 (k_sig (k_pport e)) 0 0)) ((… (K x 0 (dec 16 (k_swap (k_full (… + a) 0 0 0 0))))) (K x 0 (dec 16 (k_full (k_word (k_pop e) + b) 0 0 0 0))))
    grw [← single_le_sum_of_canonicallyOrdered ha, ← single_le_sum_of_canonicallyOrdered hb] at h
    --> h : k_merge 32 3 (k_face.g d) (k_swap (k_full (… + a) 0 0 0 0)) (k_full (k_word (k_pop e) + b) 0 0 0 0) 0 0 (k_sig (k_pport e)) 0 0 < 1152921504606846976
    obtain ⟨J, w, e⟩ := words_merge (k := 0) hx h rfl
    --> he : e✝ ∈ range k_decs;  hi : i ∈ range (k_entry (k_pport e✝ + 1) - k_entry (k_pport e✝))
    --> le : k_mapped (k_pop e✝) = 1;  sig : k_insig (k_pop e✝ - k_ops) = k_sig (k_pport e✝)
    --> met : ∀ i < k_entry (k_pport e✝ + 1) - k_entry (k_pport e✝), k_met (k_pop e✝ - k_ops) (k_eop (k_entry (k_pport e✝) + i)) = 1
    --> ha : a ∈ range (k_word (k_ops + k_eop (k_entry (k_pport e✝) + i) + 1) - k_word (k_ops + k_eop (k_entry (k_pport e✝) + i)))
    --> h : k_merge 32 3 (k_face.g d) (k_swap (k_full (k_word (k_ops + k_eop (k_entry (k_pport e✝) + i)) + a) 0 0 0 0)) (k_full (k_word (k_pop e✝) + b) 0 0 0 0) 0 0 (k_sig (k_pport e✝)) 0 0 < 1152921504606846976
    --> hb : b ∈ range (k_word (k_pop e✝ + 1) - k_word (k_pop e✝));  J : Ker
    --> w : Words (K x 0) (fun x => ↑(k_merge 32 3 x (k_swap (k_full (k_word (k_ops + k_eop (k_entry (k_pport e✝) + i)) + a) 0 0 0 0)) (k_full (k_word (k_pop e✝) + b) 0 0 0 0) 0 0 (k_sig (k_pport e✝)) 0 0)) J
    --> e : ∀ m ≤ 0, ((tri (nrm x (k_sig (k_pport e✝)) 0 m)) (K x 0 (dec 16 (k_swap (k_full (k_word (k_ops + k_eop (k_entry (k_pport e✝) + i)) + a) 0 0 0 0))))) (K x 0 (dec 16 (k_full (k_word (k_pop e✝) + b) 0 0 0 0))) = J
    --> ⊢ (long)
    rwa [e 0 le_rfl]
  have key (p) (hp : p ∈ range 22) : dfa x q (Core.init p) 0 0 = ∑ e ∈ range k_decs, if k_pp e = q then k_ratio (k_pc e) k_pden •
      ∑ i ∈ range (k_entry (k_pport e + 1) - k_entry (k_pport e)),
        if k_ep (k_entry (k_pport e) + i) = p then k_ec (k_entry (k_pport e) + i) • J e (k_entry (k_pport e) + i) else 0 else 0 := by
    replace s := s p (Nat.lt_succ_of_lt (mem_range.1 hp))
    --> s : Sure fun d => k_scan 32 (part d 1) d (Core.init p) 0 0 < 2 ^ 60 ∧ k_face.total d p = ↑(k_scan 32 (part d 1) d (Core.init p) 0 0)
    let A (i : Var) (F : Ker) : Ker := i.1.casesOn (if i.2 = q then 1 else 0) fun _ w => K x 0 w * F
    have mul {g J} (w : Words (K x 0) g J) (j) : Rep A 1 (fun d => g (part d 1) * k_rand d j) (if j = q then J else 0) :=
      (Rep.mul w (Rep.base j) (.mul ℝ Ker) (part · 1) (1 :: ·, 0)).of (fun _ => rfl) (mul_boole ..).symm
    obtain ⟨G, e, w⟩ := words_scan x s.ex.choose_spec.1
    --> G : ℕ → Draw → ℝ
    --> e : ∀ (d g : Draw), ↑(k_scan 32 d g (Core.init p) 0 0) = ∑ q ∈ range 22, G q d * ↑(k_rand g q)
    --> w : ∀ q < 22, Words (K x (0 % 2 + 0 % 2)) (G q) (dfa x q (Core.init p) 0 0)
    convert Rep.eq (.sum fun q hq => mul (w q (mem_range.1 hq)) q) (.sum fun e he => .smul (k_ratio (k_pc e) k_pden) <| .sum fun i hi =>
      .ite (p := k_ep (k_entry (k_pport e) + i) = p) fun _ => .smul (k_ec (k_entry (k_pport e) + i)) (mul (join e he i hi) (k_pp e))) (by omega) (s.mono fun d h => ?_) using 1
    --> ⊢ dfa x q (Core.init p) 0 0 = ∑ i ∈ range 22, if i = q then dfa x i (Core.init p) 0 0 else 0
    · simp [hq]
    --> ⊢ (∑ e ∈ range k_decs, …) = ∑ i ∈ range k_decs, k_ratio (k_pc i) k_pden • ∑ i_1 ∈ range (k_entry (k_pport i + 1) - k_entry (k_pport i)), if k_ep (k_entry (k_pport i) + i_1) = p then k_ec (k_entry (k_pport i) + i_1) • if k_pp i = q then J i (k_entry (k_pport i) + i_1) else 0 else 0
    · exact sum_congr rfl fun e _ => by split_ifs <;> simp
    --> d : Draw
    --> h : k_scan 32 (part d 1) d (Core.init p) 0 0 < 2 ^ 60 ∧ k_face.total d p = ↑(k_scan 32 (part d 1) d (Core.init p) 0 0)
    --> ⊢ ∑ i ∈ range 22, G i (part d 1) * ↑(k_rand d i) = ∑ i ∈ range k_decs, k_ratio (k_pc i) k_pden * ∑ i_1 ∈ range (k_entry (k_pport i + 1) - k_entry (k_pport i)), if k_ep (k_entry (k_pport i) + i_1) = p then k_ec (k_entry (k_pport i) + i_1) * (↑(k_join (part d 1) (k_pop i - k_ops) (k_eop (k_entry (k_pport i) + i_1))) * ↑(k_rand d (k_pp i))) else 0
    rw [← e, ← h.2]
    --> ⊢ k_face.total d p = …
    refine sum_congr rfl fun e he => ?_
    --> e : ℕ;  he : e ∈ range k_decs  ⊢ (long)
    rw [if_neg (mem_range.1 hp).ne, mul_assoc, mul_sum]
    refine congrArg _ (sum_congr rfl fun i hi => ?_)
    --> i : ℕ;  hi : i ∈ range (k_entry (k_pport e + 1) - k_entry (k_pport e))
    --> ⊢ ↑(k_rand d (k_pp e)) * k_face.term d e (k_entry (k_pport e) + i) p = if k_ep (k_entry (k_pport e) + i) = p then k_ec (k_entry (k_pport e) + i) * (↑(k_join (part d 1) (k_pop e - k_ops) (k_eop (k_entry (k_pport e) + i))) * ↑(k_rand d (k_pp e))) else 0
    simp [k_face.term, k_face.T, k_face.g, (Face.dec e (mem_range.1 he)).2.2.2.2.2.2 i (mem_range.1 hi), (mem_range.1 hp).ne, mul_comm, mul_left_comm]
  rw [sum_congr rfl fun p hp => by rw [key p hp, map_sum, LinearMap.sum_apply], sum_comm]
  --> ⊢ decS x (encS x ψ) q = ∑ y ∈ range k_decs, ∑ x_1 ∈ range 22, ((Op x (k_col q)) (if k_pp y = q then k_ratio (k_pc y) k_pden • ∑ i ∈ range (k_entry (k_pport y + 1) - k_entry (k_pport y)), if k_ep (k_entry (k_pport y) + i) = x_1 then k_ec (k_entry (k_pport y) + i) • J y (k_entry (k_pport y) + i) else 0 else 0)) (ψ x_1)
  refine sum_congr rfl fun e _ => ?_
  --> e : ℕ;  x✝ : e ∈ range k_decs
  --> ⊢ (if k_pp e = q then k_ratio (k_pc e) k_pden • ((Op x (k_col q)) (ker x (k_pop e) 0 0 0 0)) (encS x ψ (k_pport e)) else 0) = ∑ x_1 ∈ range 22, ((Op x (k_col q)) (if k_pp e = q then k_ratio (k_pc e) k_pden • ∑ i ∈ range (k_entry (k_pport e + 1) - k_entry (k_pport e)), if k_ep (k_entry (k_pport e) + i) = x_1 then k_ec (k_entry (k_pport e) + i) • J e (k_entry (k_pport e) + i) else 0 else 0)) (ψ x_1)
  have h (p) [Decidable p] (J F) : Op x (k_col q) (if p then J else 0) F = if p then Op x (k_col q) J F else 0 := by split_ifs <;> simp
  split_ifs <;> simp [encS, Op_Op, h, ← smul_sum, sum_comm (s := range 22), ep, J]

end

end Strip
end

section -- Circ.Ident
/-! What the random tests prove about strips. -/

namespace Strip

open Chance Finset Numerics Circ
set_option maxHeartbeats 200000

noncomputable section

variable [Cert] {x : ℝ} {H n p : ℕ} {P Q Y Z : ℕ → Fn}

theorem job (j) (h : j < 85 := by omega) : Sure (k_job · j = 0) :=
  Cert.chance.trans_le <| MeasureTheory.measureReal_mono fun d p i hi => by
    --> ⊢ (fun x => k_job x j = 0) (part d i)
    simpa [Nat.mul_add_div, Nat.mod_eq_of_lt hi, Nat.div_eq_of_lt hi] using Cert.Passes.jobs p (2 * j + i) (by omega)

theorem port_MS (hx : x ≠ 0) (hY : Y ∈ Fam x) (hn : n / 2 < k_nodes) : ∃ J : ℕ → Ker,
    port (MS x Y) n = ∑ i ∈ range (k_fan n), k_ecoef n i • Op x (k_sig n) (J i) (port Y (k_pred n i)) ∧ ∀ i ∈ range (k_fan n),
      Words (K x 0) (k_eweight · (k_in n i) n) (J i) ∧ k_pred n i / 2 < k_nodes ∧ (k_pred n i < n ∨ k_virt (k_pred n i / 2) = 0) ∧
      if k_op (k_in n i) = 0 then Op x (k_sig n) (J i) (port Y (k_pred n i)) = port Y (k_pred n i) else k_virt (n / 2) = 0 := by
  have h {i} (hi : i ∈ range (k_fan n)) := in_edge (e := k_in n i) hn (by simp [ins, k_in, k_fan] at *; /-> hx : ¬x = 0;  i : ℕ;  hi : i < k_edge (n / 2 + 1) - k_edge (n / 2)  ⊢ k_edge (n / 2) + i < k_edge (n / 2 + 1) -/ omega)
  --> h : ∀ {i : ℕ}, i ∈ range (k_fan n) → k_dst (k_in n i) = n / 2 ∧ Link.Typed 0 (edge (k_in n i)) ∧ Fits (edge (k_in n i)) (k_ends (k_in n i)) ∧ (k_cut ≤ k_src (k_in n i) ∨ k_src (k_in n i) < n / 2)
  refine ⟨fun i => fl (k_fd (k_in n i) + n) (lker x (edge (k_in n i)) (k_ends (k_in n i))), ?_, fun i hi => ?_⟩
  --> ⊢ port (MS x Y) n = ∑ i ∈ range (k_fan n), k_ecoef n i • ((Op x (k_sig n)) ((fun i => (fl (k_fd (k_in n i) + n)) (lker x (edge (k_in n i)) (k_ends (k_in n i)))) i)) (port Y (k_pred n i))
  · rw [port, MS, ins, sum_Ico_eq_sum_range, map_sum]
    --> ⊢ ∑ x_1 ∈ range (k_edge (n / 2 + 1) - k_edge (n / 2)), (fl n) (coef (k_edge (n / 2) + x_1) • actS x (edge (k_edge (n / 2) + x_1)) (k_ends (k_edge (n / 2) + x_1)) (Y (k_src (k_edge (n / 2) + x_1)))) = …
    refine sum_congr rfl fun i hi => ?_
    --> i : ℕ;  hi : i ∈ range (k_fan n)
    --> ⊢ (fl n) (coef (k_edge (n / 2) + i) • actS x (edge (k_edge (n / 2) + i)) (k_ends (k_edge (n / 2) + i)) (Y (k_src (k_edge (n / 2) + i)))) = …
    rw [← k_in, map_smul, fl_actS (h hi).2.1.dst rfl, k_pred, k_from, port_port, ← sg_self n, ← (h hi).1, k_ecoef, ratio_eq]; /-> ⊢ coef (k_in n i) • ((Op x (sg (edge (k_in n i)).dst n)) ((fl ((edge (k_in n i)).fd + n)) …)) ((fl ((edge (k_in n i)).fs + ((edge (k_in n i)).fd + n))) (Y (k_src (k_in n i)))) = (signed (k_c (k_in n i)) / ↑k_den) • ((Op x (sg (k_dst (k_in n i)) n)) ((fun i => (fl (k_fd (k_in n i) + n)) (lker x (edge (k_in n i)) (k_ends (k_in n i)))) i)) ((fl (k_fs (k_in n i) + (k_fd (k_in n i) + n))) (Y (k_src (k_in n i)))) -/ rfl
  --> i : ℕ;  hi : i ∈ range (k_fan n)
  --> ⊢ Words (K x 0) … ((fun i => (fl (k_fd (k_in n i) + n)) (lker x (edge (k_in n i)) (k_ends (k_in n i)))) i) ∧ k_pred n i / 2 < k_nodes ∧ … ∧ if k_op (k_in n i) = 0 then ((Op x (k_sig n)) ((fun i => (fl (k_fd (k_in n i) + n)) (lker x (edge (k_in n i)) (k_ends (k_in n i)))) i)) (port Y (k_pred n i)) = port Y (k_pred n i) else k_virt (n / 2) = 0
  obtain ⟨d, t, fit, o⟩ := h hi
  --> d : k_dst (k_in n i) = n / 2;  t : Link.Typed 0 (edge (k_in n i))
  --> fit : Fits (edge (k_in n i)) (k_ends (k_in n i))
  --> o : k_cut ≤ k_src (k_in n i) ∨ k_src (k_in n i) < n / 2
  have p := (ite_eq_one.1 ((Word.port n (by omega)).2.2.1 i (mem_range.1 hi))).2
  --> p : if k_op (k_edge (n / 2) + i) = 0 then k_sig (k_from (k_edge (n / 2) + i) n) = k_sig n else k_virt (n / 2) = 0
  rw [← k_in] at p
  --> p : if k_op (k_in n i) = 0 then k_sig (k_from (k_in n i) n) = k_sig n else k_virt (n / 2) = 0
  simp only [k_pred, k_from, port_div, port_port] at p ⊢
  --> p : if k_op (k_in n i) = 0 then k_sig (k_port (k_src (k_in n i)) (k_fs (k_in n i) + (k_fd (k_in n i) + n))) = k_sig n else k_virt (n / 2) = 0
  --> ⊢ (long)
  generalize k_in n i = e at *
  --> e : ℕ;  d : k_dst e = n / 2;  t : Link.Typed 0 (edge e);  fit : Fits (edge e) (k_ends e)
  --> o : k_cut ≤ k_src e ∨ k_src e < n / 2
  --> p : if k_op e = 0 then k_sig (k_port (k_src e) (k_fs e + (k_fd e + n))) = k_sig n else k_virt (n / 2) = 0
  --> ⊢ Words (K x 0) (fun x => ↑(k_eweight x e n)) ((fl (k_fd e + n)) (lker x (edge e) (k_ends e))) ∧ k_src e < k_nodes ∧ (k_port (k_src e) (k_fs e + (k_fd e + n)) < n ∨ k_virt (k_src e) = 0) ∧ if k_op e = 0 then ((Op x (k_sig n)) ((fl (k_fd e + n)) (lker x (edge e) (k_ends e)))) ((fl (k_fs e + (k_fd e + n))) (Y (k_src e))) = (fl (k_fs e + (k_fd e + n))) (Y (k_src e)) else k_virt (n / 2) = 0
  refine ⟨words_weight (.inr fit.2.2) _ 0, t.src, by have := Order.virt (k_src e) t.src; unfold k_port; omega, ?_⟩
  --> ⊢ if k_op e = 0 then ((Op x (k_sig n)) ((fl (k_fd e + n)) (lker x (edge e) (k_ends e)))) ((fl (k_fs e + (k_fd e + n))) (Y (k_src e))) = (fl (k_fs e + (k_fd e + n))) (Y (k_src e)) else k_virt (n / 2) = 0
  split_ifs at p ⊢ with z; swap; /-> z : ¬k_op e = 0;  p : k_virt (n / 2) = 0  ⊢ k_virt (n / 2) = 0 -/ exact p
  --> z : k_op e = 0;  p : k_sig (k_port (k_src e) (k_fs e + (k_fd e + n))) = k_sig n
  --> ⊢ ((Op x (k_sig n)) ((fl (k_fd e + n)) (lker x (edge e) (k_ends e)))) ((fl (k_fs e + (k_fd e + n))) (Y (k_src e))) = (fl (k_fs e + (k_fd e + n))) (Y (k_src e))
  have m := fl_mem (u := k_src e) t.src (k_fs e + (k_fd e + n)) (hY _ t.src)
  --> m : (fl (k_fs e + (k_fd e + n))) (Y (k_src e)) ∈ supp x (k_sig (k_port (k_src e) (0 + (k_fs e + (k_fd e + n)))))
  rw [zero_add, p, ← sg_self] at m
  --> m : (fl (k_fs e + (k_fd e + n))) (Y (k_src e)) ∈ supp x (sg (n / 2) n)
  replace m := fl_mem hn (k_fd e + n) m
  --> m : (fl (k_fd e + n)) ((fl (k_fs e + (k_fd e + n))) (Y (k_src e))) ∈ supp x (k_sig (k_port (n / 2) (n + (k_fd e + n))))
  rw [← fl_fl (k_fs e), fl_self, k_port, show (n + (k_fd e + n)) % 2 = k_fd e % 2 by omega, ← d] at m
  --> m : (fl (k_fs e)) (Y (k_src e)) ∈ supp x (k_sig (2 * k_dst e + k_fd e % 2))
  rw [← sg_self, ← d]
  --> ⊢ ((Op x (sg (k_dst e) n)) …) … = …
  refine (fl_actS t.dst rfl).symm.trans ?_
  --> ⊢ (fl n) (actS x (edge e) (k_ends e) (Y (k_src e))) = (fl (k_fs e + (k_fd e + n))) (Y (k_src e))
  rw [actS, lker_id t fit z, Op_id hx (by exact m), fl_fl, fl_fl]; /-> ⊢ (fl ((edge e).fs + ((edge e).fd + n))) (Y (k_src e)) = (fl (k_fs e + (k_fd e + n))) (Y (k_src e)) -/ rfl

omit [Cert] in
theorem port_Sg : port (Sg Y) n = ∑ i ∈ range (k_dfan n), k_dcoef n i • port Y (k_mate n i) := by
  rw [port]; /-> ⊢ (fl n) (Sg Y (n / 2)) = ∑ i ∈ range (k_dfan n), k_dcoef n i • port Y (k_mate n i) -/ simp [Sg, duals, sum_Ico_eq_sum_range, k_dfan, k_dcoef, k_mate, ratio_eq, fl_fl]

theorem mate (hn : n / 2 < k_nodes) {i} (hi : i ∈ range (k_dfan n)) : k_mate n i / 2 < k_nodes ∧ k_sig (k_mate n i) = k_sig n :=
  have h := ite_eq_one.1 ((Word.port n (by omega)).2.2.2 i (mem_range.1 hi))
  ⟨(port_div ..).trans_lt h.1, h.2.2.2⟩

theorem Sg_mem (hY : Y ∈ Fam x) (hn : n / 2 < k_nodes) : port (Sg Y) n ∈ supp x (k_sig n) :=
  port_Sg ▸ Submodule.sum_smul_mem _ _ fun _ hi => (mate hn hi).2 ▸ port_mem hY (mate hn hi).1

theorem form_ports : 2 * form x H P Q = ∑ n ∈ range (2 * k_nodes), inner x H (k_sig n) (port (Sg P) n) (port Q n) := by
  have h (N) (f : ℕ → ℝ) : 2 * ∑ u ∈ range N, f u = ∑ n ∈ range (2 * N), f (n / 2) := by
    induction N <;> simp [mul_add, sum_range_succ, Nat.mul_add_div, *]; /-> a✝ : 2 * ∑ u ∈ range n✝, f u = ∑ n ∈ range (2 * n✝), f (n / 2)  ⊢ ∑ n ∈ range (2 * n✝), f (n / 2) + 2 * f n✝ = ∑ n ∈ range (2 * n✝), f (n / 2) + f n✝ + f n✝ -/ ring
  exact (h ..).trans (sum_congr rfl fun n hn => sg_self n ▸ inner_fl (by simp at hn; omega) n)

theorem symm (hx : x ≠ 0) (hQ : Q ∈ Fam x) (hY : Y ∈ Fam x)
    (h : ∀ u < k_nodes, if k_virt u = 0 then Y u = Q u ∧ Z u = MS x Y u - Y u else Y u = MS x Y u) (H P) (hP : P ∈ Fam x) :
    2 * form x H P Z = LS x H P Q + LS x H Q P := by
  let A (i : Var) (F : Fn) : Fn := i.1.casesOn (port Q i.2) fun _ w => app (K x 0 w) F
  let R := Sp (Below 3) mono fun w => dot H (port P w.head!.2) (w.tail.foldr A 0)
  have mul {g J e F} (w : Words (K x 0) g J) (h : Rep A 0 e F) := Rep.mul (χ := List.foldr A 0) w h app (part · 1) (1 :: ·, 0)
  --> mul : ∀ {g : Draw → ℝ} {J : Ker} {e : Draw → ℝ} {F : Fn}, Words (K x 0) g J → Rep A 0 e F → Sp (Below (0 + 2)) mono (List.foldr A 0) (fun d => g (part d 1) * e d) ((app J) F)
  have top {g G e F} (w : Sp (fun _ => True) (fun j d => k_rand d j) (port P) g G) (h : Rep A 1 e F) : R (fun d => g (part d 2) * e d) (dot H G F) :=
    Rep.mul w h (dot H) (part · 2) ([2], ·)
  have base {n} (hn : n / 2 < k_nodes) (v : k_virt (n / 2) = 0) : Rep A 0 (k_rand · n) (port Y n) := by
    rw [port, ((if_pos v).mp (h _ hn)).1]; /-> ⊢ Rep A 0 (fun x => ↑(k_rand x n)) ((fl n) (Q (n / 2))) -/ exact .base n
  have hat (n) (hn : n / 2 < k_nodes) : Rep A 0 (k_symm.H' · n) (port Y n) := by
    induction n using Nat.strong_induction_on with | _ n ih
    --> ih : ∀ m < n, m / 2 < k_nodes → Rep A 0 (fun x => k_symm.H' x m) (port Y m)
    simp only [k_symm.H'.eq _ n]
    --> ⊢ Rep A 0 (fun x => if k_virt (n / 2) = 0 then ↑(k_rand x n) else ∑ x_1 ∈ range (k_fan n), k_ecoef n x_1 * if k_pred n x_1 < n then k_symm.H' x (k_pred n x_1) else ↑(k_rand x (k_pred n x_1))) (port Y n)
    split_ifs with v
    --> v : k_virt (n / 2) = 0  ⊢ Rep A 0 (fun x => ↑(k_rand x n)) (port Y n)
    · exact base hn v
    --> v : ¬k_virt (n / 2) = 0  ⊢ Rep A 0 (fun x => …) (port Y n)
    obtain ⟨J, e, w⟩ := port_MS hx hY hn
    --> J : ℕ → Ker
    --> e : port (MS x Y) n = ∑ i ∈ range (k_fan n), k_ecoef n i • ((Op x (k_sig n)) (J i)) (port Y (k_pred n i))
    --> w : ∀ i ∈ range (k_fan n), Words (K x 0) (fun x => ↑(k_eweight x (k_in n i) n)) (J i) ∧ k_pred n i / 2 < k_nodes ∧ (k_pred n i < n ∨ k_virt (k_pred n i / 2) = 0) ∧ if k_op (k_in n i) = 0 then ((Op x (k_sig n)) (J i)) (port Y (k_pred n i)) = port Y (k_pred n i) else k_virt (n / 2) = 0
    rw [port, (if_neg v).mp (h _ hn), ← port, e]
    --> ⊢ Rep A 0 … (∑ i ∈ range (k_fan n), k_ecoef n i • ((Op x (k_sig n)) (J i)) (port Y (k_pred n i)))
    refine .sum fun i hi => .smul _ ?_
    --> i : ℕ;  hi : i ∈ range (k_fan n)
    --> ⊢ Sp (Below (0 + 1)) mono (List.foldr A 0) (fun x => if k_pred n i < n then k_symm.H' x (k_pred n i) else ↑(k_rand x (k_pred n i))) (((Op x (k_sig n)) (J i)) (port Y (k_pred n i)))
    obtain ⟨-, a, b, c⟩ := w i hi
    --> a : k_pred n i / 2 < k_nodes;  b : k_pred n i < n ∨ k_virt (k_pred n i / 2) = 0
    --> c : if k_op (k_in n i) = 0 then ((Op x (k_sig n)) (J i)) (port Y (k_pred n i)) = port Y (k_pred n i) else k_virt (n / 2) = 0
    simp only [v, if_false_right] at c
    --> c : k_op (k_in n i) = 0 ∧ ((Op x (k_sig n)) (J i)) (port Y (k_pred n i)) = port Y (k_pred n i)
    rw [c.2]; split_ifs with l
    --> l : k_pred n i < n
    --> ⊢ Sp (Below (0 + 1)) mono (List.foldr A 0) (fun x => k_symm.H' x (k_pred n i)) (port Y (k_pred n i))
    exacts [ih _ l a, base a (b.resolve_left l)]
  have row (n) (hn : n ∈ range (2 * k_nodes)) : R (k_symm.row · n) (inner x H (k_sig n) (port (Sg P) n) (port Z n)) := by
    replace hn : n / 2 < k_nodes := by simp at hn; /-> hn : n < 2 * k_nodes -/ omega
    obtain v | ⟨-, -, v⟩ := (Order.virt _ hn).2; swap
    --> v : k_dual (n / 2 + 1) = k_dual (n / 2)
    · simpa [k_symm.row, port_Sg, k_fan, k_dfan, v] using .zero
    --> v : k_virt (n / 2) = 0
    obtain ⟨J, e, w⟩ := port_MS hx hY hn
    --> J : ℕ → Ker
    --> e : port (MS x Y) n = ∑ i ∈ range (k_fan n), k_ecoef n i • ((Op x (k_sig n)) (J i)) (port Y (k_pred n i))
    --> w : ∀ i ∈ range (k_fan n), Words (K x 0) (fun x => ↑(k_eweight x (k_in n i) n)) (J i) ∧ k_pred n i / 2 < k_nodes ∧ (k_pred n i < n ∨ k_virt (k_pred n i / 2) = 0) ∧ if k_op (k_in n i) = 0 then ((Op x (k_sig n)) (J i)) (port Y (k_pred n i)) = port Y (k_pred n i) else k_virt (n / 2) = 0
    refine (top (.sum fun i _ => .smul (k_dcoef n i) (.atom (k_mate n i) trivial))
      (.sub (.sum fun i hi => .smul (k_ecoef n i) (mul (w i hi).1 (hat _ (w i hi).2.1))) (mul (words_hash _) (hat n hn)))).of (fun _ => rfl) ?_
    --> ⊢ … (port Z n) = ((dot H) (∑ i ∈ range (k_dfan n), k_dcoef n i • port P (k_mate n i))) (∑ i ∈ range (k_fan n), k_ecoef n i • (app (J i)) (port Y (k_pred n i)) - (app (K x 0 (dec 16 (k_id (k_sig n))))) (port Y n))
    rw [← port_Sg, port.eq_1 Z, ((if_pos v).mp (h _ hn)).2]
    --> ⊢ … ((fl n) (MS x Y (n / 2) - Y (n / 2))) = ((dot H) (port (Sg P) n)) …
    simp only [map_sub, ← port.eq_1, e, map_sum, map_smul, ← inner_Op (Sg_mem hP hn), Op_id hx (port_mem hY hn)]
  have bonds (f t) : R (∑ b ∈ range k_bonds, k_bond · b f t) (LS x H (if t = 0 then P else Q) (if t = 0 then Q else P)) := by
    refine .sum fun b hb => .sum fun a ha => .sum fun c hc => ?_
    --> b : ℕ;  hb : b ∈ range k_bonds;  a : ℕ;  ha : a ∈ range (k_bnw b);  c : ℕ;  hc : c ∈ range (k_bnv b)
    --> ⊢ (long)
    by_cases z : k_bc (k_bmat b + a * k_bnv b + c) = 0
    --> z : k_bc (k_bmat b + a * k_bnv b + c) = 0  ⊢ (long)
    · simpa [z, bcoef, signed] using .zero
    --> z : ¬k_bc (k_bmat b + a * k_bnv b + c) = 0  ⊢ (long)
    obtain ⟨ty, fit, s⟩ := in_bond hb ha hc z
    --> ty : Link.Typed 1 (bond b a c);  fit : Fits (bond b a c) (k_bends b)
    --> s : sg (bond b a c).dst (bond b a c).fd = k_bsig b  ⊢ (long)
    simp only [if_neg z, ← s, ratio_eq]
    refine .smul _ ((top (.atom _ trivial) (mul (words_weight (.inr fit.2.2) _ t) (.base _))).of (fun _ => rfl) ?_)
    rw [inner_fl ty.dst ((bond b a c).fd + f), fl_actS (f := f) ty.dst (by omega), inner_Op]
    · split_ifs <;> simp only [A, port_port, dot_tr] <;> rfl
    --> ⊢ (fl ((bond b a c).fd + f)) ((if t = 0 then P else Q) (bond b a c).dst) ∈ supp x (sg (bond b a c).dst ((bond b a c).fd + f))
    · simpa using fl_mem ty.dst _ ((ite_mem.2 ⟨fun _ => hP, fun _ => hQ⟩ : (if t = 0 then P else Q) ∈ _) _ ty.dst)
  have := Rep.eq (.smul 2 (.sum row)) (.sum (s := range 4) fun g _ => bonds (g % 2) (g / 2)) (by omega)
    ((job 2).mono fun d (h : k_symm d = 0) => by simpa [k_symm.eq] using h)
  --> this : 2 • ∑ i ∈ range (2 * k_nodes), ((inner x H (k_sig i)) (port (Sg P) i)) (port Z i) = ∑ i ∈ range 4, LS x H (if i / 2 = 0 then P else Q) (if i / 2 = 0 then Q else P)
  simp [← form_ports, sum_range_succ] at this
  --> this : 2 * (2 * form x H P Z) = LS x H P Q + LS x H P Q + LS x H Q P + LS x H Q P
  linarith

theorem box_id {e} (hx : x ≠ 0) (he : e < k_boxes) (z : k_isop e = 0) (s : Sure (k_finite · = 0)) :
    cone x e (k_points e) = K x 0 (dec 16 (k_id (k_ssig (k_head e)))) := by
  replace s := s.mono fun d h => sum_eq_zero_iff.1 h _ (mem_range.2 he)
  --> s : Sure fun d => (if if k_isop e = 0 then k_box (part d 1) e = k_hash (part d 1) (k_id (k_ssig (k_head e))) else k_box (part d 1) e < 1152921504606846976 then 0 else 1) = 0
  simp [z] at s
  --> s : Sure fun d => k_box (part d 1) e = k_hash (part d 1) (k_id (k_ssig (k_head e)))
  let A (i : Var) (F : Ker) : Ker := i.1.casesOn 1 fun _ w => K x 0 w * F
  have mul {g J} (w : Words (K x 0) g J) := Rep.mul (χ := List.foldr A 0) w (.base (A := A) 0) (.mul ℝ Ker) (part · 1) (1 :: ·, 0) (k := 0)
  --> mul : ∀ {g : Draw → ℝ} {J : Ker}, Words (K x 0) g J → Sp (Below (0 + 2)) mono (List.foldr A 0) (fun d => g (part d 1) * ↑(rv ([], 0) d)) (((LinearMap.mul ℝ Ker) J) (A ([], 0) 0))
  have lt (d w) : k_hash d w < 2 ^ 60 := by
    fun_induction k_hash d w
    --> ⊢ k_rand d✝ 0 < 2 ^ 60
    exacts [(Nat.mod_lt _ (by omega)).trans (by omega), ‹_›]
  simpa [A] using Rep.eq (mul (words_box hx he (s.ex.choose_spec.trans_lt (lt ..)))) (mul (words_hash _)) (by omega) (s.mono fun _ h => by rw [h])

theorem sweep (hx : x ≠ 0) (hY : Y ∈ Fam x) (h : ∀ u < k_cut, MS x Y u = Y u) :
    (∀ n ∈ range (2 * k_nodes), k_cut ≤ n / 2 → port (MS x Y) n = encS x (decS x (port Y)) n) ∧ ∀ p ∈ range 22,
    ∑ n ∈ range (2 * k_nodes), (if k_cut ≤ n / 2 then ∑ i ∈ range (k_entry (n + 1) - k_entry n), if k_ep (k_entry n + i) = p then
      k_ec (k_entry n + i) • Op x (k_col p) (ker x (k_ops + k_eop (k_entry n + i)) 0 0 0 0) (port (Sg Y) n) else 0 else 0) =
    ∑ q ∈ range 22, (c_J p q : ℝ) • decS x (port Y) q := by
  let X (n) := if n / 2 < k_nodes then port Y n else 0
  have hX (n) : X n ∈ supp x (k_sig n) := ite_mem.2 ⟨port_mem hY, fun _ => zero_mem _⟩
  let A (i : Var) (F : Fn) : Fn := i.1.casesOn (X i.2) fun _ w => Op x w.head! (K x 0 w.tail) F
  have mul {g J e F k s} (w : Words (K x 0) g J) (h : Rep A (k - 1) e F) (hk : 0 < k) : Rep A k (fun d => g (part (part d k) s) * e d) (Op x s J F) :=
    have k + 1 := k; Rep.mul w h _ (fun d => part (part d (k + 1)) s) ((k + 1) :: s :: ·, 0)
  have base {k n} (hn : n / 2 < k_nodes) : Rep A k (k_rand · n) (port Y n) := (Rep.base n).of (fun _ => rfl) (if_pos hn).symm
  have flat (n k) (hn : n / 2 < k_nodes) (o : n / 2 < k_cut ∨ k_layer (n / 2) < k) : Rep A k (k_sweep.V' · n k) (port (MS x Y) n) := by
    induction n using Nat.strong_induction_on generalizing k with | _ n ih
    --> ih : ∀ m < n, ∀ (k : ℕ), m / 2 < k_nodes → m / 2 < k_cut ∨ k_layer (m / 2) < k → Rep A k (fun x => k_sweep.V' x m k) (port (MS x Y) m)
    have rd {m} (j) (hm : m / 2 < k_nodes) : Rep A j (fun d => if m < n ∧ m / 2 < k_cut then k_sweep.V' d m j else k_rand d m) (port Y m) := by
      split_ifs with c
      --> c : m < n ∧ m / 2 < k_cut  ⊢ Rep A j (fun d => k_sweep.V' d m j) (port Y m)
      exacts [(ih m c.1 j hm (.inl c.2)).of (fun _ => rfl) (congrArg _ (h _ c.2).symm), base hm]
    simp only [k_sweep.V'.eq _ n]
    split_ifs
    --> h✝ : k ≤ k_layer (n / 2)  ⊢ Rep A k (fun x => ↑(k_rand x n)) (port (MS x Y) n)
    · rw [port, h _ (by omega)]; /-> ⊢ Rep A k (fun x => ↑(k_rand x n)) ((fl n) (Y (n / 2))) -/ exact base hn
    --> h✝ : ¬k ≤ k_layer (n / 2)  ⊢ (long)
    obtain ⟨J, e, w⟩ := port_MS hx hY hn
    --> J : ℕ → Ker
    --> e : port (MS x Y) n = ∑ i ∈ range (k_fan n), k_ecoef n i • ((Op x (k_sig n)) (J i)) (port Y (k_pred n i))
    --> w : ∀ i ∈ range (k_fan n), Words (K x 0) (fun x => ↑(k_eweight x (k_in n i) n)) (J i) ∧ k_pred n i / 2 < k_nodes ∧ (k_pred n i < n ∨ k_virt (k_pred n i / 2) = 0) ∧ if k_op (k_in n i) = 0 then ((Op x (k_sig n)) (J i)) (port Y (k_pred n i)) = port Y (k_pred n i) else k_virt (n / 2) = 0
    --> ⊢ (long)
    refine e ▸ .sum fun i hi => .smul _ ?_
    --> i : ℕ;  hi : i ∈ range (k_fan n)  ⊢ (long)
    obtain ⟨w, a, -, c⟩ := w i hi
    --> w : Words (K x 0) (fun x => ↑(k_eweight x (k_in n i) n)) (J i);  a : k_pred n i / 2 < k_nodes
    --> c : if k_op (k_in n i) = 0 then ((Op x (k_sig n)) (J i)) (port Y (k_pred n i)) = port Y (k_pred n i) else k_virt (n / 2) = 0
    --> ⊢ (long)
    split_ifs at c with z
    --> z : k_op (k_in n i) = 0;  c : ((Op x (k_sig n)) (J i)) (port Y (k_pred n i)) = port Y (k_pred n i)
    --> ⊢ (long)
    · simp only [if_pos z, c]; /-> ⊢ Sp (Below (k + 1)) mono (List.foldr A 0) (fun x => if k_from (k_in n i) n < n ∧ k_from (k_in n i) n / 2 < k_cut then k_sweep.V' x (k_from (k_in n i) n) k else ↑(k_rand x (k_from (k_in n i) n))) (port Y (k_pred n i)) -/ exact rd _ a
    --> z : ¬k_op (k_in n i) = 0;  c : k_virt (n / 2) = 0  ⊢ (long)
    · simp only [if_neg z]; /-> ⊢ Sp (Below (k + 1)) mono (List.foldr A 0) (fun x => ↑(k_eweight (part (part x k) (k_sig n)) (k_in n i) n) * if k_from (k_in n i) n < n ∧ k_from (k_in n i) n / 2 < k_cut then k_sweep.V' x (k_from (k_in n i) n) (k - 1) else ↑(k_rand x (k_from (k_in n i) n))) (((Op x (k_sig n)) (J i)) (port Y (k_pred n i))) -/ exact mul w (rd _ a) (by omega)
  have ref (n k) (hn : n < k_total) (o : ¬ (k < k_lo (k_shape n) ∨ k_hi (k_shape n) < k)) : Rep A k (k_sweep.W' · n k) (net x X n) := by
    induction n using Nat.strong_induction_on generalizing k with | _ n ih
    --> ih : ∀ m < n, ∀ (k : ℕ), m < k_total → ¬(k < k_lo (k_shape m) ∨ k_hi (k_shape m) < k) → Rep A k (fun x => k_sweep.W' x m k) (net x X m)
    rw [net]
    --> ⊢ Rep A k (fun x => k_sweep.W' x n k) (if n < k_inputs then X (k_iport n) else ∑ i ∈ range (k_deg n), if k_arg n i < n then k_coef n i • ((Op x (k_ssig (k_shape n))) (cone x (k_via n i) (k_points (k_via n i)))) (net x X (k_arg n i)) else 0)
    simp only [k_sweep.W'.eq _ n, if_neg o]
    --> ⊢ Rep A k (fun x => if n < k_inputs then ↑(k_rand x (k_iport n)) else ∑ i ∈ range (k_deg n), if k_arg n i < n then k_coef n i * if k_isop (k_via n i) = 0 then k_sweep.W' x (k_arg n i) k else ↑(k_sweep.B x (k_via n i) k) * k_sweep.W' x (k_arg n i) (k - 1) else 0) …
    refine .ite (fun _ => Rep.base _) fun _ => .sum fun i hi => .ite fun l => .smul _ ?_
    --> x✝ : ¬n < k_inputs;  i : ℕ;  hi : i ∈ range (k_deg n);  l : k_arg n i < n
    --> ⊢ Sp (Below (k + 1)) mono (List.foldr A 0) (fun x => …) (… (net x X (k_arg n i)))
    obtain ⟨he, -, b, lo, hi, s⟩ := linked hn hi
    --> he : k_via n i < k_boxes;  b : k_head (k_via n i) = k_shape n
    --> lo : k_lo (k_shape (k_arg n i)) + k_isop (k_via n i) ≤ k_lo (k_shape n)
    --> hi : k_hi (k_shape n) ≤ k_hi (k_shape (k_arg n i)) + k_isop (k_via n i)
    --> s : k_isop (k_via n i) = 1 ∨ k_isop (k_via n i) = 0 ∧ k_ssig (k_shape (k_arg n i)) = k_ssig (k_shape n)
    obtain ⟨d, f⟩ : ∃ d, k_finite d = 0 := (job 3).ex
    replace ih k := ih _ l k (l.trans hn)
    --> ih : ∀ (k : ℕ), ¬(k < k_lo (k_shape (k_arg n i)) ∨ k_hi (k_shape (k_arg n i)) < k) → Rep A k (fun x => k_sweep.W' x (k_arg n i) k) (net x X (k_arg n i))
    obtain s | ⟨s, e⟩ := s <;> simp only [k_sweep.B, s, b, o, if_true, one_ne_zero, or_self, if_false]
    --> s : k_isop (k_via n i) = 1
    --> ⊢ Sp (Below (k + 1)) mono (List.foldr A 0) (fun x => ↑(k_box (part (part x k) (k_ssig (k_shape n))) (k_via n i)) * k_sweep.W' x (k_arg n i) (k - 1)) …
    · exact mul (words_box hx he (by simpa [s] using sum_eq_zero_iff.1 f _ (mem_range.2 he))) (ih _ (by omega)) (by omega)
    --> s : k_isop (k_via n i) = 0;  e : k_ssig (k_shape (k_arg n i)) = k_ssig (k_shape n)
    --> ⊢ Sp (Below (k + 1)) mono (List.foldr A 0) (fun x => k_sweep.W' x (k_arg n i) k) …
    rw [box_id hx he s (job 3), b, ← e, Op_id hx (net_mem hX (l.trans hn))]
    --> ⊢ Sp (Below (k + 1)) mono (List.foldr A 0) (fun x => k_sweep.W' x (k_arg n i) k) (net x X (k_arg n i))
    exact ih _ (by omega)
  have zero (n) : Rep A (k_top + 1) (k_sweep.Z · n) (0 : Fn) := by
    unfold k_sweep.Z
    --> ⊢ Rep A (k_top + 1) (fun x => if n < k_total ∧ k_zero n ≠ 0 then k_sweep.W' x n (k_top + 1) else 0) 0
    split_ifs with c; swap; /-> c : ¬(n < k_total ∧ k_zero n ≠ 0)  ⊢ Rep A (k_top + 1) (fun x => 0) 0 -/ exact Sp.zero
    --> c : n < k_total ∧ k_zero n ≠ 0  ⊢ Rep A (k_top + 1) (fun x => k_sweep.W' x n (k_top + 1)) 0
    refine (em _).elim (fun o => Sp.of .zero (fun _ => (k_sweep.W'.eq ..).trans (if_pos o)) rfl) fun o => ?_
    --> o : ¬(k_top + 1 < k_lo (k_shape n) ∨ k_hi (k_shape n) < k_top + 1)
    exact net_zero hX hx (fun m _ => by simpa [k_job] using job (m + 4)) c.1 c.2 ▸ ref _ _ c.1 o
  obtain ⟨t0, t1, lay⟩ := Cert.top
  --> t0 : 0 < k_top;  t1 : k_top < 30;  lay : ∀ u < k_nodes, k_layer u ≤ k_top
  have dec (p k) : Rep A (k_top + k) (k_sweep.E · p k) (decS x (port Y) p) := .sum fun e he => .ite fun _ =>
    .smul _ (mul (words_weight (.inl rfl) 0 0) (base ((port_div ..).trans_lt (Face.dec e (mem_range.1 he)).2.2.1)) (by omega))
  have s := (job 1).mono fun d (h : k_sweep d = 0) => Nat.add_eq_zero_iff.1 ((k_sweep.eq d).symm.trans h)
  --> s : Sure fun d => (∑ n ∈ range (2 * k_nodes), if k_cut ≤ n / 2 then k_sweep.forth d n else 0) = 0 ∧ ∑ p ∈ range 22, k_sweep.back d p = 0
  simp only [sum_eq_zero_iff, k_sweep.forth, k_sweep.back, ite_eq_right_iff, ite_eq_left_iff, one_ne_zero, imp_false, not_not] at s
  refine ⟨fun n hn c => ?_, fun p hp => Rep.eq (k := k_top + 1) (φ := List.foldr A 0) ?_ ?_ (by omega) (s.mono fun d h => h.2 p hp)⟩
  --> n : ℕ;  hn : n ∈ range (2 * k_nodes);  c : k_cut ≤ n / 2
  --> ⊢ port (MS x Y) n = encS x (decS x (port Y)) n
  · have l : n / 2 < k_nodes := by simp at hn; omega
    refine Rep.eq (flat n _ l (.inr (Nat.lt_add_one_of_le (lay _ l)))) (.sum fun i _ => ?_) (by omega) (s.mono fun d h => h.1 n hn c)
    --> i : ℕ;  x✝ : i ∈ range (k_entry (n + 1) - k_entry n)
    --> ⊢ Sp (Below (k_top + 1 + 1)) mono (List.foldr A 0) (fun d => k_sweep.enc d (k_entry n + i) (k_sig n) 1 (k_sweep.E d (k_ep (k_entry n + i)) 0) + k_sweep.Z d (k_sums + (k_entry n + i))) (k_ec (k_entry n + i) • ((Op x (k_sig n)) (tr (ker x (k_ops + k_eop (k_entry n + i)) 0 0 0 0))) (decS x (port Y) (k_ep (k_entry n + i))))
    exact (((mul (words_weight (.inl rfl) 0 1) (dec _ 0) k_top.succ_pos).smul _).add (zero _)).of (fun _ => rfl) (add_zero _).symm
  --> p : ℕ;  hp : p ∈ range 22
  --> ⊢ Sp (Below (k_top + 1 + 1)) mono (List.foldr A 0) (fun d => ∑ n ∈ range (2 * k_nodes), if k_cut ≤ n / 2 then ∑ i ∈ range (k_entry (n + 1) - k_entry n), if k_ep (k_entry n + i) = p then k_sweep.enc d (k_entry n + i) (k_col p) 0 (k_sweep.dual d n) else 0 else 0) …
  · refine .sum fun n hn => .ite fun _ => .sum fun i _ => .ite fun _ => .smul _ (mul (words_weight (.inl rfl) 0 0) ?_ (by omega))
    --> n : ℕ;  hn : n ∈ range (2 * k_nodes);  x✝² : k_cut ≤ n / 2;  i : ℕ
    --> x✝¹ : i ∈ range (k_entry (n + 1) - k_entry n);  x✝ : k_ep (k_entry n + i) = p
    --> ⊢ Rep A (k_top + 1 - 1) (fun d => k_sweep.dual d n) (port (Sg Y) n)
    refine port_Sg ▸ .sum fun i hi => .smul _ ?_
    --> x✝¹ : i✝ ∈ range (k_entry (n + 1) - k_entry n);  x✝ : k_ep (k_entry n + i✝) = p
    --> hi : i ∈ range (k_dfan n)
    --> ⊢ Sp (Below (k_top + 1 - 1 + 1)) mono (List.foldr A 0) (fun d => k_sweep.ext d (k_mate n i)) (port Y (k_mate n i))
    have l := (mate (by simp at hn; omega) hi).1
    --> l : k_mate n i / 2 < k_nodes
    unfold k_sweep.ext
    --> ⊢ Sp (Below (k_top + 1 - 1 + 1)) mono (List.foldr A 0) (fun d => if k_mate n i / 2 < k_cut then k_sweep.V' d (k_mate n i) k_top else ↑(k_rand d (k_mate n i))) (port Y (k_mate n i))
    split_ifs with c
    --> c : k_mate n i / 2 < k_cut
    --> ⊢ Sp (Below (k_top + 1 - 1 + 1)) mono (List.foldr A 0) (fun d => k_sweep.V' d (k_mate n i) k_top) (port Y (k_mate n i))
    exacts [(flat _ _ l (.inl c)).of (fun _ => rfl) (congrArg _ (h _ c).symm), base l]
  --> p : ℕ;  hp : p ∈ range 22
  --> ⊢ Sp (Below (k_top + 1 + 1)) mono (List.foldr A 0) (fun d => ∑ q ∈ range 22, ↑(c_J p q) * (k_sweep.E d q 1 + k_sweep.Z d (k_sums + 14 * c_nruns q + q - k_base (c_nruns q) - 70))) (∑ q ∈ range 22, ↑(c_J p q) • decS x (port Y) q)
  · exact .sum fun q _ => .smul _ (((dec q 1).add (zero _)).of (fun _ => rfl) (add_zero _).symm)

def only (p : ℕ → Prop) [DecidablePred p] (Y : ℕ → Fn) (u : ℕ) : Fn := if p u then Y u else 0

def BS (x : ℝ) (H : ℕ) (φ ψ : ℕ → Fn) : ℝ := ∑ p ∈ range 22, inner x H (k_col p) (φ p) (∑ q ∈ range 22, (c_J p q : ℝ) • ψ q)

omit [Cert] in
theorem decS_mem : decS x Y p ∈ supp x (k_col p) := sum_mem fun _ _ => ite_mem.2 ⟨fun _ => Submodule.smul_mem _ _ Op_mem, fun _ => zero_mem _⟩

theorem pairing (hx : x ≠ 0) (hP : P ∈ Fam x) (hQ : Q ∈ Fam x) (a : ∀ u < k_cut, MS x P u = P u) (b : ∀ u < k_cut, MS x Q u = Q u) (H) :
    BS x H (decS x (port Q)) (decS x (port P)) = 2 * form x H P (only (k_cut ≤ ·) (MS x Q)) := by
  rw [BS, sum_congr rfl fun p hp => by rw [← (sweep hx hP a).2 p hp, map_sum], sum_comm, form_ports]
  --> ⊢ ∑ y ∈ range (2 * k_nodes), ∑ x_1 ∈ range 22, ((inner x H (k_col x_1)) (decS x (port Q) x_1)) (if k_cut ≤ y / 2 then ∑ i ∈ range (k_entry (y + 1) - k_entry y), if k_ep (k_entry y + i) = x_1 then k_ec (k_entry y + i) • ((Op x (k_col x_1)) (ker x (k_ops + k_eop (k_entry y + i)) 0 0 0 0)) (port (Sg P) y) else 0 else 0) = ∑ n ∈ range (2 * k_nodes), ((inner x H (k_sig n)) (port (Sg P) n)) (port … n)
  refine sum_congr rfl fun n hn => ?_
  --> n : ℕ;  hn : n ∈ range (2 * k_nodes)
  --> ⊢ ∑ x_1 ∈ range 22, … (if k_cut ≤ n / 2 then ∑ i ∈ range (k_entry (n + 1) - k_entry n), if k_ep (k_entry n + i) = x_1 then k_ec (k_entry n + i) • ((Op x (k_col x_1)) (ker x (k_ops + k_eop (k_entry n + i)) 0 0 0 0)) (port (Sg P) n) else 0 else 0) = …
  rw [port.eq_1 (only _ _), only]
  --> ⊢ … = … ((fl n) (if k_cut ≤ n / 2 then MS x Q (n / 2) else 0))
  split_ifs with c; swap; /-> c : ¬k_cut ≤ n / 2  ⊢ ∑ x_1 ∈ range 22, … 0 = … ((fl n) 0) -/ simp
  --> c : k_cut ≤ n / 2
  --> ⊢ ∑ x_1 ∈ range 22, … (∑ i ∈ range (k_entry (n + 1) - k_entry n), …) = … ((fl n) (MS x Q (n / 2)))
  simp only [← port.eq_1, (sweep hx hQ b).1 n hn c, encS, map_sum, sum_comm (s := range 22), apply_ite (inner x H _ _), map_zero, map_smul,
    inner_Op decS_mem, inner_Op (Sg_mem (n := n) hP (by simp at hn; omega)), dot_tr, sum_ite_eq]
  exact sum_congr rfl fun _ _ => if_pos (mem_range.2 (Nat.mod_lt _ (by omega)))

theorem decS_congr (h : ∀ n, k_cut ≤ n / 2 → n / 2 < k_nodes → P n = Q n) : decS x P = decS x Q :=
  funext fun p => sum_congr rfl fun e he => by rw [h] <;> simp [k_pport, Face.dec e (mem_range.1 he)]

theorem identities (hx : x ≠ 0) (hZ : Z ∈ Fam x) {D : ℕ → ℕ → Fn} (hD : ∀ k, D k ∈ Fam x) (cut : ∀ u, k_cut ≤ u → D 2 u = D 1 u)
    (step : ∀ k < 3, ∀ u < k_nodes, (k = 2 → u < k_cut) → D k u = MS x Z u - Z u + ∑ e ∈ ins u with Active k e, coef e • actS x (edge e) (k_ends e) (D k (k_src e))) :
    (∀ q < 22, decS x (port (D 1)) q + decS x (port Z) q = ∑ p ∈ range 22, Op x (k_col q) (dfa x q (Core.init p) 0 0) (decS x (port Z) p)) ∧
    ∀ H, BS x H (decS x (port (D 1))) (decS x (port Z)) - 2 * LS x H Z Z =
      2 * (form x H (only (· < k_cut) (D 1)) (D 0) + form x H (D 2) (only (k_cut ≤ ·) (D 1))) := by
  have add (P Q) : MS x (P + Q) = MS x P + MS x Q := by ext1; /-> x✝ : ℕ  ⊢ MS x (P + Q) x✝ = (MS x P + MS x Q) x✝ -/ simp [MS, actS, sum_add_distrib]
  have mem (p) [DecidablePred p] (k) : Z + only p (D k) ∈ Fam x := add_mem hZ fun u h => ite_mem.2 ⟨fun _ => hD k u h, fun _ => zero_mem _⟩
  replace step (k) (hk : k < 3) (p : ℕ → Prop) [DecidablePred p] (e : ∀ e, Active k e ↔ p (k_src e)) (u) (hu : u < k_nodes) (h : k = 2 → u < k_cut) : MS x (Z + only p (D k)) u = D k u + Z u := by
    rw [step k hk u hu h, add, add_right_comm, sub_add_cancel, sum_filter]
    --> ⊢ (MS x Z + MS x (only p (D k))) u = MS x Z u + ∑ a ∈ ins u, if Active k a then coef a • actS x (edge a) (k_ends a) (D k (k_src a)) else 0
    exact congrArg (MS x Z u + ·) (sum_congr rfl fun _ _ => by simp only [only, e]; /-> x✝ : x✝¹ ∈ ins u  ⊢ coef x✝¹ • actS x (edge x✝¹) (k_ends x✝¹) (if p (k_src x✝¹) then D k (k_src x✝¹) else 0) = if p (k_src x✝¹) then coef x✝¹ • actS x (edge x✝¹) (k_ends x✝¹) (D k (k_src x✝¹)) else 0 -/ split <;> simp [actS])
  have s0 := step 0 (by omega) (k_virt · = 1) (by simp [Active])
  --> s0 : ∀ u < k_nodes, (0 = 2 → u < k_cut) → MS x (Z + only (fun x => k_virt x = 1) (D 0)) u = D 0 u + Z u
  have s1 := step 1 (by omega) (· < k_cut) (by simp [Active])
  --> s1 : ∀ u < k_nodes, (1 = 2 → u < k_cut) → MS x (Z + only (fun x => x < k_cut) (D 1)) u = D 1 u + Z u
  have s2 : ∀ u _ _, MS x (Z + D 2) u = _ := step 2 (by omega) (fun _ => True) (by simp [Active])
  --> s2 : ∀ u < k_nodes, (2 = 2 → u < k_cut) → MS x (Z + D 2) u = D 2 u + Z u
  have le := Data.sizes.2.2.1
  --> le : k_cut ≤ k_nodes
  have hY := mem (· < k_cut) 1
  --> hY : Z + only (fun x => x < k_cut) (D 1) ∈ Fam x
  have hR := sub_mem (add_mem hZ (hD 2)) hY
  --> hR : Z + D 2 - (Z + only (fun x => x < k_cut) (D 1)) ∈ Fam x
  generalize eY : Z + only (· < k_cut) (D 1) = Y at s1 hY hR
  --> Y : ℕ → Fn;  eY : Z + only (fun x => x < k_cut) (D 1) = Y
  --> s1 : ∀ u < k_nodes, (1 = 2 → u < k_cut) → MS x Y u = D 1 u + Z u;  hY : Y ∈ Fam x
  --> hR : Z + D 2 - Y ∈ Fam x
  have a (u) (h : u < k_cut) : MS x Y u = Y u := by rw [s1 u (by omega) (by omega)]; /-> ⊢ D 1 u + Z u = Y u -/ simp [← eY, only, h, add_comm]
  have b (u) (h : u < k_cut) : MS x (Z + D 2 - Y) u = (Z + D 2 - Y) u := by
    simp [eq_sub_of_add_eq (add (_ - Y) Y).symm, a u h, s2 u (by omega) fun _ => h, add_comm]
  refine ⟨fun q hq => ?_, fun H => ?_⟩
  --> q : ℕ;  hq : q < 22
  --> ⊢ decS x (port (D 1)) q + decS x (port Z) q = ∑ p ∈ range 22, ((Op x (k_col q)) (dfa x q (Core.init p) 0 0)) (decS x (port Z) p)
  · rw [← face hx (job 0) _ hq, ← decS_congr (P := port (D 1) + port Z) (Q := encS _ _) fun n c h => ?_]
    --> ⊢ decS x (port (D 1)) q + decS x (port Z) q = decS x (port (D 1) + port Z) q
    · simp [decS, ← sum_add_distrib, ite_add_zero]
    --> n : ℕ;  c : k_cut ≤ n / 2;  h : n / 2 < k_nodes
    --> ⊢ (port (D 1) + port Z) n = encS x (decS x (port Z)) n
    rw [decS_congr (Q := port Y) fun n c _ => by simp only [← eY, port, Pi.add_apply, only, if_neg c.not_gt, add_zero], ← (sweep hx hY a).1 n (by simp; omega) c]
    --> ⊢ (port (D 1) + port Z) n = port (MS x Y) n
    simp [port, s1 _ h]
  --> H : ℕ
  have v (u h) := (Order.virt u h).2
  --> v : ∀ u < k_nodes, k_virt u = 0 ∨ k_virt u = 1 ∧ u < k_cut ∧ k_dual (u + 1) = k_dual u
  have e0 := symm (Z := D 0) hx hZ (mem (k_virt · = 1) 0) (fun u h => by obtain v | v := v u h <;> simp [s0 u h, only, v, add_comm]) H
  --> e0 : ∀ P ∈ Fam x, 2 * form x H P (D 0) = LS x H P Z + LS x H Z P
  have e1 := symm (Z := only (k_cut ≤ ·) (D 1)) hx hY hY (fun u h => ?_) H
  --> e1 : ∀ P ∈ Fam x, 2 * form x H P (only (fun x => k_cut ≤ x) (D 1)) = LS x H P Y + LS x H Y P
  have e2 := symm (Z := only (k_cut ≤ ·) (MS x (Z + D 2 - Y)) - only (k_cut ≤ ·) (D 1)) hx hR hR (fun u h => ?_) H _ hY
  --> e2 : 2 * form x H Y (only (fun x => k_cut ≤ x) (MS x (Z + D 2 - Y)) - only (fun x => k_cut ≤ x) (D 1)) = LS x H Y (Z + D 2 - Y) + LS x H (Z + D 2 - Y) Y
  · have := And.intro (e0 _ hZ) <| And.intro (e0 _ hY) <| And.intro (e1 _ hZ) <| And.intro (e1 _ hR) <| And.intro e2 (pairing hx hY hR a b H)
    subst eY
    --> s1 : ∀ u < k_nodes, (1 = 2 → u < k_cut) → MS x (Z + only (fun x => x < k_cut) (D 1)) u = D 1 u + Z u
    --> hY : Z + only (fun x => x < k_cut) (D 1) ∈ Fam x
    --> hR : Z + D 2 - (Z + only (fun x => x < k_cut) (D 1)) ∈ Fam x
    --> a : ∀ u < k_cut, MS x (Z + only (fun x => x < k_cut) (D 1)) u = (Z + only (fun x => x < k_cut) (D 1)) u
    --> b : ∀ u < k_cut, MS x (Z + D 2 - (Z + only (fun x => x < k_cut) (D 1))) u = (Z + D 2 - (Z + only (fun x => x < k_cut) (D 1))) u
    --> e1 : ∀ P ∈ Fam x, … = LS x H P (Z + only (fun x => x < k_cut) (D 1)) + LS x H (Z + only (fun x => x < k_cut) (D 1)) P
    --> e2 : 2 * form x H (Z + only (fun x => x < k_cut) (D 1)) (only (fun x => k_cut ≤ x) (MS x (Z + D 2 - (Z + only (fun x => x < k_cut) (D 1)))) - only (fun x => k_cut ≤ x) (D 1)) = LS x H (Z + only (fun x => x < k_cut) (D 1)) (Z + D 2 - (Z + only (fun x => x < k_cut) (D 1))) + LS x H (Z + D 2 - (Z + only (fun x => x < k_cut) (D 1))) (Z + only (fun x => x < k_cut) (D 1))
    rw [decS_congr (Q := port (D 1)), decS_congr (P := port (_ + _)) (Q := port Z)] at this
    · have l (P Q Y) : form x H (P + Q) Y = form x H P Y + form x H Q Y ∧ form x H (P - Q) Y = form x H P Y - form x H Q Y ∧
          form x H Y (P - Q) = form x H Y P - form x H Y Q := by simp [form, Sg, sum_add_distrib, smul_sub, mul_sub]
      simp only [(l _ _ _).1, (l _ _ _).2] at this
      obtain ⟨_, _, _, _, _, _⟩ := this
      --> left✝⁴ : 2 * form x H Z (D 0) = LS x H Z Z + LS x H Z Z
      --> left✝³ : 2 * (form x H Z (D 0) + form x H (only (fun x => x < k_cut) (D 1)) (D 0)) = LS x H (Z + only (fun x => x < k_cut) (D 1)) Z + LS x H Z (Z + only (fun x => x < k_cut) (D 1))
      --> left✝² : 2 * form x H Z (only (fun x => k_cut ≤ x) (D 1)) = LS x H Z (Z + only (fun x => x < k_cut) (D 1)) + LS x H (Z + only (fun x => x < k_cut) (D 1)) Z
      --> right✝ : BS x H (decS x (port (D 1))) (decS x (port Z)) = 2 * (form x H Z (only (fun x => k_cut ≤ x) (MS x (Z + D 2 - (Z + only (fun x => x < k_cut) (D 1))))) + form x H (only (fun x => x < k_cut) (D 1)) (only (fun x => k_cut ≤ x) (MS x (Z + D 2 - (Z + only (fun x => x < k_cut) (D 1))))))
      linarith
    --> ⊢ ∀ (n : ℕ), k_cut ≤ n / 2 → n / 2 < k_nodes → port (Z + only (fun x => x < k_cut) (D 1)) n = port Z n
    all_goals intro n c _; simp only [port, Pi.add_apply, Pi.sub_apply, only, if_neg c.not_gt, cut _ c]; simp
  --> u : ℕ;  h : u < k_nodes
  --> ⊢ if k_virt u = 0 then (Z + D 2 - Y) u = (Z + D 2 - Y) u ∧ (only (fun x => k_cut ≤ x) (MS x (Z + D 2 - Y)) - only (fun x => k_cut ≤ x) (D 1)) u = MS x (Z + D 2 - Y) u - (Z + D 2 - Y) u else (Z + D 2 - Y) u = MS x (Z + D 2 - Y) u
  all_goals
    obtain c | c := lt_or_ge u k_cut
    · simp [only, c.not_ge, a u c, b u c]
    · rw [if_pos (by have := v u h; omega)]; simp [only, c, s1 u h]; simp [← eY, only, c.not_gt, cut u c]

end

end Strip
end

section -- Circ.Limit
/-! From strips to the line, by dominated convergence as both margins grow. -/

namespace Strip

open Finset Circ Filter Topology Numerics
open scoped ENNReal

noncomputable section

/-- `R true` dominates `φ`, and `R false` bounds its limit `f`. -/
structure Dom (φ : ℤ × ℤ → ℝ) (f : ℝ) (R : Bool → ℝ≥0∞) : Prop where
  le : ∀ m, ‖φ m‖ₑ ≤ R true
  lim : R true ≠ ⊤ → Tendsto φ atTop (𝓝 f) ∧ ‖f‖ₑ ≤ R false

abbrev DomE (φ : ℤ × ℤ → ℝ) (k : ℝ≥0∞) := Dom φ k.toReal fun _ => k

variable {α : Type} {φ ψ : ℤ × ℤ → ℝ} {f g x : ℝ} {R S : Bool → ℝ≥0∞} {m : ℤ × ℤ} {i o : List ℕ} {O : List Bool} {F G : Fn} {s H : ℕ}

namespace Dom

theorem of (h : Dom φ f R) (hφ : ∀ m, ψ m = φ m) (hf : R true ≠ ⊤ → g = f := by exact fun _ => rfl)
    (hR : ∀ b, S b = R b := by exact fun _ => rfl) : Dom ψ g S := by
  rw [funext hφ, funext hR]; /-> ⊢ Dom φ g R -/ exact ⟨h.le, fun n => hf n ▸ h.lim n⟩

theorem const (h : ∀ b, ‖f‖ₑ ≤ R b := by simp) : Dom (fun _ => f) f R := ⟨fun _ => h _, fun _ => ⟨tendsto_const_nhds, h _⟩⟩

theorem add (h : Dom φ f R) (k : Dom ψ g S) : Dom (fun m => φ m + ψ m) (f + g) fun b => R b + S b :=
  ⟨fun m => enorm_add_le_of_le (h.le m) (k.le m), fun n =>
    have ⟨a, b⟩ := (ENNReal.add_ne_top.1 n).imp h.lim k.lim; ⟨a.1.add b.1, enorm_add_le_of_le a.2 b.2⟩⟩

theorem sum {s : Finset α} {φ f R : α → _} (h : ∀ i ∈ s, Dom (φ i) (f i) (R i)) :
    Dom (∑ i ∈ s, φ i ·) (∑ i ∈ s, f i) (∑ i ∈ s, R i ·) := by
  induction s using cons_induction with
  --> h : ∀ i ∈ ∅, Dom (φ i) (f i) (R i)
  --> ⊢ Dom (fun x => ∑ i ∈ ∅, φ i x) (∑ i ∈ ∅, f i) fun x => ∑ i ∈ ∅, R i x
  | empty => exact const (f := 0)
  --> a : α;  ha : a ∉ s
  --> ih : (∀ i ∈ s, Dom (φ i) (f i) (R i)) → Dom (fun x => ∑ i ∈ s, φ i x) (∑ i ∈ s, f i) fun x => ∑ i ∈ s, R i x
  --> h : ∀ i ∈ cons a s ha, Dom (φ i) (f i) (R i)
  --> ⊢ Dom (fun x => ∑ i ∈ cons a s ha, φ i x) (∑ i ∈ cons a s ha, f i) fun x => ∑ i ∈ cons a s ha, R i x
  | cons a s ha ih => rw [forall_mem_cons] at h; /-> h : Dom (φ a) (f a) (R a) ∧ ∀ x ∈ s, Dom (φ x) (f x) (R x) -/ simpa only [sum_cons] using h.1.add (ih h.2)

theorem eq_zero (h : Dom φ f R) (z : R true = 0) : φ = 0 ∧ f = 0 := by
  obtain rfl : φ = 0 := funext (by simpa [z] using h.le)
  --> ⊢ 0 = 0 ∧ f = 0
  exact ⟨rfl, tendsto_nhds_unique (h.lim (by simp [z])).1 tendsto_const_nhds⟩

theorem mul (h : Dom φ f R) (k : R true ≠ 0 → Dom ψ g S) : Dom (fun m => φ m * ψ m) (f * g) fun b => R b * S b := by
  by_cases y : R true = 0
  --> y : R true = 0
  · simpa [h.eq_zero y] using const
  --> y : ¬R true = 0
  specialize k y
  --> k : Dom ψ g S
  by_cases z : S true = 0
  --> z : S true = 0
  · simpa [k.eq_zero z] using const
  --> z : ¬S true = 0
  refine ⟨fun m => by grw [enorm_mul, h.le, k.le], fun n => ?_⟩
  --> n : R true * S true ≠ ∞
  --> ⊢ Tendsto (fun m => φ m * ψ m) atTop (𝓝 (f * g)) ∧ ‖f * g‖ₑ ≤ R false * S false
  have a := h.lim (ENNReal.lt_top_of_mul_ne_top_left n z).ne
  --> a : Tendsto φ atTop (𝓝 f) ∧ ‖f‖ₑ ≤ R false
  have b := k.lim (ENNReal.lt_top_of_mul_ne_top_right n y).ne
  --> b : Tendsto ψ atTop (𝓝 g) ∧ ‖g‖ₑ ≤ S false
  exact ⟨a.1.mul b.1, by grw [enorm_mul, a.2, b.2]⟩

theorem smul (c : ℝ) (h : c ≠ 0 → Dom φ f R) : Dom (c * φ ·) (c * f) (‖c‖ₑ * R ·) := (const fun _ => le_rfl).mul (by simpa)

theorem pmul {c : ℝ} (p : 0 ≤ c) (h : c ≠ 0 → Dom φ f R) : Dom (c * φ ·) (c * f) (.ofReal c * R ·) := Real.enorm_of_nonneg p ▸ smul c h

theorem norm_le (h : Dom φ f R) (n : R true ≠ ⊤) (m) : ‖φ m‖ ≤ (R true).toReal := ENNReal.toReal_mono n (h.le m)

theorem tsum {φ f R : α → _} (h : ∀ i : α, Dom (φ i) (f i) (R i)) : Dom (∑' i, φ i ·) (∑' i, f i) (∑' i, R i ·) := by
  refine ⟨fun m => enorm_tsum_le_tsum_enorm.trans (ENNReal.tsum_le_tsum fun i => (h i).le m), fun n => ?_⟩
  --> n : ∑' (i : α), R i true ≠ ∞
  --> ⊢ Tendsto (fun x => ∑' (i : α), φ i x) atTop (𝓝 (∑' (i : α), f i)) ∧ ‖∑' (i : α), f i‖ₑ ≤ ∑' (i : α), R i false
  have t := ENNReal.ne_top_of_tsum_ne_top n
  --> t : ∀ (a : α), R a true ≠ ∞
  exact ⟨tendsto_tsum_of_dominated_convergence (ENNReal.summable_toReal n) (fun i => ((h i).lim (t i)).1) (.of_forall fun m i => (h i).norm_le (t i) m),
    enorm_tsum_le_tsum_enorm.trans (ENNReal.tsum_le_tsum fun i => ((h i).lim (t i)).2)⟩

theorem ite {P : ℤ × ℤ → Prop} [DecidablePred P] (h : Dom φ f R) (a b) (p : ∀ m : ℤ × ℤ, a ≤ m.1 ∧ b ≤ m.2 → P m) :
    Dom (fun m => if P m then φ m else 0) f R :=
  ⟨fun m => by split <;> simp [h.le m], fun n => (h.lim n).imp_left (.congr' (eventually_atTop.2 ⟨(a, b), fun m h => (if_pos (p m h)).symm⟩))⟩

theorem comp (h : Dom φ f R) {π} (t : Tendsto π atTop atTop) : Dom (fun m => φ (π m)) f R := ⟨fun _ => h.le _, fun n => (h.lim n).imp_left (·.comp t)⟩

theorem shift (h : Dom φ f R) (a) : Dom (fun m => φ (m + a)) f R := h.comp (tendsto_atTop_add_const_right _ a tendsto_id)

theorem cesaro (h : Dom φ f R) : Dom (fun m => (∑ a ∈ Ioc (0 : ℤ) m.1.toNat, φ (a, m.1.toNat - a)) / m.1.toNat) f R := by
  by_cases n : R true = ⊤
  --> n : R true = ∞
  · constructor <;> simp [n]
  --> n : ¬R true = ∞
  refine ⟨fun m => ?_, fun _ => (h.lim n).imp_left fun t => Metric.tendsto_nhds.2 fun ε e => ?_⟩
  --> m : ℤ × ℤ  ⊢ ‖(∑ a ∈ Ioc 0 ↑m.1.toNat, φ (a, ↑m.1.toNat - a)) / ↑m.1.toNat‖ₑ ≤ R true
  · generalize m.1.toNat = H
    --> H : ℕ  ⊢ ‖(∑ a ∈ Ioc 0 ↑H, φ (a, ↑H - a)) / ↑H‖ₑ ≤ R true
    grw [← ofReal_norm, norm_div, norm_sum_le, h.norm_le n]
    --> ⊢ ENNReal.ofReal ((∑ i ∈ Ioc 0 ↑H, (R true).toReal) / ‖↑H‖) ≤ R true
    by_cases H = 0 <;> simp [*]
  --> x✝ : R true ≠ ∞;  t : Tendsto φ atTop (𝓝 f);  ε : ℝ;  e : ε > 0
  --> ⊢ ∀ᶠ (x : ℤ × ℤ) in atTop, dist ((∑ a ∈ Ioc 0 ↑x.1.toNat, φ (a, ↑x.1.toNat - a)) / ↑x.1.toNat) f < ε
  obtain ⟨⟨p, q⟩, t⟩ := Metric.tendsto_atTop.1 t _ (half_pos e)
  --> p q : ℤ;  t : ∀ n ≥ (p, q), dist (φ n) f < ε / 2
  let C := (R true).toReal + ‖f‖
  obtain ⟨N, hN⟩ := exists_nat_gt ((p.toNat + q.toNat : ℕ) * C / (ε / 2))
  --> N : ℕ;  hN : ↑(p.toNat + q.toNat) * C / (ε / 2) < ↑N
  refine eventually_atTop.2 ⟨(N + 1, 0), fun m ⟨(hm : N < m.1), _⟩ => ?_⟩
  --> m : ℤ × ℤ;  x✝ : (↑N + 1, 0) ≤ m;  hm : ↑N < m.1;  right✝ : (↑N + 1, 0).2 ≤ m.2
  --> ⊢ dist ((∑ a ∈ Ioc 0 ↑m.1.toNat, φ (a, ↑m.1.toNat - a)) / ↑m.1.toNat) f < ε
  replace hm : N < m.1.toNat := by omega
  generalize m.1.toNat = H at hm
  --> H : ℕ;  hm : N < H  ⊢ dist ((∑ a ∈ Ioc 0 ↑H, φ (a, ↑H - a)) / ↑H) f < ε
  have H0 : 0 < (H : ℝ) := mod_cast hm.bot_lt
  rw [dist_eq_norm, div_sub' H0.ne', norm_div, norm_natCast, div_lt_iff₀ H0, show H * f = ∑ _ ∈ Ioc (0 : ℤ) H, f by simp, ← sum_sub_distrib]
  --> ⊢ ‖∑ x ∈ Ioc 0 ↑H, (φ (x, ↑H - x) - f)‖ < ε * ↑H
  grw [norm_sum_le, ← sum_inter_add_sum_sdiff _ (Ioc 0 p ∪ Ioc (H - q) H), sum_le_card_nsmul _ _ C fun _ _ => norm_sub_le_of_le (h.norm_le n _) le_rfl,
    sum_le_card_nsmul _ _ (ε / 2) fun a ha => by exact (t _ (by simp at ha ⊢; omega)).le, inter_subset_right, card_union_le, sdiff_subset]
  --> ⊢ (#(Ioc 0 p) + #(Ioc (↑H - q) ↑H)) • C + #(Ioc 0 ↑H) • (ε / 2) < ε * ↑H
  grw [hm, div_lt_iff₀ (half_pos e)] at hN
  --> hN : ↑(p.toNat + q.toNat) * C < ↑H * (ε / 2)
  simp only [Int.card_Ioc, sub_zero, sub_sub_cancel, Int.toNat_natCast, nsmul_eq_mul]
  --> ⊢ ↑(p.toNat + q.toNat) * C + ↑H * (ε / 2) < ε * ↑H
  linarith

end Dom

theorem DomE.tsum {φ k : α → _} (h : ∀ i : α, DomE (φ i) (k i)) : DomE (∑' i, φ i ·) (∑' i, k i) :=
  (Dom.tsum h).of (fun _ => rfl) fun n => ENNReal.tsum_toReal_eq (ENNReal.ne_top_of_tsum_ne_top n)

/-! ### The point with lengths `o` whose first mark is `m.1` from the bottom and `m.2` from the top -/

def pts (o : List ℕ) (m : ℤ × ℤ) := {O ∈ bits (m.1 + m.2).toNat | code O = m.1.toNat :: o}

def val (F : Fn) (o : List ℕ) (m : ℤ × ℤ) : ℝ := ∑ O ∈ pts o m, F O

theorem card_code (H c) : #{O ∈ bits H | code O = c} = if 0 ∉ c ∧ c.sum ≤ H then 1 else 0 := by
  rw [card_filter]
  --> ⊢ (∑ i ∈ bits H, if code i = c then 1 else 0) = if 0 ∉ c ∧ c.sum ≤ H then 1 else 0
  induction H generalizing c with
  --> ⊢ (∑ i ∈ bits 0, if code i = c then 1 else 0) = if 0 ∉ c ∧ c.sum ≤ 0 then 1 else 0
  | zero => rw [bits, sum_singleton]; /-> ⊢ (if code [] = c then 1 else 0) = if 0 ∉ c ∧ c.sum ≤ 0 then 1 else 0 -/ rcases c with _ | ⟨_ | a, c⟩ <;> simp [code]
  | succ H ih =>
    --> ih : ∀ (c : List ℕ), (∑ i ∈ bits H, if code i = c then 1 else 0) = if 0 ∉ c ∧ c.sum ≤ H then 1 else 0
    --> ⊢ (∑ i ∈ bits (H + 1), if code i = c then 1 else 0) = if 0 ∉ c ∧ c.sum ≤ H + 1 then 1 else 0
    have e (l : List ℕ) (a c) : l.modifyHead (· + 1) = a :: c ↔ a ≠ 0 ∧ l = (a - 1) :: c := by cases l <;> cases a <;> simp
    rw [bits, sum_map, sum_product]
    --> ⊢ (∑ x, ∑ y ∈ bits H, if code ({ toFun := fun z => z.1 :: z.2, inj' := ⋯ } (x, y)) = c then 1 else 0) = …
    rcases c with _ | ⟨_ | _ | a, c⟩ <;> simp [code, e, ih, -sum_boole, add_right_comm _ 1 (List.sum _)]

theorem code_ok (O) : 0 ∉ code O ∧ (code O).sum ≤ O.length :=
  (ite_ne_right_iff.1 ((card_code O.length (code O)).symm.trans_ne (card_ne_zero.2 ⟨O, by simp⟩))).1

theorem mem_pts : O ∈ pts o m ↔ ∃ a : ℕ, code O = a :: o ∧ m = ((a : ℤ), (O.length - a : ℤ)) := by
  have := code_ok O
  --> this : 0 ∉ code O ∧ (code O).sum ≤ O.length
  cases e : code O <;> simp [pts, e, Prod.ext_iff] at this ⊢
  --> head✝ : ℕ;  e : code O = head✝ :: tail✝
  --> this : (¬0 = head✝ ∧ 0 ∉ tail✝) ∧ head✝ + tail✝.sum ≤ O.length
  --> ⊢ O.length = (m.1 + m.2).toNat ∧ head✝ = m.1.toNat ∧ tail✝ = o ↔ tail✝ = o ∧ m.1 = ↑head✝ ∧ m.2 = ↑O.length - ↑head✝
  grind

theorem card_pts : #(pts o m) = if 0 ∉ o ∧ 0 < m.1 ∧ (o.sum : ℕ) ≤ m.2 then 1 else 0 := (card_code ..).trans (if_congr (by grind) rfl rfl)

theorem pts_cases (o m) : pts o m = ∅ ∨ ∃ O, pts o m = {O} ∧ lens O = o := by
  refine (eq_empty_or_nonempty _).imp_right (.imp fun O h => ⟨(eq_of_subset_of_card_le (singleton_subset_iff.2 h) (by grind [card_pts])).symm, ?_⟩)
  --> O : List Bool;  h : O ∈ pts o m  ⊢ lens O = o
  obtain ⟨a, h, -⟩ := mem_pts.1 h
  --> a : ℕ;  h : code O = a :: o
  simp [lens, h]

theorem Dom.val (h : Dom φ f R) (ho : 0 ∉ o) (e : ∀ m, ∀ O ∈ pts o m, F O = φ m) : Dom (val F o) f R :=
  (h.ite 1 (o.sum : ℕ) fun _ => id).of fun m => (sum_eq_card_nsmul (e m)).trans (by simp [card_pts, ho]; /-> ⊢ (if 0 < m.1 ∧ (List.map Nat.cast o).sum ≤ m.2 then φ m else 0) = if 1 ≤ m.1 ∧ (List.map Nat.cast o).sum ≤ m.2 then φ m else 0 -/ rfl)

theorem Dom.fl {b} (hb : b < 2) (h : Dom (Strip.val F (turn b o)) f R) : Dom (Strip.val (fl b F) o) f R := by
  interval_cases b; /-> hb : 0 < 2;  h : Dom (Strip.val F (turn 0 o)) f R  ⊢ Dom (Strip.val ((Strip.fl 0) F) o) f R -/ exact h
  --> hb : 1 < 2;  h : Dom (Strip.val F (turn 1 o)) f R  ⊢ Dom (Strip.val ((Strip.fl 1) F) o) f R
  let n : ℤ := (o.sum : ℕ) - 1
  refine ((h.shift (-n, n)).comp OrderIso.prodComm.tendsto_atTop).of fun m => sum_equiv List.reverse_involutive.toPerm (fun O => ?_) fun _ _ => rfl
  --> m : ℤ × ℤ;  O : List Bool
  --> ⊢ O ∈ pts o m ↔ (Function.Involutive.toPerm List.reverse ⋯) O ∈ pts (turn 1 o) (OrderIso.prodComm m + (-n, n))
  have a := code_back O
  --> a : code (O ++ [true]) = (O.length + 1 - (code O.reverse).sum) :: (code O.reverse).reverse
  have b := (code_ok O).2
  --> b : (code O).sum ≤ O.length
  have c := (code_ok O.reverse).2
  --> c : (code O.reverse).sum ≤ O.reverse.length
  rw [(code_snoc ..).1, if_pos rfl] at a
  --> a : code O ++ [O.length + 1 - (code O).sum] = (O.length + 1 - (code O.reverse).sum) :: (code O.reverse).reverse
  simp only [mem_pts, Function.Involutive.coe_toPerm]
  --> ⊢ (∃ a, code O = a :: o ∧ m = (↑a, ↑O.length - ↑a)) ↔ ∃ a, code O.reverse = a :: turn 1 o ∧ OrderIso.prodComm m + (-n, n) = (↑a, ↑O.reverse.length - ↑a)
  generalize code O = p, code O.reverse = q at a b c
  --> p q : List ℕ;  a : p ++ [O.length + 1 - p.sum] = (O.length + 1 - q.sum) :: q.reverse
  --> b : p.sum ≤ O.length;  c : q.sum ≤ O.reverse.length
  --> ⊢ (∃ a, p = a :: o ∧ m = (↑a, ↑O.length - ↑a)) ↔ ∃ a, q = a :: turn 1 o ∧ …
  cases p <;> simp [eq_comm (b := List.reverse _), List.reverse_eq_iff] at a <;> obtain ⟨-, rfl⟩ := a <;>
    simp [turn, Prod.ext_iff, and_assoc, n, -Nat.cast_list_sum] at b c ⊢
  --> b : head✝ + tail✝.sum ≤ O.length;  c : O.length + 1 - (head✝ + tail✝.sum) + tail✝.sum ≤ O.length
  --> ⊢ tail✝ = o → (m.1 = ↑head✝ ∧ m.2 = ↑O.length - ↑head✝ ↔ m.2 + (1 - ↑o.sum) = ↑(O.length + 1 - (head✝ + tail✝.sum)) ∧ m.1 + (↑o.sum - 1) = ↑O.length - ↑(O.length + 1 - (head✝ + tail✝.sum)))
  rintro rfl; /-> h : Dom (Strip.val F (turn 1 tail✝)) f R  ⊢ … ↔ m.2 + (1 - ↑tail✝.sum) = … ∧ m.1 + (↑tail✝.sum - 1) = … -/ omega

def slice (H : ℕ) (F : Fn) (o : List ℕ) : ℝ := ∑ O ∈ bits H, if (code O).tail? = o then F O else 0

theorem hasSum_val (H : ℕ) (F o) : HasSum (fun a => val F o (a, H - a)) (slice H F o) := by
  simp only [val, pts, add_sub_cancel, sum_filter]
  --> ⊢ HasSum (fun a => ∑ a_1 ∈ bits (↑H).toNat, if code a_1 = a.toNat :: o then F a_1 else 0) (slice H F o)
  refine hasSum_sum fun O _ => ?_
  --> O : List Bool;  x✝ : O ∈ bits (↑H).toNat
  --> ⊢ HasSum (fun a => if code O = a.toNat :: o then F O else 0) (if (code O).tail? = some o then F O else 0)
  have := (code_ok O).1
  --> this : 0 ∉ code O
  generalize code O = c at this
  --> c : List ℕ;  this : 0 ∉ c
  --> ⊢ HasSum (fun a => if c = a.toNat :: o then F O else 0) (if c.tail? = some o then F O else 0)
  convert hasSum_ite_eq ((c.headD 0 : ℕ) : ℤ) (_ : ℝ) using 2
  --> x✝ : ℤ
  --> ⊢ (if c = x✝.toNat :: o then F O else 0) = if x✝ = ↑(c.headD 0) then if c.tail? = some o then F O else 0 else 0
  cases c <;> simp; /-> this : 0 ∉ head✝ :: tail✝  ⊢ (if head✝ = x✝.toNat ∧ tail✝ = o then F O else 0) = if x✝ = ↑head✝ then if tail✝ = o then F O else 0 else 0 -/ grind

theorem tsum_slice (h : ∀ O, code O = [] → F O = 0) : ∑ O ∈ bits H, F O = ∑' o, slice H F o := by
  refine (hasSum_sum fun O _ => ?_).tsum_eq.symm
  --> O : List Bool;  x✝ : O ∈ bits H  ⊢ HasSum (fun o => if (code O).tail? = some o then F O else 0) (F O)
  cases e : code O <;> simp [h, e, hasSum_ite_eq']

/-- `k` is the kernel `J`, summed over the displacements of `i` against `o`. -/
def Lim (J : List Bool → Fn) (i o : List ℕ) (k : ℝ≥0∞) : Prop := ∃ (c : ℤ → _) (φ : ℤ → _), ∑' δ, c δ = k ∧ (∀ δ, DomE (φ δ) (c δ)) ∧
  ∀ m, ∀ O ∈ pts o m, ∀ δ, ∀ I ∈ pts i (m + (δ, -δ)), J I O = φ δ m

theorem Lim.sum {s : Finset α} {J k : α → _} (h : ∀ a ∈ s, Lim (J a) i o (k a)) : Lim (∑ a ∈ s, J a · ·) i o (∑ a ∈ s, k a) := by
  choose! c φ e d h using h
  --> c : α → ℤ → ℝ≥0∞;  φ : α → ℤ → ℤ × ℤ → ℝ;  e : ∀ a ∈ s, ∑' (δ : ℤ), c a δ = k a
  --> d : ∀ a ∈ s, ∀ (δ : ℤ), DomE (φ a δ) (c a δ)
  --> h : ∀ a ∈ s, ∀ (m : ℤ × ℤ), ∀ O ∈ pts o m, ∀ (δ : ℤ), ∀ I ∈ pts i (m + (δ, -δ)), J a I O = φ a δ m
  exact ⟨(∑ a ∈ s, c a ·), _, (Summable.tsum_finsetSum fun _ _ => ENNReal.summable).trans (sum_congr rfl e),
    fun δ => (Dom.sum (d · · δ)).of (fun _ => rfl) fun n => ENNReal.toReal_sum (ENNReal.sum_ne_top.1 n), fun m O a δ I b => sum_congr rfl (h · · m O a δ I b)⟩

theorem Lim.dom {J k} (L : Lim J i o k) (ho : 0 ∉ o) (h : Dom (val F i) f R) :
    Dom (val (fun O => slice O.length (fun I => J I O * F I) i) o) (k.toReal * f) (k * R ·) := by
  obtain ⟨c, φ, rfl, d, e⟩ := L
  --> c : ℤ → ℝ≥0∞;  φ : ℤ → ℤ × ℤ → ℝ;  d : ∀ (δ : ℤ), DomE (φ δ) (c δ)
  --> e : ∀ (m : ℤ × ℤ), ∀ O ∈ pts o m, ∀ (δ : ℤ), ∀ I ∈ pts i (m + (δ, -δ)), J I O = φ δ m
  --> ⊢ Dom … ((∑' (δ : ℤ), c δ).toReal * f) fun x => (∑' (δ : ℤ), c δ) * R x
  refine ((Dom.tsum fun δ => Dom.mul (d δ) fun _ => h.shift (δ, -δ)).val ho fun m O hO => ?_).of (fun _ => rfl) (fun n => ?_) fun _ => ENNReal.tsum_mul_right.symm
  --> m : ℤ × ℤ;  O : List Bool;  hO : O ∈ pts o m
  --> ⊢ slice O.length (fun I => J I O * F I) i = ∑' (i_1 : ℤ), φ i_1 m * val F i (m + (i_1, -i_1))
  · rw [← (hasSum_val ..).tsum_eq, ← (Equiv.addLeft m.1).tsum_eq]
    --> ⊢ ∑' (c : ℤ), val (fun I => J I O * F I) i ((Equiv.addLeft m.1) c, ↑O.length - (Equiv.addLeft m.1) c) = …
    refine tsum_congr fun δ => (sum_congr ?_ fun I hI => congrArg (· * F I) (e m O hO δ I hI)).trans (mul_sum ..).symm
    --> δ : ℤ  ⊢ pts i ((Equiv.addLeft m.1) δ, ↑O.length - (Equiv.addLeft m.1) δ) = pts i (m + (δ, -δ))
    obtain ⟨a, -, rfl⟩ := mem_pts.1 hO
    --> a : ℕ;  hO : O ∈ pts o (↑a, ↑O.length - ↑a)
    --> ⊢ pts i ((Equiv.addLeft (↑a, ↑O.length - ↑a).1) δ, ↑O.length - (Equiv.addLeft (↑a, ↑O.length - ↑a).1) δ) = pts i ((↑a, ↑O.length - ↑a) + (δ, -δ))
    exact congrArg _ (Prod.ext rfl (sub_sub ..).symm)
  --> n : ∑' (i : ℤ), c i * R true ≠ ∞  ⊢ (∑' (δ : ℤ), c δ).toReal * f = ∑' (i : ℤ), (c i).toReal * f
  by_cases z : R true = 0
  --> z : R true = 0
  · simp [h.eq_zero z]
  --> z : ¬R true = 0
  rw [ENNReal.tsum_mul_right] at n
  --> n : (∑' (i : ℤ), c i) * R true ≠ ∞
  rw [tsum_mul_right, ENNReal.tsum_toReal_eq (ENNReal.ne_top_of_tsum_ne_top (ENNReal.lt_top_of_mul_ne_top_left n z).ne)]

theorem W_nonneg (hx : 0 < x) : 0 ≤ W x s o := tensor_nonneg fun _ _ _ => by unfold wt; /-> ⊢ 0 ≤ if k_so s (x✝² + 1) ≤ x✝ then x ^ (k_sm s (x✝² + 1) * x✝) else 0 -/ positivity

theorem W_pos (h : W x s o ≠ 0) : 0 ∉ o := fun z => by
  --> ⊢ False
  obtain ⟨j, hj, z⟩ := List.getElem_of_mem z
  --> j : ℕ;  hj : j < o.length;  z : o[j] = 0
  replace h := tensor_ne_zero h
  --> h : List.Forall₂ (fun x1 x2 => wt x (k_sm s (x1 + 1)) (k_so s (x1 + 1)) x2 ≠ 0) (List.range (s % 8)) o
  have l : j < s % 8 := by simpa [← h.length_eq] using hj
  simpa [z, wt, k_so, l] using h.get (by simpa) hj

theorem nrm_nil (h : code O = []) : nrm x s 0 0 O = 0 := inv_eq_zero.1 (nrm_inv.trans (by_contra fun n => W_pos n (by simp [lens, h])))

theorem val_zero (hF : F ∈ supp x s) (h : W x s o = 0) : val F o = 0 := funext fun m => by
  --> ⊢ val F o m = 0 m
  obtain p | ⟨O, p, rfl⟩ := pts_cases o m <;> simp [val, p]
  --> O : List Bool;  h : W x s (lens O) = 0;  p : pts (lens O) m = {O}  ⊢ F O = 0
  exact hF O (inv_eq_zero.1 (nrm_inv.trans h))

theorem Dom.op {J : Ker} {t} {g : List ℕ → List ℕ} {k f R : List ℕ → _} (hx : 0 < x) (inj : g.Injective) (hF : F ∈ supp x t)
    (h : ∀ i, Dom (Strip.val F i) (f i) (R i)) (L : W x s o ≠ 0 → ∀ i, Lim (J <| ·.zip ·) i o (∑' j, if g j = i then k j else 0)) :
    Dom (Strip.val (Op x s J F) o) ((W x s o)⁻¹ * ∑' j, (k j).toReal * f (g j)) (.ofReal (W x s o)⁻¹ * ∑' j, k j * R (g j) ·) := by
  have e {β} [CommSemiring β] [TopologicalSpace β] (Φ : ℝ≥0∞ → β) (z : Φ 0 = 0) (f : _ → β) :
      ∑' j, Φ (k j) * f (g j) = ∑' i, Φ (∑' j, if g j = i then k j else 0) * f i :=
    .trans (by simp [inj.eq_iff]) (inj.tsum_eq (Function.support_subset_iff'.2 (by simp +contextual [z])))
  refine (pmul (inv_nonneg.2 (W_nonneg hx)) fun n => have n := mt inv_eq_zero.2 n; tsum fun i => (L n i).dom (W_pos n) (h i)).of (fun m => ?_)
    (fun _ => congrArg _ (e _ rfl f)) fun b => congrArg _ (e id rfl (R · b))
  --> e : ∀ {β : Type} [inst : CommSemiring β] [inst_1 : TopologicalSpace β] (Φ : ℝ≥0∞ → β), …;  m : ℤ × ℤ
  --> ⊢ Strip.val (((Op x s) J) F) o m = (W x s o)⁻¹ * ∑' (i : List ℕ), Strip.val (fun O => slice O.length (fun I => J (I.zip O) * F I) i) o m
  obtain p | ⟨O, p, l⟩ := pts_cases o m <;> simp only [Strip.val, p, sum_singleton]
  --> p : pts o m = ∅
  --> ⊢ ∑ x_1 ∈ ∅, ((Op x s) J) F x_1 = (W x s o)⁻¹ * ∑' (i : List ℕ), ∑ x ∈ ∅, slice x.length (fun I => J (I.zip x) * F I) i
  · simp
  --> O : List Bool;  p : pts o m = {O};  l : lens O = o
  --> ⊢ ((Op x s) J) F O = (W x s o)⁻¹ * ∑' (i : List ℕ), slice O.length (fun I => J (I.zip O) * F I) i
  · rw [← l, ← nrm_inv, inv_inv, ← tsum_slice fun I h => mul_eq_zero_of_right _ (hF I (nrm_nil h))]; /-> ⊢ ((Op x s) J) F O = nrm x s 0 0 O * ∑ O_1 ∈ bits O.length, J (O_1.zip O) * F O_1 -/ rfl

theorem hasSum_slice (x s H F) : HasSum (fun o => W x s o * slice H F o) (∑ O ∈ bits H, (nrm x s 0 0 O)⁻¹ * F O) := by
  simp only [slice, mul_sum]
  --> ⊢ HasSum (fun o => ∑ i ∈ bits H, W x s o * if (code i).tail? = some o then F i else 0) …
  refine hasSum_sum fun O _ => ?_
  --> O : List Bool;  x✝ : O ∈ bits H
  --> ⊢ HasSum (fun o => W x s o * if (code O).tail? = some o then F O else 0) ((nrm x s 0 0 O)⁻¹ * F O)
  rcases e : code O with _ | ⟨a, l⟩
  --> e : code O = []
  --> ⊢ HasSum (fun o => W x s o * if [].tail? = some o then F O else 0) ((nrm x s 0 0 O)⁻¹ * F O)
  · simp [nrm_nil e]
  --> a : ℕ;  l : List ℕ;  e : code O = a :: l
  --> ⊢ HasSum (fun o => W x s o * if (a :: l).tail? = some o then F O else 0) ((nrm x s 0 0 O)⁻¹ * F O)
  · convert hasSum_ite_eq' l (_ : ℝ) using 2; /-> ⊢ (W x s x✝ * if (a :: l).tail? = some x✝ then F O else 0) = if l = x✝ then (nrm x s 0 0 O)⁻¹ * F O else 0 -/ simp +contextual [nrm_inv, lens, e]

theorem Dom.slice (h : Dom (Strip.val F o) f R) (k : Dom (Strip.val G o) g S) :
    Dom (fun m => slice m.1.toNat (F * G) o / m.1.toNat) (f * g) fun b => R b * S b := by
  refine ((h.mul fun _ => k).of (ψ := Strip.val (F * G) o) fun m => ?_).cesaro.of fun m => ?_
  --> m : ℤ × ℤ  ⊢ Strip.val (F * G) o m = Strip.val F o m * Strip.val G o m
  · obtain p | ⟨O, p, -⟩ := pts_cases o m <;> simp [Strip.val, p]
  --> m : ℤ × ℤ  ⊢ … = (∑ a ∈ Ioc 0 ↑m.1.toNat, Strip.val (F * G) o (a, ↑m.1.toNat - a)) / ↑m.1.toNat
  rw [← (hasSum_val ..).tsum_eq, tsum_eq_sum]
  --> ⊢ ∀ b ∉ Ioc 0 ↑m.1.toNat, Strip.val (F * G) o (b, ↑m.1.toNat - b) = 0
  intro a ha
  --> a : ℤ;  ha : a ∉ Ioc 0 ↑m.1.toNat  ⊢ Strip.val (F * G) o (a, ↑m.1.toNat - a) = 0
  rw [Strip.val, card_eq_zero.1 (card_pts.trans (if_neg (by grind))), sum_empty]

theorem Dom.inner {f g R S : List ℕ → _} (hx : 0 < x) (s) (h : ∀ i, Dom (Strip.val F i) (f i) (R i)) (k : ∀ i, Dom (Strip.val G i) (g i) (S i)) :
    Dom (fun m => inner x m.1.toNat s F G / m.1.toNat) (∑' i, W x s i * (f i * g i)) fun b => ∑' i, .ofReal (W x s i) * (R i b * S i b) := by
  refine (tsum fun i => pmul (W_nonneg hx) fun _ => (h i).slice (k i)).of fun m => ?_
  --> m : ℤ × ℤ  ⊢ … = ∑' (i : List ℕ), W x s i * (Strip.slice m.1.toNat (F * G) i / ↑m.1.toNat)
  simp only [← mul_div_assoc, tsum_div_const, inner_eq, (hasSum_slice ..).tsum_eq, Pi.mul_apply]

end

end Strip
end

section -- Circ.Pad
/-! The limit of a padded word is `wordKer` on its window. -/

namespace Strip

open Finset Circ Numerics
open scoped ENNReal Classical
set_option maxHeartbeats 200000

noncomputable section

variable {x : ℝ} {a c d e : ℕ} {p s t v w φ : List ℕ} {A B : List ℕ → Prop}

def mu (x : ℝ) (w : List ℕ) (A : List ℕ → Prop) : ℝ≥0∞ := ∑' s, if A s then tensor (stretch x) w s else 0

theorem mu_nil : mu x [] A = if A [] then 1 else 0 := by rw [mu, tsum_list]; /-> ⊢ ((if A [] then tensor (stretch x) [] [] else 0) + ∑' (a : ℕ) (l : List ℕ), if A (a :: l) then tensor (stretch x) [] (a :: l) else 0) = if A [] then 1 else 0 -/ simp

theorem mu_cons : mu x (a :: w) A = ∑' n, stretch x a n * mu x w (A <| n :: ·) := by
  rw [mu, tsum_list]; /-> ⊢ ((if A [] then tensor (stretch x) (a :: w) [] else 0) + ∑' (a_1 : ℕ) (l : List ℕ), if A (a_1 :: l) then tensor (stretch x) (a :: w) (a_1 :: l) else 0) = … -/ simp [mu, ← ENNReal.tsum_mul_left]

theorem mu_and {P : Prop} [Decidable P] : mu x w (P ∧ A ·) = if P then mu x w A else 0 := by split <;> simp [mu, *]

theorem mu_congr (h : ∀ s, s.length = w.length → 0 ∉ s → (A s ↔ B s)) : mu x w A = mu x w B := by
  induction w generalizing A B with
  --> h : ∀ (s : List ℕ), s.length = [].length → 0 ∉ s → (A s ↔ B s)  ⊢ mu x [] A = mu x [] B
  | nil => simp [mu_nil, h]
  | cons a w ih =>
    --> a : ℕ
    --> ih : ∀ {A B : List ℕ → Prop}, (∀ (s : List ℕ), s.length = w.length → 0 ∉ s → (A s ↔ B s)) → mu x w A = mu x w B
    --> h : ∀ (s : List ℕ), s.length = (a :: w).length → 0 ∉ s → (A s ↔ B s)
    --> ⊢ mu x (a :: w) A = mu x (a :: w) B
    rw [mu_cons, mu_cons]; congr! 2 with (_ | n)
    --> ⊢ (stretch x a 0 * mu x w fun x => A (0 :: x)) = stretch x a 0 * mu x w fun x => B (0 :: x)
    exacts [by simp [stretch], congrArg _ (ih fun s _ _ => h _ (by simpa) (by simpa))]

theorem mu_mul : mu x w A * mu x v B = mu x (w ++ v) fun s => A (s.take w.length) ∧ B (s.drop w.length) := by
  induction w generalizing A <;> simp [mu_nil, mu_and, mu_cons, ← ENNReal.tsum_mul_right, mul_assoc, *]

theorem mu_succ (h : ∀ s, 0 ∉ s → ∀ n, A ((n + 2) :: s) ↔ B ((n + 1) :: s)) :
    mu x (a :: w) A = .ofReal x ^ (a / 4) * (mu x (a :: w) B + mu x w (A <| 1 :: ·)) := by
  have e (f) := @tsum_eq_zero_add' ℝ≥0∞ _ _ _ _ f ENNReal.summable
  --> e : ∀ (f : ℕ → ℝ≥0∞), ∑' (b : ℕ), f b = f 0 + ∑' (b : ℕ), f (b + 1)
  rw [mu_cons, mu_cons, e, e, eq_comm, e]
  --> ⊢ ENNReal.ofReal x ^ (a / 4) * (((stretch x a 0 * mu x w fun x => B (0 :: x)) + ∑' (b : ℕ), stretch x a (b + 1) * mu x w fun x => B ((b + 1) :: x)) + mu x w fun x => A (1 :: x)) = (stretch x a 0 * mu x w fun x => A (0 :: x)) + ((stretch x a (0 + 1) * mu x w fun x => A ((0 + 1) :: x)) + ∑' (b : ℕ), stretch x a (b + 1 + 1) * mu x w fun x => A ((b + 1 + 1) :: x))
  simp [stretch, mul_add, ← ENNReal.tsum_mul_left, fun n => mu_congr (x := x) (w := w) fun s _ z => h s z n]
  --> ⊢ (∑' (i : ℕ), ENNReal.ofReal x ^ (a / 4) * (ENNReal.ofReal x ^ (a / 4 * i + a / 4) * mu x w fun x => B ((i + 1) :: x)) + ENNReal.ofReal x ^ (a / 4) * mu x w fun x => A (1 :: x)) = (ENNReal.ofReal x ^ (a / 4) * mu x w fun x => A (1 :: x)) + ∑' (b : ℕ), ENNReal.ofReal x ^ (a / 4 * b + a / 4 + a / 4) * mu x w fun s => B ((b + 1) :: s)
  ring_nf

def Drawn (w : List ℕ) (R : List (Bool × Bool)) (s : List ℕ) : Prop :=
  (gaps 0 w s.tail).modifyHead (· + s.headD 0) = code (R.map (·.1)) ∧ (gaps 1 w s.tail).modifyHead (· + s.headD 0) = code (R.map (·.2)) ∧ s.sum ≤ R.length

theorem K_nonneg (hx : 0 < x) (d w R) : 0 ≤ K x d w R := by
  induction R generalizing d w with
  --> ⊢ 0 ≤ K x d w []
  | nil => rw [K_nil]; /-> ⊢ 0 ≤ if w = [] then x ^ d else 0 -/ positivity
  --> r : Bool × Bool;  ih : ∀ (d : ℕ) (w : List ℕ), 0 ≤ K x d w R  ⊢ 0 ≤ K x d w (r :: R)
  | cons r R ih => have := ih d w; have := ih (w.head! / 4) w.tail; /-> this✝ : 0 ≤ K x d w R;  this : 0 ≤ K x (w.head! / 4) w.tail R -/ cases w <;> simp only [K_cons, K'_nil, K'_cons, first_cons] <;> dsimp at this <;> positivity

theorem K_eq (hx : 0 < x) (hc : c < 4) (a w R) : .ofReal (K x (a / 4) (w ++ [c]) R) = mu x (a :: w) (Drawn (w ++ [c]) R) := by
  induction R generalizing a w with
  --> ⊢ ENNReal.ofReal (K x (a / 4) (w ++ [c]) []) = mu x (a :: w) (Drawn (w ++ [c]) [])
  | nil => simp +contextual [mu_cons, Drawn, eq_comm (a := (0 : ℝ≥0∞)), stretch, mu.eq_1 x w]
  | cons r R ih =>
    --> r : Bool × Bool
    --> ih : ∀ (a : ℕ) (w : List ℕ), ENNReal.ofReal (K x (a / 4) (w ++ [c]) R) = mu x (a :: w) (Drawn (w ++ [c]) R)
    --> ⊢ ENNReal.ofReal (K x (a / 4) (w ++ [c]) (r :: R)) = mu x (a :: w) (Drawn (w ++ [c]) (r :: R))
    have push (t b : Bool) (g : List ℕ) (I) (h : g.head? ≠ some 0) : ((if t then [0] else []) ++ g).modifyHead (· + 1) = code (b :: I) ↔ b = t ∧ g = code I := by
      have := (code_ok I).1
      --> this : 0 ∉ code I
      clear ih; cases t <;> cases b <;> cases g <;> cases e : code I <;> simp_all [code] <;> omega
    rw [mu_succ (B := (r = (false, false) ∧ Drawn (w ++ [c]) R ·)), mu_and, K_cons, ← ih, mu_congr (B := fun s => r = ty (w.headD c) ∧ Drawn (w ++ [c]).tail R s), mu_and]
    --> ⊢ ENNReal.ofReal (x ^ (a / 4) * ((if r = (false, false) then K x (a / 4) (w ++ [c]) R else 0) + K' x (w ++ [c]) (r :: R))) = ENNReal.ofReal x ^ (a / 4) * ((if r = (false, false) then ENNReal.ofReal (K x (a / 4) (w ++ [c]) R) else 0) + if r = ty (w.headD c) then mu x w (Drawn (w ++ [c]).tail R) else 0)
    · have z : K x (c / 4) [] R = if Drawn [] R [] then 1 else 0 := by
        rw [Nat.div_eq_of_lt hc]; clear * -
        --> ⊢ K x 0 [] R = if Drawn [] R [] then 1 else 0
        induction R with
        --> ⊢ K x 0 [] [] = if Drawn [] [] [] then 1 else 0
        | nil => simp [Drawn, gaps, code]
        --> ih : K x 0 [] R = if Drawn [] R [] then 1 else 0
        --> ⊢ K x 0 [] (r :: R) = if Drawn [] (r :: R) [] then 1 else 0
        | cons r R ih => obtain ⟨_ | _, _ | _⟩ := r <;> simp [ih, Drawn, gaps, code]
      cases w <;> simp [ENNReal.ofReal_mul, ENNReal.ofReal_pow, ENNReal.ofReal_add, hx.le, ite_nonneg, K_nonneg hx, apply_ite ENNReal.ofReal, ← ih]
      --> ⊢ ENNReal.ofReal x ^ (a / 4) * ((if r = (false, false) then ENNReal.ofReal (K x (a / 4) [c] R) else 0) + if r = ty c then ENNReal.ofReal (K x (c / 4) [] R) else 0) = ENNReal.ofReal x ^ (a / 4) * ((if r = (false, false) then ENNReal.ofReal (K x (a / 4) [c] R) else 0) + if r = ty c then mu x [] (Drawn [] R) else 0)
      simp [z, mu_nil, apply_ite ENNReal.ofReal]
    --> ⊢ ∀ (s : List ℕ), s.length = w.length → 0 ∉ s → (Drawn (w ++ [c]) (r :: R) (1 :: s) ↔ r = ty (w.headD c) ∧ Drawn (w ++ [c]).tail R s)
    · intro s l z
      --> s : List ℕ;  l : s.length = w.length;  z : 0 ∉ s
      --> ⊢ Drawn (w ++ [c]) (r :: R) (1 :: s) ↔ r = ty (w.headD c) ∧ Drawn (w ++ [c]).tail R s
      have t (c) : ty c = (c.testBit 0, c.testBit 1) := by simp [ty, Nat.testBit_succ]
      clear ih
      cases w <;> cases s <;> simp at l z <;> simp only [Drawn, List.nil_append, List.cons_append, gaps, List.headD, List.tail, List.map, t]
      --> l z : True  ⊢ (long)
      all_goals rw [push, push] <;> clear push t <;> simp [Prod.ext_iff] <;> grind
    --> ⊢ ∀ (s : List ℕ), 0 ∉ s → ∀ (n : ℕ), Drawn (w ++ [c]) (r :: R) ((n + 2) :: s) ↔ r = (false, false) ∧ Drawn (w ++ [c]) R ((n + 1) :: s)
    · intro s _ n
      --> s : List ℕ;  a✝ : 0 ∉ s;  n : ℕ
      have this (g : List ℕ) (b I) := push false b (g.modifyHead (· + (n + 1))) I (by simp)
      --> this : ∀ (g : List ℕ) (b : Bool) (I : List Bool), List.modifyHead (fun x => x + 1) ((if false = true then [0] else []) ++ List.modifyHead (fun x => x + (n + 1)) g) = code (b :: I) ↔ b = false ∧ List.modifyHead (fun x => x + (n + 1)) g = code I
      simp [Function.comp_def, add_assoc] at this
      --> this : ∀ (g : List ℕ), (∀ (I : List Bool), List.modifyHead (fun x => x + (n + 2)) g = code (false :: I) ↔ …) ∧ ∀ (I : List Bool), ¬List.modifyHead (fun x => x + (n + 2)) g = code (true :: I)
      obtain ⟨_ | _, _ | _⟩ := r <;> simp [Drawn, this, show n + 2 + s.sum = n + 1 + s.sum + 1 by omega]

theorem lim_word (hx : 0 < x) (hc : c < 4) (h : ∀ d < 2, ∀ s, gaps d (w ++ [c]) s ≠ []) (i o) :
    Lim (K x 0 (w ++ [c]) <| ·.zip ·) i o (mu x w fun s => (gaps 0 (w ++ [c]) s).tail = i ∧ (gaps 1 (w ++ [c]) s).tail = o) := by
  choose! g l e using fun d hd s => List.exists_cons_of_ne_nil (h d hd s)
  --> g : ℕ → List ℕ → ℕ;  l : ℕ → List ℕ → List ℕ
  --> e : ∀ d < 2, ∀ (s : List ℕ), gaps d (w ++ [c]) s = g d s :: l d s
  let k (δ : ℤ) (s) := if δ = g 0 s - g 1 s ∧ l 0 s = i ∧ l 1 s = o then tensor (stretch x) w s else 0
  refine ⟨_, _, ?_, fun δ => DomE.tsum (k := k δ) fun s => (Dom.const ?_).ite (g 1 s + 1) ((s.sum : ℕ) - g 1 s) fun _ => id, fun m O hO δ I hI => ?_⟩
  --> ⊢ ∑' (δ : ℤ) (i : List ℕ), k δ i = mu x w …
  · rw [ENNReal.tsum_comm]; /-> ⊢ ∑' (b : List ℕ) (a : ℤ), k a b = … -/ simp [k, mu, e, ite_and]
  --> δ : ℤ;  s : List ℕ  ⊢ ∀ (b : Bool), ‖(k δ s).toReal‖ₑ ≤ k δ s
  · simp [Real.enorm_of_nonneg, ENNReal.ofReal_toReal_le]
  --> m : ℤ × ℤ;  O : List Bool;  hO : O ∈ pts o m;  δ : ℤ;  I : List Bool;  hI : I ∈ pts i (m + (δ, -δ))
  --> ⊢ … I O = ∑' (i : List ℕ), if ↑(g 1 i) + 1 ≤ m.1 ∧ ↑i.sum - ↑(g 1 i) ≤ m.2 then (k δ i).toReal else 0
  obtain ⟨b, hb, rfl⟩ := mem_pts.1 hO
  --> b : ℕ;  hb : code O = b :: o;  hO : O ∈ pts o (↑b, ↑O.length - ↑b)
  --> hI : I ∈ pts i ((↑b, ↑O.length - ↑b) + (δ, -δ))
  --> ⊢ … = ∑' (i : List ℕ), if ↑(g 1 i) + 1 ≤ (↑b, ↑O.length - ↑b).1 ∧ ↑i.sum - ↑(g 1 i) ≤ (↑b, ↑O.length - ↑b).2 then (k δ i).toReal else 0
  obtain ⟨a, hI, hm⟩ := mem_pts.1 hI
  --> a : ℕ;  hI : code I = a :: i;  hm : (↑b, ↑O.length - ↑b) + (δ, -δ) = (↑a, ↑I.length - ↑a)
  simp only [Prod.mk_add_mk, Prod.mk.injEq] at hm
  --> hm : ↑b + δ = ↑a ∧ ↑O.length - ↑b + -δ = ↑I.length - ↑a
  have len : I.length = O.length := by omega
  have fin (w s) : tensor (stretch x) w s ≠ ⊤ := by fun_induction tensor (stretch x) w s <;> try unfold stretch at *; all_goals finiteness
  refine (ENNReal.toReal_ofReal (K_nonneg hx ..)).symm.trans ?_
  --> ⊢ (ENNReal.ofReal (K x 0 (w ++ [c]) (I.zip O))).toReal = …
  rw [K_eq hx hc 0, mu, tsum_list, ENNReal.tsum_comm]
  --> ⊢ ((if Drawn (w ++ [c]) (I.zip O) [] then tensor (stretch x) (0 :: w) [] else 0) + ∑' (b : List ℕ) (a : ℕ), if Drawn (w ++ [c]) (I.zip O) (a :: b) then tensor (stretch x) (0 :: w) (a :: b) else 0).toReal = …
  simp only [tensor_cons_nil, ite_self, zero_add]
  --> ⊢ (∑' (b : List ℕ) (a : ℕ), …).toReal = ∑' (i : List ℕ), if ↑(g 1 i) + 1 ≤ ↑b ∧ ↑i.sum - ↑(g 1 i) ≤ ↑O.length - ↑b then (k δ i).toReal else 0
  simp only [← ENNReal.toReal_zero, ← apply_ite ENNReal.toReal]
  --> ⊢ … = ∑' (i : List ℕ), (if … then k δ i else 0).toReal
  rw [← ENNReal.tsum_toReal_eq fun s => by have := fin w s; dsimp [k]; /-> s : List ℕ;  this : tensor (stretch x) w s ≠ ∞  ⊢ ¬(if ↑(g 1 s) + 1 ≤ ↑b ∧ ↑s.sum - ↑(g 1 s) ≤ ↑O.length - ↑b then if δ = ↑(g 0 s) - ↑(g 1 s) ∧ l 0 s = i ∧ l 1 s = o then tensor (stretch x) w s else 0 else 0) = ∞ -/ finiteness]
  --> ⊢ … = (∑' (a : List ℕ), if ↑(g 1 a) + 1 ≤ ↑b ∧ ↑a.sum - ↑(g 1 a) ≤ ↑O.length - ↑b then k δ a else 0).toReal
  refine congrArg _ (tsum_congr fun s => ?_)
  --> s : List ℕ
  --> ⊢ (∑' (a : ℕ), if Drawn (w ++ [c]) (I.zip O) (a :: s) then tensor (stretch x) (0 :: w) (a :: s) else 0) = if ↑(g 1 s) + 1 ≤ ↑b ∧ ↑s.sum - ↑(g 1 s) ≤ ↑O.length - ↑b then k δ s else 0
  simp only [Drawn, e 0 two_pos, e 1 one_lt_two, List.map_fst_zip len.le, List.map_snd_zip len.ge, hI, hb, k]
  --> ⊢ (∑' (a_1 : ℕ), if List.modifyHead (fun x => x + (a_1 :: s).headD 0) (g 0 (a_1 :: s).tail :: l 0 (a_1 :: s).tail) = a :: i ∧ List.modifyHead (fun x => x + (a_1 :: s).headD 0) (g 1 (a_1 :: s).tail :: l 1 (a_1 :: s).tail) = b :: o ∧ (a_1 :: s).sum ≤ (I.zip O).length then tensor (stretch x) (0 :: w) (a_1 :: s) else 0) = if … then if δ = ↑(g 0 s) - ↑(g 1 s) ∧ l 0 s = i ∧ l 1 s = o then tensor (stretch x) w s else 0 else 0
  clear * - hm len
  rw [tsum_eq_single (b - g 1 s)] <;> simp [stretch, len, -Nat.cast_list_sum] <;> grind

theorem gaps_marks (hp : ∀ c ∈ p, c.testBit d) (l : φ.length = p.length) (h : gaps d w s = a :: t) (z : p = [] ∨ a = 0) :
    gaps d (p ++ w) (φ ++ s) = a :: (φ ++ t) := by
  induction p generalizing φ <;> cases φ <;> simp_all [gaps]

theorem gaps_ne : gaps d w s ≠ [] ↔ ∃ c ∈ w, c.testBit d := by rw [← List.length_pos_iff, length_gaps, List.countP_pos_iff]

theorem gaps_snoc (l : s.length = w.length) (h : gaps d v φ = gaps d [c] [] ++ t) (z : t = [] ∨ c.testBit d) :
    gaps d (w ++ v) (s ++ φ) = gaps d (w ++ [c]) s ++ t := by
  induction w generalizing s with
  --> l : s.length = [].length  ⊢ gaps d ([] ++ v) (s ++ φ) = gaps d ([] ++ [c]) s ++ t
  | nil => simp_all
  | cons a w ih =>
    --> a : ℕ;  ih : ∀ {s : List ℕ}, s.length = w.length → gaps d (w ++ v) (s ++ φ) = gaps d (w ++ [c]) s ++ t
    --> l : s.length = (a :: w).length  ⊢ gaps d (a :: w ++ v) (s ++ φ) = gaps d (a :: w ++ [c]) s ++ t
    obtain _ | ⟨n, s⟩ := s; /-> l : [].length = (a :: w).length  ⊢ gaps d (a :: w ++ v) ([] ++ φ) = gaps d (a :: w ++ [c]) [] ++ t -/ cases l
    --> n : ℕ;  l : (n :: s).length = (a :: w).length
    --> ⊢ gaps d (a :: w ++ v) (n :: s ++ φ) = gaps d (a :: w ++ [c]) (n :: s) ++ t
    have := @gaps_ne d s (w ++ [c])
    --> this : gaps d (w ++ [c]) s ≠ [] ↔ ∃ c_1 ∈ w ++ [c], c_1.testBit d = true
    simp only [List.cons_append, gaps, List.tail, ih (Nat.succ_injective l)]
    --> ⊢ (if a.testBit d = true then [0] else []) ++ List.modifyHead (fun x => x + (n :: (s ++ φ)).headD 0) (gaps d (w ++ [c]) s ++ t) = (if a.testBit d = true then [0] else []) ++ List.modifyHead (fun x => x + (n :: s).headD 0) (gaps d (w ++ [c]) s) ++ t
    clear ih h
    cases e : gaps d (w ++ [c]) s <;> simp [e] at this ⊢
    --> e : gaps d (w ++ [c]) s = [];  this : (∀ x ∈ w, x.testBit d = false) ∧ c.testBit d = false
    --> ⊢ List.modifyHead (fun x => x + n) t = t
    obtain rfl | z := z <;> simp_all

theorem lim_full (hx : 0 < x) (hx1 : x < 1) {w lo hi s} (fit : k_misfit w lo hi s = 0) (he : e < 4) (hp : p.length = lo) (ht : t.length = s % 8 - hi) (i o) :
    Lim (K x 0 (dec 16 (k_full w lo hi e s)) <| ·.zip ·) i (p ++ o ++ t) (∑' j, if p ++ j ++ t = i then .ofReal (x / (1 - x)) ^ (e % 2 + e / 2) *
      (tensor (stretch x) (pads s 0 lo) p * tensor (stretch x) (pads s hi (s % 8 - hi)) t) * wordKer x (word w) j o else 0) := by
  simp only [k_misfit, ite_eq_left_iff, one_ne_zero, imp_false, not_not] at fit
  --> fit : k_last w < 4 ∧ k_seen (k_copy (k_w w) (k_wlen w + 1) 0) 0 = 1 ∧ k_seen (k_copy (k_w w) (k_wlen w + 1) 0) 1 = 1 ∧ (lo = 0 ∨ k_w w % 4 = 3) ∧ (s % 8 ≤ hi ∨ k_last w = 3)
  obtain ⟨hc, s0, s1, f0, f1⟩ := fit
  --> hc : k_last w < 4;  s0 : k_seen (k_copy (k_w w) (k_wlen w + 1) 0) 0 = 1
  --> s1 : k_seen (k_copy (k_w w) (k_wlen w + 1) 0) 1 = 1;  f0 : lo = 0 ∨ k_w w % 4 = 3
  --> f1 : s % 8 ≤ hi ∨ k_last w = 3
  have seen (d) (hd : d < 2) : ∃ c ∈ word w, c.testBit d := by
    have h (w) (h : k_seen w d = 1) : ∃ c ∈ dec 16 w, c.testBit d := by
      clear * - h; fun_induction k_seen w d <;> rw [dec] <;> simp_all [k_bit, k_pow, Nat.testBit_eq_decide_div_mod_eq]
    simpa [dec_copy, word] using h (k_copy (k_w w) (k_wlen w + 1) 0) (by interval_cases d <;> assumption)
  have mark {c d} (hd : d < 2) (h : c % 4 = 3) : Nat.testBit c d := by interval_cases d <;> simp [Nat.testBit_succ] <;> omega
  have pad {d j n} (hd : d < 2) : ∀ c ∈ pads s j n, c.testBit d := List.forall_mem_map.2 fun _ _ => mark hd (by omega)
  replace f0 {d s a l} (hd : d < 2) (h : gaps d (word w) s = a :: l) : lo = 0 ∨ a = 0 := f0.imp_right fun e => by
    --> he : e✝ < 4;  ht : t.length = s✝ % 8 - hi;  f1 : s✝ % 8 ≤ hi ∨ k_last w = 3
    --> pad : ∀ {d j n : ℕ}, d < 2 → ∀ c ∈ pads s✝ j n, c.testBit d = true;  d : ℕ;  s : List ℕ;  a : ℕ
    --> l : List ℕ;  hd : d < 2;  h : gaps d (word w) s = a :: l;  e : k_w w % 4 = 3  ⊢ a = 0
    simp [word, List.range_succ_eq_map, gaps, mark hd, e] at h; /-> h : 0 = a ∧ List.modifyHead (fun x => x + s.head?.getD 0) (gaps d (List.map ((fun k => k_w w / 16 ^ k % 16) ∘ Nat.succ) (List.range (k_wlen w))) s.tail) = l -/ omega
  rw [dec_full hc]
  --> ⊢ Lim (fun x1 x2 => K x 0 ((if e % 2 = 0 then [] else [4]) ++ (pads s 0 lo ++ (word w).dropLast ++ pads s hi (s % 8 - hi) ++ if e < 2 then [k_last w] else [k_last w + 4, 0])) (x1.zip x2)) i (p ++ o ++ t) …
  rw [word_eq] at seen f0 ⊢
  --> seen : ∀ d < 2, ∃ c ∈ (word w).dropLast ++ [k_last w], c.testBit d = true
  --> f0 : ∀ {d : ℕ} {s : List ℕ} {a : ℕ} {l : List ℕ}, d < 2 → gaps d ((word w).dropLast ++ [k_last w]) s = a :: l → lo = 0 ∨ a = 0
  --> ⊢ Lim (fun x1 x2 => K x 0 ((if e % 2 = 0 then [] else [4]) ++ (pads s 0 lo ++ ((word w).dropLast ++ [k_last w]).dropLast ++ pads s hi (s % 8 - hi) ++ …)) (x1.zip x2)) i (p ++ o ++ t) (∑' (j : List ℕ), if p ++ j ++ t = i then … * wordKer x ((word w).dropLast ++ [k_last w]) j o else 0)
  generalize (word w).dropLast = w, k_last w = c at *
  --> s0 : k_seen (k_copy (k_w w✝) (k_wlen w✝ + 1) 0) 0 = 1
  --> s1 : k_seen (k_copy (k_w w✝) (k_wlen w✝ + 1) 0) 1 = 1;  w : List ℕ;  c : ℕ;  hc : c < 4
  --> f1 : s % 8 ≤ hi ∨ c = 3;  seen : ∀ d < 2, ∃ c_1 ∈ w ++ [c], c_1.testBit d = true
  --> f0 : ∀ {d : ℕ} {s : List ℕ} {a : ℕ} {l : List ℕ}, d < 2 → gaps d (w ++ [c]) s = a :: l → lo = 0 ∨ a = 0
  --> ⊢ Lim (fun x1 x2 => K x 0 ((if e % 2 = 0 then [] else [4]) ++ (pads s 0 lo ++ (w ++ [c]).dropLast ++ pads s hi (s % 8 - hi) ++ if e < 2 then [c] else [c + 4, 0])) (x1.zip x2)) i (p ++ o ++ t) (∑' (j : List ℕ), if p ++ j ++ t = i then … * wordKer x (w ++ [c]) j o else 0)
  let c' := if e < 2 then c else 0
  let v := List.replicate (e / 2) (c + 4)
  have last {d} (hd : d < 2) (b) : gaps d (v ++ [c']) b = gaps d [c] [] := by
    have : (c + 4).testBit d = c.testBit d := by interval_cases d <;> simp [Nat.testBit_succ] <;> omega
    unfold v c'; /-> ⊢ gaps d (List.replicate (e / 2) (c + 4) ++ [if e < 2 then c else 0]) b = gaps d [c] [] -/ interval_cases e <;> simp [gaps, this]
  have len (j n) : (pads s j n).length = n := by simp [pads]
  convert lim_word (w := .replicate (e % 2) 4 ++ (pads s 0 lo ++ (w ++ (pads s hi (s % 8 - hi) ++ v)))) (c := c') hx (by unfold c'; split <;> omega) (fun d hd _ => ?_) i _ using 1
  --> ⊢ … = fun x1 x2 => K x 0 (List.replicate (e % 2) 4 ++ (pads s 0 lo ++ (w ++ (pads s hi (s % 8 - hi) ++ v))) ++ [c']) (x1.zip x2)
  · unfold v c'; /-> ⊢ … = fun x1 x2 => K x 0 (List.replicate (e % 2) 4 ++ (pads s 0 lo ++ (w ++ (pads s hi (s % 8 - hi) ++ List.replicate (e / 2) (c + 4)))) ++ [if e < 2 then c else 0]) (x1.zip x2) -/ interval_cases e <;> simp
  swap
  --> d : ℕ;  hd : d < 2
  --> ⊢ gaps d (List.replicate (e % 2) 4 ++ (pads s 0 lo ++ (w ++ (pads s hi (s % 8 - hi) ++ v))) ++ [c']) x✝ ≠ []
  · have := @gaps_ne d [] (v ++ [c'])
    --> this : gaps d (v ++ [c']) [] ≠ [] ↔ ∃ c ∈ v ++ [c'], c.testBit d = true
    have s := seen d hd
    --> ht : t.length = s✝ % 8 - hi;  pad : ∀ {d j n : ℕ}, d < 2 → ∀ c ∈ pads s✝ j n, c.testBit d = true
    --> f1 : s✝ % 8 ≤ hi ∨ c = 3;  len : ∀ (j n : ℕ), (pads s✝ j n).length = n
    --> s : ∃ c_1 ∈ w ++ [c], c_1.testBit d = true
    --> ⊢ gaps d (List.replicate (e % 2) 4 ++ (pads s✝ 0 lo ++ (w ++ (pads s✝ hi (s✝ % 8 - hi) ++ v))) ++ [c']) x✝ ≠ []
    simp only [last hd, gaps_ne] at this ⊢
    --> this : (∃ c_1 ∈ [c], c_1.testBit d = true) ↔ ∃ c ∈ v ++ [c'], c.testBit d = true
    --> ⊢ ∃ c ∈ … ++ [c'], c.testBit d = true
    clear * - this s; grind
  --> ⊢ … = mu x (List.replicate (e % 2) 4 ++ (pads s 0 lo ++ (w ++ (pads s hi (s % 8 - hi) ++ v)))) fun s_1 => (gaps 0 (List.replicate (e % 2) 4 ++ (pads s 0 lo ++ (w ++ (pads s hi (s % 8 - hi) ++ v))) ++ [c']) s_1).tail = i ∧ (gaps 1 (List.replicate (e % 2) 4 ++ (pads s 0 lo ++ (w ++ (pads s hi (s % 8 - hi) ++ v))) ++ [c']) s_1).tail = p ++ o ++ t
  trans mu x (.replicate (e % 2) 4) ⊤ * (mu x (pads s 0 lo) (· = p) * (mu x w (fun s => p ++ (gaps 0 (w ++ [c]) s).tail ++ t = i ∧ (gaps 1 (w ++ [c]) s).tail = o) *
    (mu x (pads s hi (s % 8 - hi)) (· = t) * mu x v ⊤)))
  --> ⊢ … = mu x (List.replicate (e % 2) 4) ⊤ * ((mu x (pads s 0 lo) fun x => x = p) * ((mu x w fun s => p ++ (gaps 0 (w ++ [c]) s).tail ++ t = i ∧ (gaps 1 (w ++ [c]) s).tail = o) * ((mu x (pads s hi (s % 8 - hi)) fun x => x = t) * mu x v ⊤)))
  · have y (n a) (h : a / 4 = 1) : mu x (.replicate n a) ⊤ = .ofReal (x / (1 - x)) ^ n := by
      simp [mu, tsum_tensor]
      --> ⊢ (∑' (n : ℕ), stretch x a n) ^ n = ENNReal.ofReal (x / (1 - x)) ^ n
      rw [tsum_eq_zero_add' ENNReal.summable, ENNReal.ofReal_div_of_pos (sub_pos.2 hx1)]
      --> ⊢ (stretch x a 0 + ∑' (b : ℕ), stretch x a (b + 1)) ^ n = (ENNReal.ofReal x / ENNReal.ofReal (1 - x)) ^ n
      simp [stretch, h, ENNReal.tsum_geometric_add_one, ENNReal.ofReal_sub, hx.le, div_eq_mul_inv]
    have one (w p) : mu x w (· = p) = tensor (stretch x) w p := by rw [mu, tsum_eq_single p] <;> simp +contextual
    rw [y _ 4 rfl, y _ _ (by omega), one, one, show mu x w _ = ∑' j, if p ++ j ++ t = i then wordKer x (w ++ [c]) j o else 0 from ?_]
    --> ⊢ … = ENNReal.ofReal (x / (1 - x)) ^ (e % 2) * (tensor (stretch x) (pads s 0 lo) p * ((∑' (j : List ℕ), if p ++ j ++ t = i then wordKer x (w ++ [c]) j o else 0) * (tensor (stretch x) (pads s hi (s % 8 - hi)) t * ENNReal.ofReal (x / (1 - x)) ^ (e / 2))))
    · simp only [← mul_ite_zero, ENNReal.tsum_mul_left]; /-> ⊢ (… * ∑' (i_1 : List ℕ), if p ++ i_1 ++ t = i then wordKer x (w ++ [c]) i_1 o else 0) = … -/ ring
    --> ⊢ … = ∑' (j : List ℕ), if p ++ j ++ t = i then wordKer x (w ++ [c]) j o else 0
    simp only [← boole_mul _ (wordKer ..)]
    --> ⊢ … = ∑' (j : List ℕ), (if p ++ j ++ t = i then 1 else 0) * wordKer x (w ++ [c]) j o
    simp only [wordKer, ← ENNReal.tsum_mul_left]
    --> ⊢ … = ∑' (j : List ℕ) (i_1 : List ℕ), (if p ++ j ++ t = i then 1 else 0) * if (gaps 0 (w ++ [c]) i_1).tail = j ∧ (gaps 1 (w ++ [c]) i_1).tail = o then tensor (stretch x) (w ++ [c]).dropLast i_1 else 0
    refine (tsum_congr fun s => ?_).trans ENNReal.tsum_comm
    --> ht : t.length = s✝ % 8 - hi;  pad : ∀ {d j n : ℕ}, d < 2 → ∀ c ∈ pads s✝ j n, c.testBit d = true
    --> f1 : s✝ % 8 ≤ hi ∨ c = 3;  len : ∀ (j n : ℕ), (pads s✝ j n).length = n;  s : List ℕ
    --> ⊢ (if (fun s => …) s then tensor (stretch x) w s else 0) = ∑' (b : List ℕ), (if p ++ b ++ t = i then 1 else 0) * if (gaps 0 (w ++ [c]) s).tail = b ∧ (gaps 1 (w ++ [c]) s).tail = o then tensor (stretch x) (w ++ [c]).dropLast s else 0
    rw [tsum_eq_single (gaps 0 (w ++ [c]) s).tail] <;> simp +contextual [ite_and, -mul_ite]; /-> ⊢ ∀ (b' : List ℕ), ¬b' = (gaps 0 (w ++ [c]) s).tail → p ++ (b' ++ t) = i → (gaps 0 (w ++ [c]) s).tail = b' → (gaps 1 (w ++ [c]) s).tail = o → tensor (stretch x) w s = 0 -/ tauto
  --> ⊢ mu x (List.replicate (e % 2) 4) ⊤ * ((mu x (pads s 0 lo) fun x => x = p) * ((mu x w fun s => p ++ (gaps 0 (w ++ [c]) s).tail ++ t = i ∧ (gaps 1 (w ++ [c]) s).tail = o) * ((mu x (pads s hi (s % 8 - hi)) fun x => x = t) * mu x v ⊤))) = …
  simp only [mu_mul]
  rename' s => σ
  --> σ : ℕ;  ht : t.length = σ % 8 - hi;  pad : ∀ {d j n : ℕ}, d < 2 → ∀ c ∈ pads σ j n, c.testBit d = true
  --> f1 : σ % 8 ≤ hi ∨ c = 3;  len : ∀ (j n : ℕ), (pads σ j n).length = n  ⊢ (long)
  refine mu_congr fun s h _ => ?_
  --> s : List ℕ
  --> h : s.length = (List.replicate (e % 2) 4 ++ (pads σ 0 lo ++ (w ++ (pads σ hi (σ % 8 - hi) ++ v)))).length
  --> x✝ : 0 ∉ s  ⊢ (long)
  have cut {s u v : List ℕ} (h : s.length = (u ++ v).length) : ∃ a b, a.length = u.length ∧ b.length = v.length ∧ a ++ b = s :=
    ⟨_, _, by simp [h], by simp [h], s.take_append_drop u.length⟩
  obtain ⟨a, _, ha, h1, rfl⟩ := cut h
  --> s0 : k_seen (k_copy (k_w w✝¹) (k_wlen w✝¹ + 1) 0) 0 = 1
  --> s1 : k_seen (k_copy (k_w w✝¹) (k_wlen w✝¹ + 1) 0) 1 = 1;  a : List ℕ
  --> ha : a.length = (List.replicate (e % 2) 4).length
  --> h1 : w✝.length = (pads σ 0 lo ++ (w ++ (pads σ hi (σ % 8 - hi) ++ v))).length
  --> h : (a ++ w✝).length = (List.replicate (e % 2) 4 ++ (pads σ 0 lo ++ (w ++ (pads σ hi (σ % 8 - hi) ++ v)))).length
  --> x✝ : 0 ∉ a ++ w✝  ⊢ (long)
  obtain ⟨p', _, hp', h2, rfl⟩ := cut h1
  --> p' : List ℕ;  hp' : p'.length = (pads σ 0 lo).length
  --> h2 : w✝.length = (w ++ (pads σ hi (σ % 8 - hi) ++ v)).length
  --> h1 : (p' ++ w✝).length = (pads σ 0 lo ++ (w ++ (pads σ hi (σ % 8 - hi) ++ v))).length
  --> h : (a ++ (p' ++ w✝)).length = …;  x✝ : 0 ∉ a ++ (p' ++ w✝)  ⊢ (long)
  obtain ⟨s, _, hs, h3, rfl⟩ := cut h2
  --> hs : s.length = w.length;  h3 : w✝.length = (pads σ hi (σ % 8 - hi) ++ v).length
  --> h2 : (s ++ w✝).length = (w ++ (pads σ hi (σ % 8 - hi) ++ v)).length
  --> h1 : (p' ++ (s ++ w✝)).length = (pads σ 0 lo ++ (w ++ (pads σ hi (σ % 8 - hi) ++ v))).length
  --> h : (a ++ (p' ++ (s ++ w✝))).length = …;  x✝ : 0 ∉ a ++ (p' ++ (s ++ w✝))  ⊢ (long)
  obtain ⟨t', b, ht', -, rfl⟩ := cut h3
  --> s0 : k_seen (k_copy (k_w w✝) (k_wlen w✝ + 1) 0) 0 = 1
  --> s1 : k_seen (k_copy (k_w w✝) (k_wlen w✝ + 1) 0) 1 = 1;  t' b : List ℕ
  --> ht' : t'.length = (pads σ hi (σ % 8 - hi)).length
  --> h3 : (t' ++ b).length = (pads σ hi (σ % 8 - hi) ++ v).length
  --> h2 : (s ++ (t' ++ b)).length = (w ++ (pads σ hi (σ % 8 - hi) ++ v)).length
  --> h1 : (p' ++ (s ++ (t' ++ b))).length = (pads σ 0 lo ++ (w ++ (pads σ hi (σ % 8 - hi) ++ v))).length
  --> h : (a ++ (p' ++ (s ++ (t' ++ b)))).length = …;  x✝ : 0 ∉ a ++ (p' ++ (s ++ (t' ++ b)))  ⊢ (long)
  simp only [List.drop_left', List.take_left', ha, hp', hs, ht', List.append_assoc]
  --> ⊢ ⊤ a ∧ p' = p ∧ (p ++ ((gaps 0 (w ++ [c]) s).tail ++ t) = i ∧ (gaps 1 (w ++ [c]) s).tail = o) ∧ t' = t ∧ ⊤ b ↔ (gaps 0 (List.replicate (e % 2) 4 ++ (pads σ 0 lo ++ (w ++ (pads σ hi (σ % 8 - hi) ++ (v ++ [c']))))) (a ++ (p' ++ (s ++ (t' ++ b))))).tail = i ∧ (gaps 1 (List.replicate (e % 2) 4 ++ (pads σ 0 lo ++ (w ++ (pads σ hi (σ % 8 - hi) ++ (v ++ [c']))))) (a ++ (p' ++ (s ++ (t' ++ b))))).tail = p ++ (o ++ t)
  have g {d} (hd : d < 2) (w s) : (gaps d (.replicate (e % 2) 4 ++ w) (a ++ s)).tail = (gaps d w s).tail := by
    rw [List.length_replicate] at ha
    --> ha : a.length = e % 2
    rw [← ha]; clear * - hd
    --> ⊢ (gaps d (List.replicate a.length 4 ++ w) (a ++ s)).tail = (gaps d w s).tail
    interval_cases d <;> induction a <;> simp +decide [List.replicate_succ, gaps, *]
  have top {d} (hd : d < 2) : gaps d (pads σ hi (σ % 8 - hi) ++ (v ++ [c'])) (t' ++ b) = gaps d [c] [] ++ t' ∧ (t' = [] ∨ c.testBit d) := by
    obtain f | f := f1
    --> f : σ % 8 ≤ hi
    · simp [pads, f] at ht'; /-> ht' : t' = [] -/ simp [pads, f, ht', last hd]
    --> f : c = 3
    · rw [gaps_marks (t := []) (pad hd) ht' _ (.inr rfl)] <;> simp [last hd, gaps, f, @mark 3 d hd rfl]
  have k {d} (hd : d < 2) := (List.cons_head!_tail ((@gaps_ne d s _).2 (seen d hd))).symm
  --> k : ∀ {d : ℕ}, d < 2 → gaps d (w ++ [c]) s = (gaps d (w ++ [c]) s).head! :: (gaps d (w ++ [c]) s).tail
  iterate 2 rw [g (by omega), gaps_marks (pad (by omega)) hp' ((gaps_snoc (t := t') hs (top (by omega)).1 (top (by omega)).2).trans (congrArg (· ++ t') (k (by omega))))
    ((f0 (by omega) (k (by omega))).imp_left (congrArg _))]
  --> ⊢ … ↔ ((gaps 0 (w ++ [c]) s).head! :: (p' ++ (gaps 0 (w ++ [c]) s).tail.append t')).tail = i ∧ ((gaps 1 (w ++ [c]) s).head! :: (p' ++ (gaps 1 (w ++ [c]) s).tail.append t')).tail = p ++ (o ++ t)
  rw [len] at hp' ht'
  --> hp' : p'.length = lo;  ht' : t'.length = σ % 8 - hi
  have inj {a b : List ℕ} : p' ++ (a ++ t') = p ++ (b ++ t) ↔ p' = p ∧ a = b ∧ t' = t :=
    ⟨fun h => (List.append_inj h (by omega)).imp_right (List.append_inj' · (by omega)), by simp +contextual⟩
  simp only [List.tail_cons, List.append_eq, inj]; clear * -; /-> ⊢ … ↔ p' ++ ((gaps 0 (w ++ [c]) s).tail ++ t') = i ∧ p' = p ∧ (gaps 1 (w ++ [c]) s).tail = o ∧ t' = t -/ aesop

theorem lim_ker (hx : 0 < x) (hx1 : x < 1) {op lo hi s} (fit : k_misfits op lo hi s = 0) (he : e < 4) (hp : p.length = lo) (ht : t.length = s % 8 - hi) (o i) :
    Lim (ker x op lo hi e s <| ·.zip ·) i (p ++ o ++ t) (∑' j, if p ++ j ++ t = i then .ofReal (x / (1 - x)) ^ (e % 2 + e / 2) *
      (tensor (stretch x) (pads s 0 lo) p * tensor (stretch x) (pads s hi (s % 8 - hi)) t) * kernel x op j o else 0) := by
  simp only [ker, kernel, sum_Ico_eq_sum_range, Finset.sum_apply, mul_sum, ite_sum_zero, Summable.tsum_finsetSum fun _ _ => ENNReal.summable]
  --> ⊢ Lim (fun x1 x2 => ∑ c ∈ range (k_word (op + 1) - k_word op), K x 0 (dec 16 (k_full (k_word op + c) lo hi e s)) (x1.zip x2)) i (p ++ o ++ t) (∑ i_1 ∈ range (k_word (op + 1) - k_word op), ∑' (b : List ℕ), if p ++ b ++ t = i then … * wordKer x (word (k_word op + i_1)) b o else 0)
  exact .sum fun n hn => lim_full hx hx1 (sum_eq_zero_iff.1 fit n hn) he hp ht i o

theorem W_sig [Word] {u} (h : u < k_nodes) {f} (hf : f < 2) (l) : W x (sg u f) l = tensor (mass x) (turn f (kinds u)) l := by
  rw [W, kinds, turn_map, turn_range, tensor_map, tensor_map, (sig_spec h f).1]
  --> ⊢ tensor (fun i => wt x (k_sm (sg u f) (i + 1)) (k_so (sg u f) (i + 1))) (List.range (k_dim u)) l = tensor (fun c => mass x (k_kind u (k_var u f c))) (List.range (k_dim u)) l
  exact tensor_congr fun j hj n => by simp [(sig_spec h f).2 j (List.mem_range.1 hj), wt, mass, Nat.mod_eq_of_lt hf]

theorem marks [Data] {op} (h : op < k_ops) : Marks op 0 (k_ni op) := Data.marks op h 0 two_pos

theorem Dom.link [Word] (hx : 0 < x) (hx1 : x < 1) {a : Link} (ty : a.Typed c) (fit : Fits a e) {F} {f : ℕ → _ → _} {R : _ → ℕ → _ → _}
    (hF : F ∈ supp x (sg a.src 0)) (h : ∀ i, Dom (Strip.val F i) (f a.src i) (R · a.src i)) (v : ∀ i, f a.src i ≠ 0 → Valid (kinds a.src) i) (l) :
    Dom (Strip.val (actS x a e F) l) (a.act x f l) fun b => a.actE x (R b) l := by
  by_cases n : W x (sg a.dst a.fd) (turn a.fd l) = 0 <;> refine .fl ty.fd ?_
  --> n : W x (sg a.dst a.fd) (turn a.fd l) = 0
  --> ⊢ Dom (Strip.val (((Op x (sg a.dst a.fd)) (lker x a e)) ((Strip.fl a.fs) F)) (turn a.fd l)) (Link.act x a f l) fun b => Link.actE x a (R b) l
  · rw [val_zero Op_mem n]
    --> ⊢ Dom 0 (Link.act x a f l) fun b => Link.actE x a (R b) l
    rw [W_sig ty.dst ty.fd, tensor_turn] at n
    --> n : tensor (mass x) (kinds a.dst) l = 0
    rw [not_not.1 fun h => ((ty.valid (marks ty.op) v h).mass_pos hx).ne' n]; /-> ⊢ Dom 0 0 fun b => Link.actE x a (R b) l -/ exact .const (f := 0)
  --> n : ¬W x (sg a.dst a.fd) (turn a.fd l) = 0
  --> ⊢ Dom (Strip.val (((Op x (sg a.dst a.fd)) (lker x a e)) ((Strip.fl a.fs) F)) (turn a.fd l)) (Link.act x a f l) fun b => Link.actE x a (R b) l
  simp only [Link.act, act, Link.actE, opActE, Port.glue, show a.inp.pos = a.out.pos from rfl, Port.take_spec, Port.drop_spec]
  simp only [Port.win, Link.out, Link.inp]
  generalize turn a.fd l = l at n;  set o := (l.drop a.pos).take (k_no a.op)
  --> n : ¬W x (sg a.dst a.fd) l = 0
  --> ⊢ Dom (Strip.val … l) ((x / (1 - x)) ^ k_ypow a.op / tensor (mass x) (okinds a.op) o * ∑' (i : List ℕ), (kernel x a.op i o).toReal * f a.src (turn a.fs (List.take a.pos l ++ i ++ List.drop (a.pos + k_no a.op) l))) fun b => ENNReal.ofReal ((x / (1 - x)) ^ k_ypow a.op / tensor (mass x) (okinds a.op) o) * ∑' (i : List ℕ), kernel x a.op i o * R b a.src (turn a.fs (List.take a.pos l ++ i ++ List.drop (a.pos + k_no a.op) l))
  set s := sg a.dst a.fd
  --> ⊢ Dom (Strip.val (((Op x s) (lker x a e)) ((Strip.fl a.fs) F)) l) … …
  have y := (div_pos hx (sub_pos.2 hx1)).le
  --> y : 0 ≤ x / (1 - x)
  have len : s % 8 = l.length := by simpa using (tensor_ne_zero n).length_eq
  have le : a.pos + k_no a.op ≤ s % 8 := (sig_spec ty.dst _).1 ▸ ty.out
  let w (j n) := tensor (fun i => wt x (k_sm s (i + 1)) (k_so s (i + 1))) (.range' j n)
  have pad {j n l} (h : w j n l ≠ 0) (z : 0 ∉ l) : tensor (stretch x) (pads s j n) l = ‖w j n l‖ₑ := by
    unfold w at *; clear * - h z hx
    --> h : tensor (fun i => wt x (k_sm s (i + 1)) (k_so s (i + 1))) (List.range' j n) l ≠ 0
    --> ⊢ tensor (stretch x) (pads s j n) l = ‖tensor (fun i => wt x (k_sm s (i + 1)) (k_so s (i + 1))) (List.range' j n) l‖ₑ
    induction n generalizing j l <;> cases l <;> simp_all [pads, List.range'_succ, stretch, wt, Nat.add_mul_div_left, Real.enorm_of_nonneg hx.le, eq_comm (a := 0)]
  have eq : W x s l = w 0 a.pos (l.take a.pos) * (tensor (mass x) (okinds a.op) o * w (a.pos + k_no a.op) (s % 8 - (a.pos + k_no a.op)) (l.drop (a.pos + k_no a.op))) := by
    rw [W, tensor_take a.pos, tensor_take (l := l.drop _) (k_no a.op), ← ty.okinds, kinds, Port.win_map, Port.win, turn_range, ← (sig_spec ty.dst a.fd).1]
    simp only [List.drop_drop, ← List.map_drop, ← List.map_take, tensor_map]
    refine congr(tensor _ $(?_) _ * ($(tensor_congr fun j hj n => ?_) * tensor _ $(?_) _))
    --> ⊢ List.take a.pos (List.range (s % 8)) = List.range' 0 a.pos
    · simp [← List.range_eq_range', show a.pos ≤ s % 8 by omega]
    --> j : ℕ;  hj : j ∈ List.take (k_no a.op) (List.drop a.pos (List.range (s % 8)));  n : ℕ
    --> ⊢ wt x (k_sm s (j + 1)) (k_so s (j + 1)) n = mass x (k_kind a.dst (k_var a.dst a.out.f j)) n
    · simp [s, wt, mass, (sig_spec ty.dst a.fd).2 j ((sig_spec ty.dst _).1 ▸ List.mem_range.1 (List.mem_of_mem_drop (List.mem_of_mem_take hj))), Nat.mod_eq_of_lt ty.fd, Link.out]; /-> ⊢ (if k_off (k_kind a.dst (k_var a.dst a.fd j)) ≤ n then x ^ (k_m (k_kind a.dst (k_var a.dst a.fd j)) * n) else 0) = if k_off (k_kind a.dst (k_var a.dst a.fd j)) ≤ n then x ^ (k_m (k_kind a.dst (k_var a.dst a.fd j)) * n) else 0 -/ rfl
    --> ⊢ List.drop (a.pos + k_no a.op) (List.range (s % 8)) = List.range' (a.pos + k_no a.op) (s % 8 - (a.pos + k_no a.op))
    · simp [List.range_eq_range']
  have z := eq ▸ n
  --> z : ¬w 0 a.pos (List.take a.pos l) * (tensor (mass x) (okinds a.op) o * w (a.pos + k_no a.op) (s % 8 - (a.pos + k_no a.op)) (List.drop (a.pos + k_no a.op) l)) = 0
  simp only [mul_ne_zero_iff] at z
  --> z : w 0 a.pos (List.take a.pos l) ≠ 0 ∧ tensor (mass x) (okinds a.op) o ≠ 0 ∧ … ≠ 0
  generalize hC : (x / (1 - x)) ^ k_ypow a.op / tensor (mass x) (okinds a.op) o = C
  --> C : ℝ;  hC : (x / (1 - x)) ^ k_ypow a.op / tensor (mass x) (okinds a.op) o = C
  --> ⊢ Dom … (C * …) fun b => ENNReal.ofReal C * …
  have C0 : 0 ≤ C := hC ▸ div_nonneg (pow_nonneg y _) ((Valid.of_mass z.2.1).mass_pos hx).le
  refine (Dom.op (g := (l.take a.pos ++ · ++ l.drop (a.pos + k_no a.op))) (k := (‖W x s l * C‖ₑ * kernel x a.op · o)) hx (fun _ _ => by simp)
    (fl_mem ty.src a.fs hF) (fun i => .fl ty.fs (h _)) fun _ i => ?_).of (fun _ => rfl) (fun _ => ?_) fun _ => ?_
  --> x✝ : W x s l ≠ 0;  i : List ℕ
  --> ⊢ Lim (fun x1 x2 => lker x a e (x1.zip x2)) i l (∑' (j : List ℕ), if List.take a.pos l ++ j ++ List.drop (a.pos + k_no a.op) l = i then ‖W x s l * C‖ₑ * kernel x a.op j o else 0)
  · convert lim_ker (p := l.take a.pos) (t := l.drop (a.pos + k_no a.op)) (s := s) hx hx1 fit.2.2 fit.1 (by simp; omega) (by simp [len]) o i using 5
    --> x✝¹ x✝ : List Bool  ⊢ lker x a e (x✝¹.zip x✝) = ker x a.op a.pos (a.pos + k_no a.op) e s (x✝¹.zip x✝)
    · rfl
    --> ⊢ l = List.take a.pos l ++ o ++ List.drop (a.pos + k_no a.op) l
    · simp [o]
    --> a✝ : List.take a.pos l ++ x✝ ++ List.drop (a.pos + k_no a.op) l = i
    --> ⊢ ‖W x s l * C‖ₑ = ENNReal.ofReal (x / (1 - x)) ^ (e % 2 + e / 2) * (tensor (stretch x) (pads s 0 a.pos) (List.take a.pos l) * tensor (stretch x) (pads s (a.pos + k_no a.op) (s % 8 - (a.pos + k_no a.op))) (List.drop (a.pos + k_no a.op) l))
    rw [pad z.1 (mt List.mem_of_mem_take (W_pos n)), pad z.2.2 (mt List.mem_of_mem_drop (W_pos n)), ← Real.enorm_of_nonneg y, ← fit.2.1, eq, ← hC]
    --> ⊢ ‖w 0 a.pos (List.take a.pos l) * (tensor (mass x) (okinds a.op) o * w (a.pos + k_no a.op) (s % 8 - (a.pos + k_no a.op)) (List.drop (a.pos + k_no a.op) l)) * ((x / (1 - x)) ^ k_ypow a.op / tensor (mass x) (okinds a.op) o)‖ₑ = ‖x / (1 - x)‖ₑ ^ k_ypow a.op * (‖w 0 a.pos (List.take a.pos l)‖ₑ * ‖w (a.pos + k_no a.op) (s % 8 - (a.pos + k_no a.op)) (List.drop (a.pos + k_no a.op) l)‖ₑ)
    simp only [← enorm_pow, ← enorm_mul]
    --> ⊢ … = ‖(x / (1 - x)) ^ k_ypow a.op * (w 0 a.pos (List.take a.pos l) * …)‖ₑ
    congr 1; /-> ⊢ w 0 a.pos (List.take a.pos l) * (tensor (mass x) (okinds a.op) o * w (a.pos + k_no a.op) (s % 8 - (a.pos + k_no a.op)) (List.drop (a.pos + k_no a.op) l)) * ((x / (1 - x)) ^ k_ypow a.op / tensor (mass x) (okinds a.op) o) = (x / (1 - x)) ^ k_ypow a.op * (w 0 a.pos (List.take a.pos l) * w (a.pos + k_no a.op) (s % 8 - (a.pos + k_no a.op)) (List.drop (a.pos + k_no a.op) l)) -/ field_simp [z.2.1]
  --> x✝ : ENNReal.ofReal (W x s l)⁻¹ * ∑' (j : List ℕ), ‖W x s l * C‖ₑ * kernel x a.op j o * R true a.src (turn a.fs (List.take a.pos l ++ j ++ List.drop (a.pos + k_no a.op) l)) ≠ ∞
  --> ⊢ C * … = (W x s l)⁻¹ * ∑' (j : List ℕ), (‖W x s l * C‖ₑ * kernel x a.op j o).toReal * f a.src (turn a.fs (List.take a.pos l ++ j ++ List.drop (a.pos + k_no a.op) l))
  all_goals simp only [Real.enorm_of_nonneg (mul_nonneg (W_nonneg hx) C0), ENNReal.toReal_mul, mul_assoc, tsum_mul_left, ENNReal.tsum_mul_left]
  --> ⊢ … = (W x s l)⁻¹ * ((ENNReal.ofReal (W x s l * C)).toReal * ∑' (x_1 : List ℕ), (kernel x a.op x_1 o).toReal * f a.src (turn a.fs (List.take a.pos l ++ x_1 ++ List.drop (a.pos + k_no a.op) l)))
  all_goals simp [← mul_assoc, ← ENNReal.ofReal_mul, mul_nonneg, W_nonneg hx, C0, n]

end

end Strip
end

section -- Circ.State
/-! The limits of the decoder, the automaton and the pairing. -/

namespace Strip

open Finset Circ Numerics
open Core (State nruns cells scan out init)
open scoped ENNReal

noncomputable section

variable {x : ℝ} {p q : ℕ} {I O : List Bool} {Φ Ψ : ℕ → Fn} {φ ψ : State → ℝ} {R S : Bool → State → ℝ≥0∞} {t : State}

@[simp] theorem val_sum (s : Finset ℕ) (o m) : val (∑ i ∈ s, Φ i) o m = ∑ i ∈ s, val (Φ i) o m := by simp [val, sum_comm (s := s)]
@[simp] theorem val_smul (F o m) : val (x • F) o m = x * val F o m := (mul_sum ..).symm
@[simp] theorem val_add (F G o m) : val (F + G) o m = val F o m + val G o m := sum_add_distrib

abbrev up (l : List ℕ) := l.map (· + 1)

def cd (I : List Bool) : List ℕ := I.foldr Core.push []

theorem code_cd (I) : code I = up (cd I) := by
  induction I with
  --> ⊢ code [] = up (cd [])
  | nil => rfl
  --> b : Bool;  ih : code I = up (cd I)  ⊢ code (b :: I) = up (cd (b :: I))
  | cons b I ih => rw [cd, List.foldr, ← cd]; /-> ⊢ code (b :: I) = up (Core.push b (cd I)) -/ cases b <;> cases e : cd I <;> simp [code, *]

theorem up_injective : up.Injective := (add_left_injective 1).list_map

theorem W_col (hp : p < 22) (l) : W x (k_col p) (up l) = Core.mass x (p, l) := by
  have h : k_col p % 8 + 1 = 2 * nruns p ∧ ∀ i < k_col p % 8, k_sm (k_col p) (i + 1) = (i + 1) % 2 ∧ k_so (k_col p) (i + 1) = 1 := by revert p; decide +kernel
  have e (j n) : tensor (fun i => wt x ((i + 1) % 2) 1) (.range' j n) (up l) = if l.length = n then x ^ cells (j + 1) l else 0 := by
    induction l generalizing j n <;> cases n <;> simp [List.range'_succ, cells, wt, pow_add, *]
  rw [W, tensor_congr fun i hi n => by rw [(h.2 i (List.mem_range.1 hi)).1, (h.2 i (List.mem_range.1 hi)).2], List.range_eq_range', e]
  --> ⊢ (if l.length = k_col p % 8 then x ^ cells (0 + 1) l else 0) = Core.mass x (p, l)
  simp [Core.mass, Core.Valid, ← h.1, Core.size]

theorem dfa_eq (hx : x ≠ 0) (hp : p < 22) (hq : q < 22) (len : I.length = O.length) :
    nrm x (k_col q) 0 0 O * dfa x q (init p) 0 0 (I.zip O) = (nrm x (k_col p) 0 0 I)⁻¹ * if out (scan (init p) (cd I) (cd O)) = q then 1 else 0 := by
  have e (σ i o) (h : out (scan σ (cd I) (cd O)) = q → (i + (cd I).length) % 2 = 0 ∧ (o + (cd O).length) % 2 = 0) :
      dfa x q σ i o (I.zip O) = if out (scan σ (cd I) (cd O)) = q then x ^ cells i (cd I) * x ^ cells o (cd O) else 0 := by
    induction I generalizing O σ i o <;> cases O <;> simp at len
    --> h : out (scan σ (cd []) (cd [])) = q → (i + (cd []).length) % 2 = 0 ∧ (o + (cd []).length) % 2 = 0
    --> len : True
    --> ⊢ dfa x q σ i o ([].zip []) = if out (scan σ (cd []) (cd [])) = q then x ^ cells i (cd []) * x ^ cells o (cd []) else 0
    · simp [dfa, cd, cells] at h ⊢; /-> h : out σ = q → i % 2 = 0 ∧ o % 2 = 0  ⊢ (if out σ = q then x ^ (i % 2 + o % 2) else 0) = if out σ = q then 1 else 0 -/ split_ifs <;> simp_all
    --> head✝¹ : Bool
    --> tail_ih✝ : ∀ {O : List Bool}, tail✝¹.length = O.length → ∀ (σ i o : ℕ), (out (scan σ (cd tail✝¹) (cd O)) = q → (i + (cd tail✝¹).length) % 2 = 0 ∧ (o + (cd O).length) % 2 = 0) → dfa x q σ i o (tail✝¹.zip O) = if out (scan σ (cd tail✝¹) (cd O)) = q then x ^ cells i (cd tail✝¹) * x ^ cells o (cd O) else 0
    --> head✝ : Bool
    --> h : out (scan σ (cd (head✝¹ :: tail✝¹)) (cd (head✝ :: tail✝))) = q → (i + (cd (head✝¹ :: tail✝¹)).length) % 2 = 0 ∧ (o + (cd (head✝ :: tail✝)).length) % 2 = 0
    --> len : tail✝¹.length = tail✝.length
    --> ⊢ dfa x q σ i o ((head✝¹ :: tail✝¹).zip (head✝ :: tail✝)) = if out (scan σ (cd (head✝¹ :: tail✝¹)) (cd (head✝ :: tail✝))) = q then x ^ cells i (cd (head✝¹ :: tail✝¹)) * x ^ cells o (cd (head✝ :: tail✝)) else 0
    next ih _ _ =>
    --> ih : ∀ {O : List Bool}, tail✝¹.length = O.length → ∀ (σ i o : ℕ), (out (scan σ (cd tail✝¹) (cd O)) = q → (i + (cd tail✝¹).length) % 2 = 0 ∧ (o + (cd O).length) % 2 = 0) → dfa x q σ i o (tail✝¹.zip O) = if out (scan σ (cd tail✝¹) (cd O)) = q then x ^ cells i (cd tail✝¹) * x ^ cells o (cd O) else 0
    simp only [show ∀ b I, cd (b :: I) = Core.push b (cd I) from fun _ _ => rfl, Core.scan_push, Core.length_push] at *
    --> h : out (scan (Core.next σ head✝¹ head✝) (cd tail✝¹) (cd tail✝)) = q → (i + ((cd tail✝¹).length + head✝¹.toNat)) % 2 = 0 ∧ (o + ((cd tail✝).length + head✝.toNat)) % 2 = 0
    --> ⊢ … = if out (scan (Core.next σ head✝¹ head✝) (cd tail✝¹) (cd tail✝)) = q then x ^ cells i (Core.push head✝¹ (cd tail✝¹)) * x ^ cells o (Core.push head✝ (cd tail✝)) else 0
    rw [List.zip_cons_cons, dfa, ih len _ _ _ fun e => by have := h e; dsimp; /-> e : out (scan (Core.next σ (head✝¹, head✝).1 (head✝¹, head✝).2) (cd tail✝¹) (cd tail✝)) = q;  this : (i + ((cd tail✝¹).length + head✝¹.toNat)) % 2 = 0 ∧ (o + ((cd tail✝).length + head✝.toNat)) % 2 = 0  ⊢ (i + head✝¹.toNat + (cd tail✝¹).length) % 2 = 0 ∧ (o + head✝.toNat + (cd tail✝).length) % 2 = 0 -/ omega]
    --> ⊢ (x ^ (i % 2 + o % 2) * if out (scan (Core.next σ (head✝¹, head✝).1 (head✝¹, head✝).2) (cd tail✝¹) (cd tail✝)) = q then x ^ cells (i + (head✝¹, head✝).1.toNat) (cd tail✝¹) * x ^ cells (o + (head✝¹, head✝).2.toNat) (cd tail✝) else 0) = …
    split_ifs with e; swap; /-> e : ¬out (scan (Core.next σ (head✝¹, head✝).1 (head✝¹, head✝).2) (cd tail✝¹) (cd tail✝)) = q  ⊢ x ^ (i % 2 + o % 2) * 0 = 0 -/ simp
    --> e : out (scan (Core.next σ (head✝¹, head✝).1 (head✝¹, head✝).2) (cd tail✝¹) (cd tail✝)) = q
    --> ⊢ x ^ (i % 2 + o % 2) * (… * …) = …
    have := h e
    --> this : (i + ((cd tail✝¹).length + head✝¹.toNat)) % 2 = 0 ∧ (o + ((cd tail✝).length + head✝.toNat)) % 2 = 0
    rw [Core.cells_push (by omega), Core.cells_push (by omega)]; /-> ⊢ … = x ^ (i % 2 + cells (i + head✝¹.toNat) (cd tail✝¹)) * x ^ (o % 2 + cells (o + head✝.toNat) (cd tail✝)) -/ ring
  have c (h : out (scan (init p) (cd I) (cd O)) = q) : (cd I).length = 2 * nruns p ∧ (cd O).length = 2 * nruns q := by
    have a := Core.Dfa.count_out (h.trans_lt hq)
    --> a : Core.seen (scan (init p) (cd I) (cd O)) = 2 * nruns (out (scan (init p) (cd I) (cd O))) ∧ Core.todo (scan (init p) (cd I) (cd O)) = 0
    have b := (Core.Dfa.count_init p).resolve_left fun e => by simp [e, hq.ne'] at h
    --> b : Core.seen (init p) = 0 ∧ Core.todo (init p) = 2 * nruns p
    have c := (Core.Dfa.count_scan (init p) (cd I) (cd O)).resolve_left fun e => by simp [e, hq.ne'] at h
    --> c : Core.seen (scan (init p) (cd I) (cd O)) = Core.seen (init p) + (cd O).length ∧ Core.todo (scan (init p) (cd I) (cd O)) + (cd I).length = Core.todo (init p)
    rw [h] at a; /-> a : Core.seen (scan (init p) (cd I) (cd O)) = 2 * nruns q ∧ Core.todo (scan (init p) (cd I) (cd O)) = 0 -/ omega
  have m {p I} (hp : p < 22) (h : (cd I).length = 2 * nruns p) : nrm x (k_col p) 0 0 I = (x ^ cells 0 (cd I))⁻¹ := by
    rw [← inv_eq_iff_eq_inv, nrm_inv, lens, code_cd]
    --> ⊢ W x (k_col p) (if up (cd I) = [] then [0] else (up (cd I)).tail) = x ^ cells 0 (cd I)
    generalize cd I = l at h ⊢
    --> l : List ℕ;  h : l.length = 2 * nruns p
    --> ⊢ W x (k_col p) (if up l = [] then [0] else (up l).tail) = x ^ cells 0 l
    cases l <;> simp [(Core.nruns_pos.2 hp).ne'] at h
    --> h : tail✝.length + 1 = 2 * nruns p
    --> ⊢ W x (k_col p) (if up (head✝ :: tail✝) = [] then [0] else (up (head✝ :: tail✝)).tail) = x ^ cells 0 (head✝ :: tail✝)
    simp [W_col hp, Core.mass, Core.Valid, h, cells, Core.size]
  rw [e _ _ _ fun h => by simp [c h]]
  --> ⊢ (nrm x (k_col q) 0 0 O * if … then x ^ cells 0 (cd I) * x ^ cells 0 (cd O) else 0) = (nrm x (k_col p) 0 0 I)⁻¹ * if out (scan (init p) (cd I) (cd O)) = q then 1 else 0
  split_ifs with h; swap; /-> h : ¬out (scan (init p) (cd I) (cd O)) = q  ⊢ nrm x (k_col q) 0 0 O * 0 = (nrm x (k_col p) 0 0 I)⁻¹ * 0 -/ simp
  --> h : out (scan (init p) (cd I) (cd O)) = q
  --> ⊢ nrm x (k_col q) 0 0 O * (x ^ cells 0 (cd I) * x ^ cells 0 (cd O)) = (nrm x (k_col p) 0 0 I)⁻¹ * 1
  simp [m hp (c h).1, m hq (c h).2, field]

theorem lim_N (s : State) (ht : t.1 < 22) : Lim (fun I O => if out (scan (init s.1) (cd I) (cd O)) = t.1 then 1 else 0) (up s.2) (up t.2) (Core.N s t) := by
  refine ⟨_, _, (tsum_comp_neg _).trans (Core.N_eq_tsum s t).symm, fun δ => .const (by split <;> simp), fun m O hO δ I hI => ?_⟩
  --> m : ℤ × ℤ;  O : List Bool;  hO : O ∈ pts (up t.2) m;  δ : ℤ;  I : List Bool
  --> hI : I ∈ pts (up s.2) (m + (δ, -δ))  ⊢ … I O = (if Core.Step s (-δ) t then 1 else 0).toReal
  have h {I l m} (h : I ∈ pts (up l) m) : ∃ a : ℕ, cd I = a :: l ∧ m.1 = a + 1 := by
    rw [mem_pts, code_cd] at h
    --> h : ∃ a, up (cd I) = a :: up l ∧ m = (↑a, ↑I.length - ↑a)
    cases e : cd I <;> simp [e, up_injective.eq_iff, and_assoc] at h
    --> head✝ : ℕ;  e : cd I = head✝ :: tail✝;  h : tail✝ = l ∧ m = (↑head✝ + 1, ↑I.length - (↑head✝ + 1))
    --> ⊢ ∃ a, head✝ :: tail✝ = a :: l ∧ m.1 = ↑a + 1
    simp [h]
  obtain ⟨a, ha, u⟩ := h hI
  --> a : ℕ;  ha : cd I = a :: s.2;  u : (m + (δ, -δ)).1 = ↑a + 1
  obtain ⟨b, hb, v⟩ := h hO
  --> b : ℕ;  hb : cd O = b :: t.2;  v : m.1 = ↑b + 1
  simp [ha, hb, ← Core.step_sub, Core.Step, ht, apply_ite ENNReal.toReal, show -δ = b - a by dsimp at u; /-> u : m.1 + δ = ↑a + 1 -/ omega]

abbrev Lims (Ψ : ℕ → Fn) (ψ : State → ℝ) (R : Bool → State → ℝ≥0∞) := ∀ s : State, s.1 < 22 → Dom (val (Ψ s.1) (up s.2)) (ψ s) (R · s)

theorem lt_of_mass (h : Core.mass x t ≠ 0) : t.1 < 22 := (ite_ne_right_iff.1 h).1.lt

theorem sum_states (x H) (G : ℕ → Fn) :
    ∑ p ∈ range 22, ∑ I ∈ bits H, (nrm x (k_col p) 0 0 I)⁻¹ * G p I = ∑' s, Core.mass x s * slice H (G s.1) (up s.2) := by
  refine (hasSum_sum (f := fun p s => if s.1 = p then Core.mass x s * slice H (G s.1) (up s.2) else 0) fun p hp => ?_).tsum_eq.symm.trans (tsum_congr fun s => ?_)
  --> p : ℕ;  hp : p ∈ range 22
  --> ⊢ HasSum (fun s => if s.1 = p then … else 0) (∑ I ∈ bits H, (nrm x (k_col p) 0 0 I)⁻¹ * G p I)
  · refine ((Prod.mk_right_injective p).hasSum_iff (by simp +contextual [eq_comm])).1 ?_
    --> ⊢ HasSum (… ∘ Prod.mk p) …
    simpa [Function.comp_def, W_col (mem_range.1 hp)] using (up_injective.hasSum_iff fun l h => mul_eq_zero_of_left (by_contra fun n => h <| by
      --> l : List ℕ;  h : l ∉ Set.range up;  n : ¬W x (k_col p) l = 0  ⊢ l ∈ Set.range up
      rw [Set.range_list_map]; exact fun a h => ⟨a - 1, Nat.succ_pred fun z => W_pos n (z ▸ h)⟩) _).2 (hasSum_slice x (k_col p) H (G p))
  --> s : State  ⊢ (∑ i ∈ range 22, if s.1 = i then … else 0) = Core.mass x s * slice H (G s.1) (up s.2)
  · by_cases n : Core.mass x s = 0 <;> simp [n, lt_of_mass (x := x) (t := s)]

theorem dom_T (hx : 0 < x) (h : Lims Ψ ψ R) :
    Lims (fun q => ∑ p ∈ range 22, Op x (k_col q) (dfa x q (init p) 0 0) (Ψ p)) (Core.T x ψ) (Core.Te x <| R ·) := by
  refine fun t ht => (Dom.tsum fun s => .pmul (Core.mass_nonneg hx s) fun n => (lim_N s ht).dom (by simp) (h s (lt_of_mass n))).of (fun m => ?_)
    (fun _ => tsum_congr fun _ => mul_left_comm ..) fun _ => tsum_congr fun _ => mul_left_comm ..
  --> t : State;  ht : t.1 < 22;  m : ℤ × ℤ
  --> ⊢ val (… t.1) (up t.2) m = ∑' (i : State), Core.mass x i * val (fun O => slice O.length (fun I => (if out (scan (init i.1) (cd I) (cd O)) = t.1 then 1 else 0) * Ψ i.1 I) (up i.2)) (up t.2) m
  obtain e | ⟨O, e, -⟩ := pts_cases (up t.2) m <;> simp only [val, e, sum_singleton]
  --> e : pts (up t.2) m = ∅
  --> ⊢ ∑ x_1 ∈ ∅, (∑ p ∈ range 22, ((Op x (k_col t.1)) (dfa x t.1 (init p) 0 0)) (Ψ p)) x_1 = ∑' (i : State), Core.mass x i * ∑ x ∈ ∅, slice x.length (fun I => (if out (scan (init i.1) (cd I) (cd x)) = t.1 then 1 else 0) * Ψ i.1 I) (up i.2)
  · simp
  --> O : List Bool;  e : pts (up t.2) m = {O}
  --> ⊢ (∑ p ∈ range 22, ((Op x (k_col t.1)) (dfa x t.1 (init p) 0 0)) (Ψ p)) O = ∑' (i : State), Core.mass x i * …
  refine .trans ?_ (sum_states x _ fun p I => (if out (scan (init p) (cd I) (cd O)) = t.1 then 1 else 0) * Ψ p I)
  --> ⊢ … = ∑ p ∈ range 22, ∑ I ∈ bits O.length, (nrm x (k_col p) 0 0 I)⁻¹ * ((if out (scan (init p) (cd I) (cd O)) = t.1 then 1 else 0) * Ψ p I)
  simp only [Finset.sum_apply, Op_eq, app_eq, mul_sum, ← mul_assoc]
  --> ⊢ ∑ c ∈ range 22, ∑ x_1 ∈ bits O.length, nrm x (k_col t.1) 0 0 O * dfa x t.1 (init c) 0 0 (x_1.zip O) * Ψ c x_1 = ∑ x_1 ∈ range 22, ∑ x_2 ∈ bits O.length, ((nrm x (k_col x_1) 0 0 x_2)⁻¹ * if out (scan (init x_1) (cd x_2) (cd O)) = t.1 then 1 else 0) * Ψ x_1 x_2
  exact sum_congr rfl fun p hp => sum_congr rfl fun I hI => by rw [dfa_eq hx.ne' (mem_range.1 hp) ht (mem_bits.1 hI)]

theorem dom_B (hx : 0 < x) (h : Lims Φ φ R) (k : Lims Ψ ψ S) :
    Dom (fun m => BS x m.1.toNat Φ Ψ / m.1.toNat) (Core.B x φ ψ) fun b => Core.Be x (R b) (S b) := by
  have J : Lims (fun p => ∑ q ∈ range 22, (c_J p q : ℝ) • Ψ q) (Core.Jop ψ) (Core.Je <| S ·) := fun s hs => by
    --> s : State;  hs : s.1 < 22
    --> ⊢ Dom (val ((fun p => ∑ q ∈ range 22, ↑(c_J p q) • Ψ q) s.1) (up s.2)) (Core.Jop ψ s) fun x => (fun x => Core.Je (S x)) x s
    refine (Dom.sum fun q hq => .smul (Core.J s.1 q) fun _ => k (q, s.2) (mem_range.1 hq)).of (fun m => ?_) (fun _ => rfl) (by simp [Core.Je])
    --> m : ℤ × ℤ
    --> ⊢ val … (up s.2) m = ∑ i ∈ range 22, ↑(Core.J s.1 i) * val (Ψ (i, s.2).1) (up (i, s.2).2) m
    exact (val_sum ..).trans (sum_congr rfl fun q hq => by rw [val_smul, (by decide +kernel : ∀ p < 22, ∀ q ∈ range 22, c_J p q = Core.J p q) _ hs q hq])
  refine (Dom.tsum fun s => .pmul (Core.mass_nonneg hx s) fun n => (h s (lt_of_mass n)).slice (J s (lt_of_mass n))).of (fun m => ?_)
    (fun _ => tsum_congr fun _ => mul_assoc ..) fun _ => tsum_congr fun _ => mul_assoc ..
  --> m : ℤ × ℤ
  --> ⊢ BS x m.1.toNat Φ Ψ / ↑m.1.toNat = ∑' (i : State), Core.mass x i * (slice m.1.toNat (Φ i.1 * (fun p => ∑ q ∈ range 22, ↑(c_J p q) • Ψ q) i.1) (up i.2) / ↑m.1.toNat)
  simp only [← mul_div_assoc, tsum_div_const, BS, inner_eq, sum_states]; /-> ⊢ (∑' (s : State), Core.mass x s * slice m.1.toNat (fun I => Φ s.1 I * (∑ q ∈ range 22, ↑(c_J s.1 q) • Ψ q) I) (up s.2)) / ↑m.1.toNat = (∑' (x_1 : State), Core.mass x x_1 * slice m.1.toNat (Φ x_1.1 * ∑ q ∈ range 22, ↑(c_J x_1.1 q) • Ψ q) (up x_1.2)) / ↑m.1.toNat -/ rfl

def decR (x : ℝ) (X : ℕ → List ℕ → ℝ) (s : State) : ℝ := ∑ e ∈ range k_decs with k_pp e = s.1, signed (k_pc e) / k_pden *
  ((Core.mass x s)⁻¹ * ∑' i, (kernel x (k_pop e) i (up s.2)).toReal * X (k_psrc e) (turn (k_pflip e) i))

theorem dom_dec [Face] (hx : 0 < x) (hx1 : x < 1) {f : ℕ → _ → _} {R : _ → ℕ → _ → _} (m : Ψ ∈ Fam x)
    (h : ∀ u < k_nodes, ∀ l, Dom (val (Ψ u) l) (f u l) (R · u l)) : Lims (decS x (port Ψ)) (decR x f) (decE x <| R ·) := by
  refine fun s hs => (Dom.sum fun e he => .smul _ fun _ => ?_).of fun m => by rw [decS, ← sum_filter]; simp only [val_sum, val_smul, ratio_eq]; /-> s : State;  hs : s.1 < 22;  m : ℤ × ℤ  ⊢ ∑ x_1 ∈ range k_decs with k_pp x_1 = s.1, signed (k_pc x_1) / ↑k_pden * val (((Op x (k_col s.1)) (ker x (k_pop x_1) 0 0 0 0)) (port Ψ (k_pport x_1))) (up s.2) m = ∑ i ∈ ?m.61 s hs, ?m.62 s hs i * ?m.63 s hs i m -/ rfl
  --> s : State;  hs : s.1 < 22;  e : ℕ;  he : e ∈ {a ∈ range k_decs | k_pp a = s.1}
  --> x✝ : signed (k_pc e) / ↑k_pden ≠ 0
  --> ⊢ Dom (val (((Op x (k_col s.1)) (ker x (k_pop e) 0 0 0 0)) (port Ψ (k_pport e))) (up s.2)) ((Core.mass x s)⁻¹ * ∑' (i : List ℕ), (kernel x (k_pop e) i (up s.2)).toReal * f (k_psrc e) (turn (k_pflip e) i)) fun x_1 => ENNReal.ofReal (Core.mass x s)⁻¹ * ∑' (i : List ℕ), kernel x (k_pop e) i (List.map (fun x => x + 1) s.2) * R x_1 (k_psrc e) (turn (k_pflip e) i)
  obtain ⟨-, -, u, f, fit, -⟩ := Face.dec e (mem_range.1 (mem_filter.1 he).1)
  --> h : ∀ u < k_nodes, ∀ (l : List ℕ), Dom (val (Ψ u) l) (f✝ u l) fun x => R x u l
  --> u : k_psrc e < k_nodes;  f : k_pflip e < 2;  fit : k_mapped (k_pop e) = 1
  --> ⊢ Dom … ((Core.mass x s)⁻¹ * ∑' (i : List ℕ), … * f✝ (k_psrc e) (turn (k_pflip e) i)) …
  rw [← W_col hs, k_pport, port_port]
  --> ⊢ Dom (val (… ((fl (k_pflip e)) (Ψ (k_psrc e)))) (up s.2)) ((W x (k_col s.1) (up s.2))⁻¹ * …) fun x_1 => ENNReal.ofReal (W x (k_col s.1) (up s.2))⁻¹ * …
  refine .op hx Function.injective_id (fl_mem u _ (m _ u)) (fun i => .fl f (h _ u _)) fun _ i => ?_
  --> x✝ : W x (k_col s.1) (up s.2) ≠ 0;  i : List ℕ
  --> ⊢ Lim (fun x1 x2 => ker x (k_pop e) 0 0 0 0 (x1.zip x2)) i (up s.2) (∑' (j : List ℕ), if id j = i then kernel x (k_pop e) j (up s.2) else 0)
  simpa [pads] using lim_ker (p := []) (t := []) hx hx1 (ite_eq_one.1 fit).2 four_pos rfl rfl (up s.2) i

end

end Strip
end

section -- Circ.Main
namespace Strip

open Finset Circ Numerics
open scoped ENNReal

noncomputable section

def rank (k u : ℕ) : ℕ := u + if k = 2 then if k_cut ≤ u then 1 else k_nodes + 1 else 0

def solve {β : Type} [AddCommMonoid β] (A : ℕ → β → β) (d : ℕ → β) (k u : ℕ) : β := if k = 2 ∧ k_cut ≤ u then solve A d 1 u else
  d u + ∑ e ∈ ins u with Active k e, if rank k (k_src e) < rank k u then A e (solve A d k (k_src e)) else 0
termination_by rank k u
decreasing_by exacts [by simp [rank, *], ‹_›]

variable {β : Type} [AddCommMonoid β] {A : ℕ → β → β} {d : ℕ → β} {k u e : ℕ} {x : ℝ} {X : ℕ → List ℕ → ℝ}

theorem solve_cut (h : k_cut ≤ u) : solve A d 2 u = solve A d 1 u := by rw [solve, if_pos ⟨rfl, h⟩]

variable [Cert]

theorem rank_lt (hu : u < k_nodes) (h : k = 2 → u < k_cut) (he : e ∈ {e ∈ ins u | Active k e}) : rank k (k_src e) < rank k u ∧ k_src e < k_nodes := by
  rw [mem_filter, Active] at he
  --> he : e ∈ ins u ∧ (k = 0 ∧ k_virt (k_src e) = 1 ∨ k = 1 ∧ k_src e < k_cut ∨ k = 2)
  obtain ⟨-, t, -, o⟩ := in_edge hu he.1
  --> t : Link.Typed 0 (edge e);  o : k_cut ≤ k_src e ∨ k_src e < u
  have l : k_src e < _ := t.src
  --> l : k_src e < k_nodes
  have := Order.virt _ l
  --> this : k_layer (k_src e) < 22 ∧ (k_virt (k_src e) = 0 ∨ k_virt (k_src e) = 1 ∧ k_src e < k_cut ∧ k_dual (k_src e + 1) = k_dual (k_src e))
  unfold rank; /-> ⊢ ((k_src e + if k = 2 then if k_cut ≤ k_src e then 1 else k_nodes + 1 else 0) < u + if k = 2 then if k_cut ≤ u then 1 else k_nodes + 1 else 0) ∧ k_src e < k_nodes -/ split_ifs <;> omega

theorem solve_eq (hu : u < k_nodes) (h : k = 2 → u < k_cut) : solve A d k u = d u + ∑ e ∈ ins u with Active k e, A e (solve A d k (k_src e)) := by
  rw [solve, if_neg (by omega), sum_ite_of_true fun _ he => (rank_lt hu h he).1]

theorem solve_ind {P : ℕ → ℕ → Prop} (cut : ∀ u, k_cut ≤ u → P 1 u → P 2 u)
    (step : ∀ k, ∀ u < k_nodes, (k = 2 → u < k_cut) → (∀ e ∈ {e ∈ ins u | Active k e}, P k (k_src e)) → P k u) (k u) (hu : u < k_nodes) : P k u :=
  if h : k = 2 → u < k_cut then step k u hu h fun _ he => have := rank_lt hu h he; solve_ind cut step _ _ this.2 else
    have : k = 2 ∧ k_cut ≤ u := by omega
    this.1 ▸ cut u this.2 (solve_ind cut step 1 u hu)
termination_by rank k u
decreasing_by exacts [this.1, by simp [rank, this]]

theorem actE_zero (hu : u < k_nodes) (he : e ∈ ins u) {V : ℕ → _ → _} (h : ∀ l, V (k_src e) l ≠ 0 → Valid (kinds (k_src e)) l) {l} (n : ¬ Valid (kinds u) l) :
    (edge e).actE x V l = 0 := by
  obtain ⟨rfl, t, -⟩ := in_edge hu he
  --> hu : k_dst e < k_nodes;  he : e ∈ ins (k_dst e);  n : ¬Valid (kinds (k_dst e)) l
  --> t : Link.Typed 0 (edge e)
  refine mul_eq_zero_of_ne_zero_imp_eq_zero fun m => ENNReal.tsum_eq_zero.2 fun i => by_contra fun z => n ?_
  --> m : ENNReal.ofReal ((x / (1 - x)) ^ k_ypow (edge e).op / tensor (mass x) (okinds (edge e).op) ((edge e).out.win l)) ≠ 0
  --> i : List ℕ
  --> z : ¬kernel x (edge e).op i ((edge e).out.win l) * (fun i => V (edge e).src ((edge e).inp.glue ((edge e).out.spec l) i)) i = 0
  --> ⊢ Valid (kinds (k_dst e)) l
  exact t.valid_glue (marks t.op) (left_ne_zero_of_mul z) (h _ (right_ne_zero_of_mul z)) (.of_mass fun z => m (by rw [z]; /-> z : tensor (mass x) (okinds (edge e).op) ((edge e).out.win l) = 0  ⊢ ENNReal.ofReal ((x / (1 - x)) ^ k_ypow (edge e).op / 0) = 0 -/ simp))

theorem major (x) {d : ℕ → _ → _} (h : ∀ u < k_nodes, ∀ l, ¬ Valid (kinds u) l → d u l = 0) :
    Major x d (solve (fun e V l => ‖coef e‖ₑ * (edge e).actE x (fun _ => V) l) d) := by
  refine ⟨fun k hk => ?_, fun _ _ => solve_cut, fun k _ u hu c l => by rw [solve_eq hu c, Pi.add_apply, Finset.sum_apply]; /-> k : ℕ;  x✝ : k < 3;  u : ℕ;  hu : u < k_nodes;  c : k = 2 → u < k_cut;  l : List ℕ  ⊢ d u l + ∑ c ∈ ins u with Active k c, ‖coef c‖ₑ * Link.actE x (edge c) (fun x_1 => solve … d k (k_src c)) l = d u l + ∑ e ∈ ins u with Active k e, ‖coef e‖ₑ * Link.actE x (edge e) (solve (fun e V l => ‖coef e‖ₑ * Link.actE x (edge e) (fun x => V) l) d k) l -/ rfl⟩
  --> k : ℕ;  hk : k < 3  ⊢ ∀ u < k_nodes, ∀ (l : List ℕ), solve … d k u l ≠ 0 → Valid (kinds u) l
  clear hk; revert k
  --> ⊢ ∀ (k u : ℕ), u < k_nodes → …
  refine solve_ind (fun u c => by rw [solve_cut c]; exact id) fun k u hu c ih l => not_imp_comm.1 fun n => ?_
  --> u : ℕ;  hu : u < k_nodes;  c : k = 2 → u < k_cut
  --> ih : ∀ e ∈ {e ∈ ins u | Active k e}, ∀ (l : List ℕ), solve (fun e V l => ‖coef e‖ₑ * Link.actE x (edge e) (fun x => V) l) d k (k_src e) l ≠ 0 → Valid (kinds (k_src e)) l
  --> l : List ℕ;  n : ¬Valid (kinds u) l
  --> ⊢ solve (fun e V l => ‖coef e‖ₑ * Link.actE x (edge e) (fun x => V) l) d k u l = 0
  rw [solve_eq hu c, Pi.add_apply, Finset.sum_apply, h u hu l n, zero_add]
  --> ⊢ ∑ c ∈ ins u with Active k c, ‖coef c‖ₑ * Link.actE x (edge c) (fun x_1 => solve … d k (k_src c)) l = 0
  exact sum_eq_zero fun e he => mul_eq_zero_of_right _ (actE_zero hu (mem_filter.1 he).1 (ih e he) n)

theorem dom_pair (hx : 0 < x) (hu : u < k_nodes) {F G} {f g R S : List ℕ → _} (h : ∀ i, Dom (val F i) (f i) (R i)) (k : ∀ i, Dom (val G i) (g i) (S i)) :
    Dom (fun m => inner x m.1.toNat (sg u 0) F G / m.1.toNat) (pair x (kinds u) f g) fun b => pairE x (kinds u) (R · b) (S · b) := by
  have := Dom.inner hx (sg u 0) h k
  --> this : Dom (fun m => ((inner x m.1.toNat (sg u 0)) F) G / ↑m.1.toNat) (∑' (i : List ℕ), W x (sg u 0) i * (f i * g i)) fun b => ∑' (i : List ℕ), ENNReal.ofReal (W x (sg u 0) i) * (R i b * S i b)
  simp only [W_sig hu two_pos] at this; /-> this : Dom … (∑' (i : List ℕ), tensor (mass x) (turn 0 (kinds u)) i * (f i * g i)) fun b => ∑' (i : List ℕ), ENNReal.ofReal (tensor (mass x) (turn 0 (kinds u)) i) * (R i b * S i b) -/ exact this

theorem dom_X (hx : 0 < x) (hu : u < k_nodes) (v : ∀ l, X u l ≠ 0 → Valid (kinds u) l) :
    X u ∘ lens ∈ supp x (sg u 0) ∧ ∀ {R : _ → _} l, (∀ b, ‖X u l‖ₑ ≤ R b) → Dom (val (X u ∘ lens) l) (X u l) R := by
  have z {l} (h : W x (sg u 0) l = 0) : X u l = 0 := by_contra fun n => ((v l n).mass_pos hx).ne' ((W_sig hu two_pos l).symm.trans h)
  have m : X u ∘ lens ∈ supp x (sg u 0) := fun O h => z (nrm_inv.symm.trans (inv_eq_zero.2 h))
  refine ⟨m, fun l h => ?_⟩
  --> R✝ : Bool → ℝ≥0∞;  l : List ℕ;  h : ∀ (b : Bool), ‖X u l‖ₑ ≤ R✝ b
  --> ⊢ Dom (val (X u ∘ lens) l) (X u l) R✝
  by_cases n : W x (sg u 0) l = 0
  --> n : W x (sg u 0) l = 0
  · rw [val_zero m n, z n]; /-> ⊢ Dom 0 0 R✝ -/ exact .const (f := 0)
  --> n : ¬W x (sg u 0) l = 0
  refine (Dom.const h).val (W_pos n) fun m O h => ?_
  --> m : ℤ × ℤ;  O : List Bool;  h : O ∈ pts l m  ⊢ (X u ∘ lens) O = X u l
  obtain ⟨a, h, -⟩ := mem_pts.1 h
  --> a : ℕ;  h : code O = a :: l
  simp [lens, h]

theorem dom_short (hx : 0 < x) {D : ℕ → ℕ → Fn} {f : ℕ → ℕ → _ → _} {V : _ → ℕ → ℕ → _ → _} (h : ∀ k, ∀ u < k_nodes, ∀ l, Dom (val (D k u) l) (f k u l) (V · k u l)) :
    ∃ v, Dom (fun m => (form x m.1.toNat (only (· < k_cut) (D 1)) (D 0) + form x m.1.toNat (D 2) (only (k_cut ≤ ·) (D 1))) / m.1.toNat) v (short x <| V ·) := by
  have i (p : Prop) [Decidable p] {φ f R} (h : Dom φ f R) : Dom (if p then φ · else 0) (if p then f else 0) (if p then R · else 0) := by
    split_ifs; /-> h✝ : p  ⊢ Dom (fun x => φ x) f fun x => R x -/ exacts [h, .const]
  have d {u e} (hu : u ∈ range k_nodes) (he : e ∈ duals u) : k_paired e (2 * u) = 1 := by
    have := (Word.port (2 * u) (by simpa using hu)).2.2.2 (e - k_dual u)
    --> this : e - k_dual u < k_dual (2 * u / 2 + 1) - k_dual (2 * u / 2) → k_paired (k_dual (2 * u / 2) + (e - k_dual u)) (2 * u) = 1
    simp_all [duals, Nat.sub_lt_sub_right]
  have p (a b) {u e} (hu : u ∈ range k_nodes) (he : e ∈ duals u) :=
    have d := ite_eq_one.1 (d hu he); dom_pair hx (mem_range.1 hu) (fun _ => .fl d.2.1 (h a _ d.1 _)) (h b u (mem_range.1 hu))
  --> p : ∀ (a b : ℕ) {u e : ℕ}, u ∈ range k_nodes → e ∈ duals u → Dom (fun m => ((inner x m.1.toNat (sg u 0)) ((fl (k_dflip e)) (D a (k_dsrc e)))) (D b u) / ↑m.1.toNat) (pair x (kinds u) (fun x => f a (k_dsrc e) (turn (k_dflip e) x)) (f b u)) fun b_1 => pairE x (kinds u) (fun x => V b_1 a (k_dsrc e) (turn (k_dflip e) x)) fun x => V b_1 b u x
  refine ⟨_, (Dom.sum fun u hu => .sum fun e he => .smul (signed (k_dc e) / k_dden) fun _ =>
    (i (k_dsrc e < k_cut) (p 1 0 hu he)).add (i (k_cut ≤ u) (p 2 1 hu he))).of (fun m => ?_) fun _ => rfl⟩
  --> m : ℤ × ℤ
  --> ⊢ … = ∑ i ∈ range k_nodes, ∑ i_1 ∈ duals i, signed (k_dc i_1) / ↑k_dden * ((if k_dsrc i_1 < k_cut then ((inner x m.1.toNat (sg i 0)) ((fl (k_dflip i_1)) (D 1 (k_dsrc i_1)))) (D 0 i) / ↑m.1.toNat else 0) + if k_cut ≤ i then ((inner x m.1.toNat (sg i 0)) ((fl (k_dflip i_1)) (D 2 (k_dsrc i_1)))) (D 1 i) / ↑m.1.toNat else 0)
  simp only [form, Sg, map_sum, LinearMap.sum_apply, ← sum_add_distrib, sum_div, only]
  --> ⊢ ∑ x_1 ∈ range k_nodes, ∑ i ∈ duals x_1, (((inner x m.1.toNat (sg x_1 0)) ((signed (k_dc i) / ↑k_dden) • (fl (k_dflip i)) (if k_dsrc i < k_cut then D 1 (k_dsrc i) else 0))) (D 0 x_1) + ((inner x m.1.toNat (sg x_1 0)) ((signed (k_dc i) / ↑k_dden) • (fl (k_dflip i)) (D 2 (k_dsrc i)))) (if k_cut ≤ x_1 then D 1 x_1 else 0)) / ↑m.1.toNat = …
  congr! 2; /-> x✝¹ : ℕ;  a✝¹ : x✝¹ ∈ range k_nodes;  x✝ : ℕ;  a✝ : x✝ ∈ duals x✝¹  ⊢ (long) -/ split_ifs <;> simp <;> ring

theorem limits (hx : 0 < x) (hx1 : x < 1) (v : ∀ u < k_nodes, ∀ l, X u l ≠ 0 → Valid (kinds u) l) (bonds : BondsConverge x X) :
    ∃ (V : Bool → _) (r : _ → _), Major x (crude x X) (V true) ∧ Major x (‖delta x X · ·‖ₑ) (V false) ∧ letI ρ := decE x (V true 1); letI ψ := decR x X
    (∀ s, ρ s ≠ ⊤ → (s.1 < 22 → ‖ψ s‖ₑ ≤ ρ s ∧ ‖r s‖ₑ ≤ decE x (V false 1) s) ∧ (Core.Te x ρ s ≠ ⊤ → Core.T x ψ s = r s + ψ s)) ∧
    (Core.Be x ρ ρ ≠ ⊤ → short x (V true) ≠ ⊤ → ∃ v, ‖v‖ₑ ≤ short x (V false) ∧ Core.B x r ψ - 2 * L x X = 2 * v) := by
  let Z (u) := X u ∘ lens
  have hZ : Z ∈ Fam x := fun u h => (dom_X hx h (v u h)).1
  have dX {u} (h : u < k_nodes) (l) := (dom_X hx h (v u h)).2 l fun _ => le_rfl
  --> dX : ∀ {u : ℕ}, u < k_nodes → ∀ (l : List ℕ), Dom (val (X u ∘ lens) l) (X u l) fun x => ‖X u l‖ₑ
  have act {a : Link} {b e} (t : a.Typed b) (f : Fits a e) := Dom.link (f := X) (R := fun _ => (‖X · ·‖ₑ)) hx hx1 t f (hZ _ t.src) (dX t.src) (v _ t.src)
  --> act : ∀ {a : Link} {b e : ℕ}, Link.Typed b a → Fits a e → ∀ (l : List ℕ), Dom (val (actS x a e (Z a.src)) l) (Link.act x a X l) fun b => Link.actE x a (fun x1 x2 => ‖X x1 x2‖ₑ) l
  let d (b) := bif b then crude x X else (‖delta x X · ·‖ₑ)
  have dδ {u} (h : u < k_nodes) (l) : Dom (val (MS x Z u - Z u) l) (delta x X u l) (d · u l) := by
    suffices Dom _ (delta x X u l) fun _ => crude x X u l from ⟨this.le, fun n => ⟨(this.lim n).1, le_rfl⟩⟩
    --> ⊢ Dom (val (MS x Z u - Z u) l) (delta x X u l) fun x_1 => crude x X u l
    refine ((Dom.sum fun e he => .smul (coef e) fun _ => act (in_edge h he).2.1 (in_edge h he).2.2.1 l).add (.smul (-1) fun _ => dX h l)).of ?_ ?_ ?_
    --> ⊢ ∀ (m : ℤ × ℤ), val (MS x Z u - Z u) l m = ∑ i ∈ ins u, coef i * val (actS x (edge i) (k_ends i) (Z (edge i).src)) l m + -1 * val (X u ∘ lens) l m
    · simp only [sub_eq_add_neg, ← neg_one_smul ℝ (Z u), val_add, MS, val_sum, val_smul]; /-> ⊢ ∀ (m : ℤ × ℤ), ∑ x_1 ∈ ins u, coef x_1 * val (actS x (edge x_1) (k_ends x_1) (Z (k_src x_1))) l m + -1 * val (Z u) l m = … -/ exact fun _ => rfl
    --> ⊢ ∑ i ∈ ins u, ‖coef i‖ₑ * Link.actE x (edge i) (fun x1 x2 => ‖X x1 x2‖ₑ) l + ‖-1‖ₑ * ‖X u l‖ₑ ≠ ∞ → delta x X u l = ∑ i ∈ ins u, coef i * Link.act x (edge i) X l + -1 * X u l
    all_goals simp [delta, crude, sub_eq_add_neg]
  have c (u) (h : u < k_nodes) (l) (n : ¬ Valid (kinds u) l) : crude x X u l = 0 := add_eq_zero.2
    ⟨sum_eq_zero fun e he => mul_eq_zero_of_right _ (actE_zero h he (fun l z => v _ (in_edge h he).2.1.src l (enorm_ne_zero.1 z)) n), by simpa using mt (v u h l) n⟩
  have M (b) := major x (d := d b) fun u h l n => by cases b; /-> u : ℕ;  h : u < k_nodes;  l : List ℕ;  n : ¬Valid (kinds u) l  ⊢ d false u l = 0 -/ exacts [enorm_eq_zero.2 ((dδ h l).eq_zero (c u h l n)).2, c u h l n]
  --> M : ∀ (b : Bool), Major x (d b) (solve (fun e V l => ‖coef e‖ₑ * Link.actE x (edge e) (fun x => V) l) (d b))
  let V (b) := solve (fun e V l => ‖coef e‖ₑ * (edge e).actE x (fun _ => V) l) (d b)
  let f := solve (fun e f l => coef e * (edge e).act x (fun _ => f) l) (delta x X)
  let D := solve (fun e F => coef e • actS x (edge e) (k_ends e) F) fun u => MS x Z u - Z u
  have key : ∀ k, ∀ u < k_nodes, D k u ∈ supp x (sg u 0) ∧ ∀ l, Dom (val (D k u) l) (f k u l) (V · k u l) := by
    refine solve_ind (fun u c => by simp only [D, f, V, solve_cut c]; exact id) fun k u h c ih => ?_
    --> k u : ℕ;  h : u < k_nodes;  c : k = 2 → u < k_cut
    --> ih : ∀ e ∈ {e ∈ ins u | Active k e}, D k (k_src e) ∈ supp x (sg (k_src e) 0) ∧ ∀ (l : List ℕ), Dom (val (D k (k_src e)) l) (f k (k_src e) l) fun x => V x k (k_src e) l
    simp only [D, f, V, solve_eq h c, Pi.add_apply, Finset.sum_apply]
    have m {S} (s : S ⊆ ins u) (Y : ℕ → Fn) : ∑ e ∈ S, coef e • actS x (edge e) (k_ends e) (Y e) ∈ supp x (sg u 0) :=
      Submodule.sum_smul_mem _ _ fun e he => (in_edge h (s he)).1 ▸ actS_mem (in_edge h (s he)).2.1.dst
    refine ⟨add_mem (sub_mem (m subset_rfl _) (hZ u h)) (m (filter_subset ..) _), fun l =>
      ((dδ h l).add (.sum fun e he => .smul _ fun _ => ?_)).of fun m => by simp only [val_add, val_sum, val_smul]; /-> l : List ℕ;  m : ℤ × ℤ  ⊢ val (MS x Z u - Z u) l m + ∑ x_1 ∈ ins u with Active k x_1, coef x_1 * val (actS x (edge x_1) (k_ends x_1) (solve (fun e F => coef e • actS x (edge e) (k_ends e) F) (fun u => MS x Z u - Z u) k (k_src x_1))) l m = val (MS x Z u - Z u) l m + ∑ i ∈ ?m.588 l, ?m.589 l i * ?m.590 l i m -/ rfl⟩
    --> l : List ℕ;  e : ℕ;  he : e ∈ {e ∈ ins u | Active k e};  x✝ : coef e ≠ 0
    --> ⊢ Dom (val (actS x (edge e) (k_ends e) (solve (fun e F => coef e • actS x (edge e) (k_ends e) F) (fun u => MS x Z u - Z u) k (k_src e))) l) (Link.act x (edge e) (fun x_1 => solve (fun e f l => coef e * Link.act x (edge e) (fun x => f) l) (delta x X) k (k_src e)) l) fun x_1 => Link.actE x (edge e) (fun x_2 => solve (fun e V l => ‖coef e‖ₑ * Link.actE x (edge e) (fun x => V) l) (d x_1) k (k_src e)) l
    obtain ⟨-, t, fit, -⟩ := in_edge h (mem_filter.1 he).1
    --> t : Link.Typed 0 (edge e);  fit : Fits (edge e) (k_ends e)
    exact .link hx hx1 t fit (ih e he).1 (ih e he).2 (fun l n => (M true).valid k (by have := (mem_filter.1 he).2; omega) _ t.src l fun z => n (((ih e he).2 l).eq_zero z).2) l
  choose m key using key
  --> m : ∀ (k u : ℕ), u < k_nodes → D k u ∈ supp x (sg u 0)
  --> key : ∀ (k u : ℕ), u < k_nodes → ∀ (l : List ℕ), Dom (val (D k u) l) (f k u l) fun x => V x k u l
  obtain ⟨eT, eB⟩ := identities hx.ne' hZ m (fun _ => solve_cut) fun _ _ _ => solve_eq
  --> eT : ∀ q < 22, decS x (port (D 1)) q + decS x (port Z) q = ∑ p ∈ range 22, ((Op x (k_col q)) (dfa x q (Core.init p) 0 0)) (decS x (port Z) p)
  --> eB : ∀ (H : ℕ), BS x H (decS x (port (D 1))) (decS x (port Z)) - 2 * LS x H Z Z = 2 * (form x H (only (fun x => x < k_cut) (D 1)) (D 0) + form x H (D 2) (only (fun x => k_cut ≤ x) (D 1)))
  have dψ := dom_dec (R := fun _ => V true 1) hx hx1 hZ fun u h l => (dom_X hx h (v u h)).2 l fun _ =>
    (le_add_self.trans le_self_add).trans ((M true).step 1 (by omega) u h nofun l).ge
  --> dψ : Lims (decS x (port Z)) (decR x X) fun x_1 => decE x (V true 1)
  have dr := dom_dec (R := (V · 1)) hx hx1 (m 1) (key 1)
  --> dr : Lims (decS x (port (D 1))) (decR x (f 1)) fun x_1 => decE x (V x_1 1)
  refine ⟨V, decR x (f 1), M true, M false, fun s n => ⟨fun h => ⟨((dψ s h).lim n).2, ((dr s h).lim n).2⟩, fun t => ?_⟩, fun b s => ?_⟩
  --> s : Core.State;  n : decE x (V true 1) s ≠ ∞;  t : Core.Te x (decE x (V true 1)) s ≠ ∞
  --> ⊢ Core.T x (decR x X) s = decR x (f 1) s + decR x X s
  · by_cases v : Core.Valid s; swap
    --> v : ¬Core.Valid s
    · simp [Core.T, Core.N_invalid (.inr v), decR, Core.mass, v]
    --> v : Core.Valid s
    have h := v.lt
    --> h : s.1 < 22
    exact tendsto_nhds_unique ((dom_T hx dψ s h).lim t).1 ((((dr s h).lim n).1.add ((dψ s h).lim n).1).congr fun _ => by rw [← val_add, eT _ h])
  --> b : Core.Be x (decE x (V true 1)) (decE x (V true 1)) ≠ ∞;  s : short x (V true) ≠ ∞
  --> ⊢ ∃ v, ‖v‖ₑ ≤ short x (V false) ∧ Core.B x (decR x (f 1)) (decR x X) - 2 * L x X = 2 * v
  obtain ⟨v, dv⟩ := dom_short hx key
  --> v : ℝ
  --> dv : Dom (fun m => (form x m.1.toNat (only (fun x => x < k_cut) (D 1)) (D 0) + form x m.1.toNat (D 2) (only (fun x => k_cut ≤ x) (D 1))) / ↑m.1.toNat) v fun x_1 => short x (V x_1)
  have nz {b a c} (h : bcoef b a c ≠ 0) : k_bc (k_bmat b + a * k_bnv b + c) ≠ 0 := fun z => by simp [bcoef, signed, z] at h
  have dL := (Dom.sum fun b hb => .sum fun a ha => .sum fun c hc => .smul (bcoef b a c) fun n =>
    have t := in_bond hb ha hc (nz n); dom_pair hx t.1.dst (dX t.1.dst) (act t.1 t.2.1)).lim <| by
      --> ⊢ (∑ i ∈ range k_bonds, ∑ i_1 ∈ range (k_bnw i), ∑ i_2 ∈ range (k_bnv i), ‖bcoef i i_1 i_2‖ₑ * pairE x (kinds (bond i i_1 i_2).dst) (fun x => ‖X (bond i i_1 i_2).dst x‖ₑ) fun x_1 => Link.actE x (bond i i_1 i_2) (fun x1 x2 => ‖X x1 x2‖ₑ) x_1) ≠ ∞
      simp only [ENNReal.sum_ne_top, mem_range]
      --> ⊢ ∀ a < k_bonds, ∀ a_2 < k_bnw a, ∀ a_4 < k_bnv a, (‖bcoef a a_2 a_4‖ₑ * pairE x (kinds (bond a a_2 a_4).dst) (fun x => ‖X (bond a a_2 a_4).dst x‖ₑ) fun x_1 => Link.actE x (bond a a_2 a_4) (fun x1 x2 => ‖X x1 x2‖ₑ) x_1) ≠ ∞
      exact fun b hb a ha c hc => (em (bcoef b a c = 0)).elim (by simp +contextual) fun n => ENNReal.mul_ne_top enorm_ne_top (bonds b hb a ha c hc (nz n))
  refine ⟨v, (dv.lim s).2, tendsto_nhds_unique (((dom_B hx dr dψ).lim b).1.sub (dL.1.const_mul 2)) (((dv.lim s).1.const_mul 2).congr fun _ => ?_)⟩
  --> x✝ : ℤ × ℤ  ⊢ (long)
  simp only [← mul_div_assoc, ← sum_div, ← sub_div, ← eB]; /-> ⊢ (BS x x✝.1.toNat (decS x (port (D 1))) (decS x (port Z)) - 2 * LS x x✝.1.toNat Z Z) / ↑x✝.1.toNat = (BS x x✝.1.toNat (decS x (port (D 1))) (decS x (port Z)) - 2 * ∑ i ∈ range k_bonds, ∑ i_1 ∈ range (k_bnw i), ∑ i_2 ∈ range (k_bnv i), bcoef i i_1 i_2 * ((inner x x✝.1.toNat (sg (bond i i_1 i_2).dst 0)) (X (bond i i_1 i_2).dst ∘ lens)) (actS x (bond i i_1 i_2) (k_bends i) (Z (bond i i_1 i_2).src))) / ↑x✝.1.toNat -/ rfl

end

end Strip

namespace Circ

theorem bracket [Cert] {x σ : ℝ} {w X} (hx : 0 < x) (hx1 : x < 1) (hg : Core.HasGap x w)
    (valid : ∀ u < Numerics.k_nodes, ∀ l, X u l ≠ 0 → Valid (kinds u) l) (bonds : BondsConverge x X)
    (finite : ∀ V, Major x (crude x X) V → cost x w V ≠ ⊤)
    (small : ∀ V, Major x (‖delta x X · ·‖ₑ) V → cost x w V < .ofReal (2 * σ * L x X)) :
    (σ = 1 → Lower (1 / x)) ∧ (σ = -1 → Upper (1 / x)) := by
  obtain ⟨V, r, m1, m2, lim, eB⟩ := Strip.limits hx hx1 valid bonds
  --> V : Bool → ℕ → ℕ → List ℕ → ENNReal;  r : Core.State → ℝ;  m1 : Major x (crude x X) (V true)
  --> m2 : Major x (fun x1 x2 => ‖delta x X x1 x2‖ₑ) (V false)
  --> lim : ∀ (s : Core.State), decE x (V true 1) s ≠ ⊤ → (s.1 < 22 → ‖Strip.decR x X s‖ₑ ≤ decE x (V true 1) s ∧ ‖r s‖ₑ ≤ decE x (V false 1) s) ∧ (Core.Te x (decE x (V true 1)) s ≠ ⊤ → Core.T x (Strip.decR x X) s = r s + Strip.decR x X s)
  --> eB : Core.Be x (decE x (V true 1)) (decE x (V true 1)) ≠ ⊤ → short x (V true) ≠ ⊤ → ∃ v, ‖v‖ₑ ≤ short x (V false) ∧ Core.B x r (Strip.decR x X) - 2 * L x X = 2 * v
  obtain ⟨f1, f2⟩ := ENNReal.add_ne_top.1 (finite _ m1)
  --> f1 : ∑' (s : Core.State), ENNReal.ofReal (Core.mass x s * w s) * decE x (V true 1) s ^ 2 ≠ ⊤
  --> f2 : 2 * short x (V true) ≠ ⊤
  specialize small _ m2
  --> small : cost x w (V false) < ENNReal.ofReal (2 * σ * L x X)
  have fin (s) : decE x (V true 1) s ≠ ⊤ := by
    by_cases v : Core.Valid s
    --> v : Core.Valid s
    · simpa [lt_top_iff_ne_top] using ENNReal.lt_top_of_mul_ne_top_right (ENNReal.ne_top_of_tsum_ne_top f1 s) (by simp [Core.mass_pos hx v, hg.1 s v])
    --> v : ¬Core.Valid s
    · simp [decE, Core.mass, v]
  have l2 {f : _ → ℝ} {V : _ → ENNReal} (h : ∀ s : Core.State, s.1 < 22 → ‖f s‖ₑ ≤ V s) :
      ∑' s, ‖Core.mass x s * w s * f s ^ 2‖ₑ ≤ ∑' s, .ofReal (Core.mass x s * w s) * V s ^ 2 := ENNReal.tsum_le_tsum fun s => by
    --> small : cost x w (V✝ false) < ENNReal.ofReal (2 * σ * L x X);  m1 : Major x (crude x X) (V✝ true)
    --> m2 : Major x (fun x1 x2 => ‖delta x X x1 x2‖ₑ) (V✝ false)
    --> lim : ∀ (s : Core.State), decE x (V✝ true 1) s ≠ ⊤ → (s.1 < 22 → ‖Strip.decR x X s‖ₑ ≤ decE x (V✝ true 1) s ∧ ‖r s‖ₑ ≤ decE x (V✝ false 1) s) ∧ (Core.Te x (decE x (V✝ true 1)) s ≠ ⊤ → …)
    --> eB : Core.Be x (decE x (V✝ true 1)) (decE x (V✝ true 1)) ≠ ⊤ → short x (V✝ true) ≠ ⊤ → ∃ v, ‖v‖ₑ ≤ short x (V✝ false) ∧ …
    --> f1 : ∑' (s : Core.State), ENNReal.ofReal (Core.mass x s * w s) * decE x (V✝ true 1) s ^ 2 ≠ ⊤
    --> f2 : 2 * short x (V✝ true) ≠ ⊤;  fin : ∀ (s : Core.State), decE x (V✝ true 1) s ≠ ⊤
    --> f : Core.State → ℝ;  V : Core.State → ENNReal;  h : ∀ (s : Core.State), s.1 < 22 → ‖f s‖ₑ ≤ V s
    --> s : Core.State  ⊢ ‖Core.mass x s * w s * f s ^ 2‖ₑ ≤ ENNReal.ofReal (Core.mass x s * w s) * V s ^ 2
    by_cases v : Core.Valid s
    --> v : Core.Valid s
    · grw [enorm_mul, enorm_pow, h s v.lt, Real.enorm_of_nonneg (mul_pos (Core.mass_pos hx v) (hg.1 s v)).le]
    --> v : ¬Core.Valid s
    · simp [Core.mass, v]
  obtain ⟨ρ, e⟩ : ∃ ρ, Core.en ρ = decE x (V true 1) := ⟨_, funext fun s => Real.enorm_toReal (fin s)⟩
  choose lim c using fun s => lim s (fin s)
  --> lim : ∀ (s : Core.State), s.1 < 22 → ‖Strip.decR x X s‖ₑ ≤ decE x (V true 1) s ∧ ‖r s‖ₑ ≤ decE x (V false 1) s
  --> c : ∀ (s : Core.State), Core.Te x (decE x (V true 1)) s ≠ ⊤ → Core.T x (Strip.decR x X) s = r s + Strip.decR x X s
  choose a b using lim
  --> lim : ∀ (s : Core.State), decE x (V true 1) s ≠ ⊤ → (s.1 < 22 → …) ∧ (Core.Te x (decE x (V true 1)) s ≠ ⊤ → Core.T x (Strip.decR x X) s = r s + Strip.decR x X s)
  --> a : ∀ (s : Core.State), s.1 < 22 → ‖Strip.decR x X s‖ₑ ≤ decE x (V true 1) s
  --> b : ∀ (s : Core.State), s.1 < 22 → ‖r s‖ₑ ≤ decE x (V false 1) s
  have hρ : Core.L2 x w ρ := .of_enorm (ne_top_of_le_ne_top f1 (l2 fun s _ => (congrFun e s).le))
  have hψ : Core.L2 x w _ := .of_enorm (ne_top_of_le_ne_top f1 (l2 a))
  --> hψ : Core.L2 x w (Strip.decR x X)
  have hr : Core.L2 x w r := .of_enorm ((le_add_right (l2 b)).trans_lt small).ne_top
  obtain ⟨v, hv, eB⟩ := eB (e ▸ hρ.tame hx hg ρ hρ) fun h => by simp [h] at f2
  --> v : ℝ;  hv : ‖v‖ₑ ≤ short x (V false);  eB : Core.B x r (Strip.decR x X) - 2 * L x X = 2 * v
  grw [cost, ← l2 b, ← hv, ← enorm_tsum_le_tsum_enorm, ← Core.norm2, ENNReal.lt_ofReal_iff_toReal_lt (by finiteness)] at small
  --> small : (‖Core.norm2 x w r‖ₑ + 2 * ‖v‖ₑ).toReal < 2 * σ * L x X
  simp [ENNReal.toReal_add, ENNReal.mul_eq_top] at small
  --> small : |Core.norm2 x w r| + 2 * |v| < 2 * σ * L x X
  obtain rfl : r = Core.T x (Strip.decR x X) - Strip.decR x X := funext fun s => eq_sub_of_add_eq (c s ((e ▸ hρ.tame_Te hx hg).Te_ne_top hx s)).symm
  rw [Core.B_comm hx hg hr hψ, Core.B_residual hx hg hψ hψ] at eB
  --> eB : Core.B x (Strip.decR x X) (Core.T x (Strip.decR x X)) - Core.B x (Strip.decR x X) (Strip.decR x X) - 2 * L x X = 2 * v
  grw [← le_abs_self (Core.norm2 ..)] at small
  --> small : Core.norm2 x w (Core.T x (Strip.decR x X) - Strip.decR x X) + 2 * |v| < 2 * σ * L x X
  refine ⟨fun s => Core.lower_of_trial hx hg hψ hr ?_, fun s => Core.upper_of_trial hx hg hψ hr ?_⟩ <;> subst s <;> linarith [le_abs_self v, neg_abs_le v]

end Circ
end

section -- Core.DfaNumTest
/-! How to link the pasted copy `DfaNum.py` with `Core.Defs`. Copy these lines; don't import this. -/

example : Numerics.c_nruns = Core.nruns := rfl
example : Numerics.c_nextL = Core.nextL := rfl
example : Numerics.c_nextR = Core.nextR := rfl
example : Numerics.c_nextB = Core.nextB := rfl
example : ∀ p < 22, Numerics.c_init p = Core.init p := by decide +kernel
example : ∀ p < 23, ∀ q < 23, Numerics.c_J p q = Core.J p q := by decide +kernel
example : ∀ p < 22, ∀ i < 9, Numerics.c_ht p i = Core.ht p i := by decide +kernel
example : ∀ p < 22, ∀ i < 4, Numerics.c_blk p i = Core.blk p i := by decide +kernel
example : Numerics.c_out = Core.out := funext fun σ => by
  by_cases h : σ ∈ Core.finals
  · revert σ; decide +kernel
  · rw [Core.out, List.idxOf_of_notMem h]
    simp only [Core.finals, List.mem_cons, not_or] at h
    simp only [Numerics.c_out, h, if_false]; rfl
end

section -- Err.Tools
namespace Err

open Lean Meta Mathlib.Meta.Positivity in
/-- Lets `positivity` use a lemma `Err.sign.f : 0 ≤ f ..` or `0 < f ..`. -/
@[positivity _] def byName : PositivityExt where
  eval _ p e := match p with
  | none => pure .none
  | some _ => do
    let .const (.str _ f) _ := e.getAppFn | return .none
    let n := .str `Err.sign f
    let some c := (← getEnv).find? n | return .none
    let (xs, _, t) ← forallMetaTelescope c.type
    guard (← isDefEq t.appArg! e)
    xs.forM fun x => do
      unless ← x.mvarId!.isAssigned do x.mvarId!.assumption <|> x.mvarId!.inferInstance
    let h ← instantiateMVars (mkAppN (mkConst n) xs)
    return if t.isAppOf ``LT.lt then .positive h else .nonnegative h

open Finset Circ PowerSeries
open scoped ENNReal NNReal

noncomputable section

variable {ι α : Type}

theorem amgm {a b c : ℝ≥0∞} (h : a ^ 2 ≤ b * c) : 2 * a ≤ b + c := by
  grw [← ENNReal.pow_le_pow_left_iff two_ne_zero, mul_pow, h]
  --> ⊢ 2 ^ 2 * (b * c) ≤ (b + c) ^ 2
  cases b; /-> h : a ^ 2 ≤ ∞ * c  ⊢ 2 ^ 2 * (∞ * c) ≤ (∞ + c) ^ 2 -/ simp
  --> x✝ : ℝ≥0;  h : a ^ 2 ≤ ↑x✝ * c  ⊢ 2 ^ 2 * (↑x✝ * c) ≤ (↑x✝ + c) ^ 2
  cases c; /-> h : a ^ 2 ≤ ↑x✝ * ∞  ⊢ 2 ^ 2 * (↑x✝ * ∞) ≤ (↑x✝ + ∞) ^ 2 -/ simp
  --> h : a ^ 2 ≤ ↑x✝¹ * ↑x✝  ⊢ 2 ^ 2 * (↑x✝¹ * ↑x✝) ≤ (↑x✝¹ + ↑x✝) ^ 2
  norm_cast
  --> ⊢ ↑(2 ^ 2) * (x✝¹ * x✝) ≤ (x✝¹ + x✝) ^ 2
  exact (four_mul_le_sq_add ..).trans' (by norm_num [mul_assoc])

theorem schwarz {w : ℝ≥0∞} {a b c : ι → ℝ≥0∞} (h : ∀ i, w * a i ^ 2 ≤ b i * c i) : w * (∑' i, a i) ^ 2 ≤ (∑' i, b i) * ∑' i, c i := by
  have this (i j) : 2 * (w * a i * a j) ≤ b i * c j + b j * c i := amgm (by convert! mul_le_mul' (h i) (h j) using 1 <;> ring)
  have := ENNReal.tsum_le_tsum fun i => ENNReal.tsum_le_tsum (this i)
  --> this : ∑' (a_1 : ι) (a_2 : ι), 2 * (w * a a_1 * a a_2) ≤ ∑' (a : ι) (a_1 : ι), (b a * c a_1 + b a_1 * c a)
  simpa [ENNReal.tsum_add, ENNReal.tsum_mul_left, ENNReal.tsum_mul_right, ← two_mul, ENNReal.mul_le_mul_iff_right, sq, mul_assoc] using this

theorem schwarz' {w : ℝ≥0∞} {a b c : ι → ℝ≥0∞} {s : Finset ι} (h : ∀ i ∈ s, w * a i ^ 2 ≤ b i * c i) :
    w * (∑ i ∈ s, a i) ^ 2 ≤ (∑ i ∈ s, b i) * ∑ i ∈ s, c i := by
  simpa only [Finset.tsum_subtype] using schwarz fun i : s => h i i.2

def nrm (w f : α → ℝ≥0∞) : ℝ≥0∞ := ∑' l, w l * f l ^ 2

theorem inner_le {m w w' f g : α → ℝ≥0∞} {a b c d} (h : ∀ l, m l ^ 2 ≤ w l * w' l) (hf : nrm w f ≤ a * b) (hg : nrm w' g ≤ c * d) :
    2 * ∑' l, m l * (f l * g l) ≤ c * b + a * d := by
  refine amgm ((one_mul _).ge.trans (le_trans (schwarz fun l => ?_) ((mul_le_mul' hf hg).trans_eq (by ring))))
  --> l : α  ⊢ 1 * (m l * (f l * g l)) ^ 2 ≤ w l * f l ^ 2 * (w' l * g l ^ 2)
  grw [mul_pow, h]; /-> ⊢ 1 * (w l * w' l * (f l * g l) ^ 2) ≤ w l * f l ^ 2 * (w' l * g l ^ 2) -/ exact le_of_eq (by ring)

theorem nrm_add {w f g : α → ℝ≥0∞} {a b c d} (hf : nrm w f ≤ a * b) (hg : nrm w g ≤ c * d) : nrm w (fun l => f l + g l) ≤ (a + c) * (b + d) := by
  convert! add_le_add_three hf hg (inner_le (fun l => (sq _).le) hf hg) using 1
  --> ⊢ (nrm w fun l => f l + g l) = nrm w f + nrm w g + 2 * ∑' (l : α), w l * (f l * g l)
  · simp only [nrm, ← ENNReal.tsum_mul_left, ← ENNReal.tsum_add]; /-> ⊢ ∑' (l : α), w l * (f l + g l) ^ 2 = ∑' (a : α), (w a * f a ^ 2 + w a * g a ^ 2 + 2 * (w a * (f a * g a))) -/ exact tsum_congr fun _ => by ring
  --> ⊢ (a + c) * (b + d) = a * b + c * d + (c * b + a * d)
  · ring

theorem nrm_sum {w : α → ℝ≥0∞} {f : ι → α → ℝ≥0∞} {a b} {s : Finset ι} (h : ∀ i ∈ s, nrm w (f i) ≤ a i * b i) :
    nrm w (∑ i ∈ s, f i ·) ≤ s.sum a * s.sum b := by
  induction s using cons_induction with
  --> h : ∀ i ∈ ∅, nrm w (f i) ≤ a i * b i  ⊢ (nrm w fun x => ∑ i ∈ ∅, f i x) ≤ ∅.sum a * ∅.sum b
  | empty => simp [nrm]
  --> i : ι;  h✝ : i ∉ s
  --> ih : (∀ i ∈ s, nrm w (f i) ≤ a i * b i) → (nrm w fun x => ∑ i ∈ s, f i x) ≤ s.sum a * s.sum b
  --> h : ∀ i_1 ∈ cons i s h✝, nrm w (f i_1) ≤ a i_1 * b i_1
  --> ⊢ (nrm w fun x => ∑ i ∈ cons i s h✝, f i x) ≤ (cons i s h✝).sum a * (cons i s h✝).sum b
  | cons i s _ ih => rw [forall_mem_cons] at h; /-> h : nrm w (f i) ≤ a i * b i ∧ ∀ x ∈ s, nrm w (f x) ≤ a x * b x -/ simpa using nrm_add h.1 (ih h.2)

theorem nrm_mul {w f : α → ℝ≥0∞} {c} : nrm w (fun l => c * f l) = c ^ 2 * nrm w f := by
  simp only [nrm, mul_pow, ← ENNReal.tsum_mul_left, mul_left_comm]

theorem mul_le_of_ne {a b c : ℝ≥0∞} (h : a ≠ 0 → a * b ≤ c) : a * b ≤ c := (em (a = 0)).elim (by simp +contextual) h

theorem ite_zero {P : Prop} [Decidable P] {n : ℕ} : ite P n 1 = 0 ↔ P ∧ n = 0 := by split <;> simp [*]

theorem ite_pos {P : Prop} [Decidable P] {R : Type} [Zero R] [Preorder R] {a : R} : 0 < ite P a 0 ↔ P ∧ 0 < a := by split <;> simp [*]

theorem tensor_prod {R : Type} [CommSemiring R] (f : ℕ → ℕ → R) (n s) :
    tensor f (List.range n) s = if s.length = n then ∏ k ∈ range n, f k (s.getD k 0) else 0 := by
  split
  --> h✝ : s.length = n  ⊢ tensor f (List.range n) s = ∏ k ∈ range n, f k (s.getD k 0)
  · rw [← tensor_range]; congr; /-> ⊢ s = List.map (fun k => s.getD k 0) (List.range n) -/ exact List.ext_getElem (by simpa) (by simp +contextual)
  --> h✝ : ¬s.length = n  ⊢ tensor f (List.range n) s = 0
  · exact tensor_eq_zero (by simp; /-> ⊢ ¬n = s.length -/ omega)

/-! ### Generating functions of lengths -/

def test (F : ℝ≥0⟦X⟧) (φ : ℕ → ℝ≥0∞) : ℝ≥0∞ := ∑' n, (coeff n F : ℝ≥0) * φ n

theorem test_one (φ) : test 1 φ = φ 0 := by simp [test, coeff_one, apply_ite ENNReal.ofNNReal]

theorem test_mul (F G φ) : test (F * G) φ = test F fun a => test G fun b => φ (b + a) := by
  simp only [test, ← ENNReal.tsum_mul_left, ← ENNReal.tsum_prod, ← HasAntidiagonal.sigmaAntidiagonalEquivProd.tsum_eq, ENNReal.tsum_sigma']
  --> ⊢ ∑' (n : ℕ), ↑((coeff n) (F * G)) * φ n = ∑' (a : ℕ) (b : ↥(HasAntidiagonal.antidiagonal a)), ↑((coeff (HasAntidiagonal.sigmaAntidiagonalEquivProd ⟨a, b⟩).1) F) * (↑((coeff (HasAntidiagonal.sigmaAntidiagonalEquivProd ⟨a, b⟩).2) G) * φ ((HasAntidiagonal.sigmaAntidiagonalEquivProd ⟨a, b⟩).2 + (HasAntidiagonal.sigmaAntidiagonalEquivProd ⟨a, b⟩).1))
  refine tsum_congr fun n => ?_
  --> n : ℕ
  --> ⊢ ↑((coeff n) (F * G)) * φ n = ∑' (b : ↥(HasAntidiagonal.antidiagonal n)), ↑((coeff (… ⟨n, b⟩).1) F) * (↑((coeff (… ⟨n, b⟩).2) G) * φ ((… ⟨n, b⟩).2 + (… ⟨n, b⟩).1))
  rw [coeff_mul, ENNReal.ofNNReal_finsetSum, sum_mul, ← Finset.tsum_subtype]
  --> ⊢ ∑' (x : ↥(HasAntidiagonal.antidiagonal n)), ↑((coeff (↑x).1) F * (coeff (↑x).2) G) * φ n = …
  exact tsum_congr fun ⟨p, h⟩ => by simp [← mem_antidiagonal.1 h, mul_assoc, add_comm]

def total : ℝ≥0⟦X⟧ →* ℝ≥0∞ where
  toFun F := ∑' n, (coeff n F : ℝ≥0)
  map_one' := by simpa [test] using test_one 1
  map_mul' F G := by simpa [test, ENNReal.tsum_mul_right] using test_mul F G 1

theorem tsum_parts (n A : ℕ) (μ : ℕ → ℕ) (F : ℕ → ℝ≥0⟦X⟧) (φ : ℕ → ℕ → ℝ≥0∞) (h : ∀ k < n, μ k < A) :
    ∑' s, tensor (fun k a => ((coeff a (F k) : ℝ≥0) : ℝ≥0∞)) (List.range n) s * ∏ i ∈ range A, φ i (∑ k ∈ range n, if μ k = i then s.getD k 0 else 0) =
      ∏ i ∈ range A, test (∏ k ∈ range n, if μ k = i then F k else 1) (φ i) := by
  induction n generalizing μ F φ <;> rw [tsum_list]
  --> h : ∀ k < 0, μ k < A
  --> ⊢ tensor (fun k a => ↑((coeff a) (F k))) (List.range 0) [] * ∏ i ∈ range A, φ i (∑ k ∈ range 0, if μ k = i then [].getD k 0 else 0) + ∑' (a : ℕ) (l : List ℕ), tensor (fun k a => ↑((coeff a) (F k))) (List.range 0) (a :: l) * ∏ i ∈ range A, φ i (∑ k ∈ range 0, if μ k = i then (a :: l).getD k 0 else 0) = ∏ i ∈ range A, test (∏ k ∈ range 0, if μ k = i then F k else 1) (φ i)
  · simp [test_one]
  --> a✝ : ∀ (μ : ℕ → ℕ) (F : ℕ → ℝ≥0⟦X⟧) (φ : ℕ → ℕ → ℝ≥0∞), (∀ k < n✝, μ k < A) → ∑' (s : List ℕ), tensor (fun k a => ↑((coeff a) (F k))) (List.range n✝) s * ∏ i ∈ range A, φ i (∑ k ∈ range n✝, if μ k = i then s.getD k 0 else 0) = ∏ i ∈ range A, test (∏ k ∈ range n✝, if μ k = i then F k else 1) (φ i)
  --> h : ∀ k < n✝ + 1, μ k < A
  --> ⊢ tensor (fun k a => ↑((coeff a) (F k))) (List.range (n✝ + 1)) [] * ∏ i ∈ range A, φ i (∑ k ∈ range (n✝ + 1), if μ k = i then [].getD k 0 else 0) + ∑' (a : ℕ) (l : List ℕ), tensor (fun k a => ↑((coeff a) (F k))) (List.range (n✝ + 1)) (a :: l) * ∏ i ∈ range A, φ i (∑ k ∈ range (n✝ + 1), if μ k = i then (a :: l).getD k 0 else 0) = ∏ i ∈ range A, test (∏ k ∈ range (n✝ + 1), if μ k = i then F k else 1) (φ i)
  rename_i n ih
  --> ih : ∀ (μ : ℕ → ℕ) (F : ℕ → ℝ≥0⟦X⟧) (φ : ℕ → ℕ → ℝ≥0∞), (∀ k < n, μ k < A) → ∑' (s : List ℕ), tensor (fun k a => ↑((coeff a) (F k))) (List.range n) s * ∏ i ∈ range A, φ i (∑ k ∈ range n, if μ k = i then s.getD k 0 else 0) = ∏ i ∈ range A, test (∏ k ∈ range n, if μ k = i then F k else 1) (φ i)
  --> h : ∀ k < n + 1, μ k < A
  --> ⊢ tensor (fun k a => ↑((coeff a) (F k))) (List.range (n + 1)) [] * ∏ i ∈ range A, φ i (∑ k ∈ range (n + 1), if μ k = i then [].getD k 0 else 0) + ∑' (a : ℕ) (l : List ℕ), tensor (fun k a => ↑((coeff a) (F k))) (List.range (n + 1)) (a :: l) * ∏ i ∈ range A, φ i (∑ k ∈ range (n + 1), …) = ∏ i ∈ range A, test (∏ k ∈ range (n + 1), if μ k = i then F k else 1) (φ i)
  simp only [List.range_succ_eq_map, tensor_cons, tensor_cons_nil, zero_mul, zero_add, mul_assoc, ENNReal.tsum_mul_left, tensor_map,
    sum_range_succ', prod_range_succ', List.getD_cons_succ, List.getD_cons_zero]
  --> ⊢ ∑' (a : ℕ), ↑((coeff a) (F 0)) * ∑' (i : List ℕ), tensor (fun c a => ↑((coeff a) (F c.succ))) (List.range n) i * ∏ x ∈ range A, φ x ((∑ x_1 ∈ range n, if μ (x_1 + 1) = x then i.getD x_1 0 else 0) + if μ 0 = x then a else 0) = ∏ x ∈ range A, test ((∏ k ∈ range n, if μ (k + 1) = x then F (k + 1) else 1) * if μ 0 = x then F 0 else 1) (φ x)
  have this (a) := ih (fun k => μ (k + 1)) (fun k => F (k + 1)) (fun i b => φ i (b + if μ 0 = i then a else 0)) fun k _ => h _ (by omega)
  --> this : ∀ (a : ℕ), ∑' (s : List ℕ), tensor (fun k a => ↑((coeff a) (F (k + 1)))) (List.range n) s * ∏ i ∈ range A, φ i ((∑ k ∈ range n, if μ (k + 1) = i then s.getD k 0 else 0) + if μ 0 = i then a else 0) = ∏ i ∈ range A, test (∏ k ∈ range n, if μ (k + 1) = i then F (k + 1) else 1) fun b => φ i (b + if μ 0 = i then a else 0)
  simp only [this]
  --> ⊢ (∑' (a : ℕ), ↑((coeff a) (F 0)) * ∏ i ∈ range A, test (∏ k ∈ range n, if μ (k + 1) = i then F (k + 1) else 1) fun b => φ i (b + if μ 0 = i then a else 0)) = …
  simp only [← mul_prod_erase _ _ (mem_range.2 (h 0 n.succ_pos)), if_true, mul_comm _ (F 0)]
  --> ⊢ ∑' (a : ℕ), ↑((coeff a) (F 0)) * ((test (∏ k ∈ range n, if μ (k + 1) = μ 0 then F (k + 1) else 1) fun b => φ (μ 0) (b + a)) * ∏ i ∈ (range A).erase (μ 0), …) = test (F 0 * ∏ k ∈ range n, if μ (k + 1) = μ 0 then F (k + 1) else 1) (φ (μ 0)) * ∏ x ∈ (range A).erase (μ 0), …
  rw [test_mul, test, ← ENNReal.tsum_mul_right]
  --> ⊢ … = ∑' (i : ℕ), (↑((coeff i) (F 0)) * test (∏ k ∈ range n, …) fun b => φ (μ 0) (b + i)) * …
  simp only [mul_assoc]
  --> ⊢ … = ∑' (i : ℕ), ↑((coeff i) (F 0)) * ((test … fun b => φ (μ 0) (b + i)) * …)
  refine tsum_congr fun a => congrArg _ (congrArg _ (prod_congr rfl fun i hi => ?_))
  --> a i : ℕ;  hi : i ∈ (range A).erase (μ 0)
  --> ⊢ (test … …) = test ((∏ k ∈ range n, if μ (k + 1) = i then F (k + 1) else 1) * if μ 0 = i then F 0 else 1) (φ i)
  simp [(ne_of_mem_erase hi).symm]

/-- `X / (1 - q X)` -/
def geo (q : ℝ≥0) : ℝ≥0⟦X⟧ := X * .mk (q ^ ·)

@[simp] theorem geo_zero (q) : constantCoeff (geo q) = 0 := by simp [geo]

@[simp] theorem geo_succ (q n) : coeff (n + 1) (geo q) = q ^ n := by simp [geo]

theorem geo_mul (q G n) : coeff (n + 1) (geo q * G) = q * coeff n (geo q * G) + coeff n G := by
  have : .mk (q ^ ·) = C q * geo q + 1 := by ext (_ | n) : 1 <;> simp [pow_succ']
  conv_lhs => rw [geo, this]
  --> ⊢ (coeff (n + 1)) (X * (C q * geo q + 1) * G) = q * (coeff n) (geo q * G) + (coeff n) G
  simp [mul_assoc, add_mul]

/-- The terms of the geometric series beyond `o`. -/
def beyond (q : ℝ≥0) (o : ℕ) : ℝ≥0⟦X⟧ := C (q ^ (o + 1)) * (X ^ o * geo q)

theorem coeff_beyond (q) {o n} (h : o ≤ n) : coeff (n + 1) (beyond q o) = q ^ (n + 1) := by
  rw [beyond, coeff_C_mul, coeff_X_pow_mul', if_pos (by omega), Nat.succ_sub h, geo_succ, ← pow_add]; congr 1; /-> ⊢ o + 1 + (n - o) = n + 1 -/ omega

theorem total_beyond (o) {q : ℝ≥0} (h : (q : ℝ) < 1) : total (beyond q o) = .ofReal (q ^ (o + 1) / (1 - q)) := by
  rw [ENNReal.ofReal_div_of_pos (sub_pos.2 h), beyond, mul_left_comm, map_mul, map_pow, show total X = 1 by simp [total, coeff_X, apply_ite ENNReal.ofNNReal], one_pow, one_mul, ← NNReal.coe_pow]
  --> ⊢ total (C (q ^ (o + 1)) * geo q) = ENNReal.ofReal ↑(q ^ (o + 1)) / ENNReal.ofReal (1 - ↑q)
  generalize q ^ (o + 1) = a
  --> a : ℝ≥0  ⊢ total (C a * geo q) = ENNReal.ofReal ↑a / ENNReal.ofReal (1 - ↑q)
  exact (tsum_eq_zero_add' ENNReal.summable).trans (by simp [ENNReal.tsum_mul_left, ENNReal.ofReal_sub, div_eq_mul_inv])

theorem geo_one (G n) : (coeff n (geo 1 * G) : ℝ≥0) ≤ total G := by
  refine le_of_eq_of_le ?_ (ENNReal.sum_le_tsum (range n))
  --> ⊢ ↑((coeff n) (geo 1 * G)) = ∑ x ∈ range n, ↑((coeff x) G)
  induction n <;> simp [geo_mul, sum_range_succ, *]

end

end Err
end

section -- Err.Word
namespace Err

open Finset Circ PowerSeries Numerics
open scoped ENNReal NNReal

noncomputable section

variable {w d A : ℕ} {x : ℝ}

def len (w d : ℕ) (s : List ℕ) (i : ℕ) : ℕ := ∑ k ∈ range (k_wlen w), if h_marks w k d = i then s.getD k 0 else 0

def side (w d : ℕ) (s : List ℕ) : List ℕ := (gaps d (word w) s).tail

theorem tsum_side (w d) (F : List ℕ → ℝ≥0∞) : ∑' (o) (s), (if side w d s = o then F s else 0) = ∑' s, F s := ENNReal.tsum_comm.trans (by simp)

theorem gaps_map (d n : ℕ) (c : ℕ → ℕ) (s) : gaps d ((List.range n).map c) s = (List.range (∑ k ∈ range n, ((c k).testBit d).toNat)).map
    fun i => ∑ k ∈ range n, if ∑ j ∈ range (k + 1), ((c j).testBit d).toNat = i then s.getD k 0 else 0 := by
  induction n generalizing c s with
  --> ⊢ gaps d (List.map c (List.range 0)) s = List.map (fun i => ∑ k ∈ range 0, …) (List.range (∑ k ∈ range 0, ((c k).testBit d).toNat))
  | zero => rfl
  | succ n ih =>
    --> ih : ∀ (c : ℕ → ℕ) (s : List ℕ), gaps d (List.map c (List.range n)) s = List.map (fun i => ∑ k ∈ range n, if ∑ j ∈ range (k + 1), ((c j).testBit d).toNat = i then s.getD k 0 else 0) (List.range (∑ k ∈ range n, ((c k).testBit d).toNat))
    --> ⊢ gaps d (List.map c (List.range (n + 1))) s = List.map (fun i => ∑ k ∈ range (n + 1), …) (List.range (∑ k ∈ range (n + 1), ((c k).testBit d).toNat))
    rw [List.range_succ_eq_map, List.map_cons, gaps, List.map_map, ih]
    --> ⊢ (if (c 0).testBit d = true then [0] else []) ++ List.modifyHead (fun x => x + s.headD 0) (List.map (fun i => ∑ k ∈ range n, if ∑ j ∈ range (k + 1), (((c ∘ Nat.succ) j).testBit d).toNat = i then s.tail.getD k 0 else 0) (List.range (∑ k ∈ range n, (((c ∘ Nat.succ) k).testBit d).toNat))) = …
    simp only [sum_range_succ' _ n, sum_range_succ' _ (_ + 1), Function.comp, Nat.succ_eq_add_one, zero_add, sum_range_one]
    generalize ∑ k ∈ range n, ((c (k + 1)).testBit d).toNat = m
    --> m : ℕ  ⊢ (long)
    cases (c 0).testBit d <;> cases m <;> simp [List.range_succ_eq_map, List.head?_eq_getElem?]

theorem mark_eq (w k) (hd : d < 2) : ((k_w w / 16 ^ k % 16).testBit d).toNat = h_mark w k d := by
  simp only [Nat.toNat_testBit, h_mark, h_pow2, pow_add, pow_mul, ← Nat.div_div_eq_div_mul, Nat.reducePow]
  --> ⊢ k_w w / 16 ^ k % 16 / 2 ^ d % 2 = k_w w / 16 ^ k / 2 ^ d % 2
  interval_cases d <;> omega

theorem digit_eq (w k) : k_w w / 16 ^ k % 16 / 4 = h_digit w k := by
  simp only [h_digit, h_pow2, pow_add, pow_mul, ← Nat.div_div_eq_div_mul, Nat.reducePow]; /-> ⊢ k_w w / 16 ^ k % 16 / 4 = k_w w / 16 ^ k / 4 % 4 -/ omega

def ker (x : ℝ) (w : ℕ) : List ℕ → ℝ≥0∞ := tensor (fun k n => if n = 0 then 0 else (.ofReal x ^ h_digit w k) ^ n) (List.range (k_wlen w))

theorem tensor_pow {s} (h : ker x w s ≠ 0) {f : ℕ → ℕ → ℝ≥0∞} (q : ℕ → ℝ) (hq : ∀ k, 0 ≤ q k) (e : ∀ k < k_wlen w, ∀ n, n + 1 = s.getD k 0 → f k (n + 1) = .ofReal (q k) ^ (n + 1)) :
    tensor f (List.range (k_wlen w)) s = .ofReal (∏ k ∈ range (k_wlen w), q k ^ s.getD k 0) := by
  rw [ker, tensor_prod, ite_ne_right_iff, prod_ne_zero_iff] at h
  --> h : s.length = k_wlen w ∧ ∀ a ∈ range (k_wlen w), (if s.getD a 0 = 0 then 0 else (ENNReal.ofReal x ^ h_digit w a) ^ s.getD a 0) ≠ 0
  rw [tensor_prod, if_pos h.1, ENNReal.ofReal_prod_of_nonneg fun k _ => pow_nonneg (hq k) _]
  --> ⊢ ∏ k ∈ range (k_wlen w), f k (s.getD k 0) = ∏ i ∈ range (k_wlen w), ENNReal.ofReal (q i ^ s.getD i 0)
  refine prod_congr rfl fun k hk => ?_
  --> k : ℕ;  hk : k ∈ range (k_wlen w)  ⊢ f k (s.getD k 0) = ENNReal.ofReal (q k ^ s.getD k 0)
  have := Nat.succ_pred (ite_ne_left_iff.1 (h.2 k hk)).1
  --> this : (s.getD k 0).pred.succ = s.getD k 0
  rw [ENNReal.ofReal_pow (hq k), ← this, e k (mem_range.1 hk) _ this]

theorem alone_le {k n o} {s : List ℕ} (hk : k < k_wlen w) (e : n + 1 = s.getD k 0) (h : o = 1 ∨ o ≤ len w d s (h_marks w k d)) : h_alone w k d * (o - 1) ≤ n := by
  have bit (k) : h_mark w k d = 0 ∨ h_mark w k d = 1 := Nat.mod_two_eq_zero_or_one _
  obtain a | a := bit k; /-> a : h_mark w k d = 0 -/ simp [h_alone, a]
  --> a : h_mark w k d = 1
  obtain b | b := bit (k + 1); /-> b : h_mark w (k + 1) d = 0 -/ simp [h_alone, b]
  --> b : h_mark w (k + 1) d = 1
  have lt {i j k} (e : h_mark w k d = 1) (h : i < k ∧ k ≤ j) : h_marks w i d < h_marks w j d :=
    sum_lt_sum_of_subset (i := k) (range_mono (by omega)) (by simp; omega) (by simp; omega) e.ge (by simp)
  rw [len, sum_eq_single_of_mem k (mem_range.2 hk) fun j _ ne => if_neg (ne.lt_or_gt.elim (fun h => (lt a ⟨h, le_rfl⟩).ne) fun h => (lt b (by omega)).ne'), if_pos rfl] at h
  --> h : o = 1 ∨ o ≤ s.getD k 0
  rw [h_alone, a, b]; /-> ⊢ 1 * 1 * (o - 1) ≤ n -/ omega

theorem tsum_kernel (x op o) (f : List ℕ → ℝ≥0∞) : ∑' i, kernel x op i o * f i = ∑ n ∈ range (h_words op),
    ∑' s, if side (k_word op + n) 1 s = o then ker x (k_word op + n) s * f (side (k_word op + n) 0 s) else 0 := by
  simp only [kernel, sum_mul, Summable.tsum_finsetSum fun _ _ => ENNReal.summable, sum_Ico_eq_sum_range, wordKer, ← ENNReal.tsum_mul_right]
  --> ⊢ ∑ i ∈ range (k_word (op + 1) - k_word op), ∑' (b : List ℕ) (i_1 : List ℕ), (if (gaps 0 (word (k_word op + i)) i_1).tail = b ∧ (gaps 1 (word (k_word op + i)) i_1).tail = o then tensor (stretch x) (word (k_word op + i)).dropLast i_1 else 0) * f b = …
  refine sum_congr rfl fun n _ => ENNReal.tsum_comm.trans (tsum_congr fun s => ?_)
  --> n : ℕ;  x✝ : n ∈ range (h_words op);  s : List ℕ
  --> ⊢ ∑' (a : List ℕ), (if (gaps 0 (word (k_word op + n)) s).tail = a ∧ (gaps 1 (word (k_word op + n)) s).tail = o then tensor (stretch x) (word (k_word op + n)).dropLast s else 0) * f a = …
  simp only [ite_and, ite_mul, zero_mul, tsum_ite_eq']
  --> ⊢ (if … then … * f (gaps 0 (word (k_word op + n)) s).tail else 0) = …
  congr 2
  --> ⊢ tensor (stretch x) (word (k_word op + n)).dropLast s = ker x (k_word op + n) s
  simp +unfoldPartialApp [word, List.range_succ, tensor_map, stretch, digit_eq, pow_mul, ker]

/-- Side `d` of the word has `A` variables. -/
structure Arity (w d A : ℕ) : Prop where
  eq : h_marks w (k_wlen w) d = A + 1
  two : d < 2 := by omega

namespace Arity

variable (h : Arity w d A)
include h

theorem lt {k} (hk : k ≤ k_wlen w) : h_marks w k d < A + 2 :=
  Nat.lt_succ_of_le (h.eq ▸ sum_le_sum_of_subset (by gcongr))

theorem side_eq (s) : side w d s = (List.range A).map fun i => len w d s (i + 1) := by
  simp only [side, word, gaps_map, mark_eq _ _ h.two, ← h_marks.eq_1, h.eq]
  --> ⊢ (List.map (fun i => ∑ x ∈ range (k_wlen w + 1), if h_marks w x d = i then s.getD x 0 else 0) (List.range (A + 1))).tail = …
  simp +contextual [List.range_succ_eq_map, sum_range_succ, h.eq, len, Nat.ne_of_gt]

theorem length (s) : (side w d s).length = A := by simp [h.side_eq]

theorem prod_len {R : Type} [CommSemiring R] (f : ℕ → R) (hf : f 0 = 1 ∧ f (A + 1) = 1) (s) :
    ∏ i ∈ range A, f (i + 1) ^ len w d s (i + 1) = ∏ k ∈ range (k_wlen w), f (h_marks w k d) ^ s.getD k 0 := by
  trans ∏ i ∈ range (A + 2), f i ^ len w d s i
  --> ⊢ ∏ i ∈ range A, f (i + 1) ^ len w d s (i + 1) = ∏ i ∈ range (A + 2), f i ^ len w d s i
  · rw [prod_range_succ, prod_range_succ']; /-> ⊢ … = (∏ k ∈ range A, f (k + 1) ^ len w d s (k + 1)) * f 0 ^ len w d s 0 * f (A + 1) ^ len w d s (A + 1) -/ simp [hf]
  --> ⊢ ∏ i ∈ range (A + 2), f i ^ len w d s i = ∏ k ∈ range (k_wlen w), f (h_marks w k d) ^ s.getD k 0
  simp only [len, ← prod_pow_eq_pow_sum]
  --> ⊢ (∏ i ∈ range (A + 2), ∏ i_1 ∈ range (k_wlen w), f i ^ if h_marks w i_1 d = i then s.getD i_1 0 else 0) = …
  exact prod_comm.trans (prod_congr rfl fun k hk => by simp [h.lt (mem_range.1 hk).le])

theorem fibre (F : ℕ → ℝ≥0⟦X⟧) {o : List ℕ} (ho : o.length = A) :
    ∑' s, (if side w d s = o then tensor (fun k a => ((coeff a (F k) : ℝ≥0) : ℝ≥0∞)) (List.range (k_wlen w)) s else 0) = ∏ i ∈ range (A + 2),
      letI P := ∏ k ∈ range (k_wlen w), if h_marks w k d = i then F k else 1
      if i = 0 ∨ A < i then total P else (coeff (o.getD (i - 1) 0) P : ℝ≥0) := by
  convert! tsum_parts _ _ _ F (fun i a => if (i = 0 ∨ A < i) ∨ a = o.getD (i - 1) 0 then 1 else 0) fun k hk => h.lt hk.le using 2 with i
  --> ⊢ (fun s => …) = fun s => tensor (fun k a => ↑((coeff a) (F k))) (List.range (k_wlen w)) s * ∏ i ∈ range (A + 2), if (i = 0 ∨ A < i) ∨ (∑ k ∈ range (k_wlen w), if h_marks w k d = i then s.getD k 0 else 0) = o.getD (i - 1) 0 then 1 else 0
  · ext s
    --> s : List ℕ  ⊢ (if side w d s = o then … else 0) = …
    rw [prod_boole, mul_boole, h.side_eq]
    --> ⊢ (if List.map (fun i => len w d s (i + 1)) (List.range A) = o then … else 0) = if ∀ i ∈ range (A + 2), … then tensor (fun k a => ↑((coeff a) (F k))) (List.range (k_wlen w)) s else 0
    refine if_congr ⟨?_, fun H => List.ext_getElem (by simp [ho]) fun i _ hi => ?_⟩ rfl rfl
    --> ⊢ List.map (fun i => len w d s (i + 1)) (List.range A) = o → ∀ i ∈ range (A + 2), (i = 0 ∨ A < i) ∨ (∑ k ∈ range (k_wlen w), if h_marks w k d = i then s.getD k 0 else 0) = o.getD (i - 1) 0
    · rintro rfl (_ | i) _; /-> ho : (List.map (fun i => len w d s (i + 1)) (List.range A)).length = A;  a✝ : 0 ∈ range (A + 2)  ⊢ (0 = 0 ∨ A < 0) ∨ (∑ k ∈ range (k_wlen w), if h_marks w k d = 0 then s.getD k 0 else 0) = (List.map (fun i => len w d s (i + 1)) (List.range A)).getD (0 - 1) 0 -/ simp
      --> ho : (List.map (fun i => len w d s (i + 1)) (List.range A)).length = A;  i : ℕ
      --> a✝ : i + 1 ∈ range (A + 2)
      --> ⊢ (i + 1 = 0 ∨ A < i + 1) ∨ (∑ k ∈ range (k_wlen w), if h_marks w k d = i + 1 then s.getD k 0 else 0) = (List.map (fun i => len w d s (i + 1)) (List.range A)).getD (i + 1 - 1) 0
      rcases lt_or_ge i A with hi | hi <;> simp [hi, len]
    --> H : ∀ i ∈ range (A + 2), (i = 0 ∨ A < i) ∨ (∑ k ∈ range (k_wlen w), if h_marks w k d = i then s.getD k 0 else 0) = o.getD (i - 1) 0
    --> i : ℕ;  x✝ : i < (List.map (fun i => len w d s (i + 1)) (List.range A)).length;  hi : i < o.length
    --> ⊢ (List.map (fun i => len w d s (i + 1)) (List.range A))[i] = o[i]
    · simpa [hi, len] using (H (i + 1) (by simp; omega)).resolve_left (by omega)
  --> i : ℕ;  a✝ : i ∈ range (A + 2)
  --> ⊢ (if i = 0 ∨ A < i then … else …) = test (∏ k ∈ range (k_wlen w), if h_marks w k d = i then F k else 1) fun a => if (i = 0 ∨ A < i) ∨ a = o.getD (i - 1) 0 then 1 else 0
  · split <;> simp [-map_prod, test, total, *]

end Arity

theorem sign.h_xmax [Gain] : 0 < h_xmax := Gain.x.1
theorem sign.h_rate (t) : 0 < h_rate t := Real.exp_pos _
theorem sign.h_upow (t) : 0 < h_upow t := Real.exp_pos _
theorem sign.mass (hx : 0 < x) (k n) : 0 ≤ mass x k n := by unfold Circ.mass; /-> ⊢ 0 ≤ if k_off k ≤ n then x ^ (k_m k * n) else 0 -/ positivity

end

end Err
end

section -- Err.Index
namespace Err

open Finset Circ PowerSeries Numerics
open scoped ENNReal NNReal

noncomputable section

variable {α β R : Type} [AddCommMonoid R] [PartialOrder R] [IsOrderedAddMonoid R] {x : ℝ} {u j : ℕ}

theorem sum_le_inj {s : Finset α} {t : Finset β} {f : α → R} {g} (φ : β → α) (h : ∀ a ∈ s, ∃ b ∈ t, φ b = a ∧ f a ≤ g b)
    (g0 : ∀ b, 0 ≤ g b := by intro; positivity) : s.sum f ≤ t.sum g := by
  classical
  refine (sum_le_sum fun a ha => ?_).trans (sum_fiberwise_le_sum_of_sum_fiber_nonneg (g := φ) fun _ _ => sum_nonneg' g0)
  --> a : α;  ha : a ∈ s  ⊢ f a ≤ ∑ x ∈ t with φ x = a, g x
  obtain ⟨b, hb, e, h⟩ := h a ha
  --> b : β;  hb : b ∈ t;  e : φ b = a;  h : f a ≤ g b
  exact h.trans (single_le_sum (fun b _ => g0 b) (mem_filter.2 ⟨hb, e⟩))

theorem sum_rows {n m} {c p own : ℕ → ℕ} (h : ∀ u < n, ∀ i < c u, p u + i < m ∧ own (p u + i) = u) (f : ℕ → ℕ → R)
    (f0 : ∀ u e, 0 ≤ f u e := by intros; positivity) : ∑ u ∈ range n, ∑ i ∈ range (c u), f u (p u + i) ≤ ∑ e ∈ range m, f (own e) e := by
  rw [sum_sigma']
  --> ⊢ ∑ x ∈ (range n).sigma fun u => range (c u), f x.fst (p x.fst + x.snd) ≤ ∑ e ∈ range m, f (own e) e
  refine sum_le_inj (fun e => ⟨own e, e - p (own e)⟩) (fun ⟨u, i⟩ H => ⟨p u + i, ?_⟩) fun _ => f0 ..
  --> x✝ : (_ : ℕ) × ℕ;  u i : ℕ;  H : ⟨u, i⟩ ∈ (range n).sigma fun u => range (c u)
  --> ⊢ p u + i ∈ range m ∧ ⟨own (p u + i), p u + i - p (own (p u + i))⟩ = ⟨u, i⟩ ∧ f ⟨u, i⟩.fst (p ⟨u, i⟩.fst + ⟨u, i⟩.snd) ≤ f (own (p u + i)) (p u + i)
  simp only [mem_sigma, mem_range] at H
  --> H : u < n ∧ i < c u
  simp [h u H.1 i H.2]

theorem prod_two {R : Type} [CommSemiring R] (n) (f : ℕ → ℕ → R) : ∏ j ∈ range n, (f j 0 + f j 1) = ∑ s ∈ range (2 ^ n), ∏ j ∈ range n, f j (h_bit s j) := by
  induction n generalizing f with
  --> ⊢ ∏ j ∈ range 0, (f j 0 + f j 1) = ∑ s ∈ range (2 ^ 0), ∏ j ∈ range 0, f j (h_bit s j)
  | zero => simp
  | succ n ih =>
    --> ih : ∀ (f : ℕ → ℕ → R), ∏ j ∈ range n, (f j 0 + f j 1) = ∑ s ∈ range (2 ^ n), ∏ j ∈ range n, f j (h_bit s j)
    --> ⊢ ∏ j ∈ range (n + 1), (f j 0 + f j 1) = ∑ s ∈ range (2 ^ (n + 1)), ∏ j ∈ range (n + 1), f j (h_bit s j)
    have this (g : ℕ → R) (m) : ∑ s ∈ range (2 * m), g s = ∑ s ∈ range m, (g (2 * s) + g (2 * s + 1)) := by
      induction m <;> simp [mul_add, sum_range_succ, add_assoc, *]
    simp [prod_range_succ', ih (f <| · + 1), pow_succ', this, h_bit, h_pow2, ← Nat.div_div_eq_div_mul, Nat.mul_add_div, ← mul_add, sum_mul]

theorem enorm_signed (c d : ℕ) : ‖signed c / d‖ₑ = .ofReal ((c / 2 : ℕ) / d) := by simp [← ofReal_norm, signed]

/-- The weight is any function of the lengths minus their offsets. -/
def normE (x : ℝ) (u : ℕ) (f : List ℕ → ℝ≥0∞) (Ω : (ℕ → ℕ) → ℝ) : ℝ≥0∞ :=
  nrm (fun l => .ofReal (Ω fun j => l.getD j 0 - k_off (k_kind u j)) * .ofReal (tensor (mass x) (kinds u) l)) f

theorem normE_eq (hx : 0 < x) (f) (w : ℕ → ℕ → ℝ) : nrm (fun l => .ofReal (tensor (fun j a => mass x (k_kind u j) a * w j (a - k_off (k_kind u j))) (List.range (k_dim u)) l)) f =
    normE x u f fun n => ∏ j ∈ range (k_dim u), w j (n j) := by
  refine congrArg (nrm · f) (funext fun l => ?_)
  --> l : List ℕ
  --> ⊢ … = ENNReal.ofReal ((fun n => ∏ j ∈ range (k_dim u), w j (n j)) fun j => l.getD j 0 - k_off (k_kind u j)) * ENNReal.ofReal (tensor (mass x) (kinds u) l)
  simp only [kinds, tensor_map, tensor_prod]
  --> ⊢ ENNReal.ofReal (if l.length = k_dim u then ∏ k ∈ range (k_dim u), mass x (k_kind u k) (l.getD k 0) * w k (l.getD k 0 - k_off (k_kind u k)) else 0) = ENNReal.ofReal (∏ x ∈ range (k_dim u), w x (l.getD x 0 - k_off (k_kind u x))) * ENNReal.ofReal (if l.length = k_dim u then ∏ k ∈ range (k_dim u), mass x (k_kind u k) (l.getD k 0) else 0)
  split
  --> h✝ : l.length = k_dim u
  --> ⊢ ENNReal.ofReal (∏ k ∈ range (k_dim u), …) = … * ENNReal.ofReal (∏ k ∈ range (k_dim u), mass x (k_kind u k) (l.getD k 0))
  exacts [by rw [prod_mul_distrib, ENNReal.ofReal_mul (by positivity), mul_comm], by simp]

theorem normE_sum {f n} {a : ℕ → ℝ} {Ω : ℕ → (ℕ → ℕ) → ℝ} (ha : ∀ s, 0 ≤ a s := by intros; positivity) (h : ∀ s v, 0 ≤ Ω s v := by intros; positivity) :
    ∑ s ∈ range n, .ofReal (a s) * normE x u f (Ω s) = normE x u f fun v => ∑ s ∈ range n, a s * Ω s v := by
  simp only [normE, nrm, ENNReal.ofReal_sum_of_nonneg fun s _ => mul_nonneg (ha s) (h s _), ENNReal.ofReal_mul (ha _), sum_mul,
    Summable.tsum_finsetSum fun _ _ => ENNReal.summable, mul_assoc, ENNReal.tsum_mul_left]

theorem normE_mono {f Ω Ω'} (h : ∀ n, Ω n ≤ Ω' n) : normE x u f Ω ≤ normE x u f Ω' := ENNReal.tsum_le_tsum fun l => by beta_reduce; /-> ⊢ ENNReal.ofReal (Ω fun j => l.getD j 0 - k_off (k_kind u j)) * ENNReal.ofReal (tensor (mass x) (kinds u) l) * f l ^ 2 ≤ ENNReal.ofReal (Ω' fun j => l.getD j 0 - k_off (k_kind u j)) * ENNReal.ofReal (tensor (mass x) (kinds u) l) * f l ^ 2 -/ grw [h]

def envelope (t n : ℕ) : ℝ := h_cutrate (t / 16) 0 ^ n + h_beta t * h_cutrate (t / 16) 1 ^ n

theorem sign.h_beta : 0 ≤ h_beta u := abs_nonneg _
theorem sign.h_Cc : 0 ≤ h_Cc u := abs_nonneg _
theorem sign.h_cutrate : 0 < h_cutrate u j := Real.exp_pos _
theorem sign.envelope : 0 < envelope u j := by unfold Err.envelope; /-> ⊢ 0 < Numerics.h_cutrate (u / 16) 0 ^ j + Numerics.h_beta u * Numerics.h_cutrate (u / 16) 1 ^ j -/ positivity

def long (x : ℝ) (V : ℕ → List ℕ → ℝ≥0∞) : ℝ≥0∞ :=
  ∑ u ∈ range k_nodes with k_cut ≤ u, normE x u (V u) fun n => h_Cc u / h_gamma u * ∏ j ∈ range (k_dim u), envelope (h_vtype u j) (n j)

variable [Term]

theorem sign.h_gamma : 0 < h_gamma u := lt_max_of_lt_left (by norm_num)

theorem sum_members (r u) {n} (f : ℕ → R) (f0 : ∀ e, 0 ≤ f e := by intro; positivity) (h : r < 4 ∧ h_items (r + 1) - h_items r = n := by rw [h_items]; simp) :
    ∑ e ∈ range n with h_key r e = u, f e ≤ ∑ i ∈ range (h_members r u), f (h_member r u i) := by
  refine sum_le_inj (h_member r u) (fun e he => ⟨h_rank r e, ?_⟩) fun _ => f0 _
  --> e : ℕ;  he : e ∈ {e ∈ range n | h_key r e = u}
  --> ⊢ h_rank r e ∈ range (h_members r u) ∧ h_member r u (h_rank r e) = e ∧ f e ≤ f (h_member r u (h_rank r e))
  obtain ⟨lt, rfl⟩ := mem_filter.1 he
  --> lt : e ∈ range n;  he : e ∈ {e_1 ∈ range n | h_key r e_1 = h_key r e}
  --> ⊢ h_rank r e ∈ range (h_members r (h_key r e)) ∧ h_member r (h_key r e) (h_rank r e) = e ∧ f e ≤ f (h_member r (h_key r e) (h_rank r e))
  simp [Term.rank r h.1 e (h.2 ▸ mem_range.1 lt)]

theorem sum_keys (r) {n m} (hm : ∀ e < n, h_key r e < m) (f : ℕ → ℕ → R) (f0 : ∀ u e, 0 ≤ f u e := by intros; positivity)
    (h : r < 4 ∧ h_items (r + 1) - h_items r = n := by rw [h_items]; simp) :
    ∑ e ∈ range n, f (h_key r e) e ≤ ∑ u ∈ range m, ∑ i ∈ range (h_members r u), f u (h_member r u i) := by
  rw [← sum_fiberwise_of_maps_to fun e he => mem_range.2 (hm e (mem_range.1 he))]
  --> ⊢ ∑ j ∈ range m, ∑ i ∈ range n with h_key r i = j, f (h_key r i) i ≤ …
  exact sum_le_sum fun u _ => (sum_members r u _ (f0 u) h).trans' (sum_le_sum (by simp +contextual))

theorem sort_eq (hu : u < k_nodes) (hj : j < k_dim u) :
    g_class u j % 3 = min (h_sort u j) 2 ∧ (k_cut ≤ u → k_m (k_kind u j) = h_sort u j / 2) ∧ h_sort u j < 4 ∧ 0 < k_off (k_kind u j) ∧ k_off (k_kind u j) < 4 := by
  have h := Data.var u hu j hj
  --> h : k_kind u j < k_kinds ∧ k_unb u j ≤ 1 - k_m (k_kind u j) ∧ g_unb (g_class u j) = k_unb u j
  have := Data.kind _ h.1
  --> this : 0 < k_off (k_kind u j) ∧ k_off (k_kind u j) < 4 ∧ k_m (k_kind u j) < 4
  have := Gain.m u hu j hj
  --> this : u < k_cut ∨ k_m (k_kind u j) < 2
  unfold g_class h_sort
  --> ⊢ (min (2 * k_m (k_kind u j) + k_unb u j) 2 + 3 * (g_variant u j % 4)) % 3 = min (if k_m (k_kind u j) = 0 then k_unb u j % 2 else 3 - h_isO (u - k_cut) j % 2) 2 ∧ (k_cut ≤ u → k_m (k_kind u j) = (if k_m (k_kind u j) = 0 then k_unb u j % 2 else 3 - h_isO (u - k_cut) j % 2) / 2) ∧ (if k_m (k_kind u j) = 0 then k_unb u j % 2 else 3 - h_isO (u - k_cut) j % 2) < 4 ∧ …
  split <;> omega

theorem vtype_eq (hu : u < k_nodes) (hj : j < k_dim u) : h_vtype u j / 16 = h_sort u j ∧ h_vtype u j % 4 = k_off (k_kind u j) := by
  have := (sort_eq hu hj).2.2.2.2
  --> this : k_off (k_kind u j) < 4
  unfold h_vtype; /-> ⊢ (16 * h_sort u j + 4 * (g_variant u j % 4) + k_off (k_kind u j)) / 16 = h_sort u j ∧ (16 * h_sort u j + 4 * (g_variant u j % 4) + k_off (k_kind u j)) % 4 = k_off (k_kind u j) -/ omega

end

end Err
end

section -- Err.Machine
namespace Err

open Finset Circ PowerSeries Numerics
open scoped ENNReal NNReal

noncomputable section

open Core hiding Valid mass
open Gap.Auto (Ix hv_nn)

def auto : Gap.Auto := ⟨67108864, h_node, h_dim, h_M, h_fac, h_nT, h_nd, h_adj⟩

def hfun (s : State) : ℝ := auto.hv 0 s.1 0 (0 :: s.2) 0

variable {p j k b : ℕ} {x : ℝ}

theorem sign.hv {m} : 0 ≤ auto.hv k p j m b := hv_nn _
theorem sign.hfun {s} : 0 ≤ hfun s := hv_nn _

theorem nruns_eq : nruns = c_nruns := rfl

theorem J_eq : ∀ p < 22, ∀ q < 22, c_J p q = J p q := by decide +kernel

theorem out_eq : c_out = out := …  -- left out, as it's much like another proof

def Sparse (n r : ℕ) (idx val dense : ℕ → ℕ) : Prop :=
  (∀ e < r % 64, idx (r / 64 + e) < n) ∧
    ∀ s < n, ∑ e ∈ range (r % 64), (if idx (r / 64 + e) = s then val (r / 64 + e) else 0) = dense s

theorem Sparse.sum {n r : ℕ} {idx val dense : ℕ → ℕ} (h : Sparse n r idx val dense) (f : ℕ → ℕ) :
    ∑ e ∈ range (r % 64), val (r / 64 + e) * f (idx (r / 64 + e)) = ∑ s ∈ range n, dense s * f s := …  -- left out, as it's much like another proof

theorem newton_shift {n} (f y lam link : ℕ → ℝ) (h : link 0 = 0) :
    ∑ m ∈ range n, f m * (lam m * y m + if m + 1 < n then link (m + 1) * y (m + 1) else 0) = ∑ m ∈ range n, (lam m * f m + link m * f (m - 1)) * y m := by
  simp only [mul_add, add_mul, sum_add_distrib]
  --> ⊢ (∑ x ∈ range n, f x * (lam x * y x) + ∑ x ∈ range n, f x * if x + 1 < n then link (x + 1) * y (x + 1) else 0) = ∑ x ∈ range n, lam x * f x * y x + ∑ x ∈ range n, link x * f (x - 1) * y x
  congr 1; /-> ⊢ ∑ x ∈ range n, f x * (lam x * y x) = ∑ x ∈ range n, lam x * f x * y x -/ simp only [mul_assoc, mul_left_comm]
  --> ⊢ (∑ x ∈ range n, …) = …
  cases n; /-> ⊢ (∑ x ∈ range 0, f x * if x + 1 < 0 then link (x + 1) * y (x + 1) else 0) = ∑ x ∈ range 0, link x * f (x - 1) * y x -/ rfl
  --> ⊢ (∑ x ∈ range (n✝ + 1), f x * if x + 1 < n✝ + 1 then link (x + 1) * y (x + 1) else 0) = ∑ x ∈ range (n✝ + 1), link x * f (x - 1) * y x
  rw [sum_range_succ, sum_range_succ']
  --> ⊢ ((∑ x ∈ range n✝, …) + f n✝ * if n✝ + 1 < n✝ + 1 then link (n✝ + 1) * y (n✝ + 1) else 0) = ∑ k ∈ range n✝, link (k + 1) * f (k + 1 - 1) * y (k + 1) + link 0 * f (0 - 1) * y 0
  simpa [h] using sum_congr rfl (by simp +contextual [mul_assoc, mul_left_comm])

variable [Hdef]

theorem ok : auto.Ok := ⟨by decide, Hdef.ends, Hdef.dims, fun k hk q hq j hj b hb => (Hdef.mats k hk q hq b hb j (by rw [← nruns_eq]; omega)).2, Hdef.ne, Hdef.inj, Hdef.low, Hdef.sign⟩

theorem sum_mrow {d u v a} (hd : d < 2) (hu : u < 64) (hv : v < 64) (ha : a < h_dim u) (f : ℕ → ℕ) :
    ∑ e ∈ range (h_mrow d u v a % 64), h_ent (h_mrow d u v a / 64 + e) / 64 * f (h_ent (h_mrow d u v a / 64 + e) % 64) =
      ∑ c ∈ range (h_dim v), (if d = 0 then h_M v u c a else h_M u v a c) * f c :=
  Sparse.sum (idx := (h_ent · % 64)) (val := (h_ent · / 64)) (Hdef.mrow d hd u hu v hv a ha) f

theorem simF (hp : p < 22) :
    ∃ R, auto.Sim p 1 R ∧ ∀ l m, out (scan (init p) l m) < 22 → R (out (scan (init p) l m)) 0 0 1 l m := by
  have e (σ) (a b : Bool) : h_next σ a.toNat b.toNat = Core.next σ a b := by cases a <;> cases b <;> simp [h_next, Core.next] <;> rfl
  have next (r hr) (a b : Bool) := Hdef.next p hp r hr _ a.toNat_lt _ b.toNat_lt
  --> next : ∀ r < h_nR p, ∀ (a b : Bool), h_nxt p r a.toNat b.toNat < h_nR p ∧ h_code p (h_nxt p r a.toNat b.toNat) = h_next (h_code p r) a.toNat b.toNat ∧ ∀ h_q < 22, h_cls p (h_nxt p r a.toNat b.toNat) h_q = 0 ∨ 0 < h_cls p r h_q ∧ 0 < h_adj p (2 * c_nruns p - c_todo (h_code p r)) a.toNat (h_cls p r h_q) (h_cls p (h_nxt p r a.toNat b.toNat) h_q)
  simp only [e] at next
  --> next : ∀ r < h_nR p, ∀ (a b : Bool), h_nxt p r a.toNat b.toNat < h_nR p ∧ … = Core.next (h_code p r) a b ∧ …
  have here := Hdef.here p hp
  --> here : ∀ h_r < h_nR p, ∀ h_q < 22, h_cls p h_r h_q = 0 ∧ c_out (h_code p h_r) ≠ h_q ∨ 0 < h_cls p h_r h_q ∧ h_cls p h_r h_q < h_nT p (2 * c_nruns p - c_todo (h_code p h_r)) ∧ h_nd p (2 * c_nruns p - c_todo (h_code p h_r)) (h_cls p h_r h_q) = h_node 1 h_q (c_seen (h_code p h_r))
  rw [out_eq, ← nruns_eq, show c_todo = todo from rfl, show c_seen = seen from rfl] at here
  --> here : ∀ h_r < h_nR p, ∀ h_q < 22, h_cls p h_r h_q = 0 ∧ out (h_code p h_r) ≠ h_q ∨ 0 < h_cls p h_r h_q ∧ h_cls p h_r h_q < h_nT p (2 * nruns p - todo (h_code p h_r)) ∧ h_nd p (2 * nruns p - todo (h_code p h_r)) (h_cls p h_r h_q) = h_node 1 h_q (seen (h_code p h_r))
  rw [← nruns_eq, show c_todo = todo from rfl] at next
  --> next : ∀ r < h_nR p, ∀ (a b : Bool), h_nxt p r a.toNat b.toNat < h_nR p ∧ … ∧ ∀ h_q < 22, … ∨ 0 < h_cls p r h_q ∧ 0 < h_adj p (2 * nruns p - todo (h_code p r)) a.toNat (h_cls p r h_q) …
  have live (l m) : ∀ r < h_nR p, ∀ q < 22, out (scan (h_code p r) l m) = q → 0 < h_cls p r q := by
    induction l, m using push_induction₂ with
    --> ⊢ ∀ r < h_nR p, ∀ q < 22, out (scan (h_code p r) [] []) = q → 0 < h_cls p r q
    | nil => intro r hr q hq; have := here r hr q hq; rw [scan_nil]; /-> r : ℕ;  hr : r < h_nR p;  q : ℕ;  hq : q < 22;  this : h_cls p r q = 0 ∧ out (h_code p r) ≠ q ∨ 0 < h_cls p r q ∧ h_cls p r q < h_nT p (2 * nruns p - todo (h_code p r)) ∧ h_nd p (2 * nruns p - todo (h_code p r)) (h_cls p r q) = h_node 1 q (seen (h_code p r))  ⊢ out (h_code p r) = q → 0 < h_cls p r q -/ omega
    | push a b l m ih =>
      --> a b : Bool;  ih : ∀ r < h_nR p, ∀ q < 22, out (scan (h_code p r) l m) = q → 0 < h_cls p r q
      --> ⊢ ∀ r < h_nR p, ∀ q < 22, out (scan (h_code p r) (push a l) (push b m)) = q → 0 < h_cls p r q
      intro r hr q hq e
      --> r : ℕ;  hr : r < h_nR p;  q : ℕ;  hq : q < 22;  e : out (scan (h_code p r) (push a l) (push b m)) = q
      obtain ⟨h1, h2, h3⟩ := next r hr a b
      --> h1 : h_nxt p r a.toNat b.toNat < h_nR p
      --> h2 : h_code p (h_nxt p r a.toNat b.toNat) = Core.next (h_code p r) a b
      --> h3 : ∀ h_q < 22, h_cls p (h_nxt p r a.toNat b.toNat) h_q = 0 ∨ 0 < h_cls p r h_q ∧ 0 < h_adj p (2 * nruns p - todo (h_code p r)) a.toNat (h_cls p r h_q) (h_cls p (h_nxt p r a.toNat b.toNat) h_q)
      exact ((h3 q hq).resolve_left (ih _ h1 q hq (by rw [h2, ← scan_push, e])).ne').1
  have count {σ l m q} (hq : q < 22) (e : out (scan σ l m) = q) : l.length = todo σ ∧ seen σ + m.length = 2 * nruns q := by
    subst e
    --> e : ∀ (σ : ℕ) (a b : Bool), h_next σ a.toNat b.toNat = next σ a b;  hq : out (scan σ l m) < 22
    --> ⊢ l.length = todo σ ∧ seen σ + m.length = 2 * nruns (out (scan σ l m))
    have := Dfa.count_out hq
    --> this : seen (scan σ l m) = 2 * nruns (out (scan σ l m)) ∧ todo (scan σ l m) = 0
    have := (Dfa.count_scan σ l m).resolve_left fun e => by simp [e] at hq
    --> this : seen (scan σ l m) = seen σ + m.length ∧ todo (scan σ l m) + l.length = todo σ
    omega
  refine ⟨fun q i j t l m => q < 22 ∧ i + l.length = 2 * nruns p ∧ j + m.length = 2 * nruns q ∧
    ∃ r < h_nR p, t = h_cls p r q ∧ out (scan (h_code p r) l m) = q, ⟨?_, ?_⟩, fun l m hq => ?_⟩
  --> ⊢ ∀ {q i j t : ℕ} {l m : List ℕ}, (q < 22 ∧ i + l.length = 2 * nruns p ∧ j + m.length = 2 * nruns q ∧ ∃ r < h_nR p, t = h_cls p r q ∧ out (scan (h_code p r) l m) = q) → q < 22 ∧ 0 < t ∧ t < auto.nT p i ∧ auto.nd p i t = auto.node 1 q j ∧ i + l.length = 2 * nruns p ∧ j + m.length = 2 * nruns q
  · rintro q i j t l m ⟨hq, hi, hj, r, hr, rfl, e⟩
    --> q i j : ℕ;  l m : List ℕ;  hq : q < 22;  hi : i + l.length = 2 * nruns p
    --> hj : j + m.length = 2 * nruns q;  r : ℕ;  hr : r < h_nR p;  e : out (scan (h_code p r) l m) = q
    --> ⊢ q < 22 ∧ 0 < h_cls p r q ∧ h_cls p r q < auto.nT p i ∧ auto.nd p i (h_cls p r q) = auto.node 1 q j ∧ …
    have := live l m r hr q hq e
    --> this : 0 < h_cls p r q
    have := count hq e
    --> this : l.length = todo (h_code p r) ∧ seen (h_code p r) + m.length = 2 * nruns q
    have := (here r hr q hq).resolve_left (by omega)
    --> this : 0 < h_cls p r q ∧ h_cls p r q < h_nT p (2 * nruns p - todo (h_code p r)) ∧ h_nd p (2 * nruns p - todo (h_code p r)) (h_cls p r q) = h_node 1 q (seen (h_code p r))
    rw [show 2 * nruns p - todo (h_code p r) = i by omega, show seen (h_code p r) = j by omega] at this
    --> this : 0 < h_cls p r q ∧ h_cls p r q < h_nT p i ∧ h_nd p i (h_cls p r q) = h_node 1 q j
    exact ⟨hq, this.1, this.2.1, this.2.2, hi, hj⟩
  --> ⊢ ∀ {q i j t : ℕ} {a b : Bool} {l m : List ℕ}, (q < 22 ∧ i + (push a l).length = 2 * nruns p ∧ j + (push b m).length = 2 * nruns q ∧ ∃ r < h_nR p, t = h_cls p r q ∧ out (scan (h_code p r) (push a l) (push b m)) = q) → ∃ t', 0 < auto.adj p i a.toNat t t' ∧ q < 22 ∧ i + a.toNat + l.length = 2 * nruns p ∧ j + b.toNat + m.length = 2 * nruns q ∧ ∃ r < h_nR p, t' = h_cls p r q ∧ out (scan (h_code p r) l m) = q
  · rintro q i j t a b l m ⟨hq, hi, hj, r, hr, rfl, e⟩
    --> q i j : ℕ;  a b : Bool;  l m : List ℕ;  hq : q < 22;  hi : i + (push a l).length = 2 * nruns p
    --> hj : j + (push b m).length = 2 * nruns q;  r : ℕ;  hr : r < h_nR p
    --> e : out (scan (h_code p r) (push a l) (push b m)) = q
    --> ⊢ ∃ t', 0 < auto.adj p i a.toNat (h_cls p r q) t' ∧ …
    have := count hq e
    --> this : (push a l).length = todo (h_code p r) ∧ seen (h_code p r) + (push b m).length = 2 * nruns q
    obtain ⟨h1, h2, h3⟩ := next r hr a b
    --> h1 : h_nxt p r a.toNat b.toNat < h_nR p
    --> h2 : h_code p (h_nxt p r a.toNat b.toNat) = Core.next (h_code p r) a b
    --> h3 : ∀ h_q < 22, h_cls p (h_nxt p r a.toNat b.toNat) h_q = 0 ∨ 0 < h_cls p r h_q ∧ 0 < h_adj p (2 * nruns p - todo (h_code p r)) a.toNat (h_cls p r h_q) (h_cls p (h_nxt p r a.toNat b.toNat) h_q)
    rw [scan_push, ← h2] at e
    --> e : out (scan (h_code p (h_nxt p r a.toNat b.toNat)) l m) = q
    rw [show 2 * nruns p - todo (h_code p r) = i by omega] at h3
    --> h3 : ∀ h_q < 22, … ∨ 0 < h_cls p r h_q ∧ 0 < h_adj p i a.toNat (h_cls p r h_q) …
    rw [length_push] at hi hj
    --> hi : i + (l.length + a.toNat) = 2 * nruns p;  hj : j + (m.length + b.toNat) = 2 * nruns q
    exact ⟨_, ((h3 q hq).resolve_left (live l m _ h1 q hq e).ne').2, hq, by omega, by omega, _, h1, rfl, e⟩
  --> l m : List ℕ;  hq : out (scan (init p) l m) < 22
  --> ⊢ (fun q i j t l m => q < 22 ∧ i + l.length = 2 * nruns p ∧ j + m.length = 2 * nruns q ∧ ∃ r < h_nR p, t = h_cls p r q ∧ out (scan (h_code p r) l m) = q) (out (scan (init p) l m)) 0 0 1 l m
  · obtain ⟨h1, h2, h3⟩ := Hdef.start p hp
    --> h1 : 0 < h_nR p;  h2 : h_code p 0 = c_init p;  h3 : ∀ h_q < 22, h_cls p 0 h_q ≤ 1
    --> ⊢ out (scan (init p) l m) < 22 ∧ 0 + l.length = 2 * nruns p ∧ 0 + m.length = 2 * nruns (out (scan (init p) l m)) ∧ ∃ r < h_nR p, 1 = h_cls p r (out (scan (init p) l m)) ∧ out (scan (h_code p r) l m) = out (scan (init p) l m)
    rw [(by decide +kernel : ∀ p < 22, c_init p = init p) p hp] at h2
    --> h2 : h_code p 0 = init p
    have := count hq rfl
    --> this : l.length = todo (init p) ∧ seen (init p) + m.length = 2 * nruns (out (scan (init p) l m))
    have := (Dfa.count_init p).resolve_left fun e => by simp [e] at hq
    --> this : seen (init p) = 0 ∧ todo (init p) = 2 * nruns p
    exact ⟨hq, by omega, by omega, 0, h1, le_antisymm (live l m 0 h1 _ hq (by rw [h2])) (h3 _ hq), by rw [h2]⟩

theorem hfun_s0 : 0 < hfun s0 :=
  have pos {j m} (hc : 0 < h_dim (h_node 0 0 (j + 1))) (h1 : 0 < h_M (h_node 0 0 j) (h_node 0 0 (j + 1)) 0 0) (h2 : 0 < auto.hv 0 0 (j + 1) m 0) : 0 < auto.mul (h_node 0 0 j) (h_node 0 0 (j + 1)) (auto.hv 0 0 (j + 1) m) 0 :=
    sum_pos' (fun a _ => mul_nonneg (by positivity) (hv_nn a)) ⟨0, mem_range.2 hc, mul_pos (div_pos (Nat.cast_pos.2 h1) (Nat.cast_pos.2 ok.one)) h2⟩
  pos (j := 0) (m := [0]) Hdef.cell.1 Hdef.cell.2.1 (pos (j := 1) (m := []) (ok.last (by omega) (by omega) rfl).1.ge Hdef.cell.2.2 one_pos)

variable (hx : 0 < x) (hx1 : x ≤ h_xmax)
include hx hx1

theorem le_fac (hk : k < 2) (hp : p < 22) (hb : b < 2) (hj : j + b ≤ 2 * nruns p) : x ^ (k * (j % 2)) ≤ h_fac k p j b / 67108864 := by
  rw [(Hdef.mats k (by omega) p hp b hb j (by rw [← nruns_eq]; omega)).1]
  --> ⊢ x ^ (k * (j % 2)) ≤ ↑(if k * (j % 2) = 0 then 67108864 else h_x1) / 67108864
  rcases j.mod_two_eq_zero_or_one with e | e <;> interval_cases k <;> simp [e]
  --> e : j % 2 = 1;  hk : 1 < 2  ⊢ x ≤ ↑h_x1 / 67108864
  exact hx1

theorem fut_add {s β} {S : ℝ} (hs : Core.Valid s) (top : auto.Top s.1 β) (S0 : 0 ≤ S)
    (dom : ∀ a, β ⟨0, 0⟩ * S ≤ auto.val s.1 β 0 (a :: s.2) ⟨0, 0⟩ - auto.val s.1 β 0 (a :: s.2) ⟨1, 0⟩) : fut x (.ofReal <| hfun ·) s + .ofReal S ≤ .ofReal (hfun s) := by
  let H (q m) : ℝ := if q < 22 then auto.hv 1 q 0 m 0 else 0
  have key (a) (X) : ∑ m ∈ X, H (out (scan (init s.1) (a :: s.2) m)) m ≤ hfun s - S := by
    obtain ⟨R, sim, hF⟩ := simF hs.lt
    --> R : ℕ → ℕ → ℕ → ℕ → List ℕ → List ℕ → Prop;  sim : auto.Sim s.1 1 R
    --> hF : ∀ (l m : List ℕ), out (scan (init s.1) l m) < 22 → R (out (scan (init s.1) l m)) 0 0 1 l m
    let q (m) := out (scan (init s.1) (a :: s.2) m)
    have h1 := sim.sum_le_root ok top (by omega) {m ∈ X | q m < 22} q (·) (fun m hm => hF _ m (mem_filter.1 hm).2) fun _ _ e _ => e
    --> h1 : β ⟨0, 0⟩ * ∑ x ∈ X with q x < 22, auto.hv 1 (q x) 0 x 0 ≤ auto.val s.1 β 0 (a :: s.2) ⟨1, 0⟩
    rw [sum_filter] at h1
    --> h1 : (β ⟨0, 0⟩ * ∑ a ∈ X, if q a < 22 then auto.hv 1 (q a) 0 a 0 else 0) ≤ auto.val s.1 β 0 (a :: s.2) ⟨1, 0⟩
    exact le_of_mul_le_mul_left (by rw [hfun]; linear_combination h1 + dom a + ok.val_low (β := β) hs a) top.pos
  rw [← sub_add_cancel (hfun s) S, ENNReal.ofReal_add (key 0 ∅) S0]
  --> ⊢ fut x (fun x => ENNReal.ofReal (hfun x)) s + ENNReal.ofReal S ≤ ENNReal.ofReal (hfun s - S) + ENNReal.ofReal S
  refine add_le_add (fut_le (fun q m => .ofReal (H q m)) (fun q b m v => ?_) fun a n => ?_) le_rfl
  --> q b : ℕ;  m : List ℕ;  v : Core.Valid (q, m)
  --> ⊢ ENNReal.ofReal (x ^ cells 1 m) * ENNReal.ofReal (hfun (q, m)) ≤ ENNReal.ofReal (H q (b :: m))
  · rw [← ENNReal.ofReal_mul' sign.hfun]
    --> ⊢ ENNReal.ofReal (x ^ cells 1 m * hfun (q, m)) ≤ ENNReal.ofReal (H q (b :: m))
    refine ENNReal.ofReal_le_ofReal ((mul_le_mul_of_nonneg_right ?_ sign.hfun).trans ((ok.wt_hv (by omega) v b).trans (if_pos v.lt).ge))
    --> ⊢ x ^ cells 1 m ≤ auto.wt 1 q 0 (0 :: m)
    simpa [cells] using auto.pow_cells_le (κ := 1) (q := q) (j := 0) (n := 2 * nruns q) (m := 0 :: m) hx.le
      (fun j hj b hb => by simpa using! le_fac (j := j) (p := q) hx hx1 one_lt_two v.lt hb (by omega)) (by simpa using v.symm.symm)
  --> a n : ℕ
  --> ⊢ ∑ m ∈ upTo n, ENNReal.ofReal (H (out (scan (init s.1) (a :: s.2) m)) m) ≤ ENNReal.ofReal (hfun s - S)
  · grw [← key a (upTo n), ENNReal.ofReal_sum_of_nonneg fun _ _ => by positivity]

end

end Err
end

section -- Err.Source
namespace Err

open Finset Circ PowerSeries Numerics
open scoped ENNReal NNReal

noncomputable section

open Core (State)

variable [Term] {x : ℝ} {e t n s c : ℕ} {l : List ℕ}

theorem kid_succ (n) : h_kid (n + 1) = h_kid n + h_kids n := by rw [h_kid]; /-> ⊢ (if n + 1 = 0 then 6 else h_kid (n + 1 - 1) + h_kids (n + 1 - 1)) = h_kid n + h_kids n -/ rfl

theorem kid_mono : Monotone h_kid := monotone_nat_of_le_succ (by simp [kid_succ])

theorem of_child (e : c = h_child n s) (h : 0 < c) : 0 < n ∧ s < 8192 ∧ h_kid n ≤ c ∧ c < h_kid n + h_kids n ∧ c < h_ntrie ∧ h_parent c = n ∧ h_label c = s := by
  have := (ite_pos.1 (e ▸ h)).1
  rwa [← e.trans (if_pos this)] at this

theorem arity0 (h : t < h_nterm) : Arity (h_word t) 0 (k_dim (k_psrc (h_dec t))) := { eq := (Term.term t h).2.2.2.2.1 }

theorem part_lt (h : t < h_nterm) : h_part1 t < 22 := (Term.dec _ (Term.term t h).2.2.2.1).1

theorem src_lt (h : t < h_nterm) : k_psrc (h_dec t) < k_nodes := (Term.dec _ (Term.term t h).2.2.2.1).2.2.1

theorem runs_pos (h : n < 22) : 0 < c_nruns n := Core.nruns_pos.2 h

theorem arity1 (h : t < h_nterm) : Arity (h_word t) 1 (2 * c_nruns (h_part1 t) - 1) :=
  { eq := (Term.term t h).2.2.2.2.2.trans (by have := runs_pos (part_lt h); omega) }

theorem itype_cases (h : k_psrc e < k_nodes) (i) : if i = 0 ∨ k_dim (k_psrc e) < i then h_itype e i = 65 else h_itype e i < 64 ∧ 0 < h_itype e i % 4 := by
  unfold h_itype h_vtype
  split; /-> h✝ : i = 0 ∨ k_dim (k_psrc e) < i  ⊢ 65 = 65 -/ rfl
  --> h✝ : ¬(i = 0 ∨ k_dim (k_psrc e) < i)
  --> ⊢ 16 * h_sort (k_psrc e) (k_var (k_psrc e) (k_pflip e) (i - 1)) + 4 * (g_variant (k_psrc e) (k_var (k_psrc e) (k_pflip e) (i - 1)) % 4) + k_off (k_kind (k_psrc e) (k_var (k_psrc e) (k_pflip e) (i - 1))) < 64 ∧ 0 < (16 * h_sort (k_psrc e) (k_var (k_psrc e) (k_pflip e) (i - 1)) + 4 * (g_variant (k_psrc e) (k_var (k_psrc e) (k_pflip e) (i - 1)) % 4) + k_off (k_kind (k_psrc e) (k_var (k_psrc e) (k_pflip e) (i - 1)))) % 4
  have := sort_eq (j := k_var (k_psrc e) (k_pflip e) (i - 1)) h (by unfold k_var; /-> ⊢ (if k_pflip e = 0 then i - 1 else k_dim (k_psrc e) - 1 - (i - 1)) < k_dim (k_psrc e) -/ split <;> omega)
  omega

theorem tensor_itype (g : ℕ → ℕ → ℝ) : tensor (fun j => g (h_vtype (k_psrc e) j)) (List.range (k_dim (k_psrc e))) (turn (k_pflip e) l) =
    tensor (fun j => g (h_itype e (j + 1))) (List.range (k_dim (k_psrc e))) l := by
  rw [← tensor_turn (k_pflip e), turn_turn, turn_range, tensor_map]
  --> ⊢ tensor (fun c => g (h_vtype (k_psrc e) (k_var (k_psrc e) (k_pflip e) c))) (List.range (k_dim (k_psrc e))) l = …
  exact tensor_congr fun j hj _ => by simp [h_itype, (List.mem_range.1 hj).not_ge]

theorem mass_itype (hu : k_psrc e < k_nodes) (cut : k_cut ≤ k_psrc e) : tensor (mass x) (kinds (k_psrc e)) (turn (k_pflip e) l) = if l.length = k_dim (k_psrc e) ∧ ∀ j ∈ range (k_dim (k_psrc e)), h_itype e (j + 1) % 4 ≤ l.getD j 0
    then ∏ j ∈ range (k_dim (k_psrc e)), (x ^ (h_itype e (j + 1) / 32 % 2)) ^ l.getD j 0 else 0 := by
  refine .trans (tensor_map ..) <| .trans (tensor_congr fun j hj n => ?_) <| (tensor_itype fun t n => if t % 4 ≤ n then (x ^ (t / 32 % 2)) ^ n else 0).trans (by rw [tensor_prod, prod_ite_zero, ← ite_and])
  --> j : ℕ;  hj : j ∈ List.range (k_dim (k_psrc e));  n : ℕ
  --> ⊢ mass x (k_kind (k_psrc e) j) n = if h_vtype (k_psrc e) j % 4 ≤ n then (x ^ (h_vtype (k_psrc e) j / 32 % 2)) ^ n else 0
  rw [List.mem_range] at hj
  --> hj : j < k_dim (k_psrc e)
  have := sort_eq hu hj
  --> this : g_class (k_psrc e) j % 3 = min (h_sort (k_psrc e) j) 2 ∧ (k_cut ≤ k_psrc e → k_m (k_kind (k_psrc e) j) = h_sort (k_psrc e) j / 2) ∧ h_sort (k_psrc e) j < 4 ∧ 0 < k_off (k_kind (k_psrc e) j) ∧ k_off (k_kind (k_psrc e) j) < 4
  rw [mass, pow_mul, (vtype_eq hu hj).2]; congr 3; unfold h_vtype; /-> ⊢ k_m (k_kind (k_psrc e) j) = (16 * h_sort (k_psrc e) j + 4 * (g_variant (k_psrc e) j % 4) + k_off (k_kind (k_psrc e) j)) / 32 % 2 -/ omega

theorem tensor_input (h : t < h_nterm) (g : ℕ → ℝ) (h1 : g 4 = 1) (s) : tensor (fun j n => g (h_sort (k_psrc (h_dec t)) j) ^ n) (List.range (k_dim (k_psrc (h_dec t))))
    (turn (k_pflip (h_dec t)) (side (h_word t) 0 s)) = ∏ k ∈ range (k_wlen (h_word t)), g (h_itype (h_dec t) (h_marks (h_word t) k 0) / 16) ^ s.getD k 0 := by
  refine (tensor_congr fun j hj n => ?_).trans ((tensor_itype fun t n => g (t / 16) ^ n).trans ?_)
  --> j : ℕ;  hj : j ∈ List.range (k_dim (k_psrc (h_dec t)));  n : ℕ
  --> ⊢ g (h_sort (k_psrc (h_dec t)) j) ^ n = g (h_vtype (k_psrc (h_dec t)) j / 16) ^ n
  · have := sort_eq (src_lt h) (List.mem_range.1 hj)
    --> this : g_class (k_psrc (h_dec t)) j % 3 = min (h_sort (k_psrc (h_dec t)) j) 2 ∧ (k_cut ≤ k_psrc (h_dec t) → k_m (k_kind (k_psrc (h_dec t)) j) = h_sort (k_psrc (h_dec t)) j / 2) ∧ h_sort (k_psrc (h_dec t)) j < 4 ∧ 0 < k_off (k_kind (k_psrc (h_dec t)) j) ∧ k_off (k_kind (k_psrc (h_dec t)) j) < 4
    unfold h_vtype; congr 2; /-> ⊢ h_sort (k_psrc (h_dec t)) j = (16 * h_sort (k_psrc (h_dec t)) j + 4 * (g_variant (k_psrc (h_dec t)) j % 4) + k_off (k_kind (k_psrc (h_dec t)) j)) / 16 -/ omega
  --> ⊢ tensor (fun j n => g (h_itype (h_dec t) (j + 1) / 16) ^ n) … (side (h_word t) 0 s) = …
  rw [(arity0 h).side_eq, tensor_range]
  --> ⊢ ∏ j ∈ range (k_dim (k_psrc (h_dec t))), g (h_itype (h_dec t) (j + 1) / 16) ^ len (h_word t) 0 s (j + 1) = …
  exact (arity0 h).prod_len (fun i => g (h_itype _ i / 16)) (by simpa [h_itype]) s

def grate (c : ℕ) : ℝ≥0 := h_grate c / 67108864

def series (code : ℕ) : ℝ≥0⟦X⟧ := (code.primeFactorsList.map fun p => geo (grate ((p - 1) / 2))).prod

theorem series_one : series 1 = 1 := by simp [series]

theorem series_mul (hc : c < 6) (h : 0 < n) : series (h_prime c * n) = geo (grate c) * series n := by
  have p := (by decide +kernel : ∀ c < 6, (h_prime c).Prime) c hc
  --> p : Nat.Prime (h_prime c)
  rw [series, ((Nat.perm_primeFactorsList_mul p.ne_zero h.ne').map _).prod_eq, Nat.primeFactorsList_prime p]
  --> ⊢ (List.map (fun p => geo (grate ((p - 1) / 2))) ([h_prime c] ++ n.primeFactorsList)).prod = geo (grate c) * series n
  refine congrArg (geo · * series n) ?_
  --> ⊢ grate ((h_prime c - 1) / 2) = grate c
  interval_cases c <;> simp [h_prime, grate, Term.grate]

theorem sign.h_prime : 0 < h_prime c := by unfold Numerics.h_prime; /-> ⊢ 0 < if c = 0 then 2 else if c = 2 then 5 else if c = 3 then 7 else if c = 5 then 11 else 3 -/ positivity

theorem series_pow (h : 0 < n) : series (h_prime 5 ^ c * n) = X ^ c * series n := by
  induction c; /-> ⊢ series (h_prime 5 ^ 0 * n) = X ^ 0 * series n -/ simp
  --> a✝ : series (h_prime 5 ^ n✝ * n) = X ^ n✝ * series n
  --> ⊢ series (h_prime 5 ^ (n✝ + 1) * n) = X ^ (n✝ + 1) * series n
  rw [pow_succ', mul_assoc, series_mul (by omega) (by positivity), show geo (grate 5) = X by ext (_ | _ | _) : 1 <;> simp [grate, Term.grate, coeff_X]]
  --> ⊢ X * series (h_prime 5 ^ n✝ * n) = X ^ (n✝ + 1) * series n
  simp only [pow_succ', mul_assoc, *]

theorem sign.h_grate (h : c < 5) : 0 < h_grate c := by interval_cases c <;> simp [Term.grate]

theorem sign.h_gbase : 0 ≤ h_gbase c := by unfold Numerics.h_gbase; /-> ⊢ 0 ≤ ↑(Numerics.h_grate c) / 67108864 / if c = 2 then Numerics.h_xmax else 1 -/ positivity

def factor (t j n : ℕ) : ℝ≥0 := coeff (n + 1) (series (h_chain (h_dec t) (h_word t) j))

def term (t : ℕ) (l : List ℕ) : ℝ := (h_amp t * ∏ j ∈ range (2 * c_nruns (h_part1 t) - 1), (factor t (j + 1) (l.getD j 0) : ℝ)) / 2 ^ h_ampexp

theorem sign.term : 0 ≤ term t l := by unfold Err.term; /-> ⊢ 0 ≤ (↑(h_amp t) * ∏ j ∈ range (2 * c_nruns (h_part1 t) - 1), ↑(factor t (j + 1) (l.getD j 0))) / 2 ^ h_ampexp -/ positivity

def source (s : State) : ℝ := ∑ t ∈ range h_nterm with h_part1 t = s.1, term t s.2

theorem source_pos {s : State} (h : s.1 < 22) : 0 < source s := by
  obtain ⟨h1, h2, h3⟩ := Term.full _ h
  --> h1 : h_full s.1 < h_nterm;  h2 : h_part1 (h_full s.1) = s.1
  --> h3 : ∀ h_j < 2 * c_nruns s.1 - 1, h_single (h_chain (h_dec (h_full s.1)) (h_word (h_full s.1)) (h_j + 1)) = 1
  refine sum_pos' (fun _ _ => sign.term) ⟨_, mem_filter.2 ⟨mem_range.2 h1, h2⟩, div_pos (mul_pos (Nat.cast_pos.2 (Term.term _ h1).2.2.1) (prod_pos fun j hj => ?_)) (by positivity)⟩
  --> j : ℕ;  hj : j ∈ range (2 * c_nruns (h_part1 (h_full s.1)) - 1)
  --> ⊢ 0 < ↑(factor (h_full s.1) (j + 1) (s.2.getD j 0))
  have := ite_eq_one.1 (h3 j (h2 ▸ mem_range.1 hj))
  --> this : h_chain (h_dec (h_full s.1)) (h_word (h_full s.1)) (j + 1) = h_prime ((h_chain (h_dec (h_full s.1)) (h_word (h_full s.1)) (j + 1) - 1) / 2 % 4)
  generalize e : (h_chain .. - 1) / 2 % 4 = c at this
  --> c : ℕ;  e : (h_chain (h_dec (h_full s.1)) (h_word (h_full s.1)) (j + 1) - 1) / 2 % 4 = c
  --> this : h_chain (h_dec (h_full s.1)) (h_word (h_full s.1)) (j + 1) = h_prime c
  have lt : c < 5 := by omega
  rw [factor, this, ← mul_one (h_prime c), series_mul (by omega) one_pos, series_one, mul_one, geo_succ, grate]
  --> ⊢ 0 < ↑((↑(h_grate c) / 67108864) ^ s.2.getD j 0)
  positivity

def probe (u : ℕ) (l : List ℕ) : ℝ := h_gamma u * tensor (fun j n => h_gbase (h_sort u j) ^ n) (List.range (k_dim u)) l

open Classical in
def probeE (u : ℕ) (l : List ℕ) : ℝ≥0∞ := if Valid (kinds u) l then .ofReal (probe u l) else 0

theorem pow_cells (i) : x ^ Core.cells i l = tensor (fun j n => (x ^ ((j + i) % 2)) ^ n) (List.range l.length) (l.map (· + 1)) := by
  induction l generalizing i <;> simp [Core.cells, List.range_succ_eq_map, tensor_map, pow_add _ (_ * _), pow_mul, add_assoc, add_comm 1, *]

variable (hx : 0 < x) (hx1 : x ≤ h_xmax)
include hx hx1

theorem term_le (h : t < h_nterm) (hl : Core.Valid (h_part1 t, l)) : ‖signed (k_pc (h_dec t)) / k_pden‖ₑ * (.ofReal (Core.mass x (h_part1 t, l))⁻¹ *
    ∑' s, if side (h_word t) 1 s = l.map (· + 1) then ker x (h_word t) s * probeE (k_psrc (h_dec t)) (turn (k_pflip (h_dec t)) (side (h_word t) 0 s)) else 0) ≤ .ofReal (term t l) := by
  let c (k) := h_itype (h_dec t) (h_marks (h_word t) k 0) / 16
  let j (k) := h_marks (h_word t) k 1
  let A := 2 * c_nruns (h_part1 t) - 1
  let o := h_extra (h_dec t) (h_word t)
  have eo (k) : (h_grate 3 / 67108864 : ℝ) ^ o k = grate (c k) ^ o k := by unfold o h_extra; /-> ⊢ ((↑(h_grate 3) / 67108864) ^ if h_itype (h_dec t) (h_marks (h_word t) k 0) / 16 = 3 then h_alone (h_word t) k 0 * (h_itype (h_dec t) (h_marks (h_word t) k 0) % 4 - 1) else 0) = ↑(grate (c k)) ^ if h_itype (h_dec t) (h_marks (h_word t) k 0) / 16 = 3 then h_alone (h_word t) k 0 * (h_itype (h_dec t) (h_marks (h_word t) k 0) % 4 - 1) else 0 -/ split <;> simp [c, grate, *]
  let a (k) := (h_grate 3 / 67108864 : ℝ) ^ o k * h_stretch (j k) (c k) (h_digit (h_word t) k) (if j k = 0 ∨ 2 * c_nruns (h_part1 t) ≤ j k then 1 else 0)
  have a0 (k) : 0 ≤ a k := by unfold a h_stretch; /-> ⊢ 0 ≤ (↑(h_grate 3) / 67108864) ^ o k * if if c k = 2 then h_digit (h_word t) k = j k % 2 + 1 else h_digit (h_word t) k = j k % 2 ∧ (if j k = 0 ∨ 2 * c_nruns (h_part1 t) ≤ j k then 1 else 0) = 0 ∧ (c k ≠ 3 ∨ h_digit (h_word t) k = 1) then ↑(h_grate (c k)) / ↑(67108864 - (if j k = 0 ∨ 2 * c_nruns (h_part1 t) ≤ j k then 1 else 0) * h_grate (c k)) else 0 -/ positivity
  have amp := (ite_pos.1 (Term.term t h).2.2.1).1
  --> amp : 0 < h_amplitude (h_dec t) (h_word t) ∧ h_amplitude (h_dec t) (h_word t) < ↑(h_ceil (h_amplitude (h_dec t) (h_word t)) 0 8192)
  have ne (k hk) := right_ne_zero_of_mul (show a k ≠ 0 from prod_ne_zero_iff.1 (right_ne_zero_of_mul amp.1.ne') k hk)
  --> ne : ∀ k ∈ range (k_wlen (h_word t)), h_stretch (j k) (c k) (h_digit (h_word t) k) (if j k = 0 ∨ 2 * c_nruns (h_part1 t) ≤ j k then 1 else 0) ≠ 0
  have len : l.length = A := Nat.eq_sub_of_add_eq hl
  have fib := (arity1 h).fibre (fun k => C (grate (c k) ^ (o k + 1)) * (X ^ o k * geo (grate (max (c k) (j k % 2))))) ((l.length_map (· + 1)).trans len)
  rw [← ENNReal.tsum_mul_left]
  --> ⊢ (… * ∑' (i : List ℕ), … * if side (h_word t) 1 i = List.map (fun x => x + 1) l then ker x (h_word t) i * probeE (k_psrc (h_dec t)) (turn (k_pflip (h_dec t)) (side (h_word t) 0 i)) else 0) ≤ ENNReal.ofReal (term t l)
  refine (mul_le_mul' le_rfl ((ENNReal.tsum_le_tsum fun s => ?_).trans_eq (ENNReal.tsum_mul_left.trans (congrArg (.ofReal (h_gamma (k_psrc (h_dec t))) * ·) fib)))).trans ?_
  --> s : List ℕ  ⊢ (long)
  · split_ifs with e
    swap; /-> e : ¬side (h_word t) 1 s = List.map (fun x => x + 1) l  ⊢ ENNReal.ofReal (Core.mass x (h_part1 t, l))⁻¹ * 0 ≤ ENNReal.ofReal (h_gamma (k_psrc (h_dec t))) * 0 -/ simp
    --> e : side (h_word t) 1 s = List.map (fun x => x + 1) l
    --> ⊢ … * (ker x (h_word t) s * probeE (k_psrc (h_dec t)) (turn (k_pflip (h_dec t)) (side (h_word t) 0 s))) ≤ ENNReal.ofReal (h_gamma (k_psrc (h_dec t))) * tensor (fun k a => ↑((coeff a) (C (grate (c k) ^ (o k + 1)) * (X ^ o k * geo (grate (max (c k) (j k % 2))))))) (List.range (k_wlen (h_word t))) s
    rw [probeE]; split_ifs with v
    swap; /-> v : ¬Valid (kinds (k_psrc (h_dec t))) (turn (k_pflip (h_dec t)) (side (h_word t) 0 s))  ⊢ … * (ker x (h_word t) s * 0) ≤ … -/ simp
    --> v : Valid (kinds (k_psrc (h_dec t))) (turn (k_pflip (h_dec t)) (side (h_word t) 0 s))
    --> ⊢ … * (ker x (h_word t) s * ENNReal.ofReal (probe (k_psrc (h_dec t)) …)) ≤ …
    replace v := (ite_pos.1 (mass_itype (src_lt h) (Term.dec _ (Term.term t h).2.2.2.1).2.1 ▸ v.mass_pos hx)).1.2
    --> v : ∀ j ∈ range (k_dim (k_psrc (h_dec t))), h_itype (h_dec t) (j + 1) % 4 ≤ (side (h_word t) 0 s).getD j 0
    rw [mul_left_comm]
    --> ⊢ ker x (h_word t) s * (… * …) ≤ …
    have low {k n} (hk : k < k_wlen (h_word t)) (e : n + 1 = s.getD k 0) : ¬n < o k := by
      unfold o h_extra; split; swap; /-> h✝ : ¬h_itype (h_dec t) (h_marks (h_word t) k 0) / 16 = 3  ⊢ ¬n < 0 -/ omega
      --> h✝ : h_itype (h_dec t) (h_marks (h_word t) k 0) / 16 = 3
      --> ⊢ ¬n < h_alone (h_word t) k 0 * (h_itype (h_dec t) (h_marks (h_word t) k 0) % 4 - 1)
      refine (alone_le hk e (.inr ?_)).not_gt
      --> ⊢ h_itype (h_dec t) (h_marks (h_word t) k 0) % 4 ≤ Err.len (h_word t) 0 s (h_marks (h_word t) k 0)
      generalize h_marks (h_word t) k 0 = i at *
      --> i : ℕ;  h✝ : h_itype (h_dec t) i / 16 = 3  ⊢ h_itype (h_dec t) i % 4 ≤ Err.len (h_word t) 0 s i
      have ty := itype_cases (src_lt h) i
      --> ty : if i = 0 ∨ k_dim (k_psrc (h_dec t)) < i then h_itype (h_dec t) i = 65 else h_itype (h_dec t) i < 64 ∧ 0 < h_itype (h_dec t) i % 4
      split at ty; /-> h✝ : i = 0 ∨ k_dim (k_psrc (h_dec t)) < i;  ty : h_itype (h_dec t) i = 65 -/ omega
      --> h✝ : ¬(i = 0 ∨ k_dim (k_psrc (h_dec t)) < i)
      --> ty : h_itype (h_dec t) i < 64 ∧ 0 < h_itype (h_dec t) i % 4
      simpa [(arity0 h).side_eq, show i - 1 < k_dim (k_psrc (h_dec t)) ∧ i - 1 + 1 = i by omega] using v (i - 1)
    refine mul_le_of_ne fun z => ?_
    --> z : ker x (h_word t) s ≠ 0
    grw [← tensor_mono (f := fun k n => if n ≤ o k then 0 else (grate (c k) : ℝ≥0∞) ^ n) (by simp) fun k _ n => ?_, tensor_pow z (grate <| c ·) (by simp) fun k hk n e => by simp [low hk e]]
    --> ⊢ … ≤ … * ENNReal.ofReal (∏ k ∈ range (k_wlen (h_word t)), ↑(grate (c k)) ^ s.getD k 0)
    · rw [ker, tensor_pow z (x ^ h_digit (h_word t) ·) (fun _ => by positivity) (by simp [hx.le]), Core.mass, if_pos hl, Core.size, pow_cells, ← e, len, (arity1 h).side_eq, tensor_range,
        (arity1 h).prod_len (fun j => x ^ (j % 2)) ⟨rfl, ?_⟩, probe, tensor_input h _ (by simp [h_gbase, Term.grate])]
      swap; /-> ⊢ x ^ ((2 * c_nruns (h_part1 t) - 1 + 1) % 2) = 1 -/ simp [show (2 * c_nruns (h_part1 t) - 1 + 1) % 2 = 0 by have := runs_pos (part_lt h); /-> this : 0 < c_nruns (h_part1 t) -/ omega]
      --> ⊢ ENNReal.ofReal (∏ k ∈ range (k_wlen (h_word t)), (x ^ h_digit (h_word t) k) ^ s.getD k 0) * (ENNReal.ofReal (∏ k ∈ range (k_wlen (h_word t)), (x ^ (h_marks (h_word t) k 1 % 2)) ^ s.getD k 0)⁻¹ * ENNReal.ofReal (h_gamma (k_psrc (h_dec t)) * ∏ k ∈ range (k_wlen (h_word t)), h_gbase (h_itype (h_dec t) (h_marks (h_word t) k 0) / 16) ^ s.getD k 0)) ≤ …
      simp (disch := positivity) only [← ENNReal.ofReal_mul, mul_left_comm _ (h_gamma _), ← prod_inv_distrib, ← inv_pow, ← prod_mul_distrib, ← mul_pow]
      --> ⊢ ENNReal.ofReal (h_gamma (k_psrc (h_dec t)) * ∏ x_1 ∈ range (k_wlen (h_word t)), (x ^ h_digit (h_word t) x_1 * (x⁻¹ ^ (h_marks (h_word t) x_1 1 % 2) * h_gbase (h_itype (h_dec t) (h_marks (h_word t) x_1 0) / 16))) ^ s.getD x_1 0) ≤ ENNReal.ofReal (h_gamma (k_psrc (h_dec t)) * ∏ k ∈ range (k_wlen (h_word t)), ↑(grate (c k)) ^ s.getD k 0)
      gcongr with k hk
      --> k : ℕ;  hk : k ∈ range (k_wlen (h_word t))
      --> ⊢ x ^ h_digit (h_word t) k * (x⁻¹ ^ (h_marks (h_word t) k 1 % 2) * h_gbase (h_itype (h_dec t) (h_marks (h_word t) k 0) / 16)) ≤ ↑(grate (c k))
      have := (ite_ne_right_iff.1 (ne k hk)).1
      --> this : if c k = 2 then h_digit (h_word t) k = j k % 2 + 1 else h_digit (h_word t) k = j k % 2 ∧ (if j k = 0 ∨ 2 * c_nruns (h_part1 t) ≤ j k then 1 else 0) = 0 ∧ (c k ≠ 3 ∨ h_digit (h_word t) k = 1)
      change _ * (_ * (h_grate (c k) / 67108864 / if c k = 2 then h_xmax else 1)) ≤ _
      --> ⊢ x ^ h_digit (h_word t) k * (x⁻¹ ^ (h_marks (h_word t) k 1 % 2) * (↑(h_grate (c k)) / 67108864 / if c k = 2 then h_xmax else 1)) ≤ ↑(grate (c k))
      by_cases e : c k = 2 <;> simp only [e, if_true, if_false] at this ⊢ <;> simp [this, grate, pow_succ] <;> field_simp
      --> e : c k = 2;  this : h_digit (h_word t) k = j k % 2 + 1
      --> ⊢ x ^ (j k % 2) * x * ↑(h_grate 2) ≤ x ^ (h_marks (h_word t) k 1 % 2) * ↑(h_grate 2) * h_xmax
      exacts [by unfold j; linear_combination hx1 * x ^ (h_marks (h_word t) k 1 % 2) * (h_grate 2).cast, le_rfl]
    --> k : ℕ;  x✝ : k ∈ List.range (k_wlen (h_word t));  n : ℕ
    --> ⊢ (if n ≤ o k then 0 else ↑(grate (c k)) ^ n) ≤ ↑((coeff n) …)
    · split; /-> h✝ : n ≤ o k  ⊢ 0 ≤ ↑((coeff n) (C (grate (c k) ^ (o k + 1)) * (X ^ o k * geo (grate (max (c k) (j k % 2)))))) -/ simp
      --> h✝ : ¬n ≤ o k  ⊢ ↑(grate (c k)) ^ n ≤ …
      obtain ⟨n, rfl⟩ := Nat.exists_eq_add_of_lt (not_le.1 ‹_›)
      --> h✝ : ¬o k + n + 1 ≤ o k  ⊢ ↑(grate (c k)) ^ (o k + n + 1) ≤ ↑((coeff (o k + n + 1)) …)
      rw [add_assoc, add_comm (o k), coeff_C_mul, coeff_X_pow_mul, geo_succ, show n + 1 + o k = o k + 1 + n by omega, pow_add _ _ n]
      --> ⊢ ↑(grate (c k)) ^ (o k + 1) * ↑(grate (c k)) ^ n ≤ ↑(grate (c k) ^ (o k + 1) * grate (max (c k) (j k % 2)) ^ n)
      push_cast; gcongr
      --> ⊢ grate (c k) ≤ grate (max (c k) (j k % 2))
      obtain e | e : max (c k) (j k % 2) = c k ∨ c k = 0 ∧ j k % 2 = 1 := by omega
      exacts [by rw [e], by simp [e, grate, Term.grate, div_le_one]; /-> e : c k = 0 ∧ j k % 2 = 1  ⊢ h_grate 0 ≤ 67108864 -/ exact Term.grate.2.2.1.le]
  rw [prod_congr rfl (g := fun i => (∏ k ∈ range (k_wlen (h_word t)) with j k = i, .ofReal (a k)) * if i = 0 ∨ A < i then 1 else (factor t i (l.getD (i - 1) 0) : ℝ≥0∞))]
  --> ⊢ … * (ENNReal.ofReal (h_gamma (k_psrc (h_dec t))) * ∏ i ∈ range (2 * c_nruns (h_part1 t) - 1 + 2), (∏ k ∈ range (k_wlen (h_word t)) with j k = i, ENNReal.ofReal (a k)) * if i = 0 ∨ A < i then 1 else ↑(factor t i (l.getD (i - 1) 0))) ≤ ENNReal.ofReal (term t l)
  · grw [prod_mul_distrib, prod_fiberwise_of_maps_to fun k hk => mem_range.2 ((arity1 h).lt (mem_range.1 hk).le), prod_range_succ, prod_range_succ',
      term, h_amp, if_pos amp, ← amp.2, h_amplitude, mul_div_right_comm, mul_right_comm _ (2 ^ _ : ℝ), mul_div_cancel_right₀ _ (by positivity), ← ENNReal.ofReal_prod_of_nonneg fun k _ => a0 k,
      ENNReal.ofReal_mul' (by positivity), ENNReal.ofReal_mul (by positivity), ENNReal.ofReal_mul (by positivity), enorm_signed, ENNReal.ofReal_prod_of_nonneg fun _ _ => NNReal.coe_nonneg _]
    simp only [mul_assoc, A, lt_add_one, true_or, or_true, if_true, mul_one]
    gcongr _ * (_ * (?_ * ∏ i ∈ _, ?_)) with i hi
    --> ⊢ ENNReal.ofReal (∏ i ∈ range (k_wlen (h_word t)), a i) ≤ ENNReal.ofReal (∏ h_k ∈ range (k_wlen (h_word t)), (↑(h_grate 3) / 67108864) ^ h_extra (h_dec t) (h_word t) h_k * h_stretch (h_marks (h_word t) h_k 1) (h_itype (h_dec t) (h_marks (h_word t) h_k 0) / 16) (h_digit (h_word t) h_k) (if h_marks (h_word t) h_k 1 = 0 ∨ 2 * c_nruns (k_pp (h_dec t)) ≤ h_marks (h_word t) h_k 1 then 1 else 0))
    exacts [le_rfl, by simp [(mem_range.1 hi).not_ge]]
  intro i hi
  --> i : ℕ;  hi : i ∈ range (2 * c_nruns (h_part1 t) - 1 + 2)  ⊢ (long)
  split_ifs with out
  --> out : i = 0 ∨ 2 * c_nruns (h_part1 t) - 1 < i
  --> ⊢ total (∏ k ∈ range (k_wlen (h_word t)), if h_marks (h_word t) k 1 = i then C (grate (c k) ^ (o k + 1)) * (X ^ o k * geo (grate (max (c k) (j k % 2)))) else 1) = (∏ k ∈ range (k_wlen (h_word t)) with j k = i, ENNReal.ofReal (a k)) * 1
  · rw [← prod_filter, map_prod, mul_one]
    --> ⊢ ∏ x ∈ range (k_wlen (h_word t)) with h_marks (h_word t) x 1 = i, total (C (grate (c x) ^ (o x + 1)) * (X ^ o x * geo (grate (max (c x) (j x % 2))))) = ∏ k ∈ range (k_wlen (h_word t)) with j k = i, ENNReal.ofReal (a k)
    refine prod_congr rfl fun k H => ?_
    --> k : ℕ;  H : k ∈ {k ∈ range (k_wlen (h_word t)) | j k = i}
    --> ⊢ total (C (grate (c k) ^ (o k + 1)) * (X ^ o k * geo (grate (max (c k) (j k % 2))))) = ENNReal.ofReal (a k)
    obtain ⟨hk, rfl⟩ := mem_filter.1 H
    --> hk : k ∈ range (k_wlen (h_word t));  hi : j k ∈ range (2 * c_nruns (h_part1 t) - 1 + 2)
    --> out : j k = 0 ∨ 2 * c_nruns (h_part1 t) - 1 < j k
    --> H : k ∈ {k_1 ∈ range (k_wlen (h_word t)) | j k_1 = j k}
    obtain ⟨h1, h2⟩ := ite_ne_right_iff.1 (ne k hk)
    --> h1 : if c k = 2 then h_digit (h_word t) k = j k % 2 + 1 else h_digit (h_word t) k = j k % 2 ∧ (if j k = 0 ∨ 2 * c_nruns (h_part1 t) ≤ j k then 1 else 0) = 0 ∧ (c k ≠ 3 ∨ h_digit (h_word t) k = 1)
    --> h2 : ↑(h_grate (c k)) / ↑(67108864 - (if j k = 0 ∨ 2 * c_nruns (h_part1 t) ≤ j k then 1 else 0) * h_grate (c k)) ≠ 0
    rw [show a k = _ from congrArg₂ (· * ·) (eo k) (if_pos h1)]
    --> ⊢ … = ENNReal.ofReal (↑(grate (c k)) ^ o k * (↑(h_grate (c k)) / ↑(67108864 - (if j k = 0 ∨ 2 * c_nruns (h_part1 t) ≤ j k then 1 else 0) * h_grate (c k))))
    rw [if_pos (by omega), one_mul] at h2 ⊢
    --> h2 : ↑(h_grate (c k)) / ↑(67108864 - h_grate (c k)) ≠ 0
    --> ⊢ … = ENNReal.ofReal (↑(grate (c k)) ^ o k * (↑(h_grate (c k)) / ↑(67108864 - h_grate (c k))))
    replace h2 := Nat.lt_of_sub_ne_zero (Nat.cast_ne_zero.1 (div_ne_zero_iff.1 h2).2)
    --> h2 : h_grate (c k) < 67108864
    rw [show j k % 2 = 0 by have := runs_pos (part_lt h); rw [mem_range] at hi; omega, Nat.max_zero, ← beyond, total_beyond] <;> simp [grate, div_lt_one, h2, h2.le, pow_succ]
    --> ⊢ ENNReal.ofReal ((↑(h_grate (c k)) / 67108864) ^ o k * (↑(h_grate (c k)) / 67108864) / (1 - ↑(h_grate (c k)) / 67108864)) = ENNReal.ofReal ((↑(h_grate (c k)) / 67108864) ^ o k * (↑(h_grate (c k)) / (67108864 - ↑(h_grate (c k)))))
    congr 1; /-> ⊢ … / (1 - ↑(h_grate (c k)) / 67108864) = (↑(h_grate (c k)) / 67108864) ^ o k * … -/ field_simp
  --> out : ¬(i = 0 ∨ 2 * c_nruns (h_part1 t) - 1 < i)
  --> ⊢ ↑((coeff ((List.map (fun x => x + 1) l).getD (i - 1) 0)) (∏ k ∈ range (k_wlen (h_word t)), if h_marks (h_word t) k 1 = i then C (grate (c k) ^ (o k + 1)) * (X ^ o k * geo (grate (max (c k) (j k % 2)))) else 1)) = (∏ k ∈ range (k_wlen (h_word t)) with j k = i, ENNReal.ofReal (a k)) * ↑(factor t i (l.getD (i - 1) 0))
  rw [show (l.map (· + 1)).getD (i - 1) 0 = l.getD (i - 1) 0 + 1 by simp [show i - 1 < l.length by omega], prod_congr rfl (g := fun k => (grate (c k) : ℝ≥0∞) ^ (o k + 1))]
  --> ⊢ ↑((coeff (l.getD (i - 1) 0 + 1)) …) = (∏ k ∈ range (k_wlen (h_word t)) with j k = i, ↑(grate (c k)) ^ (o k + 1)) * ↑(factor t i (l.getD (i - 1) 0))
  · norm_cast
    --> ⊢ (coeff (l.getD (i - 1) 0 + 1)) (∏ x ∈ range (k_wlen (h_word t)), if h_marks (h_word t) x 1 = i then C (grate (c x) ^ (o x + 1)) * (X ^ o x * geo (grate (max (c x) (j x % 2)))) else 1) = (∏ i ∈ range (k_wlen (h_word t)) with j i = i, grate (c i) ^ (o i + 1)) * factor t i (l.getD (i - 1) 0)
    rw [factor, ← coeff_C_mul, h_chain, ← prod_filter, ← prod_filter, prod_mul_distrib, map_prod]
    congr 2
    --> ⊢ ∏ x ∈ range (k_wlen (h_word t)) with h_marks (h_word t) x 1 = i, X ^ o x * geo (grate (max (c x) (j x % 2))) = series (∏ a ∈ range (k_wlen (h_word t)) with h_marks (h_word t) a 1 = i, h_prime 5 ^ h_extra (h_dec t) (h_word t) a * h_prime (max (h_itype (h_dec t) (h_marks (h_word t) a 0) / 16) (i % 2)))
    rw [prod_congr rfl fun k hk => by rw [show j k = i from (mem_filter.1 hk).2]]
    --> ⊢ ∏ k ∈ range (k_wlen (h_word t)) with h_marks (h_word t) k 1 = i, X ^ o k * geo (grate (max (c k) (i % 2))) = …
    induction ({k ∈ range (k_wlen (h_word t)) | h_marks (h_word t) k 1 = i} : Finset ℕ) using cons_induction with
    --> ⊢ ∏ k ∈ ∅, … = series (∏ a ∈ ∅, …)
    | empty => exact series_one.symm
    --> k : ℕ;  s : Finset ℕ;  h✝ : k ∉ s
    --> ih : ∏ k ∈ s, X ^ o k * geo (grate (max (c k) (i % 2))) = series (∏ a ∈ s, h_prime 5 ^ h_extra (h_dec t) (h_word t) a * h_prime (max (h_itype (h_dec t) (h_marks (h_word t) a 0) / 16) (i % 2)))
    --> ⊢ ∏ k ∈ cons k s h✝, … = series (∏ a ∈ cons k s h✝, …)
    | cons k s _ ih => rw [prod_cons, prod_cons, ih, mul_assoc, mul_assoc, series_pow (by positivity), series_mul _ (by positivity)]; have := itype_cases (src_lt h) (h_marks (h_word t) k 0); /-> this : if h_marks (h_word t) k 0 = 0 ∨ k_dim (k_psrc (h_dec t)) < h_marks (h_word t) k 0 then h_itype (h_dec t) (h_marks (h_word t) k 0) = 65 else h_itype (h_dec t) (h_marks (h_word t) k 0) < 64 ∧ 0 < h_itype (h_dec t) (h_marks (h_word t) k 0) % 4  ⊢ max (h_itype (h_dec t) (h_marks (h_word t) k 0) / 16) (i % 2) < 6 -/ split at this <;> omega
  --> ⊢ ∀ x ∈ {k ∈ range (k_wlen (h_word t)) | j k = i}, ENNReal.ofReal (a x) = ↑(grate (c x)) ^ (o x + 1)
  intro k H
  --> k : ℕ;  H : k ∈ {k ∈ range (k_wlen (h_word t)) | j k = i}
  --> ⊢ ENNReal.ofReal (a k) = ↑(grate (c k)) ^ (o k + 1)
  obtain ⟨hk, rfl⟩ := mem_filter.1 H
  --> hk : k ∈ range (k_wlen (h_word t));  hi : j k ∈ range (2 * c_nruns (h_part1 t) - 1 + 2)
  --> out : ¬(j k = 0 ∨ 2 * c_nruns (h_part1 t) - 1 < j k)
  --> H : k ∈ {k_1 ∈ range (k_wlen (h_word t)) | j k_1 = j k}
  rw [show a k = _ from congrArg₂ (· * ·) (eo k) (if_pos (ite_ne_right_iff.1 (ne k hk)).1), if_neg (by omega), ← ENNReal.coe_pow, ← ENNReal.ofReal_coe_nnreal]
  --> ⊢ ENNReal.ofReal (↑(grate (c k)) ^ o k * (↑(h_grate (c k)) / ↑(67108864 - 0 * h_grate (c k)))) = ENNReal.ofReal ↑(grate (c k) ^ (o k + 1))
  simp [grate, pow_succ, -ENNReal.ofReal_coe_nnreal]

omit hx hx1 in
theorem term_rows (e) (he : e < k_decs) (i) (hi : i < h_words (k_pop e)) :
    h_begin 1 e + i < h_nterm ∧ h_dec (h_begin 1 e + i) = e ∧ h_word (h_begin 1 e + i) = k_word (k_pop e) + i := by
  simp only [h_word, (Term.dec e he).2.2.2 i hi, true_and]; /-> ⊢ k_word (k_pop e) + (h_begin 1 e + i) - h_begin 1 e = k_word (k_pop e) + i -/ omega

theorem probe_le {s} (hs : Core.Valid s) : decE x probeE s ≤ .ofReal (source s) := by
  rw [source, ENNReal.ofReal_sum_of_nonneg fun _ _ => sign.term, decE, sum_filter, sum_filter]
  --> ⊢ (∑ a ∈ range k_decs, if k_pp a = s.1 then ‖signed (k_pc a) / ↑k_pden‖ₑ * (ENNReal.ofReal (Core.mass x s)⁻¹ * ∑' (i : List ℕ), kernel x (k_pop a) i (List.map (fun x => x + 1) s.2) * probeE (k_psrc a) (turn (k_pflip a) i)) else 0) ≤ ∑ a ∈ range h_nterm, if h_part1 a = s.1 then ENNReal.ofReal (term a s.2) else 0
  refine le_trans (sum_le_sum fun e he => ?_) (sum_rows (fun e he => (Term.dec e he).2.2.2) fun e t => if k_pp e = s.1 then ENNReal.ofReal (term t s.2) else 0)
  --> e : ℕ;  he : e ∈ range k_decs
  --> ⊢ (if k_pp e = s.1 then ‖signed (k_pc e) / ↑k_pden‖ₑ * (ENNReal.ofReal (Core.mass x s)⁻¹ * ∑' (i : List ℕ), kernel x (k_pop e) i (List.map (fun x => x + 1) s.2) * probeE (k_psrc e) (turn (k_pflip e) i)) else 0) ≤ ∑ i ∈ range (h_words (k_pop e)), if k_pp e = s.1 then ENNReal.ofReal (term (h_begin 1 e + i) s.2) else 0
  split_ifs with h
  swap; /-> h : ¬k_pp e = s.1  ⊢ 0 ≤ ∑ x ∈ range (h_words (k_pop e)), 0 -/ simp
  --> h : k_pp e = s.1  ⊢ … ≤ ∑ x ∈ range (h_words (k_pop e)), ENNReal.ofReal (term (h_begin 1 e + x) s.2)
  rw [tsum_kernel, mul_sum, mul_sum]
  --> ⊢ ∑ i ∈ range (h_words (k_pop e)), ‖signed (k_pc e) / ↑k_pden‖ₑ * (ENNReal.ofReal (Core.mass x s)⁻¹ * ∑' (s_1 : List ℕ), if side (k_word (k_pop e) + i) 1 s_1 = List.map (fun x => x + 1) s.2 then ker x (k_word (k_pop e) + i) s_1 * probeE (k_psrc e) (turn (k_pflip e) (side (k_word (k_pop e) + i) 0 s_1)) else 0) ≤ …
  refine sum_le_sum fun i hi => ?_
  --> i : ℕ;  hi : i ∈ range (h_words (k_pop e))  ⊢ … ≤ ENNReal.ofReal (term (h_begin 1 e + i) s.2)
  have H := term_rows e (mem_range.1 he) i (mem_range.1 hi)
  --> H : h_begin 1 e + i < h_nterm ∧ h_dec (h_begin 1 e + i) = e ∧ h_word (h_begin 1 e + i) = k_word (k_pop e) + i
  have := term_le (l := s.2) hx hx1 H.1
  simp only [h_part1, H, h] at this
  --> this : Core.Valid (s.1, s.2) → ‖signed (k_pc e) / ↑k_pden‖ₑ * (ENNReal.ofReal (Core.mass x (s.1, s.2))⁻¹ * ∑' (s_1 : List ℕ), if side (k_word (k_pop e) + i) 1 s_1 = List.map (fun x => x + 1) s.2 then ker x (k_word (k_pop e) + i) s_1 * probeE (k_psrc e) (turn (k_pflip e) (side (k_word (k_pop e) + i) 0 s_1)) else 0) ≤ ENNReal.ofReal (term (h_begin 1 e + i) s.2)
  exact this hs

end

end Err
end

section -- Err.Trie
namespace Err

open Finset Circ PowerSeries Numerics
open scoped ENNReal NNReal

noncomputable section

open h_job

variable [Job] {p j n h t y : ℕ} {l : List ℕ}

def basis (p j : ℕ) : ℕ → ℕ → ℝ≥0
  | 0, m => if m = 0 then 1 else 0
  | l + 1, m => h_lam p j m / 67108864 * basis p j l m + (min m 1 : ℕ) * basis p j l (m - 1)

theorem basis_succ {l} (y : ℕ → ℝ) : ∑ m ∈ range n, basis p j (l + 1) m * y m = ∑ m ∈ range n, basis p j l m * (h_lam p j m / 67108864 * y m + if m + 1 < n then y (m + 1) else 0) := by
  simpa [basis] using (newton_shift (basis p j l ·) y (h_lam p j · / 67108864) (fun m => (min m 1 : ℕ)) (by simp)).symm

def bound (p j y l : ℕ) : ℝ := ∑ m ∈ range (h_nlev p j), basis p j l m * h_X (8 * p + j) y m

theorem sign.h_X : 0 ≤ h_X p y n := by unfold Numerics.h_X; /-> ⊢ 0 ≤ ↑(h_XN (512 * p + n + 16 * y)) / 2 ^ (h_nu p n + 10) -/ positivity
theorem sign.bound : 0 ≤ bound p j y n := by unfold Err.bound; /-> ⊢ 0 ≤ ∑ m ∈ range (h_nlev p j), ↑(basis p j n m) * Numerics.h_X (8 * p + j) y m -/ positivity

theorem of_good (hp : p < 22) (h : h_good p j y = 1) : 0 < h_letters (j % 2) y ∧ constantCoeff (series (h_letters (j % 2) y)) = 0 ∧
    ∀ l, (coeff (l + 1) (series (h_letters (j % 2) y)) : ℝ≥0) ≤ bound p j y l := by
  induction y using Nat.strong_induction_on with | _ y ih
  --> ih : ∀ m < y, h_good p j m = 1 → 0 < h_letters (j % 2) m ∧ constantCoeff (series (h_letters (j % 2) m)) = 0 ∧ ∀ (l : ℕ), ↑((coeff (l + 1)) (series (h_letters (j % 2) m))) ≤ bound p j m l
  rw [h_good] at h
  --> h : (if 0 < j ∧ j < 2 * c_nruns p ∧ y < h_nchain (j % 2) then (if h_prev (j % 2) y < y then h_good p j (h_prev (j % 2) y) else 1) * h_expands p j (8 * p + j) y (h_last (j % 2) y % 6) (h_prev (j % 2) y) else 0) = 1
  obtain ⟨⟨-, hj, -⟩, -⟩ := ite_pos.1 (one_pos.trans_eq h.symm)
  --> hj : j < 2 * c_nruns p
  have pos := (Hdef.off p hp j (by omega)).2.1
  --> pos : 0 < h_nlev p j
  split at h; swap; /-> h✝ : ¬(0 < j ∧ j < 2 * c_nruns p ∧ y < h_nchain (j % 2));  h : 0 = 1 -/ omega
  --> h✝ : 0 < j ∧ j < 2 * c_nruns p ∧ y < h_nchain (j % 2)
  --> h : (if h_prev (j % 2) y < y then h_good p j (h_prev (j % 2) y) else 1) * h_expands p j (8 * p + j) y (h_last (j % 2) y % 6) (h_prev (j % 2) y) = 1
  generalize h_prev _ _ = z at h
  --> z : ℕ
  --> h : (if z < y then h_good p j z else 1) * h_expands p j (8 * p + j) y (h_last (j % 2) y % 6) z = 1
  rw [mul_eq_one, h_expands, ite_eq_one] at h
  obtain ⟨h0, e, h1, h2⟩ := h
  --> h0 : (if z < y then h_good p j z else 1) = 1
  --> e : h_letters (j % 2) y = h_prime (h_last (j % 2) y % 6) * if z < y then h_letters (j % 2) z else 1
  --> h1 : z < y ∨ 1 ≤ h_X (8 * p + j) y 0
  --> h2 : ∀ h_m < h_nlev p j, (↑(h_grate (h_last (j % 2) y % 6)) * h_X (8 * p + j) y h_m + 67108864 * if z < y then h_X (8 * p + j) z h_m else 0) ≤ ↑(h_lam p j h_m) * h_X (8 * p + j) y h_m + if h_m + 1 < h_nlev p j then 67108864 * h_X (8 * p + j) y (h_m + 1) else 0
  generalize E : ite (z < y) (h_letters ..) 1 = s at e
  --> s : ℕ;  E : (if z < y then h_letters (j % 2) z else 1) = s
  --> e : h_letters (j % 2) y = h_prime (h_last (j % 2) y % 6) * s
  have : 0 < s ∧ (constantCoeff (series s) : ℝ≥0) ≤ h_X (8 * p + j) y 0 ∧
      ∀ l, (coeff (l + 1) (series s) : ℝ≥0) ≤ ∑ m ∈ range (h_nlev p j), basis p j l m * if z < y then h_X (8 * p + j) z m else 0 := by
    subst E
    --> e : h_letters (j % 2) y = h_prime (h_last (j % 2) y % 6) * if z < y then h_letters (j % 2) z else 1
    --> ⊢ (0 < if z < y then h_letters (j % 2) z else 1) ∧ ↑(constantCoeff (series (if z < y then h_letters (j % 2) z else 1))) ≤ h_X (8 * p + j) y 0 ∧ ∀ (l : ℕ), ↑((coeff (l + 1)) (series (if z < y then h_letters (j % 2) z else 1))) ≤ …
    split_ifs at h0 ⊢ with c
    --> c : z < y;  h0 : h_good p j z = 1
    --> ⊢ 0 < h_letters (j % 2) z ∧ ↑(constantCoeff (series (h_letters (j % 2) z))) ≤ h_X (8 * p + j) y 0 ∧ ∀ (l : ℕ), ↑((coeff (l + 1)) (series (h_letters (j % 2) z))) ≤ ∑ x ∈ range (h_nlev p j), ↑(basis p j l x) * h_X (8 * p + j) z x
    exacts [(ih z c h0).imp_right (.imp_left fun e => by rw [e]; exact sign.h_X), by simpa [series_one, c] using h1]
  rw [e, series_mul (by omega) this.1]
  --> ⊢ 0 < h_prime (h_last (j % 2) y % 6) * s ∧ constantCoeff (geo (grate (h_last (j % 2) y % 6)) * series s) = 0 ∧ ∀ (l : ℕ), ↑((coeff (l + 1)) (geo (grate (h_last (j % 2) y % 6)) * series s)) ≤ bound p j y l
  refine ⟨mul_pos sign.h_prime this.1, by simp, fun l => ?_⟩
  --> l : ℕ
  induction l with rw [geo_mul]
  --> ⊢ ↑(grate (h_last (j % 2) y % 6) * (coeff 0) … + (coeff 0) (series s)) ≤ bound p j y 0
  | zero => simpa [bound, basis, apply_ite NNReal.toReal, pos] using this.2.1
  | succ l ih =>
    --> ih : ↑((coeff (l + 1)) (geo (grate (h_last (j % 2) y % 6)) * series s)) ≤ bound p j y l
    --> ⊢ ↑(grate (h_last (j % 2) y % 6) * (coeff (l + 1)) … + (coeff (l + 1)) (series s)) ≤ bound p j y (l + 1)
    grw [NNReal.coe_add, NNReal.coe_mul, ih, this.2.2, bound, bound, basis_succ, mul_sum, ← sum_add_distrib]
    --> ⊢ ∑ x ∈ range (h_nlev p j), (↑(grate (h_last (j % 2) y % 6)) * (↑(basis p j l x) * h_X (8 * p + j) y x) + ↑(basis p j l x) * if z < y then h_X (8 * p + j) z x else 0) ≤ ∑ m ∈ range (h_nlev p j), ↑(basis p j l m) * (↑(h_lam p j m) / 67108864 * h_X (8 * p + j) y m + if m + 1 < h_nlev p j then h_X (8 * p + j) y (m + 1) else 0)
    refine sum_le_sum fun m hm => ?_
    --> m : ℕ;  hm : m ∈ range (h_nlev p j)
    --> ⊢ (↑(grate (h_last (j % 2) y % 6)) * (↑(basis p j l m) * h_X (8 * p + j) y m) + ↑(basis p j l m) * if z < y then h_X (8 * p + j) z m else 0) ≤ …
    have := h2 m (mem_range.1 hm)
    --> this : (↑(h_grate (h_last (j % 2) y % 6)) * h_X (8 * p + j) y m + 67108864 * …) ≤ ↑(h_lam p j m) * h_X (8 * p + j) y m + if m + 1 < h_nlev p j then 67108864 * h_X (8 * p + j) y (m + 1) else 0
    rw [← mul_ite_zero] at this
    --> this : … ≤ … + 67108864 * if m + 1 < h_nlev p j then h_X (8 * p + j) y (m + 1) else 0
    push_cast [grate]
    --> ⊢ (↑(h_grate (h_last (j % 2) y % 6)) / 67108864 * … + …) ≤ …
    linear_combination (basis p j l m).toReal * this / 67108864

def wgt (p : ℕ) (l : List ℕ) : ℕ → ℕ → ℝ≥0
  | 0, _ => 1
  | h + 1, r => letI j := h_order p h; wgt p l h (r / h_nlev p j) * (basis p j (l.getD (j - 1) 0) (r % h_nlev p j) * (256 / 2 ^ h_nu (8 * p + j) (r % h_nlev p j)))

theorem div_mod (h : j ∈ range n) (g) : (g * n + j) / n = g ∧ (g * n + j) % n = j :=
  (Nat.div_mod_unique (Nat.zero_lt_of_lt (mem_range.1 h))).2 ⟨by ring, mem_range.1 h⟩

theorem sum_blocks (f : ℕ → ℝ) : ∑ r ∈ range (h * n), f r = ∑ g ∈ range h, ∑ m ∈ range n, f (g * n + m) := by
  induction h <;> simp [add_mul, sum_range_add, *]

def terms (p : ℕ) := {t ∈ range h_nterm | c_J p (h_part1 t) ≠ 0}

def expansion (p h j n r : ℕ) := h_branches p (512 * (8 * p + j) + r % h_nlev p j) (h_kid n) (h_vpos p h (h_kid n) 0 + r / h_nlev p j) (h_width p h) (h_kids n)

def above (p t h : ℕ) := h_descend (h_dec t) (h_word t) (h_part1 t) (2 * c_nruns p - 1 - h)

def subtree (p : ℕ) (l : List ℕ) (h n : ℕ) : ℝ := ∑ t ∈ terms p with above p t h = n,
  (c_J p (h_part1 t) * h_amp t : ℕ) * ∏ i ∈ range h, (factor t (h_order p i) (l.getD (h_order p i - 1) 0) : ℝ)

variable (hp : p < 22) (job : h_job p = 0)
include hp

theorem runs_eq (ht : t ∈ terms p) : c_nruns (h_part1 t) = c_nruns p := by
  rw [terms, mem_filter, mem_range] at ht
  --> ht : t < h_nterm ∧ c_J p (h_part1 t) ≠ 0
  exact (Core.nruns_of_J (J_eq p hp _ (part_lt ht.1) ▸ ht.2)).symm

theorem above_zero (ht : t ∈ terms p) : above p t 0 = h_tip t 1 := by rw [h_tip, runs_eq hp ht]; /-> ⊢ above p t 0 = if 1 = 0 then h_walk (h_dec t) (h_word t) (k_wlen (h_word t) + 1) else h_descend (h_dec t) (h_word t) (h_part1 t) (2 * c_nruns p - 1) -/ rfl

theorem above_eq (ht : t ∈ terms p) (H : h < 2 * c_nruns p - 1) :
    above p t h = h_child (above p t (h + 1)) (h_number (h_part1 t) (h_order p h) (h_chain (h_dec t) (h_word t) (h_order p h))) := by
  rw [above, h_descend, if_neg (by omega), h_order, runs_eq hp ht, Nat.sub_sub_self H.le]; /-> ⊢ h_child (h_descend (h_dec t) (h_word t) (h_part1 t) (2 * c_nruns p - 1 - h - 1)) (h_number (h_part1 t) (if h < c_nruns p then h + 1 else 3 * c_nruns p - 1 - h) (h_chain (h_dec t) (h_word t) (if h < c_nruns p then h + 1 else 3 * c_nruns p - 1 - h))) = … -/ rfl

theorem above_pos (ht : t ∈ terms p) (H : h < 2 * c_nruns p) : 0 < above p t h := by
  induction h with
  --> H : 0 < 2 * c_nruns p  ⊢ 0 < above p t 0
  | zero => exact above_zero hp ht ▸ (Term.term t (mem_range.1 (mem_filter.1 ht).1)).2.1
  --> ih : h < 2 * c_nruns p → 0 < above p t h;  H : h + 1 < 2 * c_nruns p  ⊢ 0 < above p t (h + 1)
  | succ h ih => exact (of_child (above_eq hp ht (by omega)) (ih (by omega))).1

theorem subtree_succ (H : h < 2 * c_nruns p - 1) :
    subtree p l (h + 1) n ≤ ∑ i ∈ range (h_kids n), subtree p l h (h_kid n + i) * bound p (h_order p h) (h_label (h_kid n + i)) (l.getD (h_order p h - 1) 0) := by
  simp only [subtree, sum_mul]
  --> ⊢ ∑ t ∈ terms p with above p t (h + 1) = n, ↑(c_J p (h_part1 t) * h_amp t) * ∏ i ∈ range (h + 1), ↑(factor t (h_order p i) (l.getD (h_order p i - 1) 0)) ≤ ∑ i ∈ range (h_kids n), ∑ i_1 ∈ terms p with above p i_1 h = h_kid n + i, (↑(c_J p (h_part1 i_1) * h_amp i_1) * ∏ i ∈ range h, ↑(factor i_1 (h_order p i) (l.getD (h_order p i - 1) 0))) * …
  rw [sum_sigma']
  --> ⊢ … ≤ ∑ x ∈ (range (h_kids n)).sigma fun i => {t ∈ terms p | above p t h = h_kid n + i}, (↑(c_J p (h_part1 x.snd) * h_amp x.snd) * ∏ i ∈ range h, ↑(factor x.snd (h_order p i) (l.getD (h_order p i - 1) 0))) * bound p (h_order p h) (h_label (h_kid n + x.fst)) (l.getD (h_order p h - 1) 0)
  refine sum_le_inj (·.2) fun t m => ⟨⟨above p t h - h_kid n, t⟩, ?_⟩
  --> t : ℕ;  m : t ∈ {t ∈ terms p | above p t (h + 1) = n}  ⊢ (long)
  obtain ⟨ht, rfl⟩ := mem_filter.1 m
  --> ht : t ∈ terms p;  m : t ∈ {t_1 ∈ terms p | above p t_1 (h + 1) = above p t (h + 1)}  ⊢ (long)
  obtain ⟨-, h1, h2, h3, -, -, h4⟩ := of_child (above_eq hp ht H) (above_pos hp ht (by omega))
  --> h1 : h_number (h_part1 t) (h_order p h) (h_chain (h_dec t) (h_word t) (h_order p h)) < 8192
  --> h2 : h_kid (above p t (h + 1)) ≤ above p t h
  --> h3 : above p t h < h_kid (above p t (h + 1)) + h_kids (above p t (h + 1))
  --> h4 : h_label (above p t h) = h_number (h_part1 t) (h_order p h) (h_chain (h_dec t) (h_word t) (h_order p h))
  --> ⊢ (long)
  refine ⟨by simp [ht, h2]; omega, rfl, ?_⟩
  --> ⊢ … ≤ (↑(c_J p (h_part1 ⟨above p t h - h_kid (above p t (h + 1)), t⟩.snd) * h_amp ⟨above p t h - h_kid (above p t (h + 1)), t⟩.snd) * ∏ i ∈ range h, ↑(factor ⟨above p t h - h_kid (above p t (h + 1)), t⟩.snd (h_order p i) (l.getD (h_order p i - 1) 0))) * bound p (h_order p h) (h_label (h_kid (above p t (h + 1)) + ⟨above p t h - h_kid (above p t (h + 1)), t⟩.fst)) (l.getD (h_order p h - 1) 0)
  simp only [Nat.add_sub_of_le h2, prod_range_succ, ← mul_assoc, h4, h_number] at h1 ⊢
  split_ifs at h1 ⊢ with c; swap; omega
  --> c : h_usable (h_part1 t) (h_order p h) (∑ h_i ∈ range (h_nchain (h_order p h % 2)), if h_letters (h_order p h % 2) h_i = h_chain (h_dec t) (h_word t) (h_order p h) then h_i else 0) = 0 ∧ h_letters (h_order p h % 2) (∑ h_i ∈ range (h_nchain (h_order p h % 2)), if h_letters (h_order p h % 2) h_i = h_chain (h_dec t) (h_word t) (h_order p h) then h_i else 0) = h_chain (h_dec t) (h_word t) (h_order p h)
  --> h1 : (∑ h_i ∈ range (h_nchain (h_order p h % 2)), if h_letters (h_order p h % 2) h_i = h_chain (h_dec t) (h_word t) (h_order p h) then h_i else 0) < 8192
  --> ⊢ (↑(c_J p (h_part1 t) * h_amp t) * ∏ i ∈ range h, …) * ↑(factor t (h_order p h) (l.getD (h_order p h - 1) 0)) ≤ (↑(c_J p (h_part1 t) * h_amp t) * ∏ i ∈ range h, ↑(factor t (h_order p i) (l.getD (h_order p i - 1) 0))) * bound p (h_order p h) (∑ h_i ∈ range (h_nchain (h_order p h % 2)), if h_letters (h_order p h % 2) h_i = h_chain (h_dec t) (h_word t) (h_order p h) then h_i else 0) (l.getD (h_order p h - 1) 0)
  grw [← (of_good hp (by_contra fun n => (mem_filter.1 ht).2 (ite_eq_right_iff.1 (sum_eq_zero_iff.1 c.1 p (mem_range.2 hp)) n))).2.2, c.2]; /-> ⊢ … ≤ … * ↑((coeff (l.getD (h_order p h - 1) 0 + 1)) (series (h_chain (h_dec t) (h_word t) (h_order p h)))) -/ rfl

include job

theorem subtree_le (H : h < 2 * c_nruns p - 1) (h0 : h_edge1 p 0 (h + 1) ≤ n) (h1 : n < h_edge1 p 1 (h + 1)) :
    subtree p l (h + 1) n ≤ ∑ r ∈ range (h_width p (h + 1)), wgt p l (h + 1) r * (2 ^ h_vshift p * (expansion p h (h_order p h) n r / 262144) : ℝ) := by
  induction h using Nat.strong_induction_on generalizing n with | _ h ih
  --> ih : ∀ m < h, ∀ {n : ℕ}, m < 2 * c_nruns p - 1 → h_edge1 p 0 (m + 1) ≤ n → n < h_edge1 p 1 (m + 1) → subtree p l (m + 1) n ≤ ∑ r ∈ range (h_width p (m + 1)), ↑(wgt p l (m + 1) r) * (2 ^ h_vshift p * (↑(expansion p m (h_order p m) n r) / 262144))
  have this (i) (hi : i ∈ range (h_kids n)) : subtree p l h (h_kid n + i) ≤ ∑ r ∈ range (h_width p h), wgt p l h r * (2 ^ h_vshift p * h_V' p (h_vpos p h (h_kid n + i) r) : ℝ) := by
    have e (e) : h_edge1 p e h = h_kid (h_edge1 p e (h + 1)) := by rw [h_edge1, h_down, if_neg (by omega)]; /-> ⊢ h_kid (h_down (c_nruns p + 1 + e) (2 * c_nruns p - 1 - h - 1)) = h_kid (h_edge1 p e (h + 1)) -/ rfl
    replace h0 : h_edge1 p 0 h ≤ h_kid n + i := by grw [e, kid_mono h0]; /-> ⊢ h_kid n ≤ h_kid n + i -/ simp
    replace h1 : h_kid n + i < h_edge1 p 1 h := by grw [e, ← kid_mono h1]; /-> ⊢ h_kid n + i < h_kid n.succ -/ simpa [kid_succ] using hi
    generalize h_kid n + i = c at *
    --> c : ℕ;  h0 : h_edge1 p 0 h ≤ c;  h1 : c < h_edge1 p 1 h
    --> ⊢ subtree p l h c ≤ ∑ r ∈ range (h_width p h), ↑(wgt p l h r) * (2 ^ h_vshift p * ↑(h_V' p (h_vpos p h c r)))
    have := sum_eq_zero_iff.1 (sum_eq_zero_iff.1 (Nat.eq_zero_of_add_eq_zero_left (ite_zero.1 ((h_job.eq p).symm.trans job)).2) h (mem_range.2 H)) (c - h_edge1 p 0 h) (mem_range.2 (by omega))
    --> this : h_excess p h (h_order p (h - 1)) (h_edge1 p 0 h + (c - h_edge1 p 0 h)) = 0
    rw [Nat.add_sub_of_le h0, h_excess] at this
    --> this : (if h = 0 then h_source p c - h_pow2 (h_vshift p) * h_V' p (h_vpos p h c 0) else ∑ h_r ∈ range (h_width p h), (h_branches p (512 * (8 * p + h_order p (h - 1)) + h_r % h_nlev p (h_order p (h - 1))) (h_kid c) (h_vpos p (h - 1) (h_kid c) 0 + h_r / h_nlev p (h_order p (h - 1))) (h_width p (h - 1)) (h_kids c) - 262144 * h_V' p (h_vpos p h c 0 + h_r))) = 0
    rcases h with _ | h
    --> ih : ∀ m < 0, ∀ {n : ℕ}, m < 2 * c_nruns p - 1 → h_edge1 p 0 (m + 1) ≤ n → n < h_edge1 p 1 (m + 1) → subtree p l (m + 1) n ≤ ∑ r ∈ range (h_width p (m + 1)), ↑(wgt p l (m + 1) r) * (2 ^ h_vshift p * (↑(expansion p m (h_order p m) n r) / 262144))
    --> H : 0 < 2 * c_nruns p - 1;  e : ∀ (e : ℕ), h_edge1 p e 0 = h_kid (h_edge1 p e (0 + 1))
    --> h0 : h_edge1 p 0 0 ≤ c;  h1 : c < h_edge1 p 1 0
    --> this : (if 0 = 0 then h_source p c - h_pow2 (h_vshift p) * h_V' p (h_vpos p 0 c 0) else ∑ h_r ∈ range (h_width p 0), (h_branches p (512 * (8 * p + h_order p (0 - 1)) + h_r % h_nlev p (h_order p (0 - 1))) (h_kid c) (h_vpos p (0 - 1) (h_kid c) 0 + h_r / h_nlev p (h_order p (0 - 1))) (h_width p (0 - 1)) (h_kids c) - 262144 * h_V' p (h_vpos p 0 c 0 + h_r))) = 0
    --> ⊢ subtree p l 0 c ≤ ∑ r ∈ range (h_width p 0), ↑(wgt p l 0 r) * (2 ^ h_vshift p * ↑(h_V' p (h_vpos p 0 c r)))
    · have := (sum_members 3 c (n := h_nterm) fun t => c_J p (h_part1 t) * h_amp t).trans (Nat.le_of_sub_eq_zero ((if_pos rfl).symm.trans this))
      --> this : ∑ e ∈ range h_nterm with h_key 3 e = c, c_J p (h_part1 e) * h_amp e ≤ …
      simp only [subtree, h_width, wgt, prod_range_zero, sum_range_one, mul_one, NNReal.coe_one, one_mul]
      --> ⊢ ∑ x ∈ terms p with above p x 0 = c, ↑(c_J p (h_part1 x) * h_amp x) ≤ 2 ^ h_vshift p * ↑(h_V' p (h_vpos p 0 c 0))
      norm_cast
      --> ⊢ ∑ x ∈ terms p with above p x 0 = c, c_J p (h_part1 x) * h_amp x ≤ 2 ^ h_vshift p * h_V' p (h_vpos p 0 c 0)
      refine (sum_le_sum_of_subset fun t ht => ?_).trans this
      --> t : ℕ;  ht : t ∈ {t ∈ terms p | above p t 0 = c}  ⊢ t ∈ {e ∈ range h_nterm | h_key 3 e = c}
      rw [mem_filter] at ht ⊢
      --> ht : t ∈ terms p ∧ above p t 0 = c  ⊢ t ∈ range h_nterm ∧ h_key 3 t = c
      exact ⟨(mem_filter.1 ht.1).1, (above_zero hp ht.1).symm.trans ht.2⟩
    --> ih : ∀ m < h + 1, …;  H : h + 1 < 2 * c_nruns p - 1
    --> e : ∀ (e : ℕ), h_edge1 p e (h + 1) = h_kid (h_edge1 p e (h + 1 + 1));  h0 : h_edge1 p 0 (h + 1) ≤ c
    --> h1 : c < h_edge1 p 1 (h + 1)
    --> this : (if h + 1 = 0 then h_source p c - h_pow2 (h_vshift p) * h_V' p (h_vpos p (h + 1) c 0) else ∑ h_r ∈ range (h_width p (h + 1)), (h_branches p (512 * (8 * p + h_order p (h + 1 - 1)) + h_r % h_nlev p (h_order p (h + 1 - 1))) (h_kid c) (h_vpos p (h + 1 - 1) (h_kid c) 0 + h_r / h_nlev p (h_order p (h + 1 - 1))) (h_width p (h + 1 - 1)) (h_kids c) - 262144 * h_V' p (h_vpos p (h + 1) c 0 + h_r))) = 0
    --> ⊢ subtree p l (h + 1) c ≤ ∑ r ∈ range (h_width p (h + 1)), ↑(wgt p l (h + 1) r) * (2 ^ h_vshift p * ↑(h_V' p (h_vpos p (h + 1) c r)))
    grw [ih h (by omega) (by omega) h0 h1]
    --> ⊢ ∑ r ∈ range (h_width p (h + 1)), ↑(wgt p l (h + 1) r) * (2 ^ h_vshift p * (↑(expansion p h (h_order p h) c r) / 262144)) ≤ …
    gcongr with r hr
    --> r : ℕ;  hr : r ∈ range (h_width p (h + 1))
    --> ⊢ ↑(expansion p h (h_order p h) c r) / 262144 ≤ ↑(h_V' p (h_vpos p (h + 1) c r))
    rw [div_le_iff₀' (by positivity)]
    --> ⊢ ↑(expansion p h (h_order p h) c r) ≤ 262144 * ↑(h_V' p (h_vpos p (h + 1) c r))
    exact_mod_cast Nat.le_of_sub_eq_zero (sum_eq_zero_iff.1 ((if_neg h.succ_ne_zero).symm.trans this) r hr)
  grw [subtree_succ hp H, sum_le_sum fun i hi => mul_le_mul_of_nonneg_right (this i hi) sign.bound, show h_width p (h + 1) = h_width p h * _ from prod_range_succ .., sum_blocks]
  simp +contextual only [wgt, expansion, h_branches, div_mod, sum_mul, bound]
  refine sum_comm.trans_le (sum_le_sum fun g _ => ?_)
  --> g : ℕ;  x✝ : g ∈ range (h_width p h)  ⊢ (long)
  simp only [Nat.cast_sum, sum_div, mul_sum]
  refine sum_comm.trans_le (sum_le_sum fun m _ => sum_le_sum fun i _ => le_of_eq ?_)
  --> m : ℕ;  x✝¹ : m ∈ range (h_nlev p (h_order p h));  i : ℕ;  x✝ : i ∈ range (h_kids n)  ⊢ (long)
  have : h_edge1 p 0 h ≤ h_kid n := by rw [h_edge1, h_down, if_neg (by omega)]; /-> ⊢ h_kid (h_down (c_nruns p + 1 + 0) (2 * c_nruns p - 1 - h - 1)) ≤ h_kid n -/ exact kid_mono h0
  simp only [h_vpos, Nat.sub_add_comm this, add_mul, ← add_assoc, h_X]
  rw [add_right_comm _ (i * _) g]; push_cast; ring

theorem source_le : Core.Jop source (p, l) * 2 ^ h_ampexp ≤ ∑ r ∈ range (h_width p (2 * c_nruns p - 1)),
    wgt p l (2 * c_nruns p - 1) r * (2 ^ h_vshift p * (expansion p (2 * c_nruns p - 2) (h_order p (2 * c_nruns p - 2)) (c_nruns p + 1) r / 262144) : ℝ) := by
  have pos := runs_pos hp
  --> pos : 0 < c_nruns p
  have e : 2 * c_nruns p - 2 + 1 = 2 * c_nruns p - 1 := by omega
  rw [← e]
  --> ⊢ … ≤ ∑ r ∈ range (h_width p (2 * c_nruns p - 2 + 1)), ↑(wgt p l (2 * c_nruns p - 2 + 1) r) * …
  refine le_trans ?_ (subtree_le hp job (by omega) (by simp [e, h_edge1, h_down]) (by simp [e, h_edge1, h_down]))
  --> ⊢ Core.Jop source (p, l) * 2 ^ h_ampexp ≤ subtree p l (2 * c_nruns p - 2 + 1) (c_nruns p + 1)
  rw [subtree, e, filter_true_of_mem (by simpa [above, h_descend] using fun _ => runs_eq hp), terms, sum_filter, ← sum_fiberwise_of_maps_to fun t ht => mem_range.2 (part_lt (mem_range.1 ht))]
  --> ⊢ … ≤ ∑ j ∈ range 22, ∑ i ∈ range h_nterm with h_part1 i = j, if c_J p (h_part1 i) ≠ 0 then ↑(c_J p (h_part1 i) * h_amp i) * ∏ i_1 ∈ range (2 * c_nruns p - 1), ↑(factor i (h_order p i_1) (l.getD (h_order p i_1 - 1) 0)) else 0
  simp only [Core.Jop, source, mul_sum, sum_mul]
  --> ⊢ ∑ x ∈ range 22, ∑ i ∈ range h_nterm with h_part1 i = x, ↑(Core.J p x) * term i l * 2 ^ h_ampexp ≤ …
  gcongr with q hq t m
  --> q : ℕ;  hq : q ∈ range 22;  t : ℕ;  m : t ∈ {x ∈ range h_nterm | h_part1 x = q}
  --> ⊢ ↑(Core.J p q) * term t l * 2 ^ h_ampexp ≤ if c_J p (h_part1 t) ≠ 0 then ↑(c_J p (h_part1 t) * h_amp t) * ∏ i ∈ range (2 * c_nruns p - 1), ↑(factor t (h_order p i) (l.getD (h_order p i - 1) 0)) else 0
  obtain ⟨ht, rfl⟩ := mem_filter.1 m
  --> ht : t ∈ range h_nterm;  hq : h_part1 t ∈ range 22
  --> m : t ∈ {x ∈ range h_nterm | h_part1 x = h_part1 t}
  --> ⊢ ↑(Core.J p (h_part1 t)) * term t l * 2 ^ h_ampexp ≤ …
  rw [← J_eq p hp _ (mem_range.1 hq), ite_not]
  --> ⊢ ↑(c_J p (h_part1 t)) * term t l * 2 ^ h_ampexp ≤ if c_J p (h_part1 t) = 0 then 0 else …
  split_ifs with c; /-> c : c_J p (h_part1 t) = 0  ⊢ ↑(c_J p (h_part1 t)) * term t l * 2 ^ h_ampexp ≤ 0 -/ simp [c]
  --> c : ¬c_J p (h_part1 t) = 0
  --> ⊢ ↑(c_J p (h_part1 t)) * term t l * 2 ^ h_ampexp ≤ ↑(c_J p (h_part1 t) * h_amp t) * ∏ i ∈ range (2 * c_nruns p - 1), ↑(factor t (h_order p i) (l.getD (h_order p i - 1) 0))
  rw [term, runs_eq hp (mem_filter.2 ⟨ht, c⟩), mul_assoc, div_mul_cancel₀ _ (by positivity), Nat.cast_mul, mul_assoc]
  --> ⊢ ↑(c_J p (h_part1 t)) * (↑(h_amp t) * ∏ j ∈ range (2 * c_nruns p - 1), ↑(factor t (j + 1) (l.getD j 0))) ≤ ↑(c_J p (h_part1 t)) * (↑(h_amp t) * …)
  gcongr _ * (_ * ?_)
  --> ⊢ ∏ j ∈ range (2 * c_nruns p - 1), ↑(factor t (j + 1) (l.getD j 0)) ≤ ∏ i ∈ range (2 * c_nruns p - 1), ↑(factor t (h_order p i) (l.getD (h_order p i - 1) 0))
  clear * - pos
  refine (prod_nbij' (h_order p · - 1) (h_order p · - 1) ?_ ?_ ?_ ?_ ?_).le <;> simp only [mem_range, h_order] <;> grind

end

end Err
end

section -- Err.Cone
namespace Err

open Finset Circ PowerSeries Numerics
open scoped ENNReal NNReal

noncomputable section

open h_job Gap Gap.Auto

seal h_P h_start h_G h_ex h_pos h_off h_first h_branches

variable [Job] {p d i b n g m : ℕ} {ξ ζ : Ix → ℝ} {l : List ℕ}

def gen (p d i g : ℕ) (s : Ix) : ℝ := h_G p (h_pos p d i g + h_off p i s.1 + s.2)

theorem gen_nn : 0 ≤ gen p d i g := fun _ => Nat.cast_nonneg _

/-- From depth `n + b` to depth `n`, counted from the bottom (`d = 0`) or from the top. -/
def back (p d n b : ℕ) := if d = 0 then (auto.layers p).bwd n b else (auto.layers p).fwd (h_lay p 1 (n + b)) b

theorem back_nn (h : 0 ≤ ζ) : 0 ≤ back p d n b ζ := by
  cases d; /-> ⊢ 0 ≤ back p 0 n b ζ -/ exacts [Layers.bwd_nonneg h, Layers.fwd_nonneg h]

theorem iter_nn (h : 0 ≤ ζ) : 0 ≤ (back p d n b)^[m] ζ := Function.Iterate.rec _ h (fun _ => back_nn) _

def against (p d n g : ℕ) := (auto.layers p).pair (h_lay p d n) (gen p d (h_lay p d n) g)

def link (p d n g : ℕ) : ℝ := h_pow2 (h_sexp (h_first p (h_at d (h_lay p d n)) + g)) / 67108864

theorem gscale_zero : h_gscale p d 0 g = 1 := by rw [h_gscale]; /-> ⊢ (if 0 = 0 then 1 else h_gscale p d (0 - 1) (g / h_nL p d (h_lay p d 0)) * h_lift1 p d (h_lay p d 0) (g / h_nL p d (h_lay p d 0)) (g % h_nL p d (h_lay p d 0))) = 1 -/ rfl

theorem sign.h_gscale : 0 ≤ h_gscale p d n g := by
  induction n generalizing g with rw [Numerics.h_gscale]
  --> ⊢ 0 ≤ if 0 = 0 then 1 else Numerics.h_gscale p d (0 - 1) (g / h_nL p d (h_lay p d 0)) * h_lift1 p d (h_lay p d 0) (g / h_nL p d (h_lay p d 0)) (g % h_nL p d (h_lay p d 0))
  | zero => exact zero_le_one
  --> ih : ∀ {g : ℕ}, 0 ≤ Numerics.h_gscale p d n g
  --> ⊢ 0 ≤ if n + 1 = 0 then 1 else Numerics.h_gscale p d (n + 1 - 1) (g / h_nL p d (h_lay p d (n + 1))) * h_lift1 p d (h_lay p d (n + 1)) (g / h_nL p d (h_lay p d (n + 1))) (g % h_nL p d (h_lay p d (n + 1)))
  | succ n ih => exact mul_nonneg ih (by unfold h_lift1; /-> ⊢ 0 ≤ ↑(h_pow2 (h_nu (8 * p + h_lay p d (n + 1)) (g % h_nL p d (h_lay p d (n + 1))))) / 256 * ∏ h_e ∈ range (g % h_nL p d (h_lay p d (n + 1)) + 1), ↑(h_pow2 (h_sexp (h_first p (h_at d (h_lay p d (n + 1))) + (g / h_nL p d (h_lay p d (n + 1)) * h_nL p d (h_lay p d (n + 1)) + h_e)))) / 67108864 -/ positivity)

def run (p d : ℕ) (l : List ℕ) : ℕ → (Ix → ℝ) → Ix → ℝ
  | 0, ζ => ζ
  | n + 1, ζ => run p d l n (back p d n 1 ((back p d (n + 1) 0)^[l.getD (h_lay p d (n + 1) - 1) 0] ζ))

theorem lay0 : h_lay p 0 n = n := rfl
theorem lay1 : h_lay p 1 n = 2 * c_nruns p - n := rfl

theorem dir_lay (hd : d < 2) (hn : n + d ≤ c_nruns p) : h_dir p (h_lay p d n) = d := by
  rcases d with _ | _ | d
  --> hd : 0 < 2;  hn : n + 0 ≤ c_nruns p  ⊢ h_dir p (h_lay p 0 n) = 0
  exacts [if_neg hn.not_gt, if_pos (by rw [lay1]; omega), by omega]

theorem dot_eq (f z) : ∑ s ∈ range (n / 8 * 8), h_P p (f + s) % 4294967296 * (h_P p (z + s) % 4294967296) = h_dot p f z (n / 8) := by
  obtain ⟨H, e⟩ : ∃ H : ℕ → ℕ, ∀ x, h_P p x % 4294967296 = H x := ⟨_, fun _ => rfl⟩
  simp only [h_dot, e]
  induction n / 8 with
  | zero => rfl
  --> k : ℕ  ⊢ (long)
  | succ k ih => simp only [add_mul, one_mul, sum_range_succ, ← ih]; simp [mul_comm 8, ← add_assoc]

theorem slow_le (f z) : h_slow p f z n 15 ≤ h_dot p f z (n / 8) + h_slow p (f + n / 8 * 8) (z + n / 8 * 8) (n % 8) 15 := by
  conv_lhs => rw [← n.div_add_mod' 8]
  --> ⊢ h_slow p f z (n / 8 * 8 + n % 8) 15 ≤ …
  simp only [h_slow, sum_range_add, ← dot_eq, add_assoc]
  have this (x) : (h_unpack x + 15 % 16) / 16 ≤ x % 4294967296 := by unfold h_unpack; /-> ⊢ (x % 4294967296 * 16 - x / 4294967296 + 15 % 16) / 16 ≤ x % 4294967296 -/ omega
  exact Nat.add_le_add_right (sum_le_sum fun _ _ => Nat.mul_le_mul (this _) (this _)) _

theorem of_flat {j u a r q} (H : h_flat p d j u a r q = 0) (o) : h_terms p q o = ∑ n ∈ range (r % 64), letI q := h_mrow d u (h_nd p j (h_nb (r / 64 + n))) a
    ∑ e ∈ range (q % 64), h_ent (q / 64 + e) / 64 * h_G p (o + h_off p j (h_nb (r / 64 + n)) + h_ent (q / 64 + e) % 64) := by
  rw [h_flat, ite_zero] at H
  --> H : q % 1024 = h_pieces p d j u a r (r % 64) ∧ ∑ h_n ∈ range (r % 64), h_copied p (q / 1024 + h_pieces p d j u a r h_n) (h_piece p d j u a (r / 64 + h_n)) (h_off p j (h_nb (r / 64 + h_n))) = 0
  simp only [h_terms, H.1]
  --> ⊢ ∑ x ∈ range (h_pieces p d j u a r (r % 64)), h_A' p (q / 1024 + x) / 17179869184 * h_unpack (h_P p (o + h_A' p (q / 1024 + x) % 4096)) = …
  replace H := H.2
  --> H : ∑ h_n ∈ range (r % 64), h_copied p (q / 1024 + h_pieces p d j u a r h_n) (h_piece p d j u a (r / 64 + h_n)) (h_off p j (h_nb (r / 64 + h_n))) = 0
  generalize r % 64 = n at H
  --> n : ℕ;  H : ∑ h_n ∈ range n, … = 0  ⊢ ∑ x ∈ range (h_pieces p d j u a r n), … = ∑ n ∈ range n, …
  induction n with
  --> H : ∑ h_n ∈ range 0, … = 0  ⊢ ∑ x ∈ range (h_pieces p d j u a r 0), … = ∑ n ∈ range 0, …
  | zero => rfl
  | succ n ih =>
    --> H : ∑ h_n ∈ range (n + 1), … = 0
    --> ⊢ ∑ x ∈ range (h_pieces p d j u a r (n + 1)), … = ∑ n ∈ range (n + 1), …
    rw [sum_range_succ, Nat.add_eq_zero_iff] at H
    --> H : ∑ x ∈ range n, h_copied p (q / 1024 + h_pieces p d j u a r x) (h_piece p d j u a (r / 64 + x)) (h_off p j (h_nb (r / 64 + x))) = 0 ∧ h_copied p (q / 1024 + h_pieces p d j u a r n) (h_piece p d j u a (r / 64 + n)) (h_off p j (h_nb (r / 64 + n))) = 0
    rw [sum_range_succ, ← ih H.1, h_pieces, sum_range_succ, sum_range_add, ← h_pieces]
    --> ⊢ ∑ x ∈ range (h_pieces p d j u a r n), … + ∑ x ∈ range (h_piece p d j u a (r / 64 + n) % 64), h_A' p (q / 1024 + (h_pieces p d j u a r n + x)) / 17179869184 * h_unpack (h_P p (o + h_A' p (q / 1024 + (h_pieces p d j u a r n + x)) % 4096)) = ∑ x ∈ range (h_pieces p d j u a r n), h_A' p (q / 1024 + x) / 17179869184 * h_unpack (h_P p (o + h_A' p (q / 1024 + x) % 4096)) + …
    refine congrArg _ (sum_congr rfl fun e he => ?_)
    --> e : ℕ;  he : e ∈ range (h_mrow d u (h_nd p j (h_nb (r / 64 + n))) a % 64)
    --> ⊢ h_A' p (q / 1024 + (h_pieces p d j u a r n + e)) / 17179869184 * h_unpack (h_P p (o + h_A' p (q / 1024 + (h_pieces p d j u a r n + e)) % 4096)) = …
    have := (ite_zero.1 (sum_eq_zero_iff.1 H.2 e he)).1
    --> this : h_A' p (q / 1024 + h_pieces p d j u a r n + e) / 17179869184 = h_ent (h_piece p d j u a (r / 64 + n) / 64 + e) / 64 ∧ h_A' p (q / 1024 + h_pieces p d j u a r n + e) % 4096 = h_off p j (h_nb (r / 64 + n)) + h_ent (h_piece p d j u a (r / 64 + n) / 64 + e) % 64
    rw [← add_assoc, this.1, this.2, ← add_assoc, h_G]; /-> ⊢ h_ent (h_piece p d j u a (r / 64 + n) / 64 + e) / 64 * h_unpack (h_P p (o + h_off p j (h_nb (r / 64 + n)) + h_ent (h_piece p d j u a (r / 64 + n) / 64 + e) % 64)) = … * h_unpack (h_P p …) -/ rfl

theorem le_scaled (s a b) : s * 2 ^ a ≤ h_scaled s a b * 2 ^ b := by
  unfold h_scaled h_pow2
  --> ⊢ s * 2 ^ a ≤ (if s = 0 then 0 else if b < a then s * 2 ^ (a - b) else (s - 1) / 2 ^ min (b - a) 63 + 1) * 2 ^ b
  split_ifs with h1 h2
  --> h1 : s = 0  ⊢ s * 2 ^ a ≤ 0 * 2 ^ b
  · simp [h1]
  --> h1 : ¬s = 0;  h2 : b < a  ⊢ s * 2 ^ a ≤ s * 2 ^ (a - b) * 2 ^ b
  · rw [mul_assoc, Nat.pow_sub_mul_pow _ h2.le]
  --> h1 : ¬s = 0;  h2 : ¬b < a  ⊢ s * 2 ^ a ≤ ((s - 1) / 2 ^ min (b - a) 63 + 1) * 2 ^ b
  rw [← Nat.pow_sub_mul_pow _ (not_lt.1 h2), ← mul_assoc]
  --> ⊢ s * 2 ^ a ≤ ((s - 1) / 2 ^ min (b - a) 63 + 1) * 2 ^ (b - a) * 2 ^ a
  gcongr
  --> ⊢ s ≤ ((s - 1) / 2 ^ min (b - a) 63 + 1) * 2 ^ (b - a)
  exact (Nat.le_of_pred_lt ((Nat.lt_mul_div_succ _ (min (b - a) 63).two_pow_pos).trans_eq (mul_comm ..))).trans (by gcongr <;> simp)

set_option exponentiation.threshold 500 in
theorem rescale {r r' e e' s v a n : ℕ} {g g' P Y : ℝ} {w : ℝ≥0} (hr : 0 < r) (hr' : 0 < r') (h : 2 ^ e ≤ g * 2 ^ 204 / r * (256 / h_pow2 n) ^ 0) (h' : 2 ^ e' ≤ g' * 2 ^ 204 / r' * (256 / h_pow2 n) ^ 1)
    (hP : 256 * h_scaled s (382 + v) (e + e' + a) ≤ P) (hY : 256 / 2 ^ n * (g' * P) ≤ Y) (hg : 0 ≤ g) (hg' : 0 ≤ g') : r * (r' * (w * (2 ^ v * (s / 262144)) / 2 ^ a)) ≤ g * (w * Y) := by
  have := le_scaled s (382 + v) (e + e' + a)
  --> this : s * 2 ^ (382 + v) ≤ h_scaled s (382 + v) (e + e' + a) * 2 ^ (e + e' + a)
  generalize h_scaled .. = t at this hP
  --> t : ℕ;  this : s * 2 ^ (382 + v) ≤ t * 2 ^ (e + e' + a);  hP : 256 * ↑t ≤ P
  rify [pow_add] at this
  --> this : ↑s * (2 ^ 382 * 2 ^ v) ≤ ↑t * (2 ^ e * 2 ^ e' * 2 ^ a)
  replace h := mul_le_mul h h' (by positivity) (by positivity)
  --> h : 2 ^ e * 2 ^ e' ≤ g * 2 ^ 204 / ↑r * (256 / ↑(h_pow2 n)) ^ 0 * (g' * 2 ^ 204 / ↑r' * (256 / ↑(h_pow2 n)) ^ 1)
  push_cast [h_pow2] at h
  --> h : 2 ^ e * 2 ^ e' ≤ g * 2 ^ 204 / ↑r * (256 / 2 ^ n) ^ 0 * (g' * 2 ^ 204 / ↑r' * (256 / 2 ^ n) ^ 1)
  linear_combination (r * r' * w / 2 ^ 400 / 2 ^ a : ℝ) * (this + (t * 2 ^ a : ℝ) * h) + (g * w : ℝ) * (hY + (256 / 2 ^ n * g' : ℝ) * hP) +
    (g * g' * w * t * 65536 / 2 ^ n : ℝ) * div_self (a := (r * r' * 2 ^ a : ℝ)) (by positivity)

variable (hp : p < 22) (job : h_job p = 0)
include hp

theorem layers_signed (hi : i + b ≤ 2 * c_nruns p) (hi' : i < 2 * c_nruns p) (hb : b < 2) : (auto.layers p).Signed i b := fun s hs s' hs' => by
  --> ⊢ (auto.layers p).K i b s s' = 0 ∨ (auto.layers p).sg s = (auto.layers p).sg s'
  have := ok.sign p hp i hi' b hb _ (mem_S.1 hs).1 _ (mem_S.1 hs').1
  --> this : 0 < min s.fst s'.fst ∨ auto.adj p i b s.fst s'.fst = 1 - s.fst - s'.fst
  rcases (by omega : auto.adj p i b s.1 s'.1 = 0 ∨ (s.1 = 0 ↔ s'.1 = 0)) with e | e <;> simp [layers, e]

theorem of_mid {z s} (H : h_mid p (h_pos p 0 (c_nruns p) g) (h_pos p 1 (c_nruns p) z) s = 0) : 256 * s ≤ (auto.layers p).pair (c_nruns p) (gen p 1 (c_nruns p) z) (gen p 0 (c_nruns p) g) := by
  obtain ⟨h0, -, -, h1⟩ := Hdef.off p hp (c_nruns p) (by omega)
  --> h0 : h_off p (c_nruns p) 0 = 0
  --> h1 : ∀ h_t < h_nT p (c_nruns p), h_nd p (c_nruns p) h_t < 64 ∧ h_off p (c_nruns p) (h_t + 1) = h_off p (c_nruns p) h_t + h_dim (h_nd p (c_nruns p) h_t)
  have := (Hdef.low p hp (c_nruns p) (by omega)).1
  --> this : 2 < h_nT p (c_nruns p)
  rw [h_mid, Nat.sub_eq_zero_iff_le] at H
  --> H : s + (h_dot p (h_pos p 0 (c_nruns p) g + h_own p) (h_pos p 1 (c_nruns p) z + h_own p) (h_others p / 8) + h_slow p (h_pos p 0 (c_nruns p) g + h_own p + h_others p / 8 * 8) (h_pos p 1 (c_nruns p) z + h_own p + h_others p / 8 * 8) (h_others p % 8) 15) ≤ h_slow p (h_pos p 0 (c_nruns p) g) (h_pos p 1 (c_nruns p) z) (h_own p) 0
  grw [← slow_le] at H
  --> H : s + h_slow p (h_pos p 0 (c_nruns p) g + h_own p) (h_pos p 1 (c_nruns p) z + h_own p) (h_others p) 15 ≤ …
  obtain ⟨U, hU⟩ : ∃ U : ℕ → ℕ, ∀ x, (h_unpack (h_P p x) + 15 % 16) / 16 = U x := ⟨_, fun _ => rfl⟩
  simp only [h_slow, hU, h_others, h_own, h_runs, h_size, add_assoc, Nat.zero_mod, add_zero] at H
  --> H : s + ∑ h_e ∈ range (h_off p (c_nruns p) (h_nT p (c_nruns p)) - h_off p (c_nruns p) 1), U (h_pos p 0 (c_nruns p) g + (h_off p (c_nruns p) 1 + h_e)) * U (h_pos p 1 (c_nruns p) z + (h_off p (c_nruns p) 1 + h_e)) ≤ ∑ h_e ∈ range (h_off p (c_nruns p) 1), h_unpack (h_P p (h_pos p 0 (c_nruns p) g + h_e)) / 16 * (h_unpack (h_P p (h_pos p 1 (c_nruns p) z + h_e)) / 16)
  simp only [← h_G.eq_1] at H
  --> H : … ≤ ∑ x ∈ range (h_off p (c_nruns p) 1), h_G p (h_pos p 0 (c_nruns p) g + x) / 16 * (h_G p (h_pos p 1 (c_nruns p) z + x) / 16)
  generalize c_nruns p = k at *
  --> k : ℕ;  h0 : h_off p k 0 = 0
  --> h1 : ∀ h_t < h_nT p k, h_nd p k h_t < 64 ∧ h_off p k (h_t + 1) = h_off p k h_t + h_dim (h_nd p k h_t)
  --> this : 2 < h_nT p k
  --> H : s + ∑ h_e ∈ range (h_off p k (h_nT p k) - h_off p k 1), U (h_pos p 0 k g + (h_off p k 1 + h_e)) * U (h_pos p 1 k z + (h_off p k 1 + h_e)) ≤ ∑ x ∈ range (h_off p k 1), h_G p (h_pos p 0 k g + x) / 16 * (h_G p (h_pos p 1 k z + x) / 16)
  --> ⊢ 256 * ↑s ≤ (auto.layers p).pair k (gen p 1 k z) (gen p 0 k g)
  rw [← sum_Ico_eq_sum_range fun a => U (h_pos p 0 k g + a) * U (h_pos p 1 k z + a)] at H
  --> H : s + ∑ k_1 ∈ Ico (h_off p k 1) (h_off p k (h_nT p k)), U (h_pos p 0 k g + k_1) * U (h_pos p 1 k z + k_1) ≤ …
  rify at H
  --> H : ↑s + ∑ x ∈ …, ↑(U (h_pos p 0 k g + x)) * ↑(U (h_pos p 1 k z + x)) ≤ ∑ x ∈ range (h_off p k 1), ↑(↑(h_G p (h_pos p 0 k g + x)) / 16) * ↑(↑(h_G p (h_pos p 1 k z + x)) / 16)
  grw [le_sub_iff_add_le.2 H, Layers.pair, layers, sum_sigma]
  change _ ≤ ∑ t ∈ range (h_nT p k), ∑ a ∈ range (h_dim (h_nd p k t)), _
  obtain ⟨n, e⟩ := Nat.exists_eq_add_one.2 (two_pos.trans this)
  --> n : ℕ;  e : h_nT p k = n + 1  ⊢ (long)
  rw [e] at h1 ⊢
  --> h1 : ∀ h_t < n + 1, h_nd p k h_t < 64 ∧ h_off p k (h_t + 1) = h_off p k h_t + h_dim (h_nd p k h_t)
  --> ⊢ (long)
  clear e H this
  refine And.right (a := h_off p k 1 ≤ h_off p k (n + 1)) ?_
  induction n with
  | zero =>
    --> h1 : ∀ h_t < 0 + 1, h_nd p k h_t < 64 ∧ h_off p k (h_t + 1) = h_off p k h_t + h_dim (h_nd p k h_t)
    --> ⊢ (long)
    simp [(h1 0 one_pos).2, h0, gen, mul_sum]
    --> ⊢ ∑ i ∈ range (h_dim (h_nd p k 0)), 256 * (↑(↑(h_G p (h_pos p 0 k g + i)) / 16) * ↑(↑(h_G p (h_pos p 1 k z + i)) / 16)) ≤ ∑ x ∈ range (h_dim (h_nd p k 0)), ↑(h_G p (h_pos p 1 k z + x)) * ↑(h_G p (h_pos p 0 k g + x))
    norm_cast
    --> ⊢ ∑ x ∈ range (h_dim (h_nd p k 0)), 256 * (h_G p (h_pos p 0 k g + x) / 16 * (h_G p (h_pos p 1 k z + x) / 16)) ≤ ∑ x ∈ range (h_dim (h_nd p k 0)), h_G p (h_pos p 1 k z + x) * h_G p (h_pos p 0 k g + x)
    refine sum_le_sum fun a _ => le_of_eq_of_le (by ring) (Nat.mul_le_mul (Nat.mul_div_le _ 16) (Nat.mul_div_le _ 16))
  | succ n ih =>
    --> h1 : ∀ h_t < n + 1 + 1, h_nd p k h_t < 64 ∧ h_off p k (h_t + 1) = h_off p k h_t + h_dim (h_nd p k h_t)
    --> ⊢ (long)
    obtain ⟨le, ih⟩ := ih fun t _ => h1 t (by omega)
    --> le : h_off p k 1 ≤ h_off p k (n + 1)  ⊢ (long)
    grw [sum_range_succ _ (n + 1), ← ih, (h1 (n + 1) (by omega)).2, ← sum_Ico_consecutive _ le le_self_add, ← sub_sub, mul_sub, sum_Ico_eq_sum_range _ (h_off p k (n + 1))]
    refine ⟨by omega, add_le_add le_rfl ?_⟩
    simp [gen, mul_sum, add_assoc]
    --> ⊢ ∑ x ∈ range (h_dim (h_nd p k (n + 1))), ↑(h_G p (h_pos p 1 k z + (h_off p k (n + 1) + x))) * ↑(h_G p (h_pos p 0 k g + (h_off p k (n + 1) + x))) ≤ ∑ i ∈ range (h_dim (h_nd p k (n + 1))), 256 * (↑(U (h_pos p 0 k g + (h_off p k (n + 1) + i))) * ↑(U (h_pos p 1 k z + (h_off p k (n + 1) + i))))
    norm_cast
    --> ⊢ ∑ x ∈ range (h_dim (h_nd p k (n + 1))), h_G p … * h_G p … ≤ ∑ x ∈ range (h_dim (h_nd p k (n + 1))), 256 * (U (h_pos p 0 k g + (h_off p k (n + 1) + x)) * U (h_pos p 1 k z + (h_off p k (n + 1) + x)))
    have this (x) : h_G p x ≤ 16 * U x := by rw [← hU, h_G]; /-> ⊢ h_unpack (h_P p x) ≤ 16 * ((h_unpack (h_P p x) + 15 % 16) / 16) -/ omega
    exact sum_le_sum fun a _ => (Nat.mul_le_mul (this _) (this _)).trans_eq (by ring)

include job

theorem of_defect (hd : d < 2) (hb : b < 2) (hn : n < c_nruns p + 1 - max b d) {j k} (ei : h_lay p d (n + d * b) = i) (ej : h_lay p d n = j) (ek : h_lay p d (n + b) = k)
    (hg : g < h_nG p d j) (s) (hs : s ∈ (auto.layers p).S k) :
    (auto.layers p).sg s * (h_coef p i b g 0 / 67108864 * gen p d k (h_tgt p i b g 0) s + h_coef p i b g 1 / 67108864 * gen p d k (h_tgt p i b g 1) s) ≤
    (auto.layers p).sg s * (if d = 0 then (auto.layers p).fwd else (auto.layers p).bwd) i b (gen p d j g) s := by
  obtain ⟨t, a⟩ := s
  --> t a : ℕ;  hs : ⟨t, a⟩ ∈ (auto.layers p).S k
  --> ⊢ (auto.layers p).sg ⟨t, a⟩ * (↑(h_coef p i b g 0) / 67108864 * gen p d k (h_tgt p i b g 0) ⟨t, a⟩ + ↑(h_coef p i b g 1) / 67108864 * gen p d k (h_tgt p i b g 1) ⟨t, a⟩) ≤ (auto.layers p).sg ⟨t, a⟩ * … i b (gen p d j g) ⟨t, a⟩
  obtain ⟨ht, ha⟩ := mem_S.1 hs
  --> ht : ⟨t, a⟩.fst < auto.nT p k;  ha : ⟨t, a⟩.snd < auto.dim (auto.nd p k ⟨t, a⟩.fst)
  have H := Nat.eq_zero_of_add_eq_zero_right (Nat.eq_zero_of_add_eq_zero_right (ite_zero.1 ((h_job.eq p).symm.trans job)).2)
  --> H : ∑ h_d ∈ range 2, ∑ h_b ∈ range 2, ∑ h_n ∈ range (h_runs p + 1 - max h_b h_d), h_defects p (h_lay p h_d (h_n + h_d * h_b)) h_b h_d (h_lay p h_d h_n) (h_lay p h_d (h_n + h_b)) = 0
  simp only [h_defects, h_defect, h_flats, Nat.add_eq_zero_iff, sum_eq_zero_iff, mem_range, ite_zero] at H
  replace H := H d hd b hb n hn
  have sp := ite_eq_one.1 (Hdef.row p hp d hd b hb n hn)
  --> sp : ∀ h_t < h_nT p (h_lay p d (n + b)), (∀ h_e < h_row p (h_lay p d (n + d * b)) b h_t % 64, h_nb (h_row p (h_lay p d (n + d * b)) b h_t / 64 + h_e) < h_nT p (h_lay p d n)) ∧ ∀ h_s < h_nT p (h_lay p d n), h_hits (h_row p (h_lay p d (n + d * b)) b h_t) h_s = if d = 0 then h_adj p (h_lay p d (n + d * b)) b h_s h_t else h_adj p (h_lay p d (n + d * b)) b h_t h_s
  rw [ei, ej, ek] at H sp
  --> sp : ∀ h_t < h_nT p k, (∀ h_e < h_row p i b h_t % 64, h_nb (h_row p i b h_t / 64 + h_e) < h_nT p j) ∧ ∀ h_s < h_nT p j, h_hits (h_row p i b h_t) h_s = if d = 0 then h_adj p i b h_s h_t else h_adj p i b h_t h_s
  obtain ⟨⟨size, own⟩, flat⟩ := H.1 t ht a ha
  --> flat : h_flat p d j (h_nd p k t) a (h_row p i b t) (h_R' p (2 * h_start p (h_at d k) + b + 2 * (h_off p k t + a))) = 0
  --> size : h_off p k t + a < h_size p k;  own : min t 1 = min (h_off p k t + a + 1 - h_off p k 1) 1
  replace H := H.2 g hg _ size
  --> H : h_bad (h_off p k t + a + 1 - h_off p k 1) (h_terms p (h_R' p (2 * h_start p (h_at d k) + b + 2 * (h_off p k t + a))) (h_pos p d j g)) (h_coef p i b g 0 * h_G p (h_pos p d k (h_tgt p i b g 0) + (h_off p k t + a)) + h_coef p i b g 1 * h_G p (h_pos p d k (h_tgt p i b g 1) + (h_off p k t + a))) = 0
  replace own : h_off p k t + a + 1 - h_off p k 1 = 0 ↔ t = 0 := by clear * - own; omega
  have e (f) := Sparse.sum (val := fun _ => 1) (sp t ht) f
  --> e : ∀ (f : ℕ → ℕ), ∑ e ∈ range (h_row p i b t % 64), 1 * f (h_nb (h_row p i b t / 64 + e)) = ∑ s ∈ range (h_nT p j), (if d = 0 then h_adj p i b s t else h_adj p i b t s) * f s
  simp only [one_mul] at e
  --> e : ∀ (f : ℕ → ℕ), ∑ x ∈ range (h_row p i b t % 64), f (h_nb (h_row p i b t / 64 + x)) = …
  have lt : j < 2 * c_nruns p + 1 ∧ k < 2 * c_nruns p + 1 ∧ if d = 0 then j = i ∧ k = i + b else k = i ∧ j = i + b := by
    clear * - hd hn ei ej ek; interval_cases d <;> simp [lay0, lay1] at * <;> omega
  rw [of_flat flat, sum_congr rfl fun s hs => sum_mrow hd ((Hdef.off p hp k lt.2.1).2.2.2 t ht).1
    ((Hdef.off p hp j lt.1).2.2.2 _ ((sp t ht).1 s (mem_range.1 hs))).1 ha fun c => h_G p (h_pos p d j g + h_off p j (h_nb (h_row p i b t / 64 + s)) + c),
    e fun s => ∑ c ∈ range (h_dim (h_nd p j s)), (if d = 0 then h_M (h_nd p j s) (h_nd p k t) c a else h_M (h_nd p k t) (h_nd p j s) a c) * h_G p (h_pos p d j g + h_off p j s + c)] at H
  --> H : h_bad (h_off p k t + a + 1 - h_off p k 1) (∑ s ∈ range (h_nT p j), (if d = 0 then h_adj p i b s t else h_adj p i b t s) * ∑ c ∈ range (h_dim (h_nd p j s)), (if d = 0 then h_M (h_nd p j s) (h_nd p k t) c a else h_M (h_nd p k t) (h_nd p j s) a c) * h_G p (h_pos p d j g + h_off p j s + c)) … = 0
  simp only [h_bad, own, ← add_assoc] at H
  replace lt := lt.2.2
  --> lt : if d = 0 then j = i ∧ k = i + b else k = i ∧ j = i + b
  clear * - H lt
  by_cases d0 : d = 0 <;> simp only [d0, if_true, if_false] at H lt ⊢ <;> obtain ⟨rfl, rfl⟩ := lt
  --> d0 : d = 0
  --> ⊢ (auto.layers p).sg ⟨t, a⟩ * (↑(h_coef p j b g 0) / 67108864 * gen p 0 (j + b) (h_tgt p j b g 0) ⟨t, a⟩ + ↑(h_coef p j b g 1) / 67108864 * gen p 0 (j + b) (h_tgt p j b g 1) ⟨t, a⟩) ≤ (auto.layers p).sg ⟨t, a⟩ * (auto.layers p).fwd j b (gen p 0 j g) ⟨t, a⟩
  all_goals
    simp only [Layers.fwd, Layers.bwd, layers, auto, gen, div_mul_eq_mul_div, ← mul_div_assoc, ← sum_div, ← add_div, sum_sigma, mul_assoc, ← mul_sum, Nat.cast_ofNat]
    gcongr ?_ / _
    by_cases t0 : t = 0 <;> simp only [t0, if_true, if_false, one_mul, neg_one_mul, neg_le_neg_iff] at H ⊢ <;> exact_mod_cast Nat.le_of_sub_eq_zero H

theorem close (hd : d < 2) (hb : b < 2) (hn : n < c_nruns p + 1 - max b d) (hn' : d ≤ n + b) (ei : h_lay p d (n + d * b) = i) (hg : g < h_nG p d (h_lay p d n)) (h : 0 ≤ ζ) :
    h_coef p i b g 0 / 67108864 * against p d (n + b) (h_tgt p i b g 0) ζ + h_coef p i b g 1 / 67108864 * against p d (n + b) (h_tgt p i b g 1) ζ ≤ against p d n g (back p d n b ζ) := by
  refine le_of_eq_of_le ?_ ((sum_le_sum fun s hs => mul_le_mul_of_nonneg_right (of_defect hp job hd hb hn ei rfl rfl hg s hs) (h s)).trans_eq ?_)
  --> ⊢ … = ∑ i_1 ∈ (auto.layers p).S (h_lay p d (n + b)), (auto.layers p).sg i_1 * (↑(h_coef p i b g 0) / 67108864 * gen p d (h_lay p d (n + b)) (h_tgt p i b g 0) i_1 + ↑(h_coef p i b g 1) / 67108864 * gen p d (h_lay p d (n + b)) (h_tgt p i b g 1) i_1) * ζ i_1
  · simp only [against, Layers.pair, mul_sum, ← sum_add_distrib]; /-> ⊢ ∑ x ∈ …, (↑(h_coef p i b g 0) / 67108864 * ((auto.layers p).sg x * gen p d (h_lay p d (n + b)) (h_tgt p i b g 0) x * ζ x) + ↑(h_coef p i b g 1) / 67108864 * ((auto.layers p).sg x * gen p d (h_lay p d (n + b)) (h_tgt p i b g 1) x * ζ x)) = ∑ i_1 ∈ (auto.layers p).S (h_lay p d (n + b)), … -/ exact sum_congr rfl fun _ _ => by ring
  --> ⊢ ∑ i_1 ∈ (auto.layers p).S (h_lay p d (n + b)), (auto.layers p).sg i_1 * (if d = 0 then (auto.layers p).fwd else (auto.layers p).bwd) i b (gen p d (h_lay p d n) g) i_1 * ζ i_1 = against p d n g (back p d n b ζ)
  rw [← Layers.pair, against, back]
  --> ⊢ (auto.layers p).pair (h_lay p d (n + b)) (… i b (gen p d (h_lay p d n) g)) ζ = (auto.layers p).pair (h_lay p d n) (gen p d (h_lay p d n) g) ((if d = 0 then (auto.layers p).bwd n b else (auto.layers p).fwd (h_lay p 1 (n + b)) b) ζ)
  interval_cases d
  --> hd : 0 < 2;  hn : n < c_nruns p + 1 - max b 0;  hn' : 0 ≤ n + b;  ei : h_lay p 0 (n + 0 * b) = i
  --> hg : g < h_nG p 0 (h_lay p 0 n)
  --> ⊢ (auto.layers p).pair (h_lay p 0 (n + b)) ((if 0 = 0 then (auto.layers p).fwd else (auto.layers p).bwd) i b (gen p 0 (h_lay p 0 n) g)) ζ = (auto.layers p).pair (h_lay p 0 n) (gen p 0 (h_lay p 0 n) g) ((if 0 = 0 then (auto.layers p).bwd n b else …) ζ)
  · obtain rfl : n = i := by simpa [lay0] using ei
    --> ⊢ (auto.layers p).pair (h_lay p 0 (n + b)) (… n b (gen p 0 (h_lay p 0 n) g)) ζ = …
    exact (layers_signed hp (by omega) (by have := runs_pos hp; omega) hb).adjoint.symm
  --> hd : 1 < 2;  hn : n < c_nruns p + 1 - max b 1;  hn' : 1 ≤ n + b;  ei : h_lay p 1 (n + 1 * b) = i
  --> hg : g < h_nG p 1 (h_lay p 1 n)
  --> ⊢ (auto.layers p).pair (h_lay p 1 (n + b)) ((if 1 = 0 then (auto.layers p).fwd else (auto.layers p).bwd) i b (gen p 1 (h_lay p 1 n) g)) ζ = (auto.layers p).pair (h_lay p 1 n) (gen p 1 (h_lay p 1 n) g) ((if 1 = 0 then (auto.layers p).bwd n b else …) ζ)
  · rw [one_mul] at ei
    --> ei : h_lay p 1 (n + b) = i
    rw [ei, Layers.pair_comm]
    --> ⊢ (auto.layers p).pair i ζ … = (auto.layers p).pair (h_lay p 1 n) (gen p 1 (h_lay p 1 n) g) ((if 1 = 0 then (auto.layers p).bwd n b else (auto.layers p).fwd i b) ζ)
    rw [lay1] at ei
    --> ei : 2 * c_nruns p - (n + b) = i
    rw [show h_lay p 1 n = i + b by rw [lay1]; /-> ⊢ 2 * c_nruns p - n = i + b -/ omega]
    --> ⊢ (auto.layers p).pair i ζ (… i b (gen p 1 (i + b) g)) = (auto.layers p).pair (i + b) (gen p 1 (i + b) g) …
    exact (layers_signed hp (by omega) (by omega) hb).adjoint.trans Layers.pair_comm

theorem enter (hd : d < 2) (hn : n < c_nruns p) (hg : g < h_nG p d (h_lay p d n)) (h : 0 ≤ ζ) :
    link p d (n + 1) (g * h_nL p d (h_lay p d (n + 1))) * against p d (n + 1) (g * h_nL p d (h_lay p d (n + 1))) ζ ≤ against p d n g (back p d n 1 ζ) := by
  have : h_dir p (h_lay p d (n + d) + 1) = d ∧ h_lay p d (n + d) + 1 - d = h_lay p d (n + 1) ∧ h_lay p d (n + d) + (1 - d) = h_lay p d (n + 1) := by
    clear hg; unfold h_dir; /-> ⊢ (if c_nruns p < h_lay p d (n + d) + 1 then 1 else 0) = d ∧ … -/ interval_cases d <;> simp [lay0, lay1] <;> omega
  simpa [h_coef, h_tgt, this, link] using close hp job hd one_lt_two (by omega) (by omega) rfl hg h

theorem loop {N} (hd : d < 2) (hn : d ≤ n ∧ n + d ≤ c_nruns p) (e : h_nL p d (h_lay p d n) = N) (hm : m < N) (hg : g * N + m < h_nG p d (h_lay p d n)) (h : 0 ≤ ζ) :
    h_lam p (h_lay p d n) m / 67108864 * against p d n (g * N + m) ζ + (if m + 1 < N then link p d n (g * N + (m + 1)) * against p d n (g * N + (m + 1)) ζ else 0) ≤
      against p d n (g * N + m) (back p d n 0 ζ) := by
  have := dir_lay hd hn.2
  --> this : h_dir p (h_lay p d n) = d
  refine le_of_eq_of_le ?_ (close hp job hd two_pos (by omega) hn.1 rfl hg h)
  --> ⊢ … = ↑(h_coef p (h_lay p d (n + d * 0)) 0 (g * N + m) 0) / 67108864 * against p d (n + 0) (h_tgt p (h_lay p d (n + d * 0)) 0 (g * N + m) 0) ζ + ↑(h_coef p (h_lay p d (n + d * 0)) 0 (g * N + m) 1) / 67108864 * against p d (n + 0) (h_tgt p (h_lay p d (n + d * 0)) 0 (g * N + m) 1) ζ
  rcases lt_or_ge (m + 1) N with c | c <;> simp [h_coef, h_tgt, this, link, e, Nat.mod_eq_of_lt hm, c, not_le_of_gt, not_lt_of_ge, add_assoc]

theorem chain {N j a} (hd : d < 2) (hn : n < c_nruns p) (ej : h_lay p d (n + 1) = j) (e : h_nL p d j = N) (pos : 0 < N) (ha : a = 0 ∨ n + d < c_nruns p) (hg : g < h_nG p d (h_lay p d n)) (h : 0 ≤ ζ) :
    ∑ m ∈ range N, basis p j a m * (256 / 2 ^ h_nu (8 * p + j) m * (h_gscale p d (n + 1) (g * N + m) * against p d (n + 1) (g * N + m) ζ)) ≤
      h_gscale p d n g * against p d n g (back p d n 1 ((back p d (n + 1) 0)^[a] ζ)) := by
  subst ej
  --> e : h_nL p d (h_lay p d (n + 1)) = N
  --> ⊢ ∑ m ∈ range N, ↑(basis p (h_lay p d (n + 1)) a m) * (256 / 2 ^ h_nu (8 * p + h_lay p d (n + 1)) m * …) ≤ …
  have E (m) (hm : m ∈ range N) (y) : 256 / 2 ^ h_nu (8 * p + h_lay p d (n + 1)) m * (h_gscale p d (n + 1) (g * N + m) * y) =
      (h_gscale p d n g * ∏ e ∈ range (m + 1), link p d (n + 1) (g * N + e)) * y := by
    rw [h_gscale, if_neg n.succ_ne_zero]
    --> ⊢ … * (h_gscale p d (n + 1 - 1) ((g * N + m) / h_nL p d (h_lay p d (n + 1))) * h_lift1 p d (h_lay p d (n + 1)) ((g * N + m) / h_nL p d (h_lay p d (n + 1))) ((g * N + m) % h_nL p d (h_lay p d (n + 1))) * y) = …
    simp only [e, div_mod hm, h_lift1, link, h_pow2]; push_cast; /-> ⊢ … * (h_gscale p d n g * (2 ^ h_nu (8 * p + h_lay p d (n + 1)) m / 256 * ∏ x ∈ range (m + 1), 2 ^ h_sexp (h_first p (h_at d (h_lay p d (n + 1))) + (g * N + x)) / 67108864) * y) = (h_gscale p d n g * ∏ x ∈ range (m + 1), 2 ^ h_sexp (h_first p (h_at d (h_lay p d (n + 1))) + (g * N + x)) / 67108864) * y -/ field_simp
  simp +contextual only [E]
  --> ⊢ ∑ x ∈ range N, ↑(basis p (h_lay p d (n + 1)) a x) * ((h_gscale p d n g * ∏ e ∈ range (x + 1), link p d (n + 1) (g * N + e)) * against p d (n + 1) (g * N + x) ζ) ≤ …
  grw [← enter hp job hd hn hg (iter_nn h), e]
  --> ⊢ … ≤ h_gscale p d n g * (link p d (n + 1) (g * N) * against p d (n + 1) (g * N) ((back p d (n + 1) 0)^[a] ζ))
  induction a generalizing ζ with
  --> ha : 0 = 0 ∨ n + d < c_nruns p
  --> ⊢ ∑ x ∈ range N, ↑(basis p (h_lay p d (n + 1)) 0 x) * … ≤ h_gscale p d n g * (link p d (n + 1) (g * N) * against p d (n + 1) (g * N) ((back p d (n + 1) 0)^[0] ζ))
  | zero => simp [basis, apply_ite NNReal.toReal, pos, mul_assoc]
  | succ a ih =>
    --> ih : ∀ {ζ : Ix → ℝ}, a = 0 ∨ n + d < c_nruns p → 0 ≤ ζ → ∑ x ∈ range N, ↑(basis p (h_lay p d (n + 1)) a x) * ((h_gscale p d n g * ∏ e ∈ range (x + 1), link p d (n + 1) (g * N + e)) * against p d (n + 1) (g * N + x) ζ) ≤ h_gscale p d n g * (link p d (n + 1) (g * N) * against p d (n + 1) (g * N) ((back p d (n + 1) 0)^[a] ζ))
    --> ha : a + 1 = 0 ∨ n + d < c_nruns p
    --> ⊢ ∑ x ∈ range N, ↑(basis p (h_lay p d (n + 1)) (a + 1) x) * … ≤ h_gscale p d n g * (link p d (n + 1) (g * N) * against p d (n + 1) (g * N) ((back p d (n + 1) 0)^[a + 1] ζ))
    refine le_trans ?_ (ih (by omega) (back_nn h))
    --> ⊢ … ≤ ∑ x ∈ range N, ↑(basis p (h_lay p d (n + 1)) a x) * ((h_gscale p d n g * ∏ e ∈ range (x + 1), link p d (n + 1) (g * N + e)) * against p d (n + 1) (g * N + x) (back p d (n + 1) 0 ζ))
    rw [basis_succ]
    --> ⊢ ∑ m ∈ range N, ↑(basis p (h_lay p d (n + 1)) a m) * (↑(h_lam p (h_lay p d (n + 1)) m) / 67108864 * ((h_gscale p d n g * ∏ e ∈ range (m + 1), link p d (n + 1) (g * N + e)) * against p d (n + 1) (g * N + m) ζ) + if m + 1 < N then (h_gscale p d n g * ∏ e ∈ range (m + 1 + 1), link p d (n + 1) (g * N + e)) * against p d (n + 1) (g * N + (m + 1)) ζ else 0) ≤ …
    gcongr with m hm
    --> m : ℕ;  hm : m ∈ range N
    --> ⊢ … ≤ (h_gscale p d n g * ∏ e ∈ range (m + 1), link p d (n + 1) (g * N + e)) * against p d (n + 1) (g * N + m) (back p d (n + 1) 0 ζ)
    rw [mem_range] at hm
    --> hm : m < N
    refine le_of_eq_of_le ?_ (mul_le_mul_of_nonneg_left (loop hp job hd (by omega) e hm (by grw [Hdef.count p hp d hd n hn, e, ← Nat.add_one_le_of_lt hg]; simpa [add_mul]) h) (by unfold link; /-> ⊢ 0 ≤ h_gscale p d n g * ∏ e ∈ range (m + 1), ↑(h_pow2 (h_sexp (h_first p (h_at d (h_lay p d (n + 1))) + (g * N + e)))) / 67108864 -/ positivity))
    --> ⊢ … = … * (↑(h_lam p (h_lay p d (n + 1)) m) / 67108864 * against p d (n + 1) (g * N + m) ζ + if m + 1 < N then link p d (n + 1) (g * N + (m + 1)) * against p d (n + 1) (g * N + (m + 1)) ζ else 0)
    rw [prod_range_succ _ (m + 1)]; /-> ⊢ (… + if m + 1 < N then h_gscale p d n g * ((∏ x ∈ range (m + 1), link p d (n + 1) (g * N + x)) * link p d (n + 1) (g * N + (m + 1))) * … else 0) = … -/ split <;> ring

theorem sum_run (hd : d < 2) (hn : n + d ≤ c_nruns p) (h : 0 ≤ ζ) (f) :
    ∑ g ∈ range (h_nG p d (h_lay p d n)), wgt p l (d * c_nruns p + n) (f * h_nG p d (h_lay p d n) + g) * (h_gscale p d n g * against p d n g ζ) ≤
      wgt p l (d * c_nruns p) f * against p d 0 0 (run p d l n ζ) := by
  induction n generalizing ζ with
  --> hn : 0 + d ≤ c_nruns p
  --> ⊢ ∑ g ∈ range (h_nG p d (h_lay p d 0)), ↑(wgt p l (d * c_nruns p + 0) (f * h_nG p d (h_lay p d 0) + g)) * (h_gscale p d 0 g * against p d 0 g ζ) ≤ ↑(wgt p l (d * c_nruns p) f) * against p d 0 0 (run p d l 0 ζ)
  | zero => simp [Hdef.root p hp d hd, gscale_zero, run]
  | succ n ih =>
    --> ih : ∀ {ζ : Ix → ℝ}, n + d ≤ c_nruns p → 0 ≤ ζ → ∑ g ∈ range (h_nG p d (h_lay p d n)), ↑(wgt p l (d * c_nruns p + n) (f * h_nG p d (h_lay p d n) + g)) * (h_gscale p d n g * against p d n g ζ) ≤ ↑(wgt p l (d * c_nruns p) f) * against p d 0 0 (run p d l n ζ)
    --> hn : n + 1 + d ≤ c_nruns p
    --> ⊢ ∑ g ∈ range (h_nG p d (h_lay p d (n + 1))), ↑(wgt p l (d * c_nruns p + (n + 1)) (f * h_nG p d (h_lay p d (n + 1)) + g)) * (h_gscale p d (n + 1) g * against p d (n + 1) g ζ) ≤ ↑(wgt p l (d * c_nruns p) f) * against p d 0 0 (run p d l (n + 1) ζ)
    obtain ⟨e1, lt⟩ : h_order p (d * c_nruns p + n) = h_lay p d (n + 1) ∧ h_lay p d (n + 1) < 2 * c_nruns p + 1 := by
      clear ih; unfold h_order; /-> ⊢ (if d * c_nruns p + n < c_nruns p then d * c_nruns p + n + 1 else 3 * c_nruns p - 1 - (d * c_nruns p + n)) = h_lay p d (n + 1) ∧ … -/ interval_cases d <;> simp only [lay0, lay1] <;> split <;> omega
    have e : h_nL p d (h_lay p d (n + 1)) = h_nlev p (h_lay p d (n + 1)) := by rw [h_nlev, dir_lay hd hn]
    refine le_trans ?_ (ih (by omega) (back_nn (iter_nn h)))
    --> ⊢ … ≤ ∑ g ∈ range (h_nG p d (h_lay p d n)), ↑(wgt p l (d * c_nruns p + n) (f * h_nG p d (h_lay p d n) + g)) * (h_gscale p d n g * against p d n g (back p d n 1 ((back p d (n + 1) 0)^[l.getD (h_lay p d (n + 1) - 1) 0] ζ)))
    rw [Hdef.count p hp d hd n (by omega), sum_blocks, e]
    --> ⊢ ∑ g ∈ range (h_nG p d (h_lay p d n)), ∑ m ∈ range (h_nlev p (h_lay p d (n + 1))), ↑(wgt p l (d * c_nruns p + (n + 1)) (f * (h_nG p d (h_lay p d n) * h_nlev p (h_lay p d (n + 1))) + (g * h_nlev p (h_lay p d (n + 1)) + m))) * (h_gscale p d (n + 1) (g * h_nlev p (h_lay p d (n + 1)) + m) * against p d (n + 1) (g * h_nlev p (h_lay p d (n + 1)) + m) ζ) ≤ …
    refine sum_le_sum fun g hg => ?_
    --> g : ℕ;  hg : g ∈ range (h_nG p d (h_lay p d n))  ⊢ (long)
    grw [← chain hp job hd (by omega) rfl e (Hdef.off p hp _ lt).2.1 (by omega) (mem_range.1 hg) h, mul_sum]
    --> ⊢ … ≤ ∑ i ∈ range (h_nlev p (h_lay p d (n + 1))), … * (↑(basis p (h_lay p d (n + 1)) (l.getD (h_lay p d (n + 1) - 1) 0) i) * (256 / 2 ^ h_nu (8 * p + h_lay p d (n + 1)) i * (h_gscale p d (n + 1) (g * h_nlev p (h_lay p d (n + 1)) + i) * against p d (n + 1) (g * h_nlev p (h_lay p d (n + 1)) + i) ζ)))
    refine sum_le_sum fun m hm => ?_
    --> m : ℕ;  hm : m ∈ range (h_nlev p (h_lay p d (n + 1)))
    --> ⊢ … ≤ … * (↑(basis p (h_lay p d (n + 1)) (l.getD (h_lay p d (n + 1) - 1) 0) m) * (256 / 2 ^ h_nu (8 * p + h_lay p d (n + 1)) m * (h_gscale p d (n + 1) (g * h_nlev p (h_lay p d (n + 1)) + m) * against p d (n + 1) (g * h_nlev p (h_lay p d (n + 1)) + m) ζ)))
    rw [← add_assoc, ← add_assoc, ← mul_assoc f, ← add_mul, wgt, e1]
    simp only [div_mod hm]; simp [mul_assoc]

theorem top : auto.Top p (gen p 1 (2 * c_nruns p) 0) := by
  obtain ⟨r0, r1, -⟩ := (ite_zero.1 ((h_job.eq p).symm.trans job)).1 1 one_lt_two
  --> r0 : 0 < h_root p 1 0;  r1 : h_root p 1 0 ≤ h_root p 1 1
  refine ⟨gen_nn, Nat.cast_pos.2 r0, fun s hs t0 => ?_, fun κ hκ q hq t ht e => Nat.cast_le.2 ?_⟩
  --> s : Ix;  hs : s ∈ (auto.layers p).S (2 * Core.nruns p);  t0 : 0 < s.fst
  --> ⊢ (auto.layers p).bwd (2 * Core.nruns p) 0 (gen p 1 (2 * c_nruns p) 0) s ≤ gen p 1 (2 * c_nruns p) 0 s
  · have pos := runs_pos hp
    --> pos : 0 < c_nruns p
    have R := Hdef.root p hp 1 one_lt_two
    --> R : h_nG p 1 (h_lay p 1 0) = 1 ∧ h_nL p 1 (h_lay p 1 0) = 1 ∧ h_lam p (h_lay p 1 0) 0 = 67108864 ∧ 0 < h_dim (h_nd p 0 1)
    have := of_defect (n := 0) hp job one_lt_two two_pos (by omega) rfl rfl rfl R.1.ge s hs
    --> this : (auto.layers p).sg s * (↑(h_coef p (h_lay p 1 (0 + 1 * 0)) 0 0 0) / 67108864 * gen p 1 (h_lay p 1 (0 + 0)) (h_tgt p (h_lay p 1 (0 + 1 * 0)) 0 0 0) s + ↑(h_coef p (h_lay p 1 (0 + 1 * 0)) 0 0 1) / 67108864 * gen p 1 (h_lay p 1 (0 + 0)) (h_tgt p (h_lay p 1 (0 + 1 * 0)) 0 0 1) s) ≤ (auto.layers p).sg s * (if 1 = 0 then (auto.layers p).fwd else (auto.layers p).bwd) (h_lay p 1 (0 + 1 * 0)) 0 (gen p 1 (h_lay p 1 0) 0) s
    rw [lay1, Nat.sub_zero] at R
    --> R : h_nG p 1 (2 * c_nruns p) = 1 ∧ h_nL p 1 (2 * c_nruns p) = 1 ∧ h_lam p (2 * c_nruns p) 0 = 67108864 ∧ 0 < h_dim (h_nd p 0 1)
    simpa [show (auto.layers p).sg s = -1 from if_neg t0.ne', h_coef, h_tgt, lay1, show h_dir p (2 * c_nruns p) = 1 from if_pos (by omega), R, nruns_eq] using this
  --> κ : ℕ;  hκ : κ < 3;  q : ℕ;  hq : q < 22;  t : ℕ;  ht : t < auto.nT p (2 * Core.nruns p)
  --> e : auto.nd p (2 * Core.nruns p) t = auto.node κ q (2 * Core.nruns q)
  --> ⊢ h_G p (h_pos p 1 (2 * c_nruns p) 0 + h_off p (2 * c_nruns p) ⟨0, 0⟩.fst + ⟨0, 0⟩.snd) ≤ h_G p (h_pos p 1 (2 * c_nruns p) 0 + h_off p (2 * c_nruns p) ⟨t, 0⟩.fst + ⟨t, 0⟩.snd)
  · have := (Hdef.top p hp κ hκ q hq t ht).resolve_right (· e)
    --> this : t < 2
    clear ht; interval_cases t; /-> e : auto.nd p (2 * Core.nruns p) 0 = auto.node κ q (2 * Core.nruns q);  this : 0 < 2  ⊢ … ≤ h_G p (h_pos p 1 (2 * c_nruns p) 0 + h_off p (2 * c_nruns p) ⟨0, 0⟩.fst + ⟨0, 0⟩.snd) -/ exacts [le_rfl, r1]

theorem bottom (h : 0 ≤ ζ) : against p 0 0 0 ζ ≤ h_root p 0 0 * ((back p 0 0 0)^[n] ζ ⟨0, 0⟩ - (back p 0 0 0)^[n] ζ ⟨1, 0⟩) := by
  have R := Hdef.root p hp 0 two_pos
  --> R : h_nG p 0 (h_lay p 0 0) = 1 ∧ h_nL p 0 (h_lay p 0 0) = 1 ∧ h_lam p (h_lay p 0 0) 0 = 67108864 ∧ 0 < h_dim (h_nd p 0 0)
  induction n generalizing ζ with
  --> ih : ∀ {ζ : Ix → ℝ}, 0 ≤ ζ → against p 0 0 0 ζ ≤ ↑(h_root p 0 0) * ((back p 0 0 0)^[n] ζ ⟨0, 0⟩ - (back p 0 0 0)^[n] ζ ⟨1, 0⟩)
  --> ⊢ against p 0 0 0 ζ ≤ ↑(h_root p 0 0) * ((back p 0 0 0)^[n + 1] ζ ⟨0, 0⟩ - (back p 0 0 0)^[n + 1] ζ ⟨1, 0⟩)
  | succ n ih => exact le_trans (by simpa [R] using loop (g := 0) hp job two_pos (by omega) R.2.1 one_pos R.1.ge h) (ih (back_nn h))
  | zero =>
    --> ⊢ against p 0 0 0 ζ ≤ ↑(h_root p 0 0) * ((back p 0 0 0)^[0] ζ ⟨0, 0⟩ - (back p 0 0 0)^[0] ζ ⟨1, 0⟩)
    have low := ok.low p hp 0 (by omega)
    --> low : 2 < auto.nT p 0 ∧ auto.nd p 0 0 = auto.node 0 p 0
    refine (sum_le_sum_of_subset_of_nonpos' (s := {⟨0, 0⟩, ⟨1, 0⟩}) ?_ ?_).trans ?_
    --> ⊢ {⟨0, 0⟩, ⟨1, 0⟩} ⊆ (auto.layers p).S (h_lay p 0 0)
    · exact insert_subset (mem_S.2 ⟨by dsimp [lay0]; omega, R.2.2.2⟩) (singleton_subset_iff.2 (mem_S.2 ⟨by dsimp [lay0]; omega, (Hdef.root p hp 1 one_lt_two).2.2.2⟩))
    --> ⊢ ∀ i ∈ (auto.layers p).S (h_lay p 0 0), i ∉ {⟨0, 0⟩, ⟨1, 0⟩} → (auto.layers p).sg i * gen p 0 (h_lay p 0 0) 0 i * ζ i ≤ 0
    · rintro ⟨t, c⟩ h1 h2
      --> t c : ℕ;  h1 : ⟨t, c⟩ ∈ (auto.layers p).S (h_lay p 0 0);  h2 : ⟨t, c⟩ ∉ {⟨0, 0⟩, ⟨1, 0⟩}
      --> ⊢ (auto.layers p).sg ⟨t, c⟩ * gen p 0 (h_lay p 0 0) 0 ⟨t, c⟩ * ζ ⟨t, c⟩ ≤ 0
      rw [show (auto.layers p).sg ⟨t, c⟩ = -1 from if_neg ?_]
      --> ⊢ -1 * gen p 0 (h_lay p 0 0) 0 ⟨t, c⟩ * ζ ⟨t, c⟩ ≤ 0
      · simpa using mul_nonneg (gen_nn _) (h _)
      --> ⊢ ¬⟨t, c⟩.fst = 0
      rintro (rfl : t = 0)
      --> h1 : ⟨0, c⟩ ∈ (auto.layers p).S (h_lay p 0 0);  h2 : ⟨0, c⟩ ∉ {⟨0, 0⟩, ⟨1, 0⟩}  ⊢ False
      simp [lay0, mem_S, low, ok.first, hp] at h1 h2; /-> h1 : 0 < auto.nT p 0 ∧ c = 0;  h2 : ¬c = 0 -/ omega
    --> ⊢ ∑ i ∈ {⟨0, 0⟩, ⟨1, 0⟩}, (auto.layers p).sg i * gen p 0 (h_lay p 0 0) 0 i * ζ i ≤ …
    · have := mul_le_mul_of_nonneg_right (Nat.cast_le.2 ((ite_zero.1 ((h_job.eq p).symm.trans job)).1 0 two_pos).2.1) (h ⟨1, 0⟩)
      --> this : ↑(h_root p 0 0) * ζ ⟨1, 0⟩ ≤ ↑(h_root p 0 1) * ζ ⟨1, 0⟩
      simp [layers, gen, h_root] at this ⊢
      --> this : ↑(h_G p (h_pos p 0 (h_lay p 0 0) 0 + h_off p (h_lay p 0 0) 0)) * ζ ⟨1, 0⟩ ≤ ↑(h_G p (h_pos p 0 (h_lay p 0 0) 0 + h_off p (h_lay p 0 0) 1)) * ζ ⟨1, 0⟩
      --> ⊢ ↑(h_G p (h_pos p 0 (h_lay p 0 0) 0 + h_off p (h_lay p 0 0) 0)) * ζ ⟨0, 0⟩ ≤ ↑(h_G p (h_pos p 0 (h_lay p 0 0) 0 + h_off p (h_lay p 0 0) 0)) * (ζ ⟨0, 0⟩ - ζ ⟨1, 0⟩) + ↑(h_G p (h_pos p 0 (h_lay p 0 0) 0 + h_off p (h_lay p 0 0) 1)) * ζ ⟨1, 0⟩
      linear_combination this

theorem dominated (hl : Core.Valid (p, l)) (ne : (p, l) ≠ Core.s0) (a) : h_root p 1 0 * Core.Jop source (p, l) ≤
    auto.val p (gen p 1 (2 * c_nruns p) 0) 0 (a :: l) ⟨0, 0⟩ - auto.val p (gen p 1 (2 * c_nruns p) 0) 0 (a :: l) ⟨1, 0⟩ := by
  replace hl : l.length + 1 = 2 * c_nruns p := hl
  obtain ⟨R, H⟩ := ite_zero.1 ((h_job.eq p).symm.trans job)
  --> R : ∀ h_d < 2, 0 < h_root p h_d 0 ∧ h_root p h_d 0 ≤ h_root p h_d 1 ∧ ∀ h_g < h_nG p h_d (h_runs p), 2 ^ h_ex p h_d h_g ≤ h_room p h_d h_g
  replace H := sum_eq_zero_iff.1 (Nat.eq_zero_of_add_eq_zero_left (Nat.eq_zero_of_add_eq_zero_right H))
  --> H : ∀ i ∈ range (h_nG p 0 (h_runs p) / 4 + 1), ∑ h_z ∈ range (4 * h_nG p 1 (h_runs p)), h_meet p (4 * i + h_z % 4) (h_z / 4) = 0
  obtain ⟨r0, -, x0⟩ := R 0 two_pos
  --> r0 : 0 < h_root p 0 0;  x0 : ∀ h_g < h_nG p 0 (h_runs p), 2 ^ h_ex p 0 h_g ≤ h_room p 0 h_g
  obtain ⟨r1, -, x1⟩ := R 1 one_lt_two
  --> r1 : 0 < h_root p 1 0;  x1 : ∀ h_g < h_nG p 1 (h_runs p), 2 ^ h_ex p 1 h_g ≤ h_room p 1 h_g
  let V (i) := auto.val p (gen p 1 (2 * c_nruns p) 0) (i + 1) (l.drop i)
  have V0 (i) : 0 ≤ back p 0 i 1 (V i) := back_nn (val_nn gen_nn)
  have eV {i} (hi : i < l.length) : V i = (back p 0 (i + 1) 0)^[l.getD i 0] (back p 0 (i + 1) 1 (V (i + 1))) := by
    unfold V; rw [List.drop_eq_getElem_cons hi, List.getD_eq_getElem _ _ hi]; /-> ⊢ auto.val p (gen p 1 (2 * c_nruns p) 0) (i + 1) (l[i] :: List.drop (i + 1) l) = (back p 0 (i + 1) 0)^[l[i]] (back p 0 (i + 1) 1 (auto.val p (gen p 1 (2 * c_nruns p) 0) (i + 1 + 1) (List.drop (i + 1) l))) -/ rfl
  have e0 (n) (hn : n ≤ c_nruns p) : run p 0 l n (back p 0 n 1 (V n)) = back p 0 0 1 (V 0) := by
    induction n with
    --> hn : 0 ≤ c_nruns p  ⊢ run p 0 l 0 (back p 0 0 1 (V 0)) = back p 0 0 1 (V 0)
    | zero => rfl
    --> ih : n ≤ c_nruns p → run p 0 l n (back p 0 n 1 (V n)) = back p 0 0 1 (V 0);  hn : n + 1 ≤ c_nruns p
    --> ⊢ run p 0 l (n + 1) (back p 0 (n + 1) 1 (V (n + 1))) = back p 0 0 1 (V 0)
    | succ n ih => rw [← ih (by omega), @eV n (by omega)]; /-> ⊢ … = run p 0 l n (back p 0 n 1 ((back p 0 (n + 1) 0)^[l.getD n 0] (back p 0 (n + 1) 1 (V (n + 1))))) -/ rfl
  have e1 (n) : ∀ i ξ, i + n = l.length → against p 1 0 0 (run p 1 l n (back p 1 n 1 ξ)) = (auto.layers p).pair i ξ (back p 0 i 1 (V i)) := by
    clear * - hl hp eV
    induction n <;> intro i ξ e <;> refine .trans ?_ (layers_signed hp (by omega) (by omega) one_lt_two).adjoint.symm <;> rw [back, lay1, show 2 * c_nruns p - _ = i by omega]
    --> i : ℕ;  ξ : Ix → ℝ;  e : i + 0 = l.length
    --> ⊢ against p 1 0 0 (run p 1 l 0 ((if 1 = 0 then (auto.layers p).bwd 0 1 else (auto.layers p).fwd i 1) ξ)) = (auto.layers p).pair (i + 1) ((auto.layers p).fwd i 1 ξ) (V i)
    · subst e; simp only [V, List.drop_length, hl]; /-> ⊢ against p 1 0 0 (run p 1 l 0 ((if 1 = 0 then (auto.layers p).bwd 0 1 else (auto.layers p).fwd l.length 1) ξ)) = (auto.layers p).pair (2 * c_nruns p) ((auto.layers p).fwd l.length 1 ξ) (auto.val p (gen p 1 (2 * c_nruns p) 0) (2 * c_nruns p) []) -/ exact Layers.pair_comm
    --> a✝ : ∀ (i : ℕ) (ξ : Ix → ℝ), i + n✝ = l.length → against p 1 0 0 (run p 1 l n✝ (back p 1 n✝ 1 ξ)) = (auto.layers p).pair i ξ (back p 0 i 1 (V i))
    --> i : ℕ;  ξ : Ix → ℝ;  e : i + (n✝ + 1) = l.length
    --> ⊢ against p 1 0 0 (run p 1 l (n✝ + 1) ((if 1 = 0 then (auto.layers p).bwd (n✝ + 1) 1 else (auto.layers p).fwd i 1) ξ)) = (auto.layers p).pair (i + 1) ((auto.layers p).fwd i 1 ξ) (V i)
    rename_i n ih
    --> ih : ∀ (i : ℕ) (ξ : Ix → ℝ), i + n = l.length → against p 1 0 0 (run p 1 l n (back p 1 n 1 ξ)) = (auto.layers p).pair i ξ (back p 0 i 1 (V i))
    --> e : i + (n + 1) = l.length
    --> ⊢ against p 1 0 0 (run p 1 l (n + 1) ((if 1 = 0 then (auto.layers p).bwd (n + 1) 1 else (auto.layers p).fwd i 1) ξ)) = …
    rw [run, ih (i + 1) _ (by omega), @eV i (by omega), back, lay1, show 2 * c_nruns p - (n + 1) = i + 1 by omega]
    --> ⊢ (auto.layers p).pair (i + 1) ((if 1 = 0 then (auto.layers p).bwd (n + 1) 0 else (auto.layers p).fwd (i + 1) 0)^[l.getD (i + 1 - 1) 0] …) (back p 0 (i + 1) 1 (V (i + 1))) = (auto.layers p).pair (i + 1) ((auto.layers p).fwd i 1 ξ) ((back p 0 (i + 1) 0)^[l.getD i 0] (back p 0 (i + 1) 1 (V (i + 1))))
    simp only [one_ne_zero, if_false, Nat.add_sub_cancel]
    --> ⊢ (auto.layers p).pair (i + 1) (((auto.layers p).fwd (i + 1) 0)^[l.getD i 0] ((auto.layers p).fwd i 1 ξ)) (back p 0 (i + 1) 1 (V (i + 1))) = …
    generalize (auto.layers p).fwd i 1 ξ = ξ
    --> ⊢ (auto.layers p).pair (i + 1) (… ξ) (back p 0 (i + 1) 1 (V (i + 1))) = (auto.layers p).pair (i + 1) ξ …
    induction l.getD i 0 generalizing ξ with
    --> ⊢ (auto.layers p).pair (i + 1) (((auto.layers p).fwd (i + 1) 0)^[0] ξ) (back p 0 (i + 1) 1 (V (i + 1))) = (auto.layers p).pair (i + 1) ξ ((back p 0 (i + 1) 0)^[0] (back p 0 (i + 1) 1 (V (i + 1))))
    | zero => rfl
    --> ih : ∀ (ξ : Ix → ℝ), (auto.layers p).pair (i + 1) (((auto.layers p).fwd (i + 1) 0)^[a] ξ) (back p 0 (i + 1) 1 (V (i + 1))) = (auto.layers p).pair (i + 1) ξ ((back p 0 (i + 1) 0)^[a] (back p 0 (i + 1) 1 (V (i + 1))))
    --> ⊢ (auto.layers p).pair (i + 1) (((auto.layers p).fwd (i + 1) 0)^[a + 1] ξ) (back p 0 (i + 1) 1 (V (i + 1))) = (auto.layers p).pair (i + 1) ξ ((back p 0 (i + 1) 0)^[a + 1] (back p 0 (i + 1) 1 (V (i + 1))))
    | succ a ih => rw [Function.iterate_succ_apply, ih, Function.iterate_succ_apply']; /-> ⊢ (auto.layers p).pair (i + 1) ((auto.layers p).fwd (i + 1) 0 ξ) ((back p 0 (i + 1) 0)^[a] (back p 0 (i + 1) 1 (V (i + 1)))) = (auto.layers p).pair (i + 1) ξ (back p 0 (i + 1) 0 ((back p 0 (i + 1) 0)^[a] (back p 0 (i + 1) 1 (V (i + 1))))) -/ exact (layers_signed (i := i + 1) hp (by omega) (by omega) two_pos).adjoint.symm
  refine le_of_mul_le_mul_left (le_trans ?_ (bottom (n := a) hp job (V0 0))) (Nat.cast_pos.2 r0)
  --> ⊢ ↑(h_root p 0 0) * (↑(h_root p 1 0) * Core.Jop source (p, l)) ≤ against p 0 0 0 ((auto.layers p).bwd 0 1 (Gap.fold (auto.layers p).bwd (gen p 1 (2 * c_nruns p) 0) (0 + 1) l))
  have := sum_run (l := l) (n := c_nruns p) hp job two_pos le_rfl (V0 (c_nruns p)) 0
  --> this : ∑ g ∈ range (h_nG p 0 (h_lay p 0 (c_nruns p))), ↑(wgt p l (0 * c_nruns p + c_nruns p) (0 * h_nG p 0 (h_lay p 0 (c_nruns p)) + g)) * (h_gscale p 0 (c_nruns p) g * against p 0 (c_nruns p) g (back p 0 (c_nruns p) 1 (V (c_nruns p)))) ≤ ↑(wgt p l (0 * c_nruns p) 0) * against p 0 0 0 (run p 0 l (c_nruns p) (back p 0 (c_nruns p) 1 (V (c_nruns p))))
  simp only [zero_mul, zero_add, e0 _ le_rfl, wgt, NNReal.coe_one, one_mul] at this
  --> this : ∑ x ∈ …, ↑(wgt p l (c_nruns p) x) * (h_gscale p 0 (c_nruns p) x * against p 0 (c_nruns p) x …) ≤ against p 0 0 0 (back p 0 0 1 (V 0))
  refine le_trans ?_ this
  --> ⊢ … ≤ ∑ x ∈ range (h_nG p 0 (h_lay p 0 (c_nruns p))), ↑(wgt p l (c_nruns p) x) * (h_gscale p 0 (c_nruns p) x * against p 0 (c_nruns p) x (back p 0 (c_nruns p) 1 (V (c_nruns p))))
  grw [(le_div_iff₀ (by positivity)).2 (source_le hp job), Job.width p hp, sum_div, mul_sum, mul_sum, sum_blocks]
  --> ⊢ ∑ g ∈ range (h_nG p 0 (c_nruns p)), ∑ m ∈ range (h_nG p 1 (c_nruns p)), ↑(h_root p 0 0) * (↑(h_root p 1 0) * (↑(wgt p l (2 * c_nruns p - 1) (g * h_nG p 1 (c_nruns p) + m)) * (2 ^ h_vshift p * (↑(expansion p (2 * c_nruns p - 2) (h_order p (2 * c_nruns p - 2)) (c_nruns p + 1) (g * h_nG p 1 (c_nruns p) + m)) / 262144)) / 2 ^ h_ampexp)) ≤ …
  refine sum_le_sum fun g hg => ?_
  --> g : ℕ;  hg : g ∈ range (h_nG p 0 (c_nruns p))
  --> ⊢ … ≤ ↑(wgt p l (c_nruns p) g) * (h_gscale p 0 (c_nruns p) g * against p 0 (c_nruns p) g …)
  obtain ⟨k, ek⟩ := Nat.exists_eq_add_one.2 (runs_pos hp)
  --> k : ℕ;  ek : c_nruns p = k + 1
  have el : h_lay p 1 (k + 1) = c_nruns p := by rw [lay1]; /-> ⊢ 2 * c_nruns p - (k + 1) = c_nruns p -/ omega
  have eG := Hdef.count p hp 1 one_lt_two k (by omega)
  --> eG : h_nG p 1 (h_lay p 1 (k + 1)) = h_nG p 1 (h_lay p 1 k) * h_nL p 1 (h_lay p 1 (k + 1))
  rw [el, (Hdef.mid.2 p hp).1, mul_one] at eG
  --> eG : h_nG p 1 (c_nruns p) = h_nG p 1 (h_lay p 1 k)
  have := sum_run (l := l) (n := k) (ζ := back p 1 k 1 (gen p 0 (c_nruns p) g)) hp job one_lt_two ek.ge (back_nn gen_nn) g
  --> this : ∑ g_1 ∈ range (h_nG p 1 (h_lay p 1 k)), ↑(wgt p l (1 * c_nruns p + k) (g * h_nG p 1 (h_lay p 1 k) + g_1)) * (h_gscale p 1 k g_1 * against p 1 k g_1 (back p 1 k 1 (gen p 0 (c_nruns p) g))) ≤ ↑(wgt p l (1 * c_nruns p) g) * against p 1 0 0 (run p 1 l k (back p 1 k 1 (gen p 0 (c_nruns p) g)))
  rw [e1 k (c_nruns p) _ (by omega), one_mul, ← eG, show c_nruns p + k = 2 * c_nruns p - 1 by omega] at this
  --> this : ∑ g_1 ∈ range (h_nG p 1 (c_nruns p)), ↑(wgt p l (2 * c_nruns p - 1) (g * h_nG p 1 (c_nruns p) + g_1)) * … ≤ ↑(wgt p l (c_nruns p) g) * (auto.layers p).pair (c_nruns p) (gen p 0 (c_nruns p) g) (back p 0 (c_nruns p) 1 (V (c_nruns p)))
  grw [mul_left_comm, against, lay0, ← this, mul_sum]
  --> ⊢ … ≤ ∑ i ∈ range (h_nG p 1 (c_nruns p)), h_gscale p 0 (c_nruns p) g * (↑(wgt p l (2 * c_nruns p - 1) (g * h_nG p 1 (c_nruns p) + i)) * (h_gscale p 1 k i * against p 1 k i (back p 1 k 1 (gen p 0 (c_nruns p) g))))
  refine sum_le_sum fun z hz => ?_
  --> z : ℕ;  hz : z ∈ range (h_nG p 1 (c_nruns p))
  --> ⊢ ↑(h_root p 0 0) * (↑(h_root p 1 0) * (↑(wgt p l (2 * c_nruns p - 1) (g * h_nG p 1 (c_nruns p) + z)) * (2 ^ h_vshift p * (↑(expansion p (2 * c_nruns p - 2) (h_order p (2 * c_nruns p - 2)) (c_nruns p + 1) (g * h_nG p 1 (c_nruns p) + z)) / 262144)) / 2 ^ h_ampexp)) ≤ h_gscale p 0 (c_nruns p) g * (↑(wgt p l (2 * c_nruns p - 1) (g * h_nG p 1 (c_nruns p) + z)) * (h_gscale p 1 k z * against p 1 k z …))
  by_cases pos : 0 < p + g
  swap
  --> pos : ¬0 < p + g
  · obtain ⟨rfl, rfl⟩ : p = 0 ∧ g = 0 := by omega
    obtain rfl : z = 0 := by simpa [eG, ← Nat.succ.inj ek, Hdef.root] using hz
    obtain ⟨_ | c, rfl⟩ := List.length_eq_one_iff.1 (Nat.succ.inj hl)
    --> ne : (0, [0]) ≠ Core.s0;  hl : [0].length + 1 = 2 * c_nruns 0
    --> eV : ∀ {i : ℕ}, i < [0].length → V i = (back 0 0 (i + 1) 0)^[[0].getD i 0] (back 0 0 (i + 1) 1 (V (i + 1)))
    --> e0 : ∀ n ≤ c_nruns 0, run 0 0 [0] n (back 0 0 n 1 (V n)) = back 0 0 0 1 (V 0)
    --> e1 : ∀ (n i : ℕ) (ξ : Ix → ℝ), i + n = [0].length → against 0 1 0 0 (run 0 1 [0] n (back 0 1 n 1 ξ)) = …
    --> this✝ : ∑ x ∈ …, ↑(wgt 0 [0] (c_nruns 0) x) * … ≤ …
    --> this : ∑ g ∈ range (h_nG 0 1 (c_nruns 0)), ↑(wgt 0 [0] (2 * c_nruns 0 - 1) (0 * h_nG 0 1 (c_nruns 0) + g)) * … ≤ ↑(wgt 0 [0] (c_nruns 0) 0) * …
    --> ⊢ (long)
    exacts [(ne rfl).elim, by simp only [show wgt 0 [c + 1] (2 * c_nruns 0 - 1) 0 = 0 by simp [c_nruns, wgt, h_order, basis, Hdef.mid.1], zero_mul, add_zero, NNReal.coe_zero, zero_div, mul_zero, le_rfl]]
  --> pos : 0 < p + g
  have lt := And.intro (mem_range.1 hg) (mem_range.1 hz)
  --> lt : g < h_nG p 0 (c_nruns p) ∧ z < h_nG p 1 (c_nruns p)
  replace H := sum_eq_zero_iff.1 (H (g / 4) (by clear * - lt; simp [h_runs]; omega)) (z * 4 + g % 4) (by clear * - lt; simp [h_runs]; /-> ⊢ z * 4 + g % 4 < 4 * h_nG p 1 (c_nruns p) -/ omega)
  --> H : h_meet p (4 * (g / 4) + (z * 4 + g % 4) % 4) ((z * 4 + g % 4) / 4) = 0
  simp only [div_mod (mem_range.2 (g.mod_lt four_pos)), Nat.div_add_mod] at H
  --> H : h_meet p g z = 0
  have c := chain (ζ := gen p 0 (c_nruns p) g) hp job one_lt_two (by omega) el (Hdef.mid.2 p hp).1 one_pos (.inl rfl) (eG ▸ mem_range.1 hz) gen_nn
  --> c : ∑ m ∈ range 1, ↑(basis p (c_nruns p) 0 m) * (256 / 2 ^ h_nu (8 * p + c_nruns p) m * (h_gscale p 1 (k + 1) (z * 1 + m) * against p 1 (k + 1) (z * 1 + m) (gen p 0 (c_nruns p) g))) ≤ h_gscale p 1 k z * against p 1 k z (back p 1 k 1 ((back p 1 (k + 1) 0)^[0] (gen p 0 (c_nruns p) g)))
  rw [sum_range_one, against, el, ← ek, mul_one, add_zero, Function.iterate_zero, id] at c
  --> c : ↑(basis p (c_nruns p) 0 0) * (256 / 2 ^ h_nu (8 * p + c_nruns p) 0 * (h_gscale p 1 (c_nruns p) z * (auto.layers p).pair (c_nruns p) (gen p 1 (c_nruns p) z) (gen p 0 (c_nruns p) g))) ≤ h_gscale p 1 k z * against p 1 k z (back p 1 k 1 (gen p 0 (c_nruns p) g))
  exact rescale r0 r1 (x0 g (mem_range.1 hg)) (x1 z (mem_range.1 hz)) (of_mid hp (ite_eq_right_iff.1 H ⟨pos, lt.1⟩)) ((one_mul _).ge.trans c) sign.h_gscale sign.h_gscale

end

end Err
end

section -- Err.Op
namespace Err

open Finset Circ PowerSeries Numerics
open scoped ENNReal NNReal

noncomputable section

open h_wordnorm h_wordnorm.h_peak

variable {r w sp d i n z : ℕ} {x : ℝ} {κ κ' T T' : ℕ → ℕ} {o : List ℕ} {f : List ℕ → ℝ≥0∞}

def weight (x : ℝ) (n : ℕ) (κ T : ℕ → ℕ) (l : List ℕ) : ℝ≥0∞ :=
  .ofReal (tensor (fun j a => mass x (κ j) a * h_rate (T j) ^ (a - k_off (κ j))) (List.range n) l)

theorem weight_eq (hx : 0 < x) : weight x n κ T = tensor (fun j a => .ofReal (mass x (κ j) a * h_rate (T j) ^ (a - k_off (κ j)))) (List.range n) :=
  funext fun _ => ofReal_tensor fun _ _ _ => by positivity

theorem valid_iff : Valid ((List.range n).map κ) o ↔ n = o.length ∧ ∀ j < n, k_off (κ j) ≤ o.getD j 0 := by
  simp +contextual [Valid, List.forall₂_iff_get]

theorem valid_of_weight (h : weight x n κ T o ≠ 0) : Valid ((List.range n).map κ) o :=
  List.forall₂_map_left_iff.2 <| (tensor_ne_zero (ENNReal.ofReal_ne_zero_iff.1 h).ne').imp fun _ _ h => (ite_ne_right_iff.1 (left_ne_zero_of_mul h)).1

variable [Gain]

theorem logu_neg : h_logu < 0 := div_neg_of_neg_of_pos (Real.log_neg Gain.x.1 Gain.x.2) (by simp)

theorem rate_anti (h : i ≤ n) : h_rate n ≤ h_rate i := Real.exp_le_exp.2 (mul_le_mul_of_nonpos_left (by gcongr) logu_neg.le)

theorem upow_le (e) : h_upow e ≤ 1 := Real.exp_le_one_iff.2 (mul_nonpos_of_nonpos_of_nonneg logu_neg.le e.cast_nonneg)

theorem ratio_nn {e} : 0 ≤ h_upow e ^ n / (1 - h_upow e) := div_nonneg (by positivity) (sub_nonneg.2 (upow_le e))

theorem sign.h_rest : 0 ≤ h_rest r w sp n d i z := prod_nonneg fun _ _ => ite_nonneg ratio_nn zero_le_one

def ser (e : ℕ) := beyond (h_upow e).toNNReal

theorem conv_eq (n l) : h_conv' r w sp d i l n = (coeff l (∏ k ∈ range n, if h_marks w k d = i then ser (h_share r w sp k d) 0 else 1) : ℝ≥0) := by
  induction n generalizing l with
  --> ⊢ h_conv' r w sp d i l 0 = ↑((coeff l) (∏ k ∈ range 0, …))
  | zero => rw [h_conv'.eq]; /-> ⊢ (if 0 = 0 then ↑(1 - l) else if h_marks w (0 - 1) d ≠ i then h_conv' r w sp d i l (0 - 1) else if l = 0 then 0 else h_upow (h_share r w sp (0 - 1) d) * (h_conv' r w sp d i (l - 1) 0 + h_conv' r w sp d i (l - 1) (0 - 1))) = … -/ cases l <;> simp
  | succ n ih =>
    --> ih : ∀ (l : ℕ), h_conv' r w sp d i l n = ↑((coeff l) (∏ k ∈ range n, if h_marks w k d = i then ser (h_share r w sp k d) 0 else 1))
    --> ⊢ h_conv' r w sp d i l (n + 1) = ↑((coeff l) (∏ k ∈ range (n + 1), …))
    rw [prod_range_succ_comm]
    --> ⊢ h_conv' r w sp d i l (n + 1) = ↑((coeff l) ((if h_marks w n d = i then ser (h_share r w sp n d) 0 else 1) * ∏ x ∈ range n, if h_marks w x d = i then ser (h_share r w sp x d) 0 else 1))
    generalize Finset.prod (M := ℝ≥0⟦X⟧) .. = G at ih ⊢
    --> G : ℝ≥0
    split_ifs with h
    --> h : h_marks w n d = i  ⊢ h_conv' r w sp d i l (n + 1) = ↑((coeff l) (ser (h_share r w sp n d) 0 * …))
    · induction l <;> rw [h_conv'.eq] <;> simp [*, ser, beyond, mul_assoc, geo_mul, (sign.h_upow _).le]
    --> h : ¬h_marks w n d = i  ⊢ h_conv' r w sp d i l (n + 1) = ↑((coeff l) (1 * …))
    · rw [h_conv'.eq]; /-> ⊢ (if n + 1 = 0 then ↑(1 - l) else if h_marks w (n + 1 - 1) d ≠ i then h_conv' r w sp d i l (n + 1 - 1) else if l = 0 then 0 else h_upow (h_share r w sp (n + 1 - 1) d) * (h_conv' r w sp d i (l - 1) (n + 1) + h_conv' r w sp d i (l - 1) (n + 1 - 1))) = … -/ simp [h, ih]

theorem sign.h_conv' : 0 ≤ h_conv' r w sp d i z n := by rw [conv_eq]; /-> ⊢ 0 ≤ ↑((coeff z) (∏ k ∈ range n, if h_marks w k d = i then ser (h_share r w sp k d) 0 else 1)) -/ positivity

theorem sign.h_factor : 0 ≤ h_factor r w sp n d i z := by unfold h_wordnorm.h_factor h_peak; positivity

theorem sign.h_side : 0 ≤ h_side r w sp d := by unfold h_wordnorm.h_side; /-> ⊢ 0 ≤ if h_marks w (k_wlen w) d = h_arity (h_rop r) d + 1 then ∏ h_i ∈ range (h_arity (h_rop r) d + 2), h_wordnorm.h_factor r w sp (k_wlen w) d h_i (h_main r w sp (k_wlen w) d h_i) else 0 -/ positivity

theorem le_peak {o L l} (h : h_peak r w sp n d i o L ≠ 0) (hl : o ≤ l) : h_conv' r w sp d i l n ≤ h_peak r w sp n d i o L := by
  replace h := (ite_ne_right_iff.1 h).1
  --> h : ∀ h_k < n + 1, h_conv' r w sp d i (o + L + 1) h_k ≤ h_conv' r w sp d i (o + L) h_k
  have mono (j) : ∀ k < n + 1, h_conv' r w sp d i (o + L + j + 1) k ≤ h_conv' r w sp d i (o + L + j) k := by
    refine j.rec h fun j ih k hk => ?_
    --> ih : ∀ k < n + 1, h_conv' r w sp d i (o + L + j + 1) k ≤ h_conv' r w sp d i (o + L + j) k;  k : ℕ
    --> hk : k < n + 1  ⊢ h_conv' r w sp d i (o + L + j.succ + 1) k ≤ h_conv' r w sp d i (o + L + j.succ) k
    induction k <;> rw [h_conv'.eq, h_conv'.eq _ _ _ _ _ (o + L + j.succ)]
    --> hk : 0 < n + 1  ⊢ (long)
    · simp [← add_assoc]
    --> a✝ : n✝ < n + 1 → h_conv' r w sp d i (o + L + j.succ + 1) n✝ ≤ h_conv' r w sp d i (o + L + j.succ) n✝
    --> hk : n✝ + 1 < n + 1  ⊢ (long)
    rename_i k ik
    --> ik : k < n + 1 → h_conv' r w sp d i (o + L + j.succ + 1) k ≤ h_conv' r w sp d i (o + L + j.succ) k
    --> hk : k + 1 < n + 1  ⊢ (long)
    simp only [k.succ_ne_zero, ← add_assoc, Nat.add_one_ne_zero, Nat.succ_eq_add_one, if_false, Nat.add_sub_cancel] at ik ⊢
    --> ik : k < n + 1 → h_conv' r w sp d i (o + L + j + 1 + 1) k ≤ h_conv' r w sp d i (o + L + j + 1) k
    --> ⊢ (if h_marks w k d ≠ i then h_conv' r w sp d i (o + L + j + 1 + 1) k else h_upow (h_share r w sp k d) * (h_conv' r w sp d i (o + L + j + 1) (k + 1) + h_conv' r w sp d i (o + L + j + 1) k)) ≤ if h_marks w k d ≠ i then h_conv' r w sp d i (o + L + j + 1) k else h_upow (h_share r w sp k d) * (h_conv' r w sp d i (o + L + j) (k + 1) + h_conv' r w sp d i (o + L + j) k)
    split
    --> h✝ : h_marks w k d ≠ i
    --> ⊢ h_conv' r w sp d i (o + L + j + 1 + 1) k ≤ h_conv' r w sp d i (o + L + j + 1) k
    exacts [ik (by omega), by gcongr <;> exact ih _ (by omega)]
  obtain ⟨l, rfl⟩ := Nat.exists_eq_add_of_le hl
  --> hl : o ≤ o + l  ⊢ h_conv' r w sp d i (o + l) n ≤ h_peak r w sp n d i o L
  rw [h_peak, if_pos h, eq_sum_range_sub (fun l => h_conv' r w sp d i (o + l) n) l]
  --> ⊢ h_conv' r w sp d i (o + 0) n + ∑ i_1 ∈ range l, (h_conv' r w sp d i (o + (i_1 + 1)) n - h_conv' r w sp d i (o + i_1) n) ≤ h_conv' r w sp d i o n + ∑ h_l ∈ range L, max 0 (h_conv' r w sp d i (o + h_l + 1) n - h_conv' r w sp d i (o + h_l) n)
  refine add_le_add le_rfl ((sum_le_sum fun _ _ => le_max_right 0 _).trans ?_)
  --> ⊢ ∑ i_1 ∈ range l, max 0 … ≤ …
  grw [sum_le_sum_of_subset_of_nonneg (range_mono (l.le_add_left L)) fun _ _ _ => le_max_left .., sum_range_add]
  --> ⊢ ∑ x ∈ range L, max 0 (h_conv' r w sp d i (o + (x + 1)) n - h_conv' r w sp d i (o + x) n) + ∑ x ∈ range l, max 0 (h_conv' r w sp d i (o + (L + x + 1)) n - h_conv' r w sp d i (o + (L + x)) n) ≤ …
  simp [← add_assoc, mono]

theorem total_rest (h : h_rest r w sp n d i z ≠ 0) :
    total (∏ k ∈ range n, if h_marks w k d = i ∧ k ≠ z then ser (h_share r w sp k d) (h_low r w sp k d) else 1) = .ofReal (h_rest r w sp n d i z) := by
  rw [map_prod, h_rest, ENNReal.ofReal_prod_of_nonneg fun _ _ => ite_nonneg ratio_nn zero_le_one]
  --> ⊢ ∏ x ∈ range n, total (if h_marks w x d = i ∧ x ≠ z then ser (h_share r w sp x d) (h_low r w sp x d) else 1) = ∏ i_1 ∈ range n, ENNReal.ofReal (if h_marks w i_1 d = i ∧ i_1 ≠ z then h_upow (h_share r w sp i_1 d) ^ (h_low r w sp i_1 d + 1) / (1 - h_upow (h_share r w sp i_1 d)) else 1)
  refine prod_congr rfl fun k hk => ?_
  --> k : ℕ;  hk : k ∈ range n
  --> ⊢ total (if h_marks w k d = i ∧ k ≠ z then ser (h_share r w sp k d) (h_low r w sp k d) else 1) = ENNReal.ofReal (if h_marks w k d = i ∧ k ≠ z then h_upow (h_share r w sp k d) ^ (h_low r w sp k d + 1) / (1 - h_upow (h_share r w sp k d)) else 1)
  have := prod_ne_zero_iff.1 h k hk
  --> this : (if h_marks w k d = i ∧ k ≠ z then h_upow (h_share r w sp k d) ^ (h_low r w sp k d + 1) / (1 - h_upow (h_share r w sp k d)) else 1) ≠ 0
  split_ifs at this ⊢
  --> h✝ : h_marks w k d = i ∧ k ≠ z
  --> this : h_upow (h_share r w sp k d) ^ (h_low r w sp k d + 1) / (1 - h_upow (h_share r w sp k d)) ≠ 0
  --> ⊢ total (ser (h_share r w sp k d) (h_low r w sp k d)) = ENNReal.ofReal (… / (1 - h_upow (h_share r w sp k d)))
  · rw [ser, total_beyond] <;> rw [Real.coe_toNNReal _ (by positivity)]
    --> ⊢ h_upow (h_share r w sp k d) < 1
    exact (upow_le _).lt_of_ne fun e => by simp [e] at this
  --> h✝ : ¬(h_marks w k d = i ∧ k ≠ z);  this : 1 ≠ 0  ⊢ total 1 = ENNReal.ofReal 1
  · simp

abbrev ruleWeight (x : ℝ) (r d : ℕ) := weight x (h_arity (h_rop r) d) (h_opkind (h_rop r) d) (h_rT r d)

abbrev ruleKinds (r d : ℕ) := (List.range (h_arity (h_rop r) d)).map (h_opkind (h_rop r) d)

def schur (r w sp d : ℕ) : List ℕ → ℝ≥0∞ := tensor (fun k a => ((coeff a (ser (h_share r w sp k d) (h_low r w sp k d)) : ℝ≥0) : ℝ≥0∞)) (List.range (k_wlen w))

theorem le_side (h : h_side r w sp d ≠ 0) (A : Arity w d (h_arity (h_rop r) d)) (ho : Valid (ruleKinds r d) o) :
    ∑' s, (if side w d s = o then schur r w sp d s else 0) ≤ .ofReal (h_side r w sp d) := by
  rw [h_side, if_pos A.eq] at h ⊢
  --> h : ∏ h_i ∈ range (h_arity (h_rop r) d + 2), h_factor r w sp (k_wlen w) d h_i (h_main r w sp (k_wlen w) d h_i) ≠ 0
  --> ⊢ … ≤ ENNReal.ofReal (∏ h_i ∈ range (h_arity (h_rop r) d + 2), h_factor r w sp (k_wlen w) d h_i (h_main r w sp (k_wlen w) d h_i))
  rw [valid_iff] at ho
  --> ho : h_arity (h_rop r) d = o.length ∧ ∀ j < h_arity (h_rop r) d, k_off (h_opkind (h_rop r) d j) ≤ o.getD j 0
  rw [ENNReal.ofReal_prod_of_nonneg fun _ _ => sign.h_factor, schur, A.fibre _ ho.1.symm]
  refine prod_le_prod' fun i hi => ?_
  --> i : ℕ;  hi : i ∈ range (h_arity (h_rop r) d + 2)
  --> ⊢ (if i = 0 ∨ h_arity (h_rop r) d < i then total (∏ k ∈ range (k_wlen w), if h_marks w k d = i then ser (h_share r w sp k d) (h_low r w sp k d) else 1) else ↑((coeff (o.getD (i - 1) 0)) (∏ k ∈ range (k_wlen w), if h_marks w k d = i then ser (h_share r w sp k d) (h_low r w sp k d) else 1))) ≤ ENNReal.ofReal (h_factor r w sp (k_wlen w) d i (h_main r w sp (k_wlen w) d i))
  have := prod_ne_zero_iff.1 h i hi
  --> this : h_factor r w sp (k_wlen w) d i (h_main r w sp (k_wlen w) d i) ≠ 0
  generalize e : h_main .. = z at this ⊢
  --> z : ℕ;  e : h_main r w sp (k_wlen w) d i = z;  this : h_factor r w sp (k_wlen w) d i z ≠ 0
  --> ⊢ … ≤ ENNReal.ofReal (h_factor r w sp (k_wlen w) d i z)
  by_cases h1 : i = 0 ∨ h_arity (h_rop r) d < i
  on_goal 2 => by_cases h2 : z < k_wlen w ∧ h_marks w z d = i ∧ h_share r w sp z d = 0
  on_goal 2 => simp only [h_factor, h_mode, if_neg h1, if_pos h2, one_ne_zero, if_true, if_false] at this ⊢
  --> h1 : i = 0 ∨ h_arity (h_rop r) d < i
  · simp only [h_factor, h_mode, if_pos h1, Nat.reduceEqDiff, if_false] at this ⊢
    --> this : h_rest r w sp (k_wlen w) d i (k_wlen w) ≠ 0
    --> ⊢ … ≤ ENNReal.ofReal (h_rest r w sp (k_wlen w) d i (k_wlen w))
    rw [← total_rest this]
    --> ⊢ … ≤ total (∏ k ∈ range (k_wlen w), if h_marks w k d = i ∧ k ≠ k_wlen w then ser (h_share r w sp k d) (h_low r w sp k d) else 1)
    exact (congrArg _ (prod_congr rfl fun k hk => by simp [(mem_range.1 hk).ne])).le
  --> h1 : ¬(i = 0 ∨ h_arity (h_rop r) d < i)
  --> h2 : z < k_wlen w ∧ h_marks w z d = i ∧ h_share r w sp z d = 0
  --> this : h_rest r w sp (k_wlen w) d i z ≠ 0  ⊢ … ≤ ENNReal.ofReal (h_rest r w sp (k_wlen w) d i z)
  · grw [← total_rest this, ← geo_one _ (o.getD (i - 1) 0 - h_low r w sp z d), ← mul_prod_erase _ _ (mem_range.2 h2.1)]
    --> ⊢ ↑((coeff (o.getD (i - 1) 0)) ((if h_marks w z d = i then ser (h_share r w sp z d) (h_low r w sp z d) else 1) * ∏ x ∈ (range (k_wlen w)).erase z, if h_marks w x d = i then ser (h_share r w sp x d) (h_low r w sp x d) else 1)) ≤ ↑((coeff (o.getD (i - 1) 0 - h_low r w sp z d)) (geo 1 * ∏ k ∈ range (k_wlen w), if h_marks w k d = i ∧ k ≠ z then … else 1))
    simp only [← filter_ne', prod_filter, ← ite_and, and_comm, h2, if_true, show ∀ o, ser 0 o = X ^ o * geo 1 by simp [ser, beyond, h_upow], mul_assoc, coeff_X_pow_mul']
    --> ⊢ ↑(if h_low r w sp z d ≤ o.getD (i - 1) 0 then … (geo 1 * ∏ x ∈ range (k_wlen w), if x ≠ z ∧ h_marks w x d = i then ser (h_share r w sp x d) (h_low r w sp x d) else 1) else 0) ≤ ↑((coeff (o.getD (i - 1) 0 - h_low r w sp z d)) (geo 1 * ∏ x ∈ range (k_wlen w), if x ≠ z ∧ h_marks w x d = i then ser (h_share r w sp x d) (h_low r w sp x d) else 1))
    split <;> simp
  --> h1 : ¬(i = 0 ∨ h_arity (h_rop r) d < i)
  --> h2 : ¬(z < k_wlen w ∧ h_marks w z d = i ∧ h_share r w sp z d = 0)
  · simp only [h_factor, h_mode, if_neg h1, if_neg h2, if_true] at this ⊢
    --> this : h_peak r w sp (k_wlen w) d i (k_off (h_opkind (h_rop r) d (i - 1))) (h_horizon r w sp (k_wlen w) d i) ≠ 0
    --> ⊢ … ≤ ENNReal.ofReal (h_peak r w sp (k_wlen w) d i (k_off (h_opkind (h_rop r) d (i - 1))) (h_horizon r w sp (k_wlen w) d i))
    grw [← le_peak this (ho.2 _ (by omega)), conv_eq, ENNReal.ofReal_coe_nnreal]
    --> ⊢ … ≤ ↑((coeff (o.getD (i - 1) 0)) (∏ k ∈ range (k_wlen w), if h_marks w k d = i then ser (h_share r w sp k d) 0 else 1))
    simp +contextual only [h_low, e, h_mode, h1, h2, if_true, if_false, le_rfl]

theorem weight_side {s} (A : Arity w d (h_arity (h_rop r) d)) (h : Valid (ruleKinds r d) (side w d s)) :
    tensor (mass x) (ruleKinds r d) (side w d s) = ∏ k ∈ range (k_wlen w), (x ^ h_m r d (h_marks w k d)) ^ s.getD k 0 ∧
    ruleWeight x r d (side w d s) = .ofReal (tensor (mass x) (ruleKinds r d) (side w d s) *
      ((∏ k ∈ range (k_wlen w), h_rate (h_t r d (h_marks w k d)) ^ s.getD k 0) / .exp (h_logu * h_offset r d))) := by
  simp only [Valid, A.side_eq, List.forall₂_map_left_iff, List.forall₂_map_right_iff, List.forall₂_same, List.mem_range] at h
  --> h : ∀ x < h_arity (h_rop r) d, k_off (h_opkind (h_rop r) d x) ≤ len w d s (x + 1)
  rw [← A.prod_len (x ^ h_m r d ·) (by simp [h_m]), ← A.prod_len (h_rate <| h_t r d ·) (by simp [h_t, h_rate])]
  --> ⊢ … = ∏ i ∈ range (h_arity (h_rop r) d), (x ^ h_m r d (i + 1)) ^ len w d s (i + 1) ∧ ruleWeight x r d (side w d s) = ENNReal.ofReal (… * ((∏ i ∈ range (h_arity (h_rop r) d), h_rate (h_t r d (i + 1)) ^ len w d s (i + 1)) / Real.exp (h_logu * h_offset r d)))
  simp only [weight, tensor_mul, tensor_map, A.side_eq, tensor_range, h_offset, mul_sum, Real.exp_sum, ← prod_div_distrib]
  refine ⟨prod_congr rfl ?_, congrArg _ (congrArg _ (prod_congr rfl ?_))⟩ <;> intro i hi <;> rw [mem_range] at hi
  --> i : ℕ;  hi : i < h_arity (h_rop r) d
  --> ⊢ mass x (h_opkind (h_rop r) d i) (len w d s (i + 1)) = (x ^ h_m r d (i + 1)) ^ len w d s (i + 1)
  · simp [mass, h i hi, h_m, hi.not_ge, pow_mul]
  --> i : ℕ;  hi : i < h_arity (h_rop r) d
  --> ⊢ h_rate (h_rT r d i) ^ (len w d s (i + 1) - k_off (h_opkind (h_rop r) d i)) = … / Real.exp (h_logu * (↑(k_off (h_opkind (h_rop r) d i)) * (↑(h_rT r d i) - 128)))
  · rw [h_t, if_neg (by omega), pow_sub₀ _ (by positivity) (h i hi), mul_left_comm, Real.exp_nat_mul]; /-> ⊢ h_rate (h_rT r d i) ^ len w d s (i + 1) * (h_rate (h_rT r d i) ^ k_off (h_opkind (h_rop r) d i))⁻¹ = h_rate (h_rT r d (i + 1 - 1)) ^ len w d s (i + 1) / Real.exp (h_logu * (↑(h_rT r d i) - 128)) ^ k_off (h_opkind (h_rop r) d i) -/ rfl

variable (hx : 0 < x) (hx1 : x ≤ h_xmax)
include hx hx1

theorem word_le (h : 0 < h_wordnorm r w sp) (hf : ∀ i, i.length = k_ni (h_rop r) → f i ≠ 0 → Valid (ruleKinds r 0) i) :
    nrm (fun o => ruleWeight x r 1 o * .ofReal (tensor (mass x) (ruleKinds r 1) o)⁻¹ ^ 2) (fun o => ∑' s, if side w 1 s = o then ker x w s * f (side w 0 s) else 0) ≤
      .ofReal (h_wordnorm r w sp) * (.ofReal (h_wordnorm r w sp) * nrm (ruleWeight x r 0) f) := by
  rw [← mul_assoc, ← ENNReal.ofReal_mul h.le]
  --> ⊢ … ≤ ENNReal.ofReal (h_wordnorm r w sp * h_wordnorm r w sp) * nrm (ruleWeight x r 0) f
  rw [h_wordnorm.eq] at h ⊢
  --> h : 0 < if ∀ h_k < k_wlen w, h_m r 0 (h_marks w h_k 0) + h_m r 1 (h_marks w h_k 1) ≤ 2 * h_digit w h_k ∧ h_share r w sp h_k 0 + h_share r w sp h_k 1 + h_t r 0 (h_marks w h_k 0) = h_total r w h_k then √(Real.exp (h_logu * (h_offset r 0 - h_offset r 1)) * (h_side r w sp 0 * h_side r w sp 1)) else 0
  --> ⊢ (long)
  obtain ⟨H, h⟩ := ite_pos.1 h
  --> H : ∀ h_k < k_wlen w, h_m r 0 (h_marks w h_k 0) + h_m r 1 (h_marks w h_k 1) ≤ 2 * h_digit w h_k ∧ h_share r w sp h_k 0 + h_share r w sp h_k 1 + h_t r 0 (h_marks w h_k 0) = h_total r w h_k
  --> h : 0 < √(Real.exp (h_logu * (h_offset r 0 - h_offset r 1)) * (h_side r w sp 0 * h_side r w sp 1))
  --> ⊢ (long)
  rw [Real.sqrt_pos] at h
  --> h : 0 < Real.exp (h_logu * (h_offset r 0 - h_offset r 1)) * (h_side r w sp 0 * h_side r w sp 1)
  --> ⊢ (long)
  obtain ⟨h0, h1⟩ := mul_ne_zero_iff.1 (right_ne_zero_of_mul h.ne')
  --> h0 : h_side r w sp 0 ≠ 0;  h1 : h_side r w sp 1 ≠ 0  ⊢ (long)
  have A0 : Arity w 0 _ := { eq := (ite_ne_right_iff.1 h0).1 }
  --> A0 : Arity w 0 (h_arity (h_rop r) 0)  ⊢ (long)
  have A1 : Arity w 1 _ := { eq := (ite_ne_right_iff.1 h1).1 }
  --> A1 : Arity w 1 (h_arity (h_rop r) 1)  ⊢ (long)
  rw [if_pos H, Real.mul_self_sqrt h.le, ENNReal.ofReal_mul (by positivity), ENNReal.ofReal_mul sign.h_side]
  --> ⊢ … ≤ ENNReal.ofReal (Real.exp (h_logu * (h_offset r 0 - h_offset r 1))) * (ENNReal.ofReal (h_side r w sp 0) * ENNReal.ofReal (h_side r w sp 1)) * nrm (ruleWeight x r 0) f
  let g (i) := ENNReal.ofReal (.exp (h_logu * (h_offset r 0 - h_offset r 1))) * (ruleWeight x r 0 i * f i ^ 2)
  trans .ofReal (h_side r w sp 1) * ∑' s, schur r w sp 0 s * g (side w 0 s)
  swap
  --> ⊢ ENNReal.ofReal (h_side r w sp 1) * ∑' (s : List ℕ), schur r w sp 0 s * g (side w 0 s) ≤ …
  · grw [← tsum_side w 0, ENNReal.tsum_le_tsum (g := fun i => .ofReal (h_side r w sp 0) * g i) fun i => ?_]
    --> ⊢ ENNReal.ofReal (h_side r w sp 1) * ∑' (a : List ℕ), ENNReal.ofReal (h_side r w sp 0) * g a ≤ …
    · simp only [g, ENNReal.tsum_mul_left, nrm]; /-> ⊢ ENNReal.ofReal (h_side r w sp 1) * (ENNReal.ofReal (h_side r w sp 0) * (… * ∑' (i : List ℕ), ruleWeight x r 0 i * f i ^ 2)) ≤ ENNReal.ofReal (Real.exp (h_logu * (h_offset r 0 - h_offset r 1))) * … * ∑' (i : List ℕ), ruleWeight x r 0 i * f i ^ 2 -/ exact le_of_eq (by ring)
    --> i : List ℕ
    --> ⊢ (∑' (s : List ℕ), if side w 0 s = i then schur r w sp 0 s * g (side w 0 s) else 0) ≤ ENNReal.ofReal (h_side r w sp 0) * g i
    simp +contextual only [← ite_zero_mul, ENNReal.tsum_mul_right]
    --> ⊢ (∑' (i_1 : List ℕ), if side w 0 i_1 = i then schur r w sp 0 i_1 else 0) * g i ≤ …
    by_cases z : ruleWeight x r 0 i = 0
    --> z : ruleWeight x r 0 i = 0
    exacts [by simp [g, z], by grw [le_side h0 A0 (valid_of_weight z)]]
  --> ⊢ … ≤ ENNReal.ofReal (h_side r w sp 1) * ∑' (s : List ℕ), schur r w sp 0 s * g (side w 0 s)
  rw [← tsum_side w 1, ← ENNReal.tsum_mul_left]
  --> ⊢ … ≤ ∑' (i : List ℕ), ENNReal.ofReal (h_side r w sp 1) * ∑' (s : List ℕ), if side w 1 s = i then schur r w sp 0 s * g (side w 0 s) else 0
  refine ENNReal.tsum_le_tsum fun o => ?_
  --> o : List ℕ
  --> ⊢ … o * (fun o => …) o ^ 2 ≤ ENNReal.ofReal (h_side r w sp 1) * ∑' (s : List ℕ), if side w 1 s = o then schur r w sp 0 s * g (side w 0 s) else 0
  by_cases z : ruleWeight x r 1 o = 0
  --> z : ruleWeight x r 1 o = 0
  · simp [z]
  --> z : ¬ruleWeight x r 1 o = 0
  grw [← le_side h1 A1 (valid_of_weight z)]
  --> ⊢ … ≤ (∑' (s : List ℕ), if side w 1 s = o then schur r w sp 1 s else 0) * …
  refine schwarz fun s => ?_
  --> s : List ℕ
  --> ⊢ … * (if side w 1 s = o then ker x w s * f (side w 0 s) else 0) ^ 2 ≤ (if side w 1 s = o then schur r w sp 1 s else 0) * …
  split_ifs with e
  swap; /-> e : ¬side w 1 s = o  ⊢ (fun o => ruleWeight x r 1 o * ENNReal.ofReal (tensor (mass x) (ruleKinds r 1) o)⁻¹ ^ 2) o * 0 ^ 2 ≤ 0 * 0 -/ simp
  --> e : side w 1 s = o
  --> ⊢ … * (ker x w s * f (side w 0 s)) ^ 2 ≤ schur r w sp 1 s * (schur r w sp 0 s * g (side w 0 s))
  subst e
  --> z : ¬ruleWeight x r 1 (side w 1 s) = 0  ⊢ … (side w 1 s) * (ker x w s * f (side w 0 s)) ^ 2 ≤ …
  by_cases k0 : ker x w s * f (side w 0 s) = 0
  --> k0 : ker x w s * f (side w 0 s) = 0
  · simp [k0]
  --> k0 : ¬ker x w s * f (side w 0 s) = 0
  have e0 := weight_side (x := x) A0 (hf _ (A0.length s) (right_ne_zero_of_mul k0))
  --> e0 : tensor (mass x) (ruleKinds r 0) (side w 0 s) = ∏ k ∈ range (k_wlen w), (x ^ h_m r 0 (h_marks w k 0)) ^ s.getD k 0 ∧ ruleWeight x r 0 (side w 0 s) = ENNReal.ofReal (tensor (mass x) (ruleKinds r 0) (side w 0 s) * ((∏ k ∈ range (k_wlen w), h_rate (h_t r 0 (h_marks w k 0)) ^ s.getD k 0) / Real.exp (h_logu * h_offset r 0)))
  have e1 := weight_side (x := x) A1 (valid_of_weight z)
  --> e1 : tensor (mass x) (ruleKinds r 1) (side w 1 s) = ∏ k ∈ range (k_wlen w), (x ^ h_m r 1 (h_marks w k 1)) ^ s.getD k 0 ∧ ruleWeight x r 1 (side w 1 s) = ENNReal.ofReal (tensor (mass x) (ruleKinds r 1) (side w 1 s) * ((∏ k ∈ range (k_wlen w), h_rate (h_t r 1 (h_marks w k 1)) ^ s.getD k 0) / Real.exp (h_logu * h_offset r 1)))
  have e2 := @tensor_pow _ _ _ (left_ne_zero_of_mul k0)
  --> e2 : ∀ {f : ℕ → ℕ → ℝ≥0∞} (q : ℕ → ℝ), (∀ (k : ℕ), 0 ≤ q k) → (∀ k < k_wlen w, ∀ (n : ℕ), n + 1 = s.getD k 0 → f k (n + 1) = ENNReal.ofReal (q k) ^ (n + 1)) → tensor f (List.range (k_wlen w)) s = ENNReal.ofReal (∏ k ∈ range (k_wlen w), q k ^ s.getD k 0)
  have e3 (d) (A : Arity w (1 - d) (h_arity (h_rop r) (1 - d))) (v : Valid (ruleKinds r (1 - d)) (side w (1 - d) s)) : schur r w sp d s = _ :=
    e2 (h_upow <| h_share r w sp · d) (fun _ => by positivity) fun k hk n e => by
      --> d : ℕ;  A : Arity w (1 - d) (h_arity (h_rop r) (1 - d))
      --> v : Valid (ruleKinds r (1 - d)) (side w (1 - d) s);  k : ℕ;  hk : k < k_wlen w;  n : ℕ
      --> e : n + 1 = s.getD k 0
      --> ⊢ ↑((coeff (n + 1)) (ser (h_share r w sp k d) (h_low r w sp k d))) = ENNReal.ofReal (h_upow (h_share r w sp k d)) ^ (n + 1)
      rw [ser, coeff_beyond]; /-> ⊢ ↑((h_upow (h_share r w sp k d)).toNNReal ^ (n + 1)) = ENNReal.ofReal (h_upow (h_share r w sp k d)) ^ (n + 1) -/ rfl
      --> ⊢ h_low r w sp k d ≤ n
      unfold h_low h_least; split; /-> h✝ : h_mode r w sp (k_wlen w) d (h_marks w k d) (h_main r w sp (k_wlen w) d (h_marks w k d)) = 0  ⊢ 0 ≤ n -/ omega
      --> h✝ : ¬h_mode r w sp (k_wlen w) d (h_marks w k d) (h_main r w sp (k_wlen w) d (h_marks w k d)) = 0
      --> ⊢ h_alone w k (1 - d) * ((if h_marks w k (1 - d) = 0 ∨ h_arity (h_rop r) (1 - d) < h_marks w k (1 - d) then 1 else k_off (h_opkind (h_rop r) (1 - d) (h_marks w k (1 - d) - 1))) - 1) ≤ n
      refine alone_le hk e ?_
      --> ⊢ … = 1 ∨ (if h_marks w k (1 - d) = 0 ∨ h_arity (h_rop r) (1 - d) < h_marks w k (1 - d) then 1 else k_off (h_opkind (h_rop r) (1 - d) (h_marks w k (1 - d) - 1))) ≤ len w (1 - d) s (h_marks w k (1 - d))
      generalize h_marks w k (1 - d) = i
      --> i : ℕ
      --> ⊢ (if i = 0 ∨ h_arity (h_rop r) (1 - d) < i then 1 else k_off (h_opkind (h_rop r) (1 - d) (i - 1))) = 1 ∨ (if i = 0 ∨ h_arity (h_rop r) (1 - d) < i then 1 else k_off (h_opkind (h_rop r) (1 - d) (i - 1))) ≤ len w (1 - d) s i
      split; /-> h✝ : i = 0 ∨ h_arity (h_rop r) (1 - d) < i  ⊢ 1 = 1 ∨ 1 ≤ len w (1 - d) s i -/ simp
      --> h✝ : ¬(i = 0 ∨ h_arity (h_rop r) (1 - d) < i)  ⊢ … = 1 ∨ … ≤ len w (1 - d) s i
      simpa [A.side_eq, show i - 1 < h_arity (h_rop r) (1 - d) ∧ i - 1 + 1 = i by omega] using Or.inr (a := k_off (h_opkind (h_rop r) (1 - d) (i - 1)) = 1) ((valid_iff.1 v).2 (i - 1) (by omega))
  --> e3 : ∀ (d : ℕ), Arity w (1 - d) (h_arity (h_rop r) (1 - d)) → Valid (ruleKinds r (1 - d)) (side w (1 - d) s) → schur r w sp d s = ENNReal.ofReal (∏ k ∈ range (k_wlen w), h_upow (h_share r w sp k d) ^ s.getD k 0)
  replace e3 := And.intro (e3 0 A1 (valid_of_weight z)) (e3 1 A0 (hf _ (A0.length s) (right_ne_zero_of_mul k0)))
  --> e3 : schur r w sp 0 s = ENNReal.ofReal (∏ k ∈ range (k_wlen w), h_upow (h_share r w sp k 0) ^ s.getD k 0) ∧ schur r w sp 1 s = ENNReal.ofReal (∏ k ∈ range (k_wlen w), h_upow (h_share r w sp k 1) ^ s.getD k 0)
  have e4 : ker x w s = _ := e2 (x ^ h_digit w ·) (fun _ => by positivity) (by simp [hx.le])
  --> e4 : ker x w s = ENNReal.ofReal (∏ k ∈ range (k_wlen w), (x ^ h_digit w k) ^ s.getD k 0)
  simp only [g, mul_pow, ← mul_assoc]
  --> ⊢ ruleWeight x r 1 (side w 1 s) * ENNReal.ofReal (tensor (mass x) (ruleKinds r 1) (side w 1 s))⁻¹ ^ 2 * ker x w s ^ 2 * f (side w 0 s) ^ 2 ≤ schur r w sp 1 s * schur r w sp 0 s * ENNReal.ofReal (Real.exp (h_logu * (h_offset r 0 - h_offset r 1))) * ruleWeight x r 0 (side w 0 s) * f (side w 0 s) ^ 2
  refine mul_le_mul' ?_ le_rfl
  --> ⊢ ruleWeight x r 1 (side w 1 s) * ENNReal.ofReal (tensor (mass x) (ruleKinds r 1) (side w 1 s))⁻¹ ^ 2 * ker x w s ^ 2 ≤ schur r w sp 1 s * schur r w sp 0 s * ENNReal.ofReal (Real.exp (h_logu * (h_offset r 0 - h_offset r 1))) * ruleWeight x r 0 (side w 0 s)
  simp (disch := positivity) only [e0, e1, e3, e4, sq, ← ENNReal.ofReal_mul']
  have key : ∏ k ∈ range (k_wlen w), (h_rate (h_t r 1 (h_marks w k 1)) * (x ^ h_digit w k * x ^ h_digit w k) / x ^ h_m r 1 (h_marks w k 1)) ^ s.getD k 0 ≤ ∏ k ∈ range (k_wlen w),
      (h_upow (h_share r w sp k 0) * h_upow (h_share r w sp k 1) * h_rate (h_t r 0 (h_marks w k 0)) * x ^ h_m r 0 (h_marks w k 0)) ^ s.getD k 0 := by
    gcongr with k hk
    --> k : ℕ;  hk : k ∈ range (k_wlen w)
    --> ⊢ … / x ^ h_m r 1 (h_marks w k 1) ≤ … * x ^ h_m r 0 (h_marks w k 0)
    obtain ⟨h1, h2⟩ := H k (mem_range.1 hk)
    --> h1 : h_m r 0 (h_marks w k 0) + h_m r 1 (h_marks w k 1) ≤ 2 * h_digit w k
    --> h2 : h_share r w sp k 0 + h_share r w sp k 1 + h_t r 0 (h_marks w k 0) = h_total r w k
    obtain ⟨c, e⟩ := Nat.exists_eq_add_of_le' h1
    --> c : ℕ;  e : 2 * h_digit w k = c + (h_m r 0 (h_marks w k 0) + h_m r 1 (h_marks w k 1))
    rw [h_total, e, Nat.add_sub_cancel] at h2
    --> h2 : h_share r w sp k 0 + h_share r w sp k 1 + h_t r 0 (h_marks w k 0) = 1400 * c + h_t r 1 (h_marks w k 1)
    rw [← pow_add, ← two_mul, e, div_le_iff₀ (by positivity)]
    --> ⊢ h_rate (h_t r 1 (h_marks w k 1)) * x ^ (c + (h_m r 0 (h_marks w k 0) + h_m r 1 (h_marks w k 1))) ≤ … * x ^ h_m r 1 (h_marks w k 1)
    simp only [pow_add, ← mul_assoc]
    --> ⊢ h_rate (h_t r 1 (h_marks w k 1)) * x ^ c * x ^ h_m r 0 (h_marks w k 0) * x ^ h_m r 1 (h_marks w k 1) ≤ …
    gcongr ?_ * _ * _
    --> ⊢ h_rate (h_t r 1 (h_marks w k 1)) * x ^ c ≤ h_upow (h_share r w sp k 0) * h_upow (h_share r w sp k 1) * h_rate (h_t r 0 (h_marks w k 0))
    grw [hx1, ← Real.exp_log Gain.x.1]
    --> ⊢ h_rate (h_t r 1 (h_marks w k 1)) * Real.exp (Real.log h_xmax) ^ c ≤ …
    simp only [h_upow, h_rate, ← Real.exp_nat_mul, ← Real.exp_add, Real.exp_le_exp, h_logu]
    --> ⊢ Real.log h_xmax / 1400 * (↑(h_t r 1 (h_marks w k 1)) - 128) + ↑c * Real.log h_xmax ≤ Real.log h_xmax / 1400 * ↑(h_share r w sp k 0) + Real.log h_xmax / 1400 * ↑(h_share r w sp k 1) + Real.log h_xmax / 1400 * (↑(h_t r 0 (h_marks w k 0)) - 128)
    rify at h2
    --> h2 : ↑(h_share r w sp k 0) + ↑(h_share r w sp k 1) + ↑(h_t r 0 (h_marks w k 0)) = 1400 * ↑c + ↑(h_t r 1 (h_marks w k 1))
    linear_combination (-Real.log h_xmax / 1400) * h2
  simp only [mul_pow, div_pow, prod_mul_distrib, prod_div_distrib] at key
  convert! ENNReal.ofReal_le_ofReal (div_le_div_of_nonneg_right key (h_logu * h_offset r 1).exp_nonneg) using 2
  · field_simp
  · rw [mul_sub, Real.exp_sub]; field_simp

theorem op_le (h : 0 < h_gain r) (hf : ∀ i, i.length = k_ni (h_rop r) → f i ≠ 0 → Valid (ruleKinds r 0) i) :
    nrm (ruleWeight x r 1) (opActE x (h_rop r) f) ≤ .ofReal (h_gain r * k_den) ^ 2 * nrm (ruleWeight x r 0) f := by
  obtain ⟨H, h⟩ := ite_pos.1 h
  --> H : ∀ h_i < h_nsplit r, 0 < (fun h_i => h_wordnorm r (k_word (h_rop r) + h_i) (h_split (h_splits r + h_i))) h_i
  --> h : 0 < (h_xmax / (1 - h_xmax)) ^ k_ypow (h_rop r) / ↑k_den * ∑ h_i ∈ range (h_nsplit r), (fun h_i => h_wordnorm r (k_word (h_rop r) + h_i) (h_split (h_splits r + h_i))) h_i
  have e : h_nsplit r = h_words (h_rop r) := if_pos (by_contra fun n => by simp [h_nsplit, n] at h)
  have := sub_pos.2 Gain.x.2
  --> this : 0 < 1 - h_xmax
  have := sub_pos.2 (hx1.trans_lt Gain.x.2)
  --> this : 0 < 1 - x
  have : 0 < k_den := by simp only [Data.sizes]
  have le := nrm_sum fun i hi => word_le hx hx1 (H i (mem_range.1 hi)) hf
  rw [← sum_mul, ← mul_assoc, ← sq, ← ENNReal.ofReal_sum_of_nonneg fun i hi => (H i (mem_range.1 hi)).le] at le
  --> le : (nrm (fun o => ruleWeight x r 1 o * ENNReal.ofReal (tensor (mass x) (ruleKinds r 1) o)⁻¹ ^ 2) fun x_1 => ∑ i ∈ range (h_nsplit r), ∑' (s : List ℕ), if side (k_word (h_rop r) + i) 1 s = x_1 then ker x (k_word (h_rop r) + i) s * f (side (k_word (h_rop r) + i) 0 s) else 0) ≤ ENNReal.ofReal (∑ i ∈ range (h_nsplit r), h_wordnorm r (k_word (h_rop r) + i) (h_split (h_splits r + i))) ^ 2 * nrm (ruleWeight x r 0) f
  grw [h_gain, if_pos H, mul_right_comm, div_mul_cancel₀ _ (by positivity), ENNReal.ofReal_mul (by positivity), mul_pow, mul_assoc, ← le, ← nrm_mul, e]
  --> ⊢ … ≤ nrm (fun o => ruleWeight x r 1 o * ENNReal.ofReal (tensor (mass x) (ruleKinds r 1) o)⁻¹ ^ 2) fun l => ENNReal.ofReal ((h_xmax / (1 - h_xmax)) ^ k_ypow (h_rop r)) * ∑ i ∈ range (h_words (h_rop r)), ∑' (s : List ℕ), if side (k_word (h_rop r) + i) 1 s = l then ker x (k_word (h_rop r) + i) s * f (side (k_word (h_rop r) + i) 0 s) else 0
  refine ENNReal.tsum_le_tsum fun o => ?_
  --> o : List ℕ  ⊢ ruleWeight x r 1 o * opActE x (h_rop r) f o ^ 2 ≤ … o * (fun l => …) o ^ 2
  rw [opActE, tsum_kernel, div_eq_inv_mul, ENNReal.ofReal_mul' (by positivity)]
  --> ⊢ ruleWeight x r 1 o * (ENNReal.ofReal (tensor (mass x) (okinds (h_rop r)) o)⁻¹ * ENNReal.ofReal ((x / (1 - x)) ^ k_ypow (h_rop r)) * ∑ n ∈ range (h_words (h_rop r)), ∑' (s : List ℕ), if side (k_word (h_rop r) + n) 1 s = o then ker x (k_word (h_rop r) + n) s * f (side (k_word (h_rop r) + n) 0 s) else 0) ^ 2 ≤ …
  simp only [mul_pow, mul_assoc]
  --> ⊢ ruleWeight x r 1 o * (… ^ 2 * (… ^ 2 * (∑ n ∈ range (h_words (h_rop r)), …) ^ 2)) ≤ ruleWeight x r 1 o * (… * (… ^ 2 * (∑ n ∈ range (h_words (h_rop r)), ∑' (s : List ℕ), if side (k_word (h_rop r) + n) 1 s = o then ker x (k_word (h_rop r) + n) s * f (side (k_word (h_rop r) + n) 0 s) else 0) ^ 2))
  gcongr _ * (_ * (?_ * _)); /-> ⊢ ENNReal.ofReal ((x / (1 - x)) ^ k_ypow (h_rop r)) ^ 2 ≤ ENNReal.ofReal ((h_xmax / (1 - h_xmax)) ^ k_ypow (h_rop r)) ^ 2 -/ gcongr

end

end Err
end

section -- Err.Edge
namespace Err

open Finset Circ PowerSeries Numerics
open scoped ENNReal NNReal

noncomputable section

open h_ball h_ball.h_price

variable [Ball] {x : ℝ} {k e u s t r n : ℕ} {X : ℕ → List ℕ → ℝ≥0∞} {f g : List ℕ → ℝ≥0∞}

theorem sign.h_gain : 0 ≤ h_gain r := by have := sub_pos.2 Gain.x.2; simp only [Numerics.h_gain, h_wordnorm.eq]; /-> this : 0 < 1 - Numerics.h_xmax  ⊢ (long) -/ positivity
theorem sign.h_r : 0 ≤ h_r u := abs_nonneg _
theorem sign.h_q : 0 ≤ h_q u := abs_nonneg _
theorem sign.h_seed : 0 < h_seed u s := Real.exp_pos _
theorem sign.h_long : 0 ≤ h_long u s := by unfold Numerics.h_long; /-> ⊢ 0 ≤ Numerics.h_Cc u / Numerics.h_gamma u * ∏ h_j ∈ range (k_dim u), Numerics.h_beta (h_vtype u h_j) ^ h_bit s h_j -/ positivity
theorem sign.h_pull : 0 ≤ h_pull k e s := by unfold h_ball.h_pull; /-> ⊢ 0 ≤ if h_active k e = 0 then 0 else ↑(k_c e / 2) * Numerics.h_gain (h_rule k e s) * h_ball.h_r (h_vertex k (k_src e) (h_input k e s)) -/ positivity
theorem sign.h_push : 0 ≤ h_push k e s := by unfold h_ball.h_push; /-> ⊢ 0 ≤ ∑ h_b ∈ range (min (h_active k e) 1 * h_pow2 (k_no (k_op e))), if h_uses k e s h_b = 0 then 0 else ↑(k_c e / 2) * Numerics.h_gain (h_ecase k e + h_b) * h_ball.h_q (h_vertex k (k_dst e) (h_across e 0 s h_b)) -/ positivity
theorem sign.h_partner : 0 ≤ h_partner k e s := by unfold h_ball.h_partner; /-> ⊢ 0 ≤ if if k = 2 then k_cut ≤ h_ddst e else k = s ∧ k_dsrc e < k_cut then ↑(k_dc e / 2) * h_ball.h_r (h_vertex (if k = 2 then 2 else 1 - k) (if s = 0 then k_dsrc e else h_ddst e) 0) / ↑k_dden else 0 -/ positivity
theorem sign.h_W : 0 < h_W u s := by unfold h_price.h_W h_tiny; /-> ⊢ 0 < 1e-30 + (∑ h_k ∈ range (if u < k_cut then 3 else 2), if s < h_slots h_k u then h_ball.h_q (h_vertex h_k u s) else 0) / h_ball.h_seed u s -/ positivity
theorem sign.spread : 0 < spread u := by unfold Circ.spread const; /-> ⊢ 0 < 1.001 / (↑(32 + g_Cu u % 32) * 2 ^ (g_Cu u / 32) / 2 ^ 128) + ∑ e ∈ ins u, if k_ni (k_op e) + k_no (k_op e) = 0 then 0 else coef e ^ 2 / (↑(32 + g_Ce e % 32) * 2 ^ (g_Ce e / 32) / 2 ^ 128) -/ positivity

def nodeNorm (x : ℝ) (k u s : ℕ) := nrm (weight x (k_dim u) (k_kind u) (h_nodeT k u s))

theorem typed (he : e < k_edges) : (edge e).Typed 0 := Link.typed _ (Data.edge e he)

theorem edge_rows (u) (hu : u < k_nodes) (i) (hi : i < k_edge (u + 1) - k_edge u) : k_edge u + i < k_edges ∧ k_dst (k_edge u + i) = u :=
  ⟨by have := Data.node u hu; omega, Data.dst u hu i hi⟩

theorem multilinear {W c : ℕ → ℝ} (f : ℕ → ℕ → ℝ) (W0 : ∀ t, 0 ≤ W t) (hf : ∀ j, 0 ≤ f j 1 ∧ f j 1 ≤ f j 0)
    (h : ∀ s < 2 ^ n, ∑ t ∈ range (s + 1), (if h_outside t s = 0 then W t else 0) ≤ ∏ j ∈ range n, if h_bit s j = 1 then 1 + c j else 1) :
    ∑ t ∈ range (2 ^ n), W t * ∏ j ∈ range n, f j (h_bit t j) ≤ ∏ j ∈ range n, (f j 0 + c j * f j 1) := by
  let e (j b : ℕ) := if b = 1 then f j 1 else f j 0 - f j 1
  have e1 (t) : ∏ j ∈ range n, f j (h_bit t j) = _ := (prod_congr rfl fun j _ => by
    --> t j : ℕ;  x✝ : j ∈ range n
    --> ⊢ f j (h_bit t j) = (if h_bit t j ≤ 0 then e j 0 else 0) + if h_bit t j ≤ 1 then e j 1 else 0
    obtain h | h : h_bit t j = 0 ∨ h_bit t j = 1 := Nat.mod_two_eq_zero_or_one _ <;> simp [e, h]).trans (prod_two n fun j b => if h_bit t j ≤ b then e j b else 0)
  --> e1 : ∀ (t : ℕ), ∏ j ∈ range n, f j (h_bit t j) = ∑ s ∈ range (2 ^ n), ∏ j ∈ range n, if h_bit t j ≤ h_bit s j then e j (h_bit s j) else 0
  refine le_of_le_of_eq ?_ ((prod_two n fun j b => (if b = 1 then 1 + c j else 1) * e j b).symm.trans (prod_congr rfl fun j _ => by simp [e]; /-> j : ℕ;  x✝ : j ∈ range n  ⊢ f j 0 - f j 1 + (1 + c j) * f j 1 = f j 0 + c j * f j 1 -/ ring))
  --> ⊢ … ≤ ∑ s ∈ range (2 ^ n), ∏ j ∈ range n, (if h_bit s j = 1 then 1 + c j else 1) * e j (h_bit s j)
  simp only [e1, mul_sum, prod_mul_distrib, prod_ite_zero, mul_ite, mul_zero]
  --> ⊢ (∑ x ∈ range (2 ^ n), ∑ x_1 ∈ range (2 ^ n), if ∀ i ∈ range n, h_bit x i ≤ h_bit x_1 i then W x * ∏ i ∈ range n, e i (h_bit x_1 i) else 0) ≤ ∑ x ∈ range (2 ^ n), (∏ x_1 ∈ range n, if h_bit x x_1 = 1 then 1 + c x_1 else 1) * ∏ x_1 ∈ range n, e x_1 (h_bit x x_1)
  refine sum_comm.trans_le (sum_le_sum fun s hs => ?_)
  --> s : ℕ;  hs : s ∈ range (2 ^ n)
  --> ⊢ (∑ x ∈ range (2 ^ n), if ∀ i ∈ range n, h_bit x i ≤ h_bit s i then W x * ∏ i ∈ range n, e i (h_bit s i) else 0) ≤ (∏ x ∈ range n, if h_bit s x = 1 then 1 + c x else 1) * ∏ x ∈ range n, e x (h_bit s x)
  rw [← sum_filter, ← sum_mul]
  --> ⊢ (∑ i ∈ range (2 ^ n) with ∀ i_1 ∈ range n, h_bit i i_1 ≤ h_bit s i_1, W i) * ∏ i ∈ range n, e i (h_bit s i) ≤ …
  refine mul_le_mul_of_nonneg_right (le_trans ?_ (h s (mem_range.1 hs))) (prod_nonneg fun j _ => ite_nonneg (hf j).1 (sub_nonneg.2 (hf j).2))
  --> ⊢ ∑ i ∈ range (2 ^ n) with …, W i ≤ ∑ t ∈ range (s + 1), if h_outside t s = 0 then W t else 0
  rw [← sum_filter]
  --> ⊢ … ≤ ∑ a ∈ range (s + 1) with h_outside a s = 0, W a
  refine sum_le_sum_of_subset_of_nonneg (fun t ht => ?_) fun t _ _ => W0 t
  --> t : ℕ;  ht : t ∈ {a ∈ range (2 ^ n) | ∀ i ∈ range n, h_bit a i ≤ h_bit s i}
  --> ⊢ t ∈ {a ∈ range (s + 1) | h_outside a s = 0}
  simp only [mem_filter, mem_range] at ht ⊢
  --> ht : t < 2 ^ n ∧ ∀ i < n, h_bit t i ≤ h_bit s i  ⊢ t < s + 1 ∧ h_outside t s = 0
  have this (j) : h_bit t j ≤ h_bit s j := (lt_or_ge j n).elim (ht.2 j) fun h => by
    --> j : ℕ;  h : n ≤ j  ⊢ h_bit t j ≤ h_bit s j
    simp [h_bit, h_pow2, Nat.div_eq_of_lt (ht.1.trans_le (Nat.pow_le_pow_right two_pos h))]
  refine ⟨Nat.lt_succ_of_le (Nat.le_of_testBit fun j => ?_), sum_eq_zero fun j _ => Nat.sub_eq_zero_of_le (this j)⟩
  --> j : ℕ  ⊢ t.testBit j = true → s.testBit j = true
  have := this j
  --> this : h_bit t j ≤ h_bit s j
  simp only [h_bit, h_pow2, Nat.testBit_eq_decide_div_mod_eq, decide_eq_true_eq] at this ⊢
  --> this : t / 2 ^ j % 2 ≤ s / 2 ^ j % 2  ⊢ t / 2 ^ j % 2 = 1 → s / 2 ^ j % 2 = 1
  omega

variable (hx : 0 < x)
include hx

theorem weight_mono {κ κ' T T' l} (h : ∀ j < n, κ j = κ' j ∧ T' j ≤ T j) : weight x n κ T l ≤ weight x n κ' T' l :=
  ENNReal.ofReal_le_ofReal (tensor_mono (by intros; positivity) fun j hj a => by have := h j (List.mem_range.1 hj); /-> this : κ j = κ' j ∧ T' j ≤ T j  ⊢ mass x (κ j) a * h_rate (T j) ^ (a - k_off (κ j)) ≤ mass x (κ' j) a * h_rate (T' j) ^ (a - k_off (κ' j)) -/ grw [this.1, rate_anti this.2])

theorem nodeNorm_mono (h : r = 3 ∨ r < 2 ∧ k < 3) : nodeNorm x k u s f ≤ nodeNorm x r u s f :=
  ENNReal.tsum_le_tsum fun l => mul_le_mul' (weight_mono hx fun j _ => ⟨rfl, by unfold h_nodeT; split_ifs <;> omega⟩) le_rfl

theorem nodeNorm_eq : nodeNorm x k u s f = normE x u f fun n => ∏ j ∈ range (k_dim u), h_rate (h_nodeT k u s j) ^ n j := normE_eq hx f fun _ n => _ ^ n

theorem price_le (h : h_price u = 0) (f : List ℕ → ℝ) :
    ∑ s ∈ range (2 ^ k_dim u), .ofReal (h_W u s) * nodeNorm x 3 u s (‖f ·‖ₑ) ≤ norm2 x u (fun j => Omega (g_class u j)) f / .ofReal (spread u) := by
  have om (j) := Ball.omega (g_class u j) (by unfold g_class; /-> j : ℕ  ⊢ min (2 * k_m (k_kind u j) + k_unb u j) 2 + 3 * (g_variant u j % 4) < 12 -/ omega)
  --> om : ∀ (j : ℕ), g_terms (g_class u j) = 2 ∧ g_c (g_class u j) 0 = 1 ∧ 0 < g_c (g_class u j) 1 ∧ g_om (g_rate (g_class u j) 1) ≤ g_om (g_rate (g_class u j) 0) ∧ ∀ h_b < 2, h_rate (h_T (g_class u j % 3) h_b) ≤ g_om (g_rate (g_class u j) h_b)
  have v : h_v u = spread u := by
    simp [h_v, spread, ins, sum_Ico_eq_sum_range, h_inverse, h_const, const, coef, signed, div_pow, mul_pow, pow_right_comm _ _ 2]
  simp only [h_price, v, ite_zero, and_true, mul_sum, mul_ite, mul_zero] at h
  --> h : ∀ h_s < h_pow2 (k_dim u), (∑ x ∈ range (h_s + 1), if h_outside x h_s = 0 then spread u * h_W u x else 0) < ∏ h_j ∈ range (k_dim u), if h_bit h_s h_j = 1 then 1 + g_c (g_class u h_j) 1 else 1
  simp only [nodeNorm_eq hx]
  --> ⊢ (∑ x_1 ∈ range (2 ^ k_dim u), ENNReal.ofReal (h_W u x_1) * normE x u (fun x => ‖f x‖ₑ) fun n => ∏ j ∈ range (k_dim u), h_rate (h_nodeT 3 u x_1 j) ^ n j) ≤ …
  rw [ENNReal.le_div_iff_mul_le (.inl (by positivity)) (by simp), mul_comm]
  --> ⊢ (ENNReal.ofReal (spread u) * ∑ x_1 ∈ range (2 ^ k_dim u), …) ≤ …
  simp only [mul_sum, ← mul_assoc, ← ENNReal.ofReal_mul sign.spread.le]
  --> ⊢ (∑ x_1 ∈ range (2 ^ k_dim u), ENNReal.ofReal (spread u * h_W u x_1) * …) ≤ …
  rw [normE_sum]
  --> ⊢ (normE x u (fun x => ‖f x‖ₑ) fun v => ∑ s ∈ range (2 ^ k_dim u), spread u * h_W u s * ∏ j ∈ range (k_dim u), h_rate (h_nodeT 3 u s j) ^ v j) ≤ …
  refine (normE_mono fun n => ?_).trans_eq ((normE_eq hx _ fun j => Omega (g_class u j)).symm.trans (tsum_congr fun l => ?_))
  --> n : ℕ → ℕ
  --> ⊢ ∑ s ∈ range (2 ^ k_dim u), spread u * h_W u s * ∏ j ∈ range (k_dim u), h_rate (h_nodeT 3 u s j) ^ n j ≤ ∏ j ∈ range (k_dim u), Omega (g_class u j) (n j)
  · have pos (j) := (sign.h_rate _).trans_le ((om j).2.2.2.2 1 one_lt_two)
    --> pos : ∀ (j : ℕ), 0 < g_om (g_rate (g_class u j) 1)
    simp only [Omega, om, sum_range_succ _ 1, sum_range_one, one_mul]
    --> ⊢ … ≤ ∏ j ∈ range (k_dim u), (g_om (g_rate (g_class u j) 0) ^ n j + g_c (g_class u j) 1 * g_om (g_rate (g_class u j) 1) ^ n j)
    refine le_trans ?_ (multilinear (fun j b => g_om (g_rate (g_class u j) b) ^ n j) (fun _ => by positivity)
      (fun j => ⟨(pow_pos (pos j) _).le, pow_le_pow_left₀ (pos j).le (om j).2.2.2.1 _⟩) fun s hs => (h s hs).le)
    --> ⊢ … ≤ ∑ t ∈ range (2 ^ k_dim u), spread u * h_W u t * ∏ j ∈ range (k_dim u), g_om (g_rate (g_class u j) (h_bit t j)) ^ n j
    gcongr with s _ j
    --> s : ℕ;  a✝¹ : s ∈ range (2 ^ k_dim u);  j : ℕ;  a✝ : j ∈ range (k_dim u)
    --> ⊢ h_rate (h_nodeT 3 u s j) ≤ g_om (g_rate (g_class u j) (h_bit s j))
    simpa [h_nodeT] using (om j).2.2.2.2 (h_bit s j) (Nat.mod_lt _ two_pos)
  --> l : List ℕ
  --> ⊢ (fun l => ENNReal.ofReal (tensor (fun j a => mass x (k_kind u j) a * Omega (g_class u j) (a - k_off (k_kind u j))) (List.range (k_dim u)) l)) l * (fun x => ‖f x‖ₑ) l ^ 2 = ENNReal.ofReal (tensor (fun j n => mass x (k_kind u j) n * (fun j => Omega (g_class u j)) j (n - k_off (k_kind u j))) (List.range (k_dim u)) l * f l ^ 2)
  · rw [ENNReal.ofReal_mul' (sq_nonneg _), ← Real.enorm_eq_ofReal (sq_nonneg _), enorm_pow]

theorem pair_le {a b c d} (he : e < k_duals) (hf : nodeNorm x k (k_dsrc e) 0 f ≤ a * b) (hg : nodeNorm x r (h_ddst e) 0 g ≤ c * d) :
    2 * pairE x (kinds (h_ddst e)) (f ∘ turn (k_dflip e)) g ≤ c * b + a * d := by
  obtain ⟨-, dim, -, h⟩ := Ball.dual e he
  --> dim : k_dim (k_dsrc e) = k_dim (h_ddst e)
  --> h : ∀ h_j < k_dim (h_ddst e), h_paired (h_ddst e) h_j (k_dsrc e) (k_var (k_dsrc e) (k_dflip e) h_j) = 1
  refine inner_le (fun l => ?_) ((tsum_turn (k_dflip e) _).trans_le hf) hg
  --> l : List ℕ
  --> ⊢ ENNReal.ofReal (tensor (mass x) (kinds (h_ddst e)) l) ^ 2 ≤ weight x (k_dim (k_dsrc e)) (k_kind (k_dsrc e)) (h_nodeT k (k_dsrc e) 0) (turn (k_dflip e) l) * weight x (k_dim (h_ddst e)) (k_kind (h_ddst e)) (h_nodeT r (h_ddst e) 0) l
  rw [weight, ← tensor_turn (k_dflip e) (l := turn _ _), turn_turn, turn_range, dim]
  --> ⊢ … ≤ ENNReal.ofReal (tensor (fun j a => mass x (k_kind (k_dsrc e) j) a * h_rate (h_nodeT k (k_dsrc e) 0 j) ^ (a - k_off (k_kind (k_dsrc e) j))) (List.map (k_var (k_dsrc e) (k_dflip e)) (List.range (k_dim (h_ddst e)))) l) * …
  simp only [weight, kinds, tensor_map, tensor_prod]
  split; swap; /-> h✝ : ¬l.length = k_dim (h_ddst e)  ⊢ ENNReal.ofReal 0 ^ 2 ≤ ENNReal.ofReal 0 * ENNReal.ofReal 0 -/ simp
  --> h✝ : l.length = k_dim (h_ddst e)  ⊢ (long)
  simp (disch := positivity) only [sq, ← ENNReal.ofReal_mul, ← prod_mul_distrib]
  gcongr .ofReal (∏ j ∈ _, ?_) with j hj
  --> j : ℕ;  hj : j ∈ range (k_dim (h_ddst e))  ⊢ (long)
  obtain ⟨h1, h2⟩ := ite_eq_one.1 (h j (mem_range.1 hj))
  --> h1 : k_kind (h_ddst e) j = k_kind (k_dsrc e) (k_var (k_dsrc e) (k_dflip e) j)
  --> h2 : h_nodeT 2 (h_ddst e) 0 j + h_nodeT 2 (k_dsrc e) 0 (k_var (k_dsrc e) (k_dflip e) j) ≤ 256
  --> ⊢ (long)
  have le (k u j) : h_nodeT k u 0 j ≤ h_nodeT 2 u 0 j := by unfold h_nodeT; /-> ⊢ (h_T (g_class u j % 3) (h_bit 0 j) + if h_bit 0 j = 0 ∧ k < 3 then h_drop (g_class u j % 3) - if k < 2 ∧ u < k_cut then h_margin u j else 0 else 0) ≤ h_T (g_class u j % 3) (h_bit 0 j) + if h_bit 0 j = 0 ∧ 2 < 3 then h_drop (g_class u j % 3) - if 2 < 2 ∧ u < k_cut then h_margin u j else 0 else 0 -/ split_ifs <;> omega
  grw [← le r (h_ddst e), ← le k] at h2
  --> h2 : h_nodeT r (h_ddst e) 0 j + h_nodeT k (k_dsrc e) 0 (k_var (k_dsrc e) (k_dflip e) j) ≤ 256
  --> ⊢ (long)
  rw [← h1, mul_mul_mul_comm, ← mul_pow, h_rate, h_rate, ← Real.exp_add, ← mul_add]
  --> ⊢ mass x (k_kind (h_ddst e) j) (l.getD j 0) * mass x (k_kind (h_ddst e) j) (l.getD j 0) ≤ mass x (k_kind (h_ddst e) j) (l.getD j 0) * mass x (k_kind (h_ddst e) j) (l.getD j 0) * Real.exp (h_logu * (↑(h_nodeT k (k_dsrc e) 0 (k_var (k_dsrc e) (k_dflip e) j)) - 128 + (↑(h_nodeT r (h_ddst e) 0 j) - 128))) ^ (l.getD j 0 - k_off (k_kind (h_ddst e) j))
  rify at h2
  --> h2 : ↑(h_nodeT r (h_ddst e) 0 j) + ↑(h_nodeT k (k_dsrc e) 0 (k_var (k_dsrc e) (k_dflip e) j)) ≤ 256
  exact le_mul_of_one_le_right (by positivity) (one_le_pow₀ (Real.one_le_exp (mul_nonneg_of_nonpos_of_nonpos logu_neg.le (by linarith))))

theorem edge_le (hx1 : x ≤ h_xmax) (he : e < k_edges) (h : h_fits k e s t r = 1) (hX : ∀ l, X (k_src e) l ≠ 0 → Valid (kinds (k_src e)) l) :
    nodeNorm x k (k_dst e) s (fun l => ‖coef e‖ₑ * (edge e).actE x X l) ≤ .ofReal ((k_c e / 2 : ℕ) * h_gain r) ^ 2 * nodeNorm x (h_copy k e 0) (k_src e) t (X (k_src e)) := by
  obtain ⟨-, -, -, op, pos, win, spec⟩ := ite_eq_one.1 h
  --> op : h_rop r = k_op e;  pos : 0 < h_gain r
  --> win : ∀ h_d < 2, ∀ h_i < h_arity (k_op e) h_d, h_evar k e h_d (if h_d = 0 then t else s) (k_pos e + h_i) = h_rT r h_d h_i
  --> spec : ∀ h_j < k_dim (k_src e) - k_ni (k_op e), h_evar k e 0 t (if h_j < k_pos e then h_j else h_j + k_ni (k_op e)) ≤ h_evar k e 1 s (if h_j < k_pos e then h_j else h_j + k_no (k_op e))
  obtain ⟨-, -, -, -, -, -, -, ki, ko, ks⟩ := ite_eq_one.1 (Data.edge e he)
  --> ki : ∀ j < k_ni (k_op e), k_kind (k_src e) (k_var (k_src e) (k_fs e) (k_pos e + j)) = k_ikind (k_op e) j
  --> ko : ∀ j < k_no (k_op e), k_kind (k_dst e) (k_var (k_dst e) (k_fd e) (k_pos e + j)) = k_okind (k_op e) j
  --> ks : ∀ j < k_dim (k_src e) - k_ni (k_op e), k_spectator 0 (k_dst e) (k_var (k_dst e) (k_fd e) (if j < k_pos e then j else j + k_no (k_op e))) (k_src e) (k_var (k_src e) (k_fs e) (if j < k_pos e then j else j + k_ni (k_op e))) = 1
  have ty := typed he
  --> ty : Link.Typed 0 (edge e)
  have : 0 < k_den := by simp only [Data.sizes]
  rw [nodeNorm, nrm_mul, coef, enorm_signed, show _ * h_gain r = (k_c e / 2 : ℕ) / k_den * (h_gain r * k_den) from (?_ : ((k_c e / 2 : ℕ) * _ : ℝ) = _),
    ENNReal.ofReal_mul (by positivity), mul_pow, mul_assoc]
  swap; /-> ⊢ ↑(k_c e / 2) * h_gain r = ↑(k_c e / 2) / ↑k_den * (h_gain r * ↑k_den) -/ field_simp
  --> ⊢ ENNReal.ofReal (↑(k_c e / 2) / ↑k_den) ^ 2 * nrm (weight x (k_dim (k_dst e)) (k_kind (k_dst e)) (h_nodeT k (k_dst e) s)) (Link.actE x (edge e) X) ≤ ENNReal.ofReal (↑(k_c e / 2) / ↑k_den) ^ 2 * (ENNReal.ofReal (h_gain r * ↑k_den) ^ 2 * …)
  gcongr
  --> ⊢ nrm (weight x (k_dim (k_dst e)) (k_kind (k_dst e)) (h_nodeT k (k_dst e) s)) (Link.actE x (edge e) X) ≤ ENNReal.ofReal (h_gain r * ↑k_den) ^ 2 * nodeNorm x (h_copy k e 0) (k_src e) t (X (k_src e))
  have cut (p : Port) {u} (h : p.pos + p.k ≤ k_dim u) (T) (F : List ℕ → List ℕ → ℝ≥0∞) : nrm (weight x (k_dim u) (k_kind u) T) (fun l => F (p.spec l) (p.win l)) =
      ∑' φ, weight x (k_dim u - p.k) (k_kind u <| k_var u p.f <| p.skip ·) (T <| k_var u p.f <| p.skip ·) φ *
        nrm (weight x p.k (k_kind u <| k_var u p.f <| p.pos + ·) (T <| k_var u p.f <| p.pos + ·)) (F φ) := by
    simp only [weight_eq hx]
    exact (p.tsum_eq _ (by simpa) (F · · ^ 2)).trans (by simp only [p.spec_range h, p.win_range h, tensor_map, nrm])
  have := cut _ ty.inp (h_nodeT (h_copy k e 0) (k_src e) t) fun φ i => X (k_src e) ((edge e).inp.glue φ i)
  simp only [Port.glue_spec_win] at this
  refine (cut _ ty.out _ fun φ => opActE x (k_op e) fun i => X (k_src e) ((edge e).inp.glue φ i)).trans_le (le_of_le_of_eq ?_ (congrArg _ this.symm))
  rw [← ENNReal.tsum_mul_left, ty.dim]
  refine ENNReal.tsum_le_tsum fun φ => mul_le_of_ne fun z => ?_
  --> φ : List ℕ
  --> z : weight x (k_dim (edge e).src - (edge e).inp.k) (fun x => k_kind (edge e).dst (k_var (edge e).dst (edge e).out.f ((edge e).out.skip x))) (fun x => h_nodeT k (k_dst e) s (k_var (edge e).dst (edge e).out.f ((edge e).out.skip x))) φ ≠ 0
  --> ⊢ (long)
  have cp (j) : h_evar k e 1 s j = h_nodeT k (k_dst e) s (k_var (k_dst e) (k_fd e) j) := by simp [h_evar, h_copy, h_end, h_flip]
  rw [mul_left_comm]
  refine mul_le_mul' (weight_mono hx fun j hj => ⟨(ite_eq_one.1 (ks j hj)).1, (spec j hj).trans_eq (cp _)⟩) ?_
  have := op_le (f := fun i => X (k_src e) ((edge e).inp.glue φ i)) hx hx1 pos fun i hi h => by
    --> i : List ℕ;  hi : i.length = k_ni (h_rop r);  h : X (k_src e) ((edge e).inp.glue φ i) ≠ 0
    --> ⊢ Valid (ruleKinds r 0) i
    have := ((edge e).inp.forall₂_iff.1 (hX _ h)).2
    --> this : List.Forall₂ (fun k n => k_off k ≤ n) ((edge e).inp.win (kinds (k_src e))) ((edge e).inp.win ((edge e).inp.glue φ i))
    rw [Port.win_glue _ ((valid_iff.1 (valid_of_weight z)).1 ▸ Nat.le_sub_of_add_le ty.inp) (op ▸ hi :)] at this
    --> this : List.Forall₂ (fun k n => k_off k ≤ n) ((edge e).inp.win (kinds (k_src e))) i
    exact (congrArg (Valid · i) (ty.ikinds.trans (congrArg _ op.symm))).mp this
  --> this : nrm (ruleWeight x r 1) (opActE x (h_rop r) fun i => X (k_src e) ((edge e).inp.glue φ i)) ≤ ENNReal.ofReal (h_gain r * ↑k_den) ^ 2 * nrm (ruleWeight x r 0) fun i => X (k_src e) ((edge e).inp.glue φ i)
  --> ⊢ (long)
  simp only [ruleWeight, op] at this
  --> this : nrm (weight x (h_arity (k_op e) 1) (h_opkind (k_op e) 1) (h_rT r 1)) (opActE x (k_op e) …) ≤ … * nrm (weight x (h_arity (k_op e) 0) (h_opkind (k_op e) 0) (h_rT r 0)) …
  --> ⊢ (long)
  refine le_trans ?_ (this.trans (mul_le_mul' le_rfl ?_)) <;> refine ENNReal.tsum_le_tsum fun l => mul_le_mul' (weight_mono hx fun j hj => ?_) le_rfl
  --> l : List ℕ;  j : ℕ;  hj : j < (edge e).out.k
  --> ⊢ k_kind (edge e).dst (k_var (edge e).dst (edge e).out.f ((edge e).out.pos + j)) = h_opkind (k_op e) 1 j ∧ h_rT r 1 j ≤ h_nodeT k (k_dst e) s (k_var (edge e).dst (edge e).out.f ((edge e).out.pos + j))
  exacts [⟨ko j hj, (win 1 one_lt_two j hj).ge.trans_eq (cp _)⟩, ⟨(ki j hj).symm, (win 0 two_pos j hj).le⟩]

end

end Err
end

section -- Err.Envelope
namespace Err

open Finset Circ PowerSeries Numerics
open scoped ENNReal NNReal

noncomputable section

open Core (push nruns)
open h_sweep

seal h_home h_parent

def rows (d : ℕ) (w s : List ℕ) : List ℕ := (gaps d w s).take 1 ++ (gaps d w s).tail.map (· - 1)

theorem rows_cons (d c w g s) : rows d (c :: w) ((g + 1) :: s) = push (c.testBit d) ((push false)^[g] (rows d w s)) := by
  have this (l) : (push false)^[g] l = l.modifyHead (· + g) := by
    induction g <;> cases l <;> simp [-Function.iterate_succ, Function.iterate_succ', add_assoc, *]
  simp only [rows, gaps, this, List.tail_cons]
  --> ⊢ List.take 1 ((if c.testBit d = true then [0] else []) ++ List.modifyHead (fun x => x + ((g + 1) :: s).headD 0) (gaps d w s)) ++ List.map (fun x => x - 1) ((if c.testBit d = true then [0] else []) ++ List.modifyHead (fun x => x + ((g + 1) :: s).headD 0) (gaps d w s)).tail = push (c.testBit d) (List.modifyHead (fun x => x + g) (List.take 1 (gaps d w s) ++ List.map (fun x => x - 1) (gaps d w s).tail))
  cases c.testBit d <;> cases gaps d w s <;> simp [← add_assoc]

theorem telescope (n) (Φ : ℕ → List ℕ → List ℕ → ℝ≥0∞) (c : ℕ → ℕ) (q : ℕ → ℝ≥0∞)
    (h : ∀ k < n, ∀ l m, q k * (Φ k (push ((c k).testBit 0) l) (push ((c k).testBit 1) m) + Φ (k + 1) (push false l) (push false m)) ≤ Φ (k + 1) l m) :
    ∑' s, tensor (fun k n => if n = 0 then 0 else q k ^ n) (List.range n) s * Φ 0 (rows 0 ((List.range (n + 1)).map c) s) (rows 1 ((List.range (n + 1)).map c) s) ≤
      Φ n (push ((c n).testBit 0) []) (push ((c n).testBit 1) []) := by
  induction n generalizing Φ c q <;> rw [tsum_list]
  --> h : ∀ k < 0, ∀ (l m : List ℕ), q k * (Φ k (push ((c k).testBit 0) l) (push ((c k).testBit 1) m) + Φ (k + 1) (push false l) (push false m)) ≤ Φ (k + 1) l m
  --> ⊢ tensor … (List.range 0) [] * Φ 0 (rows 0 (List.map c (List.range (0 + 1))) []) (rows 1 (List.map c (List.range (0 + 1))) []) + ∑' (a : ℕ) (l : List ℕ), tensor (fun k n => if n = 0 then 0 else q k ^ n) (List.range 0) (a :: l) * Φ 0 (rows 0 (List.map c (List.range (0 + 1))) (a :: l)) (rows 1 (List.map c (List.range (0 + 1))) (a :: l)) ≤ Φ 0 (push ((c 0).testBit 0) []) (push ((c 0).testBit 1) [])
  · simp [rows, gaps]; /-> ⊢ Φ 0 (List.take 1 (if c 0 % 2 = 1 then [0] else []) ++ (List.map (fun x => x - 1) (if c 0 % 2 = 1 then [0] else [])).tail) (List.take 1 (if (c 0).testBit 1 = true then [0] else []) ++ (List.map (fun x => x - 1) (if (c 0).testBit 1 = true then [0] else [])).tail) ≤ Φ 0 (push (decide (c 0 % 2 = 1)) []) (push ((c 0).testBit 1) []) -/ cases (c 0).testBit 1 <;> split <;> simp [*]
  --> h : ∀ k < n✝ + 1, …  ⊢ (long)
  rename_i n ih
  --> h : ∀ k < n + 1, …  ⊢ (long)
  refine le_trans ?_ (ih (Φ <| · + 1) (c ∘ .succ) (q <| · + 1) fun k _ => h _ (by omega))
  rw [List.range_succ_eq_map (n := n + 1), List.map_cons, List.map_map, ENNReal.tsum_comm]
  generalize (List.range (n + 1)).map _ = w
  --> w : List ℕ
  --> ⊢ tensor … (List.range (n + 1)) [] * Φ 0 (rows 0 (c 0 :: w) []) (rows 1 (c 0 :: w) []) + ∑' (b : List ℕ) (a : ℕ), tensor (fun k n => if n = 0 then 0 else q k ^ n) (List.range (n + 1)) (a :: b) * Φ 0 (rows 0 (c 0 :: w) (a :: b)) (rows 1 (c 0 :: w) (a :: b)) ≤ ∑' (s : List ℕ), tensor (fun k n => if n = 0 then 0 else q (k + 1) ^ n) (List.range n) s * Φ (0 + 1) (rows 0 w s) (rows 1 w s)
  simp only [List.range_succ_eq_map, tensor_cons, tensor_cons_nil, zero_mul, zero_add, tensor_map, mul_comm (ite ..), mul_assoc, ENNReal.tsum_mul_left]
  --> ⊢ (∑' (b : List ℕ), tensor (fun c n => if n = 0 then 0 else q c.succ ^ n) (List.range n) b * ∑' (i : ℕ), Φ 0 (rows 0 (c 0 :: w) (i :: b)) (rows 1 (c 0 :: w) (i :: b)) * if i = 0 then 0 else q 0 ^ i) ≤ ∑' (s : List ℕ), … * Φ 1 (rows 0 w s) (rows 1 w s)
  gcongr with s
  --> s : List ℕ
  --> ⊢ (∑' (i : ℕ), Φ 0 (rows 0 (c 0 :: w) (i :: s)) (rows 1 (c 0 :: w) (i :: s)) * if i = 0 then 0 else q 0 ^ i) ≤ Φ 1 (rows 0 w s) (rows 1 w s)
  rw [tsum_eq_zero_add' ENNReal.summable]
  --> ⊢ ((Φ 0 (rows 0 (c 0 :: w) (0 :: s)) (rows 1 (c 0 :: w) (0 :: s)) * if 0 = 0 then 0 else q 0 ^ 0) + ∑' (b : ℕ), Φ 0 (rows 0 (c 0 :: w) ((b + 1) :: s)) (rows 1 (c 0 :: w) ((b + 1) :: s)) * if b + 1 = 0 then 0 else q 0 ^ (b + 1)) ≤ Φ 1 (rows 0 w s) (rows 1 w s)
  simp only [rows_cons, if_true, zero_mul, mul_zero, zero_add, Nat.add_one_ne_zero, if_false]
  --> ⊢ ∑' (b : ℕ), Φ 0 (push ((c 0).testBit 0) ((push false)^[b] (rows 0 w s))) (push ((c 0).testBit 1) ((push false)^[b] (rows 1 w s))) * q 0 ^ (b + 1) ≤ Φ 1 (rows 0 w s) (rows 1 w s)
  generalize rows 0 w s = l, rows 1 w s = m
  --> l m : List ℕ
  --> ⊢ ∑' (b : ℕ), Φ 0 (push ((c 0).testBit 0) ((push false)^[b] l)) (push ((c 0).testBit 1) ((push false)^[b] m)) * q 0 ^ (b + 1) ≤ Φ 1 l m
  refine ENNReal.tsum_le_of_sum_range_le fun g => ?_
  --> g : ℕ
  --> ⊢ ∑ i ∈ range g, Φ 0 (push ((c 0).testBit 0) ((push false)^[i] l)) (push ((c 0).testBit 1) ((push false)^[i] m)) * q 0 ^ (i + 1) ≤ Φ 1 l m
  induction g generalizing l m with
  --> ⊢ ∑ i ∈ range 0, … ≤ Φ 1 l m
  | zero => simp
  | succ g ih =>
    --> ih : ∀ (l m : List ℕ), ∑ i ∈ range g, Φ 0 (push ((c 0).testBit 0) ((push false)^[i] l)) (push ((c 0).testBit 1) ((push false)^[i] m)) * q 0 ^ (i + 1) ≤ Φ 1 l m
    --> ⊢ ∑ i ∈ range (g + 1), … ≤ Φ 1 l m
    grw [← h 0 n.succ_pos, zero_add, ← ih, sum_range_succ', add_comm, mul_add, mul_sum]
    simp [pow_succ' _ (_ + 1), mul_comm, mul_left_comm, mul_assoc]

variable [Sweep] {x : ℝ} {c l p s n j t e w k μ : ℕ} {b : Bool} {m : List ℕ}

theorem tested_eq : h_tested t k n = ∑ m ∈ range (h_levels (t / 16)), h_vector t k m * h_W' (n + m) := rfl

theorem F_zero : h_F c 0 μ = (1 - μ : ℕ) := by rw [h_F]; /-> ⊢ (if 0 = 0 then ↑(1 - μ) else (↑(h_level c μ) * h_F c (0 - 1) μ + ↑(h_link c μ) * h_F c (0 - 1) (μ - 1)) / 67108864) = ↑(1 - μ) -/ rfl

theorem F_succ : h_F c (l + 1) μ = h_level c μ / 67108864 * h_F c l μ + h_link c μ / 67108864 * h_F c l (μ - 1) := by rw [h_F]; simp; /-> ⊢ (↑(h_level c μ) * h_F c l μ + ↑(h_link c μ) * h_F c l (μ - 1)) / 67108864 = … -/ ring

theorem sign.h_F : 0 ≤ h_F c l μ := by
  induction l generalizing μ with
  --> ⊢ 0 ≤ Numerics.h_F c 0 μ
  | zero => rw [F_zero]; /-> ⊢ 0 ≤ ↑(1 - μ) -/ positivity
  --> ih : ∀ {μ : ℕ}, 0 ≤ Numerics.h_F c l μ  ⊢ 0 ≤ Numerics.h_F c (l + 1) μ
  | succ l ih => grw [F_succ, ← @ih μ, ← @ih (μ - 1)]; /-> ⊢ 0 ≤ ↑(h_level c μ) / 67108864 * 0 + ↑(h_link c μ) / 67108864 * 0 -/ simp

def newton (c l μ : ℕ) : ℝ := if c = 4 then 1 else if l = 0 then 0 else h_F c (l - 1) μ

def env (t l : ℕ) : ℝ := if t = 65 then 1 else h_gbase (t / 16) ^ l * envelope t (l - t % 4)

theorem sign.newton : 0 ≤ newton c l μ := by unfold Err.newton; /-> ⊢ 0 ≤ if c = 4 then 1 else if l = 0 then 0 else Numerics.h_F c (l - 1) μ -/ positivity
theorem sign.env : 0 ≤ env t l := by unfold Err.env; /-> ⊢ 0 ≤ if t = 65 then 1 else Numerics.h_gbase (t / 16) ^ l * Err.envelope t (l - t % 4) -/ positivity

theorem tail_le {N v} (hN : 1499 = N) (hc : c < 4) (hμ : μ < h_levels c)
    (h : h_F c N μ + (if μ + 1 = h_levels c then 2000 * h_link c μ * h_F c N (μ - 1) / 67108864 else 0) ≤ v) : h_F c (N + l) μ ≤ (h_gbase c * h_cutrate c 0) ^ l * v := by
  obtain ⟨-, -, h0, h1, h2, h3, -⟩ := Sweep.tests.1 c hc
  --> h0 : h_link c 0 = 0;  h1 : 0.5 < h_gbase c * h_cutrate c 0
  --> h2 : ↑(h_level c (h_levels c - 1)) / 67108864 ≤ h_gbase c * h_cutrate c 0
  --> h3 : ∀ h_m < h_levels c - 1, h_F c 1500 h_m ≤ 0.999 * h_gbase c * h_cutrate c 0 * h_F c 1499 h_m
  rw [show 1500 = N + 1 by omega, hN, mul_assoc _ (h_gbase c)] at h3
  --> h3 : ∀ h_m < h_levels c - 1, h_F c (N + 1) h_m ≤ 0.999 * (h_gbase c * h_cutrate c 0) * h_F c N h_m
  generalize h_gbase c * _ = q at *
  --> q : ℝ;  h1 : 0.5 < q;  h2 : ↑(h_level c (h_levels c - 1)) / 67108864 ≤ q
  --> h3 : ∀ h_m < h_levels c - 1, h_F c (N + 1) h_m ≤ 0.999 * q * h_F c N h_m
  --> ⊢ h_F c (N + l) μ ≤ q ^ l * v
  have q0 : 0 < q := by linarith
  have low (l) : ∀ μ < h_levels c - 1, h_F c (N + l + 1) μ ≤ 0.999 * q * h_F c (N + l) μ := l.rec h3 fun l ih μ h => by
    --> hμ : μ✝ < h_levels c
    --> h✝ : (h_F c N μ✝ + if μ✝ + 1 = h_levels c then 2000 * ↑(h_link c μ✝) * h_F c N (μ✝ - 1) / 67108864 else 0) ≤ v
    --> ih : ∀ μ < h_levels c - 1, h_F c (N + l + 1) μ ≤ 0.999 * q * h_F c (N + l) μ;  h : μ < h_levels c - 1
    --> ⊢ h_F c (N + l.succ + 1) μ ≤ 0.999 * q * h_F c (N + l.succ) μ
    rw [F_succ, N.add_succ]
    --> ⊢ ↑(h_level c μ) / 67108864 * h_F c (N + l).succ μ + ↑(h_link c μ) / 67108864 * h_F c (N + l).succ (μ - 1) ≤ 0.999 * q * h_F c (N + l).succ μ
    conv_rhs => rw [F_succ]
    --> ⊢ … ≤ 0.999 * q * (↑(h_level c μ) / 67108864 * h_F c (N + l) μ + ↑(h_link c μ) / 67108864 * h_F c (N + l) (μ - 1))
    grw [ih μ h, ih (μ - 1) (by omega)]; /-> ⊢ ↑(h_level c μ) / 67108864 * (0.999 * q * h_F c (N + l) μ) + ↑(h_link c μ) / 67108864 * (0.999 * q * h_F c (N + l) (μ - 1)) ≤ … -/ exact le_of_eq (by ring)
  refine (le_add_of_nonneg_right (b := if μ + 1 = h_levels c then 2000 * h_link c μ * h_F c (N + l) (μ - 1) / 67108864 else 0) (by positivity)).trans ?_
  --> ⊢ (h_F c (N + l) μ + if μ + 1 = h_levels c then 2000 * ↑(h_link c μ) * h_F c (N + l) (μ - 1) / 67108864 else 0) ≤ q ^ l * v
  induction l with
  --> ⊢ (h_F c (N + 0) μ + if μ + 1 = h_levels c then 2000 * ↑(h_link c μ) * h_F c (N + 0) (μ - 1) / 67108864 else 0) ≤ q ^ 0 * v
  | zero => simpa using h
  | succ l ih =>
    --> ih : (h_F c (N + l) μ + if μ + 1 = h_levels c then 2000 * ↑(h_link c μ) * h_F c (N + l) (μ - 1) / 67108864 else 0) ≤ q ^ l * v
    --> ⊢ (h_F c (N + (l + 1)) μ + if μ + 1 = h_levels c then 2000 * ↑(h_link c μ) * h_F c (N + (l + 1)) (μ - 1) / 67108864 else 0) ≤ q ^ (l + 1) * v
    grw [pow_succ', mul_assoc q, ← ih, ← add_assoc]
    --> ⊢ (h_F c (N + l + 1) μ + if μ + 1 = h_levels c then 2000 * ↑(h_link c μ) * h_F c (N + l + 1) (μ - 1) / 67108864 else 0) ≤ q * (h_F c (N + l) μ + if μ + 1 = h_levels c then 2000 * ↑(h_link c μ) * h_F c (N + l) (μ - 1) / 67108864 else 0)
    split_ifs with e
    --> e : μ + 1 = h_levels c  ⊢ h_F c (N + l + 1) μ + … ≤ q * (h_F c (N + l) μ + …)
    · rw [← e, Nat.add_sub_cancel] at h2
      --> h2 : ↑(h_level c μ) / 67108864 ≤ q
      grw [F_succ, h2]
      --> ⊢ q * h_F c (N + l) μ + ↑(h_link c μ) / 67108864 * h_F c (N + l) (μ - 1) + … ≤ …
      rcases μ with _ | μ; simp [h0]
      --> hμ : μ + 1 < h_levels c
      --> h : (h_F c N (μ + 1) + if μ + 1 + 1 = h_levels c then 2000 * ↑(h_link c (μ + 1)) * h_F c N (μ + 1 - 1) / 67108864 else 0) ≤ v
      --> h2 : ↑(h_level c (μ + 1)) / 67108864 ≤ q
      --> ih : (h_F c (N + l) (μ + 1) + if μ + 1 + 1 = h_levels c then 2000 * ↑(h_link c (μ + 1)) * h_F c (N + l) (μ + 1 - 1) / 67108864 else 0) ≤ q ^ l * v
      --> e : μ + 1 + 1 = h_levels c
      --> ⊢ q * h_F c (N + l) (μ + 1) + ↑(h_link c (μ + 1)) / 67108864 * h_F c (N + l) (μ + 1 - 1) + 2000 * ↑(h_link c (μ + 1)) * h_F c (N + l + 1) (μ + 1 - 1) / 67108864 ≤ q * (h_F c (N + l) (μ + 1) + 2000 * ↑(h_link c (μ + 1)) * h_F c (N + l) (μ + 1 - 1) / 67108864)
      grw [low l _ (by omega)]
      --> ⊢ … + 2000 * ↑(h_link c (μ + 1)) * (0.999 * q * h_F c (N + l) (μ + 1 - 1)) / 67108864 ≤ …
      linear_combination mul_le_mul_of_nonneg_right h1.le (a := 2 * h_link c (μ + 1) * h_F c (N + l) (μ + 1 - 1) / 67108864) (by positivity)
    --> e : ¬μ + 1 = h_levels c  ⊢ h_F c (N + l + 1) μ + 0 ≤ q * (h_F c (N + l) μ + 0)
    · grw [low l μ (by omega), add_zero, add_zero, show (0.999 : ℝ) ≤ 1 by norm_num, one_mul]

theorem covered (h : t = 65 ∨ t < 64 ∧ 0 < t % 4 ∧ t % 4 ≤ l) : ∃ k < h_tests (t / 16), ∀ μ < h_levels (t / 16), newton (t / 16) l μ ≤ h_vector t k μ * (env t l / 1048576) := by
  obtain rfl | h := h
  --> ⊢ ∃ k < h_tests (65 / 16), ∀ μ < h_levels (65 / 16), newton (65 / 16) l μ ≤ ↑(h_vector 65 k μ) * (env 65 l / 1048576)
  · simp [Sweep.tests.2, newton, env]
  --> h : t < 64 ∧ 0 < t % 4 ∧ t % 4 ≤ l
  obtain ⟨h1, -, -, -, -, -, H⟩ := Sweep.tests.1 (t / 16) (by omega)
  --> h1 : 0 < h_tests (t / 16)
  --> H : ∀ h_o < 16, ∀ h_l < 1500, h_covered (t / 16) (16 * (t / 16) + h_o) (max h_l (h_o % 4 - 1)) = 1
  rcases l with _ | l; /-> h : t < 64 ∧ 0 < t % 4 ∧ t % 4 ≤ 0  ⊢ ∃ k < h_tests (t / 16), ∀ μ < h_levels (t / 16), newton (t / 16) 0 μ ≤ ↑(h_vector t k μ) * (env t 0 / 1048576) -/ omega
  --> h : t < 64 ∧ 0 < t % 4 ∧ t % 4 ≤ l + 1
  --> ⊢ ∃ k < h_tests (t / 16), ∀ μ < h_levels (t / 16), newton (t / 16) (l + 1) μ ≤ ↑(h_vector t k μ) * (env t (l + 1) / 1048576)
  replace H := H (t % 16) (by omega) (min l 1499) (by omega)
  --> H : h_covered (t / 16) (16 * (t / 16) + t % 16) (max (min l 1499) (t % 16 % 4 - 1)) = 1
  rw [max_eq_left (by omega), h_covered, ite_eq_one, Nat.div_add_mod] at H
  simp only [h_power, Nat.reduceLT, if_true, if_false] at H
  generalize hN : 1499 = N at H
  --> N : ℕ;  hN : 1499 = N
  refine ⟨min (h_stop (t / 16) (min l N)) (h_tests (t / 16) - 1), by omega, fun μ hμ => ?_⟩
  --> μ : ℕ;  hμ : μ < h_levels (t / 16)
  --> ⊢ newton (t / 16) (l + 1) μ ≤ ↑(h_vector t (min (h_stop (t / 16) (min l N)) (h_tests (t / 16) - 1)) μ) * (env t (l + 1) / 1048576)
  rw [newton, if_neg (by omega), if_neg (by omega), env, if_neg (by omega), envelope]
  --> ⊢ h_F (t / 16) (l + 1 - 1) μ ≤ … * (h_gbase (t / 16) ^ (l + 1) * (h_cutrate (t / 16) 0 ^ (l + 1 - t % 4) + h_beta t * h_cutrate (t / 16) 1 ^ (l + 1 - t % 4)) / 1048576)
  replace H := H μ hμ
  --> H : (h_F (t / 16) (min l N) μ + if min l N = N ∧ μ + 1 = h_levels (t / 16) then ↑(2000 * h_link (t / 16) μ) * h_F (t / 16) (min l N) (μ - 1) / 67108864 else 0) ≤ ↑(h_vector t (min (h_stop (t / 16) (min l N)) (h_tests (t / 16) - 1)) μ) * (h_gbase (t / 16) ^ (min l N + 1) * (h_cutrate (t / 16) 0 ^ (min l N + 1 - t % 4) + if min l N < 99 then h_beta t * h_cutrate (t / 16) 1 ^ (min l N + 1 - t % 4) else 0) / 1048576)
  rcases le_total l N with le | le
  --> le : l ≤ N
  · rw [min_eq_left le] at H ⊢
    --> H : (h_F (t / 16) l μ + if l = N ∧ μ + 1 = h_levels (t / 16) then ↑(2000 * h_link (t / 16) μ) * h_F (t / 16) l (μ - 1) / 67108864 else 0) ≤ ↑(h_vector t (min (h_stop (t / 16) l) (h_tests (t / 16) - 1)) μ) * (h_gbase (t / 16) ^ (l + 1) * (h_cutrate (t / 16) 0 ^ (l + 1 - t % 4) + if l < 99 then h_beta t * h_cutrate (t / 16) 1 ^ (l + 1 - t % 4) else 0) / 1048576)
    --> ⊢ h_F (t / 16) (l + 1 - 1) μ ≤ ↑(h_vector t (min (h_stop (t / 16) l) (h_tests (t / 16) - 1)) μ) * …
    refine (le_add_of_nonneg_right (by positivity)).trans (H.trans ?_)
    --> ⊢ … * (h_gbase (t / 16) ^ (l + 1) * (… + if l < 99 then … else 0) / 1048576) ≤ ↑(h_vector t (min (h_stop (t / 16) l) (h_tests (t / 16) - 1)) μ) * (h_gbase (t / 16) ^ (l + 1) * (h_cutrate (t / 16) 0 ^ (l + 1 - t % 4) + h_beta t * h_cutrate (t / 16) 1 ^ (l + 1 - t % 4)) / 1048576)
    gcongr; split; rfl; /-> h✝ : ¬l < 99  ⊢ 0 ≤ h_beta t * h_cutrate (t / 16) 1 ^ (l + 1 - t % 4) -/ positivity
  --> le : N ≤ l
  simp only [min_eq_right le, true_and, show ¬N < 99 by omega, if_false, add_zero, Nat.cast_mul] at H ⊢
  --> H : (h_F (t / 16) N μ + if μ + 1 = h_levels (t / 16) then ↑2000 * ↑(h_link (t / 16) μ) * h_F (t / 16) N (μ - 1) / 67108864 else 0) ≤ ↑(h_vector t (min (h_stop (t / 16) N) (h_tests (t / 16) - 1)) μ) * (h_gbase (t / 16) ^ (N + 1) * h_cutrate (t / 16) 0 ^ (N + 1 - t % 4) / 1048576)
  --> ⊢ h_F (t / 16) (l + 1 - 1) μ ≤ ↑(h_vector t (min (h_stop (t / 16) N) (h_tests (t / 16) - 1)) μ) * …
  obtain ⟨l, rfl⟩ := Nat.exists_eq_add_of_le le
  --> h : t < 64 ∧ 0 < t % 4 ∧ t % 4 ≤ N + l + 1;  le : N ≤ N + l
  --> ⊢ h_F (t / 16) (N + l + 1 - 1) μ ≤ … * (h_gbase (t / 16) ^ (N + l + 1) * (h_cutrate (t / 16) 0 ^ (N + l + 1 - t % 4) + h_beta t * h_cutrate (t / 16) 1 ^ (N + l + 1 - t % 4)) / 1048576)
  grw [Nat.add_sub_cancel, tail_le hN (by omega) hμ H, ← sign.h_beta, show N + l + 1 - t % 4 = N + 1 - t % 4 + l by omega]
  --> ⊢ (h_gbase (t / 16) * h_cutrate (t / 16) 0) ^ l * (… * (h_gbase (t / 16) ^ (N + 1) * h_cutrate (t / 16) 0 ^ (N + 1 - t % 4) / 1048576)) ≤ ↑(h_vector t (min (h_stop (t / 16) N) (h_tests (t / 16) - 1)) μ) * (h_gbase (t / 16) ^ (N + l + 1) * (h_cutrate (t / 16) 0 ^ (N + 1 - t % 4 + l) + 0 * h_cutrate (t / 16) 1 ^ (N + 1 - t % 4 + l)) / 1048576)
  exact le_of_eq (by ring)

def ev (p j : ℕ) (m : List ℕ) (f : ℕ → ℕ) : ℝ := ∑ a ∈ range (h_dim (h_node 0 p j)), f a * auto.hv 0 p j m a

theorem sign.ev {f} : 0 ≤ ev p j m f := by unfold Err.ev; /-> ⊢ 0 ≤ ∑ a ∈ range (h_dim (h_node 0 p j)), ↑(f a) * auto.hv 0 p j m a -/ positivity

theorem ev_add {f g : ℕ → ℕ} : ev p j m (fun a => f a + g a) = ev p j m f + ev p j m g := by simp [ev, add_mul, sum_add_distrib]
theorem ev_mul {f : ℕ → ℕ} : ev p j m (c * f ·) = c * ev p j m f := by simp [ev, mul_sum, mul_assoc]
theorem ev_zero : ev p j m (fun _ => 0) = 0 := by simp [ev]
theorem ev_ite {P} [Decidable P] {f g : ℕ → ℕ} : ev p j m (fun a => ite P (f a) (g a)) = ite P (ev p j m f) (ev p j m g) := by split <;> rfl
theorem ev_sum {f : ℕ → ℕ → ℕ} : ev p j m (∑ i ∈ range n, f i ·) = ∑ i ∈ range n, ev p j m (f i) := by simpa [ev, sum_mul] using sum_comm

def slot (p n j : ℕ) (m : List ℕ) (o : ℕ) : ℝ := ev p j m (h_W' <| h_home n + 26 * · + o) / 2 ^ h_scale n

def pot (p n j l : ℕ) (m : List ℕ) : ℝ := ∑ μ ∈ range (h_levels (h_label n / 1024)), newton (h_label n / 1024) l μ * slot p n j m (17 + μ)

def kind (n : ℕ) : ℕ := if h_label n / 1024 = 3 then 0 else 1

theorem sign.slot : 0 ≤ slot p n j m k := by unfold Err.slot; /-> ⊢ 0 ≤ (Err.ev p j m fun x => h_W' (h_home n + 26 * x + k)) / 2 ^ h_scale n -/ positivity
theorem sign.pot : 0 ≤ pot p n j l m := by unfold Err.pot; /-> ⊢ 0 ≤ ∑ μ ∈ range (h_levels (h_label n / 1024)), Err.newton (h_label n / 1024) l μ * Err.slot p n j m (17 + μ) -/ positivity

/-- The trie edge `s → n` is a row of a column of type `p`, with `j` endpoints below it, `b` in it and `m` above. -/
structure Kid (x : ℝ) (p s n j : ℕ) (b : Bool) (m : List ℕ) : Prop where
  sweep : h_sweep = 0
  pos : 0 < x
  le : x ≤ h_xmax
  lt : p < 22
  len : j + b.toNat + m.length = 2 * nruns p
  par : h_parent n = s ∧ n < h_ntrie ∧ 1 < n ∧ 64 ≤ h_label n
  old : h_label s % 32 = h_hnode p j
  new : h_label n % 32 = h_hnode p (j + b.toNat)

theorem tnode_eq (h : h_label n % 32 = h_hnode p j) : h_tnode n = h_node (kind n) p j ∧ kind n < 2 ∧ h_tnode n < 64 := by
  unfold h_tnode h_node kind; /-> ⊢ (h_label n % 32 + if h_label n / 1024 = 3 then 0 else 32) = 32 * min (if h_label n / 1024 = 3 then 0 else 1) 1 + h_hnode p j ∧ (if h_label n / 1024 = 3 then 0 else 1) < 2 ∧ (h_label n % 32 + if h_label n / 1024 = 3 then 0 else 32) < 64 -/ split <;> omega

theorem flow_le (hx : 0 < x) (hx1 : x ≤ h_xmax) (hp : p < 22) (len : j + b.toNat + m.length = 2 * nruns p) (old : h_label s % 32 = h_hnode p j) (new : h_label n % 32 = h_hnode p (j + b.toNat)) :
    x ^ (kind s * (j % 2)) * slot p s j (push b m) (17 + μ) ≤ ev p (j + b.toNat) m (h_flow s n · μ) / 67108864 / 2 ^ h_scale s := by
  obtain ⟨h1, h2, h3⟩ := tnode_eq old
  --> h1 : h_tnode s = h_node (kind s) p j;  h2 : kind s < 2;  h3 : h_tnode s < 64
  have e : h_tnode s / 32 * 32 + h_label n % 32 = h_node (kind s) p (j + b.toNat) := by unfold h_node at *; /-> h1 : h_tnode s = 32 * min (kind s) 1 + h_hnode p j  ⊢ h_tnode s / 32 * 32 + h_label n % 32 = 32 * min (kind s) 1 + h_hnode p (j + b.toNat) -/ omega
  have this (a) (ha : a ∈ range (h_dim (h_node 0 p (j + b.toNat)))) : h_flow s n a μ = _ := sum_mrow two_pos (by omega) h3
    (e ▸ (mem_range.1 ha).trans_eq (ok.dims (kind s) (by omega) p hp _ (by omega)).symm) (h_W' <| h_home s + 17 + μ + · * 26)
  --> this : ∀ a ∈ range (h_dim (h_node 0 p (j + b.toNat))), h_flow s n a μ = ∑ c ∈ range (h_dim (h_tnode s)), (if 0 = 0 then h_M (h_tnode s) (h_tnode s / 32 * 32 + h_label n % 32) c a else h_M (h_tnode s / 32 * 32 + h_label n % 32) (h_tnode s) a c) * h_W' (h_home s + 17 + μ + c * 26)
  rw [e, h1, show h_dim (h_node (kind s) p j) = h_dim (h_node 0 p j) from ok.dims _ (by omega) p hp _ (by omega)] at this
  --> this : ∀ a ∈ …, h_flow s n a μ = ∑ c ∈ range (h_dim (h_node 0 p j)), (if 0 = 0 then h_M (h_node (kind s) p j) (h_node (kind s) p (j + b.toNat)) c a else h_M (h_node (kind s) p (j + b.toNat)) (h_node (kind s) p j) a c) * h_W' (h_home s + 17 + μ + c * 26)
  rw [slot, ← mul_div_assoc]
  --> ⊢ (x ^ (kind s * (j % 2)) * ev p j (push b m) fun x => h_W' (h_home s + 26 * x + (17 + μ))) / 2 ^ h_scale s ≤ …
  simp +contextual only [ev, this, if_true, Nat.cast_sum, sum_mul, mul_sum]
  --> ⊢ (∑ i ∈ range (h_dim (h_node 0 p j)), x ^ (kind s * (j % 2)) * (↑(h_W' (h_home s + 26 * i + (17 + μ))) * auto.hv 0 p j (push b m) i)) / 2 ^ h_scale s ≤ (∑ x ∈ range (h_dim (h_node 0 p (j + b.toNat))), ∑ i ∈ range (h_dim (h_node 0 p j)), ↑(h_M (h_node (kind s) p j) (h_node (kind s) p (j + b.toNat)) i x * h_W' (h_home s + 17 + μ + i * 26)) * auto.hv 0 p (j + b.toNat) m x) / 67108864 / 2 ^ h_scale s
  rw [sum_comm, sum_div _ _ 67108864]
  --> ⊢ … ≤ (∑ i ∈ range (h_dim (h_node 0 p j)), (∑ x ∈ …, …) / 67108864) / 2 ^ h_scale s
  gcongr with a ha
  --> a : ℕ;  ha : a ∈ range (h_dim (h_node 0 p j))
  --> ⊢ x ^ (kind s * (j % 2)) * (↑(h_W' (h_home s + 26 * a + (17 + μ))) * auto.hv 0 p j (push b m) a) ≤ (∑ x ∈ …, ↑(h_M (h_node (kind s) p j) (h_node (kind s) p (j + b.toNat)) a x * h_W' (h_home s + 17 + μ + a * 26)) * auto.hv 0 p (j + b.toNat) m x) / 67108864
  grw [ok.hv_push (by omega) hp (by simp; omega) (mem_range.1 ha), Gap.Auto.mul, le_fac hx hx1 h2 hp b.toNat_lt (by omega), mul_sum, mul_sum, sum_div]
  --> ⊢ ∑ i ∈ range (auto.dim (auto.node 0 p (j + b.toNat))), ↑(h_fac (kind s) p j b.toNat) / 67108864 * (… * (↑(auto.M (auto.node 0 p j) (auto.node 0 p (j + b.toNat)) a i) / ↑auto.one * auto.hv 0 p (j + b.toNat) m i)) ≤ ∑ i ∈ …, ↑(h_M (h_node (kind s) p j) (h_node (kind s) p (j + b.toNat)) a i * h_W' (h_home s + 17 + μ + a * 26)) * auto.hv 0 p (j + b.toNat) m i / 67108864
  refine sum_le_sum fun c hc => ?_
  --> c : ℕ;  hc : c ∈ range (auto.dim (auto.node 0 p (j + b.toNat)))
  --> ⊢ … * (… * (↑(auto.M (auto.node 0 p j) (auto.node 0 p (j + b.toNat)) a c) / ↑auto.one * auto.hv 0 p (j + b.toNat) m c)) ≤ ↑(h_M (h_node (kind s) p j) (h_node (kind s) p (j + b.toNat)) a c * h_W' (h_home s + 17 + μ + a * 26)) * auto.hv 0 p (j + b.toNat) m c / 67108864
  have := (Hdef.mats (kind s) (by omega) p hp _ b.toNat_lt j (by rw [← nruns_eq]; omega)).2 a (mem_range.1 ha) c (mem_range.1 hc)
  --> this : h_fac (kind s) p j b.toNat * h_M (h_node 0 p j) (h_node 0 p (j + b.toNat)) a c ≤ h_M (h_node (kind s) p j) (h_node (kind s) p (j + b.toNat)) a c * 67108864
  rw [show h_home s + 17 + μ + a * 26 = h_home s + 26 * a + (17 + μ) by omega]
  --> ⊢ … ≤ ↑(… * h_W' (h_home s + 26 * a + (17 + μ))) * auto.hv 0 p (j + b.toNat) m c / 67108864
  rify at this
  --> this : ↑(h_fac (kind s) p j b.toNat) * ↑(h_M (h_node 0 p j) (h_node 0 p (j + b.toNat)) a c) ≤ ↑(h_M (h_node (kind s) p j) (h_node (kind s) p (j + b.toNat)) a c) * 67108864
  change _ * (_ * (h_M (h_node 0 p j) (h_node 0 p (j + b.toNat)) a c / 67108864 * _)) ≤ (_ : ℝ)
  --> ⊢ … * (… * (↑(h_M (h_node 0 p j) (h_node 0 p (j + b.toNat)) a c) / 67108864 * auto.hv 0 p (j + b.toNat) m c)) ≤ …
  push_cast
  --> ⊢ … ≤ ↑(h_M (h_node (kind s) p j) (h_node (kind s) p (j + b.toNat)) a c) * ↑(h_W' (h_home s + 26 * a + (17 + μ))) * auto.hv 0 p (j + b.toNat) m c / 67108864
  linear_combination mul_le_mul_of_nonneg_right this (a := h_W' (h_home s + 26 * a + (17 + μ)) * auto.hv 0 p (j + b.toNat) m c / 67108864 ^ 2) (by positivity)

namespace Kid

variable (h : Kid x p s n j b m)
include h

theorem test {f g : ℕ → ℕ} (H : ∀ a, h_defect n a = 0 → f a ≤ g a) : ev p (j + b.toNat) m f ≤ ev p (j + b.toNat) m g := by
  obtain ⟨h1, h2, -⟩ := tnode_eq h.new
  --> h1 : h_tnode n = h_node (kind n) p (j + b.toNat);  h2 : kind n < 2
  have := sum_eq_zero_iff.1 (ite_zero.1 (h_sweep.eq.symm.trans h.sweep)).2 n (mem_range.2 h.par.2.1)
  --> this : ∑ h_a ∈ range (if 1 < n ∧ 64 ≤ h_label n then h_dim (h_tnode n) else 0), h_defect n h_a = 0
  rw [if_pos h.par.2.2, h1, show h_dim (h_node ..) = _ from ok.dims (kind n) (by omega) p h.lt (j + b.toNat) (by have := h.len; omega)] at this
  --> this : ∑ h_a ∈ range (auto.dim (auto.node 0 p (j + b.toNat))), h_defect n h_a = 0
  exact sum_le_sum fun a ha => by grw [H a (sum_eq_zero_iff.1 this a ha)]

theorem inflow : x ^ (kind s * (j % 2)) * pot p s j l (push b m) ≤ ∑ μ ∈ range (h_levels (h_label s / 1024)), newton (h_label s / 1024) l μ * slot p n (j + b.toNat) m μ := by
  rw [pot, mul_sum]
  --> ⊢ ∑ i ∈ range (h_levels (h_label s / 1024)), x ^ (kind s * (j % 2)) * (newton (h_label s / 1024) l i * slot p s j (push b m) (17 + i)) ≤ …
  refine sum_le_sum fun μ hμ => ?_
  --> μ : ℕ;  hμ : μ ∈ range (h_levels (h_label s / 1024))
  --> ⊢ x ^ (kind s * (j % 2)) * (newton (h_label s / 1024) l μ * slot p s j (push b m) (17 + μ)) ≤ …
  have : h_denom n * 2 ^ h_scale n ≤ 67108864 * 2 ^ h_scale s := by
    rw [h_denom, h.par.1, h_pow2]
    --> ⊢ 2 ^ (27 + h_scale s - h_scale n) / 2 * 2 ^ h_scale n ≤ 67108864 * 2 ^ h_scale s
    cases e : 27 + h_scale s - h_scale n; /-> e : 27 + h_scale s - h_scale n = 0  ⊢ 2 ^ 0 / 2 * 2 ^ h_scale n ≤ 67108864 * 2 ^ h_scale s -/ simp
    --> e : 27 + h_scale s - h_scale n = n✝ + 1
    --> ⊢ 2 ^ (n✝ + 1) / 2 * 2 ^ h_scale n ≤ 67108864 * 2 ^ h_scale s
    rw [pow_succ, Nat.mul_div_cancel _ two_pos, ← pow_add, show _ + h_scale n = 26 + h_scale s by omega, pow_add]; /-> ⊢ 2 ^ 26 * 2 ^ h_scale s ≤ 67108864 * 2 ^ h_scale s -/ rfl
  rify at this
  --> this : ↑(h_denom n) * 2 ^ h_scale n ≤ 67108864 * 2 ^ h_scale s
  grw [mul_left_comm, flow_le h.pos h.le h.lt h.len h.old h.new, h.test (g := fun a => h_denom n * h_W' (h_home n + 26 * a + μ)) fun a H => ?_, ev_mul, (le_div_iff₀ (by positivity)).2 this]
  --> ⊢ newton (h_label s / 1024) l μ * ((67108864 * 2 ^ h_scale s / 2 ^ h_scale n * ev p (j + b.toNat) m fun a => h_W' (h_home n + 26 * a + μ)) / 67108864 / 2 ^ h_scale s) ≤ …
  · exact le_of_eq (by rw [slot]; /-> ⊢ … = newton (h_label s / 1024) l μ * ((ev p (j + b.toNat) m fun x => h_W' (h_home n + 26 * x + μ)) / 2 ^ h_scale n) -/ field_simp)
  --> a : ℕ;  H : h_defect n a = 0  ⊢ h_flow s n a μ ≤ h_denom n * h_W' (h_home n + 26 * a + μ)
  simp only [h_defect, Nat.add_eq_zero_iff, sum_eq_zero_iff, Nat.sub_eq_zero_iff_le, h.par.1, Nat.div_div_eq_div_mul] at H
  exact H.1.1.1 μ hμ

theorem sup (new : h_label n / 32 % 2 = 1) (e : h_label s / 64 = t) (ht : t = 65 ∨ t < 64 ∧ 0 < t % 4 ∧ t % 4 ≤ l) :
    x ^ (kind s * (j % 2)) * pot p s j l (push b m) ≤ env t l * slot p n (j + b.toNat) m 8 := by
  obtain ⟨k, hk, c⟩ := covered ht
  --> k : ℕ;  hk : k < h_tests (t / 16)
  --> c : ∀ μ < h_levels (t / 16), newton (t / 16) l μ ≤ ↑(h_vector t k μ) * (env t l / 1048576)
  have := h.test fun a H => Nat.le_of_sub_eq_zero (sum_eq_zero_iff.1 (Nat.eq_zero_of_add_eq_zero_left (Nat.eq_zero_of_add_eq_zero_right (Nat.eq_zero_of_add_eq_zero_right H))) k (by simpa [new, h.par.1, e]))
  --> this : (ev p (j + b.toNat) m fun a => h_tested (h_label (h_parent n) / 64) k (h_home n + 26 * a)) ≤ ev p (j + b.toNat) m fun a => 1048576 * h_W' (h_home n + 26 * a + 8)
  simp only [ev_sum, ev_mul, h.par.1, e] at this
  --> this : (ev p (j + b.toNat) m fun a => h_tested t k (h_home n + 26 * a)) ≤ ↑1048576 * ev p (j + b.toNat) m fun x => h_W' (h_home n + 26 * x + 8)
  simp only [tested_eq, ev_sum, ev_mul] at this
  --> this : (∑ x ∈ range (h_levels (t / 16)), ↑(h_vector t k x) * ev p (j + b.toNat) m fun x_1 => h_W' (h_home n + 26 * x_1 + x)) ≤ …
  grw [h.inflow, show h_label s / 1024 = t / 16 by omega, slot, ← (div_le_iff₀' (by positivity)).2 this, sum_div, sum_div, mul_sum]
  --> ⊢ ∑ μ ∈ range (h_levels (t / 16)), newton (t / 16) l μ * slot p n (j + b.toNat) m μ ≤ ∑ i ∈ range (h_levels (t / 16)), env t l * ((↑(h_vector t k i) * ev p (j + b.toNat) m fun x => h_W' (h_home n + 26 * x + i)) / ↑1048576 / 2 ^ h_scale n)
  refine sum_le_sum fun μ hμ => ?_
  --> μ : ℕ;  hμ : μ ∈ range (h_levels (t / 16))
  --> ⊢ … ≤ env t l * ((↑(h_vector t k μ) * ev p (j + b.toNat) m fun x => h_W' (h_home n + 26 * x + μ)) / ↑1048576 / 2 ^ h_scale n)
  grw [c μ (mem_range.1 hμ), slot]; /-> ⊢ ↑(h_vector t k μ) * (env t l / 1048576) * ((ev p (j + b.toNat) m …) / 2 ^ h_scale n) ≤ env t l * ((↑(h_vector t k μ) * ev p (j + b.toNat) m fun x => h_W' (h_home n + 26 * x + μ)) / ↑1048576 / 2 ^ h_scale n) -/ exact le_of_eq (by ring)

theorem loop (e : h_label n / 1024 = c) (hc : c < 5) (old : h_label n / 32 % 2 = 0 → h_label s / 1024 = c ∧ c < 4) :
    (if h_label n / 32 % 2 = 0 then x ^ (kind s * (j % 2)) * pot p s j (l - 1) (push b m) else if c = 4 ∨ l = 1 then slot p n (j + b.toNat) m 8 else 0) +
      x ^ (kind n * ((j + b.toNat) % 2)) * pot p n (j + b.toNat) (l - 1) (push false m) ≤ pot p n (j + b.toNat) l m := by
  have step (μ) (hμ : μ ∈ range (h_levels c)) := h.test fun a H => Nat.le_of_sub_eq_zero (sum_eq_zero_iff.1 (Nat.eq_zero_of_add_eq_zero_left (Nat.eq_zero_of_add_eq_zero_right H)) μ (e ▸ hμ))
  have first (hc : c < 4) := h.test fun a H => Nat.le_of_sub_eq_zero (ite_eq_right_iff.1 (Nat.eq_zero_of_add_eq_zero_left H) (e ▸ hc))
  --> first : c < 4 → (ev p (j + b.toNat) m fun a => h_label n / 32 % 2 * h_W' (h_home n + 26 * a + 8)) ≤ ev p (j + b.toNat) m fun a => h_W' (h_home n + 26 * a + 17)
  have flow (μ) := flow_le (μ := μ) (b := false) (j := j + b.toNat) h.pos h.le h.lt h.len h.new h.new
  --> flow : ∀ (μ : ℕ), x ^ (kind n * ((j + b.toNat) % 2)) * slot p n (j + b.toNat) (push false m) (17 + μ) ≤ (ev p (j + b.toNat + false.toNat) m fun x => h_flow n n x μ) / 67108864 / 2 ^ h_scale n
  have inflow := h.inflow (l := l - 1)
  --> inflow : x ^ (kind s * (j % 2)) * pot p s j (l - 1) (push b m) ≤ ∑ μ ∈ range (h_levels (h_label s / 1024)), newton (h_label s / 1024) (l - 1) μ * slot p n (j + b.toNat) m μ
  simp only [ev_add, ev_mul, ev_ite, ev_zero, e, Nat.add_assoc (_ + _) 17, Bool.toNat_false, add_zero] at step first flow
  --> first : c < 4 → (↑(h_label n / 32 % 2) * ev p (j + b.toNat) m fun x => h_W' (h_home n + 26 * x + 8)) ≤ …
  --> flow : ∀ (μ : ℕ), … ≤ (ev p (j + b.toNat) m fun x => h_flow n n x μ) / 67108864 / 2 ^ h_scale n
  generalize j + b.toNat = i at *
  --> i : ℕ
  --> inflow : … ≤ ∑ μ ∈ range (h_levels (h_label s / 1024)), newton (h_label s / 1024) (l - 1) μ * slot p n i m μ
  --> step : ∀ μ ∈ range (h_levels c), ((ev p i m fun a => h_flow n n a μ) + ↑67108864 * if c = 4 then ev p i m fun a => h_W' (h_home n + 26 * a + 8) else ↑(1 - h_label n / 32 % 2) * ev p i m fun x => h_W' (h_home n + 26 * x + μ)) ≤ (↑(h_level c μ) * ev p i m fun x => h_W' (h_home n + 26 * x + (17 + μ))) + if μ + 1 < h_levels c then ↑(h_link c (μ + 1)) * ev p i m fun x => h_W' (h_home n + 26 * x + (17 + (μ + 1))) else 0
  --> first : c < 4 → (↑(h_label n / 32 % 2) * ev p i m …) ≤ ev p i m …
  --> flow : ∀ (μ : ℕ), x ^ (kind n * (i % 2)) * slot p n i (push false m) (17 + μ) ≤ (ev p i m fun x => h_flow n n x μ) / 67108864 / 2 ^ h_scale n
  --> ⊢ (if h_label n / 32 % 2 = 0 then … else if c = 4 ∨ l = 1 then slot p n i m 8 else 0) + x ^ (kind n * (i % 2)) * pot p n i (l - 1) (push false m) ≤ pot p n i l m
  have bit := (h_label n / 32).mod_two_eq_zero_or_one
  --> bit : h_label n / 32 % 2 = 0 ∨ h_label n / 32 % 2 = 1
  generalize h_label n / 32 % 2 = new at *
  --> new : ℕ;  old : new = 0 → h_label s / 1024 = c ∧ c < 4
  --> step : ∀ μ ∈ range (h_levels c), ((ev p i m fun a => h_flow n n a μ) + ↑67108864 * if c = 4 then … else ↑(1 - new) * …) ≤ …
  --> first : c < 4 → (↑new * …) ≤ …;  bit : new = 0 ∨ new = 1
  --> ⊢ (if new = 0 then … else …) + … ≤ pot p n i l m
  replace step (μ) (hμ : μ ∈ range (h_levels c)) : (if c = 4 then slot p n i m 8 else (1 - new : ℕ) * slot p n i m μ) + x ^ (kind n * (i % 2)) * slot p n i (push false m) (17 + μ) ≤
      h_level c μ / 67108864 * slot p n i m (17 + μ) + if μ + 1 < h_levels c then h_link c (μ + 1) / 67108864 * slot p n i m (17 + (μ + 1)) else 0 := by
    have := step μ hμ
    --> this : ((ev p i m fun a => h_flow n n a μ) + ↑67108864 * if c = 4 then ev p i m fun a => h_W' (h_home n + 26 * a + 8) else ↑(1 - new) * ev p i m fun x => h_W' (h_home n + 26 * x + μ)) ≤ (↑(h_level c μ) * ev p i m fun x => h_W' (h_home n + 26 * x + (17 + μ))) + if μ + 1 < h_levels c then ↑(h_link c (μ + 1)) * ev p i m fun x => h_W' (h_home n + 26 * x + (17 + (μ + 1))) else 0
    grw [flow]
    --> ⊢ … + (ev p i m fun x => h_flow n n x μ) / 67108864 / 2 ^ h_scale n ≤ …
    unfold slot
    split_ifs at this ⊢ <;> linear_combination this / 67108864 / 2 ^ h_scale n
  by_cases c4 : c = 4
  --> c4 : c = 4
  · simpa [pot, e, c4, newton, Sweep.tests.2, show new = 1 by omega] using step 0
  --> c4 : ¬c = 4
  obtain ⟨-, pos, h0, -⟩ := Sweep.tests.1 c (by omega)
  --> pos : 0 < h_levels c;  h0 : h_link c 0 = 0
  have : (if new = 0 then x ^ (kind s * (j % 2)) * pot p s j (l - 1) (push b m) else 0) + x ^ (kind n * (i % 2)) * pot p n i (l - 1) (push false m) ≤ _ :=
    le_trans (by
      --> ⊢ (if new = 0 then … else 0) + … ≤ ∑ i_1 ∈ range (h_levels c), newton c (l - 1) i_1 * ((if c = 4 then slot p n i m 8 else ↑(1 - new) * slot p n i m i_1) + x ^ (kind n * (i % 2)) * slot p n i (push false m) (17 + i_1))
      simp only [mul_add, sum_add_distrib, mul_left_comm (newton ..), ← mul_sum, c4, if_false]
      --> ⊢ … ≤ ↑(1 - new) * ∑ i_1 ∈ range (h_levels c), newton c (l - 1) i_1 * slot p n i m i_1 + x ^ (kind n * (i % 2)) * ∑ i_1 ∈ range (h_levels c), newton c (l - 1) i_1 * …
      refine add_le_add ?_ (by rw [pot, e])
      --> ⊢ (if new = 0 then x ^ (kind s * (j % 2)) * pot p s j (l - 1) (push b m) else 0) ≤ ↑(1 - new) * ∑ i_1 ∈ range (h_levels c), newton c (l - 1) i_1 * slot p n i m i_1
      rcases bit with rfl | rfl
      --> old : 0 = 0 → h_label s / 1024 = c ∧ c < 4;  first : c < 4 → (↑0 * …) ≤ …
      --> step : ∀ μ ∈ range (h_levels c), (if c = 4 then slot p n i m 8 else ↑(1 - 0) * slot p n i m μ) + … ≤ …
      --> ⊢ (if 0 = 0 then … else 0) ≤ ↑(1 - 0) * …
      exacts [by simpa [old rfl] using inflow, by simp])
    ((sum_le_sum fun μ hμ => mul_le_mul_of_nonneg_left (step μ hμ) (a := newton c (l - 1) μ) sign.newton).trans_eq
      (newton_shift _ (slot p n i m <| 17 + ·) _ (h_link c · / 67108864) (by simp [h0])))
  --> this : (if new = 0 then x ^ (kind s * (j % 2)) * pot p s j (l - 1) (push b m) else 0) + x ^ (kind n * (i % 2)) * pot p n i (l - 1) (push false m) ≤ ∑ m_1 ∈ range (h_levels c), (↑(h_level c m_1) / 67108864 * newton c (l - 1) m_1 + ↑(h_link c m_1) / 67108864 * newton c (l - 1) (m_1 - 1)) * slot p n i m (17 + m_1)
  rcases l with _ | _ | l
  --> inflow : x ^ (kind s * (j % 2)) * pot p s j (0 - 1) (push b m) ≤ ∑ μ ∈ range (h_levels (h_label s / 1024)), newton (h_label s / 1024) (0 - 1) μ * slot p n i m μ
  --> this : (if new = 0 then x ^ (kind s * (j % 2)) * pot p s j (0 - 1) (push b m) else 0) + x ^ (kind n * (i % 2)) * pot p n i (0 - 1) (push false m) ≤ ∑ m_1 ∈ range (h_levels c), (↑(h_level c m_1) / 67108864 * newton c (0 - 1) m_1 + ↑(h_link c m_1) / 67108864 * newton c (0 - 1) (m_1 - 1)) * slot p n i m (17 + m_1)
  --> ⊢ (if new = 0 then x ^ (kind s * (j % 2)) * pot p s j (0 - 1) (push b m) else if c = 4 ∨ 0 = 1 then slot p n i m 8 else 0) + x ^ (kind n * (i % 2)) * pot p n i (0 - 1) (push false m) ≤ pot p n i 0 m
  · exact le_trans (by simpa [newton, c4] using this) sign.pot
  --> inflow : x ^ (kind s * (j % 2)) * pot p s j (0 + 1 - 1) (push b m) ≤ ∑ μ ∈ range (h_levels (h_label s / 1024)), newton (h_label s / 1024) (0 + 1 - 1) μ * slot p n i m μ
  --> this : (if new = 0 then x ^ (kind s * (j % 2)) * pot p s j (0 + 1 - 1) (push b m) else 0) + x ^ (kind n * (i % 2)) * pot p n i (0 + 1 - 1) (push false m) ≤ ∑ m_1 ∈ range (h_levels c), (↑(h_level c m_1) / 67108864 * newton c (0 + 1 - 1) m_1 + ↑(h_link c m_1) / 67108864 * newton c (0 + 1 - 1) (m_1 - 1)) * slot p n i m (17 + m_1)
  --> ⊢ (if new = 0 then x ^ (kind s * (j % 2)) * pot p s j (0 + 1 - 1) (push b m) else if c = 4 ∨ 0 + 1 = 1 then slot p n i m 8 else 0) + x ^ (kind n * (i % 2)) * pot p n i (0 + 1 - 1) (push false m) ≤ pot p n i (0 + 1) m
  · have : new * slot p n i m 8 ≤ pot p n i 1 m := by
      grw [pot, e, ← single_le_sum (fun _ _ => by positivity) (mem_range.2 pos), slot, ← mul_div_assoc, first (by omega)]
      --> ⊢ (ev p i m fun a => h_W' (h_home n + 26 * a + 17)) / 2 ^ h_scale n ≤ newton c 1 0 * slot p n i m (17 + 0)
      simp [newton, F_zero, slot]
    rename_i H
    --> H : (if new = 0 then x ^ (kind s * (j % 2)) * pot p s j (0 + 1 - 1) (push b m) else 0) + x ^ (kind n * (i % 2)) * pot p n i (0 + 1 - 1) (push false m) ≤ ∑ m_1 ∈ range (h_levels c), (↑(h_level c m_1) / 67108864 * newton c (0 + 1 - 1) m_1 + ↑(h_link c m_1) / 67108864 * newton c (0 + 1 - 1) (m_1 - 1)) * slot p n i m (17 + m_1)
    rcases bit with rfl | rfl <;> simp [newton, c4] at this H ⊢ <;> linarith
  --> inflow : x ^ (kind s * (j % 2)) * pot p s j (l + 1 + 1 - 1) (push b m) ≤ ∑ μ ∈ range (h_levels (h_label s / 1024)), newton (h_label s / 1024) (l + 1 + 1 - 1) μ * slot p n i m μ
  --> this : (if new = 0 then x ^ (kind s * (j % 2)) * pot p s j (l + 1 + 1 - 1) (push b m) else 0) + x ^ (kind n * (i % 2)) * pot p n i (l + 1 + 1 - 1) (push false m) ≤ ∑ m_1 ∈ range (h_levels c), (↑(h_level c m_1) / 67108864 * newton c (l + 1 + 1 - 1) m_1 + ↑(h_link c m_1) / 67108864 * newton c (l + 1 + 1 - 1) (m_1 - 1)) * slot p n i m (17 + m_1)
  --> ⊢ (if new = 0 then x ^ (kind s * (j % 2)) * pot p s j (l + 1 + 1 - 1) (push b m) else if c = 4 ∨ l + 1 + 1 = 1 then slot p n i m 8 else 0) + x ^ (kind n * (i % 2)) * pot p n i (l + 1 + 1 - 1) (push false m) ≤ pot p n i (l + 1 + 1) m
  · conv_rhs => rw [pot, e]
    --> ⊢ … ≤ ∑ μ ∈ range (h_levels c), newton c (l + 1 + 1) μ * slot p n i m (17 + μ)
    simpa [newton, c4, F_succ] using this

end Kid

def before (w d k : ℕ) : ℕ := ∑ i ∈ range k, h_mark w i d

def bit (w d k : ℕ) : Bool := (k_w w / 16 ^ k % 16).testBit d

theorem before_succ {d} (hd : d < 2) : before w d (k + 1) = before w d k + (bit w d k).toNat := (sum_range_succ ..).trans (congrArg _ (mark_eq w k hd).symm)

theorem walk_zero : h_walk e w 0 = 1 := by rw [h_walk]; /-> ⊢ (if 0 = 0 then 1 else h_child (h_walk e w (0 - 1)) (h_symbol e w (0 - 1) (if 0 ≤ k_wlen w then h_itype e (h_marks w (0 - 1) 0) else 80))) = 1 -/ rfl

theorem walk_succ : h_walk e w (k + 1) = h_child (h_walk e w k) (h_symbol e w k (if k < k_wlen w then h_itype e (before w 0 (k + 1)) else 80)) := by rw [h_walk]; /-> ⊢ (if k + 1 = 0 then 1 else h_child (h_walk e w (k + 1 - 1)) (h_symbol e w (k + 1 - 1) (if k + 1 ≤ k_wlen w then h_itype e (h_marks w (k + 1 - 1) 0) else 80))) = … -/ rfl

structure Walk (x : ℝ) (e w : ℕ) : Prop where
  sweep : h_sweep = 0
  pos : 0 < x
  le : x ≤ h_xmax
  lt : e < k_decs
  tip : 0 < h_walk e w (k_wlen w + 1)
  inp : Arity w 0 (k_dim (k_psrc e))
  out : Arity w 1 (2 * nruns (k_pp e) - 1)

namespace Walk

variable (h : Walk x e w)
include h

theorem alive (hk : k ≤ k_wlen w) : 0 < h_walk e w (k + 1) := by
  induction hk using Nat.decreasingInduction with
  --> ⊢ 0 < h_walk e w (k_wlen w + 1)
  | self => exact h.tip
  --> h✝ : k < k_wlen w;  ih : 0 < h_walk e w (k + 1 + 1)
  | of_succ k _ ih => exact (of_child walk_succ ih).1

theorem label (hk : k ≤ k_wlen w + 1) : h_label (h_walk e w k) % 32 = h_hnode (k_pp e) (before w 1 k) ∧ h_label (h_walk e w k) / 64 = (if k ≤ k_wlen w then h_itype e (before w 0 k) else 80) ∧
    (0 < k → h_label (h_walk e w k) / 32 % 2 = if h_label (h_walk e w k) / 64 < 64 then (bit w 0 (k - 1)).toNat else 1) := by
  have hp := (Term.dec e h.lt).1
  --> hp : k_pp e < 22
  rcases k with _ | k
  --> hk : 0 ≤ k_wlen w + 1
  --> ⊢ h_label (h_walk e w 0) % 32 = h_hnode (k_pp e) (before w 1 0) ∧ (h_label (h_walk e w 0) / 64 = if 0 ≤ k_wlen w then h_itype e (before w 0 0) else 80) ∧ (0 < 0 → h_label (h_walk e w 0) / 32 % 2 = if h_label (h_walk e w 0) / 64 < 64 then (bit w 0 (0 - 1)).toNat else 1)
  · simp [walk_zero, (ite_zero.1 (h_sweep.eq.symm.trans h.sweep)).1.1, before, Hdef.mid.2 _ hp, h_itype]
  --> hk : k + 1 ≤ k_wlen w + 1
  --> ⊢ h_label (h_walk e w (k + 1)) % 32 = h_hnode (k_pp e) (before w 1 (k + 1)) ∧ (h_label (h_walk e w (k + 1)) / 64 = if k + 1 ≤ k_wlen w then h_itype e (before w 0 (k + 1)) else 80) ∧ (0 < k + 1 → h_label (h_walk e w (k + 1)) / 32 % 2 = if h_label (h_walk e w (k + 1)) / 64 < 64 then (bit w 0 (k + 1 - 1)).toNat else 1)
  have := (Hdef.off _ hp (before w 1 (k + 1)) ((h.out.lt (by omega)).trans_le (by have := runs_pos hp; rw [nruns_eq]; omega))).2.2.1
  --> this : h_hnode (k_pp e) (before w 1 (k + 1)) < 32
  have := (bit w 0 k).toNat_lt
  --> this : (bit w 0 k).toNat < 2
  rw [(of_child walk_succ (h.alive (by omega))).2.2.2.2.2.2, h_symbol, ← mark_eq _ _ two_pos, ← bit, h_marks, ← before, Nat.add_sub_cancel]
  simp only [Nat.add_one_le_iff]
  generalize ite (k < _) _ 80 = t
  --> t : ℕ  ⊢ (long)
  split_ifs <;> omega

theorem kid (hk : k ≤ k_wlen w) (len : before w 1 (k + 1) + m.length = 2 * nruns (k_pp e)) : Kid x (k_pp e) (h_walk e w k) (h_walk e w (k + 1)) (before w 1 k) (bit w 1 k) m := by
  obtain ⟨-, -, h1, -, h2, h3, -⟩ := of_child walk_succ (h.alive hk)
  --> h1 : h_kid (h_walk e w k) ≤ h_walk e w (k + 1);  h2 : h_walk e w (k + 1) < h_ntrie
  --> h3 : h_parent (h_walk e w (k + 1)) = h_walk e w k
  obtain ⟨h4, h5, -⟩ := h.label (k := k + 1) (by omega)
  --> h4 : h_label (h_walk e w (k + 1)) % 32 = h_hnode (k_pp e) (before w 1 (k + 1))
  --> h5 : h_label (h_walk e w (k + 1)) / 64 = if k + 1 ≤ k_wlen w then h_itype e (before w 0 (k + 1)) else 80
  rw [before_succ one_lt_two] at len h4
  --> len : before w 1 k + (bit w 1 k).toNat + m.length = 2 * nruns (k_pp e)
  --> h4 : h_label (h_walk e w (k + 1)) % 32 = h_hnode (k_pp e) (before w 1 k + (bit w 1 k).toNat)
  grw [← kid_mono (Nat.zero_le _), h_kid, if_pos rfl] at h1
  --> h1 : 6 ≤ h_walk e w (k + 1)
  have := itype_cases (Term.dec e h.lt).2.2.1 (before w 0 (k + 1))
  --> this : if before w 0 (k + 1) = 0 ∨ k_dim (k_psrc e) < before w 0 (k + 1) then h_itype e (before w 0 (k + 1)) = 65 else h_itype e (before w 0 (k + 1)) < 64 ∧ 0 < h_itype e (before w 0 (k + 1)) % 4
  exact ⟨h.sweep, h.pos, h.le, (Term.dec e h.lt).1, len, ⟨h3, h2, by omega, by split_ifs at this h5 <;> omega⟩, (h.label (by omega)).1, h4⟩

variable {L : ℕ → ℕ} (hL : ∀ i, h_itype e i = 65 ∨ h_itype e i % 4 ≤ L i)
include hL

theorem sup {l} (hk : k ≤ k_wlen w) (len : before w 1 (k + 1) + m.length = 2 * nruns (k_pp e)) (new : h_label (h_walk e w (k + 1)) / 32 % 2 = 1) :
    (∏ i ∈ range (before w 0 k), env (h_itype e i) (L i)) * (x ^ (kind (h_walk e w k) * (before w 1 k % 2)) *
      pot (k_pp e) (h_walk e w k) (before w 1 k) (L (before w 0 k) - (push (bit w 0 k) l).headD 0) (push (bit w 1 k) m)) ≤
    (∏ i ∈ range (before w 0 (k + 1)), env (h_itype e i) (L i)) * slot (k_pp e) (h_walk e w (k + 1)) (before w 1 (k + 1)) m 8 := by
  have le (l) := (h.kid hk len).sup (l := l) new ((h.label (by omega)).2.1.trans (if_pos hk))
  --> le : ∀ (l : ℕ), h_itype e (before w 0 k) = 65 ∨ h_itype e (before w 0 k) < 64 ∧ 0 < h_itype e (before w 0 k) % 4 ∧ h_itype e (before w 0 k) % 4 ≤ l → x ^ (kind (h_walk e w k) * (before w 1 k % 2)) * pot (k_pp e) (h_walk e w k) (before w 1 k) l (push (bit w 1 k) m) ≤ env (h_itype e (before w 0 k)) l * slot (k_pp e) (h_walk e w (k + 1)) (before w 1 k + (bit w 1 k).toNat) m 8
  obtain ⟨-, h1, h2⟩ := h.label (k := k + 1) (by omega)
  --> h1 : h_label (h_walk e w (k + 1)) / 64 = if k + 1 ≤ k_wlen w then h_itype e (before w 0 (k + 1)) else 80
  --> h2 : 0 < k + 1 → h_label (h_walk e w (k + 1)) / 32 % 2 = if h_label (h_walk e w (k + 1)) / 64 < 64 then (bit w 0 (k + 1 - 1)).toNat else 1
  have ty := itype_cases (Term.dec e h.lt).2.2.1 (before w 0 k)
  --> ty : if before w 0 k = 0 ∨ k_dim (k_psrc e) < before w 0 k then h_itype e (before w 0 k) = 65 else h_itype e (before w 0 k) < 64 ∧ 0 < h_itype e (before w 0 k) % 4
  have top (E : k = k_wlen w) : before w 0 (k + 1) = _ := E ▸ h.inp.eq
  --> top : k = k_wlen w → before w 0 (k + 1) = k_dim (k_psrc e) + 1
  simp only [before_succ two_pos, before_succ one_lt_two, Nat.add_sub_cancel] at h1 h2 top ⊢
  --> h1 : h_label (h_walk e w (k + 1)) / 64 = if k + 1 ≤ k_wlen w then h_itype e (before w 0 k + (bit w 0 k).toNat) else 80
  --> h2 : 0 < k + 1 → … = if … then (bit w 0 k).toNat else 1
  --> top : k = k_wlen w → before w 0 k + (bit w 0 k).toNat = k_dim (k_psrc e) + 1
  --> ⊢ … ≤ (∏ i ∈ range (before w 0 k + (bit w 0 k).toNat), env (h_itype e i) (L i)) * slot (k_pp e) (h_walk e w (k + 1)) (before w 1 k + (bit w 1 k).toNat) m 8
  cases a : bit w 0 k
  --> a : bit w 0 k = false
  --> ⊢ … * (… * pot (k_pp e) (h_walk e w k) (before w 1 k) (L (before w 0 k) - (push false l).headD 0) (push (bit w 1 k) m)) ≤ (∏ i ∈ range (before w 0 k + false.toNat), env (h_itype e i) (L i)) * …
  · have : h_itype e (before w 0 k) = 65 := by clear * - h1 h2 ty top a new hk; grind
    grw [le _ (.inl this)]; /-> ⊢ … * (env (h_itype e (before w 0 k)) … * …) ≤ (∏ i ∈ range (before w 0 k + false.toNat), env (h_itype e i) (L i)) * slot (k_pp e) (h_walk e w (k + 1)) (before w 1 k + (bit w 1 k).toNat) m 8 -/ simp [env, this]
  --> a : bit w 0 k = true
  --> ⊢ … * (… * pot (k_pp e) (h_walk e w k) (before w 1 k) (L (before w 0 k) - (push true l).headD 0) (push (bit w 1 k) m)) ≤ (∏ i ∈ range (before w 0 k + true.toNat), env (h_itype e i) (L i)) * …
  · grw [le (_ - _) (by have := hL (before w 0 k); simp; split at ty <;> omega)]; /-> ⊢ … * (env (h_itype e (before w 0 k)) … * …) ≤ (∏ i ∈ range (before w 0 k + true.toNat), env (h_itype e i) (L i)) * slot (k_pp e) (h_walk e w (k + 1)) (before w 1 k + (bit w 1 k).toNat) m 8 -/ simp [prod_range_succ, mul_assoc]

end Walk

theorem Walk.sum_le (h : Walk x e w) {i : List ℕ} (hL : ∀ j, h_itype e j = 65 ∨ h_itype e j % 4 ≤ i.getD (j - 1) 0) :
    ∑' s, (if side w 0 s = i then tensor (fun k n => if n = 0 then 0 else ENNReal.ofReal (x ^ (kind (h_walk e w (k + 1)) * (before w 1 (k + 1) % 2))) ^ n) (List.range (k_wlen w)) s *
      .ofReal (h_unit * hfun (k_pp e, (side w 1 s).map (· - 1))) else 0) ≤
    .ofReal ((∏ j ∈ range (k_dim (k_psrc e) + 1), env (h_itype e j) (i.getD (j - 1) 0)) * (h_W' (h_home (h_walk e w (k_wlen w + 1)) + 8) / 2 ^ h_scale (h_walk e w (k_wlen w + 1)))) := by
  let P (k) (l m : List ℕ) := l.tail = (i.map (· - 1)).drop (before w 0 k) ∧ before w 0 k + l.length = k_dim (k_psrc e) + 1 ∧ before w 1 k + m.length = 2 * nruns (k_pp e)
  have hx := h.pos
  --> hx : 0 < x
  obtain ⟨hp, -, hu, -⟩ := Term.dec e h.lt
  --> hp : k_pp e < 22;  hu : k_psrc e < k_nodes
  have r0 := Core.nruns_pos.2 hp
  --> r0 : 0 < nruns (k_pp e)
  have next {k l m} : P k (push (bit w 0 k) l) (push (bit w 1 k) m) → P (k + 1) l m := by
    simp only [P, before_succ two_pos, before_succ one_lt_two, Core.length_push]
    refine fun H => ⟨?_, by omega⟩
    --> H : (push (bit w 0 k) l).tail = List.drop (before w 0 k) (List.map (fun x => x - 1) i) ∧ before w 0 k + (l.length + (bit w 0 k).toNat) = k_dim (k_psrc e) + 1 ∧ before w 1 k + (m.length + (bit w 1 k).toNat) = 2 * nruns (k_pp e)
    --> ⊢ l.tail = List.drop (before w 0 k + (bit w 0 k).toNat) (List.map (fun x => x - 1) i)
    cases a : bit w 0 k <;> rw [a] at H
    --> H : (push false l).tail = … ∧ before w 0 k + (l.length + false.toNat) = k_dim (k_psrc e) + 1 ∧ …
    --> a : bit w 0 k = false
    --> ⊢ l.tail = List.drop (before w 0 k + false.toNat) (List.map (fun x => x - 1) i)
    exacts [by cases l <;> exact H.1, (congrArg _ H.1).trans List.tail_drop]
  refine (ENNReal.tsum_le_tsum fun s => ?_).trans <| (telescope (k_wlen w) (fun k l m => .ofReal <| if P k l m then (∏ j ∈ range (before w 0 k), env (h_itype e j) (i.getD (j - 1) 0)) *
    (x ^ (kind (h_walk e w k) * (before w 1 k % 2)) * pot (k_pp e) (h_walk e w k) (before w 1 k) (i.getD (before w 0 k - 1) 0 - l.headD 0) m) else 0)
    (k_w w / 16 ^ · % 16) (fun k => .ofReal (x ^ (kind (h_walk e w (k + 1)) * (before w 1 (k + 1) % 2)))) fun k hk l m => ?_).trans (ENNReal.ofReal_le_ofReal ?_)
  --> s : List ℕ  ⊢ (long)
  · split; swap; /-> h✝ : ¬side w 0 s = i  ⊢ (long) -/ simp
    --> h✝ : side w 0 s = i  ⊢ (long)
    have E {d A} (H : Arity w d A) : ∃ a, rows d (word w) s = a :: (side w d s).map (· - 1) := by
      simp [rows, side, word, gaps_map, mark_eq _ _ H.two, ← h_marks.eq_1, H.eq, List.range_succ_eq_map (n := A)]
    obtain ⟨a, e0⟩ := E h.inp
    --> a : ℕ;  e0 : rows 0 (word w) s = a :: List.map (fun x => x - 1) (side w 0 s)  ⊢ (long)
    obtain ⟨b, e1⟩ := E h.out
    --> b : ℕ;  e1 : rows 1 (word w) s = b :: List.map (fun x => x - 1) (side w 1 s)  ⊢ (long)
    obtain ⟨h1, -, h2, -⟩ := (ite_zero.1 (h_sweep.eq.symm.trans h.sweep)).1
    --> h1 : h_label 1 = 4160;  h2 : h_W' (h_home 1 + 17) = h_unit  ⊢ (long)
    rw [← word, e0, e1, if_pos ⟨by simp [*, before], by simp [before, h.inp.length], by simp [before, h.out.length]; /-> ⊢ 2 * nruns (k_pp e) - 1 + 1 = 2 * nruns (k_pp e) -/ omega⟩]
    simp [before, pot, walk_zero, h1, Sweep.tests.2, newton, slot, ev, show h_dim (h_node ..) = 1 from (ok.first three_pos hp).1, h2, h_scale, hfun, ok.hv_pad three_pos hp b]
  --> k : ℕ;  hk : k < k_wlen w;  l m : List ℕ  ⊢ (long)
  · rw [← ENNReal.ofReal_add (by positivity) (by positivity), ← ENNReal.ofReal_mul (by positivity), ← bit, ← bit]
    refine ENNReal.ofReal_le_ofReal ?_
    simp only [show P (k + 1) (push false l) (push false m) ↔ P (k + 1) l m by cases l <;> simp [P]]
    by_cases H : P (k + 1) l m
    swap; /-> H : ¬P (k + 1) l m  ⊢ (long) -/ simp [H, mt next H]
    --> H : P (k + 1) l m  ⊢ (long)
    rw [if_pos H, if_pos H, mul_left_comm (Finset.prod ..) _ (pot _ _ _ _ m)]
    gcongr
    have ty := itype_cases hu (before w 0 (k + 1))
    --> ty : if before w 0 (k + 1) = 0 ∨ k_dim (k_psrc e) < before w 0 (k + 1) then h_itype e (before w 0 (k + 1)) = 65 else h_itype e (before w 0 (k + 1)) < 64 ∧ 0 < h_itype e (before w 0 (k + 1)) % 4
    --> ⊢ (long)
    have h0 := (h.label (by omega)).2.1.trans (if_pos hk.le)
    --> h0 : h_label (h_walk e w k) / 64 = h_itype e (before w 0 k)  ⊢ (long)
    obtain ⟨-, h1, h2⟩ := h.label (k := k + 1) (by omega)
    --> h1 : h_label (h_walk e w (k + 1)) / 64 = if k + 1 ≤ k_wlen w then h_itype e (before w 0 (k + 1)) else 80
    --> h2 : 0 < k + 1 → h_label (h_walk e w (k + 1)) / 32 % 2 = if h_label (h_walk e w (k + 1)) / 64 < 64 then (bit w 0 (k + 1 - 1)).toNat else 1
    --> ⊢ (long)
    rw [if_pos (by omega)] at h1
    --> h1 : h_label (h_walk e w (k + 1)) / 64 = h_itype e (before w 0 (k + 1))  ⊢ (long)
    rw [h1, Nat.add_sub_cancel] at h2
    --> h2 : 0 < k + 1 → … = if h_itype e (before w 0 (k + 1)) < 64 then (bit w 0 k).toNat else 1  ⊢ (long)
    have loop := (h.kid hk.le H.2.2).loop (l := i.getD (before w 0 (k + 1) - 1) 0 - l.headD 0) (c := h_itype e (before w 0 (k + 1)) / 16) (by omega) (by split at ty <;> omega) fun z => by
      --> z : h_label (h_walk e w (k + 1)) / 32 % 2 = 0
      --> ⊢ h_label (h_walk e w k) / 1024 = h_itype e (before w 0 (k + 1)) / 16 ∧ h_itype e (before w 0 (k + 1)) / 16 < 4
      have : before w 0 (k + 1) = before w 0 k := by rw [before_succ two_pos]; /-> ⊢ before w 0 k + (bit w 0 k).toNat = before w 0 k -/ split at h2 <;> omega
      rw [this] at h2 ⊢; /-> h2 : 0 < k + 1 → … = if h_itype e (before w 0 k) < 64 then (bit w 0 k).toNat else 1  ⊢ h_label (h_walk e w k) / 1024 = h_itype e (before w 0 k) / 16 ∧ h_itype e (before w 0 k) / 16 < 4 -/ split at h2 <;> omega
    grw [before_succ one_lt_two, ← loop, mul_add, ← before_succ one_lt_two]
    gcongr ?_ + _ * (_ * ?_)
    swap
    --> ⊢ pot (k_pp e) (h_walk e w (k + 1)) (before w 1 (k + 1)) (i.getD (before w 0 (k + 1) - 1) 0 - (push false l).headD 0) (push false m) ≤ pot (k_pp e) (h_walk e w (k + 1)) (before w 1 (k + 1)) (i.getD (before w 0 (k + 1) - 1) 0 - l.headD 0 - 1) (push false m)
    · rcases l with _ | ⟨a, l⟩
      --> H : P (k + 1) [] m
      --> ⊢ pot (k_pp e) (h_walk e w (k + 1)) (before w 1 (k + 1)) (i.getD (before w 0 (k + 1) - 1) 0 - (push false []).headD 0) (push false m) ≤ pot (k_pp e) (h_walk e w (k + 1)) (before w 1 (k + 1)) (i.getD (before w 0 (k + 1) - 1) 0 - [].headD 0 - 1) (push false m)
      · rw [if_pos (.inr H.2.1.ge)] at ty
        --> ty : h_itype e (before w 0 (k + 1)) = 65
        simp [pot, newton, show h_label (h_walk e w (k + 1)) / 1024 = 4 by omega]
      --> a : ℕ;  H : P (k + 1) (a :: l) m
      --> ⊢ pot (k_pp e) (h_walk e w (k + 1)) (before w 1 (k + 1)) (i.getD (before w 0 (k + 1) - 1) 0 - (push false (a :: l)).headD 0) (push false m) ≤ pot (k_pp e) (h_walk e w (k + 1)) (before w 1 (k + 1)) (i.getD (before w 0 (k + 1) - 1) 0 - (a :: l).headD 0 - 1) (push false m)
      · rfl
    split; swap; /-> h✝ : ¬P k (push (bit w 0 k) l) (push (bit w 1 k) m)  ⊢ (long) -/ positivity
    --> h✝ : P k (push (bit w 0 k) l) (push (bit w 1 k) m)  ⊢ (long)
    rename_i H'
    --> H' : P k (push (bit w 0 k) l) (push (bit w 1 k) m)  ⊢ (long)
    by_cases new : h_label (h_walk e w (k + 1)) / 32 % 2 = 0
    --> new : h_label (h_walk e w (k + 1)) / 32 % 2 = 0  ⊢ (long)
    · have a : bit w 0 k = false := Bool.toNat_eq_zero.1 (by split at h2 <;> omega)
      obtain ⟨c, l, rfl⟩ := l.exists_cons_of_length_pos (by have := H.2.1; /-> this : before w 0 (k + 1) + l.length = k_dim (k_psrc e) + 1  ⊢ 0 < l.length -/ split_ifs at h2 ty <;> omega)
      --> c : ℕ;  H : P (k + 1) (c :: l) m;  H' : P k (push (bit w 0 k) (c :: l)) (push (bit w 1 k) m)
      --> ⊢ (long)
      rw [if_pos new, before_succ two_pos, a]; rfl
    --> new : ¬h_label (h_walk e w (k + 1)) / 32 % 2 = 0  ⊢ (long)
    rw [if_neg new, if_pos]
    --> ⊢ (∏ j ∈ range (before w 0 k), …) * (x ^ (kind (h_walk e w k) * (before w 1 k % 2)) * pot (k_pp e) (h_walk e w k) (before w 1 k) (i.getD (before w 0 k - 1) 0 - (push (bit w 0 k) l).headD 0) (push (bit w 1 k) m)) ≤ (∏ j ∈ range (before w 0 (k + 1)), env (h_itype e j) (i.getD (j - 1) 0)) * slot (k_pp e) (h_walk e w (k + 1)) (before w 1 (k + 1)) m 8
    · exact h.sup hL hk.le H.2.2 (by omega)
    --> ⊢ h_itype e (before w 0 (k + 1)) / 16 = 4 ∨ i.getD (before w 0 (k + 1) - 1) 0 - l.headD 0 = 1
    split at ty; /-> h✝ : before w 0 (k + 1) = 0 ∨ k_dim (k_psrc e) < before w 0 (k + 1);  ty : h_itype e (before w 0 (k + 1)) = 65 -/ omega
    --> h✝ : ¬(before w 0 (k + 1) = 0 ∨ k_dim (k_psrc e) < before w 0 (k + 1))
    --> ty : h_itype e (before w 0 (k + 1)) < 64 ∧ 0 < h_itype e (before w 0 (k + 1)) % 4
    have a : bit w 0 k = true := Bool.toNat_eq_one.1 (by split at h2 <;> omega)
    have := hL (before w 0 (k + 1))
    --> this : h_itype e (before w 0 (k + 1)) = 65 ∨ h_itype e (before w 0 (k + 1)) % 4 ≤ i.getD (before w 0 (k + 1) - 1) 0
    suffices l.headD 0 = i.getD (before w 0 (k + 1) - 1) 0 - 1 by omega
    rw [a] at H'
    --> H' : P k (push true l) (push (bit w 1 k) m)
    rw [show l = _ from H'.1, before_succ two_pos, a, ← List.getD_map (f := (· - 1))]; /-> ⊢ (List.drop (before w 0 k) (List.map (fun x => x - 1) i)).headD 0 = (List.map (fun x => x - 1) i).getD (before w 0 k + true.toNat - 1) (0 - 1) -/ simp
  · have top : before w 1 (k_wlen w + 1) = 2 * nruns (k_pp e) := h.out.eq.trans (by omega)
    split; swap; /-> h✝ : ¬P (k_wlen w) (push ((k_w w / 16 ^ k_wlen w % 16).testBit 0) []) (push ((k_w w / 16 ^ k_wlen w % 16).testBit 1) [])  ⊢ 0 ≤ (∏ j ∈ range (k_dim (k_psrc e) + 1), env (h_itype e j) (i.getD (j - 1) 0)) * (↑(h_W' (h_home (h_walk e w (k_wlen w + 1)) + 8)) / 2 ^ h_scale (h_walk e w (k_wlen w + 1))) -/ positivity
    --> h✝ : P (k_wlen w) (push ((k_w w / 16 ^ k_wlen w % 16).testBit 0) []) (push ((k_w w / 16 ^ k_wlen w % 16).testBit 1) [])
    --> ⊢ (∏ j ∈ range (before w 0 (k_wlen w)), …) * (x ^ (kind (h_walk e w (k_wlen w)) * (before w 1 (k_wlen w) % 2)) * pot (k_pp e) (h_walk e w (k_wlen w)) (before w 1 (k_wlen w)) (i.getD (before w 0 (k_wlen w) - 1) 0 - (push ((k_w w / 16 ^ k_wlen w % 16).testBit 0) []).headD 0) (push ((k_w w / 16 ^ k_wlen w % 16).testBit 1) [])) ≤ (∏ j ∈ range (k_dim (k_psrc e) + 1), env (h_itype e j) (i.getD (j - 1) 0)) * …
    refine (h.sup (m := []) hL le_rfl top (by simp [(h.label le_rfl).2])).trans ?_
    --> ⊢ (∏ i_1 ∈ range (before w 0 (k_wlen w + 1)), env (h_itype e i_1) (i.getD (i_1 - 1) 0)) * slot (k_pp e) (h_walk e w (k_wlen w + 1)) (before w 1 (k_wlen w + 1)) [] 8 ≤ …
    simp [show before w 0 (_ + 1) = _ from h.inp.eq, slot, ev, show h_dim (h_node ..) = 1 from (ok.last three_pos hp top).1, Gap.Auto.hv]

end

end Err
end

section -- Err.Flow
namespace Err

open Finset Circ PowerSeries Numerics
open scoped ENNReal NNReal

noncomputable section

open h_ball h_ball.h_price

seal h_vertex h_rule h_input h_member h_members h_ddst

variable [Ball] {x : ℝ} {k e u s : ℕ} {d : ℕ → List ℕ → ℝ≥0∞} {V : ℕ → ℕ → List ℕ → ℝ≥0∞}

theorem slots_le (h : s < h_slots k u) : s < h_slots 1 u := by
  have := (k_dim u).two_pow_pos
  --> this : 0 < 2 ^ k_dim u
  simp only [h_slots, h_pow2] at h
  --> h : s < if (if k = 0 then k_virt u else if k = 1 then 1 else h_need u) = 1 then 2 ^ k_dim u else 1 - k
  show s < 2 ^ _
  --> ⊢ s < 2 ^ k_dim u
  split_ifs at h <;> omega

theorem ball (h : h_ball = 0) (hu : u < k_nodes) :
    (∀ k < 3, ∀ s < h_slots k u, h_forward k u s ≤ h_r (h_vertex k u s) ∧ h_backward k u s ≤ h_q (h_vertex k u s)) ∧ h_price u = 0 :=
  ite_zero.1 (sum_eq_zero_iff.1 (h_ball.eq.symm.trans h) u (mem_range.2 hu))

theorem radius_pos (h : h_ball = 0) (hu : u < k_nodes) (hk : k < 3) (hs : s < h_slots k u) : 0 < h_r (h_vertex k u s) := by
  have : 0 < h_r (h_vertex 1 u s) := ((ball h hu).1 1 (by omega) s (slots_le hs)).1.trans_lt' (by rw [h_forward, if_neg (by omega)]; /-> ⊢ 0 < h_seed u s + ∑ h_i ∈ range (k_edge (u + 1) - k_edge u), h_pull 1 (k_edge u + h_i) s -/ positivity)
  exact ((ball h hu).1 k hk s hs).1.trans_lt' (by rw [h_forward]; /-> ⊢ 0 < (if k = 2 ∧ k_cut ≤ u then h_r (h_vertex 1 u s) else h_seed u s) + ∑ h_i ∈ range (k_edge (u + 1) - k_edge u), h_pull k (k_edge u + h_i) s -/ positivity)

theorem top_finite (h : h_ball = 0) (hx : 0 < x) (hu : u < k_nodes) (hs : s < h_slots 1 u) {f} (hf : norm2 x u (fun j => Omega (g_class u j)) f / .ofReal (spread u) ≠ ⊤) :
    nodeNorm x k u s (‖f ·‖ₑ) < ⊤ :=
  (nodeNorm_mono hx (.inl rfl)).trans_lt <| ENNReal.lt_top_of_mul_ne_top_right
    (ENNReal.sum_ne_top.1 (ne_top_of_le_ne_top hf (price_le hx (ball h hu).2 f)) s (mem_range.2 hs)) (by positivity)

theorem mem_ins (hu : u < k_nodes) (he : e ∈ ins u) : e < k_edges ∧ k_dst e = u := by
  rw [ins, mem_Ico] at he
  --> he : k_edge u ≤ e ∧ e < k_edge (u + 1)
  simpa [he] using edge_rows u hu (e - k_edge u) (by omega)

theorem split_norm {a : ℝ≥0∞} {r : ℝ} (ha : a < ⊤) (hr : 0 < r) : a ≤ .ofReal r * .ofReal (a.toReal / r) := by
  rw [← ENNReal.ofReal_mul hr.le, mul_div_cancel₀ _ hr.ne', ENNReal.ofReal_toReal ha.ne]

variable (x d V)

def load (k u s : ℕ) : ℝ := if s < h_slots k u then (nodeNorm x k u s (V k u)).toReal / h_r (h_vertex k u s) else 0

theorem sign.load {x V} : 0 ≤ load x V k u s := by unfold Err.load; /-> ⊢ 0 ≤ if s < h_slots k u then (nodeNorm x k u s (V k u)).toReal / h_ball.h_r (h_vertex k u s) else 0 -/ positivity

def supply (k u s : ℕ) : ℝ := if k = 2 ∧ k_cut ≤ u then load x V 1 u s else (nodeNorm x 1 u s (d u)).toReal / h_seed u s

abbrev pull (k e s : ℕ) : ℝ := if h_active k e = 0 then 0 else (k_c e / 2 : ℕ) * h_gain (h_rule k e s) * load x V k (k_src e) (h_input k e s)

abbrev dual (k u e : ℕ) : ℝ := h_partner k e 0 * load x V k u 0 + h_partner k e 1 * load x V k (k_dsrc e) 0

structure Flow : Prop extends Major x d V where
  pos : 0 < x
  le : x ≤ h_xmax
  ball : h_ball = 0
  finite : ∀ u < k_nodes, ∀ s < h_slots 1 u, nodeNorm x 1 u s (d u) < ⊤

variable {x d V}

namespace Flow

variable (h : Flow x d V)
include h

theorem node (hk : k < 3) (hu : u < k_nodes) (hs : s < h_slots k u) :
    nodeNorm x k u s (V k u) ≤ .ofReal (h_r (h_vertex k u s)) * .ofReal (load x V k u s) ∧ load x V k u s ≤ supply x d V k u s +
      ∑ e ∈ ins u, pull x V k e s := by
  induction hn : (if k < 2 then u else if u < k_cut then k_nodes + 1 + u else k_nodes) using Nat.strong_induction_on generalizing k u s with | _ n ih
  --> n : ℕ
  --> ih : ∀ m < n, ∀ {k u s : ℕ}, k < 3 → u < k_nodes → s < h_slots k u → (if k < 2 then u else if u < k_cut then k_nodes + 1 + u else k_nodes) = m → nodeNorm x k u s (V k u) ≤ ENNReal.ofReal (h_r (h_vertex k u s)) * ENNReal.ofReal (load x V k u s) ∧ load x V k u s ≤ supply x d V k u s + ∑ e ∈ ins u, pull x V k e s
  --> hn : (if k < 2 then u else if u < k_cut then k_nodes + 1 + u else k_nodes) = n
  have pos := radius_pos h.ball hu hk hs
  --> pos : 0 < h_r (h_vertex k u s)
  suffices H : nodeNorm x k u s (V k u) ≤ .ofReal (h_forward k u s) * .ofReal (supply x d V k u s + ∑ e ∈ ins u, pull x V k e s) by
    --> H : nodeNorm x k u s (V k u) ≤ ENNReal.ofReal (h_forward k u s) * ENNReal.ofReal (supply x d V k u s + ∑ e ∈ ins u, pull x V k e s)
    grw [((Err.ball h.ball hu).1 k hk s hs).1, ← ENNReal.ofReal_mul pos.le] at H
    --> H : nodeNorm x k u s (V k u) ≤ ENNReal.ofReal (h_r (h_vertex k u s) * …)
    rw [load, if_pos hs, div_le_iff₀' pos]
    --> ⊢ nodeNorm x k u s (V k u) ≤ … * ENNReal.ofReal ((nodeNorm x k u s (V k u)).toReal / h_r (h_vertex k u s)) ∧ (nodeNorm x k u s (V k u)).toReal ≤ h_r (h_vertex k u s) * (supply x d V k u s + ∑ e ∈ ins u, pull x V k e s)
    exact ⟨split_norm (H.trans_lt (by simp)) pos, ENNReal.toReal_le_of_le_ofReal (by unfold supply; positivity) H⟩
  rw [h_forward, supply, ← sum_Ico_eq_sum_range (h_pull k · s)]
  --> ⊢ nodeNorm x k u s (V k u) ≤ ENNReal.ofReal ((if k = 2 ∧ k_cut ≤ u then h_r (h_vertex 1 u s) else h_seed u s) + ∑ k_1 ∈ Ico (k_edge u) (k_edge (u + 1)), h_pull k k_1 s) * ENNReal.ofReal ((if k = 2 ∧ k_cut ≤ u then load x V 1 u s else (nodeNorm x 1 u s (d u)).toReal / h_seed u s) + ∑ e ∈ ins u, pull x V k e s)
  split_ifs with c
  --> c : k = 2 ∧ k_cut ≤ u
  --> ⊢ nodeNorm x k u s (V k u) ≤ ENNReal.ofReal (h_r (h_vertex 1 u s) + …) * ENNReal.ofReal (load x V 1 u s + ∑ e ∈ ins u, pull x V k e s)
  · obtain ⟨rfl, c⟩ := c
    --> c : k_cut ≤ u;  hk : 2 < 3;  hs : s < h_slots 2 u
    --> hn : (if 2 < 2 then u else if u < k_cut then k_nodes + 1 + u else k_nodes) = n
    --> pos : 0 < h_r (h_vertex 2 u s)
    --> ⊢ nodeNorm x 2 u s (V 2 u) ≤ ENNReal.ofReal (h_r (h_vertex 1 u s) + ∑ k ∈ Ico (k_edge u) (k_edge (u + 1)), h_pull 2 k s) * ENNReal.ofReal (load x V 1 u s + ∑ e ∈ ins u, pull x V 2 e s)
    grw [nodeNorm_mono (r := 1) h.pos (by omega), h.cut u hu c, (ih u (by split_ifs at hn <;> omega) (k := 1) (by omega) hu (slots_le hs) rfl).1]
    --> ⊢ ENNReal.ofReal (h_r (h_vertex 1 u s)) * ENNReal.ofReal (load x V 1 u s) ≤ …
    gcongr <;> exact le_add_of_nonneg_right (by positivity)
  --> c : ¬(k = 2 ∧ k_cut ≤ u)
  --> ⊢ nodeNorm x k u s (V k u) ≤ ENNReal.ofReal (h_seed u s + …) * ENNReal.ofReal (… + ∑ e ∈ ins u, pull x V k e s)
  simp (disch := intros; positivity) only [ENNReal.ofReal_add, ENNReal.ofReal_sum_of_nonneg, funext (h.step k hk u hu (by omega)), sum_filter]
  --> ⊢ (nodeNorm x k u s fun x_1 => d u x_1 + ∑ a ∈ ins u, if Active k a then ‖coef a‖ₑ * Link.actE x (edge a) (V k) x_1 else 0) ≤ (ENNReal.ofReal (h_seed u s) + ∑ i ∈ Ico (k_edge u) (k_edge (u + 1)), ENNReal.ofReal (h_pull k i s)) * (ENNReal.ofReal ((nodeNorm x 1 u s (d u)).toReal / h_seed u s) + ∑ i ∈ ins u, ENNReal.ofReal (pull x V k i s))
  refine nrm_add ((nodeNorm_mono h.pos (by omega)).trans (split_norm (h.finite u hu s (slots_le hs)) sign.h_seed)) (nrm_sum fun e H => ?_)
  --> e : ℕ;  H : e ∈ ins u
  --> ⊢ (nrm (weight x (k_dim u) (k_kind u) (h_nodeT k u s)) fun x_1 => if Active k e then ‖coef e‖ₑ * Link.actE x (edge e) (V k) x_1 else 0) ≤ ENNReal.ofReal (h_pull k e s) * ENNReal.ofReal (pull x V k e s)
  obtain ⟨he, rfl⟩ := mem_ins hu H
  --> he : e < k_edges;  hu : k_dst e < k_nodes;  hs : s < h_slots k (k_dst e)
  --> hn : (if k < 2 then k_dst e else if k_dst e < k_cut then k_nodes + 1 + k_dst e else k_nodes) = n
  --> pos : 0 < h_r (h_vertex k (k_dst e) s);  c : ¬(k = 2 ∧ k_cut ≤ k_dst e);  H : e ∈ ins (k_dst e)
  --> ⊢ (nrm (weight x (k_dim (k_dst e)) (k_kind (k_dst e)) (h_nodeT k (k_dst e) s)) …) ≤ …
  have src : k_src e < k_nodes := (typed he).src
  have act : h_active k e = 0 ↔ ¬Active k e := by
    have : k_virt (k_src e) < 2 := by have := Order.virt _ src; /-> this : k_layer (k_src e) < 22 ∧ (k_virt (k_src e) = 0 ∨ k_virt (k_src e) = 1 ∧ k_src e < k_cut ∧ k_dual (k_src e + 1) = k_dual (k_src e)) -/ omega
    clear * - hk c this; interval_cases k <;> simp [h_active, Active] <;> omega
  simp only [h_pull, pull, act, ite_not]
  --> ⊢ … ≤ ENNReal.ofReal (if Active k e then ↑(k_c e / 2) * h_gain (h_rule k e s) * h_r (h_vertex k (k_src e) (h_input k e s)) else 0) * ENNReal.ofReal (if Active k e then ↑(k_c e / 2) * h_gain (h_rule k e s) * load x V k (k_src e) (h_input k e s) else 0)
  split_ifs with a
  swap; /-> a : ¬Active k e  ⊢ (nrm … fun x => 0) ≤ ENNReal.ofReal 0 * ENNReal.ofReal 0 -/ simp [nrm]
  --> a : Active k e  ⊢ (nrm … fun x_1 => …) ≤ ENNReal.ofReal (… * …) * ENNReal.ofReal (… * …)
  have fit := Ball.fits e he k hk s (by rwa [if_pos (.inr (act.1 · a))])
  --> fit : h_fits k e s (h_input k e s) (h_rule k e s) = 1
  have := Order.src e he
  --> this : k_cut ≤ k_src e ∨ k_src e < k_dst e ∧ k_layer (k_src e) < k_layer (k_dst e)
  unfold Active at a
  --> a : k = 0 ∧ k_virt (k_src e) = 1 ∨ k = 1 ∧ k_src e < k_cut ∨ k = 2
  grw [← nodeNorm, edge_le h.pos h.le he fit (h.valid k hk _ src), h_copy, if_neg (by omega), (ih _ (by have v := Order.virt _ src; clear * - hn a c v this; rcases a with ⟨rfl, a⟩ | ⟨rfl, a⟩ | rfl <;> simp [← hn] <;> (try split_ifs) <;> omega) hk src (ite_eq_one.1 fit).2.2.1 rfl).1,
    ENNReal.ofReal_mul' sign.h_r, ENNReal.ofReal_mul' sign.load, sq, mul_mul_mul_comm]

theorem transpose (hk : k < 3) : ∑ u ∈ range k_nodes, ∑ s ∈ range (h_slots k u), h_q (h_vertex k u s) * (load x V k u s - supply x d V k u s) ≤
    ∑ u ∈ range k_nodes, ∑ s ∈ range (h_slots k u), (∑ i ∈ range (h_members 0 u), h_push k (h_member 0 u i) s) * load x V k u s := by
  let f (u e) := ∑ s ∈ range (h_slots k u), h_q (h_vertex k u s) * pull x V k e s
  refine (sum_le_sum fun u hu => ?_).trans <| (sum_rows edge_rows f).trans <| (sum_le_sum fun e he => ?_).trans <|
    (sum_keys 0 (fun e he => (typed he).src) fun u e => ∑ s ∈ range (h_slots k u), h_push k e s * load x V k u s).trans (sum_le_sum fun u _ => by simp only [sum_mul]; /-> u : ℕ;  x✝ : u ∈ range k_nodes  ⊢ ∑ i ∈ range (h_members 0 u), ∑ s ∈ range (h_slots k u), h_push k (h_member 0 u i) s * load x V k u s ≤ ∑ x_1 ∈ range (h_slots k u), ∑ i ∈ range (h_members 0 u), h_push k (h_member 0 u i) x_1 * load x V k u x_1 -/ exact sum_comm.le)
  --> u : ℕ;  hu : u ∈ range k_nodes  ⊢ … ≤ ∑ i ∈ range (k_edge (u + 1) - k_edge u), f u (k_edge u + i)
  · rw [← sum_Ico_eq_sum_range, sum_comm]
    --> ⊢ … ≤ ∑ y ∈ range (h_slots k u), ∑ x_1 ∈ Ico (k_edge u) (k_edge (u + 1)), h_q (h_vertex k u y) * pull x V k x_1 y
    refine sum_le_sum fun s hs => ?_
    --> s : ℕ;  hs : s ∈ range (h_slots k u)
    --> ⊢ … ≤ ∑ x_1 ∈ Ico (k_edge u) (k_edge (u + 1)), h_q (h_vertex k u s) * pull x V k x_1 s
    grw [(h.node hk (mem_range.1 hu) (mem_range.1 hs)).2, add_sub_cancel_left, mul_sum, ins]
  --> e : ℕ;  he : e ∈ range k_edges
  --> ⊢ f (k_dst e) e ≤ ∑ s ∈ range (h_slots k (h_key 0 e)), h_push k e s * load x V k (h_key 0 e) s
  by_cases a : h_active k e = 0
  --> a : h_active k e = 0
  · simp [f, a, h_push]
  --> a : ¬h_active k e = 0
  simp only [h_push, sum_mul, ← sum_product', f, if_neg a]
  refine sum_le_inj (fun p => h_across e 0 p.1 p.2) fun s hs => ⟨(h_input k e s, h_window e 1 s), ?_⟩
  --> s : ℕ;  hs : s ∈ range (h_slots k (k_dst e))  ⊢ (long)
  obtain ⟨h1, h2, h3, -⟩ := ite_eq_one.1 (Ball.fits e (mem_range.1 he) k hk s (by simpa [a] using hs))
  --> h1 : h_uses k e (h_input k e s) (h_window e 1 s) = 1
  --> h2 : h_across e 0 (h_input k e s) (h_window e 1 s) = s;  h3 : h_input k e s < h_slots k (k_src e)
  --> ⊢ (long)
  have : h_window e 1 s < h_pow2 (k_no (k_op e)) := Nat.mod_lt _ (Nat.two_pow_pos _)
  simp [h1, h2, h3, h_key, Nat.one_le_iff_ne_zero.2 a, this, h_rule]
  --> ⊢ h_q (h_vertex k (k_dst e) s) * (↑(k_c e / 2) * h_gain (h_ecase k e + h_window e 1 s) * load x V k (k_src e) (h_input k e s)) ≤ ↑(k_c e / 2) * h_gain (h_ecase k e + h_window e 1 s) * h_q (h_vertex k (k_dst e) s) * load x V k (k_src e) (h_input k e s)
  exact le_of_eq (by ring)

theorem dual_le (hk : k < 3) : ∑ u ∈ range k_nodes, ∑ i ∈ range (k_dual (u + 1) - k_dual u), dual x V k u (k_dual u + i) ≤ ∑ u ∈ range k_nodes, ∑ s ∈ range (2 ^ k_dim u) with s < h_slots k u,
    (h_q (h_vertex k u s) * supply x d V k u s - (if k = 1 ∧ k_cut ≤ u then h_q (h_vertex 2 u s) + h_long u s * h_r (h_vertex 1 u s) else 0) * load x V k u s) := by
  have h1 := sum_keys 1 (fun e he => (Ball.dual e he).1) fun u e => h_partner k e 1 * load x V k u 0
  --> h1 : ∑ e ∈ range k_duals, h_partner k e 1 * load x V k (h_key 1 e) 0 ≤ ∑ u ∈ range k_nodes, ∑ i ∈ range (h_members 1 u), h_partner k (h_member 1 u i) 1 * load x V k u 0
  replace h1 := (sum_rows Ball.ddst fun _ e => h_partner k e 1 * load x V k (k_dsrc e) 0).trans h1
  --> h1 : ∑ u ∈ range k_nodes, ∑ i ∈ range (k_dual (u + 1) - k_dual u), h_partner k (k_dual u + i) 1 * load x V k (k_dsrc (k_dual u + i)) 0 ≤ …
  simp only [dual, sum_add_distrib]
  --> ⊢ ∑ x_1 ∈ range k_nodes, ∑ x_2 ∈ range (k_dual (x_1 + 1) - k_dual x_1), h_partner k (k_dual x_1 + x_2) 0 * load x V k x_1 0 + ∑ x_1 ∈ range k_nodes, ∑ x_2 ∈ range (k_dual (x_1 + 1) - k_dual x_1), h_partner k (k_dual x_1 + x_2) 1 * load x V k (k_dsrc (k_dual x_1 + x_2)) 0 ≤ …
  grw [h1, ← add_zero (_ + _), sub_nonneg.2 (h.transpose hk)]
  --> ⊢ … + ∑ u ∈ range k_nodes, ∑ i ∈ range (h_members 1 u), h_partner k (h_member 1 u i) 1 * load x V k u 0 + (∑ u ∈ range k_nodes, ∑ s ∈ range (h_slots k u), (∑ i ∈ range (h_members 0 u), h_push k (h_member 0 u i) s) * load x V k u s - ∑ u ∈ range k_nodes, ∑ s ∈ range (h_slots k u), h_q (h_vertex k u s) * (load x V k u s - supply x d V k u s)) ≤ …
  simp only [← sum_sub_distrib, ← sum_add_distrib]
  --> ⊢ ∑ x_1 ∈ range k_nodes, (… + ∑ i ∈ range (h_members 1 x_1), h_partner k (h_member 1 x_1 i) 1 * load x V k x_1 0 + ∑ x_2 ∈ range (h_slots k x_1), ((∑ i ∈ range (h_members 0 x_1), h_push k (h_member 0 x_1 i) x_2) * load x V k x_1 x_2 - h_q (h_vertex k x_1 x_2) * (load x V k x_1 x_2 - supply x d V k x_1 x_2))) ≤ …
  refine sum_le_sum fun u hu => ?_
  --> u : ℕ;  hu : u ∈ range k_nodes
  --> ⊢ ∑ x_1 ∈ range (k_dual (u + 1) - k_dual u), h_partner k (k_dual u + x_1) 0 * load x V k u 0 + ∑ i ∈ range (h_members 1 u), h_partner k (h_member 1 u i) 1 * load x V k u 0 + ∑ x_1 ∈ range (h_slots k u), ((∑ i ∈ range (h_members 0 u), h_push k (h_member 0 u i) x_1) * load x V k u x_1 - h_q (h_vertex k u x_1) * (load x V k u x_1 - supply x d V k u x_1)) ≤ …
  rw [show {s ∈ range (2 ^ k_dim u) | s < h_slots k u} = range (h_slots k u) by ext; simp; exact slots_le, ← sum_mul, ← sum_mul, ← add_mul, ← h_partners,
    show h_partners k u * _ = ∑ s ∈ range (h_slots k u), (if s = 0 then h_partners k u else 0) * load x V k u s from ?_, ← sum_add_distrib]
  --> ⊢ ∑ x_1 ∈ range (h_slots k u), ((if x_1 = 0 then h_partners k u else 0) * load x V k u x_1 + …) ≤ ∑ s ∈ range (h_slots k u), …
  · refine sum_le_sum fun s hs => ?_
    --> s : ℕ;  hs : s ∈ range (h_slots k u)
    --> ⊢ (if s = 0 then h_partners k u else 0) * load x V k u s + ((∑ i ∈ range (h_members 0 u), h_push k (h_member 0 u i) s) * load x V k u s - h_q (h_vertex k u s) * (load x V k u s - supply x d V k u s)) ≤ … - …
    have := ((Err.ball h.ball (mem_range.1 hu)).1 k hk s (mem_range.1 hs)).2
    --> this : h_backward k u s ≤ h_q (h_vertex k u s)
    rw [h_backward] at this
    --> this : ((∑ h_i ∈ range (h_members 0 u), h_push k (h_member 0 u h_i) s + if s = 0 then h_partners k u else 0) + if k = 1 ∧ k_cut ≤ u then h_q (h_vertex 2 u s) + h_long u s * h_r (h_vertex 1 u s) else 0) ≤ h_q (h_vertex k u s)
    linear_combination mul_le_mul_of_nonneg_right this (a := load x V k u s) sign.load
  --> ⊢ h_partners k u * load x V k u 0 = ∑ s ∈ range (h_slots k u), (if s = 0 then h_partners k u else 0) * load x V k u s
  · simp only [ite_mul, zero_mul, sum_ite_eq']; /-> ⊢ h_partners k u * load x V k u 0 = if 0 ∈ range (h_slots k u) then h_partners k u * load x V k u 0 else 0 -/ simp +contextual [load]

theorem short_le : 2 * short x V ≤ .ofReal (∑ k ∈ range 3, ∑ u ∈ range k_nodes, ∑ i ∈ range (k_dual (u + 1) - k_dual u), dual x V k u (k_dual u + i)) := by
  rw [sum_comm, ENNReal.ofReal_sum_of_nonneg fun _ _ => by positivity, short, mul_sum]
  --> ⊢ ∑ i ∈ range k_nodes, 2 * ∑ e ∈ duals i, ‖signed (k_dc e) / ↑k_dden‖ₑ * ((if k_dsrc e < k_cut then pairE x (kinds i) (V 1 (k_dsrc e) ∘ turn (k_dflip e)) (V 0 i) else 0) + if k_cut ≤ i then pairE x (kinds i) (V 2 (k_dsrc e) ∘ turn (k_dflip e)) (V 1 i) else 0) ≤ ∑ i ∈ range k_nodes, ENNReal.ofReal (∑ x_1 ∈ range 3, ∑ i_1 ∈ range (k_dual (i + 1) - k_dual i), dual x V x_1 i (k_dual i + i_1))
  refine sum_le_sum fun u hu => ?_
  --> u : ℕ;  hu : u ∈ range k_nodes
  --> ⊢ 2 * ∑ e ∈ duals u, ‖signed (k_dc e) / ↑k_dden‖ₑ * ((if k_dsrc e < k_cut then pairE x (kinds u) (V 1 (k_dsrc e) ∘ turn (k_dflip e)) (V 0 u) else 0) + if k_cut ≤ u then pairE x (kinds u) (V 2 (k_dsrc e) ∘ turn (k_dflip e)) (V 1 u) else 0) ≤ ENNReal.ofReal (∑ x_1 ∈ range 3, ∑ i ∈ range (k_dual (u + 1) - k_dual u), dual x V x_1 u (k_dual u + i))
  rw [sum_comm, ENNReal.ofReal_sum_of_nonneg fun _ _ => by positivity, duals, sum_Ico_eq_sum_range, mul_sum]
  refine sum_le_sum fun i hi => ?_
  --> i : ℕ;  hi : i ∈ range (k_dual (u + 1) - k_dual u)
  --> ⊢ 2 * (‖signed (k_dc (k_dual u + i)) / ↑k_dden‖ₑ * ((if k_dsrc (k_dual u + i) < k_cut then pairE x (kinds u) (V 1 (k_dsrc (k_dual u + i)) ∘ turn (k_dflip (k_dual u + i))) (V 0 u) else 0) + if k_cut ≤ u then pairE x (kinds u) (V 2 (k_dsrc (k_dual u + i)) ∘ turn (k_dflip (k_dual u + i))) (V 1 u) else 0)) ≤ ENNReal.ofReal (∑ x_1 ∈ range 3, dual x V x_1 u (k_dual u + i))
  rw [mem_range] at hu hi
  --> hu : u < k_nodes;  hi : i < k_dual (u + 1) - k_dual u
  have := Ball.ddst u hu i hi
  --> this : k_dual u + i < k_duals ∧ h_ddst (k_dual u + i) = u
  generalize k_dual u + i = e at this ⊢
  --> e : ℕ;  this : e < k_duals ∧ h_ddst e = u
  --> ⊢ 2 * (‖signed (k_dc e) / ↑k_dden‖ₑ * ((if k_dsrc e < k_cut then pairE x (kinds u) (V 1 (k_dsrc e) ∘ turn (k_dflip e)) (V 0 u) else 0) + if k_cut ≤ u then pairE x (kinds u) (V 2 (k_dsrc e) ∘ turn (k_dflip e)) (V 1 u) else 0)) ≤ ENNReal.ofReal (∑ x_1 ∈ range 3, dual x V x_1 u e)
  obtain ⟨he, rfl⟩ := this
  --> he : e < k_duals;  hu : h_ddst e < k_nodes;  hi : i < k_dual (h_ddst e + 1) - k_dual (h_ddst e)
  --> ⊢ 2 * (‖signed (k_dc e) / ↑k_dden‖ₑ * ((if k_dsrc e < k_cut then pairE x (kinds (h_ddst e)) (V 1 (k_dsrc e) ∘ turn (k_dflip e)) (V 0 (h_ddst e)) else 0) + if k_cut ≤ h_ddst e then pairE x (kinds (h_ddst e)) (V 2 (k_dsrc e) ∘ turn (k_dflip e)) (V 1 (h_ddst e)) else 0)) ≤ ENNReal.ofReal (∑ x_1 ∈ range 3, dual x V x_1 (h_ddst e) e)
  obtain ⟨hv, -, need, -⟩ := Ball.dual e he
  --> hv : k_dsrc e < k_nodes;  need : h_ddst e < k_cut ∨ h_need (k_dsrc e) = 1
  have le {k u} (hu : u < k_nodes) (hk : k < 2 ∨ k = 2 ∧ h_need u = 1) := (h.node (k := k) (s := 0) (by omega) hu (by have := (k_dim u).two_pow_pos; clear * - hk this; unfold h_slots h_pow2; split_ifs <;> omega)).1
  --> le : ∀ {k u : ℕ}, u < k_nodes → k < 2 ∨ k = 2 ∧ h_need u = 1 → nodeNorm x k u 0 (V k u) ≤ ENNReal.ofReal (h_r (h_vertex k u 0)) * ENNReal.ofReal (load x V k u 0)
  simp only [sum_range_succ, sum_range_zero, zero_add, mul_add, mul_left_comm 2, enorm_signed]
  --> ⊢ 2 * (ENNReal.ofReal (↑(k_dc e / 2) / ↑k_dden) * if k_dsrc e < k_cut then … else 0) + 2 * (ENNReal.ofReal (↑(k_dc e / 2) / ↑k_dden) * …) ≤ ENNReal.ofReal (dual x V 0 (h_ddst e) e + dual x V 1 (h_ddst e) e + dual x V 2 (h_ddst e) e)
  rw [ENNReal.ofReal_add (by positivity) (by positivity)]
  --> ⊢ … ≤ ENNReal.ofReal (dual x V 0 (h_ddst e) e + dual x V 1 (h_ddst e) e) + ENNReal.ofReal (dual x V 2 (h_ddst e) e)
  refine add_le_add ?_ ?_ <;> split_ifs with c <;> try simp only [mul_zero, zero_le]
  --> c : k_dsrc e < k_cut
  --> ⊢ 2 * (ENNReal.ofReal (↑(k_dc e / 2) / ↑k_dden) * pairE x (kinds (h_ddst e)) (V 1 (k_dsrc e) ∘ turn (k_dflip e)) (V 0 (h_ddst e))) ≤ ENNReal.ofReal (dual x V 0 (h_ddst e) e + dual x V 1 (h_ddst e) e)
  on_goal 1 => grw [mul_left_comm, pair_le h.pos he (le hv (by omega)) (le hu (by omega))]
  on_goal 2 => grw [mul_left_comm, ← h.cut _ hu c, pair_le h.pos he (le hv (by omega)) (le hu (by have := Ball.need _ hu; /-> c : k_cut ≤ h_ddst e;  this : h_ddst e < k_cut ∨ h_need (h_ddst e) = 1  ⊢ 2 < 2 ∨ 2 = 2 ∧ h_need (h_ddst e) = 1 -/ omega))]
  --> ⊢ … * (ENNReal.ofReal (h_r (h_vertex 0 (h_ddst e) 0)) * ENNReal.ofReal (load x V 1 (k_dsrc e) 0) + ENNReal.ofReal (h_r (h_vertex 1 (k_dsrc e) 0)) * ENNReal.ofReal (load x V 0 (h_ddst e) 0)) ≤ …
  all_goals
    simp (disch := positivity) only [← ENNReal.ofReal_mul, ← ENNReal.ofReal_add]
    exact ENNReal.ofReal_le_ofReal (le_of_eq (by simp [dual, h_partner, c]; ring))

theorem long_le : long x (V 1) ≤ .ofReal (∑ u ∈ range k_nodes with k_cut ≤ u, ∑ s ∈ range (2 ^ k_dim u), h_long u s * (h_r (h_vertex 1 u s) * load x V 1 u s)) := by
  simp (disch := intros; positivity) only [ENNReal.ofReal_sum_of_nonneg, ENNReal.ofReal_mul]
  --> ⊢ long x (V 1) ≤ ∑ x_1 ∈ range k_nodes with k_cut ≤ x_1, ∑ x_2 ∈ range (2 ^ k_dim x_1), ENNReal.ofReal (h_long x_1 x_2) * (ENNReal.ofReal (h_r (h_vertex 1 x_1 x_2)) * ENNReal.ofReal (load x V 1 x_1 x_2))
  refine sum_le_sum fun u hu => ?_
  --> u : ℕ;  hu : u ∈ {u ∈ range k_nodes | k_cut ≤ u}
  --> ⊢ (normE x u (V 1 u) fun n => h_Cc u / h_gamma u * ∏ j ∈ range (k_dim u), envelope (h_vtype u j) (n j)) ≤ ∑ x_1 ∈ range (2 ^ k_dim u), ENNReal.ofReal (h_long u x_1) * (ENNReal.ofReal (h_r (h_vertex 1 u x_1)) * ENNReal.ofReal (load x V 1 u x_1))
  rw [mem_filter, mem_range] at hu
  --> hu : u < k_nodes ∧ k_cut ≤ u
  refine le_trans ?_ (sum_le_sum fun s hs => mul_le_mul' le_rfl (h.node (k := 1) (by omega) hu.1 (mem_range.1 hs)).1)
  --> ⊢ … ≤ ∑ i ∈ range (2 ^ k_dim u), ENNReal.ofReal (h_long u i) * nodeNorm x 1 u i (V 1 u)
  simp only [nodeNorm_eq h.pos]
  --> ⊢ … ≤ ∑ x_1 ∈ range (2 ^ k_dim u), ENNReal.ofReal (h_long u x_1) * normE x u (V 1 u) fun n => ∏ j ∈ range (k_dim u), h_rate (h_nodeT 1 u x_1 j) ^ n j
  rw [normE_sum]
  --> ⊢ … ≤ normE x u (V 1 u) fun v => ∑ s ∈ range (2 ^ k_dim u), h_long u s * ∏ j ∈ range (k_dim u), h_rate (h_nodeT 1 u s j) ^ v j
  refine normE_mono fun n => ?_
  --> n : ℕ → ℕ
  --> ⊢ … ≤ ∑ s ∈ range (2 ^ k_dim u), h_long u s * ∏ j ∈ range (k_dim u), h_rate (h_nodeT 1 u s j) ^ n j
  simp only [h_long, mul_assoc, ← mul_sum, ← prod_mul_distrib, h_nodeT, hu.2.not_gt, and_false, if_false, Nat.sub_zero, Nat.reduceLT, and_true]
  --> ⊢ … ≤ h_Cc u / h_gamma u * ∑ i ∈ range (2 ^ k_dim u), ∏ x ∈ range (k_dim u), h_beta (h_vtype u x) ^ h_bit i x * h_rate (h_T (g_class u x % 3) (h_bit i x) + if h_bit i x = 0 then h_drop (g_class u x % 3) else 0) ^ n x
  gcongr _ * ?_
  --> ⊢ ∏ j ∈ range (k_dim u), envelope (h_vtype u j) (n j) ≤ ∑ i ∈ range (2 ^ k_dim u), ∏ x ∈ range (k_dim u), h_beta (h_vtype u x) ^ h_bit i x * h_rate (h_T (g_class u x % 3) (h_bit i x) + if h_bit i x = 0 then h_drop (g_class u x % 3) else 0) ^ n x
  refine ((prod_congr rfl fun j hj => ?_).trans (prod_two _ fun j b => h_beta (h_vtype u j) ^ b * h_rate (h_T (g_class u j % 3) b + if b = 0 then h_drop (g_class u j % 3) else 0) ^ n j)).le
  --> j : ℕ;  hj : j ∈ range (k_dim u)
  --> ⊢ envelope (h_vtype u j) (n j) = h_beta (h_vtype u j) ^ 0 * h_rate (h_T (g_class u j % 3) 0 + if 0 = 0 then h_drop (g_class u j % 3) else 0) ^ n j + h_beta (h_vtype u j) ^ 1 * h_rate (h_T (g_class u j % 3) 1 + if 1 = 0 then h_drop (g_class u j % 3) else 0) ^ n j
  simp [envelope, h_cutrate, sort_eq hu.1 (mem_range.1 hj), vtype_eq hu.1 (mem_range.1 hj)]

theorem cost_le {w} (hw : ∑' s, .ofReal (Core.mass x s * w s) * decE x (V 1) s ^ 2 ≤ long x (V 1)) :
    cost x w V ≤ .ofReal (∑ u ∈ range k_nodes, ∑ s ∈ range (2 ^ k_dim u), h_W u s * (nodeNorm x 1 u s (d u)).toReal) := by
  grw [cost, hw, h.long_le, h.short_le, ← ENNReal.ofReal_add (by positivity) (by positivity), sum_le_sum fun k hk => h.dual_le (mem_range.1 hk), sum_comm, sum_filter, ← sum_add_distrib]
  --> ⊢ ENNReal.ofReal (∑ x_1 ∈ range k_nodes, ((if k_cut ≤ x_1 then ∑ s ∈ range (2 ^ k_dim x_1), h_long x_1 s * (h_r (h_vertex 1 x_1 s) * load x V 1 x_1 s) else 0) + ∑ x_2 ∈ range 3, ∑ s ∈ range (2 ^ k_dim x_1) with s < h_slots x_2 x_1, (h_q (h_vertex x_2 x_1 s) * supply x d V x_2 x_1 s - (if x_2 = 1 ∧ k_cut ≤ x_1 then h_q (h_vertex 2 x_1 s) + h_long x_1 s * h_r (h_vertex 1 x_1 s) else 0) * load x V x_2 x_1 s))) ≤ …
  gcongr with u hu
  --> u : ℕ;  hu : u ∈ range k_nodes
  --> ⊢ (if k_cut ≤ u then ∑ s ∈ range (2 ^ k_dim u), h_long u s * (h_r (h_vertex 1 u s) * load x V 1 u s) else 0) + ∑ x_1 ∈ range 3, ∑ s ∈ range (2 ^ k_dim u) with s < h_slots x_1 u, (h_q (h_vertex x_1 u s) * supply x d V x_1 u s - (if x_1 = 1 ∧ k_cut ≤ u then h_q (h_vertex 2 u s) + h_long u s * h_r (h_vertex 1 u s) else 0) * load x V x_1 u s) ≤ …
  simp only [sum_filter]
  --> ⊢ (… + ∑ x_1 ∈ range 3, ∑ a ∈ range (2 ^ k_dim u), if a < h_slots x_1 u then h_q (h_vertex x_1 u a) * supply x d V x_1 u a - (if x_1 = 1 ∧ k_cut ≤ u then h_q (h_vertex 2 u a) + h_long u a * h_r (h_vertex 1 u a) else 0) * load x V x_1 u a else 0) ≤ …
  rw [sum_comm, ite_sum_zero, ← sum_add_distrib]
  --> ⊢ ∑ x_1 ∈ range (2 ^ k_dim u), ((if k_cut ≤ u then h_long u x_1 * (h_r (h_vertex 1 u x_1) * load x V 1 u x_1) else 0) + ∑ x_2 ∈ range 3, if x_1 < h_slots x_2 u then h_q (h_vertex x_2 u x_1) * supply x d V x_2 u x_1 - (if x_2 = 1 ∧ k_cut ≤ u then h_q (h_vertex 2 u x_1) + h_long u x_1 * h_r (h_vertex 1 u x_1) else 0) * load x V x_2 u x_1 else 0) ≤ …
  refine sum_le_sum fun s hs => (le_of_eq ?_).trans (mul_le_mul_of_nonneg_right (le_add_of_nonneg_left (by norm_num [h_tiny])) ENNReal.toReal_nonneg)
  --> s : ℕ;  hs : s ∈ range (2 ^ k_dim u)  ⊢ (long)
  replace hs : s < h_slots 1 u := mem_range.1 hs
  rcases lt_or_ge u k_cut with c | c
  --> c : u < k_cut  ⊢ (long)
  · simp only [c, c.not_ge, supply, and_false, if_false, if_true, zero_add, sum_div, sum_mul]
    --> ⊢ (∑ x_1 ∈ range 3, if s < h_slots x_1 u then h_q (h_vertex x_1 u s) * ((nodeNorm x 1 u s (d u)).toReal / h_seed u s) - 0 * load x V x_1 u s else 0) = ∑ i ∈ range 3, (if s < h_slots i u then h_q (h_vertex i u s) else 0) / h_seed u s * (nodeNorm x 1 u s (d u)).toReal
    exact sum_congr rfl fun _ _ => by split <;> ring
  --> c : k_cut ≤ u  ⊢ (long)
  · have : h_slots 2 u = h_slots 1 u := if_pos ((Ball.need u (mem_range.1 hu)).resolve_left c.not_gt)
    simp [c, c.not_gt, sum_range_succ, supply, this, hs]; split <;> ring

end Flow

theorem crude_finite {σ X} (h : h_ball = 0) (hx : 0 < x) (hx1 : x ≤ h_xmax) (t : Trial x σ X) (u) (hu : u < k_nodes) (s) (hs : s < h_slots 1 u) :
    nodeNorm x 1 u s (crude x X u) < ⊤ := by
  have fin {k u s} (hu : u < k_nodes) (hs : s < _) := top_finite (k := k) h hx hu hs (ENNReal.div_ne_top (t.finite u hu) (by positivity))
  --> fin : ∀ {k u s : ℕ}, u < k_nodes → s < h_slots 1 u → (nodeNorm x k u s fun x => ‖X u x‖ₑ) < ∞
  refine (nrm_add (nrm_sum fun _ _ => (one_mul _).ge) (one_mul _).ge).trans_lt <| ENNReal.mul_lt_top (by simp) <|
    ENNReal.add_lt_top.2 ⟨ENNReal.sum_lt_top.2 fun e H => ?_, fin hu hs⟩
  --> e : ℕ;  H : e ∈ ins u
  --> ⊢ (nrm (weight x (k_dim u) (k_kind u) (h_nodeT 1 u s)) fun l => ‖coef e‖ₑ * Link.actE x (edge e) (fun x1 x2 => ‖X x1 x2‖ₑ) l) < ∞
  obtain ⟨he, rfl⟩ := mem_ins hu H
  --> he : e < k_edges;  hu : k_dst e < k_nodes;  hs : s < h_slots 1 (k_dst e);  H : e ∈ ins (k_dst e)
  --> ⊢ (nrm (weight x (k_dim (k_dst e)) (k_kind (k_dst e)) (h_nodeT 1 (k_dst e) s)) …) < ∞
  have fit := Ball.fits e he 1 (by omega) s hs
  --> fit : h_fits 1 e s (h_input 1 e s) (h_rule 1 e s) = 1
  exact (edge_le hx hx1 he fit (by simpa using! t.valid _ (typed he).src)).trans_lt (ENNReal.mul_lt_top (by finiteness) (fin (typed he).src (ite_eq_one.1 fit).2.2.1))

end

end Err
end

section -- Err.Long
namespace Err

open Finset Circ PowerSeries Numerics
open scoped ENNReal NNReal

noncomputable section

open h_sweep

variable [Sweep] {x : ℝ} {t u : ℕ} {l : List ℕ} {G : ℕ → List ℕ → ℝ≥0∞}

def covers (x : ℝ) (G : ℕ → List ℕ → ℝ≥0∞) (u : ℕ) : ℝ≥0∞ :=
  ∑' l, .ofReal (tensor (fun j => env (h_vtype u j)) (List.range (k_dim u)) l) * (.ofReal (tensor (mass x) (kinds u) l) * G u l)

theorem probe_pos (hu : u < k_nodes) (h : Valid (kinds u) l) : 0 < probe u l := by
  rw [probe, tensor_prod, if_pos (by simpa [kinds] using h.length_eq.symm)]
  --> ⊢ 0 < h_gamma u * ∏ k ∈ range (k_dim u), h_gbase (h_sort u k) ^ l.getD k 0
  refine mul_pos sign.h_gamma (prod_pos fun j hj => ?_)
  --> j : ℕ;  hj : j ∈ range (k_dim u)  ⊢ 0 < h_gbase (h_sort u j) ^ l.getD j 0
  have : h_sort u j < 5 := Nat.lt_succ_of_lt (sort_eq hu (mem_range.1 hj)).2.2.1
  unfold h_gbase; /-> ⊢ 0 < (↑(h_grate (h_sort u j)) / 67108864 / if h_sort u j = 2 then h_xmax else 1) ^ l.getD j 0 -/ positivity

variable (hx : 0 < x) (hx1 : x ≤ h_xmax) (sweep : h_sweep = 0) (hG : ∀ u < k_nodes, ∀ l, G u l ≠ 0 → Valid (kinds u) l)
include hx hx1 sweep hG

theorem walk_le {e w} (h : t < h_nterm ∧ h_dec t = e ∧ h_word t = w) :
    ∑' s, ker x w s * (G (k_psrc e) (turn (k_pflip e) (side w 0 s)) * .ofReal (h_unit * hfun (k_pp e, (side w 1 s).map (· - 1)))) ≤
      .ofReal (h_W' (h_home (h_tip t 0) + 8) / 2 ^ h_scale (h_tip t 0)) * covers x G (k_psrc e) := by
  obtain ⟨tip, -, amp, lt, -⟩ := Term.term t h.1
  --> tip : 0 < h_tip t 0;  amp : 0 < h_amp t;  lt : h_dec t < k_decs
  have W : Walk x (h_dec t) (h_word t) := ⟨sweep, hx, hx1, lt, tip, arity0 h.1, arity1 h.1⟩
  replace amp := prod_ne_zero_iff.1 (right_ne_zero_of_mul (ite_pos.1 amp).1.1.ne')
  --> amp : ∀ a ∈ range (k_wlen (h_word t)), (↑(h_grate 3) / 67108864) ^ h_extra (h_dec t) (h_word t) a * h_stretch (h_marks (h_word t) a 1) (h_itype (h_dec t) (h_marks (h_word t) a 0) / 16) (h_digit (h_word t) a) (if h_marks (h_word t) a 1 = 0 ∨ 2 * c_nruns (k_pp (h_dec t)) ≤ h_marks (h_word t) a 1 then 1 else 0) ≠ 0
  rw [h_tip, if_pos rfl]
  --> ⊢ … ≤ ENNReal.ofReal (↑(h_W' (h_home (h_walk (h_dec t) (h_word t) (k_wlen (h_word t) + 1)) + 8)) / 2 ^ h_scale (h_walk (h_dec t) (h_word t) (k_wlen (h_word t) + 1))) * covers x G (k_psrc e)
  rw [h.2.1, h.2.2] at W amp ⊢
  --> W : Walk x e w
  --> amp : ∀ a ∈ range (k_wlen w), (↑(h_grate 3) / 67108864) ^ h_extra e w a * h_stretch (h_marks w a 1) (h_itype e (h_marks w a 0) / 16) (h_digit w a) (if h_marks w a 1 = 0 ∨ 2 * c_nruns (k_pp e) ≤ h_marks w a 1 then 1 else 0) ≠ 0
  --> ⊢ … ≤ ENNReal.ofReal (↑(h_W' (h_home (h_walk e w (k_wlen w + 1)) + 8)) / 2 ^ h_scale (h_walk e w (k_wlen w + 1))) * covers x G (k_psrc e)
  obtain ⟨-, cut, hu, -⟩ := Term.dec e W.lt
  --> cut : k_cut ≤ k_psrc e;  hu : k_psrc e < k_nodes
  rw [← tsum_side w 0, covers, ← ENNReal.tsum_mul_left]
  --> ⊢ (∑' (o : List ℕ) (s : List ℕ), if side w 0 s = o then … else 0) ≤ ∑' (i : List ℕ), … * (ENNReal.ofReal (tensor (fun j => env (h_vtype (k_psrc e) j)) (List.range (k_dim (k_psrc e))) i) * (ENNReal.ofReal (tensor (mass x) (kinds (k_psrc e)) i) * G (k_psrc e) i))
  refine (ENNReal.tsum_le_tsum fun i => ?_).trans_eq (tsum_turn (k_pflip e) _)
  --> i : List ℕ
  --> ⊢ (∑' (s : List ℕ), if side w 0 s = i then … else 0) ≤ … * (ENNReal.ofReal (tensor … (List.range (k_dim (k_psrc e))) (turn (k_pflip e) i)) * (ENNReal.ofReal (tensor (mass x) (kinds (k_psrc e)) (turn (k_pflip e) i)) * G (k_psrc e) (turn (k_pflip e) i)))
  by_cases z : G (k_psrc e) (turn (k_pflip e) i) = 0
  --> z : G (k_psrc e) (turn (k_pflip e) i) = 0
  · simp +contextual [z]
  --> z : ¬G (k_psrc e) (turn (k_pflip e) i) = 0
  have E := mass_itype (x := x) (l := i) hu cut
  --> E : tensor (mass x) (kinds (k_psrc e)) (turn (k_pflip e) i) = if i.length = k_dim (k_psrc e) ∧ ∀ j ∈ range (k_dim (k_psrc e)), h_itype e (j + 1) % 4 ≤ i.getD j 0 then ∏ j ∈ range (k_dim (k_psrc e)), (x ^ (h_itype e (j + 1) / 32 % 2)) ^ i.getD j 0 else 0
  have v := (ite_pos.1 (E ▸ (hG _ hu _ z).mass_pos hx)).1
  --> v : i.length = k_dim (k_psrc e) ∧ ∀ j ∈ range (k_dim (k_psrc e)), h_itype e (j + 1) % 4 ≤ i.getD j 0
  have le := W.sum_le (i := i) fun j => by
    --> j : ℕ  ⊢ h_itype e j = 65 ∨ h_itype e j % 4 ≤ i.getD (j - 1) 0
    have := itype_cases hu j
    --> this : if j = 0 ∨ k_dim (k_psrc e) < j then h_itype e j = 65 else h_itype e j < 64 ∧ 0 < h_itype e j % 4
    split at this
    --> h✝ : j = 0 ∨ k_dim (k_psrc e) < j;  this : h_itype e j = 65
    exacts [.inl this, .inr (by simpa [show j - 1 + 1 = j by omega] using v.2 (j - 1) (mem_range.2 (by omega)))]
  rw [prod_range_succ', show env (h_itype e 0) _ = 1 from if_pos rfl, mul_one, mul_comm, ENNReal.ofReal_mul (by positivity)] at le
  simp only [Nat.add_sub_cancel] at le
  grw [E, if_pos v, tensor_itype, tensor_prod, if_pos v.1, ← mul_assoc, ← le, ← ENNReal.tsum_mul_right]
  gcongr with s
  --> s : List ℕ  ⊢ (long)
  split; swap; /-> h✝ : ¬side w 0 s = i  ⊢ 0 ≤ 0 * (ENNReal.ofReal (∏ j ∈ range (k_dim (k_psrc e)), (x ^ (h_itype e (j + 1) / 32 % 2)) ^ i.getD j 0) * G (k_psrc e) (turn (k_pflip e) i)) -/ simp
  --> h✝ : side w 0 s = i
  --> ⊢ … ≤ tensor (fun k n => if n = 0 then 0 else ENNReal.ofReal (x ^ (kind (h_walk e w (k + 1)) * (before w 1 (k + 1) % 2))) ^ n) (List.range (k_wlen w)) s * ENNReal.ofReal (↑h_unit * hfun (k_pp e, List.map (fun x => x - 1) (side w 1 s))) * (ENNReal.ofReal (∏ j ∈ range (k_dim (k_psrc e)), (x ^ (h_itype e (j + 1) / 32 % 2)) ^ i.getD j 0) * G (k_psrc e) (turn (k_pflip e) i))
  subst i
  --> z : ¬G (k_psrc e) (turn (k_pflip e) (side w 0 s)) = 0
  --> E : tensor (mass x) (kinds (k_psrc e)) (turn (k_pflip e) (side w 0 s)) = if (side w 0 s).length = k_dim (k_psrc e) ∧ ∀ j ∈ range (k_dim (k_psrc e)), h_itype e (j + 1) % 4 ≤ (side w 0 s).getD j 0 then ∏ j ∈ range (k_dim (k_psrc e)), (x ^ (h_itype e (j + 1) / 32 % 2)) ^ (side w 0 s).getD j 0 else 0
  --> v : (side w 0 s).length = k_dim (k_psrc e) ∧ ∀ j ∈ range (k_dim (k_psrc e)), h_itype e (j + 1) % 4 ≤ (side w 0 s).getD j 0
  --> ⊢ … ≤ … * (ENNReal.ofReal (∏ j ∈ range (k_dim (k_psrc e)), (x ^ (h_itype e (j + 1) / 32 % 2)) ^ (side w 0 s).getD j 0) * G (k_psrc e) (turn (k_pflip e) (side w 0 s)))
  rw [mul_right_comm, ← mul_assoc, ← mul_assoc]
  --> ⊢ ker x w s * … * … ≤ … * … * … * ENNReal.ofReal (↑h_unit * hfun (k_pp e, List.map (fun x => x - 1) (side w 1 s)))
  gcongr ?_ * _ * _
  --> ⊢ ker x w s ≤ …
  by_cases z : ker x w s = 0
  --> z : ker x w s = 0
  · simp [z]
  --> z : ¬ker x w s = 0
  rw [prod_congr rfl (g := fun j => (x ^ (h_itype e (j + 1) / 32 % 2)) ^ len w 0 s (j + 1)) (by simp +contextual [W.inp.side_eq]),
    W.inp.prod_len (fun j => x ^ (h_itype e j / 32 % 2)) (by simp [h_itype]), tensor_pow z (fun k => x ^ (kind (h_walk e w (k + 1)) * (before w 1 (k + 1) % 2))) (fun _ => by positivity) (by simp),
    ker, tensor_pow z (x ^ h_digit w ·) (fun _ => by positivity) (by simp [hx.le]), ← ENNReal.ofReal_mul (by positivity), ← prod_mul_distrib]
  --> ⊢ ENNReal.ofReal (∏ k ∈ range (k_wlen w), (x ^ h_digit w k) ^ s.getD k 0) ≤ ENNReal.ofReal (∏ x_1 ∈ range (k_wlen w), (x ^ (kind (h_walk e w (x_1 + 1)) * (before w 1 (x_1 + 1) % 2))) ^ s.getD x_1 0 * (x ^ (h_itype e (h_marks w x_1 0) / 32 % 2)) ^ s.getD x_1 0)
  refine (congrArg _ (prod_congr rfl fun k hk => ?_)).le
  --> k : ℕ;  hk : k ∈ range (k_wlen w)
  --> ⊢ (x ^ h_digit w k) ^ s.getD k 0 = (x ^ (kind (h_walk e w (k + 1)) * (before w 1 (k + 1) % 2))) ^ s.getD k 0 * (x ^ (h_itype e (h_marks w k 0) / 32 % 2)) ^ s.getD k 0
  rw [← mul_pow, ← pow_add]
  --> ⊢ (x ^ h_digit w k) ^ s.getD k 0 = (x ^ (kind (h_walk e w (k + 1)) * (before w 1 (k + 1) % 2) + h_itype e (h_marks w k 0) / 32 % 2)) ^ s.getD k 0
  congr 2
  --> ⊢ h_digit w k = kind (h_walk e w (k + 1)) * (before w 1 (k + 1) % 2) + h_itype e (h_marks w k 0) / 32 % 2
  have h1 := (ite_ne_right_iff.1 (right_ne_zero_of_mul (amp k hk))).1
  --> h1 : if h_itype e (h_marks w k 0) / 16 = 2 then h_digit w k = h_marks w k 1 % 2 + 1 else h_digit w k = h_marks w k 1 % 2 ∧ (if h_marks w k 1 = 0 ∨ 2 * c_nruns (k_pp e) ≤ h_marks w k 1 then 1 else 0) = 0 ∧ (h_itype e (h_marks w k 0) / 16 ≠ 3 ∨ h_digit w k = 1)
  rw [mem_range] at hk
  --> hk : k < k_wlen w
  have h2 := (W.label (k := k + 1) (by omega)).2.1.trans (if_pos hk)
  --> h2 : h_label (h_walk e w (k + 1)) / 64 = h_itype e (before w 0 (k + 1))
  have h3 := itype_cases hu (before w 0 (k + 1))
  --> h3 : if before w 0 (k + 1) = 0 ∨ k_dim (k_psrc e) < before w 0 (k + 1) then h_itype e (before w 0 (k + 1)) = 65 else h_itype e (before w 0 (k + 1)) < 64 ∧ 0 < h_itype e (before w 0 (k + 1)) % 4
  simp only [kind, before, ← h_marks.eq_1] at h2 h3 ⊢
  --> h2 : h_label (h_walk e w (k + 1)) / 64 = h_itype e (h_marks w k 0)
  --> h3 : if h_marks w k 0 = 0 ∨ k_dim (k_psrc e) < h_marks w k 0 then h_itype e (h_marks w k 0) = 65 else h_itype e (h_marks w k 0) < 64 ∧ 0 < h_itype e (h_marks w k 0) % 4
  --> ⊢ h_digit w k = (if h_label (h_walk e w (k + 1)) / 1024 = 3 then 0 else 1) * (h_marks w k 1 % 2) + h_itype e (h_marks w k 0) / 32 % 2
  clear * - h1 h2 h3
  split_ifs at * <;> omega

theorem entry_le {e} (he : e < k_decs) : ∑' s : Core.State, (if k_pp e = s.1 then .ofReal (Core.mass x s) * .ofReal (h_unit * hfun s) * (‖signed (k_pc e) / k_pden‖ₑ *
    (.ofReal (Core.mass x s)⁻¹ * ∑' i, kernel x (k_pop e) i (s.2.map (· + 1)) * G (k_psrc e) (turn (k_pflip e) i))) else 0) ≤ .ofReal (h_entry e) * covers x G (k_psrc e) := by
  rw [ENNReal.tsum_prod', tsum_eq_single (k_pp e) fun _ h => by simp [h.symm]]
  --> ⊢ (∑' (b : List ℕ), if k_pp e = (k_pp e, b).1 then ENNReal.ofReal (Core.mass x (k_pp e, b)) * ENNReal.ofReal (↑h_unit * hfun (k_pp e, b)) * (‖signed (k_pc e) / ↑k_pden‖ₑ * (ENNReal.ofReal (Core.mass x (k_pp e, b))⁻¹ * ∑' (i : List ℕ), kernel x (k_pop e) i (List.map (fun x => x + 1) (k_pp e, b).2) * G (k_psrc e) (turn (k_pflip e) i))) else 0) ≤ …
  have this (s) : ENNReal.ofReal (Core.mass x s) * .ofReal (Core.mass x s)⁻¹ ≤ 1 := by
    rw [← ENNReal.ofReal_mul (by unfold Core.mass; positivity)]; /-> ⊢ ENNReal.ofReal (Core.mass x s * (Core.mass x s)⁻¹) ≤ 1 -/ exact ENNReal.ofReal_le_one.2 mul_inv_le_one
  simp only [if_true, mul_left_comm _ ‖_‖ₑ, mul_mul_mul_comm _ (ENNReal.ofReal (_ * _)), tsum_kernel]
  --> ⊢ ∑' (b : List ℕ), ‖signed (k_pc e) / ↑k_pden‖ₑ * (… * … * (ENNReal.ofReal (↑h_unit * hfun (k_pp e, b)) * ∑ n ∈ range (h_words (k_pop e)), ∑' (s : List ℕ), if side (k_word (k_pop e) + n) 1 s = List.map (fun x => x + 1) b then ker x (k_word (k_pop e) + n) s * G (k_psrc e) (turn (k_pflip e) (side (k_word (k_pop e) + n) 0 s)) else 0)) ≤ …
  grw [ENNReal.tsum_mul_left, ENNReal.tsum_le_tsum fun l => mul_le_of_le_one_left' (this _), h_entry, enorm_signed, ENNReal.ofReal_mul (by positivity), mul_assoc, ENNReal.ofReal_sum_of_nonneg fun _ _ => by positivity]
  gcongr
  --> ⊢ (∑' (a : List ℕ), ENNReal.ofReal (↑h_unit * hfun (k_pp e, a)) * ∑ n ∈ range (h_words (k_pop e)), ∑' (s : List ℕ), if side (k_word (k_pop e) + n) 1 s = List.map (fun x => x + 1) a then … else 0) ≤ (∑ i ∈ range (h_words (k_pop e)), ENNReal.ofReal (↑(h_W' (h_home (h_tip (h_begin 1 e + i) 0) + 8)) / ↑(h_pow2 (h_scale (h_tip (h_begin 1 e + i) 0))))) * covers x G (k_psrc e)
  simp only [mul_sum, Summable.tsum_finsetSum fun _ _ => ENNReal.summable, sum_mul, ← ENNReal.tsum_mul_left, h_pow2, Nat.cast_pow]
  --> ⊢ (∑ i ∈ range (h_words (k_pop e)), ∑' (b : List ℕ) (i_1 : List ℕ), ENNReal.ofReal (↑h_unit * hfun (k_pp e, b)) * if side (k_word (k_pop e) + i) 1 i_1 = List.map (fun x => x + 1) b then ker x (k_word (k_pop e) + i) i_1 * G (k_psrc e) (turn (k_pflip e) (side (k_word (k_pop e) + i) 0 i_1)) else 0) ≤ ∑ i ∈ range (h_words (k_pop e)), ENNReal.ofReal (… / ↑2 ^ h_scale (h_tip (h_begin 1 e + i) 0)) * covers x G (k_psrc e)
  refine sum_le_sum fun i hi => ENNReal.tsum_comm.trans_le ((ENNReal.tsum_le_tsum fun s => ?_).trans (walk_le hx hx1 sweep hG (term_rows e he i (mem_range.1 hi))))
  --> i : ℕ;  hi : i ∈ range (h_words (k_pop e));  s : List ℕ  ⊢ (long)
  rw [tsum_eq_single ((side (k_word (k_pop e) + i) 1 s).map (· - 1)) fun l h => by rw [if_neg fun e => h (by simp [e, Function.comp_def]), mul_zero]]
  split
  --> h✝ : side (k_word (k_pop e) + i) 1 s = List.map (fun x => x + 1) (List.map (fun x => x - 1) (side (k_word (k_pop e) + i) 1 s))
  --> ⊢ ENNReal.ofReal (↑h_unit * hfun (k_pp e, List.map (fun x => x - 1) (side (k_word (k_pop e) + i) 1 s))) * (ker x (k_word (k_pop e) + i) s * G (k_psrc e) (turn (k_pflip e) (side (k_word (k_pop e) + i) 0 s))) ≤ ker x (k_word (k_pop e) + i) s * (G (k_psrc e) (turn (k_pflip e) (side (k_word (k_pop e) + i) 0 s)) * ENNReal.ofReal (↑h_unit * hfun (k_pp e, List.map (fun x => x - 1) (side (k_word (k_pop e) + i) 1 s))))
  exacts [(mul_rotate' ..).le, by simp]

theorem pairing_le : ∑' s, .ofReal (Core.mass x s) * .ofReal (h_unit * hfun s) * decE x G s ≤ ∑ u ∈ range k_nodes with k_cut ≤ u, .ofReal (h_Cc u * h_unit) * covers x G u := by
  conv_lhs => simp only [decE, sum_filter, mul_sum, mul_ite, mul_zero, Summable.tsum_finsetSum fun _ _ => ENNReal.summable]
  --> ⊢ (∑ i ∈ range k_decs, ∑' (b : Core.State), if k_pp i = b.1 then ENNReal.ofReal (Core.mass x b) * ENNReal.ofReal (↑h_unit * hfun b) * (‖signed (k_pc i) / ↑k_pden‖ₑ * (ENNReal.ofReal (Core.mass x b)⁻¹ * ∑' (i_1 : List ℕ), kernel x (k_pop i) i_1 (List.map (fun x => x + 1) b.2) * G (k_psrc i) (turn (k_pflip i) i_1))) else 0) ≤ …
  grw [sum_le_sum fun e he => entry_le hx hx1 sweep hG (mem_range.1 he)]
  --> ⊢ ∑ i ∈ range k_decs, ENNReal.ofReal (h_entry i) * covers x G (k_psrc i) ≤ …
  refine (sum_fiberwise_of_maps_to (g := k_psrc) (fun e he => by simp [Term.dec e (mem_range.1 he)]) _).ge.trans (sum_le_sum fun u hu => ?_)
  --> u : ℕ;  hu : u ∈ {u ∈ range k_nodes | k_cut ≤ u}  ⊢ ∑ i ∈ range k_decs with k_psrc i = u, … ≤ …
  rw [mem_filter, mem_range] at hu
  --> hu : u < k_nodes ∧ k_cut ≤ u
  have := (ite_zero.1 (h_sweep.eq.symm.trans sweep)).1.2.2.2 (u - k_cut) (by omega)
  --> this : ∑ h_i ∈ range (h_members 2 (k_cut + (u - k_cut))), h_entry (h_member 2 (k_cut + (u - k_cut)) h_i) < h_Cc (k_cut + (u - k_cut)) * ↑h_unit
  rw [Nat.add_sub_of_le hu.2] at this
  --> this : ∑ h_i ∈ range (h_members 2 u), h_entry (h_member 2 u h_i) < h_Cc u * ↑h_unit
  have nn (e) : 0 ≤ h_entry e := by unfold h_entry; /-> ⊢ 0 ≤ ↑(k_pc e / 2) / ↑k_pden * ∑ h_i ∈ range (h_words (k_pop e)), ↑(h_W' (h_home (h_tip (h_begin 1 e + h_i) 0) + 8)) / ↑(h_pow2 (h_scale (h_tip (h_begin 1 e + h_i) 0))) -/ positivity
  grw [← this, ← sum_members 2 u (n := k_decs) _ nn, ENNReal.ofReal_sum_of_nonneg fun e _ => nn e, sum_mul]
  --> ⊢ … ≤ ∑ i ∈ range k_decs with h_key 2 i = u, ENNReal.ofReal (h_entry i) * covers x G u
  exact sum_le_sum fun e he => by rw [(mem_filter.1 he).2]

theorem long_le : ∑' s, .ofReal (Core.mass x s * (hfun s / source s)) * decE x G s ^ 2 ≤ long x G := by
  have pos := (ite_zero.1 (h_sweep.eq.symm.trans sweep)).1.2.1
  --> pos : 0 < h_unit
  refine (ENNReal.tsum_le_tsum fun s => ?_).trans <| (pairing_le (G := fun u l => .ofReal (h_unit * probe u l)⁻¹ * G u l ^ 2) hx hx1 sweep
    fun u hu l h => hG u hu l (ne_zero_pow two_ne_zero (right_ne_zero_of_mul h))).trans (sum_le_sum fun u hu => ?_)
  --> s : Core.State
  --> ⊢ … ≤ ENNReal.ofReal (Core.mass x s) * ENNReal.ofReal (↑h_unit * hfun s) * decE x (fun u l => ENNReal.ofReal (↑h_unit * probe u l)⁻¹ * G u l ^ 2) s
  · by_cases hs : Core.Valid s
    swap; /-> hs : ¬Core.Valid s -/ simp [Core.mass, hs]
    --> hs : Core.Valid s
    have := source_pos hs.lt
    --> this : 0 < source s
    conv_rhs => rw [← div_mul_cancel₀ (hfun s) this.ne', mul_left_comm]
    --> ⊢ … ≤ ENNReal.ofReal (Core.mass x s) * ENNReal.ofReal (hfun s / source s * (↑h_unit * source s)) * …
    simp (disch := positivity) only [ENNReal.ofReal_mul', mul_assoc]
    --> ⊢ ENNReal.ofReal (Core.mass x s) * (ENNReal.ofReal (hfun s / source s) * decE x G s ^ 2) ≤ ENNReal.ofReal (Core.mass x s) * (ENNReal.ofReal (hfun s / source s) * (ENNReal.ofReal ↑h_unit * (ENNReal.ofReal (source s) * …)))
    grw [← probe_le hx hx1 hs]
    --> ⊢ … ≤ ENNReal.ofReal (Core.mass x s) * (ENNReal.ofReal (hfun s / source s) * (ENNReal.ofReal ↑h_unit * (decE x probeE s * …)))
    gcongr _ * (_ * ?_)
    --> ⊢ decE x G s ^ 2 ≤ ENNReal.ofReal ↑h_unit * …
    rw [← ENNReal.inv_mul_le_iff (by positivity) (by simp), ← ENNReal.ofReal_inv_of_pos (by positivity)]
    --> ⊢ ENNReal.ofReal (↑h_unit)⁻¹ * decE x G s ^ 2 ≤ decE x probeE s * …
    have mul {w a b c d : ℝ≥0∞} (h : w * a ^ 2 ≤ b * c) : w * (d * a) ^ 2 ≤ d * b * (d * c) := by grw [mul_pow, mul_left_comm, h, sq, mul_mul_mul_comm]
    refine schwarz' fun e he => mul (mul (schwarz fun i => mul ?_))
    --> e : ℕ;  he : e ∈ {e ∈ range k_decs | k_pp e = s.1};  i : List ℕ
    --> ⊢ ENNReal.ofReal (↑h_unit)⁻¹ * G (k_psrc e) (turn (k_pflip e) i) ^ 2 ≤ probeE (k_psrc e) (turn (k_pflip e) i) * … (k_psrc e) (turn (k_pflip e) i)
    have hu := (Term.dec e (mem_range.1 (mem_filter.1 he).1)).2.2.1
    --> hu : k_psrc e < k_nodes
    by_cases z : G (k_psrc e) (turn (k_pflip e) i) = 0
    --> z : G (k_psrc e) (turn (k_pflip e) i) = 0
    · simp [z]
    --> z : ¬G (k_psrc e) (turn (k_pflip e) i) = 0
    have := probe_pos hu (hG _ hu _ z)
    --> this : 0 < probe (k_psrc e) (turn (k_pflip e) i)
    rw [probeE, if_pos (hG _ hu _ z), ← mul_assoc, ← ENNReal.ofReal_mul this.le, mul_inv_rev, mul_inv_cancel_left₀ this.ne']
  --> u : ℕ;  hu : u ∈ {u ∈ range k_nodes | k_cut ≤ u}
  --> ⊢ ENNReal.ofReal (h_Cc u * ↑h_unit) * covers x (fun u l => ENNReal.ofReal (↑h_unit * probe u l)⁻¹ * G u l ^ 2) u ≤ normE x u (G u) fun n => h_Cc u / h_gamma u * ∏ j ∈ range (k_dim u), envelope (h_vtype u j) (n j)
  replace hu := mem_range.1 (mem_filter.1 hu).1
  --> hu : u < k_nodes
  refine ENNReal.tsum_mul_left.ge.trans (ENNReal.tsum_le_tsum fun l => ?_)
  --> l : List ℕ
  --> ⊢ ENNReal.ofReal (h_Cc u * ↑h_unit) * (ENNReal.ofReal (tensor (fun j => env (h_vtype u j)) (List.range (k_dim u)) l) * (ENNReal.ofReal (tensor (mass x) (kinds u) l) * … u l)) ≤ (fun l => ENNReal.ofReal ((fun n => …) fun j => l.getD j 0 - k_off (k_kind u j)) * ENNReal.ofReal (tensor (mass x) (kinds u) l)) l * G u l ^ 2
  simp only [probe, tensor_prod _ (k_dim u)]
  split; swap; /-> h✝ : ¬l.length = k_dim u  ⊢ ENNReal.ofReal (h_Cc u * ↑h_unit) * (ENNReal.ofReal 0 * (… * (ENNReal.ofReal (↑h_unit * (h_gamma u * 0))⁻¹ * G u l ^ 2))) ≤ ENNReal.ofReal (h_Cc u / h_gamma u * ∏ x ∈ range (k_dim u), envelope (h_vtype u x) (l.getD x 0 - k_off (k_kind u x))) * … * G u l ^ 2 -/ simp
  --> h✝ : l.length = k_dim u
  --> ⊢ ENNReal.ofReal (h_Cc u * ↑h_unit) * (ENNReal.ofReal (∏ k ∈ range (k_dim u), env (h_vtype u k) (l.getD k 0)) * (… * (ENNReal.ofReal (↑h_unit * (h_gamma u * ∏ k ∈ range (k_dim u), h_gbase (h_sort u k) ^ l.getD k 0))⁻¹ * G u l ^ 2))) ≤ ENNReal.ofReal (h_Cc u / h_gamma u * ∏ x ∈ range (k_dim u), envelope (h_vtype u x) (l.getD x 0 - k_off (k_kind u x))) * … * G u l ^ 2
  rw [mul_left_comm (ENNReal.ofReal (tensor ..))]
  --> ⊢ ENNReal.ofReal (h_Cc u * ↑h_unit) * (… * (… * (… * G u l ^ 2))) ≤ ENNReal.ofReal (h_Cc u / h_gamma u * ∏ x ∈ range (k_dim u), envelope (h_vtype u x) (l.getD x 0 - k_off (k_kind u x))) * ENNReal.ofReal (tensor (mass x) (kinds u) l) * G u l ^ 2
  simp only [← mul_assoc]
  --> ⊢ ENNReal.ofReal (h_Cc u * ↑h_unit) * … * ENNReal.ofReal (↑h_unit * h_gamma u * …)⁻¹ * … * G u l ^ 2 ≤ …
  gcongr ?_ * _ * _
  --> ⊢ ENNReal.ofReal (h_Cc u * ↑h_unit) * ENNReal.ofReal (∏ k ∈ range (k_dim u), env (h_vtype u k) (l.getD k 0)) * ENNReal.ofReal (↑h_unit * h_gamma u * ∏ k ∈ range (k_dim u), h_gbase (h_sort u k) ^ l.getD k 0)⁻¹ ≤ ENNReal.ofReal (h_Cc u / h_gamma u * ∏ x ∈ range (k_dim u), envelope (h_vtype u x) (l.getD x 0 - k_off (k_kind u x)))
  rw [← ENNReal.ofReal_mul (by positivity), ← ENNReal.ofReal_mul (by positivity),
    prod_congr rfl (g := fun j => h_gbase (h_sort u j) ^ l.getD j 0 * envelope (h_vtype u j) (l.getD j 0 - k_off (k_kind u j))), prod_mul_distrib]
  --> ⊢ ENNReal.ofReal (h_Cc u * ↑h_unit * ((∏ x ∈ range (k_dim u), h_gbase (h_sort u x) ^ l.getD x 0) * …) * (↑h_unit * h_gamma u * ∏ k ∈ range (k_dim u), h_gbase (h_sort u k) ^ l.getD k 0)⁻¹) ≤ ENNReal.ofReal (h_Cc u / h_gamma u * ∏ x ∈ range (k_dim u), envelope (h_vtype u x) (l.getD x 0 - k_off (k_kind u x)))
  · exact ENNReal.ofReal_le_ofReal (mul_inv_le_of_le_mul₀ (by positivity) (by positivity) (le_of_eq (by have := @sign.h_gamma u _; /-> this : 0 < h_gamma u  ⊢ … = … * (↑h_unit * h_gamma u * ∏ k ∈ range (k_dim u), h_gbase (h_sort u k) ^ l.getD k 0) -/ field_simp)))
  --> ⊢ ∀ x ∈ range (k_dim u), env (h_vtype u x) (l.getD x 0) = h_gbase (h_sort u x) ^ l.getD x 0 * …
  intro j hj
  --> j : ℕ;  hj : j ∈ range (k_dim u)
  --> ⊢ env (h_vtype u j) (l.getD j 0) = h_gbase (h_sort u j) ^ l.getD j 0 * envelope (h_vtype u j) (l.getD j 0 - k_off (k_kind u j))
  have := sort_eq hu (mem_range.1 hj)
  --> this : g_class u j % 3 = min (h_sort u j) 2 ∧ (k_cut ≤ u → k_m (k_kind u j) = h_sort u j / 2) ∧ h_sort u j < 4 ∧ 0 < k_off (k_kind u j) ∧ k_off (k_kind u j) < 4
  have e := vtype_eq hu (mem_range.1 hj)
  --> e : h_vtype u j / 16 = h_sort u j ∧ h_vtype u j % 4 = k_off (k_kind u j)
  rw [env, if_neg (by omega), e.1, e.2]

end

end Err
end

section -- Err.Main
namespace Err

open Finset Circ PowerSeries Numerics
open scoped ENNReal NNReal

noncomputable section

variable [All] {x : ℝ}

theorem hasGap (hx : 0 < x) (hx1 : x ≤ h_xmax) : Core.HasGap x fun s => hfun s / source s := by
  have job {p} (hp : p < 22) : h_job p = 0 := by
    have := All.jobs (23 - p) (by omega)
    --> this : (if 23 - p = 0 then h_sweep else if 23 - p = 1 then h_ball else h_job (23 - (23 - p))) = 0
    rwa [if_neg (by omega), if_neg (by omega), Nat.sub_sub_self (by omega)] at this
  have J0 {s} (hs : Core.Valid s) : 0 < Core.Jop source s := by
    obtain ⟨q, hq, e⟩ := Core.exists_J _ hs.lt
    --> q : ℕ;  hq : q < 22;  e : Core.J q s.1 = 1
    exact sum_pos' (fun q hq => mul_nonneg (by simp) (source_pos (mem_range.1 hq)).le) ⟨q, mem_range.2 hq, mul_pos (by simp [Core.J_comm _ q, e]) (source_pos hq)⟩
  have main {s} (hs : Core.Valid s) (ne : s ≠ Core.s0) := fut_add hx hx1 hs (top hs.lt (job hs.lt)) (J0 hs).le (dominated hs.lt (job hs.lt) hs ne)
  --> main : ∀ {s : Core.State}, Core.Valid s → s ≠ Core.s0 → Core.fut x (fun x => ENNReal.ofReal (hfun x)) s + ENNReal.ofReal (Core.Jop source s) ≤ ENNReal.ofReal (hfun s)
  have pos {s} (hs : Core.Valid s) : 0 < hfun s := (eq_or_ne s _).elim (· ▸ hfun_s0) fun ne =>
    ENNReal.ofReal_pos.1 ((ENNReal.ofReal_pos.2 (J0 hs)).trans_le (le_of_add_le_right (main hs ne)))
  refine ⟨fun s hs => div_pos (pos hs) (source_pos hs.lt), hfun, fun s hs ne => ⟨pos hs, le_trans ?_ (main hs ne)⟩⟩
  --> s : Core.State;  hs : Core.Valid s;  ne : s ≠ Core.s0
  --> ⊢ Core.fut x (fun t => ENNReal.ofReal (hfun t)) s + ENNReal.ofReal (Core.Jop (fun t => hfun t / (fun s => hfun s / source s) t) s) ≤ Core.fut x (fun x => ENNReal.ofReal (hfun x)) s + ENNReal.ofReal (Core.Jop source s)
  gcongr
  --> ⊢ Core.Jop (fun t => hfun t / (fun s => hfun s / source s) t) s ≤ Core.Jop source s
  refine sum_le_sum fun q _ => ?_
  --> q : ℕ;  x✝ : q ∈ range 22  ⊢ ↑(Core.J s.1 q) * … (q, s.2) ≤ ↑(Core.J s.1 q) * source (q, s.2)
  by_cases h : Core.J s.1 q = 0
  --> h : Core.J s.1 q = 0
  exacts [by simp [h], by simp [(pos (hs.of_J h)).ne']]

/-- `σ = 1` gives `Lower`, `σ = -1` gives `Upper`. -/
theorem main [Cert] {σ X} (hx : 0 < x) (hx1 : x ≤ h_xmax) (t : Trial x σ X) (bonds : BondsConverge x X) : (σ = 1 → Lower (1 / x)) ∧ (σ = -1 → Upper (1 / x)) := by
  have hb : h_ball = 0 := by simpa using All.jobs 1
  have le {d V} (h : Major x d V) (fin) := Flow.cost_le ⟨h, hx, hx1, hb, fin⟩ (long_le hx hx1 (by simpa using All.jobs 0) (h.valid 1 (by omega)))
  --> le : ∀ {d : ℕ → List ℕ → ℝ≥0∞} {V : ℕ → ℕ → List ℕ → ℝ≥0∞}, Major x d V → (∀ u < k_nodes, ∀ s < h_slots 1 u, nodeNorm x 1 u s (d u) < ∞) → cost x (fun s => hfun s / source s) V ≤ ENNReal.ofReal (∑ u ∈ range k_nodes, ∑ s ∈ range (2 ^ k_dim u), h_ball.h_price.h_W u s * (nodeNorm x 1 u s (d u)).toReal)
  refine bracket hx (hx1.trans_lt Gain.x.2) (hasGap hx hx1) t.valid bonds (fun V h => ne_top_of_le_ne_top (by simp) (le h (crude_finite hb hx hx1 t))) fun V h => ?_
  --> V : ℕ → ℕ → List ℕ → ℝ≥0∞;  h : Major x (fun x1 x2 => ‖delta x X x1 x2‖ₑ) V
  --> ⊢ cost x (fun s => hfun s / source s) V < ENNReal.ofReal (2 * σ * L x X)
  refine (le h fun u hu s hs => top_finite hb hx hu hs (ENNReal.sum_ne_top.1 t.small.ne_top u (mem_range.2 hu))).trans_lt (t.small.trans_le' ?_)
  --> ⊢ ENNReal.ofReal (∑ u ∈ range k_nodes, ∑ s ∈ range (2 ^ k_dim u), h_ball.h_price.h_W u s * (nodeNorm x 1 u s fun x2 => ‖delta x X u x2‖ₑ).toReal) ≤ ∑ u ∈ range k_nodes, norm2 x u (fun j => Omega (g_class u j)) (delta x X u) / ENNReal.ofReal (spread u)
  simp (disch := intros; positivity) only [ENNReal.ofReal_sum_of_nonneg, ENNReal.ofReal_mul]
  --> ⊢ ∑ x_1 ∈ range k_nodes, ∑ x_2 ∈ range (2 ^ k_dim x_1), ENNReal.ofReal (h_ball.h_price.h_W x_1 x_2) * ENNReal.ofReal (nodeNorm x 1 x_1 x_2 fun x2 => ‖delta x X x_1 x2‖ₑ).toReal ≤ …
  refine sum_le_sum fun u hu => (sum_le_sum fun s _ => ?_).trans (price_le hx (ball hb (mem_range.1 hu)).2 _)
  --> u : ℕ;  hu : u ∈ range k_nodes;  s : ℕ;  x✝ : s ∈ range (2 ^ k_dim u)
  --> ⊢ ENNReal.ofReal (h_ball.h_price.h_W u s) * ENNReal.ofReal (nodeNorm x 1 u s fun x2 => ‖delta x X u x2‖ₑ).toReal ≤ ENNReal.ofReal (h_ball.h_price.h_W u s) * nodeNorm x 3 u s fun x_1 => ‖delta x X u x_1‖ₑ
  grw [ENNReal.ofReal_toReal_le, nodeNorm_mono hx (.inl rfl)]

end

end Err
end

section -- Slice.Defs
/-! The number V of docs/slice.md. Arrays are indexed by lists of function numbers. -/

namespace Slice

open Numerics Finset Circ

noncomputable section

def box : ℕ → Finset (List ℕ)
  | 0 => {[]}
  | d + 1 => (range 64 ×ˢ box d).map ⟨_, cons_injective⟩

theorem mem_box {d : ℕ} {l : List ℕ} : l ∈ box d ↔ l.length = d ∧ ∀ n ∈ l, n < 64 := by
  induction d generalizing l <;> cases l <;> simp [box, *, and_left_comm]

theorem sum_box {M : Type} [AddCommMonoid M] (d : ℕ) (f : List ℕ → M) :
    ∑ l ∈ box (d + 1), f l = ∑ n ∈ range 64, ∑ l ∈ box d, f (n :: l) := by simp [box, sum_product]

/-- Kind and class of a variable. -/
def sort (u j : ℕ) : ℕ × ℕ := if j < k_dim u then (k_kind u j, g_class u j) else (k_kinds, 0)

def sorts (u : ℕ) : List (ℕ × ℕ) := (List.range (k_dim u)).map (sort u)

def outSort (e j : ℕ) : ℕ × ℕ := ((edge e).out.win (sorts (k_dst e))).getD j (k_kinds, 0)

/-- `F` is indexed by form, `U`, `Vi`, `q` by sort, `s` by kind, `y` by exponent. -/
structure Tables (R : Type) where
  F : ℕ → ℕ → ℕ → ℕ → ℕ → R
  (U Vi : ℕ × ℕ → ℕ → ℕ → R)
  q : ℕ × ℕ → ℕ → R
  s : ℕ → ℕ → R
  y : ℕ → R

variable {R : Type} [Field R] (T : Tables R) (X : ℕ → List ℕ → R) (y : ℕ → List ℕ → ℕ → ℕ → R) (g k : ℕ → ℕ)

def dot (a b : ℕ → R) : R := ∑ i ∈ range 64, a i * b i

def dot2 (a b : ℕ → ℕ → R) : R := ∑ i ∈ range 64, dot (a i) (b i)

def fibre (p : Port) (X : List ℕ → R) (φ : List ℕ) (i j : ℕ) : R :=
  if (0 < p.k ∨ i = 0) ∧ (1 < p.k ∨ j = 0) then X (p.glue φ ([i, j].take p.k)) else 0

/-- Bounds `|Op x - y|²`. Form `f` is G, `f + 1` is H. -/
def tail (f : ℕ) (c d : ℕ × ℕ) (x y : ℕ → ℕ → R) : R :=
  dot2 x (fun i j => dot2 (T.F f i j) x) + ∑ r ∈ range 64, ∑ n ∈ range 64,
    (dot (T.U d r) (fun j => dot (T.U c n) (y · j)) ^ 2 - 2 * dot (T.U c n) (y · r) * dot (T.Vi c n) fun i => dot2 (T.F (f + 1) i r) x)

def edgeTerm (f e : ℕ) : R :=
  ∑ φ ∈ box (k_dim (k_dst e) - k_no (k_op e)), tensor T.q ((edge e).out.spec (sorts (k_dst e))) φ ^ 2 *
    tail T f (outSort e 0) (outSort e 1) (fibre (edge e).inp (X (k_src e)) φ) (y e φ)

def inflow (e : ℕ) (φ o : List ℕ) : R :=
  if k_ni (k_op e) + k_no (k_op e) = 0 then T.y (k_ypow (k_op e)) * X (k_src e) ((edge e).inp.glue φ []) else y e φ (o.getD 0 0) (o.getD 1 0)

/-- Over ℝ, these are `Circ.signed` and `Circ.const`. -/
def sgn (c : ℕ) : R := (-1) ^ c * (c / 2 : ℕ)

def price (c : ℕ) : R := (32 + c % 32 : ℕ) * 2 ^ (c / 32) / 2 ^ 128

def rest (u : ℕ) (n : List ℕ) : R := ∑ e ∈ ins u, sgn (k_c e) / k_den * inflow T X y e ((edge e).out.spec n) ((edge e).out.win n) - X u n

def nodeTerm (u : ℕ) : R := ∑ n ∈ box (k_dim u), tensor T.q (sorts u) n ^ 2 * rest T X y u n ^ 2

def gram (k a b : ℕ) : R := if a * b = 0 ∧ k < k_kinds ∧ k_m k = 0 then T.s k (a + b) else if a = b then 1 else 0

def linkTerm (f : ℕ) (a : Link) : R :=
  ∑ φ ∈ box (k_dim a.dst - k_no a.op), ∑ ψ ∈ box (k_dim a.dst - k_no a.op),
    tensor (fun z => gram T z.1 z.2) ((a.out.spec (kinds a.dst)).zip φ) ψ *
      dot2 (fibre a.out (X a.dst) φ) fun i j => dot2 (T.F f i j) (fibre a.inp (X a.src) ψ)

def bondTerm (f b : ℕ) : R :=
  ∑ a ∈ range (k_bnw b), ∑ c ∈ range (k_bnv b), sgn (k_bc (k_bmat b + a * k_bnv b + c)) / k_bden * linkTerm T X f (bond b a c)

/-- `g e` and `k b` are the forms of an edge and of a bond. -/
def V (upper small : ℕ) : R :=
  2 * (-1) ^ upper * ∑ b ∈ range k_bonds, bondTerm T X (k b) b
    - ∑ e ∈ range k_edges, (if k_ni (k_op e) + k_no (k_op e) = 0 then 0 else price (g_Ce e) * edgeTerm T X y (g e) e)
    - ∑ u ∈ range k_nodes, price (g_Cu u) * nodeTerm T X y u
    - (∑ u ∈ range k_nodes, ∑ n ∈ box (k_dim u), X u n ^ 2) / 2 ^ small

variable (nf : ℕ → ℕ) (key : ℕ → ℕ → ℕ) (forms upper small : ℕ)

/-- Function `n` exists and is not the Z of a bridged variable. -/
def Live (c : ℕ × ℕ) (n : ℕ) : Prop := if c.1 < k_kinds then n < nf c.1 ∧ (c.2 % 3 = 0 → n ≠ 0) else n = 0

def Named (f op ty : ℕ) (c : ℕ → ℕ) : Prop := f < forms ∧ key f 0 = op ∧ key f 1 = ty ∧ ∀ j < 2, key f (j + 2) = c j

/-- What Slice hands to Form, with `nf = f_nf`, `key = f_key`, `forms = f_forms`, `small = f_small` and `σ = (-1) ^ upper`. -/
structure Positive (T : Tables ℝ) (X : ℕ → List ℕ → ℝ) (y : ℕ → List ℕ → ℕ → ℕ → ℝ) (g k : ℕ → ℕ) : Prop where
  liveX : ∀ u < k_nodes, ∀ n, X u n ≠ 0 → (sorts u).Forall₂ (Live nf) n
  livey : ∀ e < k_edges, ∀ φ i j, y e φ i j ≠ 0 →
    ((edge e).out.spec (sorts (k_dst e))).Forall₂ (Live nf) φ ∧ Live nf (outSort e 0) i ∧ Live nf (outSort e 1) j
  edge : ∀ e < k_edges, k_ni (k_op e) + k_no (k_op e) ≠ 0 →
    ∀ t < 2, Named key forms (g e + t) (k_op e) t fun j => if j < k_no (k_op e) then (outSort e j).2 + 1 else 0
  bond : ∀ b < k_bonds, Named key forms (k b) (k_bop b) 2 0
  pos : 0 < V T X y g k upper small

end

end Slice
end

section -- Form.Defs
/-! The rounded forms, as polynomials in the pool `v`. -/

namespace Form

open Numerics Finset

noncomputable section

variable {R : Type} [Field R] (v : ℕ → R)

def cop (k j i m : ℕ) : R := if f_live k j i = 1 ∧ f_live k j m = 1 then v (f_iC k j i m) else 0

def ovr (o j i : ℕ) : R :=
  if f_live (f_vk o) j i = 1 then if 0 < f_vg o then v (f_B3 + (o * 4096 + j * 64 + i)) else if j = i then 1 else 0 else 0

def G0 (q i j : ℕ) : R := if i < f_n (f_0a q) ∧ j < f_n (f_0b q) then
  ∑ l ∈ range 1280, v (f_ig (f_0g q) l) * (v (f_ie (f_0a q) i l) * v (f_ie (f_0b q) j l)) else 0

def G1 (q i j : ℕ) : R := ∑ m ∈ range 64, ovr v (f_1v q) j m * G0 v (f_1p q) i m

def G2 (q i j : ℕ) : R := ∑ m ∈ range 64, ovr v (f_2v q) i m * G1 v (f_2p q) m j

def cell (c i j : ℕ) : R := ∑ x ∈ range (f_cnt c), v (f_B5 + (f_c0 c + x)) * G2 v (f_mono (f_c0 c + x)) i j

def merge (k j : ℕ) (a b : ℕ → R) : R := ∑ i ∈ range 64, ∑ m ∈ range 64, cop v k j i m * (a i * b m)

def left (p t a1 a2 b1 : ℕ) : R := ∑ s ∈ range (f_nl p 0), merge v (f_kind (p / 2) (f_pv p 2)) b1
  (cell v (f_cell p (f_list p 0 s) (f_S p - 1)) a1) (cell v (f_cell p (f_list p 1 t) (f_list p 0 s)) a2)

def part (p a1 a2 b1 b2 : ℕ) : R := ∑ t ∈ range (f_nl p 1), merge v (f_kind (p / 2) (f_pv p 1)) a2
  (cell v (f_cell p (f_S p) (f_list p 1 t)) · b2) (left v p t a1 · b1)

def half (p : ℕ) (n : ℕ → ℕ) : R := part v p (n (f_pv p 0)) (n (f_pv p 1)) (n (f_pv p 2)) (n (f_pv p 3))

def F0 (f o1 o2 i1 i2 : ℕ) : R := ∑ h ∈ range 2, half v (2 * f + h) fun a => f_off (f_kind f a) + [i1, i2, o1, o2].getD a 0

def F (f o1 o2 i1 i2 : ℕ) : R :=
  if i1 < f_nf (f_kind f 0) ∧ i2 < f_nf (f_kind f 1) ∧ o1 < f_nf (f_kind f 2) ∧ o2 < f_nf (f_kind f 3) then
    F0 v f o1 o2 i1 i2 + if f_key f 1 = 0 ∧ o1 = i1 ∧ o2 = i2 then 3 ^ (i1 + i2) / 2 ^ 266 else 0 else 0

def tables : Slice.Tables ℝ where
  F := F f_val
  U c := f_UR (f_oid c.1 (c.2 + 1))
  Vi c := f_ViR (f_oid c.1 (c.2 + 1))
  q c n := f_maj (f_oid c.1 (c.2 + 1)) n / 256
  s := f_sR
  y := f_y

end

end Form
end

section -- Form.Sums
namespace Form

open Numerics Finset

variable {M : Type} [AddCommMonoid M]

theorem sum_cut {a b : ℕ} {f g : ℕ → M} (h1 : ∀ i < a, f i = g i) (h2 : ∀ i, g i ≠ 0 → i < a ∧ i < b) :
    ∑ i ∈ range a, f i = ∑ i ∈ range b, g i := sum_congr_of_eq_on_inter (by grind) (by grind) (by grind)

theorem sum_lt {a : ℕ} {f g : ℕ → M} (h : ∀ i < a, f i = g i) : ∑ i ∈ range a, f i = ∑ i ∈ range a, g i := sum_congr rfl (by simpa)

theorem sum_blocks (f : ℕ → M) {k : ℕ} (n b : ℕ) : ∑ x ∈ range b, ∑ y ∈ range (min k (n - k * x)), f (k * x + y) = ∑ i ∈ range (min n (k * b)), f i := by
  induction b with
  --> ⊢ ∑ x ∈ range 0, ∑ y ∈ range (min k (n - k * x)), f (k * x + y) = ∑ i ∈ range (min n (k * 0)), f i
  | zero => simp
  | succ b ih =>
    --> ih : ∑ x ∈ range b, ∑ y ∈ range (min k (n - k * x)), f (k * x + y) = ∑ i ∈ range (min n (k * b)), f i
    --> ⊢ ∑ x ∈ range (b + 1), ∑ y ∈ range (min k (n - k * x)), f (k * x + y) = ∑ i ∈ range (min n (k * (b + 1))), f i
    rw [sum_range_succ, ih, show min n (k * (b + 1)) = min n (k * b) + min k (n - k * b) by grind, sum_range_add]
    --> ⊢ ∑ i ∈ range (min n (k * b)), f i + ∑ y ∈ range (min k (n - k * b)), f (k * b + y) = ∑ x ∈ range (min n (k * b)), f x + ∑ x ∈ range (min k (n - k * b)), f (min n (k * b) + x)
    exact congrArg _ (sum_lt (by grind))

theorem sum_serial (f : ℕ → M) (n : ℕ) : ∑ i ∈ range n, f i =
    ∑ x ∈ range ((n + 48) / 49), ∑ y ∈ range (min 7 ((n - 49 * x + 6) / 7)), ∑ z ∈ range (min 7 (n - 49 * x - 7 * y)), f (49 * x + 7 * y + z) := by
  refine Eq.trans (by congr 2; omega) ((sum_blocks (k := 49) f n ((n + 48) / 49)).symm.trans (sum_lt fun x _ => ?_))
  --> x : ℕ;  x✝ : x < (n + 48) / 49  ⊢ ∑ y ∈ range (min 49 (n - 49 * x)), f (49 * x + y) = …
  refine Eq.trans ?_ ((sum_blocks (k := 7) (fun y => f (49 * x + y)) (n - 49 * x) _).symm.trans (sum_lt fun y _ => by simp only [add_assoc]))
  --> ⊢ … = ∑ i ∈ range (min (n - 49 * x) (7 * min 7 ((n - 49 * x + 6) / 7))), f (49 * x + i)
  congr 2; /-> ⊢ min 49 (n - 49 * x) = min (n - 49 * x) (7 * min 7 ((n - 49 * x + 6) / 7)) -/ omega

theorem n_lt (k : ℕ) : f_n k < 65 := Nat.mod_lt _ (by simp)

theorem live_iff {k j i : ℕ} : f_live k j i = 1 ↔ j < f_n k ∧ i < f_n k ∧ i < j + 2 ∧ (i ≠ f_Z k ∨ j = f_Z k) := Circ.ite_eq_one

variable {R : Type} [Field R] {v : ℕ → R} {k j i m o c : ℕ}

theorem cop_ne (h : cop v k j i m ≠ 0) : f_live k j i = 1 ∧ f_live k j m = 1 := (ite_ne_right_iff.1 h).1

theorem ovr_ne (h : ovr v o j i ≠ 0) : f_live (f_vk o) j i = 1 := (ite_ne_right_iff.1 h).1

theorem ovr_zero (h : f_n (f_vk o) ≤ j) : ovr v o j i = 0 := if_neg (by grind [live_iff])

theorem cell_zero (h : 63 < max i j) : cell v c i j = 0 := by
  rcases lt_max_iff.1 h with h | h <;> simp [cell, G2, G1, fun o i => @ovr_zero R _ v _ i o ((Nat.le_of_lt_succ (n_lt _)).trans h)]

end Form
end

section -- Form.Near
namespace Form

open Numerics Finset Circ

noncomputable section

variable {α β γ : Type} {j k : ℕ} {m m' a a' b b' c : ℝ} {f g w : α → ℝ}

/-- The sum of `f` is at most `m`. -/
def Bd (f : α → ℝ) (m : ℝ) : Prop := ∀ s, ∑ z ∈ s, f z ≤ m

theorem Bd.nonneg (h : Bd f m) : 0 ≤ m := h ∅

theorem Bd.mono (h : Bd f m) (hg : ∀ z, g z ≤ f z) (hm : m ≤ m') : Bd g m' := fun s => (sum_le_sum fun z _ => hg z).trans ((h s).trans hm)

theorem Bd.le (h : Bd f m) (hm : m ≤ m') : Bd f m' := fun s => (h s).trans hm

theorem Bd.add (h : Bd f m) (h' : Bd g m') : Bd (fun z => f z + g z) (m + m') := fun s => sum_add_distrib.trans_le (add_le_add (h s) (h' s))

theorem Bd.sum {s} {F : α → β → ℝ} (h : ∀ i ∈ s, Bd (F i) (w i)) : Bd (∑ i ∈ s, F i ·) (∑ i ∈ s, w i) :=
  fun t => sum_comm.trans_le (sum_le_sum (h · · t))

theorem Bd.smul (h : Bd f m) (hc : 0 ≤ c) : Bd (c * f ·) (c * m) := fun s => by grw [← mul_sum, h s]

theorem Bd.of (h : HasSum f m) (h0 : ∀ z, 0 ≤ f z) : Bd f m := fun s => sum_le_hasSum s (fun z _ => h0 z) h

theorem Bd.prod {F : γ → ℝ} {G : α → β → ℝ} (h : Bd g m) (H : ∀ a, Bd (G a) (g a)) (p : γ → α) (q : γ → β) (r : α → β → γ)
    (e : ∀ z, F z ≠ 0 → r (p z) (q z) = z ∧ F z = G (p z) (q z)) : Bd F m := fun s => by
  --> ⊢ ∑ z ∈ s, F z ≤ m
  classical
  rw [← sum_filter_ne_zero, ← sum_fiberwise_of_maps_to fun _ => mem_image_of_mem p]
  --> ⊢ ∑ j ∈ image p ({x ∈ s | F x ≠ 0}), ∑ i ∈ {x ∈ s | F x ≠ 0} with p i = j, F i ≤ m
  refine (sum_le_sum fun a _ => le_trans ?_ (H a ({z ∈ {z ∈ s | F z ≠ 0} | p z = a}.image q))).trans (h _)
  --> a : α;  x✝ : a ∈ image p ({x ∈ s | F x ≠ 0})
  --> ⊢ ∑ i ∈ {x ∈ s | F x ≠ 0} with p i = a, F i ≤ ∑ z ∈ image q ({z ∈ {z ∈ s | F z ≠ 0} | p z = a}), G a z
  rw [sum_image fun _ _ _ _ => by grind]
  --> ⊢ ∑ i ∈ {x ∈ s | F x ≠ 0} with p i = a, F i ≤ ∑ x ∈ {z ∈ s | F z ≠ 0} with p x = a, G a (q x)
  exact sum_le_sum (by grind)

theorem Bd.comp {F : γ → ℝ} (h : Bd g m) (q : γ → α) (r : α → γ) (e : ∀ z, F z ≠ 0 → r (q z) = z ∧ F z = g (q z)) : Bd F m :=
  (Bd.of (hasSum_unique fun _ : Unit => m) fun _ => h.nonneg).prod (fun _ => h) (fun _ => ()) q (fun _ => r) e

theorem Bd.mul {g : β → ℝ} (h : Bd f m) (h' : Bd g m') (h0 : ∀ z, 0 ≤ f z) : Bd (fun z : α × β => f z.1 * g z.2) (m * m') :=
  Bd.prod (by simpa [mul_comm] using h.smul h'.nonneg) (fun a => h'.smul (h0 a)) Prod.fst Prod.snd .mk (by simp)

theorem Bd.tsum (h : Bd f m) (h0 : ∀ z, 0 ≤ f z) : ∑' z, ENNReal.ofReal (f z) ≤ .ofReal m :=
  ENNReal.summable.tsum_le_of_sum_le fun s => by grw [← ENNReal.ofReal_sum_of_nonneg fun z _ => h0 z, h s]

theorem hasSum_fibre [DecidableEq β] (h : HasSum f a) (p : α → β) : HasSum (fun c => ∑' z, if p z = c then f z else 0) a := by
  simpa [_root_.tsum_subtype, Set.indicator] using h.tsum_fiberwise p

@[simp] theorem eps_pos : 0 < f_eps := by unfold f_eps; /-> ⊢ 0 < 1 / 2 ^ 383 -/ positivity

theorem grow_ge (k : ℕ) : 1 + k * f_eps ≤ (1 + f_eps) ^ k := one_add_mul_le_pow (by linarith [eps_pos]) k

theorem grow_nonneg (k : ℕ) : 0 ≤ (1 + f_eps) ^ k - 1 := by simp [one_le_pow₀, eps_pos.le]

/-- `b` is `a` after `k` roundings, relative to the majorant `m`. -/
def Near (k : ℕ) (m a b : ℝ) : Prop := |a| ≤ m ∧ |a - b| ≤ ((1 + f_eps) ^ k - 1) * m

theorem Near.nonneg (h : Near k m a b) : 0 ≤ m := (abs_nonneg _).trans h.1

theorem Near.of (h : |a| ≤ m) (e : |a - b| ≤ k * f_eps * m) : Near k m a b := ⟨h, by nlinarith [grow_ge k, (abs_nonneg _).trans h]⟩

theorem Near.mono (h : Near j m a b) (hk : j ≤ k) (hm : m ≤ m') : Near k m' a b :=
  ⟨h.1.trans hm, h.2.trans (mul_le_mul (by gcongr; simp [eps_pos.le]) hm h.nonneg (grow_nonneg k))⟩

theorem Near.right (h : Near k m a b) : |b| ≤ (1 + f_eps) ^ k * m := by grind [Near]

theorem Near.sum {s} (h : ∀ i ∈ s, Near k (w i) (f i) (g i)) : Near k (∑ i ∈ s, w i) (∑ i ∈ s, f i) (∑ i ∈ s, g i) := by
  rw [Near, ← sum_sub_distrib, mul_sum]
  --> ⊢ |∑ i ∈ s, f i| ≤ ∑ i ∈ s, w i ∧ |∑ x ∈ s, (f x - g x)| ≤ ∑ i ∈ s, ((1 + f_eps) ^ k - 1) * w i
  exact ⟨norm_sum_le_of_le (E := ℝ) s (h · · |>.1), norm_sum_le_of_le (E := ℝ) s (h · · |>.2)⟩

theorem Near.mul (h : Near j m a b) (h' : Near k m' a' b') : Near (j + k) (m * m') (a * a') (b * b') := by
  have M {a b m n : ℝ} : |a| ≤ m → |b| ≤ n → |a * b| ≤ m * n := norm_mul_le_of_le (α := ℝ)
  refine ⟨M h.1 h'.1, ?_⟩
  --> ⊢ |a * a' - b * b'| ≤ ((1 + f_eps) ^ (j + k) - 1) * (m * m')
  grw [abs_sub_le _ (a * b'), ← mul_sub, ← sub_mul, pow_add]; /-> ⊢ |a * (a' - b')| + |(a - b) * b'| ≤ ((1 + f_eps) ^ j * (1 + f_eps) ^ k - 1) * (m * m') -/ linarith [M h.1 h'.2, M h.2 h'.right]

theorem Near.shift (h : Near k m a b) (e : |b - c| ≤ f_eps * ((1 + f_eps) ^ k * m)) : Near (k + 1) m a c :=
  ⟨h.1, by rw [pow_succ]; /-> ⊢ |a - c| ≤ ((1 + f_eps) ^ k * (1 + f_eps) - 1) * m -/ linarith [h.2, abs_sub_le a b c]⟩

theorem Near.trans (h : Near j m a b) (h' : Near k m b c) : Near (k + j) m a c :=
  ⟨h.1, by rw [pow_add]; /-> ⊢ |a - c| ≤ ((1 + f_eps) ^ k * (1 + f_eps) ^ j - 1) * m -/ linarith [h.2, h'.2, abs_sub_le a b c, mul_nonneg (mul_nonneg (grow_nonneg j) (grow_nonneg k)) h.nonneg]⟩

theorem Near.lin (h : Near k m a b) (hk : k ≤ 2 ^ 60) : |a - b| ≤ 2 * k * f_eps * m := by
  refine h.2.trans (mul_le_mul_of_nonneg_right ?_ h.nonneg)
  --> ⊢ (1 + f_eps) ^ k - 1 ≤ 2 * ↑k * f_eps
  have : f_eps ≤ 1 / 2 ^ 61 := one_div_pow_le_one_div_pow_of_le one_le_two (by simp)
  clear h
  induction k with
  --> hk : 0 ≤ 2 ^ 60  ⊢ (1 + f_eps) ^ 0 - 1 ≤ 2 * ↑0 * f_eps
  | zero => simp
  | succ k ih =>
    --> ih : k ≤ 2 ^ 60 → (1 + f_eps) ^ k - 1 ≤ 2 * ↑k * f_eps;  hk : k + 1 ≤ 2 ^ 60
    --> ⊢ (1 + f_eps) ^ (k + 1) - 1 ≤ 2 * ↑(k + 1) * f_eps
    have : 2 * k * f_eps ≤ 1 := by nlinarith [eps_pos, show (k : ℝ) ≤ 2 ^ 60 by norm_cast; /-> ⊢ k ≤ 2 ^ 60 -/ omega]
    rw [pow_succ, Nat.cast_succ]; /-> ⊢ (1 + f_eps) ^ k * (1 + f_eps) - 1 ≤ 2 * (↑k + 1) * f_eps -/ nlinarith [eps_pos, ih (by omega)]

def Sums (k : ℕ) (m : ℝ) (f : α → ℝ) (b : ℝ) : Prop := ∃ a, HasSum f a ∧ Near k m a b

theorem Sums.mono (h : Sums j m f b) (hk : j ≤ k) (hm : m ≤ m') : Sums k m' f b := h.imp fun _ h => ⟨h.1, h.2.mono hk hm⟩

theorem Sums.congr (h : Sums k m f b) (hm : m ≤ m') (hf : ∀ z, f z = g z) (hb : b = c) : Sums k m' g c := funext hf ▸ hb ▸ h.mono le_rfl hm

@[simp] theorem Sums.zero (h : 0 ≤ m) : Sums k m (fun _ : α => 0) 0 := ⟨0, hasSum_zero, .mono (m := 0) (by simp [Near]) le_rfl h⟩

theorem Sums.sum {s} {F : α → β → ℝ} (h : ∀ i ∈ s, Sums k (w i) (F i) (g i)) : Sums k (∑ i ∈ s, w i) (∑ i ∈ s, F i ·) (∑ i ∈ s, g i) := by
  choose! f h1 h2 using h
  --> f : α → ℝ;  h1 : ∀ i ∈ s, HasSum (F i) (f i);  h2 : ∀ i ∈ s, Near k (w i) (f i) (g i)
  exact ⟨_, hasSum_sum h1, .sum h2⟩

theorem Sums.mul {g : β → ℝ} : Sums j m f b → Sums k m' g b' → Sums (j + k) (m * m') (fun z : α × β => f z.1 * g z.2) (b * b')
  | ⟨_, h, n⟩, ⟨_, h', n'⟩ => ⟨_, hasSum_mul h h', n.mul n'⟩

theorem Near.sums (n : Near j m' a c) : Sums k m f b → Sums (j + k) (m' * m) (a * f ·) (c * b)
  | ⟨_, h, n'⟩ => ⟨_, h.mul_left a, n.mul n'⟩

theorem Sums.smul (c) (h : c ≠ 0 → Sums k m f b) : Sums k (|c| * m) (c * f ·) (c * b) := by
  by_cases z : c = 0
  --> z : c = 0
  · simp [z]
  --> z : ¬c = 0
  · simpa using Near.sums (show Near 0 |c| c c by simp [Near]) (h z)

theorem Sums.of (n : ∀ z, Near k (w z) (f z) (g z)) (hw : Bd w m) (h : HasSum g b) : Sums k m f b := by
  have s := summable_of_sum_le (n · |>.nonneg) hw
  --> s : Summable w
  have t := (s.of_norm_bounded (f := f) (n · |>.1)).hasSum
  --> t : HasSum f (∑' (b : α), f b)
  exact ⟨_, t, .mono ⟨t.norm_le_of_bounded s.hasSum (n · |>.1), (t.sub h).norm_le_of_bounded (s.hasSum.mul_left _) (n · |>.2)⟩ le_rfl (s.tsum_le_of_sum_le hw)⟩

theorem Sums.trans (h : Sums k m g b) (n : ∀ z, Near j (w z) (f z) (g z)) (hw : Bd w m) : Sums (k + j) m f b :=
  h.elim fun _ h => (Sums.of n hw h.1).imp fun _ h' => ⟨h'.1, h'.2.trans h.2⟩

/-- `g` is nonnegative, with generating function `tot` up to `ρ`. -/
def Total (g : ℕ → ℝ) (tot : ℝ → ℝ) (ρ : ℝ) : Prop := 0 ≤ ρ ∧ (∀ l, 0 ≤ g l) ∧ ∀ r, 0 ≤ r → r ≤ ρ → HasSum (fun l => g l * r ^ l) (tot r)

theorem Total.bd {g tot ρ} (T : Total g tot ρ) : Bd (fun l => g l * ρ ^ l) (tot ρ) :=
  .of (T.2.2 _ T.1 le_rfl) fun l => mul_nonneg (T.2.1 l) (pow_nonneg T.1 l)

theorem Total.trunc {g tot ρ} {h : ℕ → ℝ} (T : Total g tot ρ) (N) (h' : ℕ → ℝ) (n : ∀ l, Near k (m * ρ ^ l) (h l) (h' (min l N))) :
    Sums k (m * tot ρ) (fun l => g l * h l) (∑ l ∈ range (N + 1), (if l < N then g l else tot 1 - ∑ i ∈ range N, g i) * h' l) := by
  refine .of (g := fun l => g l * h' (min l N)) (fun l => ?_) (T.bd.smul (by simpa using (n 0).nonneg)) ?_
  --> l : ℕ  ⊢ Near k (m * (g l * ρ ^ l)) (g l * h l) (g l * h' (min l N))
  · simpa [mul_left_comm] using Near.mul (show Near 0 (g l) (g l) (g l) by simp [Near, abs_of_nonneg (T.2.1 l)]) (n l)
  --> ⊢ HasSum (fun l => g l * h' (min l N)) …
  have : HasSum (g · * h' N) (tot 1 * h' N) := by
    rcases le_or_gt 1 ρ with r | r
    --> r : 1 ≤ ρ
    · simpa using (T.2.2 1 zero_le_one r).mul_right (h' N)
    --> r : ρ < 1
    have : |h' N| ≤ _ := ge_of_tendsto (((tendsto_pow_atTop_nhds_zero_of_lt_one T.1 r).const_mul m).const_mul ((1 + f_eps) ^ k))
      ((Filter.eventually_ge_atTop N).mono fun l hl => by simpa [hl] using (n l).right)
    --> this : |h' N| ≤ (1 + f_eps) ^ k * (m * 0)
    simp [show h' N = 0 by simpa using this]
  rw [← hasSum_nat_add_iff' N] at this ⊢
  --> this : HasSum (fun n => g (n + N) * h' N) (tot 1 * h' N - ∑ i ∈ range N, g i * h' N)
  --> ⊢ HasSum (fun n => g (n + N) * h' (min (n + N) N)) (∑ l ∈ range (N + 1), … - ∑ i ∈ range N, g i * h' (min i N))
  rw [sum_lt (f := fun i => g i * h' (min i N)) fun i h => by rw [min_eq_left h.le]]
  --> ⊢ HasSum … (… - ∑ i ∈ range N, g i * h' i)
  simpa [sum_range_succ, sub_mul, sum_mul, sum_ite_of_true] using this

end

end Form
end

section -- Form.Basis
namespace Form

open Numerics Finset Circ

noncomputable section

@[simp] theorem power_real (r n) : f_power r n = r ^ n := by
  induction n using Nat.strong_induction_on with | _ n ih
  --> ih : ∀ m < n, f_power r m = r ^ m
  rw [f_power]; split
  --> h✝ : n = 0  ⊢ 1 = r ^ n
  exacts [by simp [*], by rw [ih _ (by omega), ← pow_mul, ← pow_add, Nat.div_add_mod']]

variable [Check] {k z j i g c : ℕ} {ρ : ℝ}

@[simp] theorem x_pos : 0 < f_x := Check.weights.1

@[simp] theorem sx_pos : 0 < f_sx := Real.sqrt_pos.2 x_pos

theorem r_ge (z) : f_r 0 ≤ f_r z := by have := Check.rates.2.1; unfold f_r at *; /-> this : (if 0 = 0 then 0.992 / √(g_om 1) else if 0 = 1 then 1 else 0.984) < if 2 = 0 then 0.992 / √(g_om 1) else if 2 = 1 then 1 else 0.984  ⊢ (if 0 = 0 then 0.992 / √(g_om 1) else if 0 = 1 then 1 else 0.984) ≤ if z = 0 then 0.992 / √(g_om 1) else if z = 1 then 1 else 0.984 -/ grind

@[simp] theorem r_pos (z) : 0 < f_r z := Check.rates.1.trans_le (r_ge z)

theorem r_le (z) : f_r z ≤ f_rho z := by norm_num [f_rho]

@[simp] theorem rho_pos (z) : 0 < f_rho z := (r_pos z).trans_le (r_le z)

theorem one_le_a0 (k z j) : 1 ≤ f_a0 k z j := one_le_pow₀ (by norm_num)

@[simp] theorem a0_pos (k z j) : 0 < f_a0 k z j := one_pos.trans_le (one_le_a0 ..)

theorem rate_pos (h : i ≤ f_rates) (h0 : i ≠ 0) : 0 < f_rate i := by simp [f_rate, h0, Check.weights.2.2.2.2.2.1 (i - 1) (by omega)]

@[simp] theorem lam_nonneg (g) : 0 ≤ f_lam g := mul_nonneg (pow_pos sx_pos _).le <| by
  --> ⊢ 0 ≤ f_rate (min (g % 1024 / 16) f_rates)
  by_cases h : min (g % 1024 / 16) f_rates = 0
  --> h : min (g % 1024 / 16) f_rates = 0
  exacts [(if_pos h).ge, (rate_pos (by simp) h).le]

theorem term_pos (hc : c < 13) (h : i ∈ range (f_terms c)) : 0 < f_wc c i ∧ 0 < f_rate (f_wr c i) :=
  ((Check.weights.2.2.2.2.2.2 c hc).2 i (mem_range.1 h)).imp id (rate_pos · (by grind [f_wr]))

theorem om_nonneg (hc : c < 13) (k l) : 0 ≤ f_om k c l :=
  ite_nonneg (sum_nonneg fun t h => by obtain ⟨_, _⟩ := term_pos hc h; rw [power_real]; positivity) le_rfl

theorem total_om (hc : c < 13) (h0 : 0 ≤ ρ) (h : ∀ t < f_terms c, f_rate (f_wr c t) * ρ < 0.999) (k) : Total (f_om k c) (f_omsum k c) ρ := by
  refine ⟨h0, om_nonneg hc k, fun r r0 r1 => (hasSum_nat_add_iff' (f_off k)).1 ?_⟩
  --> r : ℝ;  r0 : 0 ≤ r;  r1 : r ≤ ρ
  --> ⊢ HasSum (fun n => f_om k c (n + f_off k) * r ^ (n + f_off k)) (f_omsum k c r - ∑ i ∈ range (f_off k), f_om k c i * r ^ i)
  rw [sum_eq_zero (by grind [f_om]), sub_zero]
  --> ⊢ HasSum (fun n => f_om k c (n + f_off k) * r ^ (n + f_off k)) (f_omsum k c r)
  simp only [f_om, power_real, Nat.le_add_left, if_true, sum_mul]
  --> ⊢ HasSum (fun n => ∑ i ∈ range (f_terms c), f_wc c i * f_rate (f_wr c i) ^ (n + f_off k - f_off k) * r ^ (n + f_off k)) (f_omsum k c r)
  refine hasSum_sum fun t ht => ?_
  --> t : ℕ;  ht : t ∈ range (f_terms c)
  --> ⊢ HasSum (fun n => f_wc c t * f_rate (f_wr c t) ^ (n + f_off k - f_off k) * r ^ (n + f_off k)) (f_wc c t * r ^ f_off k * f_geo (f_rate (f_wr c t) * r))
  have p := (term_pos hc ht).2.le
  --> p : 0 ≤ f_rate (f_wr c t)
  have q := (mul_le_mul_of_nonneg_left r1 p).trans_lt (h t (mem_range.1 ht))
  --> q : f_rate (f_wr c t) * r < 0.999
  rw [f_geo, if_pos q, one_div]
  --> ⊢ HasSum … (f_wc c t * r ^ f_off k * (1 - f_rate (f_wr c t) * r)⁻¹)
  exact ((hasSum_geometric_of_lt_one (mul_nonneg p r0) (by linarith)).mul_left _).congr_fun fun l => by rw [Nat.add_sub_cancel]; /-> l : ℕ  ⊢ f_wc c t * f_rate (f_wr c t) ^ l * r ^ (l + f_off k) = f_wc c t * r ^ f_off k * (f_rate (f_wr c t) * r) ^ l -/ ring

theorem seq_lt (h : i < g / 1024) : f_seq g i = 0 := by
  unfold f_seq; split_ifs
  --> h✝ : g / 1024 = 0  ⊢ ↑(1 - i) = 0
  exacts [by omega, rfl, by simp [Nat.choose_eq_zero_iff]; /-> h✝¹ : ¬g / 1024 = 0;  h✝ : ¬i = 0  ⊢ i - 1 < g / 1024 - 1 ∨ f_lam g = 0 ∧ ¬i - g / 1024 = 0 -/ omega]

theorem seq_add (h : g / 1024 = k + 1) (l) : f_seq g (l + (k + 1)) = (l + k).choose k * f_lam g ^ l := by simp [f_seq, h]

theorem total_seq (h0 : 0 ≤ ρ) (h : f_lam g * ρ < 0.999) : Total (f_seq g) (f_total g) ρ := by
  have p := lam_nonneg g
  --> p : 0 ≤ f_lam g
  refine ⟨h0, fun l => by rw [f_seq, power_real]; positivity, fun r r0 r1 => (hasSum_nat_add_iff' (g / 1024)).1 ?_⟩
  --> r : ℝ;  r0 : 0 ≤ r;  r1 : r ≤ ρ
  --> ⊢ HasSum (fun n => f_seq g (n + g / 1024) * r ^ (n + g / 1024)) (f_total g r - ∑ i ∈ range (g / 1024), f_seq g i * r ^ i)
  have q := (mul_le_mul_of_nonneg_left r1 p).trans_lt h
  --> q : f_lam g * r < 0.999
  rw [sum_eq_zero (by simp +contextual [seq_lt]), sub_zero, f_total, f_geo, if_pos q]
  --> ⊢ HasSum (fun n => f_seq g (n + g / 1024) * r ^ (n + g / 1024)) ((r * (1 / (1 - f_lam g * r))) ^ (g / 1024))
  rcases e : g / 1024 with _ | k
  --> e : g / 1024 = 0
  --> ⊢ HasSum (fun n => f_seq g (n + 0) * r ^ (n + 0)) ((r * (1 / (1 - f_lam g * r))) ^ 0)
  · exact (hasSum_ite_eq 0 _).congr_fun fun l => by cases l <;> simp [f_seq, e]
  --> k : ℕ;  e : g / 1024 = k + 1
  --> ⊢ HasSum (fun n => f_seq g (n + (k + 1)) * r ^ (n + (k + 1))) ((r * (1 / (1 - f_lam g * r))) ^ (k + 1))
  · rw [mul_pow, one_div_pow]
    --> ⊢ HasSum (fun n => f_seq g (n + (k + 1)) * r ^ (n + (k + 1))) (r ^ (k + 1) * (1 / (1 - f_lam g * r) ^ (k + 1)))
    exact ((hasSum_choose_mul_geometric_of_norm_lt_one k (r := f_lam g * r) (by rw [Real.norm_of_nonneg (mul_nonneg p r0)]; linarith)).mul_left _).congr_fun
      fun l => by rw [seq_add e]; /-> l : ℕ  ⊢ ↑((l + k).choose k) * f_lam g ^ l * r ^ (l + (k + 1)) = r ^ (k + 1) * (↑((l + k).choose k) * (f_lam g * r) ^ l) -/ ring

theorem A_ne (h : f_A k i j ≠ 0) : f_live k j i = 1 := (ite_ne_right_iff.1 h).1

theorem e_zero (k j) : f_e k 0 j = if j = 0 then 1 else 0 := by rw [f_e]; /-> ⊢ (if 0 = 0 then ↑(if j = 0 then 1 else 0) else if j ≥ f_n k then 0 else (∑ ix ∈ range ((j + 2 + 48) / 49), ∑ iy ∈ range (min 7 ((j + 2 - 49 * ix + 6) / 7)), ∑ iz ∈ range (min 7 (j + 2 - 49 * ix - 7 * iy)), f_e k (0 - 1) (49 * ix + 7 * iy + iz) * f_A k (49 * ix + 7 * iy + iz) j) * f_unit 0 / f_unit 0) = if j = 0 then 1 else 0 -/ simp

theorem e_succ (k l j) : f_e k (l + 1) j = ∑ i ∈ range (j + 2), f_e k l i * f_A k i j := by
  rw [f_e, if_neg (by simp)]; split_ifs with h
  --> h : j ≥ f_n k  ⊢ 0 = ∑ i ∈ range (j + 2), f_e k l i * f_A k i j
  · simp [f_A, live_iff, h.not_gt]
  --> h : ¬j ≥ f_n k
  --> ⊢ (∑ ix ∈ range ((j + 2 + 48) / 49), ∑ iy ∈ range (min 7 ((j + 2 - 49 * ix + 6) / 7)), ∑ iz ∈ range (min 7 (j + 2 - 49 * ix - 7 * iy)), f_e k (l + 1 - 1) (49 * ix + 7 * iy + iz) * f_A k (49 * ix + 7 * iy + iz) j) * f_unit (l + 1) / f_unit (l + 1) = …
  · rw [sum_serial _ (j + 2), Nat.add_sub_cancel, mul_div_cancel_right₀ _ (by simp [f_unit])]

theorem e_tail (hk : k < f_nk + 1) (hj : j < f_n k) (l) : |f_e k (1279 + l) j - f_eN k j 1279| ≤ f_gam k j * f_r 0 ^ l := by
  have := r_pos 0
  --> this : 0 < f_r 0
  induction l generalizing j with obtain ⟨-, a, -, b, c⟩ := Check.tail k hk j hj
  --> a : |f_e k 1279 j - f_eN k j 1279| ≤ f_gam k j
  --> b : ∑ i ∈ range (j + 2), f_gam k i * |f_A k i j| ≤ f_r 0 * f_gam k j
  --> c : ∑ i ∈ range (j + 2), f_eN k i 1279 * f_A k i j = f_eN k j 1279
  --> ⊢ |f_e k (1279 + 0) j - f_eN k j 1279| ≤ f_gam k j * f_r 0 ^ 0
  | zero => simpa
  | succ l ih =>
    --> ih : ∀ {j : ℕ}, j < f_n k → |f_e k (1279 + l) j - f_eN k j 1279| ≤ f_gam k j * f_r 0 ^ l
    --> a : |f_e k 1279 j - f_eN k j 1279| ≤ f_gam k j
    --> b : ∑ i ∈ range (j + 2), f_gam k i * |f_A k i j| ≤ f_r 0 * f_gam k j
    --> c : ∑ i ∈ range (j + 2), f_eN k i 1279 * f_A k i j = f_eN k j 1279
    --> ⊢ |f_e k (1279 + (l + 1)) j - f_eN k j 1279| ≤ f_gam k j * f_r 0 ^ (l + 1)
    grw [← add_assoc, e_succ, ← c, ← sum_sub_distrib, abs_sum_le_sum_abs, pow_succ', ← mul_assoc, mul_comm (f_gam k j), ← b, sum_mul]
    --> ⊢ ∑ i ∈ range (j + 2), |f_e k (1279 + l) i * f_A k i j - f_eN k i 1279 * f_A k i j| ≤ ∑ i ∈ range (j + 2), f_gam k i * |f_A k i j| * f_r 0 ^ l
    refine sum_le_sum fun i _ => ?_
    --> i : ℕ;  x✝ : i ∈ range (j + 2)
    --> ⊢ |f_e k (1279 + l) i * f_A k i j - f_eN k i 1279 * f_A k i j| ≤ f_gam k i * |f_A k i j| * f_r 0 ^ l
    by_cases h : f_A k i j = 0
    --> h : f_A k i j = 0
    · simp [h]
    --> h : ¬f_A k i j = 0
    · grw [← sub_mul, abs_mul, ih (live_iff.1 (A_ne h)).2.1, mul_right_comm]

/-- Function `j` of kind `k` has envelope `z`. -/
abbrev In (k z j : ℕ) : Prop := k < f_nk + 1 ∧ z < 3 ∧ j < f_n k ∧ (z = 1 ∨ j ≠ f_Z k)

theorem In.live (h : In k z j) (l : f_live k j i = 1) : In k z i := by have := live_iff.1 l; unfold In at *; /-> h : k < f_nk + 1 ∧ z < 3 ∧ j < f_n k ∧ (z = 1 ∨ j ≠ f_Z k);  this : j < f_n k ∧ i < f_n k ∧ i < j + 2 ∧ (i ≠ f_Z k ∨ j = f_Z k)  ⊢ k < f_nk + 1 ∧ z < 3 ∧ i < f_n k ∧ (z = 1 ∨ i ≠ f_Z k) -/ omega

theorem In.of_or {P : Prop} (h : In k z j) (o : f_in k z j ≠ 1 ∨ P) : P := o.neg_resolve_left (if_pos h.2.2)

theorem In.eN (h : In k z j) (l) : |f_e k l j - f_eN k j (min l 1279)| ≤ f_eps * f_r z ^ l := by
  have := r_pos 0
  --> this : 0 < f_r 0
  have := eps_pos
  --> this : 0 < f_eps
  rcases lt_or_ge l 1279 with a | a
  --> a : l < 1279
  · simp [f_eN, a, le_of_lt]
  --> a : 1279 ≤ l
  obtain ⟨l, rfl⟩ := Nat.exists_eq_add_of_le a
  --> a : 1279 ≤ 1279 + l
  --> ⊢ |f_e k (1279 + l) j - f_eN k j (min (1279 + l) 1279)| ≤ f_eps * f_r z ^ (1279 + l)
  grw [min_eq_right a, e_tail h.1 h.2.2.1, (Check.tail k h.1 j h.2.2.1).2.2.1, f_dec, power_real, mul_assoc, ← pow_add, r_ge z]

theorem kap_ge (h : z < 3) : 1024 ≤ f_kap z := by interval_cases z <;> simp [Check.kap]

theorem In.R (h : In k z j) (l) : |f_e k l j| ≤ f_a0 k z j * f_r z ^ l ∧ |f_e k l j - f_R (f_ie k j (min l 1279))| ≤ f_ulp z * f_r z ^ l := by
  have H := h.of_or ((Check.head k h.1 j h.2.2.1 (min l 1279) (by omega)).1 z h.2.1)
  --> H : |f_e k (min l 1279) j - f_R (f_ie k j (min l 1279))| ≤ f_ulp z * f_dec z (min l 1279) ∧ |f_R (f_ie k j (min l 1279))| ≤ (f_a0 k z j - f_ulp z) * f_dec z (min l 1279)
  suffices |f_e k l j - f_R (f_ie k j (min l 1279))| ≤ f_ulp z * f_r z ^ l ∧ |f_R (f_ie k j (min l 1279))| ≤ (f_a0 k z j - f_ulp z) * f_r z ^ l by
    --> this : |f_e k l j - f_R (f_ie k j (min l 1279))| ≤ f_ulp z * f_r z ^ l ∧ |f_R (f_ie k j (min l 1279))| ≤ (f_a0 k z j - f_ulp z) * f_r z ^ l
    clear * - this; grind
  rcases le_total l 1279 with a | a
  --> a : l ≤ 1279
  · simpa [a, f_dec] using H
  --> a : 1279 ≤ l
  have := h.eN l
  --> this : |f_e k l j - f_eN k j (min l 1279)| ≤ f_eps * f_r z ^ l
  rw [min_eq_right a, (Check.tail k h.1 j h.2.2.1).1, f_dec, power_real] at *
  --> H : |f_e k 1279 j - f_eN k j 1279| ≤ f_ulp z * f_r z ^ 1279 ∧ |f_eN k j 1279| ≤ (f_a0 k z j - f_ulp z) * f_r z ^ 1279
  --> this : |f_e k l j - f_eN k j 1279| ≤ f_eps * f_r z ^ l
  --> ⊢ |f_e k l j - f_eN k j 1279| ≤ f_ulp z * f_r z ^ l ∧ |f_eN k j 1279| ≤ (f_a0 k z j - f_ulp z) * f_r z ^ l
  refine ⟨this.trans (by simp [f_ulp]; linarith [kap_ge h.2.1]), ?_⟩
  --> ⊢ |f_eN k j 1279| ≤ (f_a0 k z j - f_ulp z) * f_r z ^ l
  rcases h.2.2.2 with e | e
  --> e : z = 1
  · simpa [e, f_r] using H.2
  --> e : j ≠ f_Z k
  · simpa [e, f_eN] using H.2

theorem In.near {l b} (h : In k z j) (e : |f_e k l j - b| ≤ c * f_eps * f_r z ^ l) : Near c (f_a0 k z j * f_rho z ^ l) (f_e k l j) b := by
  have := r_pos z
  --> this : 0 < f_r z
  have := eps_pos
  --> this : 0 < f_eps
  have := a0_pos k z j
  --> this : 0 < f_a0 k z j
  exact .mono (.of (h.R l).1 (by grw [← one_le_a0, one_mul, e])) le_rfl (by grw [r_le])

theorem In.near_eN (h : In k z j) (l) : Near 1 (f_a0 k z j * f_rho z ^ l) (f_e k l j) (f_eN k j (min l 1279)) := h.near (by simpa using h.eN l)

theorem In.split (h : In k z j) (l m) : Near 1 (f_a0 k z j * f_rho z ^ (l + m)) (f_e k (l + m) j) (merge f_val k j (f_e k l) (f_e k m)) := by
  have := r_pos z
  --> this : 0 < f_r z
  have := eps_pos
  --> this : 0 < f_eps
  have := a0_pos k z j
  --> this : 0 < f_a0 k z j
  obtain ⟨h0, h1⟩ := h.of_or (ite_eq_one.1 (Check.cop k h.1 j h.2.2.1) z h.2.1)
  --> h0 : ∑ i ∈ range (j + 3), |f_Cr k j i 0 - ↑(if i = j then 1 else 0)| * f_a0 k z i ≤ f_eps / 250 * f_a0 k z j
  --> h1 : ∑ i ∈ range (j + 3), ∑ m ∈ range (j + 3), |(fun i m => ∑ c ∈ range (j + 3), f_Cr k j i c * f_A k m c) i m - (fun i m => ∑ c ∈ range (j + 3), f_Cr k j i c * f_A k m c) m i| * (f_a0 k z i * f_a0 k z m) ≤ f_eps / 250 * f_a0 k z j * f_r z
  obtain ⟨E, hE, e⟩ : ∃ E : ℕ → ℕ → ℝ, (∀ l i, |E l i| ≤ f_a0 k z i * f_r z ^ l) ∧ ∀ {i}, In k z i → ∀ l, E l i = f_e k l i :=
    ⟨fun l i => if In k z i then f_e k l i else 0, fun l i => by dsimp only; split_ifs with h; exacts [(h.R l).1, by simp [le_of_lt]], fun h _ => if_pos h⟩
  let D (l m) := ∑ i ∈ range (j + 3), ∑ c ∈ range (j + 3), f_Cr k j i c * (E l i * E m c)
  have C {i c} {a b : ℝ} (H : f_live k j i = 1 ∧ f_live k j c = 1 → a = b) : f_Cr k j i c * a = f_Cr k j i c * b := by unfold f_Cr; /-> ⊢ (if f_live k j i = 1 ∧ f_live k j c = 1 then f_R (f_iC k j i c) else 0) * a = (if f_live k j i = 1 ∧ f_live k j c = 1 then f_R (f_iC k j i c) else 0) * b -/ split_ifs <;> simp [*]
  have eD : D l m = merge f_val k j (f_e k l) (f_e k m) := by
    have lt {i c a} (h : cop f_val k j i c * a ≠ 0) : (i < j + 3 ∧ i < 64) ∧ c < j + 3 ∧ c < 64 := by
      have := n_lt k; have := cop_ne (left_ne_zero_of_mul h); simp only [live_iff] at this; /-> this✝ : f_n k < 65;  this : (j < f_n k ∧ i < f_n k ∧ i < j + 2 ∧ (i ≠ f_Z k ∨ j = f_Z k)) ∧ j < f_n k ∧ c < f_n k ∧ c < j + 2 ∧ (c ≠ f_Z k ∨ j = f_Z k) -/ omega
    exact sum_cut (fun i _ => sum_cut (fun c _ => C fun H => by rw [e (h.live H.1), e (h.live H.2)]) fun c h => (lt h).2)
      fun i h => (exists_ne_zero_of_sum_ne_zero h).elim fun c h => (lt h.2).1
  have sym (l m) : D l m = D m l := sum_comm.trans (sum_lt fun i _ => sum_lt fun c _ => by simp only [f_Cr, f_iC, f_tri, max_comm, min_comm, and_comm, mul_comm])
  have step (l m) : D l (m + 1) = ∑ i ∈ range (j + 3), ∑ a ∈ range (j + 3), (∑ c ∈ range (j + 3), f_Cr k j i c * f_A k a c) * (E l i * E m a) := by
    simp only [sum_mul, mul_assoc]
    --> ⊢ D l (m + 1) = ∑ x ∈ range (j + 3), ∑ x_1 ∈ range (j + 3), ∑ x_2 ∈ range (j + 3), f_Cr k j x x_2 * (f_A k x_1 x_2 * (E l x * E m x_1))
    refine sum_lt fun i _ => (sum_lt fun c _ => (C fun H => ?_).trans (mul_sum ..)).trans sum_comm
    --> i : ℕ;  x✝¹ : i < j + 3;  c : ℕ;  x✝ : c < j + 3;  H : f_live k j i = 1 ∧ f_live k j c = 1
    --> ⊢ E l i * E (m + 1) c = ∑ i_1 ∈ range (j + 3), f_A k i_1 c * (E l i * E m i_1)
    rw [e (h.live H.2), e_succ, mul_sum]
    --> ⊢ ∑ i_1 ∈ range (c + 2), E l i * (f_e k m i_1 * f_A k i_1 c) = …
    refine sum_cut (fun a _ => ?_) fun a ha => by have := live_iff.1 (A_ne (left_ne_zero_of_mul ha)); have := live_iff.1 H.2; /-> a : ℕ;  ha : f_A k a c * (E l i * E m a) ≠ 0;  this✝ : c < f_n k ∧ a < f_n k ∧ a < c + 2 ∧ (a ≠ f_Z k ∨ c = f_Z k);  this : j < f_n k ∧ c < f_n k ∧ c < j + 2 ∧ (c ≠ f_Z k ∨ j = f_Z k)  ⊢ a < c + 2 ∧ a < j + 3 -/ omega
    --> a : ℕ;  x✝ : a < c + 2  ⊢ E l i * (f_e k m a * f_A k a c) = f_A k a c * (E l i * E m a)
    by_cases n : f_A k a c = 0
    --> n : f_A k a c = 0
    · simp [n]
    --> n : ¬f_A k a c = 0
    · rw [e ((h.live H.2).live (A_ne n))]; /-> ⊢ E l i * (f_e k m a * f_A k a c) = f_A k a c * (E l i * f_e k m a) -/ ring
  have key (m l) : |D l m - f_e k (l + m) j| ≤ (m + 1) * (f_eps / 250 * f_a0 k z j * f_r z ^ (l + m)) := by
    induction m generalizing l with
    | zero =>
      --> eD : D l✝ m = merge f_val k j (f_e k l✝) (f_e k m)
      --> ⊢ |D l 0 - f_e k (l + 0) j| ≤ (↑0 + 1) * (f_eps / 250 * f_a0 k z j * f_r z ^ (l + 0))
      have : D l 0 - E l j = ∑ i ∈ range (j + 3), (f_Cr k j i 0 - (if i = j then 1 else 0 : ℕ)) * E l i := by
        rw [show D l 0 = _ from sum_lt fun i _ => sum_lt fun c _ => C fun H => by rw [e (h.live H.2), e_zero]]; /-> ⊢ ∑ i ∈ range (j + 3), ∑ i_1 ∈ range (j + 3), f_Cr k j i i_1 * (E l i * if i_1 = 0 then 1 else 0) - E l j = … -/ simp [sub_mul]
      grw [← e h, add_zero, this, abs_sum_le_sum_abs, ← h0, Nat.cast_zero, zero_add, one_mul, sum_mul]
      --> ⊢ ∑ i ∈ range (j + 3), |(f_Cr k j i 0 - ↑(if i = j then 1 else 0)) * E l i| ≤ ∑ i ∈ range (j + 3), |f_Cr k j i 0 - ↑(if i = j then 1 else 0)| * f_a0 k z i * f_r z ^ l
      exact sum_le_sum fun i _ => by grw [abs_mul, hE, mul_assoc]
    | succ m ih =>
      --> ih : ∀ (l : ℕ), |D l m - f_e k (l + m) j| ≤ (↑m + 1) * (f_eps / 250 * f_a0 k z j * f_r z ^ (l + m))
      --> ⊢ |D l (m + 1) - f_e k (l + (m + 1)) j| ≤ (↑(m + 1) + 1) * (f_eps / 250 * f_a0 k z j * f_r z ^ (l + (m + 1)))
      have : |D l (m + 1) - D (l + 1) m| ≤ f_eps / 250 * f_a0 k z j * f_r z * f_r z ^ (l + m) := by
        rw [sym (l + 1), step, step, sum_comm (f := fun i a => _ * (E m i * E l a))]
        --> ⊢ |∑ i ∈ range (j + 3), ∑ a ∈ range (j + 3), (∑ c ∈ range (j + 3), f_Cr k j i c * f_A k a c) * (E l i * E m a) - ∑ y ∈ range (j + 3), ∑ x ∈ range (j + 3), (∑ c ∈ range (j + 3), f_Cr k j x c * f_A k y c) * (E m x * E l y)| ≤ …
        simp only [← sum_sub_distrib, mul_comm (E m _), ← sub_mul]
        --> ⊢ |∑ x ∈ range (j + 3), ∑ x_1 ∈ range (j + 3), (∑ x_2 ∈ range (j + 3), (f_Cr k j x x_2 * f_A k x_1 x_2 - f_Cr k j x_1 x_2 * f_A k x x_2)) * (E l x * E m x_1)| ≤ …
        grw [← h1, sum_mul, abs_sum_le_sum_abs]
        --> ⊢ ∑ i ∈ range (j + 3), |∑ x ∈ range (j + 3), (∑ x_1 ∈ range (j + 3), (f_Cr k j i x_1 * f_A k x x_1 - f_Cr k j x x_1 * f_A k i x_1)) * (E l i * E m x)| ≤ ∑ i ∈ range (j + 3), (∑ m ∈ range (j + 3), |(fun i m => ∑ c ∈ range (j + 3), f_Cr k j i c * f_A k m c) i m - (fun i m => ∑ c ∈ range (j + 3), f_Cr k j i c * f_A k m c) m i| * (f_a0 k z i * f_a0 k z m)) * f_r z ^ (l + m)
        refine sum_le_sum fun i _ => ?_
        --> i : ℕ;  x✝ : i ∈ range (j + 3)
        --> ⊢ |∑ x ∈ range (j + 3), (∑ x_1 ∈ range (j + 3), (f_Cr k j i x_1 * f_A k x x_1 - f_Cr k j x x_1 * f_A k i x_1)) * (E l i * E m x)| ≤ (∑ m ∈ range (j + 3), |(fun i m => ∑ c ∈ range (j + 3), f_Cr k j i c * f_A k m c) i m - (fun i m => ∑ c ∈ range (j + 3), f_Cr k j i c * f_A k m c) m i| * (f_a0 k z i * f_a0 k z m)) * f_r z ^ (l + m)
        grw [sum_mul, abs_sum_le_sum_abs]
        --> ⊢ ∑ i_1 ∈ range (j + 3), |(∑ x ∈ range (j + 3), (f_Cr k j i x * f_A k i_1 x - f_Cr k j i_1 x * f_A k i x)) * (E l i * E m i_1)| ≤ ∑ i_1 ∈ range (j + 3), |… i i_1 - … i_1 i| * (f_a0 k z i * f_a0 k z i_1) * f_r z ^ (l + m)
        refine sum_le_sum fun a _ => ?_
        --> a : ℕ;  x✝ : a ∈ range (j + 3)
        --> ⊢ |(∑ x ∈ range (j + 3), (f_Cr k j i x * f_A k a x - f_Cr k j a x * f_A k i x)) * (E l i * E m a)| ≤ |… i a - … a i| * (f_a0 k z i * f_a0 k z a) * f_r z ^ (l + m)
        grw [abs_mul, show |E l i * E m a| ≤ _ from norm_mul_le_of_le (α := ℝ) (hE l i) (hE m a), sum_sub_distrib]
        --> ⊢ |∑ x ∈ range (j + 3), f_Cr k j i x * f_A k a x - ∑ x ∈ range (j + 3), f_Cr k j a x * f_A k i x| * (f_a0 k z i * f_r z ^ l * (f_a0 k z a * f_r z ^ m)) ≤ …
        exact le_of_eq (by ring)
      grw [abs_sub_le _ (D (l + 1) m), this, show l + (m + 1) = l + 1 + m by ring, ih]
      --> ⊢ f_eps / 250 * f_a0 k z j * f_r z * f_r z ^ (l + m) + (↑m + 1) * (f_eps / 250 * f_a0 k z j * f_r z ^ (l + 1 + m)) ≤ (↑(m + 1) + 1) * (f_eps / 250 * f_a0 k z j * f_r z ^ (l + 1 + m))
      exact le_of_eq (by push_cast; /-> ⊢ … = (↑m + 1 + 1) * … -/ ring)
  refine .of (h.near_eN _).1 ?_
  --> ⊢ |f_e k (l + m) j - merge f_val k j (f_e k l) (f_e k m)| ≤ ↑1 * f_eps * (f_a0 k z j * f_rho z ^ (l + m))
  grw [abs_sub_comm, ← eD, key, f_rho, mul_pow, ← one_add_mul_sub_le_pow (a := 1.004) (by norm_num), show (m : ℝ) + 1 ≤ 250 + (l + m : ℕ) by norm_cast; /-> ⊢ m + 1 ≤ 250 + (l + m) -/ omega]
  --> ⊢ (250 + ↑(l + m)) * (f_eps / 250 * f_a0 k z j * f_r z ^ (l + m)) ≤ ↑1 * f_eps * (f_a0 k z j * ((1 + ↑(l + m) * (1.004 - 1)) * f_r z ^ (l + m)))
  exact le_of_eq (by push_cast; /-> ⊢ (250 + (↑l + ↑m)) * … = 1 * f_eps * (f_a0 k z j * ((1 + (↑l + ↑m) * (1.004 - 1)) * f_r z ^ (l + m))) -/ ring)

end

end Form
end

section -- Form.Series
namespace Form

open Numerics Finset Circ MvPowerSeries

noncomputable section

abbrev Ser := MvPowerSeries ℕ ℝ

@[irreducible] def gen (r : ℝ) (z : Ser) : Ser := z * (1 - C r * z)⁻¹

def ser (g : ℕ) (z : Ser) : Ser := gen (f_lam g) z ^ (g / 1024)

def mon (a b q : ℕ) : Ser := ser (f_mg q 3) (X a * X b) * ser (f_mg q 2) (X b) * ser (f_mg q 1) (X a)

def cellS (a b c : ℕ) : Ser := ∑ i ∈ range (f_cnt c), C (f_co (f_c0 c + i)) * mon a b (f_mono (f_c0 c + i))

def partS (p : ℕ) : Ser := ∑ t ∈ range (f_nl p 1), cellS (f_pv p 1) (f_pv p 3) (f_cell p (f_S p) (f_list p 1 t)) * ∑ s ∈ range (f_nl p 0),
  cellS (f_pv p 0) (f_pv p 2) (f_cell p (f_list p 0 s) (f_S p - 1)) * cellS (f_pv p 1) (f_pv p 2) (f_cell p (f_list p 1 t) (f_list p 0 s))

def lin {R : Type} [CommSemiring R] (c : ℝ → R) (f s : ℕ) (F : ℕ → R) : R :=
  ∑ i ∈ range (f_slots f s 0), ∑ j ∈ range (f_slots f s 1), if f_can f s i j = 1 then c (f_wt f s i) * F (f_to f s i j) else 0

def deg (f s : ℕ) : ℕ →₀ ℕ := .single (f_late f s 0) (f_act f s 0) + .single (2 + f_late f s 1) (f_act f s 1)

def gain (f s : ℕ) : Ser := C (f_scale f s) * gen (f_lam (f_sg f s)) (monomial (deg f s) 1)

def Solves (f : ℕ) (V : ℕ → Ser) : Prop := ∀ s < f_states f, V s = gain f s * ((if f_st f s 4 = 4 then C (f_kappa f) else 0) + lin C f s V)

theorem sw_cases (p) : f_sw p = 0 ∨ f_sw p = 1 := Nat.mod_two_eq_zero_or_one _

variable {α : Type} {w : α → ℝ} {p : α → ℕ →₀ ℕ} {S : Ser} {r : ℝ} {φ : (ℕ →₀ ℕ) → ℝ}

/-- `S = ∑ w z X ^ p z`. -/
def Push (w : α → ℝ) (p : α → ℕ →₀ ℕ) (S : Ser) : Prop := ∀ c, HasSum (fun z => if p z = c then w z else 0) (coeff c S)

theorem Push.mul_right (h : Push w p S) (φ : _ → ℝ) (c) : HasSum (fun z => if p z = c then w z * φ (p z) else 0) (coeff c S * φ c) :=
  ((h c).mul_right _).congr_fun (by simp +contextual)

theorem Push.hasSum (h : Push w p S) (s : HasSum (fun z => w z * φ (p z)) r) : HasSum (fun c => coeff c S * φ c) r :=
  (hasSum_fibre s p).congr_fun fun c => (h.mul_right φ c).tsum_eq.symm

theorem Push.ne {c} (h : Push w p S) (n : coeff c S ≠ 0) : ∃ z, p z = c ∧ w z ≠ 0 := by
  contrapose! n; /-> n : ∀ (z : α), p z = c → w z = 0  ⊢ (coeff c) S = 0 -/ exact (h c).unique (hasSum_zero.congr_fun (by simpa))

theorem Push.bd (h : Push w p S) (h0 : ∀ c, 0 ≤ φ c) (b : Bd (fun z => |w z| * φ (p z)) r) : Bd (fun c => |coeff c S| * φ c) r := by
  have n (z) := mul_nonneg (abs_nonneg (w z)) (h0 (p z))
  --> n : ∀ (z : α), 0 ≤ |w z| * φ (p z)
  have s := summable_of_sum_le n b
  --> s : Summable fun i => |w i| * φ (p i)
  refine (Bd.of (hasSum_fibre s.hasSum p) fun _ => tsum_nonneg fun z => ite_nonneg (n z) le_rfl).mono (fun c => ?_) (s.tsum_le_of_sum_le b)
  --> c : ℕ →₀ ℕ  ⊢ |(coeff c) S| * φ c ≤ ∑' (z : α), if p z = c then |w z| * φ (p z) else 0
  simpa [abs_of_nonneg, h0, Set.indicator, apply_ite abs] using (h.mul_right φ c).norm_le_of_bounded (s.indicator {z | p z = c}).hasSum

theorem Push.back (h : Push w p S) (h0 : ∀ z, 0 ≤ w z) (s : HasSum (fun c => coeff c S * φ c) r) : HasSum (fun z => w z * φ (p z)) r := by
  suffices t : Summable fun z => w z * φ (p z) from (h.hasSum t.hasSum).unique s ▸ t.hasSum
  have e (c) : HasSum ((fun z => w z * |φ (p z)|) ∘ (↑) : {z | p z = c} → ℝ) (coeff c S * |φ c|) :=
    hasSum_subtype_iff_indicator.2 ((h.mul_right (|φ ·|) c).congr_fun (by simp [Set.indicator]))
  refine .of_norm_bounded ((summable_partition (fun z => mul_nonneg (h0 z) (abs_nonneg (φ (p z)))) (s := fun c => {z | p z = c}) (by simp)).2
    ⟨(e · |>.summable), .congr (s.summable.abs.of_norm_bounded (by simp)) (e · |>.tsum_eq.symm)⟩) (by simp [abs_of_nonneg, h0])

theorem push_mul (S T : Ser) : Push (fun z : _ × _ => coeff z.1 S * coeff z.2 T) (fun z => z.1 + z.2) (S * T) := fun c => by
  --> ⊢ HasSum (fun z => if (fun z => z.1 + z.2) z = c then (fun z => (coeff z.1) S * (coeff z.2) T) z else 0) ((coeff c) (S * T))
  rw [coeff_mul, ← sum_ite_of_true (fun _ => HasAntidiagonal.mem_antidiagonal.1) _ fun _ => 0]
  --> ⊢ HasSum … (∑ x ∈ HasAntidiagonal.antidiagonal c, if x.1 + x.2 = c then (coeff x.1) S * (coeff x.2) T else 0)
  exact hasSum_sum_of_ne_finset_zero (by simp +contextual)

theorem push_ser [Check] (g) {d} (hd : d ≠ 0) : Push (f_seq g) (· • d) (ser g (monomial d 1)) := fun c => by
  --> ⊢ HasSum (fun z => if (fun x => x • d) z = c then f_seq g z else 0) ((coeff c) (ser g ((monomial d) 1)))
  have z : constantCoeff (monomial d 1 : Ser) = 0 := coeff_monomial_ne hd.symm 1
  have H := PowerSeries.HasSubst.of_constantCoeff_zero z
  --> H : PowerSeries.HasSubst ((monomial d) 1)
  have e : PowerSeries.mk (f_seq g) = (.X * PowerSeries.rescale (f_lam g) (.mk 1)) ^ (g / 1024) := by
    ext l
    --> l : ℕ  ⊢ (PowerSeries.coeff l) (PowerSeries.mk (f_seq g)) = (PowerSeries.coeff l) (… ^ (g / 1024))
    rw [mul_pow, ← map_pow, PowerSeries.coeff_X_pow_mul', PowerSeries.coeff_mk]
    --> ⊢ f_seq g l = if g / 1024 ≤ l then (PowerSeries.coeff (l - g / 1024)) ((PowerSeries.rescale (f_lam g)) (PowerSeries.mk 1 ^ (g / 1024))) else 0
    split_ifs with h
    --> h : g / 1024 ≤ l  ⊢ f_seq g l = …
    · obtain ⟨l, rfl⟩ := Nat.exists_eq_add_of_le' h
      --> h : g / 1024 ≤ l + g / 1024
      --> ⊢ f_seq g (l + g / 1024) = (PowerSeries.coeff (l + g / 1024 - g / 1024)) …
      rcases e : g / 1024 with _ | k
      --> e : g / 1024 = 0
      --> ⊢ f_seq g (l + 0) = (PowerSeries.coeff (l + 0 - 0)) ((PowerSeries.rescale (f_lam g)) (PowerSeries.mk 1 ^ 0))
      · cases l <;> simp [f_seq, e]
      --> k : ℕ;  e : g / 1024 = k + 1
      --> ⊢ f_seq g (l + (k + 1)) = (PowerSeries.coeff (l + (k + 1) - (k + 1))) ((PowerSeries.rescale (f_lam g)) (PowerSeries.mk 1 ^ (k + 1)))
      · rw [PowerSeries.mk_one_pow_eq_mk_choose_add, seq_add e, Nat.add_sub_cancel]; /-> ⊢ ↑((l + k).choose k) * f_lam g ^ l = (PowerSeries.coeff l) ((PowerSeries.rescale (f_lam g)) (PowerSeries.mk fun n => ↑((k + n).choose k))) -/ simp [add_comm, mul_comm]
    --> h : ¬g / 1024 ≤ l  ⊢ f_seq g l = 0
    · exact seq_lt (not_le.1 h)
  have : ser g (monomial d 1) = PowerSeries.substAlgHom H (.mk (f_seq g)) := by
    rw [e, map_pow, map_mul, PowerSeries.substAlgHom_X, ser, gen, (MvPowerSeries.inv_eq_iff_mul_eq_one (by simp [z])).2]
    --> ⊢ (PowerSeries.substAlgHom H) ((PowerSeries.rescale (f_lam g)) (PowerSeries.mk 1)) * (1 - C (f_lam g) * (monomial d) 1) = 1
    simpa [PowerSeries.substAlgHom_X, PowerSeries.C_eq_algebraMap, -PowerSeries.algebraMap_eq, c_eq_algebraMap] using
      congr(PowerSeries.substAlgHom H (PowerSeries.rescale (f_lam g) $(PowerSeries.mk_one_mul_one_sub_eq_one ℝ)))
  have F := PowerSeries.coeff_subst_finite H (.mk (f_seq g)) c
  --> F : Function.HasFiniteSupport fun d_1 => (PowerSeries.coeff d_1) (PowerSeries.mk (f_seq g)) • (coeff c) ((monomial d) 1 ^ d_1)
  rw [this, PowerSeries.coe_substAlgHom, PowerSeries.coeff_subst H, ← tsum_eq_finsum (L := .unconditional _) F]
  --> ⊢ HasSum … (∑' (b : ℕ), (PowerSeries.coeff b) (PowerSeries.mk (f_seq g)) • (coeff c) ((monomial d) 1 ^ b))
  exact (summable_of_hasFiniteSupport F).hasSum.congr_fun (by simp [monomial_pow, coeff_monomial, eq_comm])

end

end Form
end

section -- Form.Apx
namespace Form

open Numerics Finset Circ MvPowerSeries Function

noncomputable section

def amp (k z : ℕ) : ℕ → ℕ → ℝ
  | 0, j => f_a0 k z j
  | c + 1, j => f_a0 k z j + ∑ i ∈ range 64, ∑ m ∈ range 64, |cop f_val k j i m| * (amp k z c i * amp k z c m)

variable [Check] {K Z lv : ℕ → ℕ} {s s' : Finset ℕ} {k k' v a b c o : ℕ} {M M' : ℝ} {S T : Ser} {F G : (ℕ → ℕ) → ℝ}

theorem amp_pos (k z c j) : 0 < amp k z c j := by
  induction c generalizing j with
  --> ⊢ 0 < amp k z 0 j
  | zero => exact a0_pos ..
  --> ih : ∀ (j : ℕ), 0 < amp k z c j  ⊢ 0 < amp k z (c + 1) j
  | succ c ih => exact add_pos_of_pos_of_nonneg (a0_pos ..) (sum_nonneg fun i _ => sum_nonneg fun m _ => by positivity [ih i, ih m])

def env (Z : ℕ → ℕ) (s : Finset ℕ) (a : ℕ →₀ ℕ) : ℝ := ∏ v ∈ s, f_rho (Z v) ^ a v

theorem env_nonneg (a) : 0 ≤ env Z s a := prod_nonneg (by simp [le_of_lt])

def test (K : ℕ → ℕ) (s : Finset ℕ) (n : ℕ → ℕ) (a : ℕ →₀ ℕ) : ℝ := ∏ v ∈ s, f_e (K v) (a v) (n v)

/-- `F` approximates the pairing of `S`, a series in the variables `s`, with products of basis functions. -/
structure Apx (K Z lv : ℕ → ℕ) (s : Finset ℕ) (k : ℕ) (M : ℝ) (S : Ser) (F : (ℕ → ℕ) → ℝ) : Prop where
  supp : ∀ a, coeff a S ≠ 0 → ∀ v ∉ s, a v = 0
  mass : Bd (fun a => |coeff a S| * env Z s a) M
  near : ∀ n, (∀ v ∈ s, In (K v) (Z v) (n v)) → Sums k (M * ∏ v ∈ s, amp (K v) (Z v) (lv v) (n v)) (fun a => coeff a S * test K s n a) (F n)

theorem Push.sums {α w p r} {φ : _ → ℝ} (h : @Push α w p S) (s : Sums k M (fun z => w z * φ (p z)) r) : Sums k M (fun c => coeff c S * φ c) r :=
  s.imp fun _ => .imp_left h.hasSum

theorem Apx.sum {M : ℕ → ℝ} {S : ℕ → Ser} {F : ℕ → _} (h : ∀ i < c, Apx K Z lv s k (M i) (S i) (F i)) :
    Apx K Z lv s k (∑ i ∈ range c, M i) (∑ i ∈ range c, S i) (∑ i ∈ range c, F i ·) := by
  have h (i hi) := h i (mem_range.1 hi)
  --> h : ∀ i ∈ range c, Apx K Z lv s k (M i) (S i) (F i)
  constructor <;> simp only [map_sum, sum_mul]
  --> ⊢ ∀ (a : ℕ →₀ ℕ), ∑ x ∈ range c, (coeff a) (S x) ≠ 0 → ∀ v ∉ s, a v = 0
  · exact fun a n => (exists_ne_zero_of_sum_ne_zero n).elim fun i n => (h i n.1).supp a n.2
  --> ⊢ Bd (fun a => |∑ x ∈ range c, (coeff a) (S x)| * env Z s a) (∑ i ∈ range c, M i)
  · exact (Bd.sum (h · · |>.mass)).mono (fun a => by grw [abs_sum_le_sum_abs, sum_mul]; exact env_nonneg a) le_rfl
  --> ⊢ ∀ (n : ℕ → ℕ), (∀ v ∈ s, In (K v) (Z v) (n v)) → Sums k (∑ i ∈ range c, M i * ∏ v ∈ s, amp (K v) (Z v) (lv v) (n v)) (fun a => ∑ i ∈ range c, (coeff a) (S i) * test K s n a) (∑ i ∈ range c, F i n)
  · exact fun n hn => .sum (h · · |>.near n hn)

theorem Apx.smul (h : Apx K Z lv s k M S F) (r r' : ℝ) : Apx K Z lv s (1 + k) ((|r| + |r - r'| / f_eps) * M) (C r * S) (r' * F ·) := by
  have := eps_pos
  --> this : 0 < f_eps
  have N : Near 1 (|r| + |r - r'| / f_eps) r r' := .of (by simp; positivity) (by simp [mul_add, mul_div_cancel₀, this.ne'])
  constructor <;> simp only [coeff_C_mul, abs_mul, mul_assoc]
  --> ⊢ ∀ (a : ℕ →₀ ℕ), r * (coeff a) S ≠ 0 → ∀ v ∉ s, a v = 0
  · exact fun a n => h.supp a (right_ne_zero_of_mul n)
  --> ⊢ Bd (fun a => |r| * (|(coeff a) S| * env Z s a)) ((|r| + |r - r'| / f_eps) * M)
  · exact (h.mass.smul (abs_nonneg r)).le (mul_le_mul_of_nonneg_right N.1 h.mass.nonneg)
  --> ⊢ ∀ (n : ℕ → ℕ), (∀ v ∈ s, In (K v) (Z v) (n v)) → Sums (1 + k) ((|r| + |r - r'| / f_eps) * (M * ∏ v ∈ s, amp (K v) (Z v) (lv v) (n v))) (fun a => r * ((coeff a) S * test K s n a)) (r' * F n)
  · exact fun n hn => N.sums (h.near n hn)

omit [Check] in
theorem prod_upd (h : v ∈ s) (g : ℕ → ℕ → ℕ → ℝ) (n : ℕ → ℕ) (i) :
    ∏ u ∈ s, g u (update lv v c u) (update n v i u) = g v c i * ∏ u ∈ s.erase v, g u (lv u) (n u) := by
  rw [← mul_prod_erase _ _ h, update_self, update_self]
  --> ⊢ g v c i * ∏ x ∈ s.erase v, g x (update lv v c x) (update n v i x) = …
  exact congrArg _ (prod_congr rfl (by simp +contextual))

theorem Apx.upd {n : ℕ → ℕ} {i} (h : Apx K Z (update lv v c) s k M S F) (hv : v ∈ s) (hn : ∀ v ∈ s, In (K v) (Z v) (n v)) (l : f_live (K v) (n v) i = 1) :
    Sums k (M * (amp (K v) (Z v) c i * ∏ u ∈ s.erase v, amp (K u) (Z u) (lv u) (n u)))
      (fun a => coeff a S * (f_e (K v) (a v) i * test K (s.erase v) n a)) (F (update n v i)) := by
  refine (h.near _ fun u hu => ?_).congr (by rw [prod_upd hv fun u => amp (K u) (Z u)])
    (fun a => congrArg _ (prod_upd (lv := lv) (c := c) hv (fun u _ => f_e (K u) (a u)) n i)) rfl
  --> u : ℕ;  hu : u ∈ s  ⊢ In (K u) (Z u) (update n v i u)
  by_cases e : u = v
  --> e : u = v
  · simpa [e] using (hn v hv).live l
  --> e : ¬u = v
  · simpa [e] using hn u hu

theorem Apx.mul (h : Apx K Z (update lv v c) s k M S F) (h' : Apx K Z (update lv v c) s' k' M' T G) (hl : lv v = c + 1) (hs : ∀ u, u ∈ s ∧ u ∈ s' ↔ u = v) :
    Apx K Z lv (s ∪ s') (k + k' + 1) (M * M') (S * T) fun n => merge f_val (K v) (n v) (F <| update n v ·) (G <| update n v ·) := by
  obtain ⟨v1, v2⟩ := (hs v).2 rfl
  --> v1 : v ∈ s;  v2 : v ∈ s'
  have P (g : ℕ → ℝ) : ∏ u ∈ s ∪ s', g u = g v * ((∏ u ∈ s.erase v, g u) * ∏ u ∈ s'.erase v, g u) := by
    rw [← mul_prod_erase _ _ (mem_union_left _ v1), erase_union_distrib, prod_union (disjoint_left.2 (by clear * - hs; /-> ⊢ ∀ ⦃a : ℕ⦄, a ∈ s.erase v → a ∉ s'.erase v -/ grind))]
  have Q {a b} (z : coeff a S * coeff b T ≠ 0) (g : ℕ → ℕ → ℝ) :
      ∏ u ∈ s ∪ s', g u ((a + b) u) = g v (a v + b v) * ((∏ u ∈ s.erase v, g u (a u)) * ∏ u ∈ s'.erase v, g u (b u)) := by
    have ha := h.supp a (left_ne_zero_of_mul z)
    --> ha : ∀ v ∉ s, a v = 0
    have hb := h'.supp b (right_ne_zero_of_mul z)
    --> hb : ∀ v ∉ s', b v = 0
    rw [P]; clear * - hs ha hb; dsimp; /-> ⊢ g v (a v + b v) * ((∏ u ∈ s.erase v, g u (a u + b u)) * ∏ u ∈ s'.erase v, g u (a u + b u)) = … -/ congr! 4 <;> grind
  have B : Bd (fun z : _ × _ => |coeff z.1 S * coeff z.2 T| * env Z (s ∪ s') (z.1 + z.2)) (M * M') := by
    refine (h.mass.mul h'.mass fun a => mul_nonneg (abs_nonneg _) (env_nonneg a)).mono (fun z => le_of_eq ?_) le_rfl
    --> z : (ℕ →₀ ℕ) × (ℕ →₀ ℕ)  ⊢ … = |(coeff z.1) S| * env Z s z.1 * (|(coeff z.2) T| * env Z s' z.2)
    rw [mul_mul_mul_comm, ← abs_mul, mul_eq_mul_left_iff, abs_eq_zero, or_iff_not_imp_right]
    --> ⊢ ¬(coeff z.1) S * (coeff z.2) T = 0 → env Z (s ∪ s') (z.1 + z.2) = env Z s z.1 * env Z s' z.2
    intro z
    --> z : ¬(coeff z✝.1) S * (coeff z✝.2) T = 0
    --> ⊢ env Z (s ∪ s') (z✝.1 + z✝.2) = env Z s z✝.1 * env Z s' z✝.2
    simp only [env, Q z (fun u l => f_rho (Z u) ^ l), ← mul_prod_erase _ _ v1, ← mul_prod_erase _ _ v2]; /-> ⊢ f_rho (Z v) ^ (z✝.1 v + z✝.2 v) * ((∏ u ∈ s.erase v, f_rho (Z u) ^ z✝.1 u) * ∏ u ∈ s'.erase v, f_rho (Z u) ^ z✝.2 u) = (f_rho (Z v) ^ z✝.1 v * ∏ u ∈ s.erase v, f_rho (Z u) ^ z✝.1 u) * (f_rho (Z v) ^ z✝.2 v * ∏ u ∈ s'.erase v, f_rho (Z u) ^ z✝.2 u) -/ ring
  --> B : Bd (fun z => |(coeff z.1) S * (coeff z.2) T| * env Z (s ∪ s') (z.1 + z.2)) (M * M')
  refine ⟨fun a n u hu => ?_, (push_mul S T).bd env_nonneg B, fun n hn => (push_mul S T).sums ?_⟩
  --> a : ℕ →₀ ℕ;  n : (coeff a) (S * T) ≠ 0;  u : ℕ;  hu : u ∉ s ∪ s'  ⊢ a u = 0
  · obtain ⟨z, e, n⟩ := (push_mul S T).ne n
    --> z : (ℕ →₀ ℕ) × (ℕ →₀ ℕ);  e : z.1 + z.2 = a;  n : (coeff z.1) S * (coeff z.2) T ≠ 0
    rw [notMem_union] at hu
    --> hu : u ∉ s ∧ u ∉ s'
    simp [← e, h.supp _ (left_ne_zero_of_mul n) u hu.1, h'.supp _ (right_ne_zero_of_mul n) u hu.2]
  --> n : ℕ → ℕ;  hn : ∀ v ∈ s ∪ s', In (K v) (Z v) (n v)
  --> ⊢ Sums (k + k' + 1) (M * M' * ∏ v ∈ s ∪ s', amp (K v) (Z v) (lv v) (n v)) (fun z => (coeff z.1) S * (coeff z.2) T * test K (s ∪ s') n (z.1 + z.2)) (merge f_val (K v) (n v) (fun x => F (update n v x)) fun x => G (update n v x))
  rw [forall_mem_union] at hn
  --> hn : (∀ a ∈ s, In (K a) (Z a) (n a)) ∧ ∀ a ∈ s', In (K a) (Z a) (n a)
  let A (s) := ∏ u ∈ s, amp (K u) (Z u) (lv u) (n u)
  have A0 (s) : 0 < A s := prod_pos fun _ _ => amp_pos ..
  have le (k z c j) : f_a0 k z j ≤ amp k z c j := by
    rcases c with _ | c
    --> h : Apx K Z (update lv v c) s k✝ M S F;  h' : Apx K Z (update lv v c) s' k' M' T G;  hl : lv v = c + 1
    --> ⊢ f_a0 k z j ≤ amp k z 0 j
    exacts [le_rfl, le_add_of_nonneg_right (sum_nonneg fun i _ => sum_nonneg fun m _ => by positivity [amp_pos k z c i, amp_pos k z c m])]
  have t {s} (hn : ∀ v ∈ s, In (K v) (Z v) (n v)) (a) : Near 0 (A (erase s v) * env Z (s.erase v) a) (test K (s.erase v) n a) (test K (s.erase v) n a) := by
    refine .of ?_ (by simp)
    --> ⊢ |test K (s.erase v) n a| ≤ A (s.erase v) * env Z (s.erase v) a
    rw [test, abs_prod, env, ← prod_mul_distrib]
    --> ⊢ ∏ x ∈ s.erase v, |f_e (K x) (a x) (n x)| ≤ ∏ x ∈ s.erase v, amp (K x) (Z x) (lv x) (n x) * f_rho (Z x) ^ a x
    exact prod_le_prod (by simp) fun u hu => ((hn u (mem_of_mem_erase hu)).near_eN _).1.trans (by simp [le])
  refine .trans ((Sums.sum (s := range 64) fun i _ => .sum (s := range 64) fun m _ => .smul (cop f_val (K v) (n v) i m) fun z =>
    (h.upd v1 hn.1 (cop_ne z).1).mul (h'.upd v2 hn.2 (cop_ne z).2)).mono le_rfl ?_) (fun ⟨a, b⟩ => ?_) (mul_comm (A _) _ ▸ B.smul (A0 (s ∪ s')).le)
  --> ⊢ ∑ i ∈ range 64, ∑ i_1 ∈ range 64, |cop f_val (K v) (n v) i i_1| * (M * (amp (K v) (Z v) c i * ∏ u ∈ s.erase v, amp (K u) (Z u) (lv u) (n u)) * (M' * (amp (K v) (Z v) c i_1 * ∏ u ∈ s'.erase v, amp (K u) (Z u) (lv u) (n u)))) ≤ M * M' * …
  · have := h.mass.nonneg
    --> this : 0 ≤ M
    have := h'.mass.nonneg
    --> this : 0 ≤ M'
    have := (mul_pos (A0 (s.erase v)) (A0 (s'.erase v))).le
    --> this : 0 ≤ A (s.erase v) * A (s'.erase v)
    grw [P, hl, amp, ← (a0_pos ..).le, zero_add]
    --> ⊢ … ≤ M * M' * ((∑ i ∈ range 64, ∑ m ∈ range 64, |cop f_val (K v) (n v) i m| * (amp (K v) (Z v) c i * amp (K v) (Z v) c m)) * ((∏ u ∈ s.erase v, amp (K u) (Z u) (lv u) (n u)) * ∏ u ∈ s'.erase v, amp (K u) (Z u) (lv u) (n u)))
    simp only [sum_mul, mul_sum]
    --> ⊢ … ≤ ∑ x ∈ range 64, ∑ i ∈ range 64, M * M' * (|cop f_val (K v) (n v) x i| * (amp (K v) (Z v) c x * amp (K v) (Z v) c i) * …)
    exact (sum_lt fun i _ => sum_lt fun m _ => by ring).le
  --> x✝ : (ℕ →₀ ℕ) × (ℕ →₀ ℕ);  a b : ℕ →₀ ℕ  ⊢ (long)
  dsimp only
  --> ⊢ Near 1 (A (s ∪ s') * (|(coeff a) S * (coeff b) T| * env Z (s ∪ s') (a + b))) ((coeff a) S * (coeff b) T * test K (s ∪ s') n (a + b)) (∑ i ∈ range 64, ∑ i_1 ∈ range 64, cop f_val (K v) (n v) i i_1 * ((coeff a) S * (f_e (K v) (a v) i * test K (s.erase v) n a) * ((coeff b) T * (f_e (K v) (b v) i_1 * test K (s'.erase v) n b))))
  by_cases z : coeff a S * coeff b T = 0
  --> z : (coeff a) S * (coeff b) T = 0
  · rcases mul_eq_zero.1 z with z | z <;> simp [z, Near]
  --> z : ¬(coeff a) S * (coeff b) T = 0
  have N := (show Near 0 |coeff a S * coeff b T| (coeff a S * coeff b T) (coeff a S * coeff b T) by simp [Near]).mul <|
    (((hn.1 v v1).split (a v) (b v)).mono le_rfl (mul_le_mul_of_nonneg_right (le _ _ (lv v) _) (by simp [le_of_lt]))).mul ((t hn.1 a).mul (t hn.2 b))
  convert N using 1
  --> ⊢ A (s ∪ s') * … = |(coeff a) S * (coeff b) T| * (amp (K v) (Z v) (lv v) (n v) * f_rho (Z v) ^ (a v + b v) * (A (s.erase v) * env Z (s.erase v) a * (A (s'.erase v) * env Z (s'.erase v) b)))
  · rw [env, Q z fun u l => f_rho (Z u) ^ l]; simp only [A, P, env]; ring
  --> ⊢ (coeff a) S * (coeff b) T * test K (s ∪ s') n (a + b) = (coeff a) S * (coeff b) T * (f_e (K v) (a v + b v) (n v) * (test K (s.erase v) n a * test K (s'.erase v) n b))
  · exact congrArg _ (Q z fun u l => f_e (K u) l (n u))
  --> ⊢ ∑ i ∈ range 64, … = (coeff a) S * (coeff b) T * (merge f_val (K v) (n v) (f_e (K v) (a v)) (f_e (K v) (b v)) * (test K (s.erase v) n a * test K (s'.erase v) n b))
  · simp only [merge, sum_mul, mul_sum]
    --> ⊢ … = ∑ x ∈ range 64, ∑ i ∈ range 64, (coeff a) S * (coeff b) T * (cop f_val (K v) (n v) x i * (f_e (K v) (a v) x * f_e (K v) (b v) i) * …)
    exact sum_lt fun i _ => sum_lt fun m _ => by ring

theorem Apx.line {g} (hv : v ∈ s) (T : Total (f_seq g) (f_total g) (∏ v ∈ s, f_rho (Z v))) (hM : f_total g (∏ v ∈ s, f_rho (Z v)) ≤ M)
    (h : ∀ n : ℕ → ℕ, (∀ v ∈ s, In (K v) (Z v) (n v)) → Sums k (M * ∏ v ∈ s, amp (K v) (Z v) (lv v) (n v)) (fun l => f_seq g l * ∏ v ∈ s, f_e (K v) l (n v)) (F n)) :
    Apx K Z lv s k M (ser g (∏ v ∈ s, X v)) F := by
  have e (u) : (∑ v ∈ s, Finsupp.single v 1) u = if u ∈ s then 1 else 0 := by simp [Finsupp.single_apply]
  have P := push_ser g (d := ∑ v ∈ s, .single v 1) fun z => by simpa [z, hv] using e v
  --> P : Push (f_seq g) (fun x => x • ∑ v ∈ s, fun₀ | v => 1) (ser g ((monomial (∑ v ∈ s, fun₀ | v => 1)) 1))
  simp only [X, prod_monomial, prod_const_one]
  --> ⊢ Apx K Z lv s k M (ser g ((monomial (∑ i ∈ s, fun₀ | i => 1)) 1)) F
  generalize ∑ v ∈ s, Finsupp.single v 1 = d at *
  --> d : ℕ →₀ ℕ;  e : ∀ (u : ℕ), d u = if u ∈ s then 1 else 0
  --> P : Push (f_seq g) (fun x => x • d) (ser g ((monomial d) 1))
  --> ⊢ Apx K Z lv s k M (ser g ((monomial d) 1)) F
  refine ⟨fun a n u hu => (P.ne n).elim fun l h => by simp [← h.1, e, hu], P.bd env_nonneg (T.bd.mono (fun l => ?_) hM), fun n hn => P.sums ?_⟩
  --> l : ℕ  ⊢ |f_seq g l| * env Z s (l • d) ≤ f_seq g l * (∏ v ∈ s, f_rho (Z v)) ^ l
  · simp +contextual [env, e, prod_pow, abs_of_nonneg (T.2.1 l), -mul_ite]
  --> n : ℕ → ℕ;  hn : ∀ v ∈ s, In (K v) (Z v) (n v)
  --> ⊢ Sums k (M * ∏ v ∈ s, amp (K v) (Z v) (lv v) (n v)) (fun z => f_seq g z * test K s n (z • d)) (F n)
  · simpa +contextual [test, e, -mul_ite] using h n hn

theorem Apx.ovr (h : Apx K Z (update lv v 0) s k M S F) (hl : lv v = 1) (hv : v ∈ s) (p : f_port o (K v) (Z v) = 1) :
    Apx K Z lv s (k + 3) (M * f_m1 (f_vg o) (Z v)) (S * ser (f_code (f_vg o)) (X v)) fun n => ∑ i ∈ range 64, ovr f_val o (n v) i * F (update n v i) := by
  obtain ⟨ho, e, t⟩ := ite_eq_one.1 p
  --> ho : o < f_nv;  e : f_vk o = K v;  t : f_lam (f_code (f_vg o)) * f_rho (Z v) < 0.999
  have T := total_seq (rho_pos _).le t
  --> T : Total (f_seq (f_code (f_vg o))) (f_total (f_code (f_vg o))) (f_rho (Z v))
  have H := h.mul (k' := 1) (M' := f_m1 (f_vg o) (Z v)) (G := fun n => f_v o (n v)) (.line (g := f_code (f_vg o)) (mem_singleton_self v) (by simpa) (by simp [f_m1]) fun n hn =>
    (T.trunc _ _ (hn v (by simp)).near_eN).congr (by simp [f_m1, amp, mul_comm]) (by simp) (e ▸ rfl)) hl (by simp +contextual [hv])
  --> H : Apx K Z lv (s ∪ {v}) (k + 1 + 1) (M * f_m1 (f_vg o) (Z v)) (S * ser (f_code (f_vg o)) (∏ v ∈ {v}, X v)) fun n => merge f_val (K v) (n v) (fun x => F (update n v x)) fun x => f_v o (update n v x v)
  rw [union_eq_left.2 (by simpa), prod_singleton] at H
  --> H : Apx K Z lv s (k + 1 + 1) (M * f_m1 (f_vg o) (Z v)) (S * ser (f_code (f_vg o)) (X v)) …
  refine ⟨H.supp, H.mass, fun n hn => (H.near n hn).imp fun _ => .imp_right fun N => N.shift ?_⟩
  --> n : ℕ → ℕ;  hn : ∀ v ∈ s, In (K v) (Z v) (n v)
  --> N : Near (k + 1 + 1) (M * f_m1 (f_vg o) (Z v) * ∏ v ∈ s, amp (K v) (Z v) (lv v) (n v)) x✝ (merge f_val (K v) (n v) (fun x => F (update n v x)) fun x => f_v o (update n v x v))
  --> ⊢ |(merge f_val (K v) (n v) (fun x => F (update n v x)) fun x => f_v o (update n v x v)) - …| ≤ f_eps * ((1 + f_eps) ^ (k + 1 + 1) * (M * f_m1 (f_vg o) (Z v) * ∏ v ∈ s, amp (K v) (Z v) (lv v) (n v)))
  have I := hn v hv
  --> I : In (K v) (Z v) (n v)
  have O := (e ▸ I).of_or (ite_eq_one.1 (Check.ovr o ho _ (e ▸ I).2.2.1) _ I.2.1) |>.resolve_left t.not_ge
  --> O : ∑ i ∈ range (n v + 2), (fun i => |∑ m ∈ range 64, f_Cr (f_vk o) (n v) i m * f_v o m - f_Vr o (n v) i|) i * f_a0 (f_vk o) (Z v) i ≤ f_eps * (f_m1 (f_vg o) (Z v) * f_a1 (f_vk o) (Z v) (n v))
  rw [e, show f_Vr = Form.ovr f_val by ext; simp [f_Vr, Form.ovr], show f_Cr = cop f_val from rfl] at O
  --> O : ∑ i ∈ range (n v + 2), (fun i => |∑ m ∈ range 64, cop f_val (K v) (n v) i m * f_v o m - Form.ovr f_val o (n v) i|) i * f_a0 (K v) (Z v) i ≤ f_eps * (f_m1 (f_vg o) (Z v) * f_a1 (K v) (Z v) (n v))
  have := h.mass.nonneg
  --> this : 0 ≤ M
  have := eps_pos
  --> this : 0 < f_eps
  have : 0 < ∏ u ∈ s.erase v, amp (K u) (Z u) (lv u) (n u) := prod_pos fun _ _ => amp_pos ..
  trans (1 + f_eps) ^ k * (M * ∏ u ∈ s.erase v, amp (K u) (Z u) (lv u) (n u)) * (f_eps * (f_m1 (f_vg o) (Z v) * f_a1 (K v) (Z v) (n v)))
  --> ⊢ … ≤ (1 + f_eps) ^ k * (M * ∏ u ∈ s.erase v, amp (K u) (Z u) (lv u) (n u)) * (f_eps * (f_m1 (f_vg o) (Z v) * f_a1 (K v) (Z v) (n v)))
  · simp only [merge, update_self, ← sum_sub_distrib, mul_comm (F _), ← mul_assoc (cop ..), ← sum_mul, ← sub_mul]
    --> ⊢ |∑ x ∈ range 64, (∑ i ∈ range 64, cop f_val (K v) (n v) x i * f_v o i - Form.ovr f_val o (n v) x) * F (update n v x)| ≤ …
    grw [← O, mul_sum, ← sum_filter_of_ne (p := (f_live (K v) (n v) · = 1)) fun i _ => not_imp_comm.1 fun z => by simp [cop, Form.ovr, e, z], abs_sum_le_sum_abs]
    --> ⊢ ∑ i ∈ range 64 with f_live (K v) (n v) i = 1, |(∑ i_1 ∈ range 64, cop f_val (K v) (n v) i i_1 * f_v o i_1 - Form.ovr f_val o (n v) i) * F (update n v i)| ≤ ∑ i ∈ range (n v + 2), … * ((fun i => |∑ m ∈ range 64, cop f_val (K v) (n v) i m * f_v o m - Form.ovr f_val o (n v) i|) i * f_a0 (K v) (Z v) i)
    refine (sum_le_sum fun i hi => ?_).trans (sum_le_sum_of_subset_of_nonneg (by simp +contextual [subset_iff, live_iff]) fun i _ _ => by positivity [a0_pos (K v) (Z v) i])
    --> i : ℕ;  hi : i ∈ {x ∈ range 64 | f_live (K v) (n v) x = 1}
    --> ⊢ |(∑ i_1 ∈ range 64, cop f_val (K v) (n v) i i_1 * f_v o i_1 - Form.ovr f_val o (n v) i) * F (update n v i)| ≤ (1 + f_eps) ^ k * (M * ∏ u ∈ s.erase v, amp (K u) (Z u) (lv u) (n u)) * ((fun i => |∑ m ∈ range 64, cop f_val (K v) (n v) i m * f_v o m - Form.ovr f_val o (n v) i|) i * f_a0 (K v) (Z v) i)
    grw [abs_mul, (h.upd hv hn (mem_filter.1 hi).2).choose_spec.2.right, amp]
    --> ⊢ |… - Form.ovr f_val o (n v) i| * ((1 + f_eps) ^ k * (M * (f_a0 (K v) (Z v) i * …))) ≤ (1 + f_eps) ^ k * (M * ∏ u ∈ s.erase v, amp (K u) (Z u) (lv u) (n u)) * …
    exact le_of_eq (by ring)
  --> ⊢ (1 + f_eps) ^ k * (M * ∏ u ∈ s.erase v, amp (K u) (Z u) (lv u) (n u)) * (f_eps * (f_m1 (f_vg o) (Z v) * f_a1 (K v) (Z v) (n v))) ≤ …
  · have := N.nonneg
    --> this : 0 ≤ M * f_m1 (f_vg o) (Z v) * ∏ v ∈ s, amp (K v) (Z v) (lv v) (n v)
    grw [← pow_le_pow_right₀ (a := 1 + f_eps) (by linarith) (show k ≤ k + 1 + 1 by omega), ← mul_prod_erase _ _ hv, hl, show f_a1 = (amp · · 1) from rfl]
    --> ⊢ … * (f_eps * (f_m1 (f_vg o) (Z v) * (fun x1 x2 => amp x1 x2 1) (K v) (Z v) (n v))) ≤ f_eps * ((1 + f_eps) ^ k * (M * f_m1 (f_vg o) (Z v) * (amp (K v) (Z v) 1 (n v) * ∏ x ∈ s.erase v, amp (K x) (Z x) (lv x) (n x))))
    exact le_of_eq (by ring)

theorem Apx.gram {q} (ab : a ≠ b) (ha : lv a = 0) (hb : lv b = 0) (ka : f_kap (Z a) ≤ k) (kb : f_kap (Z b) ≤ k)
    (t : f_0a q = K a ∧ f_0b q = K b ∧ f_lam (f_code (f_0g q)) * (f_rho (Z a) * f_rho (Z b)) < 0.999) :
    Apx K Z lv {a, b} (2 * k + 1) (f_m2 (f_0g q) (Z a) (Z b)) (ser (f_code (f_0g q)) (X a * X b)) fun n => G0 f_val q (n a) (n b) := by
  have := eps_pos
  --> this : 0 < f_eps
  have := rho_pos (Z a)
  --> this : 0 < f_rho (Z a)
  have := rho_pos (Z b)
  --> this : 0 < f_rho (Z b)
  have T := total_seq (by positivity) t.2.2
  --> T : Total (f_seq (f_code (f_0g q))) (f_total (f_code (f_0g q))) (f_rho (Z a) * f_rho (Z b))
  have le : f_total (f_code (f_0g q)) (f_rho (Z a) * f_rho (Z b)) ≤ f_m2 (f_0g q) (Z a) (Z b) := le_add_of_nonneg_right (by simp only [f_rhos, power_real]; /-> ⊢ 0 ≤ (∑ x ∈ range 1280, |f_g (f_0g q) x - f_R (f_ig (f_0g q) x)| * ((if ∑ k ∈ range (f_nk + 1), ∑ j ∈ range (f_n k), f_in k (Z a) j * f_w0 (f_ie k j x) = 0 then 0 else f_rho (Z a) ^ x) * if ∑ k ∈ range (f_nk + 1), ∑ j ∈ range (f_n k), f_in k (Z b) j * f_w0 (f_ie k j x) = 0 then 0 else f_rho (Z b) ^ x)) / f_eps -/ positivity)
  rw [← prod_pair ab]
  --> ⊢ Apx K Z lv {a, b} (2 * k + 1) (f_m2 (f_0g q) (Z a) (Z b)) (ser (f_code (f_0g q)) (∏ x ∈ {a, b}, X x)) fun n => G0 f_val q (n a) (n b)
  refine .line (mem_insert_self ..) ?_ ?_ fun n hn => ?_ <;> simp only [prod_pair ab, T, le, ha, hb, amp]
  --> n : ℕ → ℕ;  hn : ∀ v ∈ {a, b}, In (K v) (Z v) (n v)
  --> ⊢ Sums (2 * k + 1) (f_m2 (f_0g q) (Z a) (Z b) * (f_a0 (K a) (Z a) (n a) * f_a0 (K b) (Z b) (n b))) (fun l => f_seq (f_code (f_0g q)) l * (f_e (K a) l (n a) * f_e (K b) l (n b))) (G0 f_val q (n a) (n b))
  have A := hn a (by simp)
  --> A : In (K a) (Z a) (n a)
  have B := hn b (by simp)
  --> B : In (K b) (Z b) (n b)
  have := a0_pos (K a) (Z a) (n a)
  --> this : 0 < f_a0 (K a) (Z a) (n a)
  have := a0_pos (K b) (Z b) (n b)
  --> this : 0 < f_a0 (K b) (Z b) (n b)
  let R (l) := f_val (f_ie (K a) (n a) l) * f_val (f_ie (K b) (n b) l)
  refine ((T.trunc (k := f_kap (Z a) + f_kap (Z b)) (m := f_a0 (K a) (Z a) (n a) * f_a0 (K b) (Z b) (n b)) 1279 R fun l => ?_).mono
    (by omega) (by grw [le, mul_comm])).imp fun _ => .imp_right fun N => Near.shift (k := 2 * k) N ?_
  --> l : ℕ
  --> ⊢ Near (f_kap (Z a) + f_kap (Z b)) (f_a0 (K a) (Z a) (n a) * f_a0 (K b) (Z b) (n b) * (f_rho (Z a) * f_rho (Z b)) ^ l) … (R (min l 1279))
  · rw [mul_pow, mul_mul_mul_comm]; /-> ⊢ Near (f_kap (Z a) + f_kap (Z b)) (f_a0 (K a) (Z a) (n a) * f_rho (Z a) ^ l * (f_a0 (K b) (Z b) (n b) * f_rho (Z b) ^ l)) … (R (min l 1279)) -/ exact (A.near (A.R l).2).mul (B.near (B.R l).2)
  --> x✝ : ℝ
  --> N : Near (2 * k) (f_m2 (f_0g q) (Z a) (Z b) * (f_a0 (K a) (Z a) (n a) * f_a0 (K b) (Z b) (n b))) x✝ (∑ l ∈ range (1279 + 1), (if l < 1279 then f_seq (f_code (f_0g q)) l else f_total (f_code (f_0g q)) 1 - ∑ i ∈ range 1279, f_seq (f_code (f_0g q)) i) * R l)
  --> ⊢ |∑ l ∈ range (1279 + 1), (if l < 1279 then f_seq (f_code (f_0g q)) l else f_total (f_code (f_0g q)) 1 - ∑ i ∈ range 1279, f_seq (f_code (f_0g q)) i) * R l - G0 f_val q (n a) (n b)| ≤ f_eps * ((1 + f_eps) ^ (2 * k) * …)
  have r {k z j l} (h : In k z j) (hl : l ∈ range 1280) : |f_val (f_ie k j l)| ≤ f_a0 k z j * f_rhos z l := by
    unfold f_rhos; split_ifs with n
    --> hn : ∀ v ∈ {a, b}, In (K v) (Z v) (n✝ v);  A : In (K a) (Z a) (n✝ a);  B : In (K b) (Z b) (n✝ b)
    --> this✝ : 0 < f_a0 (K a) (Z a) (n✝ a);  this : 0 < f_a0 (K b) (Z b) (n✝ b)
    --> N : Near (2 * k✝) (f_m2 (f_0g q) (Z a) (Z b) * (f_a0 (K a) (Z a) (n✝ a) * f_a0 (K b) (Z b) (n✝ b))) x✝ …
    --> n : ∑ k ∈ range (f_nk + 1), ∑ j ∈ range (f_n k), f_in k z j * f_w0 (f_ie k j l) = 0
    --> ⊢ |f_val (f_ie k j l)| ≤ f_a0 k z j * 0
    · simp only [sum_eq_zero_iff, mem_range, mul_eq_zero] at n
      --> n : ∀ i < f_nk + 1, ∀ i_1 < f_n i, f_in i z i_1 = 0 ∨ f_w0 (f_ie i i_1 l) = 0
      simp [f_val, h.of_or ((n k h.1 j h.2.2.1).imp_left (by omega))]
    --> hn : ∀ v ∈ {a, b}, In (K v) (Z v) (n✝ v);  A : In (K a) (Z a) (n✝ a);  B : In (K b) (Z b) (n✝ b)
    --> this✝ : 0 < f_a0 (K a) (Z a) (n✝ a);  this : 0 < f_a0 (K b) (Z b) (n✝ b)
    --> N : Near (2 * k✝) (f_m2 (f_0g q) (Z a) (Z b) * (f_a0 (K a) (Z a) (n✝ a) * f_a0 (K b) (Z b) (n✝ b))) x✝ …
    --> n : ¬∑ k ∈ range (f_nk + 1), ∑ j ∈ range (f_n k), f_in k z j * f_w0 (f_ie k j l) = 0
    --> ⊢ |f_val (f_ie k j l)| ≤ f_a0 k z j * f_power (f_rho z) l
    exact (h.of_or ((Check.head k h.1 j h.2.2.1 l (mem_range.1 hl)).1 z h.2.1)).2.trans <| by
      --> ⊢ (f_a0 k z j - f_ulp z) * f_dec z l ≤ f_a0 k z j * f_power (f_rho z) l
      have := r_pos z; have := a0_pos k z j; /-> this✝ : 0 < f_r z;  this : 0 < f_a0 k z j -/ grw [f_dec, power_real, power_real, sub_le_self _ (by simp [f_ulp]), r_le]
  grw [← sub_nonneg.1 (grow_nonneg (2 * k)), f_m2, ← T.bd.nonneg, zero_add, one_mul, ← mul_assoc, mul_div_cancel₀ _ eps_pos.ne', G0, t.1, t.2.1,
    if_pos ⟨A.2.2.1, B.2.2.1⟩, ← sum_sub_distrib, abs_sum_le_sum_abs, sum_mul]
  --> ⊢ ∑ i ∈ range (1279 + 1), |(if i < 1279 then f_seq (f_code (f_0g q)) i else …) * R i - f_val (f_ig (f_0g q) i) * (f_val (f_ie (K a) (n a) i) * f_val (f_ie (K b) (n b) i))| ≤ ∑ i ∈ range 1280, |f_g (f_0g q) i - f_R (f_ig (f_0g q) i)| * (f_rhos (Z a) i * f_rhos (Z b) i) * …
  refine sum_le_sum fun l hl => ?_
  --> l : ℕ;  hl : l ∈ range (1279 + 1)
  --> ⊢ |(if l < 1279 then f_seq (f_code (f_0g q)) l else …) * R l - f_val (f_ig (f_0g q) l) * (f_val (f_ie (K a) (n a) l) * f_val (f_ie (K b) (n b) l))| ≤ |f_g (f_0g q) l - f_R (f_ig (f_0g q) l)| * (f_rhos (Z a) l * f_rhos (Z b) l) * …
  grw [← sub_mul, abs_mul, show |R l| ≤ _ from norm_mul_le_of_le (α := ℝ) (r A hl) (r B hl), f_g, f_R]
  --> ⊢ |… - f_val (f_ig (f_0g q) l)| * (f_a0 (K a) (Z a) (n a) * f_rhos (Z a) l * (f_a0 (K b) (Z b) (n b) * f_rhos (Z b) l)) ≤ |(if l < 1279 then f_seq (f_code (f_0g q)) l else f_total (f_code (f_0g q)) 1 - ∑ i ∈ range 1279, f_seq (f_code (f_0g q)) i) - f_val (f_ig (f_0g q) l)| * (f_rhos (Z a) l * f_rhos (Z b) l) * …
  exacts [le_of_eq (by ring), N.nonneg]

variable {f zs : ℕ} (hk : ∀ v < 4, f_kap (f_z zs v) ≤ k)
include hk

theorem Apx.cell (t : f_ctame f zs c a b = 1) (h : a ≠ b ∧ a < 4 ∧ b < 4 ∧ lv a = 1 ∧ lv b = 1) :
    Apx (f_kind f) (f_z zs) lv {a, b} (1 + (2 * k + 7)) (f_cmass zs c a b) (cellS a b c) fun n => cell f_val c (n a) (n b) := by
  obtain ⟨ab, a4, b4, la, lb⟩ := h
  --> ab : a ≠ b;  a4 : a < 4;  b4 : b < 4;  la : lv a = 1;  lb : lv b = 1
  refine .sum fun i hi => .smul ?_ _ _
  --> i : ℕ;  hi : i < f_cnt c
  --> ⊢ Apx (f_kind f) (f_z zs) lv {a, b} (2 * k + 7) (f_m2 (f_mrow (f_mono (f_c0 c + i)) 3) (f_z zs a) (f_z zs b) * f_m1 (f_mrow (f_mono (f_c0 c + i)) 2) (f_z zs b) * f_m1 (f_mrow (f_mono (f_c0 c + i)) 1) (f_z zs a)) (mon a b (f_mono (f_c0 c + i))) fun n => G2 f_val (f_mono (f_c0 c + i)) (n a) (n b)
  obtain ⟨A, B, t⟩ := ite_eq_one.1 (ite_eq_one.1 t i hi)
  --> A : f_port (f_2v (f_mono (f_c0 c + i))) (f_kind f a) (f_z zs a) = 1
  --> B : f_port (f_1v (f_2p (f_mono (f_c0 c + i)))) (f_kind f b) (f_z zs b) = 1
  --> t : f_0a (f_1p (f_2p (f_mono (f_c0 c + i)))) = f_kind f a ∧ f_0b (f_1p (f_2p (f_mono (f_c0 c + i)))) = f_kind f b ∧ f_lam (f_mg (f_mono (f_c0 c + i)) 3) * (f_rho (f_z zs a) * f_rho (f_z zs b)) < 0.999
  have := ((Apx.gram ab (by simp [ab]) (by simp) (hk a a4) (hk b b4) t).ovr (by simp [ab.symm, lb]) (by simp) B).ovr la (by simp) A
  simp only [update_self, update_of_ne ab, update_of_ne ab.symm] at this
  exact this

theorem Apx.part {p} (t : f_tame p zs = 1) :
    Apx (f_kind (p / 2)) (f_z zs) (fun v => (f_pv p v + 1) / 2 % 2 + 1) (range 4) (6 * k + 26) (f_mass p zs) (partS p) (half f_val p) := by
  have t := ite_eq_one.1 t
  --> t : ∀ t < f_nl p 1, f_ctame (p / 2) zs (f_cell p (f_S p) (f_list p 1 t)) (f_pv p 1) (f_pv p 3) = 1 ∧ ∀ s < f_nl p 0, f_ctame (p / 2) zs (f_cell p (f_list p 0 s) (f_S p - 1)) (f_pv p 0) (f_pv p 2) = 1 ∧ f_ctame (p / 2) zs (f_cell p (f_list p 1 t) (f_list p 0 s)) (f_pv p 1) (f_pv p 2) = 1
  have A := Apx.sum fun i hi => Apx.mul (lv := fun v => (f_pv p v + 1) / 2 % 2 + 1) (v := f_pv p 1) (c := 1) (.cell hk (t i hi).1 ?_)
    (.sum fun j hj => .mul (v := f_pv p 2) (c := 1) (.cell hk ((t i hi).2 j hj).1 ?_) (.cell hk ((t i hi).2 j hj).2 ?_) ?_ ?_) ?_ ?_
  have c {K Z lv s s' k k' M S F G} (h : Apx K Z lv s k M S F) (b : k = k' ∧ s = s' ∧ F = G) : Apx K Z lv s' k' M S G := b.1 ▸ b.2.1 ▸ b.2.2 ▸ h
  refine c A ?_
  unfold half Form.part left
  all_goals clear * -; rcases sw_cases p with w | w <;> simp +decide [f_pv, w] <;> omega

end

end Form
end

section -- Form.Words
namespace Form

open Numerics Finset Circ MvPowerSeries MvPowerSeries.WithPiTopology
open scoped ENNReal

noncomputable section

abbrev Ext := MvPowerSeries ℕ ℝ≥0∞

variable {α β : Type} {d e i : ℕ}

theorem Ext.summable (f : α → Ext) : Summable f := summable_iff_summable_coeff.2 fun _ => ENNReal.summable

@[simp] theorem Ext.coeff_tsum (f : α → Ext) (a) : coeff a (∑' z, f z) = ∑' z, coeff a (f z) := ENNReal.tsum_apply

theorem Ext.mul_tsum (f : α → Ext) (a) : a * ∑' z, f z = ∑' z, a * f z := by
  ext; /-> n✝ : ℕ →₀ ℕ  ⊢ (coeff n✝) (a * ∑' (z : α), f z) = (coeff n✝) (∑' (z : α), a * f z) -/ simp [coeff_mul, Summable.tsum_finsetSum, ENNReal.tsum_mul_left]

instance : ContinuousAdd Ext := inferInstanceAs (ContinuousAdd (_ → ℝ≥0∞))

theorem Ext.tsum_mul (f : α → Ext) (a) : (∑' z, f z) * a = ∑' z, f z * a := by simp only [← mul_comm a, mul_tsum]

theorem Ext.add (f g : α → Ext) : ∑' z, (f z + g z) = ∑' z, f z + ∑' z, g z := (summable f).tsum_add (summable g)

theorem Ext.sum (f : α → β → Ext) (s) : ∑' z, ∑ i ∈ s, f i z = ∑ i ∈ s, ∑' z, f i z := Summable.tsum_finsetSum fun _ _ => summable _

theorem Ext.cond (p) [Decidable p] (f : α → Ext) : ∑' z, (if p then f z else 0) = if p then ∑' z, f z else 0 := by split <;> simp

theorem Ext.comm (f : α → β → Ext) : ∑' (a) (b), f a b = ∑' (b) (a), f a b := by ext; /-> n✝ : ℕ →₀ ℕ  ⊢ (coeff n✝) (∑' (a : α) (b : β), f a b) = (coeff n✝) (∑' (b : β) (a : α), f a b) -/ simpa using ENNReal.tsum_comm

theorem Ext.list (f : List ℕ → Ext) : ∑' l, f l = f [] + (∑' l, f (0 :: l) + ∑' (n) (l), f ((n + 1) :: l)) := by
  ext; simp only [coeff_tsum, map_add]; /-> n✝ : ℕ →₀ ℕ  ⊢ ∑' (z : List ℕ), (coeff n✝) (f z) = (coeff n✝) (f []) + (∑' (z : List ℕ), (coeff n✝) (f (0 :: z)) + ∑' (z : ℕ) (z_1 : List ℕ), (coeff n✝) (f ((z + 1) :: z_1))) -/ rw [tsum_list, tsum_eq_zero_add' ENNReal.summable]

theorem Ext.loop (a b : ℕ → Ext) (t) (h0 : a 0 = 0) (h : ∀ n, a (n + 1) = t * a n + b n) : ∑' n, a (n + 1) = (∑' n, t ^ n) * ∑' n, b n := by
  have : T3Space Ext := inferInstanceAs (T3Space (_ → ℝ≥0∞))
  rw [tsum_mul, tsum_congr fun _ => mul_tsum .., ← (summable fun z : ℕ × ℕ => t ^ z.1 * b z.2).tsum_prod' fun _ => summable _,
    ← HasAntidiagonal.sigmaAntidiagonalEquivProd.tsum_eq, (summable _).tsum_sigma' fun _ => summable _]
  --> ⊢ ∑' (n : ℕ), a (n + 1) = ∑' (b_1 : ℕ) (c : ↥(HasAntidiagonal.antidiagonal b_1)), t ^ (HasAntidiagonal.sigmaAntidiagonalEquivProd ⟨b_1, c⟩).1 * b (HasAntidiagonal.sigmaAntidiagonalEquivProd ⟨b_1, c⟩).2
  refine tsum_congr fun n => .trans ?_ (Finset.tsum_subtype _ fun z : ℕ × ℕ => t ^ z.1 * b z.2).symm
  --> n : ℕ  ⊢ a (n + 1) = ∑ x ∈ HasAntidiagonal.antidiagonal n, t ^ x.1 * b x.2
  induction n with
  --> ⊢ a (0 + 1) = ∑ x ∈ HasAntidiagonal.antidiagonal 0, t ^ x.1 * b x.2
  | zero => simp [h, h0]
  --> ih : a (n + 1) = ∑ x ∈ HasAntidiagonal.antidiagonal n, t ^ x.1 * b x.2
  --> ⊢ a (n + 1 + 1) = ∑ x ∈ HasAntidiagonal.antidiagonal (n + 1), t ^ x.1 * b x.2
  | succ n ih => rw [h, ih, Nat.sum_antidiagonal_succ, add_comm]; /-> ⊢ b (n + 1) + t * ∑ x ∈ HasAntidiagonal.antidiagonal n, t ^ x.1 * b x.2 = t ^ (0, n + 1).1 * b (0, n + 1).2 + ∑ p ∈ HasAntidiagonal.antidiagonal n, t ^ (p.1 + 1, p.2).1 * b (p.1 + 1, p.2).2 -/ simp [mul_sum, pow_succ', mul_assoc]

def mo (d : ℕ →₀ ℕ) (r : ℝ) : Ext := monomial d ‖r‖ₑ

theorem mo_mul (a b r s) : mo a r * mo b s = mo (a + b) (r * s) := by simp [mo, monomial_mul_monomial]

theorem mo_pow (a r n) : mo a r ^ n = mo (n • a) (r ^ n) := by simp [mo, monomial_pow]

@[simp] theorem mo_zero (a) : mo a 0 = 0 := by simp [mo]

@[simp] theorem mo_one : mo 0 1 = 1 := by simp [mo]

def mark (m : ℕ) (g : List ℕ) : List ℕ := if m = 0 then g else 0 :: g

theorem gaps_cons (d c w s) : gaps d (c :: w) s = mark (c / 2 ^ d % 2) ((gaps d w s.tail).modifyHead (· + s.headD 0)) := by
  rw [gaps, ← Nat.toNat_testBit]; /-> ⊢ (if c.testBit d = true then [0] else []) ++ List.modifyHead (fun x => x + s.headD 0) (gaps d w s.tail) = mark (c.testBit d).toNat … -/ cases c.testBit d <;> rfl

/- `u ip` is the weight of a row that lies above `ip` marks of the input. -/
variable (u : ℕ → Ext)

def walk : List ℕ → ℕ → ℕ → (List ℕ → Ext) → Ext
  | [], _, _, T => T []
  | c :: w, ip, k, T => ∑' n, (mo 0 (f_x ^ k) * u ip) ^ (n + 1) * walk w (ip + c % 2) (c / 4) fun g => T ((mark (c / 2 % 2) g).modifyHead (· + (n + 1)))

def powers : ℕ → List ℕ → Ext
  | _, [] => 1
  | ip, n :: g => u ip ^ n * powers (ip + 1) g

def letters (n : ℕ) : List ℕ := (Nat.digits 32 n).map (· % 16)

theorem letters_cons (c n) : letters (c % 16 + 16 + 32 * n) = c % 16 :: letters n := by
  rw [letters, Nat.digits_add _ (by simp) _ _ (by omega) (by simp)]; /-> ⊢ List.map (fun x => x % 16) ((c % 16 + 16) :: Nat.digits 32 n) = c % 16 :: letters n -/ simp [letters]

def node (d : ℕ) (T : List ℕ → Ext) : Ext := ∑ n ∈ range (f_paths d (f_dn d)), walk u (letters (f_path d (f_dn d) n)) (f_ip d) (f_dig d) T

def row (d : ℕ) : Ext := mo 0 (f_x ^ f_dig d) * u (f_ip d)

/-- The total weight of the paths from `d` whose remaining outputs are `g`. -/
def outs (d : ℕ) (g : List ℕ) : Ext := node u d fun l => if (if f_op d = 0 then l.tail else l) = g then 1 else 0

def after (m : ℕ) (F : List ℕ → Ext) (n : ℕ) (g : List ℕ) : Ext := if m = 0 then F (n :: g) else if n = 0 then F g else 0

def ker (e : ℕ) (i o : List ℕ) : ℝ≥0∞ := ∑ n ∈ range (f_words e), wordKer f_x ((List.range (f_wlen e n)).map (f_letter e n)) i o

theorem node_zero (d) : (node u d fun _ => 0) = 0 := by
  have this (w i k) : (walk u w i k fun _ => 0) = 0 := by induction w generalizing i k <;> simp [walk, *]
  --> this : ∀ (w : List ℕ) (i k : ℕ), (walk u w i k fun x => 0) = 0
  simp [node, this]

variable [Check]

theorem walk_word (w c ip) (T : _ → Ext) (h : u (ip + (c :: w).countP (·.testBit 0)) = 1) : (walk u w (ip + c % 2) (c / 4) fun g => T (mark (c / 2 % 2) g)) =
    ∑' s, C (tensor (stretch f_x) (c :: w).dropLast s) * (powers u ip (gaps 0 (c :: w) s) * T (gaps 1 (c :: w) s)) := by
  have P (c ip g) : powers u ip (mark (c % 2) g) = powers u (ip + c % 2) g := by rcases c.mod_two_eq_zero_or_one with h | h <;> simp [h, mark, powers]
  induction w generalizing c ip T with rw [Ext.list]
  --> h : u (ip + List.countP (fun x => x.testBit 0) [c]) = 1  ⊢ (long)
  | nil => simp [walk, gaps_cons, P, gaps.eq_1, powers]
  | cons a w ih =>
    --> a : ℕ
    --> ih : ∀ (c ip : ℕ) (T : List ℕ → Ext), u (ip + List.countP (fun x => x.testBit 0) (c :: w)) = 1 → (walk u w (ip + c % 2) (c / 4) fun g => T (mark (c / 2 % 2) g)) = ∑' (s : List ℕ), C (tensor (stretch f_x) (c :: w).dropLast s) * (powers u ip (gaps 0 (c :: w) s) * T (gaps 1 (c :: w) s))
    --> h : u (ip + List.countP (fun x => x.testBit 0) (c :: a :: w)) = 1  ⊢ (long)
    have h : u (ip + c % 2 + (a :: w).countP (·.testBit 0)) = 1 := by rw [← h, List.countP_cons (a := c)]; clear * -; /-> ⊢ … = u (ip + (List.countP (fun x => x.testBit 0) (a :: w) + if c.testBit 0 = true then 1 else 0)) -/ grind
    have Q (n s) : powers u (ip + c % 2) ((gaps 0 (a :: w) s).modifyHead (· + n)) = u (ip + c % 2) ^ n * powers u (ip + c % 2) (gaps 0 (a :: w) s) := by
      rw [← length_gaps _ _ s] at h
      --> h : u (ip + c % 2 + (gaps 0 (a :: w) s).length) = 1
      revert h; /-> h : u (ip + List.countP (fun x => x.testBit 0) (c :: a :: w)) = 1  ⊢ u (ip + c % 2 + (gaps 0 (a :: w) s).length) = 1 → … -/ cases gaps 0 (a :: w) s <;> simp +contextual [powers, pow_add, mul_assoc, mul_left_comm]
    simp [walk, fun n => ih a _ (fun g => T (mark (c / 2 % 2) (g.modifyHead (· + n)))) h, gaps_cons _ c, stretch, P, Q, Ext.mul_tsum, mo, Real.enorm_eq_ofReal x_pos.le]
    exact tsum_congr₂ fun n s => by ring

theorem succ_eq (hd : d < f_nd) (i) : f_succ d i < f_nd ∧ f_op (f_succ d i) = f_op d + f_mark d i ∧ (f_mark d i = 0 ∨ f_mark d i = 1 ∧ i < f_dn d ∧ i ≠ f_dn d) := by
  have := Check.dag d hd i; unfold f_mark f_succ; split <;> omega

theorem node_eq (hd : d < f_nd) (T) : node u d T = (1 - f_dn d) • T [] +
    ∑' n, row u d ^ (n + 1) * ∑ i ∈ range (f_dn d), node u (f_succ d i) fun g => T ((mark (f_mark d i) g).modifyHead (· + (n + 1))) := by
  rw [node, show 1 - f_dn d = f_paths d 0 by rw [f_paths, if_pos rfl]]
  --> ⊢ ∑ n ∈ range (f_paths d (f_dn d)), walk u (letters (f_path d (f_dn d) n)) (f_ip d) (f_dig d) T = f_paths d 0 • T [] + …
  simp only [mul_sum, Ext.sum]
  --> ⊢ … = f_paths d 0 • T [] + ∑ i ∈ range (f_dn d), ∑' (z : ℕ), row u d ^ (z + 1) * node u (f_succ d i) fun g => T (List.modifyHead (fun x => x + (z + 1)) (mark (f_mark d i) g))
  generalize h : f_dn d = i
  --> i : ℕ;  h : f_dn d = i
  --> ⊢ ∑ n ∈ range (f_paths d i), walk u (letters (f_path d i n)) (f_ip d) (f_dig d) T = f_paths d 0 • T [] + ∑ i ∈ range i, …
  replace h := h.ge
  --> h : i ≤ f_dn d
  induction i with
  --> h : 0 ≤ f_dn d
  --> ⊢ ∑ n ∈ range (f_paths d 0), walk u (letters (f_path d 0 n)) (f_ip d) (f_dig d) T = f_paths d 0 • T [] + ∑ i ∈ range 0, …
  | zero => rw [sum_lt fun n _ => by rw [f_path, if_pos (.inl rfl)]]; /-> ⊢ ∑ i ∈ range (f_paths d 0), walk u (letters 0) (f_ip d) (f_dig d) T = … -/ simp [letters, walk]
  | succ i ih =>
    --> ih : i ≤ f_dn d → ∑ n ∈ range (f_paths d i), walk u (letters (f_path d i n)) (f_ip d) (f_dig d) T = f_paths d 0 • T [] + ∑ i ∈ range i, ∑' (z : ℕ), row u d ^ (z + 1) * node u (f_succ d i) fun g => T (List.modifyHead (fun x => x + (z + 1)) (mark (f_mark d i) g))
    --> h : i + 1 ≤ f_dn d
    --> ⊢ ∑ n ∈ range (f_paths d (i + 1)), walk u (letters (f_path d (i + 1) n)) (f_ip d) (f_dig d) T = f_paths d 0 • T [] + ∑ i ∈ range (i + 1), …
    obtain ⟨l, a⟩ := Check.dag d hd i h
    --> l : f_ds d i < d
    --> a : f_dig (f_ds d i) < 4 ∧ f_ip (f_ds d i) = f_ip d + f_step d (f_ds d i) % 2 ∧ f_op (f_ds d i) = f_op d + f_step d (f_ds d i) / 2 % 2
    have s : f_succ d i = f_ds d i := if_pos h
    rw [sum_range_succ, ← add_assoc, ← ih (by omega), f_paths, if_neg (by simp), Nat.add_sub_cancel, sum_range_add, f_mark, s, if_pos l]
    simp only [node, mul_sum, Ext.sum]
    apply congrArg₂ <;> refine sum_lt fun n hn => ?_ <;> rw [f_path, Nat.add_sub_cancel, if_neg (by omega)]
    --> n : ℕ;  hn : n < f_paths d i
    --> ⊢ walk u (letters (if n < f_paths d i then f_path d i n else f_step d (f_ds d i) % 16 + 16 + 32 * f_path (f_ds d i) (f_dn (f_ds d i)) (n - f_paths d i))) (f_ip d) (f_dig d) T = walk u (letters (f_path d i n)) (f_ip d) (f_dig d) T
    · rw [if_pos hn]
    --> n : ℕ;  hn : n < f_paths (f_ds d i) (f_dn (f_ds d i))  ⊢ (long)
    rw [if_neg (by omega), letters_cons, walk, Nat.add_sub_cancel_left]
    have := f_step.eq_1 d (f_ds d i)
    --> this : f_step d (f_ds d i) = f_ip (f_ds d i) - f_ip d + 2 * (f_op (f_ds d i) - f_op d) + 4 * f_dig (f_ds d i)
    --> ⊢ (long)
    generalize f_step d _ = c at *
    --> c : ℕ
    --> a : f_dig (f_ds d i) < 4 ∧ f_ip (f_ds d i) = f_ip d + c % 2 ∧ f_op (f_ds d i) = f_op d + c / 2 % 2
    --> this : c = f_ip (f_ds d i) - f_ip d + 2 * (f_op (f_ds d i) - f_op d) + 4 * f_dig (f_ds d i)  ⊢ (long)
    generalize f_ds d i = e at *
    --> e : ℕ;  l : e < d;  s : f_succ d i = e;  hn : n < f_paths e (f_dn e)
    --> a : f_dig e < 4 ∧ f_ip e = f_ip d + c % 2 ∧ f_op e = f_op d + c / 2 % 2
    --> this : c = f_ip e - f_ip d + 2 * (f_op e - f_op d) + 4 * f_dig e
    --> ⊢ (∑' (n_1 : ℕ), (mo 0 (f_x ^ f_dig d) * u (f_ip d)) ^ (n_1 + 1) * walk u (letters (f_path e (f_dn e) n)) (f_ip d + c % 16 % 2) (c % 16 / 4) fun g => T (List.modifyHead (fun x => x + (n_1 + 1)) (mark (c % 16 / 2 % 2) g))) = ∑' (z : ℕ), row u d ^ (z + 1) * walk u (letters (f_path e (f_dn e) n)) (f_ip e) (f_dig e) fun g => T (List.modifyHead (fun x => x + (z + 1)) (mark (f_op e - f_op d) g))
    have : f_ip d + c % 16 % 2 = f_ip e ∧ c % 16 / 4 = f_dig e ∧ c % 16 / 2 % 2 = f_op e - f_op d := by omega
    simp only [this, row]

theorem outs_end (hd : d < f_nd) (h : f_dn d = 0) : outs u d [] = 1 := by simp [outs, node_eq u hd, h]

theorem outs_outer {g} (hd : d < f_nd) (h : 0 < f_dn d) (H : ∀ i < f_dn d, f_op d = 0 ∨ g = [] ∧ f_mark d i = 0) :
    outs u d g = (∑' n, row u d ^ n) * (row u d * ∑ i ∈ range (f_dn d), outs u (f_succ d i) g) := by
  rw [outs, node_eq u hd, Nat.sub_eq_zero_of_le h, zero_nsmul, zero_add, Ext.tsum_mul]
  --> ⊢ (∑' (n : ℕ), row u d ^ (n + 1) * ∑ i ∈ range (f_dn d), node u (f_succ d i) fun g_1 => if (if f_op d = 0 then (List.modifyHead (fun x => x + (n + 1)) (mark (f_mark d i) g_1)).tail else List.modifyHead (fun x => x + (n + 1)) (mark (f_mark d i) g_1)) = g then 1 else 0) = ∑' (z : ℕ), row u d ^ z * …
  refine tsum_congr fun n => ?_
  --> n : ℕ  ⊢ (row u d ^ (n + 1) * …) = row u d ^ n * …
  rw [pow_succ, mul_assoc, sum_lt fun i hi => ?_]
  --> i : ℕ;  hi : i < f_dn d  ⊢ (node u (f_succ d i) …) = outs u (f_succ d i) g
  refine congrArg (node u _) (funext fun l => ?_)
  --> l : List ℕ
  --> ⊢ (if (if f_op d = 0 then (List.modifyHead (fun x => x + (n + 1)) (mark (f_mark d i) l)).tail else List.modifyHead (fun x => x + (n + 1)) (mark (f_mark d i) l)) = g then 1 else 0) = if (if f_op (f_succ d i) = 0 then l.tail else l) = g then 1 else 0
  rw [(succ_eq hd i).2.1]
  --> ⊢ … = if (if f_op d + f_mark d i = 0 then l.tail else l) = g then 1 else 0
  clear hd h; specialize H i hi
  --> H : f_op d = 0 ∨ g = [] ∧ f_mark d i = 0
  by_cases f_op d = 0 <;> by_cases f_mark d i = 0 <;> cases l <;> simp_all [mark]

theorem outs_zero (hd : d < f_nd) (h : f_op d ≠ 0) (g) : outs u d (0 :: g) = 0 := by
  have (n) (l : List ℕ) : l.modifyHead (· + (n + 1)) ≠ 0 :: g := by cases l <;> simp
  simp [outs, node_eq u hd, h, this, node_zero]

theorem outs_succ (hd : d < f_nd) (h : f_op d ≠ 0) (n g) :
    outs u d ((n + 1) :: g) = row u d * ∑ i ∈ range (f_dn d + 1), after (f_mark d i) (outs u (f_succ d i)) n g := by
  have e (k) (l : List ℕ) : l.modifyHead (· + (k + 1)) = (n + 1) :: g ↔ l.modifyHead (· + k) = n :: g := by cases l <;> simp [← add_assoc]
  have a (i) : after (f_mark d i) (outs u (f_succ d i)) n g = node u (f_succ d i) fun l => if (mark (f_mark d i) l).modifyHead (· + 0) = n :: g then 1 else 0 := by
    unfold after; /-> ⊢ (if f_mark d i = 0 then outs u (f_succ d i) (n :: g) else if n = 0 then outs u (f_succ d i) g else 0) = … -/ split_ifs with a b <;> simp [outs, (succ_eq hd i).2.1, ← Function.id_def, mark, eq_comm (a := 0), node_zero, *]
  simp only [a, sum_range_succ]
  --> ⊢ outs u d ((n + 1) :: g) = row u d * ((∑ x ∈ range (f_dn d), node u (f_succ d x) fun l => if List.modifyHead (fun x => x + 0) (mark (f_mark d x) l) = n :: g then 1 else 0) + node u (f_succ d (f_dn d)) fun l => if List.modifyHead (fun x => x + 0) (mark (f_mark d (f_dn d)) l) = n :: g then 1 else 0)
  rw [f_mark, f_succ, if_neg (lt_irrefl _), outs, node_eq u hd, node_eq u hd, tsum_eq_zero_add' (Ext.summable _)]
  simp [h, e, mul_add, Ext.mul_tsum, pow_succ' _ (_ + 1), mul_assoc, mark.eq_1 0, Function.comp_def]

theorem outs_root (he : e < 2 * k_ops) (u0 : u 0 = 1) (u1 : u (f_ni e + 1) = 1) (g) :
    outs u (f_root e) g = mo 0 (f_x / (1 - f_x)) * ∑' i, C (ker e i g) * powers u 1 i := by
  obtain ⟨a, b, c, d, H, -⟩ := Check.root e he
  --> a : f_dig (f_root e) = 1;  b : f_ip (f_root e) = 0;  c : f_op (f_root e) = 0
  --> d : f_paths (f_root e) (f_dn (f_root e)) = f_words e
  --> H : ∀ n < f_words e, f_path (f_root e) (f_dn (f_root e)) n = ∑ k ∈ range (f_wlen e n), (f_letter e n k + 16) * 32 ^ k ∧ ∑ k ∈ range (f_wlen e n), f_letter e n k % 2 = f_ni e + 1
  simp only [outs, node, a, b, c, d, ker, map_sum, sum_mul, Ext.sum, mul_sum, if_true]
  --> ⊢ (∑ x ∈ range (f_words e), walk u (letters (f_path (f_root e) (f_dn (f_root e)) x)) 0 1 fun l => if l.tail = g then 1 else 0) = ∑ i ∈ range (f_words e), mo 0 (f_x / (1 - f_x)) * ∑' (z : List ℕ), C (wordKer f_x (List.map (f_letter e i) (List.range (f_wlen e i))) z g) * powers u 1 z
  refine sum_lt fun n hn => ?_
  --> n : ℕ;  hn : n < f_words e
  --> ⊢ (walk u (letters (f_path (f_root e) (f_dn (f_root e)) n)) 0 1 …) = mo 0 (f_x / (1 - f_x)) * ∑' (z : List ℕ), C (wordKer f_x (List.map (f_letter e n) (List.range (f_wlen e n))) z g) * powers u 1 z
  have L (n) (a : ℕ → ℕ) : letters (∑ k ∈ range n, (a k % 16 + 16) * 32 ^ k) = (List.range n).map (a · % 16) := by
    induction n generalizing a with
    --> hn : n < f_words e
    --> ⊢ letters (∑ k ∈ range 0, (a k % 16 + 16) * 32 ^ k) = List.map (fun x => a x % 16) (List.range 0)
    | zero => simp [letters]
    --> ih : ∀ (a : ℕ → ℕ), letters (∑ k ∈ range n, (a k % 16 + 16) * 32 ^ k) = List.map (fun x => a x % 16) (List.range n)
    --> ⊢ letters (∑ k ∈ range (n + 1), (a k % 16 + 16) * 32 ^ k) = List.map (fun x => a x % 16) (List.range (n + 1))
    | succ n ih => simp only [sum_range_succ', pow_succ', mul_left_comm _ 32, ← mul_sum]; rw [add_comm]; /-> ⊢ letters ((a 0 % 16 + 16) * 32 ^ 0 + 32 * ∑ i ∈ range n, (a (i + 1) % 16 + 16) * 32 ^ i) = … -/ simp [letters_cons, ih, List.range_succ_eq_map]
  have N : u (0 + ((List.range (f_wlen e n)).map (f_letter e n)).countP (·.testBit 0)) = 1 := by simpa [countP_range, -Nat.testBit_zero, Nat.toNat_testBit, H n hn]
  rw [(H n hn).1, show letters (∑ k ∈ _, (f_letter e n k + 16) * 32 ^ k) = List.map (f_letter e n) _ from L ..]
  --> ⊢ (walk u … 0 1 fun l => if l.tail = g then 1 else 0) = mo 0 (f_x / (1 - f_x)) * ∑' (z : List ℕ), C (wordKer f_x (List.map (f_letter e n) (List.range (f_wlen e n))) z g) * powers u 1 z
  obtain ⟨c, w, h⟩ := ((List.range (f_wlen e n)).map (f_letter e n)).exists_cons_of_ne_nil (by simp [f_wlen])
  --> c : ℕ;  w : List ℕ;  h : List.map (f_letter e n) (List.range (f_wlen e n)) = c :: w
  rw [h] at N ⊢
  --> N : u (0 + List.countP (fun x => x.testBit 0) (c :: w)) = 1
  --> ⊢ (walk u (c :: w) 0 1 …) = mo 0 (f_x / (1 - f_x)) * ∑' (z : List ℕ), C (wordKer f_x (c :: w) z g) * powers u 1 z
  simp only [walk, List.tail_modifyHead, ← Ext.tsum_mul, walk_word u w c 0 (if ·.tail = g then 1 else 0) N]
  --> ⊢ (∑' (z : ℕ), (mo 0 (f_x ^ 1) * u 0) ^ (z + 1)) * ∑' (s : List ℕ), C (tensor (stretch f_x) (c :: w).dropLast s) * (powers u 0 (gaps 0 (c :: w) s) * if (gaps 1 (c :: w) s).tail = g then 1 else 0) = …
  apply congrArg₂
  --> ⊢ ∑' (z : ℕ), (mo 0 (f_x ^ 1) * u 0) ^ (z + 1) = mo 0 (f_x / (1 - f_x))
  · have s := (hasSum_geometric_of_lt_one x_pos.le Check.weights.2.1).mul_left f_x
    --> s : HasSum (fun i => f_x * f_x ^ i) (f_x * (1 - f_x)⁻¹)
    have p (n) : 0 ≤ f_x * f_x ^ n := by simp [le_of_lt]
    ext; simp [u0, mo_pow]; simp only [mo, coeff_monomial, pow_succ']; split
    --> n✝ : ℕ →₀ ℕ;  h✝ : n✝ = 0  ⊢ ∑' (z : ℕ), ‖f_x * f_x ^ z‖ₑ = ‖f_x / (1 - f_x)‖ₑ
    · simp only [div_eq_mul_inv, ← s.tsum_eq, Real.enorm_eq_ofReal, p, tsum_nonneg p, ENNReal.ofReal_tsum_of_nonneg p s.summable]
    --> n✝ : ℕ →₀ ℕ;  h✝ : ¬n✝ = 0  ⊢ ∑' (z : ℕ), 0 = 0
    · simp
  --> ⊢ ∑' (s : List ℕ), C (tensor (stretch f_x) (c :: w).dropLast s) * (powers u 0 (gaps 0 (c :: w) s) * if (gaps 1 (c :: w) s).tail = g then 1 else 0) = ∑' (z : List ℕ), C (wordKer f_x (c :: w) z g) * powers u 1 z
  have P (l) : powers u 0 l = powers u 1 l.tail := by cases l <;> simp [powers, u0]
  simp only [wordKer, ENNReal.summable.map_tsum C continuous_C, Ext.tsum_mul, P]
  --> ⊢ ∑' (s : List ℕ), … * (powers u 1 (gaps 0 (c :: w) s).tail * …) = ∑' (z : List ℕ) (z_1 : List ℕ), C (if (gaps 0 (c :: w) z_1).tail = z ∧ (gaps 1 (c :: w) z_1).tail = g then tensor (stretch f_x) (c :: w).dropLast z_1 else 0) * powers u 1 z
  refine (tsum_congr fun s => ?_).trans (Ext.comm _)
  --> s : List ℕ
  --> ⊢ … = ∑' (b : List ℕ), C (if (gaps 0 (c :: w) s).tail = b ∧ (gaps 1 (c :: w) s).tail = g then tensor (stretch f_x) (c :: w).dropLast s else 0) * powers u 1 b
  rw [tsum_eq_single (gaps 0 (c :: w) s).tail fun i h => by simp [h.symm]]
  --> ⊢ … = C (if (gaps 0 (c :: w) s).tail = (gaps 0 (c :: w) s).tail ∧ (gaps 1 (c :: w) s).tail = g then … else 0) * powers u 1 (gaps 0 (c :: w) s).tail
  simp [apply_ite C]

end

end Form
end

section -- Form.Auto
namespace Form

open Numerics Finset Circ MvPowerSeries MvPowerSeries.WithPiTopology
open scoped ENNReal NNReal

noncomputable section

def unit (f h ip : ℕ) : Ext :=
  mo (.single (2 * h + if min 1 (f_ni (f_side f h)) < ip then 1 else 0) (if 0 < ip ∧ ip ≤ f_ni (f_side f h) then 1 else 0)) (f_sx ^ f_m (f_ik (f_side f h) ip))⁻¹

def rate (f ph t : ℕ) : ℝ := f_rate (f_wr (f_key f (ph + 2)) t)

def wts (f : ℕ) : ℕ → ℕ → List ℕ → ℝ
  | ph, _, [] => if ph < k_no (f_key f 0) then 0 else f_kappa f
  | ph, t, n :: g => if ph < k_no (f_key f 0) ∧ t - 2 < n then
    (if t < 2 then rate f ph t ^ n else ∑ i ∈ range (f_terms (f_key f (ph + 2))), f_pick f ph i * rate f ph i ^ (n - (t - 2))) *
      (wts f (ph + 1) (f_cut f (ph + 1) + 2) g / (f_sx ^ (2 * f_m (f_ko f ph))) ^ n) else 0

def joint (f : ℕ) (σ : ℕ → ℕ) (g : List ℕ) : Ext := mo 0 (wts f (σ 2) (σ 3) g) * (outs (unit f 0) (σ 0) g * outs (unit f 1) (σ 1) g)

def worth (f s : ℕ) : Ext := ∑' g, joint f (f_st f s) g

theorem wts_succ {f ph t} (h : ph < k_no (f_key f 0)) (ht : t ≠ 2) (n g) : wts f ph t ((n + 1) :: g) = (if t < 2 then rate f ph t else 1) / f_sx ^ (2 * f_m (f_ko f ph)) *
    if n = 0 then if t < 2 then wts f (ph + 1) (f_cut f (ph + 1) + 2) g else 0 else wts f ph (if 2 < t then t - 1 else t) (n :: g) := by
  rcases ht.lt_or_gt with l | l
  --> l : t < 2
  · cases n <;> simp only [wts, l, l.not_gt, if_false, Nat.sub_eq_zero_of_le l.le] <;> simp [h] <;> ring
  --> l : 2 < t
  · obtain ⟨t, rfl⟩ := Nat.exists_eq_add_of_le' l
    --> ht : t + Nat.succ 2 ≠ 2;  l : 2 < t + Nat.succ 2
    --> ⊢ wts f ph (t + Nat.succ 2) ((n + 1) :: g) = (if t + Nat.succ 2 < 2 then rate f ph (t + Nat.succ 2) else 1) / f_sx ^ (2 * f_m (f_ko f ph)) * if n = 0 then if t + Nat.succ 2 < 2 then … else 0 else wts f ph (if 2 < t + Nat.succ 2 then t + Nat.succ 2 - 1 else t + Nat.succ 2) (n :: g)
    cases n <;> simp [wts, h]; /-> ⊢ (if t ≤ n✝ then (∑ x ∈ range (f_terms (f_key f (ph + 2))), f_pick f ph x * rate f ph x ^ (n✝ + 1 - t)) * (… / (f_sx ^ (2 * f_m (f_ko f ph))) ^ (n✝ + 1 + 1)) else 0) = if t ≤ n✝ then (f_sx ^ (2 * f_m (f_ko f ph)))⁻¹ * ((∑ x ∈ range (f_terms (f_key f (ph + 2))), f_pick f ph x * rate f ph x ^ (n✝ + 1 - t)) * (wts f (ph + 1) (f_cut f (ph + 1) + 2) g / (f_sx ^ (2 * f_m (f_ko f ph))) ^ (n✝ + 1))) else 0 -/ ring

variable [Check] {f s : ℕ} (hf : f < f_forms) (hs : s < f_states f)

include hf in
theorem class_lt {j} (h : j < k_no (f_key f 0)) : f_key f (j + 2) < 13 := by
  have F := Check.form f hf
  --> F : f_key f 0 < k_ops ∧ f_key f 1 < 3 ∧ f_key f 2 < 13 ∧ f_key f 3 < 13 ∧ 0 < f_states f ∧ (∀ h < 2, f_st f (f_states f - 1) h = f_root (f_side f h)) ∧ f_st f (f_states f - 1) 2 = 0 ∧ f_st f (f_states f - 1) 3 = f_cut f 0 + 2
  have : j < 2 := by have := (Data.op _ F.1).2.1; /-> this : k_no (f_key f 0) < 3 -/ omega
  interval_cases j <;> simp [F]

section
include hf hs

theorem scale_eq : mo (deg f s) (f_scale f s) =
    mo 0 (if f_st f s 4 = 3 then (if f_st f s 3 < 2 then rate f (f_st f s 2) (f_st f s 3) else 1) / f_sx ^ (2 * f_m (f_ko f (f_st f s 2))) else 1) *
      (row (unit f 0) (f_st f s 0) ^ f_moves f s 0 * row (unit f 1) (f_st f s 1) ^ f_moves f s 1) ∧
    f_lam (f_sg f s) = if f_st f s 4 < 2 ∨ f_st f s 4 = 3 ∧ f_st f s 3 < 2 then f_scale f s else 0 := by
  obtain ⟨-, -, -, a, b, c, -⟩ := Check.state f hf s hs
  --> a : f_down f s ≤ f_up f s;  b : f_up f s < 16;  c : f_sr f s ≤ f_rates
  obtain ⟨-, -, o, r0, r1, -⟩ := Check.weights
  --> o : g_om 0 = 1;  r0 : 0 < f_rates;  r1 : f_rates < 64
  have w (c t) : 1 ≤ f_wr c t := by unfold f_wr; /-> ⊢ 1 ≤ if c = 0 then 1 else g_rate (c - 1) t + 1 -/ split <;> omega
  constructor
  swap
  --> ⊢ f_lam (f_sg f s) = if f_st f s 4 < 2 ∨ f_st f s 4 = 3 ∧ f_st f s 3 < 2 then f_scale f s else 0
  · unfold f_sg f_scale f_sr; split <;> [skip; split] <;> simp only [*] <;> simp [w, Nat.ne_zero_of_lt (w ..), f_lam, f_lams, f_rate]
  --> ⊢ mo (deg f s) (f_scale f s) = mo 0 (if f_st f s 4 = 3 then (if f_st f s 3 < 2 then rate f (f_st f s 2) (f_st f s 3) else 1) / f_sx ^ (2 * f_m (f_ko f (f_st f s 2))) else 1) * (row (unit f 0) (f_st f s 0) ^ f_moves f s 0 * row (unit f 1) (f_st f s 1) ^ f_moves f s 1)
  have e : f_scale f s = f_sx ^ (f_up f s - f_down f s) * f_rate (max (f_sr f s) 1) := by
    rw [f_scale, f_lam, f_lams]; /-> ⊢ f_sx ^ ((f_up f s - f_down f s + 16 * max (f_sr f s) 1) % 1024 % 16) * f_rate (min ((f_up f s - f_down f s + 16 * max (f_sr f s) 1) % 1024 / 16) f_rates) = … -/ refine congrArg₂ (f_sx ^ · * f_rate ·) ?_ ?_ <;> omega
  have r : f_rate (max (f_sr f s) 1) = if f_st f s 4 = 3 ∧ f_st f s 3 < 2 then rate f (f_st f s 2) (f_st f s 3) else 1 := by
    unfold f_sr; /-> ⊢ f_rate (max (if f_st f s 4 < 2 then 1 else if f_st f s 4 = 3 ∧ f_st f s 3 < 2 then f_wr (f_class f s) (f_st f s 3) else 0) 1) = … -/ split_ifs <;> first | omega | exact o | rw [max_eq_left (w ..), rate, f_class]
  simp only [row, unit, mo_mul, mo_pow]
  apply congrArg₂
  --> ⊢ deg f s = 0 + (f_moves f s 0 • (0 + fun₀ | 2 * 0 + if min 1 (f_ni (f_side f 0)) < f_ip (f_st f s 0) then 1 else 0 => if 0 < f_ip (f_st f s 0) ∧ f_ip (f_st f s 0) ≤ f_ni (f_side f 0) then 1 else 0) + f_moves f s 1 • (0 + fun₀ | 2 * 1 + if min 1 (f_ni (f_side f 1)) < f_ip (f_st f s 1) then 1 else 0 => if 0 < f_ip (f_st f s 1) ∧ f_ip (f_st f s 1) ≤ f_ni (f_side f 1) then 1 else 0))
  · simp [deg, f_late, f_act]
  --> ⊢ f_scale f s = … * ((f_x ^ f_dig (f_st f s 0) * (f_sx ^ f_m (f_ik (f_side f 0) (f_ip (f_st f s 0))))⁻¹) ^ f_moves f s 0 * (f_x ^ f_dig (f_st f s 1) * (f_sx ^ f_m (f_ik (f_side f 1) (f_ip (f_st f s 1))))⁻¹) ^ f_moves f s 1)
  rw [e, r, pow_sub₀ _ sx_pos.ne' a, f_up, f_down, ← show f_sx ^ 2 = f_x from Real.sq_sqrt x_pos.le, ite_and]
  split <;> ring

theorem worth_eq : worth f s = (∑' n, mo (deg f s) (f_lam (f_sg f s)) ^ n) *
    (mo (deg f s) (f_scale f s) * ((if f_st f s 4 = 4 then mo 0 (f_kappa f) else 0) + lin (mo 0) f s (worth f))) := by
  obtain ⟨L, d0, d1, -⟩ := Check.state f hf s hs
  --> L : f_legal f s = 1;  d0 : f_st f s 0 < f_nd;  d1 : f_st f s 1 < f_nd
  obtain ⟨sc, lam⟩ := scale_eq hf hs
  --> sc : mo (deg f s) (f_scale f s) = mo 0 (if f_st f s 4 = 3 then (if f_st f s 3 < 2 then rate f (f_st f s 2) (f_st f s 3) else 1) / f_sx ^ (2 * f_m (f_ko f (f_st f s 2))) else 1) * (row (unit f 0) (f_st f s 0) ^ f_moves f s 0 * row (unit f 1) (f_st f s 1) ^ f_moves f s 1)
  --> lam : f_lam (f_sg f s) = if f_st f s 4 < 2 ∨ f_st f s 4 = 3 ∧ f_st f s 3 < 2 then f_scale f s else 0
  have : lin (mo 0) f s (worth f) = ∑ i ∈ range _, ∑ j ∈ range _, if f_can f s i j = 1 then mo 0 (f_wt f s i) * ∑' g, joint f (f_next f s i j) g else 0 :=
    sum_lt fun i hi => sum_lt fun j hj => ite_congr rfl (fun n => by
      --> i : ℕ;  hi : i < f_slots f s 0;  j : ℕ;  hj : j < f_slots f s 1;  n : f_can f s i j = 1
      --> ⊢ mo 0 (f_wt f s i) * worth f (f_to f s i j) = mo 0 (f_wt f s i) * ∑' (g : List ℕ), joint f (f_next f s i j) g
      simp +decide only [worth, joint, (ite_eq_one.1 ((Check.arc f hf s hs i hi j hj).neg_resolve_left n)).2.1]) fun _ => rfl
  --> this : lin (mo 0) f s (worth f) = ∑ i ∈ range (f_slots f s 0), ∑ j ∈ range (f_slots f s 1), if f_can f s i j = 1 then mo 0 (f_wt f s i) * ∑' (g : List ℕ), joint f (f_next f s i j) g else 0
  rw [this, lam, worth]
  --> ⊢ ∑' (g : List ℕ), joint f (f_st f s) g = (∑' (n : ℕ), mo (deg f s) (if f_st f s 4 < 2 ∨ f_st f s 4 = 3 ∧ f_st f s 3 < 2 then f_scale f s else 0) ^ n) * (mo (deg f s) (f_scale f s) * (… + ∑ i ∈ range (f_slots f s 0), ∑ j ∈ range (f_slots f s 1), if f_can f s i j = 1 then mo 0 (f_wt f s i) * ∑' (g : List ℕ), joint f (f_next f s i j) g else 0))
  clear this lam
  rw [f_legal, ite_eq_one, Nat.sub_pos_iff_lt, Nat.sub_eq_zero_iff_le, ← not_lt] at L
  obtain L | L | ⟨m, l, t, o0, o1⟩ | L := L
  on_goal 3 =>
    --> m : f_st f s 4 = 3;  l : f_st f s 2 < k_no (f_key f 0);  t : f_st f s 3 ≠ 2
    --> o0 : f_op (f_st f s 0) ≠ 0;  o1 : f_op (f_st f s 1) ≠ 0
    have z {σ : ℕ → ℕ} (h : σ 2 = f_st f s 2) : joint f σ [] = 0 := by simp [joint, wts, h, l]
    have z0 (σ g) : joint f σ (0 :: g) = 0 := by simp [joint, wts]
    rw [Ext.list, z rfl, Ext.loop (fun n => ∑' g, joint f _ (n :: g)) (fun n => ∑' g, mo (deg f s) (f_scale f s) * ∑ i ∈ range (f_slots f s 0), ∑ j ∈ range (f_slots f s 1),
      if f_can f s i j = 1 then after (f_mark (f_st f s 0) i) (joint f (f_next f s i j)) n g else 0) (if f_st f s 3 < 2 then mo (deg f s) (f_scale f s) else 0) (by simp [z0])]
    --> ⊢ 0 + (∑' (l : List ℕ), joint f (f_st f s) (0 :: l) + (∑' (n : ℕ), (if f_st f s 3 < 2 then mo (deg f s) (f_scale f s) else 0) ^ n) * ∑' (n : ℕ) (g : List ℕ), mo (deg f s) (f_scale f s) * ∑ i ∈ range (f_slots f s 0), ∑ j ∈ range (f_slots f s 1), if f_can f s i j = 1 then after (f_mark (f_st f s 0) i) (joint f (f_next f s i j)) n g else 0) = …
    · have this (i j) : ∑' (n) (g), after (f_mark (f_st f s 0) i) (joint f (f_next f s i j)) n g = ∑' g, joint f (f_next f s i j) g := by
        unfold after; split_ifs with n
        --> n : f_mark (f_st f s 0) i = 0
        --> ⊢ ∑' (n : ℕ) (g : List ℕ), joint f (f_next f s i j) (n :: g) = ∑' (g : List ℕ), joint f (f_next f s i j) g
        · rw [Ext.list, z (by simp [f_next, n]), zero_add, tsum_eq_zero_add' (Ext.summable _)]
        --> n : ¬f_mark (f_st f s 0) i = 0
        --> ⊢ (∑' (n : ℕ) (g : List ℕ), if n = 0 then joint f (f_next f s i j) g else 0) = …
        · simp [Ext.cond]
      simp only [← Ext.mul_tsum, Ext.sum, Ext.cond, this]
      --> ⊢ 0 + (… + … * (mo (deg f s) (f_scale f s) * ∑ x ∈ range (f_slots f s 0), ∑ x_1 ∈ range (f_slots f s 1), if f_can f s x x_1 = 1 then ∑' (g : List ℕ), joint f (f_next f s x x_1) g else 0)) = …
      simp [z0, m, f_wt, apply_ite (mo _)]
    --> ⊢ ∀ (n : ℕ), ∑' (g : List ℕ), joint f (f_st f s) ((n + 1) :: g) = (if f_st f s 3 < 2 then mo (deg f s) (f_scale f s) else 0) * ∑' (g : List ℕ), joint f (f_st f s) (n :: g) + ∑' (g : List ℕ), mo (deg f s) (f_scale f s) * ∑ i ∈ range (f_slots f s 0), ∑ j ∈ range (f_slots f s 1), if f_can f s i j = 1 then after (f_mark (f_st f s 0) i) (joint f (f_next f s i j)) n g else 0
    intro n
    --> n : ℕ
    rw [Ext.mul_tsum, ← Ext.add]
    --> ⊢ … = ∑' (z : List ℕ), (… * joint f (f_st f s) (n :: z) + mo (deg f s) (f_scale f s) * ∑ i ∈ range (f_slots f s 0), ∑ j ∈ range (f_slots f s 1), if f_can f s i j = 1 then after (f_mark (f_st f s 0) i) (joint f (f_next f s i j)) n z else 0)
    refine tsum_congr fun g => ?_
    --> g : List ℕ
    --> ⊢ joint f (f_st f s) ((n + 1) :: g) = … * joint f (f_st f s) (n :: g) + mo (deg f s) (f_scale f s) * ∑ i ∈ range (f_slots f s 0), ∑ j ∈ range (f_slots f s 1), if f_can f s i j = 1 then after (f_mark (f_st f s 0) i) (joint f (f_next f s i j)) n g else 0
    have e (a b : Ext) : (if f_st f s 3 < 2 then a else 0) * b = a * ∑ i ∈ range (f_dn (f_st f s 0) + 1), ∑ j ∈ range (f_dn (f_st f s 1) + 1),
      if j = f_dn (f_st f s 1) ∧ i = f_dn (f_st f s 0) ∧ f_st f s 3 < 2 then b else 0 := by simp [ite_and]
    rw [joint, wts_succ l t, outs_succ _ d0 o0, outs_succ _ d1 o1, mul_mul_mul_comm, ← add_zero (0 : ℕ →₀ ℕ), ← mo_mul, mul_mul_mul_comm, e, ← mul_add, sc, sum_mul_sum]
    simp only [f_slots, f_moves, m, or_true, if_true, pow_one, Nat.reduceDiv, ← sum_add_distrib]
    refine congrArg _ ((mul_sum ..).trans (sum_lt fun i hi => (mul_sum ..).trans (sum_lt fun j hj => ?_)))
    --> i : ℕ;  hi : i < f_dn (f_st f s 0) + 1;  j : ℕ;  hj : j < f_dn (f_st f s 1) + 1  ⊢ (long)
    have a := (succ_eq d0 i).2.2
    --> a : f_mark (f_st f s 0) i = 0 ∨ f_mark (f_st f s 0) i = 1 ∧ i < f_dn (f_st f s 0) ∧ i ≠ f_dn (f_st f s 0)
    --> ⊢ (long)
    have b := (succ_eq d1 j).2.2
    --> b : f_mark (f_st f s 1) j = 0 ∨ f_mark (f_st f s 1) j = 1 ∧ j < f_dn (f_st f s 1) ∧ j ≠ f_dn (f_st f s 1)
    --> ⊢ (long)
    clear sc e z z0
    by_cases h : j = f_dn (f_st f s 1) ∧ i = f_dn (f_st f s 0) ∧ f_st f s 3 < 2
    --> h : j = f_dn (f_st f s 1) ∧ i = f_dn (f_st f s 0) ∧ f_st f s 3 < 2  ⊢ (long)
    · cases n <;> simp [h, h.2.2.not_gt, f_can, m, f_mark, f_succ, after, joint, outs_zero _ d0 o0]
    --> h : ¬(j = f_dn (f_st f s 1) ∧ i = f_dn (f_st f s 0) ∧ f_st f s 3 < 2)  ⊢ (long)
    have c : f_can f s i j = 1 ↔ f_mark (f_st f s 0) i = f_mark (f_st f s 1) j ∧ (f_st f s 3 < 2 ∨ f_mark (f_st f s 0) i = 0) := by rw [f_can, ite_eq_one]; /-> ⊢ f_st f s 4 ≠ 3 ∨ … ∧ (f_st f s 3 < 2 ∧ (i < f_dn (f_st f s 0) ∨ j < f_dn (f_st f s 1)) ∨ 2 < f_st f s 3 ∧ f_mark (f_st f s 0) i = 0) ↔ f_mark (f_st f s 0) i = f_mark (f_st f s 1) j ∧ … -/ omega
    simp +decide only [h, c, after, joint, f_next, f_moves, m, if_true, if_false, zero_add]
    have z {d} (hd : d < f_nd) (h : f_op d ≠ 0) (u i) := outs_zero u (succ_eq hd i).1 (by simp [(succ_eq hd i).2.1, h])
    --> z : ∀ {d : ℕ}, d < f_nd → f_op d ≠ 0 → ∀ (u : ℕ → Ext) (i : ℕ) (g : List ℕ), outs u (f_succ d i) (0 :: g) = 0
    --> ⊢ (long)
    rcases a with a | ⟨a, -⟩ <;> rcases b with b | ⟨b, -⟩ <;> cases n <;> simp [a, b, z d0 o0, z d1 o1]
    --> a : f_mark (f_st f s 0) i = 1;  b : f_mark (f_st f s 1) j = 1
    --> ⊢ mo 0 (if f_st f s 3 ≤ 1 then wts f (f_st f s 2 + 1) (f_cut f (f_st f s 2 + 1) + 2) g else 0) * (outs (unit f 0) (f_succ (f_st f s 0) i) g * outs (unit f 1) (f_succ (f_st f s 1) j) g) = if f_st f s 3 ≤ 1 then mo 0 (wts f (f_st f s 2 + 1) (if 2 < f_st f s 3 then f_st f s 3 - 1 else f_cut f (f_st f s 2 + 1) + 2) g) * (outs (unit f 0) (f_succ (f_st f s 0) i) g * outs (unit f 1) (f_succ (f_st f s 1) j) g) else 0
    split_ifs <;> first | omega | simp
  --> L : f_st f s 4 < 2 ∧ 0 < f_dn (f_st f s (f_st f s 4)) ∧ ∀ i < f_dn (f_st f s (f_st f s 4)), f_op (f_st f s (f_st f s 4)) = 0 ∨ ¬f_st f s 2 < k_no (f_key f 0) ∧ f_mark (f_st f s (f_st f s 4)) i = 0
  all_goals simp only [Ext.mul_tsum, ← Ext.cond, ← Ext.sum]
  --> ⊢ … = … * (mo (deg f s) (f_scale f s) * (… + ∑' (z : List ℕ), ∑ i ∈ range (f_slots f s 0), ∑ i_1 ∈ range (f_slots f s 1), if f_can f s i i_1 = 1 then mo 0 (f_wt f s i) * joint f (f_next f s i i_1) z else 0))
  · obtain ⟨m, n, H⟩ := L
    --> m : f_st f s 4 < 2;  n : 0 < f_dn (f_st f s (f_st f s 4))
    --> H : ∀ i < f_dn (f_st f s (f_st f s 4)), f_op (f_st f s (f_st f s 4)) = 0 ∨ ¬f_st f s 2 < k_no (f_key f 0) ∧ f_mark (f_st f s (f_st f s 4)) i = 0
    rw [if_pos (.inl m), if_neg (by omega), zero_add, Ext.mul_tsum, Ext.mul_tsum, sc]
    refine tsum_congr fun g => ?_
    --> g : List ℕ  ⊢ (long)
    have O (u) (hd) (z : wts f (f_st f s 2) (f_st f s 3) g ≠ 0) := outs_outer u (g := g) hd n fun i hi =>
      (H i hi).imp_right (.imp_left fun l => by cases g; /-> u : ℕ → Ext;  hd : f_st f s (f_st f s 4) < f_nd;  i : ℕ;  hi : i < f_dn (f_st f s (f_st f s 4));  l : ¬f_st f s 2 < k_no (f_key f 0);  z : wts f (f_st f s 2) (f_st f s 3) [] ≠ 0  ⊢ [] = [] -/ exacts [rfl, (z (if_neg (l ·.1))).elim])
    --> O : ∀ (u : ℕ → Ext), f_st f s (f_st f s 4) < f_nd → wts f (f_st f s 2) (f_st f s 3) g ≠ 0 → outs u (f_st f s (f_st f s 4)) g = (∑' (n : ℕ), row u (f_st f s (f_st f s 4)) ^ n) * (row u (f_st f s (f_st f s 4)) * ∑ i ∈ range (f_dn (f_st f s (f_st f s 4))), outs u (f_succ (f_st f s (f_st f s 4)) i) g)
    --> ⊢ (long)
    clear sc H
    obtain m | m : f_st f s 4 = 0 ∨ f_st f s 4 = 1 := by omega
    all_goals
      simp [f_slots, f_moves, f_can, f_wt, joint, f_next, m, ← mul_sum, ← sum_mul]
      by_cases z : wts f (f_st f s 2) (f_st f s 3) g = 0
      · simp [z]
      rw [m] at O
      rw [O _ ‹_› z]; ring
  --> L : f_st f s 4 = 2 ∧ f_st f s 2 < k_no (f_key f 0) ∧ f_st f s 3 = 2
  --> ⊢ … = … * (mo (deg f s) (f_scale f s) * (… + ∑' (z : List ℕ), ∑ i ∈ range (f_slots f s 0), ∑ i_1 ∈ range (f_slots f s 1), if f_can f s i i_1 = 1 then mo 0 (f_wt f s i) * joint f (f_next f s i i_1) z else 0))
  · have e (g) : joint f (f_st f s) g = ∑ i ∈ range (f_terms (f_class f s)), mo 0 (f_pick f (f_st f s 2) i) * joint f (f_next f s i 0) g := by
      have c : f_class f s < 13 := class_lt hf L.2.1
      have T := (Check.weights.2.2.2.2.2.2 _ c).1
      --> T : f_terms (f_class f s) < 3
      simp +decide only [joint, f_next, f_moves, L, if_true, if_false, ← mul_assoc, ← sum_mul]
      --> ⊢ mo 0 (wts f (f_st f s 2) 2 g) * outs (unit f 0) (f_st f s 0) g * outs (unit f 1) (f_st f s 1) g = (∑ i ∈ range (f_terms (f_class f s)), mo 0 (f_pick f (f_st f s 2) i) * mo 0 (wts f (f_st f s 2) i g)) * outs (unit f 0) (f_st f s 0) g * outs (unit f 1) (f_st f s 1) g
      refine congrArg (· * _ * _) ?_
      --> ⊢ mo 0 (wts f (f_st f s 2) 2 g) = ∑ i ∈ range (f_terms (f_class f s)), …
      rcases g with _ | ⟨_ | n, g⟩ <;> simp [wts, L]
      --> n : ℕ  ⊢ (long)
      simp only [mo, monomial_zero_eq_C, ← map_mul, ← map_sum, enorm_mul, ← mul_assoc, ← sum_mul]
      have p (i) (hi : i ∈ range (f_terms (f_key f (f_st f s 2 + 2)))) : 0 ≤ f_pick f (f_st f s 2) i * rate f (f_st f s 2) i ^ (n + 1) := by
        obtain ⟨a, b⟩ := term_pos c hi; unfold f_pick rate f_class at *; positivity
      rw [Real.enorm_eq_ofReal (sum_nonneg p), ENNReal.ofReal_sum_of_nonneg p]
      refine congrArg C ((sum_mul ..).trans (sum_lt fun i (hi : i < f_terms (f_class f s)) => ?_))
      --> i : ℕ;  hi : i < f_terms (f_class f s)  ⊢ (long)
      rw [if_pos (by omega), if_pos (by omega), ← Real.enorm_eq_ofReal (p i (mem_range.2 hi))]; /-> ⊢ ‖f_pick f (f_st f s 2) i * rate f (f_st f s 2) i ^ (n + 1)‖ₑ * ‖wts f (f_st f s 2 + 1) (f_cut f (f_st f s 2 + 1) + 2) g / (f_sx ^ (2 * f_m (f_ko f (f_st f s 2)))) ^ (n + 1)‖ₑ = ‖f_pick f (f_st f s 2) i‖ₑ * ‖rate f (f_st f s 2) i ^ (n + 1) * (wts f (f_st f s 2 + 1) (f_cut f (f_st f s 2 + 1) + 2) g / (f_sx ^ (2 * f_m (f_ko f (f_st f s 2)))) ^ (n + 1))‖ₑ -/ simp only [enorm_mul, mul_assoc]
    simp [sc, f_slots, f_moves, f_can, f_wt, L, zero_pow_eq, e]
  --> L : f_st f s 4 = 4 ∧ ¬f_st f s 2 < k_no (f_key f 0) ∧ f_dn (f_st f s 0) = 0 ∧ f_dn (f_st f s 1) = 0 ∧ f_late f s 0 = 1 ∧ f_late f s 1 = 1
  --> ⊢ … = … * (mo (deg f s) (f_scale f s) * (… + ∑' (z : List ℕ), ∑ i ∈ range (f_slots f s 0), ∑ i_1 ∈ range (f_slots f s 1), if f_can f s i i_1 = 1 then mo 0 (f_wt f s i) * joint f (f_next f s i i_1) z else 0))
  · rw [tsum_eq_single [] (by rintro (_ | _) <;> simp [joint, wts, L.2.1])]
    --> ⊢ joint f (f_st f s) [] = …
    simp [sc, f_slots, f_moves, zero_pow_eq, joint, wts, L, outs_end, d0, d1]

end

def re (q : Ext) : Ser := fun a => (coeff a q).toReal

/-- A finite series and its real version. -/
def same : Subsemiring (Ext × Ser) := ((MvPowerSeries.map ENNReal.ofNNRealHom).prod (MvPowerSeries.map NNReal.toRealHom)).rangeS

omit [Check] in
theorem mem_same {q S} : (q, S) ∈ same ↔ (∀ a, coeff a q ≠ ⊤) ∧ re q = S := by
  constructor
  --> ⊢ (q, S) ∈ same → (∀ (a : ℕ →₀ ℕ), (coeff a) q ≠ ∞) ∧ re q = S
  · rintro ⟨p, ⟨⟩⟩; /-> p : MvPowerSeries ℕ ℝ≥0  ⊢ (∀ (a : ℕ →₀ ℕ), (coeff a) ((MvPowerSeries.map ENNReal.ofNNRealHom) p) ≠ ∞) ∧ re ((MvPowerSeries.map ENNReal.ofNNRealHom) p) = (MvPowerSeries.map NNReal.toRealHom) p -/ exact ⟨fun _ => ENNReal.coe_ne_top, rfl⟩
  --> ⊢ (∀ (a : ℕ →₀ ℕ), (coeff a) q ≠ ∞) ∧ re q = S → (q, S) ∈ same
  · exact fun h => ⟨fun a => (coeff a q).toNNReal, Prod.ext (funext fun a => ENNReal.coe_toNNReal (h.1 a)) h.2⟩

omit [Check] in
theorem same_mo (d) {r} (h : 0 ≤ r) : (mo d r, monomial d r) ∈ same := ⟨monomial d ‖r‖₊, by simp [mo, abs_of_nonneg h, enorm]⟩

omit [Check] in
theorem same_star {d r} (h0 : 0 ≤ r) (h : d = 0 → r < 1) : (∑' n, mo d r ^ n, (1 - monomial d r)⁻¹) ∈ same := by
  have m := (mem_same (q := ∑' n, mo d r ^ n)).2 ⟨fun a => ?_, rfl⟩
  --> m : (∑' (n : ℕ), mo d r ^ n, re (∑' (n : ℕ), mo d r ^ n)) ∈ same
  · have e : re (1 + (∑' n, mo d r ^ n) * mo d r) = 1 + re (∑' n, mo d r ^ n) * monomial d r := (mem_same.1 (add_mem (one_mem _) (mul_mem m (same_mo d h0)))).2
    rw [show 1 + (∑' n, mo d r ^ n) * mo d r = ∑' n, mo d r ^ n by symm; rw [Ext.tsum_mul]; exact tsum_eq_zero_add' (Ext.summable _)] at e
    --> e : re (∑' (n : ℕ), mo d r ^ n) = 1 + re (∑' (n : ℕ), mo d r ^ n) * (monomial d) r
    replace e : re (∑' n, mo d r ^ n) * (1 - monomial d r) = 1 := by linear_combination e
    rwa [(MvPowerSeries.inv_eq_iff_mul_eq_one ((IsUnit.of_mul_eq_one_right _ e).map constantCoeff).ne_zero).2 e]
  --> a : ℕ →₀ ℕ  ⊢ (coeff a) (∑' (n : ℕ), mo d r ^ n) ≠ ∞
  simp only [Ext.coeff_tsum, mo, monomial_pow, coeff_monomial]
  --> ⊢ (∑' (z : ℕ), if a = z • d then ‖r‖ₑ ^ z else 0) ≠ ∞
  by_cases z : d = 0
  --> z : d = 0
  · by_cases n : a = 0 <;> simp [z, n, Real.enorm_eq_ofReal h0, tsub_eq_zero_iff_le, h z]
  --> z : ¬d = 0
  obtain ⟨v, hv⟩ := Finsupp.ne_iff.1 z
  --> v : ℕ;  hv : d v ≠ 0 v
  rw [tsum_eq_sum (s := {a v / d v}) fun n hn => if_neg fun e => hn (by simp [e, Nat.pos_of_ne_zero hv]), sum_singleton]
  --> ⊢ (if a = (a v / d v) • d then ‖r‖ₑ ^ (a v / d v) else 0) ≠ ∞
  split <;> simp

theorem y_pos : 0 < f_x / (1 - f_x) := div_pos x_pos (sub_pos.2 Check.weights.2.1)

include hf hs

theorem same_worth : (worth f s, gain f s * ((if f_st f s 4 = 4 then C (f_kappa f) else 0) + lin C f s fun u => re (worth f u))) ∈ same := by
  induction s using Nat.strong_induction_on with | _ s ih =>
  --> ih : ∀ m < s, m < f_states f → (worth f m, gain f m * ((if f_st f m 4 = 4 then C (f_kappa f) else 0) + lin (⇑C) f m fun u => re (worth f u))) ∈ same
  have mul {a b c d} : (a, b) ∈ same → (c, d) ∈ same → (a * c, b * d) ∈ same := mul_mem
  have add {a b c d} : (a, b) ∈ same → (c, d) ∈ same → (a + c, b + d) ∈ same := add_mem
  have ite {a b} {p} [Decidable p] (h : p → (a, b) ∈ same) : (if p then a else 0, if p then b else 0) ∈ same := by split; /-> h✝ : p  ⊢ (a, b) ∈ same -/ exacts [h ‹_›, zero_mem _]
  have sum {n} {a b : ℕ → _} (h : ∀ i < n, (a i, b i) ∈ same) : (∑ i ∈ range n, a i, ∑ i ∈ range n, b i) ∈ same := by rw [prod_mk_sum]; /-> ⊢ ∑ x ∈ range n, (a x, b x) ∈ same -/ exact sum_mem (by simpa)
  have e (r : ℝ) : monomial (deg f s) r = C r * monomial (deg f s) 1 := by rw [← monomial_zero_eq_C, monomial_mul_monomial]; /-> ⊢ (monomial (deg f s)) r = (monomial (0 + deg f s)) (r * 1) -/ simp
  rw [worth_eq hf hs, show gain f s = (1 - monomial (deg f s) (f_lam (f_sg f s)))⁻¹ * monomial (deg f s) (f_scale f s) by
    rw [e, e (f_scale ..), gain, gen]; ring, mul_assoc]
  --> ⊢ ((∑' (n : ℕ), mo (deg f s) (f_lam (f_sg f s)) ^ n) * (mo (deg f s) (f_scale f s) * ((if f_st f s 4 = 4 then mo 0 (f_kappa f) else 0) + lin (mo 0) f s (worth f))), (1 - (monomial (deg f s)) (f_lam (f_sg f s)))⁻¹ * ((monomial (deg f s)) (f_scale f s) * …)) ∈ same
  obtain ⟨L, -, -, -, -, -, a⟩ := Check.state f hf s hs
  --> L : f_legal f s = 1;  a : 0 < f_act f s 0 + f_act f s 1 ∨ f_lam (f_sg f s) < 1
  refine mul (same_star (lam_nonneg _) fun z => a.resolve_left (by simpa [deg] using z)) (mul (same_mo _ (lam_nonneg _)) (add
    (ite fun _ => same_mo 0 (by have := y_pos; unfold f_kappa; positivity)) (sum fun i hi => sum fun j hj => ite fun n => mul (same_mo 0 ?_) ?_)))
  --> i : ℕ;  hi : i < f_slots f s 0;  j : ℕ;  hj : j < f_slots f s 1;  n : f_can f s i j = 1
  --> ⊢ 0 ≤ f_wt f s i
  · unfold f_wt; split_ifs with m
    swap; /-> m : ¬f_st f s 4 = 2  ⊢ 0 ≤ 1 -/ exact zero_le_one
    --> m : f_st f s 4 = 2  ⊢ 0 ≤ f_pick f (f_st f s 2) i
    obtain ⟨a, b⟩ := term_pos (i := i) (class_lt hf (show f_st f s 2 < _ by simp [f_legal, m] at L; exact L.1)) (by simpa [f_slots, f_moves, m, f_class] using hi)
    --> a : 0 < f_wc (f_key f (f_st f s 2 + 2)) i;  b : 0 < f_rate (f_wr (f_key f (f_st f s 2 + 2)) i)
    unfold f_pick; /-> ⊢ 0 ≤ f_wc (f_key f (f_st f s 2 + 2)) i / f_rate (f_wr (f_key f (f_st f s 2 + 2)) i) ^ (f_off (f_ko f (f_st f s 2)) - f_cut f (f_st f s 2)) -/ positivity
  --> i : ℕ;  hi : i < f_slots f s 0;  j : ℕ;  hj : j < f_slots f s 1;  n : f_can f s i j = 1
  --> ⊢ (worth f (f_to f s i j), (fun u => re (worth f u)) (f_to f s i j)) ∈ same
  have l := (ite_eq_one.1 ((Check.arc f hf s hs i hi j hj).neg_resolve_left n)).1
  --> l : f_to f s i j < s
  exact mem_same.2 ⟨(mem_same.1 (ih _ l (l.trans hs))).1, rfl⟩

end

end Form
end

section -- Form.Cells
namespace Form

open Numerics Finset Circ MvPowerSeries

noncomputable section

variable {a mu c q p t s f h : ℕ} {V F G : ℕ → Ser}

theorem fractions {z : Ser} {r l : ℝ} (hz : constantCoeff z = 0) (k) (h : k = 0 ∨ r ≠ l) :
    ∑ i ∈ range k, C (-1 / (r - l) ^ (i + 1)) * gen l z ^ (k - i) + C (1 / (r - l) ^ k) * gen r z = gen r z * gen l z ^ k := by
  induction k with
  --> h : 0 = 0 ∨ r ≠ l
  --> ⊢ ∑ i ∈ range 0, C (-1 / (r - l) ^ (i + 1)) * gen l z ^ (0 - i) + C (1 / (r - l) ^ 0) * gen r z = gen r z * gen l z ^ 0
  | zero => simp
  | succ k ih =>
    --> ih : k = 0 ∨ r ≠ l → ∑ i ∈ range k, C (-1 / (r - l) ^ (i + 1)) * gen l z ^ (k - i) + C (1 / (r - l) ^ k) * gen r z = gen r z * gen l z ^ k
    --> h : k + 1 = 0 ∨ r ≠ l
    --> ⊢ ∑ i ∈ range (k + 1), C (-1 / (r - l) ^ (i + 1)) * gen l z ^ (k + 1 - i) + C (1 / (r - l) ^ (k + 1)) * gen r z = gen r z * gen l z ^ (k + 1)
    have h := h.resolve_left (by simp)
    --> h : r ≠ l
    have e (r) := MvPowerSeries.mul_inv_cancel (1 - C r * z) (by simp [hz])
    --> e : ∀ (r : ℝ), (1 - C r * z) * (1 - C r * z)⁻¹ = 1
    have e : (C r - C l) * (gen r z * gen l z) = gen r z - gen l z := by unfold gen; /-> ⊢ (C r - C l) * (z * (1 - C r * z)⁻¹ * (z * (1 - C l * z)⁻¹)) = z * (1 - C r * z)⁻¹ - z * (1 - C l * z)⁻¹ -/ linear_combination z * ((1 - C r * z)⁻¹ * e l - (1 - C l * z)⁻¹ * e r)
    have d : (C (1 / (r - l) ^ k) : Ser) = C (1 / (r - l) ^ (k + 1)) * (C r - C l) := by
      rw [← map_sub, ← map_mul, pow_succ, ← div_div, div_mul_cancel₀ _ (sub_ne_zero.2 h)]
    rw [pow_succ (gen l z), ← mul_assoc, ← ih (.inr h), add_mul, sum_mul, sum_range_succ, add_assoc, d]
    --> ⊢ ∑ x ∈ range k, C (-1 / (r - l) ^ (x + 1)) * gen l z ^ (k + 1 - x) + (C (-1 / (r - l) ^ (k + 1)) * gen l z ^ (k + 1 - k) + C (1 / (r - l) ^ (k + 1)) * gen r z) = ∑ i ∈ range k, C (-1 / (r - l) ^ (i + 1)) * gen l z ^ (k - i) * gen l z + C (1 / (r - l) ^ (k + 1)) * (C r - C l) * gen r z * gen l z
    apply congrArg₂
    --> ⊢ ∑ x ∈ range k, C (-1 / (r - l) ^ (x + 1)) * gen l z ^ (k + 1 - x) = ∑ i ∈ range k, C (-1 / (r - l) ^ (i + 1)) * gen l z ^ (k - i) * gen l z
    · exact sum_lt fun i hi => by rw [Nat.sub_add_comm hi.le]; /-> i : ℕ;  hi : i < k  ⊢ C (-1 / (r - l) ^ (i + 1)) * gen l z ^ (k - i + 1) = C (-1 / (r - l) ^ (i + 1)) * gen l z ^ (k - i) * gen l z -/ ring
    --> ⊢ … + C (1 / (r - l) ^ (k + 1)) * gen r z = …
    · rw [Nat.add_sub_cancel_left, neg_div, map_neg]; /-> ⊢ -C (1 / (r - l) ^ (k + 1)) * gen l z ^ 1 + C (1 / (r - l) ^ (k + 1)) * gen r z = … -/ linear_combination -C (1 / (r - l) ^ (k + 1)) * e

theorem pf_eq (v w g : ℕ) (ha : a < 4) (hm : mu < 1024) (h : f_nout a mu g = 0 ∨ f_lam mu ≠ f_lam g) {z} (e : z = X v ^ (a % 2) * X w ^ (a / 2)) :
    ∑ r ∈ range (f_nout a mu g + 1), C (f_pf a mu g r) * ser (f_gout a mu g r) z = gen (f_lam mu) z * ser g z := by
  unfold f_nout f_pf f_gout at *
  --> h : (if a = 0 ∨ g % 1024 = mu then 0 else g / 1024) = 0 ∨ f_lam mu ≠ f_lam g
  --> ⊢ ∑ r ∈ range ((if a = 0 ∨ g % 1024 = mu then 0 else g / 1024) + 1), C (if a = 0 then 1 / (1 - f_lam mu) else if g % 1024 = mu then 1 else if r < g / 1024 then -1 / (f_lam mu - f_lam g) ^ (r + 1) else 1 / (f_lam mu - f_lam g) ^ r) * ser (if a = 0 then g else if g % 1024 = mu then g + 1024 else if r < g / 1024 then g - 1024 * r else mu + 1024) z = gen (f_lam mu) z * ser g z
  by_cases a0 : a = 0
  --> a0 : a = 0
  · simp [e, a0, gen, ← C_inv]
  --> a0 : ¬a = 0
  by_cases m : g % 1024 = mu
  --> m : g % 1024 = mu
  · simp [a0, ← m, ser, f_lam, pow_succ']
  --> m : ¬g % 1024 = mu
  simp only [a0, m, or_self, if_false] at h ⊢
  --> h : g / 1024 = 0 ∨ f_lam mu ≠ f_lam g
  --> ⊢ ∑ x ∈ range (g / 1024 + 1), C (if x < g / 1024 then -1 / (f_lam mu - f_lam g) ^ (x + 1) else 1 / (f_lam mu - f_lam g) ^ x) * ser (if x < g / 1024 then g - 1024 * x else mu + 1024) z = gen (f_lam mu) z * ser g z
  rw [ser, ← fractions (by interval_cases a <;> simp [e] at a0 ⊢) _ h, sum_range_succ]
  --> ⊢ ∑ x ∈ range (g / 1024), … + C (if g / 1024 < g / 1024 then -1 / (f_lam mu - f_lam g) ^ (g / 1024 + 1) else 1 / (f_lam mu - f_lam g) ^ (g / 1024)) * ser (if g / 1024 < g / 1024 then g - 1024 * (g / 1024) else mu + 1024) z = ∑ i ∈ range (g / 1024), C (-1 / (f_lam mu - f_lam g) ^ (i + 1)) * gen (f_lam g) z ^ (g / 1024 - i) + C (1 / (f_lam mu - f_lam g) ^ (g / 1024)) * gen (f_lam mu) z
  apply congrArg₂
  --> ⊢ ∑ x ∈ range (g / 1024), C (if x < g / 1024 then -1 / (f_lam mu - f_lam g) ^ (x + 1) else 1 / (f_lam mu - f_lam g) ^ x) * ser (if x < g / 1024 then g - 1024 * x else mu + 1024) z = ∑ i ∈ range (g / 1024), C (-1 / (f_lam mu - f_lam g) ^ (i + 1)) * gen (f_lam g) z ^ (g / 1024 - i)
  · exact sum_lt fun r hr => by simp only [if_pos hr, ser, f_lam, Nat.sub_mul_div, Nat.sub_mul_mod (show 1024 * r ≤ g by omega)]
  --> ⊢ C (if g / 1024 < g / 1024 then -1 / (f_lam mu - f_lam g) ^ (g / 1024 + 1) else 1 / (f_lam mu - f_lam g) ^ (g / 1024)) * ser (if g / 1024 < g / 1024 then g - 1024 * (g / 1024) else mu + 1024) z = C (1 / (f_lam mu - f_lam g) ^ (g / 1024)) * gen (f_lam mu) z
  · simp [ser, f_lam, Nat.div_eq_of_lt hm]

theorem has_eq (v w : ℕ) (ha : a < 4) (hm : mu < 1024) (h : f_has c a mu q = 1) :
    ∑ i ∈ range (f_cnt c), C (f_mul a mu q (f_mono (f_c0 c + i))) * mon v w (f_mono (f_c0 c + i)) =
      gen (f_lam mu) (X v ^ (a % 2) * X w ^ (a / 2)) * mon v w q := by
  obtain ⟨h1, h2⟩ := ite_eq_one.1 h
  --> h1 : f_nout a mu (f_mg q a) = 0 ∨ f_lam mu ≠ f_lam (f_mg q a)
  --> h2 : ∀ r < f_nout a mu (f_mg q a) + 1, ∑ i ∈ range (f_cnt c), f_hit a mu q r (f_mono (f_c0 c + i)) = 1
  obtain ⟨m, hm'⟩ : ∃ m : ℕ → ℕ → ℕ, ∀ q i, m q i = if a = i then 0 else f_mg q i := ⟨_, fun _ _ => rfl⟩
  have e (q) : mon v w q = ser (f_mg q a) (X v ^ (a % 2) * X w ^ (a / 2)) * (ser (m q 1) (X v) * ser (m q 2) (X w) * ser (m q 3) (X v * X w)) := by
    interval_cases a <;> simp [hm', mon, show f_mg q 0 = 0 from rfl, show ser 0 = 1 by ext1; simp [ser]] <;> ring
  have lt (q i) : m q i < 65536 := by rw [hm', f_mg, f_code]; /-> ⊢ (if a = i then 0 else if i = 0 then 0 else f_gc (f_mrow q i) % 65536) < 65536 -/ split_ifs <;> omega
  rw [e q, ← mul_assoc, ← pf_eq v w _ ha hm h1 rfl]
  --> ⊢ … = (∑ r ∈ range (f_nout a mu (f_mg q a) + 1), C (f_pf a mu (f_mg q a) r) * ser (f_gout a mu (f_mg q a) r) (X v ^ (a % 2) * X w ^ (a / 2))) * (ser (m q 1) (X v) * ser (m q 2) (X w) * ser (m q 3) (X v * X w))
  simp only [f_mul, map_sum, sum_mul]
  --> ⊢ ∑ x ∈ range (f_cnt c), ∑ i ∈ range (f_nout a mu (f_mg q a) + 1), C (if f_hit a mu q i (f_mono (f_c0 c + x)) = 1 then f_pf a mu (f_mg q a) i else 0) * mon v w (f_mono (f_c0 c + x)) = ∑ i ∈ range (f_nout a mu (f_mg q a) + 1), C (f_pf a mu (f_mg q a) i) * ser (f_gout a mu (f_mg q a) i) (X v ^ (a % 2) * X w ^ (a / 2)) * …
  refine sum_comm.trans (sum_lt fun r hr => Eq.trans ?_ (one_nsmul _))
  --> r : ℕ;  hr : r < f_nout a mu (f_mg q a) + 1
  --> ⊢ ∑ x ∈ range (f_cnt c), C (if f_hit a mu q r (f_mono (f_c0 c + x)) = 1 then f_pf a mu (f_mg q a) r else 0) * mon v w (f_mono (f_c0 c + x)) = 1 • (C (f_pf a mu (f_mg q a) r) * ser (f_gout a mu (f_mg q a) r) (X v ^ (a % 2) * X w ^ (a / 2)) * …)
  conv_rhs => arg 1; rw [← h2 r hr]
  --> ⊢ … = (∑ i ∈ range (f_cnt c), f_hit a mu q r (f_mono (f_c0 c + i))) • …
  refine (sum_lt fun i _ => ?_).trans sum_smul.symm
  --> i : ℕ;  x✝ : i < f_cnt c
  --> ⊢ C (if … = 1 then f_pf a mu (f_mg q a) r else 0) * mon v w (f_mono (f_c0 c + i)) = f_hit a mu q r (f_mono (f_c0 c + i)) • …
  generalize f_mono _ = u
  --> u : ℕ
  --> ⊢ C (if f_hit a mu q r u = 1 then f_pf a mu (f_mg q a) r else 0) * mon v w u = f_hit a mu q r u • …
  simp only [f_hit, ite_eq_one]
  --> ⊢ C (if f_rest a q = f_rest a u ∧ f_mg u a = f_gout a mu (f_mg q a) r then f_pf a mu (f_mg q a) r else 0) * mon v w u = (if f_rest a q = f_rest a u ∧ f_mg u a = f_gout a mu (f_mg q a) r then 1 else 0) • …
  split_ifs with n
  --> n : f_rest a q = f_rest a u ∧ f_mg u a = f_gout a mu (f_mg q a) r
  --> ⊢ C (f_pf a mu (f_mg q a) r) * mon v w u = 1 • …
  · have : m q 1 + m q 2 * 65536 + m q 3 * 4294967296 = m u 1 + m u 2 * 65536 + m u 3 * 4294967296 := by simpa only [f_rest, hm'] using n.1
    have : m q 1 = m u 1 ∧ m q 2 = m u 2 ∧ m q 3 = m u 3 := by have := lt q 1; have := lt q 2; have := lt u 1; have := lt u 2; /-> this✝² : m q 1 < 65536;  this✝¹ : m q 2 < 65536;  this✝ : m u 1 < 65536;  this : m u 2 < 65536 -/ omega
    simp only [e u, n.2, this, one_nsmul, mul_assoc]
  --> n : ¬(f_rest a q = f_rest a u ∧ f_mg u a = f_gout a mu (f_mg q a) r)  ⊢ C 0 * mon v w u = 0 • …
  · simp

theorem lin_sum (F : ℕ → ℕ → Ser) : ∑ k ∈ range c, lin C f s (F k) * G k = lin C f s fun u => ∑ k ∈ range c, F k u * G k := by
  simp only [lin, sum_mul]
  --> ⊢ ∑ k ∈ range c, ∑ x ∈ range (f_slots f s 0), ∑ i ∈ range (f_slots f s 1), (if f_can f s x i = 1 then C (f_wt f s x) * F k (f_to f s x i) else 0) * G k = ∑ x ∈ range (f_slots f s 0), ∑ x_1 ∈ range (f_slots f s 1), if f_can f s x x_1 = 1 then C (f_wt f s x) * ∑ k ∈ range c, F k (f_to f s x x_1) * G k else 0
  exact sum_comm.trans (sum_lt fun i _ => sum_comm.trans (by simp [mul_sum, mul_assoc]))

theorem late_lt (f s h) : f_late f s h < 2 := by unfold f_late; /-> ⊢ (if min 1 (f_ni (f_side f h)) < f_ip (f_st f s h) then 1 else 0) < 2 -/ split <;> simp

def col (p t s : ℕ) : Ser := cellS (f_pv p (f_block p t % 2)) (f_pv p (2 + f_block p t / 2)) (f_cell p t s)

variable [Check] (hf : p / 2 < f_forms)
include hf

theorem lin_congr (hs : s < f_S p) (H : ∀ u < s, (∀ q, q / 2 = p / 2 → f_listed q s u = 1) → F u = G u) : lin C (p / 2) s F = lin C (p / 2) s G :=
  sum_lt fun i hi => sum_lt fun j hj => ite_congr rfl (fun n => by
    --> ⊢ C (f_wt (p / 2) s i) * F (f_to (p / 2) s i j) = C (f_wt (p / 2) s i) * G (f_to (p / 2) s i j)
    obtain ⟨a, -, b, c⟩ := ite_eq_one.1 ((Check.arc _ hf s hs i hi j hj).neg_resolve_left n)
    --> a : f_to (p / 2) s i j < s;  b : f_listed (2 * (p / 2)) s (f_to (p / 2) s i j) = 1
    --> c : f_listed (2 * (p / 2) + 1) s (f_to (p / 2) s i j) = 1
    rw [H _ a fun q e => by obtain rfl | rfl : q = 2 * (p / 2) ∨ q = 2 * (p / 2) + 1 := (by omega); exacts [b, c]]) fun _ => rfl

theorem col_eq (hs : s < f_S p) (h : f_column p t = 1) : col p t s = (if f_zn p s = f_block p t then gain (p / 2) s else 1) *
    ((if f_base p t s = 1 then C (if s = t then 1 else f_kappa (p / 2)) * 1 else 0) + lin C (p / 2) s fun u => if f_use p t s u = 1 then col p t u else 0) := by
  obtain ⟨own, base, H⟩ := ite_eq_one.1 (ite_eq_one.1 h s hs)
  --> own : ∀ i < f_cnt (f_cell p t s), f_own (f_c0 (f_cell p t s) + i) 0 = p ∧ f_own (f_c0 (f_cell p t s) + i) 1 = t ∧ f_own (f_c0 (f_cell p t s) + i) 2 = s
  --> base : f_base p t s ≠ 1 ∨ f_has (f_cell p t s) (f_axis p t s) (f_mu p t s) 0 = 1
  --> H : ∀ i < f_slots (p / 2) s 0, ∀ j < f_slots (p / 2) s 1, f_feeds p t s i j ≠ 1 ∨ f_from (f_cell p t s) (f_axis p t s) (f_mu p t s) (f_cell p t (f_to (p / 2) s i j)) = 1
  have act (h) : f_act (p / 2) s h < 2 := by unfold f_act f_moves; /-> ⊢ (if 0 < f_ip (f_st (p / 2) s h) ∧ f_ip (f_st (p / 2) s h) ≤ f_ni (f_side (p / 2) h) then if f_st (p / 2) s 4 = h ∨ f_st (p / 2) s 4 = 3 then 1 else 0 else 0) < 2 -/ split_ifs <;> simp
  have ha : f_axis p t s < 4 := by have := act (f_sw p); have := act (1 - f_sw p); unfold f_axis f_loop; /-> this✝ : f_act (p / 2) s (f_sw p) < 2;  this : f_act (p / 2) s (1 - f_sw p) < 2  ⊢ (if f_zn p s = f_block p t then 1 else 0) * (f_act (p / 2) s (f_sw p) + 2 * f_act (p / 2) s (1 - f_sw p)) < 4 -/ split <;> omega
  have hm : f_mu p t s < 1024 := by
    have := Check.state _ hf s hs; have := Check.weights; unfold f_mu f_loop f_sg; split_ifs <;> omega
  have e : (if f_zn p s = f_block p t then gain (p / 2) s else 1) = C (f_scale (p / 2) s ^ f_loop p t s) *
      gen (f_lam (f_mu p t s)) (X (f_pv p (f_block p t % 2)) ^ (f_axis p t s % 2) * X (f_pv p (2 + f_block p t / 2)) ^ (f_axis p t s / 2)) := by
    unfold f_mu f_axis f_loop; split_ifs with n
    --> n : f_zn p s = f_block p t
    --> ⊢ gain (p / 2) s = C (f_scale (p / 2) s ^ 1) * gen (f_lam (1 * f_sg (p / 2) s)) (X (f_pv p (f_block p t % 2)) ^ (1 * (f_act (p / 2) s (f_sw p) + 2 * f_act (p / 2) s (1 - f_sw p)) % 2) * X (f_pv p (2 + f_block p t / 2)) ^ (1 * (f_act (p / 2) s (f_sw p) + 2 * f_act (p / 2) s (1 - f_sw p)) / 2))
    · have d {a} (h : a < 2) (b) : (a + 2 * b) % 2 = a ∧ (a + 2 * b) / 2 = b := by omega
      have d' {a} (h : a < 2) : a % 4 = a ∧ (a + 2) % 4 = a + 2 ∧ (a + 2 + 2) % 4 = a := by omega
      simp only [← n, f_zn, one_mul, d (act _), d (late_lt ..), X_pow_eq, monomial_mul_monomial, gain, deg, f_pv, add_comm 2]
      rcases sw_cases p with w | w <;> simp [w, d' (late_lt ..), add_comm (G := ℕ →₀ ℕ)]
    --> n : ¬f_zn p s = f_block p t
    --> ⊢ 1 = C (f_scale (p / 2) s ^ 0) * gen (f_lam (0 * f_sg (p / 2) s)) (X (f_pv p (f_block p t % 2)) ^ (0 * (f_act (p / 2) s (f_sw p) + 2 * f_act (p / 2) s (1 - f_sw p)) % 2) * X (f_pv p (2 + f_block p t / 2)) ^ (0 * (f_act (p / 2) s (f_sw p) + 2 * f_act (p / 2) s (1 - f_sw p)) / 2))
    · simp [gen, f_lam, f_lams, f_rate]
  rw [e, mul_assoc, mul_left_comm]
  --> ⊢ col p t s = gen (f_lam (f_mu p t s)) (X (f_pv p (f_block p t % 2)) ^ (f_axis p t s % 2) * X (f_pv p (2 + f_block p t / 2)) ^ (f_axis p t s / 2)) * (C (f_scale (p / 2) s ^ f_loop p t s) * …)
  unfold col
  --> ⊢ cellS (f_pv p (f_block p t % 2)) (f_pv p (2 + f_block p t / 2)) (f_cell p t s) = … * (… * (… + lin (⇑C) (p / 2) s fun u => if f_use p t s u = 1 then cellS (f_pv p (f_block p t % 2)) (f_pv p (2 + f_block p t / 2)) (f_cell p t u) else 0))
  generalize f_pv p (_ % 2) = v, f_pv p (2 + _) = w
  --> v w : ℕ
  --> ⊢ cellS v w (f_cell p t s) = gen (f_lam (f_mu p t s)) (X v ^ (f_axis p t s % 2) * X w ^ (f_axis p t s / 2)) * (… * (… + lin (⇑C) (p / 2) s fun u => if f_use p t s u = 1 then cellS v w (f_cell p t u) else 0))
  have key {q} := @has_eq _ _ (f_cell p t s) q v w ha hm
  --> key : ∀ {q : ℕ}, f_has (f_cell p t s) (f_axis p t s) (f_mu p t s) q = 1 → ∑ i ∈ range (f_cnt (f_cell p t s)), C (f_mul (f_axis p t s) (f_mu p t s) q (f_mono (f_c0 (f_cell p t s) + i))) * mon v w (f_mono (f_c0 (f_cell p t s) + i)) = gen (f_lam (f_mu p t s)) (X v ^ (f_axis p t s % 2) * X w ^ (f_axis p t s / 2)) * mon v w q
  generalize gen _ (X v ^ _ * _) = γ at key ⊢
  --> γ : Ser;  key : ∀ {q : ℕ}, … → … = γ * mon v w q  ⊢ cellS v w (f_cell p t s) = γ * …
  let R (g : ℕ → ℝ) (S : Ser) := ∑ i ∈ range (f_cnt (f_cell p t s)), C (g i) * mon v w (f_mono (f_c0 (f_cell p t s) + i)) = γ * S
  have mul {g S} (r) (h : R g S) : R (r * g ·) (C r * S) := by simp only [R, map_mul, mul_assoc, ← mul_sum]; /-> ⊢ C r * ∑ i ∈ range (f_cnt (f_cell p t s)), C (g i) * mon v w (f_mono (f_c0 (f_cell p t s) + i)) = γ * (C r * S) -/ rw [h, mul_left_comm]
  have add {g S g' S'} (h : R g S) (h' : R g' S') : R (fun i => g i + g' i) (S + S') := by simp only [R, map_add, add_mul, sum_add_distrib]; /-> ⊢ ∑ x ∈ range (f_cnt (f_cell p t s)), C (g x) * mon v w (f_mono (f_c0 (f_cell p t s) + x)) + ∑ x ∈ range (f_cnt (f_cell p t s)), C (g' x) * mon v w (f_mono (f_c0 (f_cell p t s) + x)) = γ * (S + S') -/ rw [h, h', mul_add]
  have sum {n} {g : ℕ → _} {S : ℕ → _} (h : ∀ k < n, R (g k) (S k)) : R (∑ k ∈ range n, g k ·) (∑ k ∈ range n, S k) := by
    simp only [R, map_sum, sum_mul, mul_sum]; /-> ⊢ ∑ x ∈ range (f_cnt (f_cell p t s)), ∑ i ∈ range n, C (g i x) * mon v w (f_mono (f_c0 (f_cell p t s) + x)) = ∑ i ∈ range n, γ * S i -/ exact sum_comm.trans (sum_lt h)
  have ite {g S n} (h : n = 1 → R g S) : R (if n = 1 then g · else 0) (if n = 1 then S else 0) := by split_ifs with n; /-> h : n✝ = 1 → R g S;  n : n✝ = 1  ⊢ R (fun x => g x) S -/ exacts [h n, by simp [R]]
  have l (F : ℕ → Ser) : (lin C (p / 2) s fun u => if f_use p t s u = 1 then F u else 0) = ∑ i ∈ range _, ∑ j ∈ range _,
      if f_feeds p t s i j = 1 then C (f_wt (p / 2) s i) * F (f_to (p / 2) s i j) else 0 :=
    sum_lt fun i _ => sum_lt fun j _ => by simp only [f_feeds, ite_eq_one, mul_ite, mul_zero, ← ite_and]
  --> l : ∀ (F : ℕ → Ser), (lin (⇑C) (p / 2) s fun u => if f_use p t s u = 1 then F u else 0) = ∑ i ∈ range (f_slots (p / 2) s 0), ∑ j ∈ range (f_slots (p / 2) s 1), if f_feeds p t s i j = 1 then C (f_wt (p / 2) s i) * F (f_to (p / 2) s i j) else 0
  rw [l, cellS, sum_lt fun i hi => by rw [f_co.eq_def, (own i hi).1, (own i hi).2.1, (own i hi).2.2]]
  simp only [← fun c x a mu => sum_serial fun y => if c + y < x ∧ f_rest a (f_mono (c + y)) = f_rest a (f_mono x) then
    f_co (c + y) * f_mul a mu (f_mono (c + y)) (f_mono x) else 0]
  have start {g S} (r) (h : R g S) : ∑ i ∈ _, C (r * g i) * mon v w (f_mono (_ + i)) = γ * (C r * S) := mul r h
  --> start : ∀ {g : ℕ → ℝ} {S : Ser} (r : ℝ), R g S → ∑ i ∈ range (f_cnt (f_cell p t s)), C (r * g i) * mon v w (f_mono (f_c0 (f_cell p t s) + i)) = γ * (C r * S)
  --> ⊢ (long)
  have leaf {q g r} (h : f_has (f_cell p t s) (f_axis p t s) (f_mu p t s) q = 1)
      (e : ∀ i, g i = r * f_mul (f_axis p t s) (f_mu p t s) q (f_mono (f_c0 (f_cell p t s) + i))) : R g (C r * mon v w q) := funext e ▸ mul r (key h)
  have one : mon v w 0 = 1 := by
    have := Check.list.1
    --> this : f_rest 0 0 = 0
    rw [f_rest] at this; rw [mon]; generalize f_mg 0 = m at this ⊢
    --> m : ℕ → ℕ
    --> this : (if 0 = 1 then 0 else m 1) + (if 0 = 2 then 0 else m 2) * 65536 + (if 0 = 3 then 0 else m 3) * 4294967296 = 0
    --> ⊢ ser (m 3) (X v * X w) * ser (m 2) (X w) * ser (m 1) (X v) = 1
    simp only [Nat.add_eq_zero_iff, mul_eq_zero] at this
    --> this : ((if 0 = 1 then 0 else m 1) = 0 ∧ ((if 0 = 2 then 0 else m 2) = 0 ∨ 65536 = 0)) ∧ ((if 0 = 3 then 0 else m 3) = 0 ∨ 4294967296 = 0)
    simp at this
    --> this : (m 1 = 0 ∧ m 2 = 0) ∧ m 3 = 0
    simp [this, ser]
  clear_value R
  with_reducible refine start _ (add (ite fun n => ?_) (sum fun i hi => sum fun j hj => ite fun n => mul _ ?_))
  --> n : f_base p t s = 1
  --> ⊢ R (fun x => … * f_mul (f_axis p t s) (f_mu p t s) 0 (f_mono (f_c0 (f_cell p t s) + x))) (C (if s = t then 1 else f_kappa (p / 2)) * 1)
  · rw [← one]; /-> ⊢ R … (… * mon v w 0) -/ exact leaf (base.neg_resolve_left n) fun _ => rfl
  --> i : ℕ;  hi : i < f_slots (p / 2) s 0;  j : ℕ;  hj : j < f_slots (p / 2) s 1
  --> n : f_feeds p t s i j = 1  ⊢ (long)
  have H := ite_eq_one.1 ((H i hi j hj).neg_resolve_left n)
  --> H : ∀ y < f_cnt (f_cell p t (f_to (p / 2) s i j)), f_c0 (f_cell p t (f_to (p / 2) s i j)) + y < f_c0 (f_cell p t s) ∧ f_has (f_cell p t s) (f_axis p t s) (f_mu p t s) (f_mono (f_c0 (f_cell p t (f_to (p / 2) s i j)) + y)) = 1
  --> ⊢ (long)
  refine sum fun y hy => leaf (H y hy).2 fun x => ?_
  --> y : ℕ;  hy : y < f_cnt (f_cell p t (f_to (p / 2) s i j));  x : ℕ  ⊢ (long)
  simp [(H y hy).1.trans_le (Nat.le_add_right _ x)]
  --> ⊢ ¬f_rest (f_axis p t s) (f_mono (f_c0 (f_cell p t (f_to (p / 2) s i j)) + y)) = f_rest (f_axis p t s) (f_mono (f_c0 (f_cell p t s) + x)) → f_co (f_c0 (f_cell p t (f_to (p / 2) s i j)) + y) = 0 ∨ f_mul (f_axis p t s) (f_mu p t s) (f_mono (f_c0 (f_cell p t (f_to (p / 2) s i j)) + y)) (f_mono (f_c0 (f_cell p t s) + x)) = 0
  simp +contextual [f_mul, f_hit]

/-- The paths from `s` through list `h`, continued by `F`. -/
def via (p h : ℕ) (F : ℕ → Ser) (s : ℕ) : Ser := ∑ i ∈ range (f_nl p h), col p (f_list p h i) s * F (f_list p h i)

theorem list_eq (hh : h < 2) (hi : c < f_nl p h) : f_block p (f_list p h c) = h ∧ f_list p h c < f_S p ∧ f_zn p (f_list p h c) = 3 * h := by
  have := Check.list.2 p (by unfold f_np; omega) h hh c hi
  --> this : f_list p h c < f_S p ∧ f_zn p (f_list p h c) = 3 * h
  rw [f_block, if_neg this.1.ne]; /-> ⊢ min (f_zn p (f_list p h c)) 1 = h ∧ f_list p h c < f_S p ∧ f_zn p (f_list p h c) = 3 * h -/ omega

theorem via_eq (hs : s < f_S p) (hh : h < 2) (F) : via p h F s = (if f_zn p s = h then gain (p / 2) s else 1) * (f_times p h s * F s +
    lin C (p / 2) s fun u => if (if h = 1 then f_exit p s u = 1 else f_zn p s = 0 ∧ f_zn p u = 0) then via p h F u else 0) := by
  rw [via, sum_lt fun i hi => by
    --> i : ℕ;  hi : i < f_nl p h  ⊢ col p (f_list p h i) s * F (f_list p h i) = ?m.84 i
    rewrite [col_eq hf hs (Check.column p (by unfold f_np; omega) h hh i hi).1]; unfold f_use; rw [(list_eq hf hh hi).1, mul_assoc, add_mul],
    ← mul_sum, sum_add_distrib, lin_sum, f_times, Nat.cast_sum, sum_mul]
  refine congrArg _ (congrArg₂ _ ?_ (congrArg _ ?_))
  --> ⊢ ∑ x ∈ range (f_nl p h), (if f_base p (f_list p h x) s = 1 then C (if s = f_list p h x then 1 else f_kappa (p / 2)) * 1 else 0) * F (f_list p h x) = ∑ i ∈ range (f_nl p h), ↑(if s = f_list p h i then 1 else 0) * F s
  · exact sum_lt fun i hi => by simp +contextual [f_base, (list_eq hf hh hi).2.1.ne]
  --> ⊢ (fun u => ∑ k ∈ range (f_nl p h), (if (if h = 1 then f_exit p s u else if f_zn p s = h ∧ f_zn p u = h then 1 else 0) = 1 then col p (f_list p h k) u else 0) * F (f_list p h k)) = …
  · interval_cases h <;> simp [via]

variable (hV : Solves (p / 2) V)
include hV

theorem Solves.early (hs : s < f_S p) (z : f_zn p s < 3) : V s = gain (p / 2) s * lin C (p / 2) s V := by
  rw [hV s hs, if_neg, zero_add]
  --> ⊢ ¬f_st (p / 2) s 4 = 4
  intro e
  --> e : f_st (p / 2) s 4 = 4  ⊢ False
  have := ite_eq_one.1 (Check.state _ hf s hs).1
  simp [e] at this
  --> this : k_no (f_key (p / 2) 0) - f_st (p / 2) s 2 = 0 ∧ f_dn (f_st (p / 2) s 0) = 0 ∧ f_dn (f_st (p / 2) s 1) = 0 ∧ f_late (p / 2) s 0 = 1 ∧ f_late (p / 2) s 1 = 1
  rcases sw_cases p with w | w <;> simp [f_zn, w, this] at z

theorem Solves.last (h : f_column p (f_S p) = 1) (hs : s < f_S p) (z : f_zn p s = 3) : col p (f_S p) s = V s := by
  induction s using Nat.strong_induction_on with | _ s ih =>
  --> ih : ∀ m < s, m < f_S p → f_zn p m = 3 → col p (f_S p) m = V m
  rw [hV s hs, col_eq hf hs h, lin_congr hf hs (G := V) fun u hu L => ?_]
  --> ⊢ (if f_zn p s = f_block p (f_S p) then gain (p / 2) s else 1) * ((if f_base p (f_S p) s = 1 then C (if s = f_S p then 1 else f_kappa (p / 2)) * 1 else 0) + lin (⇑C) (p / 2) s V) = gain (p / 2) s * ((if f_st (p / 2) s 4 = 4 then C (f_kappa (p / 2)) else 0) + lin (⇑C) (p / 2) s V)
  · simp [z, f_block, f_base, hs.ne]
  --> u : ℕ;  hu : u < s;  L : ∀ (q : ℕ), q / 2 = p / 2 → f_listed q s u = 1
  --> ⊢ (if f_use p (f_S p) s u = 1 then col p (f_S p) u else 0) = V u
  suffices f_zn p u = 3 by simp [f_use, f_block, z, this, ih u hu (hu.trans hs)]
  obtain ⟨q, e, w⟩ : ∃ q, q / 2 = p / 2 ∧ (q + p) % 2 = 1 := ⟨p + 1 - 2 * (p % 2), by omega⟩
  have a := (ite_eq_one.1 (L p rfl)).1
  --> a : f_late (p / 2) s (f_sw p) ≤ f_late (p / 2) u (f_sw p)
  have b := (ite_eq_one.1 (L q e)).1
  --> b : f_late (q / 2) s (f_sw q) ≤ f_late (q / 2) u (f_sw q)
  rw [e, show f_sw q = 1 - f_sw p by simp only [f_sw, e]; omega] at b
  --> b : f_late (p / 2) s (1 - f_sw p) ≤ f_late (p / 2) u (1 - f_sw p)
  have := late_lt (p / 2) u
  --> this : ∀ (h : ℕ), f_late (p / 2) u h < 2
  clear * - a b z this; grind [f_zn]

theorem Solves.middle (hs : s < f_S p) (z : f_zn p s < 2) :
    via p 1 V s = if f_zn p s = 1 then V s else lin C (p / 2) s fun u => if f_exit p s u = 1 then V u else 0 := by
  induction s using Nat.strong_induction_on with | _ s ih =>
  --> ih : ∀ m < s, m < f_S p → f_zn p m < 2 → via p 1 V m = if f_zn p m = 1 then V m else lin (⇑C) (p / 2) m fun u => if f_exit p m u = 1 then V u else 0
  have : f_times p 1 s = 0 := sum_eq_zero fun i hi => if_neg fun e => by have := e ▸ list_eq hf one_lt_two (mem_range.1 hi); /-> i : ℕ;  hi : i ∈ range (f_nl p 1);  e : s = f_list p 1 i;  this : f_block p s = 1 ∧ s < f_S p ∧ f_zn p s = 3 * 1  ⊢ False -/ omega
  rw [via_eq hf hs one_lt_two, this, Nat.cast_zero, zero_mul, zero_add, lin_congr hf hs (G := fun u => if f_exit p s u = 1 then V u else 0) fun u hu L =>
    ite_congr (if_pos rfl) (fun e => ?_) fun _ => rfl]
  --> ⊢ ((if f_zn p s = 1 then gain (p / 2) s else 1) * …) = if f_zn p s = 1 then V s else lin (⇑C) (p / 2) s fun u => if f_exit p s u = 1 then V u else 0
  · split_ifs with n
    --> n : f_zn p s = 1
    --> ⊢ (gain (p / 2) s * lin (⇑C) (p / 2) s fun u => if f_exit p s u = 1 then V u else 0) = V s
    · rw [hV.early hf hs (by omega), lin_congr hf hs fun u _ L => ?_]
      --> u : ℕ;  x✝ : u < s;  L : ∀ (q : ℕ), q / 2 = p / 2 → f_listed q s u = 1
      --> ⊢ (if f_exit p s u = 1 then V u else 0) = V u
      refine if_pos (ite_eq_one.2 ?_)
      --> ⊢ f_zn p s < 2 ∧ (f_zn p u = 1 ∨ f_zn p u = 3 ∧ (f_zn p s = 1 ∨ f_tie (p / 2) % 2 = f_sw p))
      have a := (ite_eq_one.1 (L p rfl)).1
      --> a : f_late (p / 2) s (f_sw p) ≤ f_late (p / 2) u (f_sw p)
      have := late_lt (p / 2) u
      --> this : ∀ (h : ℕ), f_late (p / 2) u h < 2
      clear * - a n this; grind [f_zn]
    --> n : ¬f_zn p s = 1
    --> ⊢ (1 * lin (⇑C) (p / 2) s fun u => if f_exit p s u = 1 then V u else 0) = lin (⇑C) (p / 2) s fun u => if f_exit p s u = 1 then V u else 0
    · exact one_mul _
  --> u : ℕ;  hu : u < s;  L : ∀ (q : ℕ), q / 2 = p / 2 → f_listed q s u = 1;  e : f_exit p s u = 1
  --> ⊢ via p 1 V u = V u
  obtain n | ⟨n, -⟩ := (ite_eq_one.1 e).2
  --> n : f_zn p u = 1
  · simp [ih u hu (hu.trans hs), n]
  --> n : f_zn p u = 3
  · simp [via_eq hf (hu.trans hs), n, (((ite_eq_one.1 (L p rfl)).2.neg_resolve_left e).2.neg_resolve_left n), f_exit, lin]

theorem Solves.first (hs : s < f_S p) (z : f_zn p s = 0) : via p 0 (via p 1 V) s =
    gain (p / 2) s * lin C (p / 2) s fun u => (if f_exit p s u = 1 then V u else 0) + if f_zn p u = 0 then via p 0 (via p 1 V) u else 0 := by
  have e (a F G) : a * lin C (p / 2) s F + lin C (p / 2) s G = lin (R := Ser) C (p / 2) s fun u => a * F u + G u := by
    simpa [sum_range_succ, mul_comm] using lin_sum (c := 2) (G := (if · = 0 then a else 1)) (if · = 0 then F else G)
  rw [via_eq hf hs two_pos, hV.middle hf hs (by omega), if_pos z, if_neg (by omega), e, lin_congr hf hs fun u _ L => ?_]
  --> u : ℕ;  x✝ : u < s;  L : ∀ (q : ℕ), q / 2 = p / 2 → f_listed q s u = 1
  --> ⊢ ((↑(f_times p 0 s) * if f_exit p s u = 1 then V u else 0) + if if 0 = 1 then f_exit p s u = 1 else f_zn p s = 0 ∧ f_zn p u = 0 then via p 0 (via p 1 V) u else 0) = …
  have := (ite_eq_one.1 (L p rfl)).2
  --> this : f_exit p s u ≠ 1 ∨ (f_zn p s ≠ 0 ∨ f_times p 0 s = 1) ∧ (f_zn p u ≠ 3 ∨ f_times p 1 u = 1)
  rcases this with e | ⟨e | e, -⟩ <;> simp [e, z]
  --> e : f_zn p s ≠ 0
  --> ⊢ (if f_exit p s u = 1 then ↑(f_times p 0 s) * V u else 0) = if f_exit p s u = 1 then V u else 0
  omega

theorem Solves.part : partS p = via p 0 (via p 1 V) (f_S p - 1) := by
  simp only [partS, via, mul_sum]
  --> ⊢ ∑ x ∈ range (f_nl p 1), ∑ i ∈ range (f_nl p 0), cellS (f_pv p 1) (f_pv p 3) (f_cell p (f_S p) (f_list p 1 x)) * (cellS (f_pv p 0) (f_pv p 2) (f_cell p (f_list p 0 i) (f_S p - 1)) * cellS (f_pv p 1) (f_pv p 2) (f_cell p (f_list p 1 x) (f_list p 0 i))) = ∑ i ∈ range (f_nl p 0), ∑ i_1 ∈ range (f_nl p 1), col p (f_list p 0 i) (f_S p - 1) * (col p (f_list p 1 i_1) (f_list p 0 i) * V (f_list p 1 i_1))
  refine sum_comm.trans (sum_lt fun i hi => sum_lt fun j hj => ?_)
  --> i : ℕ;  hi : i < f_nl p 0;  j : ℕ;  hj : j < f_nl p 1
  --> ⊢ cellS (f_pv p 1) (f_pv p 3) (f_cell p (f_S p) (f_list p 1 j)) * (… * cellS (f_pv p 1) (f_pv p 2) (f_cell p (f_list p 1 j) (f_list p 0 i))) = col p (f_list p 0 i) (f_S p - 1) * (col p (f_list p 1 j) (f_list p 0 i) * V (f_list p 1 j))
  obtain ⟨a, b, c⟩ := list_eq hf one_lt_two hj
  --> a : f_block p (f_list p 1 j) = 1;  b : f_list p 1 j < f_S p;  c : f_zn p (f_list p 1 j) = 3 * 1
  rw [← hV.last hf (by simpa using (Check.column p (by unfold f_np; omega) 1 one_lt_two 0 (by omega)).2) b c]
  --> ⊢ … = col p (f_list p 0 i) (f_S p - 1) * (col p (f_list p 1 j) (f_list p 0 i) * col p (f_S p) (f_list p 1 j))
  simp only [col, a, list_eq hf two_pos hi]
  --> ⊢ … = cellS (f_pv p (0 % 2)) (f_pv p (2 + 0 / 2)) (f_cell p (f_list p 0 i) (f_S p - 1)) * (cellS (f_pv p (1 % 2)) (f_pv p (2 + 1 / 2)) (f_cell p (f_list p 1 j) (f_list p 0 i)) * cellS (f_pv p (f_block p (f_S p) % 2)) (f_pv p (2 + f_block p (f_S p) / 2)) (f_cell p (f_S p) (f_list p 1 j)))
  simp [f_block]; /-> ⊢ … = cellS (f_pv p 0) (f_pv p 2) … * (cellS (f_pv p 1) (f_pv p 2) … * cellS (f_pv p 1) (f_pv p 3) (f_cell p (f_S p) (f_list p 1 j))) -/ ring

omit hf hV in
theorem Solves.total (hf : f < f_forms) (hV : Solves f V) : V (f_states f - 1) = ∑ h ∈ range 2, partS (2 * f + h) := by
  have e {h} (hh : h < 2) : (2 * f + h) / 2 = f := by omega
  rw [sum_lt fun h hh => by rw [Solves.part (V := V) (by omega) (by rwa [e hh]), f_S, e hh]]
  --> ⊢ V (f_states f - 1) = ∑ i ∈ range 2, via (2 * f + i) 0 (via (2 * f + i) 1 V) (f_states f - 1)
  obtain ⟨o, -, -, -, n, r, -⟩ := Check.form f hf
  --> o : f_key f 0 < k_ops;  n : 0 < f_states f
  --> r : ∀ h < 2, f_st f (f_states f - 1) h = f_root (f_side f h)
  have z (h) (hh : h < 2) : f_late f (f_states f - 1) h = 0 := by simp [f_late, r h hh, (Check.root (f_side f h) (by unfold f_side; omega)).2.1]
  have hs := Nat.sub_one_lt n.ne'
  --> hs : f_states f - 1 < f_states f
  generalize f_states f - 1 = s at z hs
  --> s : ℕ;  z : ∀ h < 2, f_late f s h = 0;  hs : s < f_states f
  --> ⊢ V s = ∑ i ∈ range 2, via (2 * f + i) 0 (via (2 * f + i) 1 V) s
  induction s using Nat.strong_induction_on with | _ s ih =>
  --> ih : ∀ m < s, (∀ h < 2, f_late f m h = 0) → m < f_states f → V m = ∑ i ∈ range 2, via (2 * f + i) 0 (via (2 * f + i) 1 V) m
  have Z {h} (hh : h < 2) : f_zn (2 * f + h) s = 0 := by rw [f_zn, e hh, z (f_sw _) (Nat.mod_lt _ two_pos), z _ (by omega)]
  have E := @Solves.early (2 * f + 0) s V _
  --> E : (2 * f + 0) / 2 < f_forms → Solves ((2 * f + 0) / 2) V → s < f_S (2 * f + 0) → f_zn (2 * f + 0) s < 3 → V s = gain ((2 * f + 0) / 2) s * lin (⇑C) ((2 * f + 0) / 2) s V
  have L := @lin_congr (2 * f + 0) s
  --> L : ∀ {F G : ℕ → Ser} [Check], (2 * f + 0) / 2 < f_forms → s < f_S (2 * f + 0) → (∀ u < s, (∀ (q : ℕ), q / 2 = (2 * f + 0) / 2 → f_listed q s u = 1) → F u = G u) → lin (⇑C) ((2 * f + 0) / 2) s F = lin (⇑C) ((2 * f + 0) / 2) s G
  rw [f_S, e two_pos] at E L
  --> E : f < f_forms → Solves f V → s < f_states f → f_zn (2 * f + 0) s < 3 → V s = gain f s * lin (⇑C) f s V
  --> L : ∀ {F G : ℕ → Ser} [Check], f < f_forms → s < f_states f → (∀ u < s, (∀ (q : ℕ), q / 2 = f → f_listed q s u = 1) → F u = G u) → lin (⇑C) f s F = lin (⇑C) f s G
  rw [sum_lt fun h hh => by rw [Solves.first (by omega) (by rwa [e hh]) (by rwa [f_S, e hh]) (Z hh), e hh, ← mul_one (lin ..)],
    ← mul_sum, lin_sum, E hf hV hs (by rw [Z two_pos]; simp), L hf hs fun u hu _ => ?_]
  --> u : ℕ;  hu : u < s;  x✝ : ∀ (q : ℕ), q / 2 = f → f_listed q s u = 1
  --> ⊢ V u = ∑ k ∈ range 2, ((if f_exit (2 * f + k) s u = 1 then V u else 0) + if f_zn (2 * f + k) u = 0 then via (2 * f + k) 0 (via (2 * f + k) 1 V) u else 0) * 1
  have ih := fun a b => ih u hu (fun h _ => by interval_cases h; exacts [a, b]) (hu.trans hs)
  --> ih : f_late f u 0 = 0 → f_late f u 1 = 0 → V u = ∑ i ∈ range 2, via (2 * f + i) 0 (via (2 * f + i) 1 V) u
  have w : f_sw (2 * f + 1) = 1 - f_sw (2 * f + 0) := by simp only [f_sw, e two_pos, e one_lt_two]; /-> ⊢ (f_swap f + (2 * f + 1)) % 2 = 1 - (f_swap f + (2 * f + 0)) % 2 -/ omega
  simp only [sum_range_succ, f_exit, Z two_pos, Z one_lt_two, ite_eq_one] at ih ⊢
  --> ih : f_late f u 0 = 0 → f_late f u 1 = 0 → V u = ∑ i ∈ range 0, … + via (2 * f + 0) 0 (via (2 * f + 0) 1 V) u + via (2 * f + 1) 0 (via (2 * f + 1) 1 V) u
  --> ⊢ (long)
  simp only [f_zn, w, e two_pos, e one_lt_two]
  have := late_lt f u 0
  --> this : f_late f u 0 < 2  ⊢ (long)
  have := late_lt f u 1
  --> this : f_late f u 1 < 2  ⊢ (long)
  rcases sw_cases (2 * f + 0) with w | w <;> simp only [w, Nat.reduceSub] <;> interval_cases f_late f u 0 <;> interval_cases f_late f u 1 <;>
    rcases (f_tie f).mod_two_eq_zero_or_one with t | t <;> simp [t, ih]

end

end Form
end

section -- Form.Window
namespace Form

open Numerics Finset Circ MvPowerSeries MvPowerSeries.WithPiTopology
open scoped ENNReal
open Slice (dot dot2)

noncomputable section

def root : List ℕ → List ℕ → ℝ := tensor fun k n => f_sx ^ (f_m k * n)

def skinds (e : ℕ) : List ℕ := (List.range (f_ni e)).map fun j => f_ik e (j + 1)

/-- The kernel of side `e`, between functions scaled by `root`. -/
def kern (e : ℕ) (i o : List ℕ) : ℝ := (f_x / (1 - f_x)) ^ (k_ypow (e / 2) * (1 - e % 2)) / (root (skinds e) i * root (okinds (e / 2)) o) * (ker e i o).toReal

def wt1 (f j n : ℕ) : ℝ := if f_cut f j < n then ∑ i ∈ range (f_terms (f_key f (j + 2))), f_pick f j i * rate f j i ^ (n - f_cut f j) else 0

def weight (f : ℕ) : List ℕ → ℝ := tensor (wt1 f) (List.range (k_no (f_key f 0)))

def spot (h : ℕ) (i : List ℕ) : ℕ →₀ ℕ := .single (2 * h) (i.getD 0 0) + .single (2 * h + 1) (i.getD 1 0)

def bas (k l n : ℕ) : ℝ := f_e k l (f_off k + n)

def fn (ks : List ℕ) (x : ℕ → ℕ → ℝ) (l : List ℕ) : ℝ := dot2 x fun i j => bas (ks.getD 0 f_nk) (l.getD 0 0) i * bas (ks.getD 1 f_nk) (l.getD 1 0) j

def bil (f : ℕ) (y x : ℕ → ℕ → ℝ) : ℝ := dot2 y fun i j => dot2 x (F0 f_val f i j)

def decay (f zs v n : ℕ) : ℝ := if f_pub (f_kind f v) (f_z zs v) n = 1 then 1 / f_theta (f_key f 1 / 2) ^ n else 0

def Small (f zs a b : ℕ) (X : ℝ) (x : ℕ → ℕ → ℝ) : Prop := 0 ≤ X ∧ ∀ i < 64, ∀ j < 64, |x i j| ≤ X * (decay f zs a i * decay f zs b j)

def triple (f : ℕ) (x y : ℕ → ℕ → ℝ) (z : List ℕ × List ℕ × List ℕ) : ℝ :=
  weight f z.1 * (kern (f_side f 0) z.2.1 z.1 * fn (skinds (f_side f 0)) x z.2.1 * (kern (f_side f 1) z.2.2 z.1 * fn (skinds (f_side f 1)) y z.2.2))

theorem dot2_comm (x y : ℕ → ℕ → ℝ) : dot2 x y = dot2 y x := by simp only [dot2, dot, mul_comm]

theorem mul_dot2 (x y) (r : ℝ) : r * dot2 x y = dot2 x (r * y · ·) := by simp only [dot2, dot, mul_sum, mul_left_comm]

theorem sum_dot2 (x s) (y : ℕ → ℕ → ℕ → ℝ) : ∑ h ∈ s, dot2 x (y h) = dot2 x (∑ h ∈ s, y h · ·) := by simp only [dot2, dot, mul_sum, sum_comm (s := s)]

theorem skinds_even (op) : skinds (2 * op) = ikinds op := by simp +contextual [skinds, ikinds, f_ni, f_ik, Nat.not_le_of_lt]

theorem skinds_odd (op) : skinds (2 * op + 1) = okinds op := by simp +contextual [skinds, okinds, f_ni, f_ik, Nat.not_le_of_lt, Nat.mul_add_div]

theorem skinds_get (e j) : (skinds e).getD j f_nk = f_ik e (j + 1) := by by_cases h : j < f_ni e <;> simp [skinds, h]; /-> h : ¬j < f_ni e  ⊢ f_nk = f_ik e (j + 1) -/ simp [f_ik, not_lt.1 h]

theorem side_div (f) {h} (hh : h < 2) : f_side f h / 2 = f_key f 0 ∧ f_side f h % 2 = min (f_key f 1) h := by unfold f_side; /-> ⊢ (2 * f_key f 0 + min (f_key f 1) h) / 2 = f_key f 0 ∧ (2 * f_key f 0 + min (f_key f 1) h) % 2 = min (f_key f 1) h -/ omega

theorem theta_pos (k) : 0 < f_theta k := by unfold f_theta; /-> ⊢ 0 < if k = 0 then 1.7 else 1 -/ positivity

theorem decay_nonneg (f zs v n) : 0 ≤ decay f zs v n := ite_nonneg (by positivity [theta_pos (f_key f 1 / 2)]) le_rfl

variable [Check] {f e zs a b : ℕ} {i o : List ℕ} {X Y : ℝ} {x y : ℕ → ℕ → ℝ}

theorem root_nonneg (ks l) : 0 ≤ root ks l := tensor_nonneg (by simp [le_of_lt])

theorem root_ne (h : i.length = o.length) : root i o ≠ 0 := by induction i generalizing o <;> cases o <;> simp_all [root, sx_pos.ne']

theorem kern_nonneg (e i o) : 0 ≤ kern e i o := by unfold kern; /-> ⊢ 0 ≤ (f_x / (1 - f_x)) ^ (k_ypow (e / 2) * (1 - e % 2)) / (root (skinds e) i * root (okinds (e / 2)) o) * (ker e i o).toReal -/ positivity [y_pos, root_nonneg (skinds e) i, root_nonneg (okinds (e / 2)) o]

theorem ker_length (he : e < 2 * k_ops) (h : ker e i o ≠ 0) : i.length = f_ni e := by
  obtain ⟨n, hn, h⟩ := exists_ne_zero_of_sum_ne_zero h
  --> n : ℕ;  hn : n ∈ range (f_words e)
  --> h : wordKer f_x (List.map (f_letter e n) (List.range (f_wlen e n))) i o ≠ 0
  obtain ⟨s, h⟩ := not_forall.1 (mt ENNReal.tsum_eq_zero.2 h)
  --> s : List ℕ
  --> h : ¬(if (gaps 0 … s).tail = i ∧ (gaps 1 (List.map (f_letter e n) (List.range (f_wlen e n))) s).tail = o then tensor (stretch f_x) (List.map (f_letter e n) (List.range (f_wlen e n))).dropLast s else 0) = 0
  simp [← (ite_ne_right_iff.1 h).1.1, length_gaps, countP_range, -Nat.testBit_zero, Nat.toNat_testBit, (Check.root e he).2.2.2.2.1 n (mem_range.1 hn)]

theorem kern_id (h : weight f o ≠ 0) : kern (2 * f_key f 0 + 1) i o = if i = o then 1 else 0 := by
  have P : (okinds (f_key f 0)).Forall₂ (fun _ n => n ≠ 0) o :=
    List.forall₂_map_left_iff.2 ((tensor_ne_zero h).imp fun _ _ h => Nat.ne_zero_of_lt (ite_ne_right_iff.1 h).1)
  --> P : List.Forall₂ (fun x n => n ≠ 0) (okinds (f_key f 0)) o
  generalize f_key f 0 = op at P
  --> op : ℕ;  P : List.Forall₂ (fun x n => n ≠ 0) (okinds op) o
  --> ⊢ kern (2 * op + 1) i o = if i = o then 1 else 0
  have m (k) : (3 + 4 * f_m k) % 16 = 3 + 4 * f_m k := by have := Data.kind k; unfold f_m f_nk; /-> this : k < k_kinds → 0 < k_off k ∧ k_off k < 4 ∧ k_m k < 4  ⊢ (3 + 4 * if k < k_kinds then k_m k else 0) % 16 = 3 + 4 * if k < k_kinds then k_m k else 0 -/ split <;> omega
  have w : (List.range (f_wlen (2 * op + 1) 0)).map (f_letter (2 * op + 1) 0) = (skinds (2 * op + 1)).map (3 + 4 * f_m ·) ++ [3] := by
    simp [f_wlen, f_letter, skinds, List.range_succ, m]; /-> ⊢ f_m (f_ik (2 * op + 1) (f_ni (2 * op + 1) + 1)) = 0 -/ simp [f_ik, f_m]
  rw [kern, ker, show f_words _ = 1 from if_neg (by omega), sum_range_one, w, skinds_odd, show (2 * op + 1) / 2 = op by omega]
  --> ⊢ (f_x / (1 - f_x)) ^ (k_ypow op * (1 - (2 * op + 1) % 2)) / (root (okinds op) i * root (okinds op) o) * (wordKer f_x (List.map (fun x => 3 + 4 * f_m x) (okinds op) ++ [3]) i o).toReal = if i = o then 1 else 0
  generalize okinds op = ks at P
  --> ks : List ℕ;  P : List.Forall₂ (fun x n => n ≠ 0) ks o
  --> ⊢ … / (root ks i * root ks o) * (wordKer f_x (List.map (fun x => 3 + 4 * f_m x) ks ++ [3]) i o).toReal = if i = o then 1 else 0
  clear w h m
  have G (d) (hd : d < 2) (s : List ℕ) (h : ks.length = s.length) : gaps d (ks.map (3 + 4 * f_m ·) ++ [3]) s = 0 :: s := by
    clear P
    induction ks generalizing s <;> cases s <;> simp at h <;> simp only [List.map, List.nil_append, List.cons_append] <;>
      rw [gaps_cons, mark, if_neg (by interval_cases d <;> omega)] <;> simp [gaps, *]
  have T : (tensor (stretch f_x) (ks.map (3 + 4 * f_m ·)) o).toReal = root ks o * root ks o := by
    clear G
    induction P <;> simp_all [root, stretch, x_pos.le, Nat.add_mul_div_left]
    --> a✝¹ : ¬b✝ = 0;  a✝ : List.Forall₂ (fun x n => ¬n = 0) l₁✝ l₂✝
    --> a_ih✝ : (tensor (stretch f_x) (List.map (fun x => 3 + 4 * f_m x) l₁✝) l₂✝).toReal = tensor (fun k n => f_sx ^ (f_m k * n)) l₁✝ l₂✝ * tensor (fun k n => f_sx ^ (f_m k * n)) l₁✝ l₂✝
    --> ⊢ f_x ^ (f_m a✝² * b✝) * (tensor (fun k n => f_sx ^ (f_m k * n)) l₁✝ l₂✝ * tensor (fun k n => f_sx ^ (f_m k * n)) l₁✝ l₂✝) = f_sx ^ (f_m a✝² * b✝) * tensor (fun k n => f_sx ^ (f_m k * n)) l₁✝ l₂✝ * (f_sx ^ (f_m a✝² * b✝) * tensor (fun k n => f_sx ^ (f_m k * n)) l₁✝ l₂✝)
    rw [← show f_sx ^ 2 = f_x from Real.sq_sqrt x_pos.le]; /-> ⊢ (f_sx ^ 2) ^ (f_m a✝² * b✝) * … = … -/ ring
  rw [wordKer, List.dropLast_concat, tsum_eq_single o fun s hs => ?_]
  --> ⊢ … * (if (gaps 0 … o).tail = i ∧ (gaps 1 (List.map (fun x => 3 + 4 * f_m x) ks ++ [3]) o).tail = o then tensor (stretch f_x) (List.map (fun x => 3 + 4 * f_m x) ks) o else 0).toReal = if i = o then 1 else 0
  · by_cases e : i = o <;> simp [G, P.length_eq, e, Ne.symm, T, root_ne, -mul_inv_rev]
  --> s : List ℕ;  hs : s ≠ o
  --> ⊢ (if (gaps 0 … s).tail = i ∧ (gaps 1 (List.map (fun x => 3 + 4 * f_m x) ks ++ [3]) s).tail = o then tensor (stretch f_x) (List.map (fun x => 3 + 4 * f_m x) ks) s else 0) = 0
  · by_cases e : ks.length = s.length <;> simp [G, tensor_eq_zero, e, hs]

theorem Small.sums {α k M} {A : ℕ → ℕ → ℝ} {F : ℕ → ℕ → α → ℝ} {G : ℕ → ℕ → ℝ} (h : Small f zs a b X x) (hM : 0 ≤ M) (hA : ∀ v n, 0 < A v n)
    (H : ∀ i j, decay f zs a i ≠ 0 → decay f zs b j ≠ 0 → Sums k (M * (A a i * A b j)) (F i j) (G i j)) :
    Sums k (M * X * (dot (decay f zs a) (A a) * dot (decay f zs b) (A b))) (fun z => dot2 x (F · · z)) (dot2 x G) := by
  rw [dot, dot, sum_mul_sum]; simp only [mul_sum]
  --> ⊢ Sums k (∑ x ∈ range 64, ∑ i ∈ range 64, M * X * (decay f zs a x * A a x * (decay f zs b i * A b i))) … (dot2 x G)
  refine .sum fun i hi => .sum fun j hj => ?_
  --> i : ℕ;  hi : i ∈ range 64;  j : ℕ;  hj : j ∈ range 64
  --> ⊢ Sums k (M * X * (decay f zs a i * A a i * (decay f zs b j * A b j))) (fun z => x i j * (fun x1 x2 => F x1 x2 z) i j) (x i j * G i j)
  have le := h.2 i (mem_range.1 hi) j (mem_range.1 hj)
  --> le : |x i j| ≤ X * (decay f zs a i * decay f zs b j)
  refine (Sums.smul _ fun n => H i j (fun z => n ?_) fun z => n ?_).mono le_rfl (by linarith [mul_le_mul_of_nonneg_right le (mul_nonneg hM (mul_pos (hA a i) (hA b j)).le)]) <;>
    simpa [z] using le

variable (hf : f < f_forms)
include hf

theorem weight_nonneg (o) : 0 ≤ weight f o := tensor_nonneg fun j hj n => ite_nonneg (sum_nonneg fun i hi => by
  --> ⊢ 0 ≤ f_pick f j i * rate f j i ^ (n - f_cut f j)
  obtain ⟨a, b⟩ := term_pos (class_lt hf (List.mem_range.1 hj)) hi; unfold f_pick rate; positivity) le_rfl

theorem outs_side {h} (hh : h < 2) (g) : outs (unit f h) (f_st f (f_states f - 1) h) g =
    ∑' i, monomial (spot h i) (‖f_x / (1 - f_x) / root (skinds (f_side f h)) i‖ₑ * ker (f_side f h) i g) := by
  obtain ⟨o, -, -, -, -, r, -⟩ := Check.form f hf
  --> o : f_key f 0 < k_ops;  r : ∀ h < 2, f_st f (f_states f - 1) h = f_root (f_side f h)
  have he : f_side f h < 2 * k_ops := by unfold f_side; /-> ⊢ 2 * f_key f 0 + min (f_key f 1) h < 2 * k_ops -/ omega
  have n : f_ni (f_side f h) < 3 := by rw [f_ni, (side_div f hh).1]; /-> ⊢ (if f_side f h % 2 = 0 then k_ni (f_key f 0) else k_no (f_key f 0)) < 3 -/ split <;> simp [Data.op _ o]
  rw [r h hh, outs_root _ he (by simp [unit, f_ik, f_m]) (by simp [unit, f_ik, f_m]), Ext.mul_tsum]
  --> ⊢ ∑' (z : List ℕ), mo 0 (f_x / (1 - f_x)) * (C (ker (f_side f h) z g) * powers (unit f h) 1 z) = …
  refine tsum_congr fun i => ?_
  --> i : List ℕ  ⊢ mo 0 (f_x / (1 - f_x)) * (C (ker (f_side f h) i g) * powers (unit f h) 1 i) = …
  by_cases z : ker (f_side f h) i g = 0
  --> z : ker (f_side f h) i g = 0
  · simp [z]
  --> z : ¬ker (f_side f h) i g = 0
  have l := ker_length he z
  --> l : i.length = f_ni (f_side f h)
  suffices powers (unit f h) 1 i = mo (spot h i) (root (skinds (f_side f h)) i)⁻¹ by
    --> this : powers (unit f h) 1 i = mo (spot h i) (root (skinds (f_side f h)) i)⁻¹
    rw [this, mul_comm (C _), ← mul_assoc, mo_mul, ← monomial_zero_eq_C, mo, monomial_mul_monomial, zero_add, add_zero]; /-> ⊢ (monomial (spot h i)) (‖f_x / (1 - f_x) * (root (skinds (f_side f h)) i)⁻¹‖ₑ * ker (f_side f h) i g) = … -/ rfl
  rcases i with _ | ⟨a, _ | ⟨b, _ | _⟩⟩ <;> simp +arith [← l] at n <;> simp [powers, unit, ← l, spot, root, skinds, List.range_succ, mo_pow, mo_mul, ← pow_mul, mul_comm]

theorem push_worth : (∀ o i j, weight f o ≠ 0 → ker (f_side f 0) i o * ker (f_side f 1) j o ≠ ⊤) ∧
    Push (fun z : _ × _ × _ => weight f z.1 * (kern (f_side f 0) z.2.1 z.1 * kern (f_side f 1) z.2.2 z.1)) (fun z => spot 0 z.2.1 + spot 1 z.2.2)
      (∑ h ∈ range 2, partS (2 * f + h)) := by
  obtain ⟨op, -, -, -, n, -, s2, s3⟩ := Check.form f hf
  --> op : f_key f 0 < k_ops;  n : 0 < f_states f;  s2 : f_st f (f_states f - 1) 2 = 0
  --> s3 : f_st f (f_states f - 1) 3 = f_cut f 0 + 2
  have w (o n ph) (h : ph + n = k_no (f_key f 0)) : wts f ph (f_cut f ph + 2) o =
      tensor (wt1 f) (List.range' ph n) o * f_kappa f / root ((List.range' ph n).map (f_ko f)) o ^ 2 := by
    clear * - h
    induction n generalizing ph o with
    --> h : ph + 0 = k_no (f_key f 0)
    --> ⊢ wts f ph (f_cut f ph + 2) o = tensor (wt1 f) (List.range' ph 0) o * f_kappa f / root (List.map (f_ko f) (List.range' ph 0)) o ^ 2
    | zero => cases o <;> simp [wts, ← h, root]
    --> ih : ∀ (o : List ℕ) (ph : ℕ), ph + n = k_no (f_key f 0) → wts f ph (f_cut f ph + 2) o = tensor (wt1 f) (List.range' ph n) o * f_kappa f / root (List.map (f_ko f) (List.range' ph n)) o ^ 2
    --> h : ph + (n + 1) = k_no (f_key f 0)
    --> ⊢ wts f ph (f_cut f ph + 2) o = tensor (wt1 f) (List.range' ph (n + 1)) o * f_kappa f / root (List.map (f_ko f) (List.range' ph (n + 1))) o ^ 2
    | succ n ih => cases o <;> simp [wts, ← h, root, List.range', ih _ (ph + 1) (by omega), wt1]; split <;> ring
  replace w (o) : wts f 0 (f_cut f 0 + 2) o = weight f o * f_kappa f / root (okinds (f_key f 0)) o ^ 2 := by
    rw [w o _ 0 (zero_add _), ← List.range_eq_range', ← skinds_odd, skinds, f_ni, if_neg (by omega), Nat.mul_add_div two_pos]; /-> ⊢ tensor (wt1 f) (List.range (k_no (f_key f 0))) o * f_kappa f / root (List.map (f_ko f) (List.range (k_no (f_key f 0)))) o ^ 2 = weight f o * f_kappa f / root (List.map (fun j => f_ik (2 * f_key f 0 + 1) (j + 1)) (List.range (k_no (f_key f 0 + 1 / 2)))) o ^ 2 -/ rfl
  let r (h i) := f_x / (1 - f_x) / root (skinds (f_side f h)) i
  have E : worth f (f_states f - 1) = ∑' (o) (j) (i), monomial (spot 0 i + spot 1 j) (‖wts f 0 (f_cut f 0 + 2) o * (r 0 i * r 1 j)‖ₑ * (ker (f_side f 0) i o * ker (f_side f 1) j o)) := by
    simp only [worth, joint, s2, s3, outs_side hf two_pos, outs_side hf one_lt_two, Ext.mul_tsum]
    --> ⊢ ∑' (g : List ℕ) (z : List ℕ), mo 0 (wts f 0 (f_cut f 0 + 2) g) * ((∑' (i : List ℕ), (monomial (spot 0 i)) (‖f_x / (1 - f_x) / root (skinds (f_side f 0)) i‖ₑ * ker (f_side f 0) i g)) * (monomial (spot 1 z)) (‖f_x / (1 - f_x) / root (skinds (f_side f 1)) z‖ₑ * ker (f_side f 1) z g)) = …
    simp only [Ext.mul_tsum, Ext.tsum_mul, mo, monomial_mul_monomial, zero_add, enorm_mul, r, mul_assoc, mul_left_comm (ker ..)]
  replace E (c) := congr(coeff c $E)
  --> E : ∀ (c : ℕ →₀ ℕ), (coeff c) (worth f (f_states f - 1)) = (coeff c) (∑' (o : List ℕ) (j : List ℕ) (i : List ℕ), …)
  simp only [Ext.comm fun j i => monomial (spot 0 i + spot 1 j) _, Ext.coeff_tsum, coeff_monomial, ← ENNReal.tsum_prod, w] at E
  --> E : ∀ (c : ℕ →₀ ℕ), … = ∑' (p : List ℕ × List ℕ × List ℕ), if c = spot 0 p.2.1 + spot 1 p.2.2 then ‖weight f p.1 * f_kappa f / root (okinds (f_key f 0)) p.1 ^ 2 * (r 0 p.2.1 * r 1 p.2.2)‖ₑ * (ker (f_side f 0) p.2.1 p.1 * ker (f_side f 1) p.2.2 p.1) else 0
  have F := (mem_same.1 (same_worth hf (Nat.sub_one_lt n.ne'))).1
  --> F : ∀ (a : ℕ →₀ ℕ), (coeff a) (worth f (f_states f - 1)) ≠ ∞
  have y := y_pos
  --> y : 0 < f_x / (1 - f_x)
  have k : 0 < f_kappa f := by unfold f_kappa; /-> ⊢ 0 < (f_x / (1 - f_x)) ^ (k_ypow (f_key f 0) * (2 - min (f_key f 1) 1)) / (f_x / (1 - f_x)) ^ 2 -/ positivity
  refine ⟨fun o i j h t => ENNReal.ne_top_of_tsum_ne_top (E _ ▸ F (spot 0 i + spot 1 j)) (o, i, j) ?_, fun c => ?_⟩
  --> o i j : List ℕ;  h : weight f o ≠ 0;  t : ker (f_side f 0) i o * ker (f_side f 1) j o = ∞
  --> ⊢ (if spot 0 i + spot 1 j = spot 0 (o, i, j).2.1 + spot 1 (o, i, j).2.2 then ‖weight f (o, i, j).1 * f_kappa f / root (okinds (f_key f 0)) (o, i, j).1 ^ 2 * (r 0 (o, i, j).2.1 * r 1 (o, i, j).2.2)‖ₑ * (ker (f_side f 0) (o, i, j).2.1 (o, i, j).1 * ker (f_side f 1) (o, i, j).2.2 (o, i, j).1) else 0) = ∞
  · have R {h i} (z : ker (f_side f h) i o ≠ 0) (hh : h < 2) : r h i ≠ 0 := div_ne_zero y.ne' (root_ne (by simp [skinds, ker_length (by unfold f_side; omega) z]))
    obtain ⟨a, b⟩ := mul_ne_zero_iff.1 (t.trans_ne ENNReal.top_ne_zero)
    --> a : ker (f_side f 0) i o ≠ 0;  b : ker (f_side f 1) j o ≠ 0
    simp [t, h, k.ne', R a, R b, root_ne, okinds, ← (tensor_ne_zero h).length_eq]
  --> c : ℕ →₀ ℕ
  --> ⊢ HasSum (fun z => if … z = c then (fun z => weight f z.1 * (kern (f_side f 0) z.2.1 z.1 * kern (f_side f 1) z.2.2 z.1)) z else 0) ((coeff c) (∑ h ∈ range 2, partS (2 * f + h)))
  rw [← Solves.total (V := fun s => re (worth f s)) hf fun s hs => (mem_same.1 (same_worth hf hs)).2]
  --> ⊢ HasSum … ((coeff c) (re (worth f (f_states f - 1))))
  replace F := E c ▸ F c
  --> F : (∑' (p : List ℕ × List ℕ × List ℕ), if c = spot 0 p.2.1 + spot 1 p.2.2 then ‖weight f p.1 * f_kappa f / root (okinds (f_key f 0)) p.1 ^ 2 * (r 0 p.2.1 * r 1 p.2.2)‖ₑ * (ker (f_side f 0) p.2.1 p.1 * ker (f_side f 1) p.2.2 p.1) else 0) ≠ ∞
  rw [show coeff c (re _) = _ from congrArg ENNReal.toReal (E c), ENNReal.tsum_toReal_eq (ENNReal.ne_top_of_tsum_ne_top F)]
  --> ⊢ HasSum … (∑' (a : List ℕ × List ℕ × List ℕ), (if c = spot 0 a.2.1 + spot 1 a.2.2 then ‖weight f a.1 * f_kappa f / root (okinds (f_key f 0)) a.1 ^ 2 * (r 0 a.2.1 * r 1 a.2.2)‖ₑ * (ker (f_side f 0) a.2.1 a.1 * ker (f_side f 1) a.2.2 a.1) else 0).toReal)
  refine (ENNReal.hasSum_toReal F).congr_fun fun ⟨o, i, j⟩ => ?_
  --> x✝ : List ℕ × List ℕ × List ℕ;  o i j : List ℕ
  --> ⊢ (if … (o, i, j) = c then … (o, i, j) else 0) = (if c = spot 0 (o, i, j).2.1 + spot 1 (o, i, j).2.2 then ‖weight f (o, i, j).1 * f_kappa f / root (okinds (f_key f 0)) (o, i, j).1 ^ 2 * (r 0 (o, i, j).2.1 * r 1 (o, i, j).2.2)‖ₑ * (ker (f_side f 0) (o, i, j).2.1 (o, i, j).1 * ker (f_side f 1) (o, i, j).2.2 (o, i, j).1) else 0).toReal
  dsimp only; split_ifs with h h' h' <;> [skip; exact (h' h.symm).elim; exact (h h'.symm).elim; rfl]
  --> h : spot 0 i + spot 1 j = c;  h' : c = spot 0 i + spot 1 j
  --> ⊢ weight f o * (kern (f_side f 0) i o * kern (f_side f 1) j o) = (‖weight f o * f_kappa f / root (okinds (f_key f 0)) o ^ 2 * (r 0 i * r 1 j)‖ₑ * (ker (f_side f 0) i o * ker (f_side f 1) j o)).toReal
  simp only [ENNReal.toReal_mul, toReal_enorm, r]
  --> ⊢ … = ‖… * (f_x / (1 - f_x) / root (skinds (f_side f 0)) i * (f_x / (1 - f_x) / root (skinds (f_side f 1)) j))‖ * ((ker (f_side f 0) i o).toReal * (ker (f_side f 1) j o).toReal)
  rw [Real.norm_of_nonneg (by positivity [weight_nonneg hf o, root_nonneg (skinds (f_side f 0)) i, root_nonneg (skinds (f_side f 1)) j])]
  --> ⊢ weight f o * (kern (f_side f 0) i o * kern (f_side f 1) j o) = weight f o * f_kappa f / root (okinds (f_key f 0)) o ^ 2 * (f_x / (1 - f_x) / root (skinds (f_side f 0)) i * (f_x / (1 - f_x) / root (skinds (f_side f 1)) j)) * ((ker (f_side f 0) i o).toReal * (ker (f_side f 1) j o).toReal)
  simp only [kern, side_div f two_pos, side_div f one_lt_two, f_kappa, Nat.min_zero, Nat.succ_sub (min_le_right (f_key f 1) 1)]
  generalize f_x / (1 - f_x) = t at y
  --> t : ℝ;  y : 0 < t  ⊢ (long)
  clear * - y
  simp only [div_eq_mul_inv, Nat.succ_eq_add_one, Nat.sub_zero]; field_simp; ring

theorem window (hz : zs < 81 ∧ f_on f zs = 1) (hx : Small f zs 0 1 X x) (hy : Small f zs 2 3 Y y) :
    Sums (6 * f_kap (f_key f 1 / 2) + 26) (X * Y * f_E (f_key f 1 / 2)) (triple f x y) (bil f y x) := by
  obtain ⟨t0, t1, hk, E⟩ := (Check.err f hf zs hz.1).neg_resolve_left hz.2
  --> t0 : f_tame (2 * f) zs = 1;  t1 : f_tame (2 * f + 1) zs = 1
  --> hk : ∀ v < 4, f_kap (f_z zs v) ≤ f_kap (f_key f 1 / 2);  E : f_err f zs ≤ f_E (f_key f 1 / 2)
  let φ (x a b) (c : ℕ →₀ ℕ) := dot2 x fun i j => bas (f_kind f a) (c a) i * bas (f_kind f b) (c b) j
  let n (o1 o2 i1 i2 a : ℕ) := f_off (f_kind f a) + [i1, i2, o1, o2].getD a 0
  suffices Sums _ _ (fun c => coeff c (∑ h ∈ range 2, partS (2 * f + h)) * (φ x 0 1 c * φ y 2 3 c)) _ from
    this.imp fun _ => .imp_left fun s => ((push_worth hf).2.back (fun z => mul_nonneg (weight_nonneg hf _) (mul_nonneg (kern_nonneg ..) (kern_nonneg ..))) s).congr_fun
      fun z => by simp only [triple, fn, skinds_get]; simp [φ, spot, f_kind]; /-> this : Sums (6 * f_kap (f_key f 1 / 2) + 26) (X * Y * f_E (f_key f 1 / 2)) (fun c => (coeff c) (∑ h ∈ range 2, partS (2 * f + h)) * (φ x 0 1 c * φ y 2 3 c)) (bil f y x);  s : HasSum (fun c => (coeff c) (∑ h ∈ range 2, partS (2 * f + h)) * (φ x 0 1 c * φ y 2 3 c)) x✝;  z : List ℕ × List ℕ × List ℕ  ⊢ (long) -/ ring
  --> ⊢ Sums (6 * f_kap (f_key f 1 / 2) + 26) (X * Y * f_E (f_key f 1 / 2)) (fun c => (coeff c) (∑ h ∈ range 2, partS (2 * f + h)) * (φ x 0 1 c * φ y 2 3 c)) (bil f y x)
  refine (Sums.sum (F := fun h c => dot2 y fun o1 o2 => dot2 x fun i1 i2 => coeff c (partS (2 * f + h)) * test (f_kind f) (range 4) (n o1 o2 i1 i2) c)
    (g := fun h => dot2 y fun o1 o2 => dot2 x fun i1 i2 => half f_val (2 * f + h) (n o1 o2 i1 i2)) fun h hh => ?_).congr
      ((mul_sum ..).ge.trans (mul_le_mul_of_nonneg_left E (mul_nonneg hx.1 hy.1))) (fun c => ?_) ?_
  --> h : ℕ;  hh : h ∈ range 2
  --> ⊢ Sums (6 * f_kap (f_key f 1 / 2) + 26) (X * Y * (f_mass (2 * f + h) zs * ∏ v ∈ range 4, f_size (f_kind f v) (f_z zs v) ((f_pv (2 * f + h) v + 1) / 2 % 2) (f_key f 1 / 2))) (fun c => dot2 y fun o1 o2 => dot2 x fun i1 i2 => (coeff c) (partS (2 * f + h)) * test (f_kind f) (range 4) (n o1 o2 i1 i2) c) (dot2 y fun o1 o2 => dot2 x fun i1 i2 => half f_val (2 * f + h) (n o1 o2 i1 i2))
  · rw [mem_range] at hh
    --> hh : h < 2
    have A := Apx.part hk (p := 2 * f + h) (by interval_cases h; /-> hh : 0 < 2  ⊢ f_tame (2 * f + 0) zs = 1 -/ exacts [t0, t1])
    --> A : Apx (f_kind ((2 * f + h) / 2)) (f_z zs) (fun v => (f_pv (2 * f + h) v + 1) / 2 % 2 + 1) (range 4) (6 * f_kap (f_key f 1 / 2) + 26) (f_mass (2 * f + h) zs) (partS (2 * f + h)) (half f_val (2 * f + h))
    rw [show (2 * f + h) / 2 = f by omega] at A
    --> A : Apx (f_kind f) (f_z zs) … (range 4) (6 * f_kap (f_key f 1 / 2) + 26) (f_mass (2 * f + h) zs) (partS (2 * f + h)) (half f_val (2 * f + h))
    let a (v n) := amp (f_kind f v) (f_z zs v) ((f_pv (2 * f + h) v + 1) / 2 % 2 + 1) (f_off (f_kind f v) + n)
    have a0 (v n) : 0 < a v n := amp_pos ..
    have d (v) : 0 ≤ dot (decay f zs v) (a v) := sum_nonneg fun n _ => mul_nonneg (decay_nonneg ..) (a0 v n).le
    have M := A.mass.nonneg
    --> M : 0 ≤ f_mass (2 * f + h) zs
    refine (hy.sums (mul_nonneg (mul_nonneg M hx.1) (mul_nonneg (d 0) (d 1))) a0 fun o1 o2 h2 h3 => (hx.sums (mul_nonneg M (mul_pos (a0 2 o1) (a0 3 o2)).le) a0
      fun i1 i2 h0 h1 => (A.near _ fun v hv => ?_).mono le_rfl (le_of_eq ?_)).mono le_rfl (le_of_eq (by ring))).mono le_rfl (le_of_eq ?_)
    --> o1 o2 : ℕ;  h2 : decay f zs 2 o1 ≠ 0;  h3 : decay f zs 3 o2 ≠ 0;  i1 i2 : ℕ;  h0 : decay f zs 0 i1 ≠ 0
    --> h1 : decay f zs 1 i2 ≠ 0;  v : ℕ;  hv : v ∈ range 4  ⊢ In (f_kind f v) (f_z zs v) (n o1 o2 i1 i2 v)
    · rw [mem_range] at hv
      --> hv : v < 4
      refine ⟨(Top.fold f hf v hv).1, Nat.mod_lt _ three_pos, ite_eq_one.1 (ite_ne_right_iff.1 (?_ : decay f zs v _ ≠ 0)).1⟩
      --> ⊢ decay f zs v ([i1, i2, o1, o2].getD v 0) ≠ 0
      interval_cases v; /-> hv : 0 < 4  ⊢ decay f zs 0 ([i1, i2, o1, o2].getD 0 0) ≠ 0 -/ exacts [h0, h1, h2, h3]
    --> o1 o2 : ℕ;  h2 : decay f zs 2 o1 ≠ 0;  h3 : decay f zs 3 o2 ≠ 0;  i1 i2 : ℕ;  h0 : decay f zs 0 i1 ≠ 0
    --> h1 : decay f zs 1 i2 ≠ 0
    --> ⊢ f_mass (2 * f + h) zs * ∏ v ∈ range 4, amp (f_kind f v) (f_z zs v) ((f_pv (2 * f + h) v + 1) / 2 % 2 + 1) (n o1 o2 i1 i2 v) = f_mass (2 * f + h) zs * (a 2 o1 * a 3 o2) * (a 0 i1 * a 1 i2)
    · simp only [prod_range_succ, prod_range_zero, a, n, List.getD_cons_succ, List.getD_cons_zero]; ring
    --> ⊢ f_mass (2 * f + h) zs * X * (dot (decay f zs 0) (a 0) * dot (decay f zs 1) (a 1)) * Y * (dot (decay f zs 2) (a 2) * dot (decay f zs 3) (a 3)) = X * Y * …
    have e (v) : f_size (f_kind f v) (f_z zs v) ((f_pv (2 * f + h) v + 1) / 2 % 2) (f_key f 1 / 2) = dot (decay f zs v) (a v) := sum_lt fun n _ => by
      --> v n : ℕ;  x✝ : n < 64
      --> ⊢ (if f_pub (f_kind f v) (f_z zs v) n = 1 then (if (f_pv (2 * f + h) v + 1) / 2 % 2 = 0 then f_a1 (f_kind f v) (f_z zs v) (f_off (f_kind f v) + n) else f_a2 (f_kind f v) (f_z zs v) (f_off (f_kind f v) + n)) / f_theta (f_key f 1 / 2) ^ n else 0) = decay f zs v n * a v n
      simp only [decay, ite_mul, zero_mul, one_div_mul_eq_div, a]
      --> ⊢ … = if f_pub (f_kind f v) (f_z zs v) n = 1 then amp (f_kind f v) (f_z zs v) ((f_pv (2 * f + h) v + 1) / 2 % 2 + 1) (f_off (f_kind f v) + n) / f_theta (f_key f 1 / 2) ^ n else 0
      rcases Nat.mod_two_eq_zero_or_one ((f_pv (2 * f + h) v + 1) / 2) with e | e <;> rw [e] <;> rfl
    simp only [e, prod_range_succ, prod_range_zero]; /-> ⊢ … = X * Y * (f_mass (2 * f + h) zs * (1 * dot (decay f zs 0) (a 0) * dot (decay f zs 1) (a 1) * dot (decay f zs 2) (a 2) * dot (decay f zs 3) (a 3))) -/ ring
  --> c : ℕ →₀ ℕ
  --> ⊢ (∑ i ∈ range 2, dot2 y fun o1 o2 => dot2 x fun i1 i2 => (coeff c) (partS (2 * f + i)) * test (f_kind f) (range 4) (n o1 o2 i1 i2) c) = …
  · rw [map_sum, sum_mul]
    --> ⊢ … = ∑ i ∈ range 2, (coeff c) (partS (2 * f + i)) * (φ x 0 1 c * φ y 2 3 c)
    refine sum_lt fun h _ => ?_
    --> h : ℕ;  x✝ : h < 2
    --> ⊢ (dot2 y fun o1 o2 => dot2 x fun i1 i2 => (coeff c) (partS (2 * f + h)) * …) = (coeff c) (partS (2 * f + h)) * (φ x 0 1 c * φ y 2 3 c)
    simp only [φ, ← mul_assoc (coeff c _), mul_dot2 y]
    --> ⊢ … = dot2 y fun x1 x2 => ((coeff c) (partS (2 * f + h)) * dot2 x fun i j => bas (f_kind f 0) (c 0) i * bas (f_kind f 1) (c 1) j) * (bas (f_kind f 2) (c 2) x1 * bas (f_kind f 3) (c 3) x2)
    simp only [mul_comm (coeff c _ * dot2 ..), ← mul_assoc, mul_dot2 x, test, prod_range_succ, prod_range_zero, n, List.getD_cons_succ, List.getD_cons_zero, bas]
    simp only [mul_assoc (dot2 ..), mul_comm (dot2 ..), mul_dot2]
    exact congrArg _ (funext₂ fun _ _ => congrArg _ (funext₂ fun _ _ => by ring))
  --> ⊢ (∑ i ∈ range 2, dot2 y fun o1 o2 => dot2 x fun i1 i2 => half f_val (2 * f + i) (n o1 o2 i1 i2)) = bil f y x
  · simp only [sum_dot2]; /-> ⊢ (dot2 y fun x1 x2 => dot2 x fun x1_1 x2_1 => ∑ h ∈ range 2, half f_val (2 * f + h) (n x1 x2 x1_1 x2_1)) = bil f y x -/ rfl

omit hf [Check] in
theorem bil_eq (hx : Small f zs 0 1 X x) (hy : Small f zs 2 3 Y y) :
    (dot2 y fun i j => dot2 (F f_val f i j) x) = bil f y x + if f_key f 1 = 0 then f_eta * dot2 y fun i j => 3 ^ (i + j) * x i j else 0 := by
  have c {a b X x} {u v : ℕ → ℕ → ℝ} (h : Small f zs a b X x) (e : ∀ i < 64, ∀ j < 64, i < f_nf (f_kind f a) ∧ j < f_nf (f_kind f b) → u i j = v i j) : dot2 x u = dot2 x v :=
    sum_lt fun i hi => sum_lt fun j hj => mul_eq_mul_left_iff.2 <| (em _).imp (e i hi j hj) fun n => by
      --> hx : Small f zs 0 1 X✝ x✝;  a b : ℕ;  u v : ℕ → ℕ → ℝ;  h : Small f zs a b X x
      --> e : ∀ i < 64, ∀ j < 64, i < f_nf (f_kind f a) ∧ j < f_nf (f_kind f b) → u i j = v i j;  i : ℕ
      --> hi : i < 64;  j : ℕ;  hj : j < 64;  n : ¬(i < f_nf (f_kind f a) ∧ j < f_nf (f_kind f b))  ⊢ x i j = 0
      rcases not_and_or.1 n with n | n <;> rw [f_nf, lt_tsub_iff_left] at n <;> simpa [decay, f_pub, f_in, n] using h.2 i hi j hj
  rw [c hy (v := fun i j => dot2 x (F0 f_val f i j) + if f_key f 1 = 0 then f_eta * (3 ^ (i + j) * x i j) else 0) fun i hi j hj h => ?_]
  --> ⊢ (dot2 y fun i j => dot2 x (F0 f_val f i j) + if f_key f 1 = 0 then f_eta * (3 ^ (i + j) * x i j) else 0) = …
  · rw [bil, mul_dot2]; /-> ⊢ … = (dot2 y fun i j => dot2 x (F0 f_val f i j)) + if f_key f 1 = 0 then dot2 y fun x1 x2 => f_eta * (3 ^ (x1 + x2) * x x1 x2) else 0 -/ simp [dot2, dot, mul_add, sum_add_distrib]
  --> i : ℕ;  hi : i < 64;  j : ℕ;  hj : j < 64;  h : i < f_nf (f_kind f 2) ∧ j < f_nf (f_kind f 3)
  --> ⊢ dot2 (F f_val f i j) x = dot2 x (F0 f_val f i j) + if f_key f 1 = 0 then f_eta * (3 ^ (i + j) * x i j) else 0
  rw [dot2_comm, c hx (u := F f_val f i j) fun a _ b _ g => if_pos ⟨g.1, g.2, h⟩, f_eta]
  --> ⊢ (dot2 x fun a b => F0 f_val f i j a b + if f_key f 1 = 0 ∧ i = a ∧ j = b then 3 ^ (a + b) / 2 ^ 266 else 0) = dot2 x (F0 f_val f i j) + if f_key f 1 = 0 then 1 / 2 ^ 266 * (3 ^ (i + j) * x i j) else 0
  generalize (2 : ℝ) ^ 266 = t
  --> t : ℝ
  --> ⊢ (dot2 x fun a b => F0 f_val f i j a b + if f_key f 1 = 0 ∧ i = a ∧ j = b then 3 ^ (a + b) / t else 0) = dot2 x (F0 f_val f i j) + if f_key f 1 = 0 then 1 / t * (3 ^ (i + j) * x i j) else 0
  simp [dot2, dot, mul_add, sum_add_distrib, ite_and, hi, hj]; congr 1; /-> ⊢ x i j * (3 ^ (i + j) / t) = t⁻¹ * (3 ^ (i + j) * x i j) -/ ring

end

end Form
end

section -- Form.Gram
namespace Form

open Numerics Finset Circ
open Slice (dot dot2)

noncomputable section

def quad (A : ℕ → ℕ → ℝ) (v : ℕ → ℝ) : ℝ := ∑ i ∈ range 64, ∑ j ∈ range 64, v i * A i j * v j

def usq (o : ℕ) (v : ℕ → ℝ) : ℝ := ∑ n ∈ range 64, dot (f_UR o n) v ^ 2

def om (o : ℕ) : ℕ → ℝ := f_om (f_ok o) (f_oc o)

def Sup (o : ℕ) (v : ℕ → ℝ) : Prop := ∀ i, v i ≠ 0 → f_has1 o i = 1

def nrm (c : ℝ) (x : ℕ → ℕ → ℝ) : ℝ := ∑ i ∈ range 64, ∑ j ∈ range 64, c ^ (i + j) * x i j ^ 2

variable {o p i j z z' : ℕ} {v : ℕ → ℝ} {A B y : ℕ → ℕ → ℝ}

theorem dot_ne {u} (h : dot u v ≠ 0) : ∃ i, u i ≠ 0 ∧ v i ≠ 0 := (exists_ne_zero_of_sum_ne_zero h).imp fun _ h => mul_ne_zero_iff.1 h.2

theorem quad_UU (o v) : quad (f_UU o 0) v = usq o v := by
  simp only [usq, dot, sq, sum_mul, mul_sum, quad, f_UU, f_UV, if_true]
  --> ⊢ ∑ x ∈ range 64, ∑ x_1 ∈ range 64, ∑ i ∈ range 64, v x * (f_UR o i x * f_UR o i x_1) * v x_1 = ∑ n ∈ range 64, ∑ x ∈ range 64, ∑ i ∈ range 64, f_UR o n i * v i * (f_UR o n x * v x)
  exact sum_comm_cycle.trans (sum_lt fun _ _ => sum_lt fun _ _ => sum_lt fun _ _ => by ring)

theorem quad_id (d : ℕ → ℝ) (v) : quad (fun i j => f_id i j (d i)) v = ∑ i ∈ range 64, d i * v i ^ 2 := sum_lt fun i hi => by simp [f_id, hi]; /-> ⊢ v i * d i * v i = d i * v i ^ 2 -/ ring

theorem Sup.psd (h : Sup o v) (P : psd 64 fun i j => f_mask o i j (A i j - B i j)) : quad B v ≤ quad A v := by
  refine sub_nonneg.1 ((P v).trans_eq ?_)
  --> ⊢ ∑ i ∈ range 64, ∑ j ∈ range 64, v i * (fun i j => f_mask o i j (A i j - B i j)) i j * v j = quad A v - quad B v
  simp only [quad, ← sum_sub_distrib]
  --> ⊢ ∑ x ∈ range 64, ∑ x_1 ∈ range 64, v x * f_mask o x x_1 (A x x_1 - B x x_1) * v x_1 = ∑ x ∈ range 64, ∑ x_1 ∈ range 64, (v x * A x x_1 * v x_1 - v x * B x x_1 * v x_1)
  exact sum_lt fun i _ => sum_lt fun j _ => by have := h i; have := h j; /-> i : ℕ;  x✝¹ : i < 64;  j : ℕ;  x✝ : j < 64;  this✝ : v i ≠ 0 → f_has1 o i = 1;  this : v j ≠ 0 → f_has1 o j = 1  ⊢ v i * f_mask o i j (A i j - B i j) * v j = v i * A i j * v j - v i * B i j * v j -/ grind [f_mask]

variable [Check]

theorem gram_sums (hc : f_oc o < 13) (t : ∀ t < f_terms (f_oc o), f_rate (f_wr (f_oc o) t) * (f_rho z * f_rho z') < 0.999)
    (hi : In (f_ok o) z (f_off (f_ok o) + i)) (hj : In (f_ok o) z' (f_off (f_ok o) + j)) :
    ∃ r, HasSum (fun l => om o l * (bas (f_ok o) l i * bas (f_ok o) l j)) r ∧ |r - f_OR o i j| ≤ f_dO o z z' i j := by
  obtain ⟨r, s, N⟩ := (total_om hc (by simp [le_of_lt]) t (f_ok o)).trunc 1279 (fun l => f_eN _ _ l * f_eN _ _ l) fun l =>
    ((hi.near_eN l).mul (hj.near_eN l)).mono le_rfl (by rw [mul_mul_mul_comm, mul_pow])
  --> r : ℝ
  --> s : HasSum (fun l => f_om (f_ok o) (f_oc o) l * (f_e (f_ok o) l (f_off (f_ok o) + i) * f_e (f_ok o) l (f_off (f_ok o) + j))) r
  --> N : Near (1 + 1) (f_a0 (f_ok o) z (f_off (f_ok o) + i) * f_a0 (f_ok o) z' (f_off (f_ok o) + j) * f_omsum (f_ok o) (f_oc o) (f_rho z * f_rho z')) r (∑ l ∈ range (1279 + 1), (if l < 1279 then f_om (f_ok o) (f_oc o) l else f_omsum (f_ok o) (f_oc o) 1 - ∑ i ∈ range 1279, f_om (f_ok o) (f_oc o) i) * (f_eN (f_ok o) (f_off (f_ok o) + i) l * f_eN (f_ok o) (f_off (f_ok o) + j) l))
  refine ⟨r, s, (le_of_eq ?_).trans ((N.lin (by simp)).trans_eq (by rw [f_dO]; push_cast; /-> ⊢ 2 * 2 * f_eps * (f_a0 (f_ok o) z (f_off (f_ok o) + i) * f_a0 (f_ok o) z' (f_off (f_ok o) + j) * f_omsum (f_ok o) (f_oc o) (f_rho z * f_rho z')) = 4 * f_eps * (f_omsum (f_ok o) (f_oc o) (f_rho z * f_rho z') * (f_a0 (f_ok o) z (f_off (f_ok o) + i) * f_a0 (f_ok o) z' (f_off (f_ok o) + j))) -/ ring))⟩
  --> ⊢ |r - f_OR o i j| = |r - ∑ l ∈ range (1279 + 1), (if l < 1279 then f_om (f_ok o) (f_oc o) l else f_omsum (f_ok o) (f_oc o) 1 - ∑ i ∈ range 1279, f_om (f_ok o) (f_oc o) i) * (f_eN (f_ok o) (f_off (f_ok o) + i) l * f_eN (f_ok o) (f_off (f_ok o) + j) l)|
  have (i j : ℕ) : f_OL o i j = ∑ l ∈ range (1279 + 1), (if l < 1279 then f_om (f_ok o) (f_oc o) l else f_Om o) * (f_eN (f_ok o) i l * f_eN (f_ok o) j l) := by
    rw [sum_range_succ, if_neg (lt_irrefl _)]
    --> ⊢ f_OL o i j = ∑ x ∈ range 1279, (if x < 1279 then f_om (f_ok o) (f_oc o) x else f_Om o) * (f_eN (f_ok o) i x * f_eN (f_ok o) j x) + f_Om o * (f_eN (f_ok o) i 1279 * f_eN (f_ok o) j 1279)
    simp +contextual only [f_OL, f_OT, and_self, if_true, ite_self, add_left_inj]
    --> ⊢ ∑ x ∈ range (f_terms (f_oc o)), f_wc (f_oc o) x * f_OK (f_ok o) (f_wr (f_oc o) x) i j = …
    simp only [f_OK, mul_sum]
    --> ⊢ (∑ x ∈ range (f_terms (f_oc o)), ∑ i_1 ∈ range 1279, f_wc (f_oc o) x * if f_off (f_ok o) ≤ i_1 then f_rpow (f_wr (f_oc o) x) (i_1 - f_off (f_ok o)) * (f_e (f_ok o) i_1 i * f_e (f_ok o) i_1 j) else 0) = …
    refine sum_comm.trans (sum_lt fun l h => ?_)
    --> l : ℕ;  h : l < 1279
    --> ⊢ (∑ x ∈ range (f_terms (f_oc o)), f_wc (f_oc o) x * if f_off (f_ok o) ≤ l then f_rpow (f_wr (f_oc o) x) (l - f_off (f_ok o)) * (f_e (f_ok o) l i * f_e (f_ok o) l j) else 0) = (if l < 1279 then f_om (f_ok o) (f_oc o) l else f_Om o) * (f_eN (f_ok o) i l * f_eN (f_ok o) j l)
    simp [h, f_eN, f_om, f_rpow, sum_mul, mul_assoc]
  rw [f_OR, this]
  --> ⊢ |r - ∑ l ∈ range (1279 + 1), (if l < 1279 then f_om (f_ok o) (f_oc o) l else f_Om o) * (f_eN (f_ok o) (f_off (f_ok o) + max i j) l * f_eN (f_ok o) (f_off (f_ok o) + min i j) l)| = …
  rcases le_total i j with h | h <;> simp only [h, max_eq_left, max_eq_right, min_eq_left, min_eq_right, f_Om]
  --> h : i ≤ j
  --> ⊢ |r - ∑ l ∈ range (1279 + 1), … * (… * f_eN (f_ok o) (f_off (f_ok o) + i) l)| = |r - ∑ l ∈ range (1279 + 1), (if l < 1279 then f_om (f_ok o) (f_oc o) l else f_omsum (f_ok o) (f_oc o) 1 - ∑ i ∈ range 1279, f_om (f_ok o) (f_oc o) i) * (f_eN (f_ok o) (f_off (f_ok o) + i) l * f_eN (f_ok o) (f_off (f_ok o) + j) l)|
  simp only [mul_comm (f_eN _ (_ + i) _) (f_eN _ (_ + j) _)]

abbrev Fine (o : ℕ) : Prop := o < f_no ∧ f_good o = 1

theorem Fine.om (G : Fine o) (l) : 0 ≤ om o l := om_nonneg (ite_eq_one.1 G.2).2.2.1 ..

theorem Fine.psd (G : Fine o) (h : Sup o v) (t) (ht : t < 3) (n : t = 2 → f_ok o ≠ f_nk) {A B} (a : f_above o t = A := by rfl) (b : f_below o t = B := by rfl) : quad B v ≤ quad A v :=
  a ▸ b ▸ h.psd (((Check.psd o G.1 t ht).neg_resolve_left G.2).resolve_left (not_and.2 n))

theorem Fine.least (G : Fine o) (h : Sup o v) : ∑ i ∈ range 64, f_least * (0.964 ^ i) ^ 2 * v i ^ 2 ≤ usq o v := by
  simpa only [quad_UU, ← quad_id] using G.psd h 1 (by simp) (by simp) (A := f_UU o 0) (B := fun i j => f_id i j (f_least * (0.964 ^ i) ^ 2))

theorem Fine.maj (G : Fine o) (h : Sup o v) (n : f_ok o ≠ f_nk) : usq o v ≤ ∑ i ∈ range 64, (f_maj o i / 256 : ℝ) ^ 2 * v i ^ 2 := by
  simpa only [quad_UU, ← quad_id] using G.psd h 2 (by simp) (fun _ => n) (B := f_UU o 0) (A := fun i j => f_id i j ((f_maj o i / 256) ^ 2))

theorem Fine.bd (G : Fine o) (h : Sup o v) : Bd (fun l => Form.om o l * dot (bas (f_ok o) l) v ^ 2) (usq o v - ∑ i ∈ range 64, f_eta / 2 * 9 ^ i * v i ^ 2) := by
  obtain ⟨-, k, c, u, t, -⟩ := ite_eq_one.1 G.2
  --> k : f_ok o ≤ f_nk;  c : f_oc o < 13;  u : f_unb (f_oc o) < 2
  --> t : ∀ t < f_terms (f_oc o), f_rate (f_wr (f_oc o) t) * (f_rho (f_unb (f_oc o)) * f_rho (f_unb (f_oc o))) < 0.999
  have I {i} (h : f_has1 o i = 1) : In (f_ok o) (f_unb (f_oc o)) (f_off (f_ok o) + i) := ⟨by omega, by omega, ite_eq_one.1 h⟩
  let d (i) := f_dO o (f_unb (f_oc o)) (f_unb (f_oc o)) i i
  have S (i j) : ∃ r, HasSum (fun l => v i * v j * (Form.om o l * (bas (f_ok o) l i * bas (f_ok o) l j))) r ∧
      r ≤ v i * f_low1 o i j * v j - v i * f_id i j (64 * d i + f_eta / 2 * 9 ^ i) * v j + (d i * v i ^ 2 + d j * v j ^ 2) / 2 := by
    have p := mul_nonneg eps_pos.le (total_om c (by simp [le_of_lt]) t (f_ok o)).bd.nonneg
    --> p : 0 ≤ f_eps * f_omsum (f_ok o) (f_oc o) (f_rho (f_unb (f_oc o)) * f_rho (f_unb (f_oc o)))
    have d0 (i) : 0 ≤ d i := by simp only [d, f_dO, ← sq]; /-> ⊢ 0 ≤ 4 * f_eps * (f_omsum (f_ok o) (f_oc o) (f_rho (f_unb (f_oc o)) ^ 2) * f_a0 (f_ok o) (f_unb (f_oc o)) (f_off (f_ok o) + i) ^ 2) -/ linarith [sq (f_rho _) ▸ mul_nonneg p (sq_nonneg (f_a0 (f_ok o) (f_unb (f_oc o)) (f_off (f_ok o) + i)))]
    by_cases z : v i = 0 ∨ v j = 0
    --> z : v i = 0 ∨ v j = 0
    · exact ⟨0, by rcases z with z | z <;> simp [z] <;> positivity [d0 i, d0 j]⟩
    --> z : ¬(v i = 0 ∨ v j = 0)
    obtain ⟨a, b⟩ := (not_or.1 z).imp (h i) (h j)
    --> a : f_has1 o i = 1;  b : f_has1 o j = 1
    obtain ⟨r, s, e⟩ := gram_sums c t (I a) (I b)
    --> r : ℝ;  s : HasSum (fun l => Form.om o l * (bas (f_ok o) l i * bas (f_ok o) l j)) r
    --> e : |r - f_OR o i j| ≤ f_dO o (f_unb (f_oc o)) (f_unb (f_oc o)) i j
    refine ⟨_, s.mul_left _, ?_⟩
    --> ⊢ v i * v j * r ≤ …
    have : v i * v j * _ ≤ |v i| * |v j| * _ := le_of_abs_le (norm_mul_le_of_le (α := ℝ) (abs_mul ..).le e)
    --> this : v i * v j * (r - f_OR o i j) ≤ |v i| * |v j| * f_dO o (f_unb (f_oc o)) (f_unb (f_oc o)) i j
    simp only [f_low1, a, b, and_self, if_true, d, f_dO, ← sq_abs (v _)] at this ⊢
    --> this : v i * v j * (r - f_OR o i j) ≤ |v i| * |v j| * (4 * f_eps * (f_omsum (f_ok o) (f_oc o) (f_rho (f_unb (f_oc o)) * f_rho (f_unb (f_oc o))) * (f_a0 (f_ok o) (f_unb (f_oc o)) (f_off (f_ok o) + i) * f_a0 (f_ok o) (f_unb (f_oc o)) (f_off (f_ok o) + j))))
    --> ⊢ (long)
    generalize f_a0 _ _ (_ + i) = a at this ⊢
    --> a : ℝ;  this : v i * v j * (r - f_OR o i j) ≤ |v i| * |v j| * (4 * f_eps * (… * (a * …)))  ⊢ (long)
    generalize f_a0 _ _ (_ + j) = b at this ⊢
    --> b : ℝ;  this : v i * v j * (r - f_OR o i j) ≤ |v i| * |v j| * (4 * f_eps * (… * (a * b)))  ⊢ (long)
    linarith [mul_nonneg p (sq_nonneg (|v i| * a - |v j| * b))]
  choose r s e using S
  --> r : ℕ → ℕ → ℝ
  --> s : ∀ (i j : ℕ), HasSum (fun l => v i * v j * (Form.om o l * (bas (f_ok o) l i * bas (f_ok o) l j))) (r i j)
  --> e : ∀ (i j : ℕ), r i j ≤ v i * f_low1 o i j * v j - v i * f_id i j (64 * d i + f_eta / 2 * 9 ^ i) * v j + (d i * v i ^ 2 + d j * v j ^ 2) / 2
  refine (Bd.of ((hasSum_sum fun i (_ : i ∈ range 64) => hasSum_sum fun j (_ : j ∈ range 64) => s i j).congr_fun fun l => ?_) fun l => mul_nonneg (G.om l) (sq_nonneg _)).le ?_
  --> l : ℕ
  --> ⊢ … = ∑ i ∈ range 64, ∑ i_1 ∈ range 64, v i * v i_1 * (Form.om o l * (bas (f_ok o) l i * bas (f_ok o) l i_1))
  · simp only [dot, sq, sum_mul, mul_sum]; /-> ⊢ ∑ x ∈ range 64, ∑ i ∈ range 64, Form.om o l * (bas (f_ok o) l i * v i * (bas (f_ok o) l x * v x)) = … -/ exact sum_lt fun _ _ => sum_lt fun _ _ => by ring
  --> ⊢ ∑ i ∈ range 64, ∑ i_1 ∈ range 64, r i i_1 ≤ usq o v - ∑ i ∈ range 64, f_eta / 2 * 9 ^ i * v i ^ 2
  grw [e, ← quad_UU, ← G.psd h 0 (by simp) (by simp) (A := f_UU o 0) (B := f_low1 o)]
  --> ⊢ ∑ i ∈ range 64, ∑ i_1 ∈ range 64, (v i * f_low1 o i i_1 * v i_1 - v i * f_id i i_1 (64 * d i + f_eta / 2 * 9 ^ i) * v i_1 + (d i * v i ^ 2 + d i_1 * v i_1 ^ 2) / 2) ≤ quad (f_low1 o) v - …
  simp only [sum_add_distrib, sum_sub_distrib, ← quad.eq_1, quad_id, ← sum_div, sum_const, card_range, nsmul_eq_mul]
  --> ⊢ quad (f_low1 o) v - ∑ i ∈ range 64, (64 * d i + f_eta / 2 * 9 ^ i) * v i ^ 2 + (∑ x ∈ range 64, ↑64 * (d x * v x ^ 2) + ↑64 * ∑ x ∈ range 64, d x * v x ^ 2) / 2 ≤ …
  simp only [add_mul, sum_add_distrib, mul_assoc, ← mul_sum]
  --> ⊢ quad (f_low1 o) v - (64 * ∑ i ∈ range 64, d i * v i ^ 2 + f_eta / 2 * ∑ i ∈ range 64, 9 ^ i * v i ^ 2) + (↑64 * ∑ i ∈ range 64, d i * v i ^ 2 + ↑64 * ∑ i ∈ range 64, d i * v i ^ 2) / 2 ≤ quad (f_low1 o) v - f_eta / 2 * ∑ i ∈ range 64, 9 ^ i * v i ^ 2
  exact le_of_eq (by push_cast; /-> ⊢ … + (64 * ∑ i ∈ range 64, d i * v i ^ 2 + 64 * ∑ i ∈ range 64, d i * v i ^ 2) / 2 = … -/ ring)

omit [Check] in
theorem eta_pos : 0 < f_eta := by unfold f_eta; /-> ⊢ 0 < 1 / 2 ^ 266 -/ positivity

theorem Fine.bd' (G : Fine o) (h : Sup o v) : Bd (fun l => Form.om o l * dot (bas (f_ok o) l) v ^ 2) (usq o v) :=
  (G.bd h).le (sub_le_self _ (by positivity [eta_pos]))

def usq2 (o p : ℕ) (y : ℕ → ℕ → ℝ) : ℝ := ∑ r ∈ range 64, usq o fun i => dot (f_UR p r) (y i)

def dens (o p : ℕ) (y : ℕ → ℕ → ℝ) (l : ℕ × ℕ) : ℝ := om o l.1 * (om p l.2 * dot (bas (f_ok p) l.2) (fun j => dot (bas (f_ok o) l.1) (y · j)) ^ 2)

omit [Check] in
theorem dot_swap (u v) (y : ℕ → ℕ → ℝ) : dot u (fun j => dot v (y · j)) = dot v fun i => dot u (y i) := by
  simp only [dot, mul_sum, mul_left_comm (u _)]; /-> ⊢ ∑ x ∈ range 64, ∑ x_1 ∈ range 64, v x_1 * (u x * y x_1 x) = ∑ i ∈ range 64, ∑ i_1 ∈ range 64, v i * (u i_1 * y i i_1) -/ exact sum_comm

theorem Fine.half (G : Fine o) (H : Fine p) (h : ∀ i j, y i j ≠ 0 → f_has1 o i = 1 ∧ f_has1 p j = 1) :
    Bd (dens o p y) (usq2 o p y - ∑ i ∈ range 64, ∑ j ∈ range 64, f_eta / 2 * 9 ^ i * (f_least * (0.964 ^ j) ^ 2 * y i j ^ 2)) := by
  refine ((Bd.sum (s := range 64) fun r _ => G.bd (v := fun i => dot (f_UR p r) (y i)) fun i n => (dot_ne n).elim fun j n => (h i j n.2).1).prod
    (fun l => ((H.bd' (v := fun j => dot (bas (f_ok o) l) (y · j)) fun j n => (dot_ne n).elim fun i n => (h i j n.2).2).smul (G.om l)).le ?_) Prod.fst Prod.snd .mk
      (G := fun a b => dens o p y (a, b)) fun _ _ => ⟨rfl, rfl⟩).le ?_
  --> l : ℕ
  --> ⊢ (Form.om o l * usq p fun j => dot (bas (f_ok o) l) fun x => y x j) ≤ ∑ i ∈ range 64, Form.om o l * (dot (bas (f_ok o) l) fun i_1 => dot (f_UR p i) (y i_1)) ^ 2
  · simp only [usq, mul_sum, dot_swap (f_UR p _), le_rfl]
  --> ⊢ ∑ i ∈ range 64, ((usq o fun i_1 => dot (f_UR p i) (y i_1)) - ∑ i_1 ∈ range 64, f_eta / 2 * 9 ^ i_1 * dot (f_UR p i) (y i_1) ^ 2) ≤ usq2 o p y - …
  rw [sum_sub_distrib, sum_comm]
  --> ⊢ (∑ x ∈ range 64, usq o fun i => dot (f_UR p x) (y i)) - ∑ y_1 ∈ range 64, ∑ x ∈ range 64, f_eta / 2 * 9 ^ y_1 * dot (f_UR p x) (y y_1) ^ 2 ≤ …
  refine sub_le_sub_left (sum_le_sum fun i _ => ?_) _
  --> i : ℕ;  x✝ : i ∈ range 64  ⊢ … ≤ ∑ x ∈ range 64, f_eta / 2 * 9 ^ i * dot (f_UR p x) (y i) ^ 2
  have := eta_pos
  --> this : 0 < f_eta
  grw [← mul_sum, H.least (h i · · |>.2), usq, mul_sum]

theorem Fine.two (G : Fine o) (H : Fine p) (h : ∀ i j, y i j ≠ 0 → f_has1 o i = 1 ∧ f_has1 p j = 1) :
    Bd (dens o p y) (usq2 o p y - f_eta * f_least / 2 * nrm (3 * 0.964) y) := fun s => by
  --> ⊢ ∑ z ∈ s, dens o p y z ≤ usq2 o p y - f_eta * f_least / 2 * nrm (3 * 0.964) y
  have a := G.half H h s
  --> a : ∑ z ∈ s, dens o p y z ≤ usq2 o p y - ∑ i ∈ range 64, ∑ j ∈ range 64, f_eta / 2 * 9 ^ i * (f_least * (0.964 ^ j) ^ 2 * y i j ^ 2)
  have b := H.half G (y := fun j i => y i j) (fun j i n => (h i j n).symm) (s.map ⟨_, Prod.swap_injective⟩)
  --> b : ∑ z ∈ map { toFun := Prod.swap, inj' := ⋯ } s, dens p o (fun j i => y i j) z ≤ (usq2 p o fun j i => y i j) - ∑ i ∈ range 64, ∑ j ∈ range 64, f_eta / 2 * 9 ^ i * (f_least * (0.964 ^ j) ^ 2 * y j i ^ 2)
  rw [sum_map, sum_congr rfl (g := dens o p y) fun l _ => by rw [dens, dot_swap, mul_left_comm]; rfl, sum_comm,
    show usq2 p o _ = usq2 o p y from sum_comm.trans (sum_lt fun _ _ => sum_lt fun _ _ => by rw [dot_swap])] at b
  --> b : s.sum (dens o p y) ≤ usq2 o p y - ∑ y_1 ∈ range 64, ∑ x ∈ range 64, f_eta / 2 * 9 ^ x * (f_least * (0.964 ^ y_1) ^ 2 * y y_1 x ^ 2)
  suffices f_eta * f_least * nrm (3 * 0.964) y ≤ ∑ i ∈ range 64, ∑ j ∈ range 64, (f_eta / 2 * 9 ^ i * (f_least * (0.964 ^ j) ^ 2 * y i j ^ 2) + f_eta / 2 * 9 ^ j * (f_least * (0.964 ^ i) ^ 2 * y i j ^ 2)) by
    --> this : f_eta * f_least * nrm (3 * 0.964) y ≤ ∑ i ∈ range 64, ∑ j ∈ range 64, (f_eta / 2 * 9 ^ i * (f_least * (0.964 ^ j) ^ 2 * y i j ^ 2) + f_eta / 2 * 9 ^ j * (f_least * (0.964 ^ i) ^ 2 * y i j ^ 2))
    simp only [sum_add_distrib] at this; /-> this : f_eta * f_least * nrm (3 * 0.964) y ≤ ∑ x ∈ range 64, ∑ x_1 ∈ range 64, f_eta / 2 * 9 ^ x * (f_least * (0.964 ^ x_1) ^ 2 * y x x_1 ^ 2) + ∑ x ∈ range 64, ∑ x_1 ∈ range 64, f_eta / 2 * 9 ^ x_1 * (f_least * (0.964 ^ x) ^ 2 * y x x_1 ^ 2) -/ linarith
  simp only [nrm, mul_sum, show (9 : ℝ) = 3 * 3 by norm_num, mul_pow, pow_add]
  --> ⊢ ∑ x ∈ range 64, ∑ i ∈ range 64, f_eta * f_least * (3 ^ x * 0.964 ^ x * (3 ^ i * 0.964 ^ i) * y x i ^ 2) ≤ ∑ x ∈ range 64, ∑ x_1 ∈ range 64, (f_eta / 2 * (3 ^ x * 3 ^ x) * (f_least * (0.964 ^ x_1) ^ 2 * y x x_1 ^ 2) + f_eta / 2 * (3 ^ x_1 * 3 ^ x_1) * (f_least * (0.964 ^ x) ^ 2 * y x x_1 ^ 2))
  generalize (0.964 : ℝ) = c
  --> c : ℝ
  --> ⊢ ∑ x ∈ range 64, ∑ i ∈ range 64, f_eta * f_least * (3 ^ x * c ^ x * (3 ^ i * c ^ i) * y x i ^ 2) ≤ ∑ x ∈ range 64, ∑ x_1 ∈ range 64, (f_eta / 2 * (3 ^ x * 3 ^ x) * (f_least * (c ^ x_1) ^ 2 * y x x_1 ^ 2) + f_eta / 2 * (3 ^ x_1 * 3 ^ x_1) * (f_least * (c ^ x) ^ 2 * y x x_1 ^ 2))
  exact sum_le_sum fun i _ => sum_le_sum fun j _ => by linarith only [mul_nonneg (mul_pos eta_pos Check.small.1).le (sq_nonneg ((3 ^ i * c ^ j - 3 ^ j * c ^ i) * y i j))]

end

end Form
end

section -- Form.Sorts
namespace Form

open Numerics Circ
open Finset hiding box sort
open Slice (dot dot2 box mem_box sum_box sort sorts Live fibre)

noncomputable section

def prodB (ks n : List ℕ) : List ℕ → ℝ := tensor (fun z l => bas z.1 l z.2) (ks.zip n)

def expand (ks : List ℕ) (X : List ℕ → ℝ) (l : List ℕ) : ℝ := ∑ n ∈ box ks.length, prodB ks n l * X n

def trial (X : ℕ → List ℕ → ℝ) (u : ℕ) (l : List ℕ) : ℝ := expand (kinds u) (X u) l / root (kinds u) l

def oid (c : ℕ × ℕ) : ℕ := f_oid c.1 (c.2 + 1)

def oms : List (ℕ × ℕ) → List ℕ → ℝ := tensor fun c => om (oid c)

def wsort (p : Port) (u j : ℕ) : ℕ × ℕ := (p.win (sorts u)).getD j (k_kinds, 0)

def Lives (cs : List (ℕ × ℕ)) (X : List ℕ → ℝ) : Prop := ∀ n, X n ≠ 0 → cs.Forall₂ (Live f_nf) n

def Fib (p : Port) (u : ℕ) (x : List ℕ → ℕ → ℕ → ℝ) : Prop :=
  ∀ φ i j, x φ i j ≠ 0 → (p.spec (sorts u)).Forall₂ (Live f_nf) φ ∧ Live f_nf (wsort p u 0) i ∧ Live f_nf (wsort p u 1) j

structure Proper (c : ℕ × ℕ) : Prop where
  lt : c.1 < k_kinds
  fine : Fine (oid c)
  ok : f_ok (oid c) = c.1 ∧ f_oc (oid c) = c.2 + 1
  unb : g_unb c.2 ≤ 1 - k_m c.1 ∧ c.2 % 3 = min (2 * k_m c.1 + g_unb c.2) 2

structure At (p : Port) (u : ℕ) : Prop where
  lt : u < k_nodes
  le : p.pos + p.k ≤ k_dim u
  k : p.k < 3

variable [Check] {p q : Port} {d u v j n k b : ℕ} {ks l : List ℕ} {X : List ℕ → ℝ} {x : List ℕ → ℕ → ℕ → ℝ} {c : ℕ × ℕ} {cs : List (ℕ × ℕ)} {a : Link}

@[simp] theorem length_kinds : (kinds u).length = k_dim u := by simp [kinds]

@[simp] theorem length_sorts : (sorts u).length = k_dim u := by simp [sorts]

theorem sorts_eq (u) : sorts u = (List.range (k_dim u)).map fun j => (k_kind u j, g_class u j) := by simp +contextual [sorts, sort]

theorem kinds_eq (u) : kinds u = (sorts u).map (·.1) := by simp [sorts_eq, kinds]

theorem mem_port {α} (p : Port) {l : List α} {n} : n ∈ l ↔ n ∈ p.spec l ∨ n ∈ p.win l := by
  have this (f) (l : List α) : n ∈ turn f l ↔ n ∈ l := by cases f <;> simp [turn]
  conv_lhs => rw [← p.glue_spec_win (l := l)]
  --> ⊢ n ∈ p.glue (p.spec l) (p.win l) ↔ n ∈ p.spec l ∨ n ∈ p.win l
  rw [Port.glue, this, List.mem_append, List.mem_append, or_right_comm, ← List.mem_append, List.take_append_drop]

theorem sum_port (h : p.pos + p.k ≤ d) (F : List ℕ → List ℕ → ℝ) : ∑ n ∈ box d, F (p.spec n) (p.win n) = ∑ φ ∈ box (d - p.k), ∑ w ∈ box p.k, F φ w := by
  rw [← sum_product']
  --> ⊢ ∑ n ∈ box d, F (p.spec n) (p.win n) = ∑ x ∈ box (d - p.k) ×ˢ box p.k, F x.1 x.2
  have e (n) : n ∈ box d ↔ (p.spec n, p.win n) ∈ box (d - p.k) ×ˢ box p.k := by
    simp only [mem_product, mem_box, mem_port p (l := n), or_imp, forall_and, and_and_and_comm (b := ∀ _, _)]
    --> ⊢ (n.length = d ∧ (∀ x ∈ p.spec n, x < 64) ∧ ∀ x ∈ p.win n, x < 64) ↔ ((p.spec n).length = d - p.k ∧ (p.win n).length = p.k) ∧ (∀ x ∈ p.spec n, x < 64) ∧ ∀ x ∈ p.win n, x < 64
    exact and_congr_left' (by simp [Port.spec, Port.win]; /-> ⊢ n.length = d ↔ min p.pos n.length + (n.length - (p.pos + p.k)) = d - p.k ∧ p.k ≤ n.length - p.pos -/ omega)
  refine sum_nbij _ (e · |>.1) p.injective.injOn (fun z hz => ?_) fun _ _ => rfl
  --> z : List ℕ × List ℕ;  hz : z ∈ ↑(box (d - p.k) ×ˢ box p.k)
  --> ⊢ z ∈ (fun x => (p.spec x, p.win x)) '' ↑(box d)
  obtain ⟨n, rfl⟩ := p.mem_range (by rw [(mem_box.1 (mem_product.1 hz).1).1]; omega) (mem_box.1 (mem_product.1 hz).2).1
  --> n : List ℕ;  hz : (fun l => (p.spec l, p.win l)) n ∈ ↑(box (d - p.k) ×ˢ box p.k)
  --> ⊢ (fun l => (p.spec l, p.win l)) n ∈ (fun x => (p.spec x, p.win x)) '' ↑(box d)
  exact ⟨n, (e n).2 hz, rfl⟩

theorem expand_ne (h : expand ks X l ≠ 0) : ks.length = l.length ∧ ∃ n, prodB ks n l ≠ 0 ∧ X n ≠ 0 := by
  obtain ⟨n, hn, h⟩ := exists_ne_zero_of_sum_ne_zero h
  --> n : List ℕ;  hn : n ∈ box ks.length;  h : prodB ks n l * X n ≠ 0
  exact ⟨by simpa [mem_box.1 hn] using (tensor_ne_zero (left_ne_zero_of_mul h)).length_eq, n, mul_ne_zero_iff.1 h⟩

theorem At.expand (h : At p u) (hl : (p.win l).length = p.k) (x : List ℕ → ℕ → ℕ → ℝ) :
    expand (kinds u) (fun n => x (p.spec n) ((p.win n).getD 0 0) ((p.win n).getD 1 0)) l =
      expand (p.spec (kinds u)) (fun φ => fn (p.win (kinds u)) (x φ) (p.win l)) (p.spec l) := by
  have le := h.le.trans length_kinds.ge
  --> le : p.pos + p.k ≤ (kinds u).length
  have hk := p.length_win le
  --> hk : (p.win (kinds u)).length = p.k
  generalize kinds u = ks at *
  --> ks : List ℕ;  le : p.pos + p.k ≤ ks.length;  hk : (p.win ks).length = p.k
  --> ⊢ Form.expand ks … l = Form.expand (p.spec ks) (fun φ => fn (p.win ks) (x φ) (p.win l)) (p.spec l)
  rw [Form.expand, Form.expand, p.length_spec le]
  --> ⊢ ∑ n ∈ box ks.length, prodB ks n l * … = ∑ n ∈ box (ks.length - p.k), prodB (p.spec ks) n (p.spec l) * fn (p.win ks) (x n) (p.win l)
  refine (sum_congr rfl fun n hn => ?_).trans ((sum_port le fun φ w => prodB (p.spec ks) φ (p.spec l) *
    (prodB (p.win ks) w (p.win l) * x φ (w.getD 0 0) (w.getD 1 0))).trans (sum_congr rfl fun φ _ => (mul_sum ..).symm.trans (congrArg _ ?_)))
  --> n : List ℕ;  hn : n ∈ box ks.length
  --> ⊢ … = prodB (p.spec ks) (p.spec n) (p.spec l) * (prodB (p.win ks) (p.win n) (p.win l) * x (p.spec n) ((p.win n).getD 0 0) ((p.win n).getD 1 0))
  · obtain ⟨z, rfl, rfl⟩ : ∃ z : List (ℕ × ℕ), z.map (·.1) = ks ∧ z.map (·.2) = n := ⟨_, List.map_fst_zip (mem_box.1 hn).1.ge, List.map_snd_zip (mem_box.1 hn).1.le⟩
    simp only [prodB, Port.spec_map, Port.win_map, List.zip_map', tensor_map, p.tensor_eq (as := z), mul_assoc]
  --> φ : List ℕ;  x✝ : φ ∈ box (ks.length - p.k)
  --> ⊢ ∑ i ∈ box p.k, prodB (p.win ks) i (p.win l) * x φ (i.getD 0 0) (i.getD 1 0) = fn (p.win ks) (x φ) (p.win l)
  have k := h.k
  --> k : p.k < 3
  generalize p.win ks = a, p.win l = b at hk hl
  --> a b : List ℕ;  hk : a.length = p.k;  hl : b.length = p.k
  --> ⊢ ∑ i ∈ box p.k, prodB a i b * x φ (i.getD 0 0) (i.getD 1 0) = fn a (x φ) b
  interval_cases p.k <;> rcases a with _ | ⟨_, _ | ⟨_, _ | _⟩⟩ <;> cases hk <;> rcases b with _ | ⟨_, _ | ⟨_, _ | _⟩⟩ <;> cases hl <;>
    simp [sum_box, Slice.box.eq_1, prodB, fn, dot2, dot, show ∀ i, bas f_nk 0 i = if i = 0 then 1 else 0 by simp [bas, e_zero, f_off], mul_comm]

theorem At.fibre (h : At p u) (hl : (p.win l).length = p.k) (X) :
    Form.expand (kinds u) X l = Form.expand (p.spec (kinds u)) (fun φ => fn (p.win (kinds u)) (fibre p X φ) (p.win l)) (p.spec l) := by
  refine (sum_congr rfl fun n hn => congrArg _ ?_).trans (h.expand hl _)
  --> n : List ℕ;  hn : n ∈ box (kinds u).length
  --> ⊢ X n = Slice.fibre p X (p.spec n) ((p.win n).getD 0 0) ((p.win n).getD 1 0)
  have e := p.length_win (l := n) (by simp [mem_box.1 hn, h.le])
  --> e : (p.win n).length = p.k
  have k := e ▸ h.k
  --> k : (p.win n).length < 3
  conv_lhs => rw [← p.glue_spec_win (l := n)]
  --> ⊢ X (p.glue (p.spec n) (p.win n)) = Slice.fibre p X (p.spec n) ((p.win n).getD 0 0) ((p.win n).getD 1 0)
  simp only [Slice.fibre, ← e]
  --> ⊢ X (p.glue (p.spec n) (p.win n)) = if (0 < (p.win n).length ∨ (p.win n).getD 0 0 = 0) ∧ (1 < (p.win n).length ∨ (p.win n).getD 1 0 = 0) then X (p.glue (p.spec n) (List.take (p.win n).length [(p.win n).getD 0 0, (p.win n).getD 1 0])) else 0
  revert k; /-> ⊢ (p.win n).length < 3 → … -/ rcases p.win n with _ | ⟨_, _ | ⟨_, _ | _⟩⟩ <;> simp +arith

theorem wsort_fst (p u j) : (p.win (kinds u)).getD j f_nk = (wsort p u j).1 := by rw [kinds_eq, Port.win_map]; /-> ⊢ (List.map (fun x => x.1) (p.win (sorts u))).getD j f_nk = (wsort p u j).1 -/ exact List.getD_map (d := (k_kinds, 0)) ..

theorem At.wsort (h : At p u) (j) : wsort p u j = if j < p.k then (k_kind u (k_var u p.f (p.pos + j)), g_class u (k_var u p.f (p.pos + j))) else (k_kinds, 0) := by
  rw [Form.wsort, sorts_eq, Port.win_map, p.win_range h.le]; /-> ⊢ (List.map (fun j => (k_kind u j, g_class u j)) (List.map (fun j => k_var u p.f (p.pos + j)) (List.range p.k))).getD j (k_kinds, 0) = … -/ split <;> simp [*]

theorem At.fib (h : At p u) (L : Lives (sorts u) X) : Fib p u (Slice.fibre p X) := fun φ i j n => by
  --> ⊢ List.Forall₂ (Live f_nf) (p.spec (sorts u)) φ ∧ Live f_nf (Form.wsort p u 0) i ∧ Live f_nf (Form.wsort p u 1) j
  obtain ⟨z, n⟩ := ite_ne_right_iff.1 n
  --> z : (0 < p.k ∨ i = 0) ∧ (1 < p.k ∨ j = 0);  n : X (p.glue φ (List.take p.k [i, j])) ≠ 0
  have e : ([i, j].take p.k).length = p.k := by simpa using Nat.le_of_lt_succ h.k
  have l : p.pos ≤ φ.length := by have := (L _ n).length_eq; rw [p.length_glue, e, length_sorts] at this; /-> this : k_dim u = φ.length + p.k -/ linarith [h.le]
  obtain ⟨a, b⟩ := p.forall₂_iff.1 (L _ n)
  --> a : List.Forall₂ (Live f_nf) (p.spec (sorts u)) (p.spec (p.glue φ (List.take p.k [i, j])))
  --> b : List.Forall₂ (Live f_nf) (p.win (sorts u)) (p.win (p.glue φ (List.take p.k [i, j])))
  rw [p.win_glue l e] at b
  --> b : List.Forall₂ (Live f_nf) (p.win (sorts u)) (List.take p.k [i, j])
  have g (k) : Live f_nf (Form.wsort p u k) (([i, j].take p.k).getD k 0) := by
    unfold Form.wsort; generalize p.win _ = s, List.take .. = t at b
    --> s : List (ℕ × ℕ);  t : List ℕ;  b : List.Forall₂ (Live f_nf) s t
    --> ⊢ Live f_nf (s.getD k (k_kinds, 0)) (t.getD k 0)
    induction b generalizing k with
    --> ⊢ Live f_nf ([].getD k (k_kinds, 0)) ([].getD k 0)
    | nil => simp [Live]
    --> a✝¹ : ℕ × ℕ;  a : Live f_nf a✝¹ b✝;  a✝ : List.Forall₂ (Live f_nf) l₁✝ l₂✝
    --> ih : ∀ (k : ℕ), Live f_nf (l₁✝.getD k (k_kinds, 0)) (l₂✝.getD k 0)
    --> ⊢ Live f_nf ((a✝¹ :: l₁✝).getD k (k_kinds, 0)) ((b✝ :: l₂✝).getD k 0)
    | cons a _ ih => cases k; /-> ⊢ Live f_nf ((a✝¹ :: l₁✝).getD 0 (k_kinds, 0)) ((b✝ :: l₂✝).getD 0 0) -/ exacts [a, ih _]
  refine ⟨p.spec_glue l e ▸ a, (?_ : _ = i) ▸ g 0, (?_ : _ = j) ▸ g 1⟩ <;> revert z <;> rcases p.k with _ | _ | _ <;> simp +contextual

def pdec (K : ℕ) (p : Port) (u j n : ℕ) : ℝ := if f_pub (wsort p u j).1 (f_flag K u p.f p.pos p.k j) n = 1 then 1 / f_theta K ^ n else 0

def Tiny (K : ℕ) (p : Port) (u : ℕ) (X : ℝ) (x : ℕ → ℕ → ℝ) : Prop := 0 ≤ X ∧ ∀ i < 64, ∀ j < 64, |x i j| ≤ X * (pdec K p u 0 i * pdec K p u 1 j)

theorem proper_var (hu : u < k_nodes) (hj : j < k_dim u) : Proper (k_kind u j, g_class u j) := by
  obtain ⟨a, b, c⟩ := ite_eq_one.1 (Check.named.2 u hu j hj)
  --> a : f_o u j < f_no;  b : f_good (f_o u j) = 1
  --> c : f_ok (f_o u j) = k_kind u j ∧ f_oc (f_o u j) = g_class u j + 1
  obtain ⟨d, e, f⟩ := Data.var u hu j hj
  --> d : k_kind u j < k_kinds;  e : k_unb u j ≤ 1 - k_m (k_kind u j);  f : g_unb (g_class u j) = k_unb u j
  exact ⟨d, ⟨a, b⟩, c, f ▸ e, by simp only [f]; unfold g_class; /-> ⊢ (min (2 * k_m (k_kind u j) + k_unb u j) 2 + 3 * (g_variant u j % 4)) % 3 = min (2 * k_m (k_kind u j) + k_unb u j) 2 -/ omega⟩

theorem proper (hu : u < k_nodes) : ∀ c ∈ sorts u, Proper c := sorts_eq u ▸ List.forall_mem_map.2 fun _ h => proper_var hu (List.mem_range.1 h)

theorem kinds_lt (hu : u < k_nodes) : ∀ k ∈ kinds u, k < f_nk := kinds_eq u ▸ List.forall_mem_map.2 (proper hu · · |>.lt)

theorem Proper.pub {z} (h : Proper c) (L : Live f_nf c n) (hz : g_unb c.2 = 1 → z = 1) : f_pub c.1 z n = 1 := by
  have := h.unb
  --> this : g_unb c.2 ≤ 1 - k_m c.1 ∧ c.2 % 3 = min (2 * k_m c.1 + g_unb c.2) 2
  have := n_lt c.1
  --> this : f_n c.1 < 65
  rw [Live, if_pos h.lt, f_nf] at L
  --> L : n < f_n c.1 - f_off c.1 ∧ (c.2 % 3 = 0 → n ≠ 0)
  have : f_off c.1 = _ := if_pos h.lt
  --> this : f_off c.1 = k_off c.1
  exact if_pos (by unfold f_Z; /-> ⊢ f_off c.1 + n < f_n c.1 ∧ (z = 1 ∨ f_off c.1 + n ≠ if c.1 < f_nk ∧ k_m c.1 = 0 then k_off c.1 else 64) -/ split <;> omega)

theorem At.sort (h : At p u) (j) : Fine (oid (Form.wsort p u j)) ∧ f_ok (oid (Form.wsort p u j)) = (Form.wsort p u j).1 ∧
    f_oc (oid (Form.wsort p u j)) = (if j < p.k then (Form.wsort p u j).2 + 1 else 0) ∧ f_unb (f_oc (oid (Form.wsort p u j))) = f_flag 0 u p.f p.pos p.k j ∧
    ∀ K n, Live f_nf (Form.wsort p u j) n → f_pub (Form.wsort p u j).1 (f_flag K u p.f p.pos p.k j) n = 1 := by
  rw [h.wsort]; split_ifs with l
  --> l : j < p.k  ⊢ (long)
  · have v : k_var u p.f (p.pos + j) < k_dim u := by have := h.le; unfold k_var; /-> this : p.pos + p.k ≤ k_dim u  ⊢ (if p.f = 0 then p.pos + j else k_dim u - 1 - (p.pos + j)) < k_dim u -/ split <;> omega
    have P := proper_var h.lt v
    --> P : Proper (k_kind u (k_var u p.f (p.pos + j)), g_class u (k_var u p.f (p.pos + j)))  ⊢ (long)
    obtain ⟨-, a, b⟩ := Data.var u h.lt _ v
    --> a : k_unb u (k_var u p.f (p.pos + j)) ≤ 1 - k_m (k_kind u (k_var u p.f (p.pos + j)))
    --> b : g_unb (g_class u (k_var u p.f (p.pos + j))) = k_unb u (k_var u p.f (p.pos + j))  ⊢ (long)
    exact ⟨P.fine, P.ok.1, P.ok.2, by simp [P.ok, f_unb, f_flag, l, b]; split <;> omega, fun K n L => P.pub L (by simp +contextual [b, f_flag, l])⟩
  --> l : ¬j < p.k
  --> ⊢ Fine (oid (k_kinds, 0)) ∧ f_ok (oid (k_kinds, 0)) = (k_kinds, 0).1 ∧ f_oc (oid (k_kinds, 0)) = 0 ∧ f_unb (f_oc (oid (k_kinds, 0))) = f_flag 0 u p.f p.pos p.k j ∧ ∀ (K n : ℕ), Live f_nf (k_kinds, 0) n → f_pub (k_kinds, 0).1 (f_flag K u p.f p.pos p.k j) n = 1
  obtain ⟨a, b, c, d⟩ := ite_eq_one.1 Check.named.1
  --> a : f_oid f_nk 1 < f_no;  b : f_good (f_oid f_nk 1) = 1;  c : f_ok (f_oid f_nk 1) = f_nk
  --> d : f_oc (f_oid f_nk 1) = 0
  refine ⟨⟨a, b⟩, c, d, (if_pos d).trans (if_neg (l ·.1)).symm, fun K n L => ?_⟩
  --> K n : ℕ;  L : Live f_nf (k_kinds, 0) n
  simp [show n = 0 by simpa [Live] using L, f_pub, f_in, f_off, f_Z, f_nk, show f_n k_kinds = 1 from Top.sizes.1]

theorem oms_nonneg (h : ∀ c ∈ cs, Proper c) (l) : 0 ≤ oms cs l := tensor_nonneg (h · · |>.fine.om)

theorem bas_ne {l} (hk : k < f_nk + 1) (h : bas k l n ≠ 0) : f_off k ≤ l := by
  by_contra a
  --> a : ¬f_off k ≤ l  ⊢ False
  have : f_off k < 4 := by have := Data.kind k; unfold f_off f_nk; /-> this : k < k_kinds → 0 < k_off k ∧ k_off k < 4 ∧ k_m k < 4  ⊢ (if k < k_kinds then k_off k else 0) < 4 -/ split <;> omega
  rcases lt_or_ge (f_off k + n) (f_n k) with b | b
  --> b : f_off k + n < f_n k
  · simpa [a, show f_e .. ≠ 0 from h] using (Check.head k hk _ b l (by omega)).2
  --> b : f_n k ≤ f_off k + n
  · exact h (by rw [bas, f_e, if_pos b]; simp; /-> ⊢ l = 0 → f_off k = 0 → ¬n = 0 -/ omega)

theorem Lives.valid (L : Lives (sorts u) X) (hu : u < k_nodes) (h : expand (kinds u) X l ≠ 0) : Valid (kinds u) l := by
  obtain ⟨-, n, a, b⟩ := expand_ne h
  --> n : List ℕ;  a : prodB (kinds u) n l ≠ 0;  b : X n ≠ 0
  have e := List.map_fst_zip (l₁ := kinds u) (l₂ := n) (by simpa using (L n b).length_eq.le)
  --> e : List.map Prod.fst ((kinds u).zip n) = kinds u
  rw [← e, Valid, List.forall₂_map_left_iff]
  --> ⊢ List.Forall₂ (fun c b => k_off c.1 ≤ b) ((kinds u).zip n) l
  exact ((List.forall₂_and_left ..).2 ⟨List.forall_mem_map.1 (e.symm ▸ kinds_lt hu), tensor_ne_zero a⟩).imp fun _ _ h => (if_pos h.1).ge.trans (bas_ne (by omega) h.2)

theorem Lives.bd (L : Lives cs X) (h : ∀ c ∈ cs, Proper c) :
    Bd (fun l => oms cs l * expand (cs.map (·.1)) X l ^ 2) (∑ n ∈ box cs.length, tensor tables.q cs n ^ 2 * X n ^ 2) := by
  induction cs generalizing X with
  --> L : Lives [] X;  h : ∀ c ∈ [], Proper c
  --> ⊢ Bd (fun l => oms [] l * expand (List.map (fun x => x.1) []) X l ^ 2) (∑ n ∈ box [].length, tensor tables.q [] n ^ 2 * X n ^ 2)
  | nil => exact (Bd.of (hasSum_ite_eq [] (X [] ^ 2)) fun _ => by positivity).mono (by rintro (_ | _) <;> simp [oms, expand, box, prodB]) (by simp [box])
  | cons c cs ih =>
    --> c : ℕ × ℕ
    --> ih : ∀ {X : List ℕ → ℝ}, Lives cs X → (∀ c ∈ cs, Proper c) → Bd (fun l => oms cs l * expand (List.map (fun x => x.1) cs) X l ^ 2) (∑ n ∈ box cs.length, tensor tables.q cs n ^ 2 * X n ^ 2)
    --> L : Lives (c :: cs) X;  h : ∀ c_1 ∈ c :: cs, Proper c_1
    --> ⊢ Bd (fun l => oms (c :: cs) l * expand (List.map (fun x => x.1) (c :: cs)) X l ^ 2) (∑ n ∈ box (c :: cs).length, tensor tables.q (c :: cs) n ^ 2 * X n ^ 2)
    obtain ⟨P, h⟩ := List.forall_mem_cons.1 h
    --> P : Proper c;  h : ∀ x ∈ cs, Proper x
    have L (i n h) := List.forall₂_cons.1 (L (i :: n) h)
    --> L : ∀ (i : ℕ) (n : List ℕ), X (i :: n) ≠ 0 → Live f_nf c i ∧ List.Forall₂ (Live f_nf) cs n
    have S (n) : Sup (oid c) (X <| · :: n) := fun i z => by simpa [f_has1, P.ok, f_unb] using P.pub (L i n z).1 id
    refine ((Bd.sum (s := box cs.length) fun n _ => ((P.fine.bd' (S n)).le (P.fine.maj (S n) (P.ok.1 ▸ P.lt.ne))).smul (sq_nonneg (tensor tables.q cs n))).prod
      (fun l => ((ih (X := fun n => dot (bas c.1 l) (X <| · :: n)) (fun n z => (dot_ne z).elim fun i z => (L i n z.2).2) h).smul (P.fine.om l)).le ?_)
      (·.headD 0) List.tail .cons ?_).le ?_
    --> l : ℕ
    --> ⊢ om (oid c) l * ∑ n ∈ box cs.length, tensor tables.q cs n ^ 2 * (dot (bas c.1 l) fun x => X (x :: n)) ^ 2 ≤ ∑ i ∈ box cs.length, tensor tables.q cs i ^ 2 * (om (oid c) l * (dot (bas (f_ok (oid c)) l) fun x => X (x :: i)) ^ 2)
    · simp only [mul_sum, mul_left_comm (om ..), P.ok, le_rfl]
    --> ⊢ ∀ (z : List ℕ), oms (c :: cs) z * expand (List.map (fun x => x.1) (c :: cs)) X z ^ 2 ≠ 0 → z.headD 0 :: z.tail = z ∧ oms (c :: cs) z * expand (List.map (fun x => x.1) (c :: cs)) X z ^ 2 = om (oid c) (z.headD 0) * (oms cs z.tail * expand (List.map (fun x => x.1) cs) (fun n => dot (bas c.1 (z.headD 0)) fun x => X (x :: n)) z.tail ^ 2)
    · rintro (_ | ⟨a, l⟩) z
      --> z : oms (c :: cs) [] * expand (List.map (fun x => x.1) (c :: cs)) X [] ^ 2 ≠ 0
      --> ⊢ [].headD 0 :: [].tail = [] ∧ oms (c :: cs) [] * expand (List.map (fun x => x.1) (c :: cs)) X [] ^ 2 = om (oid c) ([].headD 0) * (oms cs [].tail * expand (List.map (fun x => x.1) cs) (fun n => dot (bas c.1 ([].headD 0)) fun x => X (x :: n)) [].tail ^ 2)
      · simp [oms] at z
      --> a : ℕ;  l : List ℕ
      --> z : oms (c :: cs) (a :: l) * expand (List.map (fun x => x.1) (c :: cs)) X (a :: l) ^ 2 ≠ 0
      --> ⊢ (a :: l).headD 0 :: (a :: l).tail = a :: l ∧ oms (c :: cs) (a :: l) * expand (List.map (fun x => x.1) (c :: cs)) X (a :: l) ^ 2 = om (oid c) ((a :: l).headD 0) * (oms cs (a :: l).tail * expand (List.map (fun x => x.1) cs) (fun n => dot (bas c.1 ((a :: l).headD 0)) fun x => X (x :: n)) (a :: l).tail ^ 2)
      simp only [oms, expand, List.map, List.length, sum_box, prodB, List.zip_cons_cons, tensor_cons, dot, mul_sum, mul_assoc, sum_comm (s := range 64), mul_left_comm (bas ..)]
      exact ⟨rfl, rfl⟩
    --> ⊢ ∑ i ∈ box cs.length, tensor tables.q cs i ^ 2 * ∑ i_1 ∈ range 64, (↑(f_maj (oid c) i_1) / 256) ^ 2 * X (i_1 :: i) ^ 2 ≤ ∑ n ∈ box (c :: cs).length, …
    · simp only [List.length, sum_box, mul_sum, sum_comm (s := range 64), tensor_cons, tables, oid]
      --> ⊢ ∑ i ∈ box cs.length, ∑ i_1 ∈ range 64, tensor (fun c n => ↑(f_maj (f_oid c.1 (c.2 + 1)) n) / 256) cs i ^ 2 * ((↑(f_maj (f_oid c.1 (c.2 + 1)) i_1) / 256) ^ 2 * X (i_1 :: i) ^ 2) ≤ ∑ y ∈ box cs.length, ∑ x ∈ range 64, (↑(f_maj (f_oid c.1 (c.2 + 1)) x) / 256 * tensor (fun c n => ↑(f_maj (f_oid c.1 (c.2 + 1)) n) / 256) cs y) ^ 2 * X (x :: y) ^ 2
      exact (sum_congr rfl fun _ _ => sum_lt fun _ _ => by ring).le

theorem At.inp (h : a.Typed b) : At a.inp a.src := ⟨h.src, h.inp, (Data.op _ h.op).1⟩

theorem At.out (h : a.Typed b) : At a.out a.dst := ⟨h.dst, h.out, (Data.op _ h.op).2.1⟩

theorem spec_rel (h : a.Typed b) : (a.out.spec (sorts a.dst)).Forall₂
    (fun c d => Proper c ∧ Proper d ∧ c.1 = d.1 ∧ g_unb d.2 ≤ if b = 0 then g_unb c.2 else 1 - g_unb c.2) (a.inp.spec (sorts a.src)) := by
  simp only [sorts_eq, Port.spec_map, List.forall₂_map_left_iff, List.forall₂_map_right_iff]
  --> ⊢ List.Forall₂ (fun c b_1 => Proper (k_kind a.dst c, g_class a.dst c) ∧ Proper (k_kind a.src b_1, g_class a.src b_1) ∧ k_kind a.dst c = k_kind a.src b_1 ∧ g_unb (g_class a.src b_1) ≤ if b = 0 then g_unb (g_class a.dst c) else 1 - g_unb (g_class a.dst c)) (a.out.spec (List.range (k_dim a.dst))) (a.inp.spec (List.range (k_dim a.src)))
  refine List.forall₂_iff_zip.2 ((List.forall₂_iff_zip.1 h.spec).imp_right fun H i j z => ?_)
  --> H : ∀ {a_1 b_1 : ℕ}, (a_1, b_1) ∈ (a.out.spec (List.range (k_dim a.dst))).zip (a.inp.spec (List.range (k_dim a.src))) → k_kind a.dst a_1 = k_kind a.src b_1 ∧ k_unb a.src b_1 ≤ if b = 0 then k_unb a.dst a_1 else 1 - k_unb a.dst a_1
  --> i j : ℕ
  --> z : (i, j) ∈ (a.out.spec (List.range (k_dim a.dst))).zip (a.inp.spec (List.range (k_dim a.src)))
  --> ⊢ Proper (k_kind a.dst i, g_class a.dst i) ∧ Proper (k_kind a.src j, g_class a.src j) ∧ k_kind a.dst i = k_kind a.src j ∧ g_unb (g_class a.src j) ≤ if b = 0 then g_unb (g_class a.dst i) else 1 - g_unb (g_class a.dst i)
  have lt {p : Port} {i n} (h : i ∈ p.spec (List.range n)) := List.mem_range.1 ((mem_port p).2 (.inl h))
  --> lt : ∀ {p : Port} {i n : ℕ}, i ∈ p.spec (List.range n) → i < n
  obtain ⟨hi, hj⟩ := (List.of_mem_zip z).imp lt lt
  --> hi : i < k_dim a.dst;  hj : j < k_dim a.src
  simpa only [proper_var, h.dst, h.src, hi, hj, Data.var, true_and] using H z

theorem spec_live (h : a.Typed 0) (L : (a.inp.spec (sorts a.src)).Forall₂ (Live f_nf) l) : (a.out.spec (sorts a.dst)).Forall₂ (Live f_nf) l := by
  have R := spec_rel h
  --> R : List.Forall₂ (fun c d => Proper c ∧ Proper d ∧ c.1 = d.1 ∧ g_unb d.2 ≤ if 0 = 0 then g_unb c.2 else 1 - g_unb c.2) (a.out.spec (sorts a.dst)) (a.inp.spec (sorts a.src))
  generalize a.inp.spec _ = s, a.out.spec _ = t at L R
  --> s t : List (ℕ × ℕ);  L : List.Forall₂ (Live f_nf) s l;  R : List.Forall₂ … t s
  --> ⊢ List.Forall₂ (Live f_nf) t l
  induction R generalizing l with (rcases L with _ | ⟨a, b⟩)
  --> ⊢ List.Forall₂ (Live f_nf) [] []
  | nil => exact .nil
  | cons r _ ih =>
    --> h : Link.Typed 0 a✝²;  a✝¹ b✝¹ : ℕ × ℕ
    --> r : Proper a✝¹ ∧ Proper b✝¹ ∧ a✝¹.1 = b✝¹.1 ∧ g_unb b✝¹.2 ≤ if 0 = 0 then g_unb a✝¹.2 else 1 - g_unb a✝¹.2
    --> a✝ : List.Forall₂ (fun c d => Proper c ∧ Proper d ∧ c.1 = d.1 ∧ g_unb d.2 ≤ if 0 = 0 then g_unb c.2 else 1 - g_unb c.2) l₁✝ l₂✝¹
    --> ih : ∀ {l : List ℕ}, List.Forall₂ (Live f_nf) l₂✝¹ l → List.Forall₂ (Live f_nf) l₁✝ l;  b✝ : ℕ
    --> a : Live f_nf b✝¹ b✝;  b : List.Forall₂ (Live f_nf) l₂✝¹ l₂✝
    --> ⊢ List.Forall₂ (Live f_nf) (a✝¹ :: l₁✝) (b✝ :: l₂✝)
    obtain ⟨⟨c, -, -, u⟩, ⟨d, -, -, v⟩, e, r⟩ := r
    --> c : a✝¹.1 < k_kinds
    --> u : g_unb a✝¹.2 ≤ 1 - k_m a✝¹.1 ∧ a✝¹.2 % 3 = min (2 * k_m a✝¹.1 + g_unb a✝¹.2) 2
    --> d : b✝¹.1 < k_kinds
    --> v : g_unb b✝¹.2 ≤ 1 - k_m b✝¹.1 ∧ b✝¹.2 % 3 = min (2 * k_m b✝¹.1 + g_unb b✝¹.2) 2;  e : a✝¹.1 = b✝¹.1
    --> r : g_unb b✝¹.2 ≤ if 0 = 0 then g_unb a✝¹.2 else 1 - g_unb a✝¹.2
    exact .cons (by simp only [Live, e, d, if_true] at a r u ⊢; omega) (ih b)

theorem At.tiny (h : At p u) (L : Fib p u x) (φ K) {c} (hc : f_theta K ^ 2 ≤ c) : Tiny K p u √(nrm c (x φ)) (x φ) ∧ 0 ≤ nrm c (x φ) := by
  have := theta_pos K
  --> this : 0 < f_theta K
  have := (sq_nonneg _).trans hc
  --> this : 0 ≤ c
  refine ⟨⟨Real.sqrt_nonneg _, fun i hi j hj => ?_⟩, by unfold nrm; /-> ⊢ 0 ≤ ∑ i ∈ range 64, ∑ j ∈ range 64, c ^ (i + j) * x φ i j ^ 2 -/ positivity⟩
  --> i : ℕ;  hi : i < 64;  j : ℕ;  hj : j < 64
  --> ⊢ |x φ i j| ≤ √(nrm c (x φ)) * (pdec K p u 0 i * pdec K p u 1 j)
  unfold pdec
  --> ⊢ |x φ i j| ≤ √(nrm c (x φ)) * ((if f_pub (Form.wsort p u 0).1 (f_flag K u p.f p.pos p.k 0) i = 1 then 1 / f_theta K ^ i else 0) * if f_pub (Form.wsort p u 1).1 (f_flag K u p.f p.pos p.k 1) j = 1 then 1 / f_theta K ^ j else 0)
  by_cases z : x φ i j = 0
  --> z : x φ i j = 0
  · rw [z, abs_zero]; /-> ⊢ 0 ≤ √(nrm c (x φ)) * ((if f_pub (Form.wsort p u 0).1 (f_flag K u p.f p.pos p.k 0) i = 1 then 1 / f_theta K ^ i else 0) * if f_pub (Form.wsort p u 1).1 (f_flag K u p.f p.pos p.k 1) j = 1 then 1 / f_theta K ^ j else 0) -/ positivity
  --> z : ¬x φ i j = 0
  rw [if_pos ((h.sort 0).2.2.2.2 _ _ (L φ i j z).2.1), if_pos ((h.sort 1).2.2.2.2 _ _ (L φ i j z).2.2), one_div_mul_one_div, mul_one_div, le_div_iff₀ (by positivity)]
  --> ⊢ |x φ i j| * (f_theta K ^ i * f_theta K ^ j) ≤ √(nrm c (x φ))
  refine Real.le_sqrt_of_sq_le ?_
  --> ⊢ (|x φ i j| * (f_theta K ^ i * f_theta K ^ j)) ^ 2 ≤ nrm c (x φ)
  grw [mul_pow, ← pow_add, pow_right_comm, hc, sq_abs, nrm, ← single_le_sum _ (mem_range.2 hi), ← single_le_sum _ (mem_range.2 hj), mul_comm] <;> intros <;> positivity

theorem window' {f op t K X Y x y} {c : ℕ → ℕ} (N : Slice.Named f_key f_forms f op t c) (hK : t / 2 = K) (k0 : p.win (kinds u) = ikinds op)
    (k1 : q.win (kinds v) = skinds (2 * op + min t 1)) (on : f_covered op t (c 0) (c 1) (f_flags K u p.f p.pos p.k + 9 * f_flags K v q.f q.pos q.k) = 1)
    (hx : Tiny K p u X x) (hy : Tiny K q v Y y) : Sums (6 * f_kap K + 26) (X * Y * f_E K) (triple f x y) (bil f y x) ∧
      (dot2 y fun i j => dot2 (tables.F f i j) x) = bil f y x + if t = 0 then f_eta * dot2 y fun i j => 3 ^ (i + j) * x i j else 0 := by
  obtain ⟨hf, rfl, rfl, e⟩ := N
  --> hf : f < f_forms;  k0 : p.win (kinds u) = ikinds (f_key f 0);  e : ∀ j < 2, f_key f (j + 2) = c j
  --> hK : f_key f 1 / 2 = K;  k1 : q.win (kinds v) = skinds (2 * f_key f 0 + min (f_key f 1) 1)
  --> on : f_covered (f_key f 0) (f_key f 1) (c 0) (c 1) (f_flags K u p.f p.pos p.k + 9 * f_flags K v q.f q.pos q.k) = 1
  --> ⊢ … ∧ … = bil f y x + if f_key f 1 = 0 then … else 0
  replace on := ((((ite_eq_one.1 on f hf).neg_resolve_left rfl).neg_resolve_left rfl).neg_resolve_left (e 0 two_pos)).neg_resolve_left (e 1 one_lt_two)
  --> on : f_on f (f_flags K u p.f p.pos p.k + 9 * f_flags K v q.f q.pos q.k) = 1
  have lt (u) (p : Port) (j) : f_flag K u p.f p.pos p.k j < 3 := by have := (Check.form f hf).2.1; unfold f_flag; /-> this : f_key f 1 < 3  ⊢ (if j < p.k ∧ k_unb u (k_var u p.f (p.pos + j)) = 1 then 1 else 2 * K) < 3 -/ split <;> omega
  have z {a b c d z : ℕ} : a < 3 → b < 3 → c < 3 → d < 3 → a + 3 * b + 9 * (c + 3 * d) = z → z < 81 ∧ f_z z 0 = a ∧ f_z z 1 = b ∧ f_z z 2 = c ∧ f_z z 3 = d := by
    unfold f_z; /-> ⊢ a < 3 → b < 3 → c < 3 → d < 3 → a + 3 * b + 9 * (c + 3 * d) = z → z < 81 ∧ z / 3 ^ 0 % 3 = a ∧ z / 3 ^ 1 % 3 = b ∧ z / 3 ^ 2 % 3 = c ∧ z / 3 ^ 3 % 3 = d -/ omega
  generalize e : _ + 9 * _ = zs at on
  --> zs : ℕ;  e : f_flags K u p.f p.pos p.k + 9 * f_flags K v q.f q.pos q.k = zs;  on : f_on f zs = 1
  replace z := z (lt ..) (lt ..) (lt ..) (lt ..) e
  --> z : zs < 81 ∧ f_z zs 0 = f_flag K u p.f p.pos p.k 0 ∧ f_z zs 1 = f_flag K u p.f p.pos p.k 1 ∧ f_z zs 2 = f_flag K v q.f q.pos q.k 0 ∧ f_z zs 3 = f_flag K v q.f q.pos q.k 1
  have : Small f zs 0 1 = Tiny K p u ∧ Small f zs 2 3 = Tiny K q v := by
    unfold Small Tiny; simp only [decay, pdec, z, hK, ← wsort_fst, k0, k1, ← skinds_even, skinds_get, f_kind, f_side, Nat.reduceDiv, Nat.min_zero]; exact ⟨rfl, trivial⟩
  rw [← this.1] at hx
  --> hx : Small f zs 0 1 X x
  rw [← this.2] at hy
  --> hy : Small f zs 2 3 Y y
  exact ⟨hK ▸ window hf ⟨z.1, on⟩ hx hy, bil_eq hx hy⟩

end

end Form
end

section -- Form.Link
namespace Form

open Numerics Circ
open Finset hiding box sort
open Slice (dot dot2 fibre Named)

noncomputable section

variable [Check] {α β : Type} {f op t b j u : ℕ} {c : ℕ → ℕ} {ks l i o : List ℕ} {x y : ℕ → ℕ → ℝ} {a : Link}

theorem hasSum_fst {F : α × β → ℝ} {r} (h : HasSum F r) : HasSum (fun a => ∑' b, F (a, b)) r := h.prod_fiberwise fun a => (h.summable.prod_factor a).hasSum

theorem ker_even (op i o) : ker (2 * op) i o = kernel f_x op i o := by unfold ker f_letter; /-> ⊢ ∑ n ∈ range (f_words (2 * op)), wordKer f_x (List.map (fun k => (if 2 * op % 2 = 0 then k_w (k_word (2 * op / 2) + n) / 16 ^ k else 3 + 4 * f_m (f_ik (2 * op) (k + 1))) % 16) (List.range (f_wlen (2 * op) n))) i o = kernel f_x op i o -/ simp [kernel, sum_Ico_eq_sum_range, f_words, f_wlen, word]

theorem tensor_getD (F : ℕ → ℕ → ℝ) (n o) : tensor F (List.range n) o = if n = o.length then ∏ j ∈ range n, F j (o.getD j 0) else 0 := by
  split_ifs with h
  --> h : n = o.length  ⊢ tensor F (List.range n) o = ∏ j ∈ range n, F j (o.getD j 0)
  · rw [← tensor_range]; /-> ⊢ tensor F (List.range n) o = tensor F (List.range n) (List.map (fun j => o.getD j 0) (List.range n)) -/ exact congrArg _ (List.ext_getElem (by simp [h]) (by simp +contextual))
  --> h : ¬n = o.length  ⊢ tensor F (List.range n) o = 0
  · exact tensor_eq_zero (by simpa)

def wgt (op : ℕ) (c : ℕ → ℕ) : List ℕ → ℝ := tensor (fun j => f_om (k_okind op j) (c j)) (List.range (k_no op))

def flow (op : ℕ) (x : ℕ → ℕ → ℝ) (o i : List ℕ) : ℝ := kern (2 * op) i o * fn (ikinds op) x i

def size (X : ℕ → List ℕ → ℝ) : ℝ := ∑ u ∈ range k_nodes, ∑ n ∈ Slice.box (k_dim u), X u n ^ 2

theorem At.size {p} (h : At p u) (X) : ∑ φ ∈ Slice.box (k_dim u - p.k), nrm 1 (Slice.fibre p (X u) φ) ≤ size X := by
  refine le_trans (le_of_eq ?_) (single_le_sum (fun _ _ => by positivity) (mem_range.2 h.lt))
  --> ⊢ ∑ φ ∈ Slice.box (k_dim u - p.k), nrm 1 (Slice.fibre p (X u) φ) = ∑ n ∈ Slice.box (k_dim u), X u n ^ 2
  have := sum_port h.le fun φ w => X u (p.glue φ w) ^ 2
  --> this : ∑ n ∈ Slice.box (k_dim u), X u (p.glue (p.spec n) (p.win n)) ^ 2 = ∑ φ ∈ Slice.box (k_dim u - p.k), ∑ w ∈ Slice.box p.k, X u (p.glue φ w) ^ 2
  simp only [p.glue_spec_win] at this
  --> this : ∑ x ∈ Slice.box (k_dim u), X u x ^ 2 = …
  simp only [this, nrm, Slice.fibre]
  --> ⊢ ∑ φ ∈ Slice.box (k_dim u - p.k), ∑ i ∈ range 64, ∑ j ∈ range 64, 1 ^ (i + j) * (if (0 < p.k ∨ i = 0) ∧ (1 < p.k ∨ j = 0) then X u (p.glue φ (List.take p.k [i, j])) else 0) ^ 2 = ∑ φ ∈ Slice.box (k_dim u - p.k), ∑ w ∈ Slice.box p.k, X u (p.glue φ w) ^ 2
  have := h.k
  --> this : p.k < 3
  clear * - this
  interval_cases p.k <;> simp [Slice.sum_box, Slice.box.eq_1, ite_and]

def paste (p : Port) (u : ℕ) (x : List ℕ → ℕ → ℕ → ℝ) (n : List ℕ) : ℝ := if n.length = k_dim u then x (p.spec n) ((p.win n).getD 0 0) ((p.win n).getD 1 0) else 0

theorem At.lives {p x} (h : At p u) (F : Fib p u x) : Lives (Slice.sorts u) (paste p u x) := fun n z => by
  --> ⊢ List.Forall₂ (Slice.Live f_nf) (Slice.sorts u) n
  obtain ⟨l, z⟩ := ite_ne_right_iff.1 z
  --> l : n.length = k_dim u;  z : x (p.spec n) ((p.win n).getD 0 0) ((p.win n).getD 1 0) ≠ 0
  obtain ⟨a, b, c⟩ := F _ _ _ z
  --> a : List.Forall₂ (Slice.Live f_nf) (p.spec (Slice.sorts u)) (p.spec n)
  --> b : Slice.Live f_nf (Form.wsort p u 0) ((p.win n).getD 0 0)
  --> c : Slice.Live f_nf (Form.wsort p u 1) ((p.win n).getD 1 0)
  have e := p.length_win (l ▸ h.le)
  --> e : (p.win n).length = p.k
  refine p.forall₂_iff.2 ⟨a, List.forall₂_iff_get.2 ⟨e ▸ p.length_win (length_sorts ▸ h.le), fun j s t => ?_⟩⟩
  --> j : ℕ;  s : j < (p.win (Slice.sorts u)).length;  t : j < (p.win n).length
  --> ⊢ Slice.Live f_nf ((p.win (Slice.sorts u)).get ⟨j, s⟩) ((p.win n).get ⟨j, t⟩)
  obtain rfl | rfl : j = 0 ∨ j = 1 := by have := h.k; /-> this : p.k < 3 -/ omega
  --> ⊢ Slice.Live f_nf ((p.win (Slice.sorts u)).get ⟨0, s⟩) ((p.win n).get ⟨0, t⟩)
  exacts [by simpa [Form.wsort, s, t] using b, by simpa [Form.wsort, s, t] using c]

theorem At.size_paste {p} (h : At p u) (z : p.k = 0) (x) : ∑ n ∈ Slice.box (k_dim u), paste p u x n ^ 2 ≤ ∑ φ ∈ Slice.box (k_dim u - p.k), nrm 1 (x φ) := by
  rw [sum_congr rfl fun n hn => by rw [paste, if_pos (Slice.mem_box.1 hn).1], sum_port h.le fun φ w => x φ (w.getD 0 0) (w.getD 1 0) ^ 2, z]
  --> ⊢ ∑ φ ∈ Slice.box (k_dim u - 0), ∑ w ∈ Slice.box 0, x φ (w.getD 0 0) (w.getD 1 0) ^ 2 ≤ ∑ φ ∈ Slice.box (k_dim u - 0), nrm 1 (x φ)
  refine sum_le_sum fun φ _ => ?_
  --> φ : List ℕ;  x✝ : φ ∈ Slice.box (k_dim u - 0)
  --> ⊢ ∑ w ∈ Slice.box 0, x φ (w.getD 0 0) (w.getD 1 0) ^ 2 ≤ nrm 1 (x φ)
  simp [Slice.box, nrm, sum_range_succ' _ 63]; rw [← add_assoc, le_add_iff_nonneg_left]; /-> ⊢ 0 ≤ ∑ k ∈ range 63, (∑ k_1 ∈ range 63, x φ (k + 1) (k_1 + 1) ^ 2 + x φ (k + 1) 0 ^ 2) + ∑ k ∈ range 63, x φ 0 (k + 1) ^ 2 -/ positivity

theorem At.paste {p} (h : At p u) (V : Valid (kinds u) l) (x) :
    Form.expand (kinds u) (paste p u x) l = Form.expand (p.spec (kinds u)) (fun φ => fn (p.win (kinds u)) (x φ) (p.win l)) (p.spec l) :=
  (sum_congr rfl fun n hn => congrArg _ (if_pos (by simp [Slice.mem_box.1 hn]))).trans (h.expand (p.length_win (by simp [← V.length_eq, h.le])) x)

theorem okind_lt (h : op < k_ops) (hj : j < k_no op) : f_ik (2 * op + 1) (j + 1) = k_okind op j ∧ k_okind op j < f_nk ∧ j < 2 := by
  have e : f_ik (2 * op + 1) (j + 1) = k_okind op j := by simp [← skinds_get, skinds_odd, okinds, hj]
  exact ⟨e, e ▸ (Check.root _ (by omega)).2.2.2.2.2 j (by simpa [f_ni, Nat.mul_add_div]), by have := (Data.op _ h).2.1; /-> this : k_no op < 3  ⊢ j < 2 -/ omega⟩

theorem fn_ne (h : op < k_ops) (n : fn (okinds op) y o ≠ 0) (hj : j < k_no op) : f_off (k_okind op j) ≤ o.getD j 0 := by
  rw [fn, dot2] at n
  --> n : (∑ i ∈ range 64, dot (y i) fun j => bas ((okinds op).getD 0 f_nk) (o.getD 0 0) i * bas ((okinds op).getD 1 f_nk) (o.getD 1 0) j) ≠ 0
  obtain ⟨_, -, n⟩ := exists_ne_zero_of_sum_ne_zero n
  --> n : (dot (y w✝) fun j => bas ((okinds op).getD 0 f_nk) (o.getD 0 0) w✝ * …) ≠ 0
  obtain ⟨_, -, n⟩ := dot_ne n
  --> n✝ : (dot (y w✝¹) fun j => bas ((okinds op).getD 0 f_nk) (o.getD 0 0) w✝¹ * bas ((okinds op).getD 1 f_nk) (o.getD 1 0) j) ≠ 0
  --> n : bas ((okinds op).getD 0 f_nk) (o.getD 0 0) w✝¹ * bas ((okinds op).getD 1 f_nk) (o.getD 1 0) w✝ ≠ 0
  obtain ⟨e, l, k⟩ := okind_lt h hj
  --> e : f_ik (2 * op + 1) (j + 1) = k_okind op j;  l : k_okind op j < f_nk;  k : j < 2
  interval_cases j <;> simp only [← skinds_odd, skinds_get, e, mul_ne_zero_iff] at n
  --> hj : 0 < k_no op;  e : f_ik (2 * op + 1) (0 + 1) = k_okind op 0;  l : k_okind op 0 < f_nk;  k : 0 < 2
  --> n : bas (k_okind op 0) (o.getD 0 0) w✝¹ ≠ 0 ∧ bas (f_ik (2 * op + 1) (1 + 1)) (o.getD 1 0) w✝ ≠ 0
  --> ⊢ f_off (k_okind op 0) ≤ o.getD 0 0
  exacts [bas_ne (by omega) n.1, bas_ne (by omega) n.2]

theorem weight_eq (N : Named f_key f_forms f op t c) (h : t = 0 ∨ fn (okinds op) y o ≠ 0) : weight f o = wgt op c o := by
  obtain ⟨hf, rfl, rfl, e⟩ := N
  --> hf : f < f_forms;  e : ∀ j < 2, f_key f (j + 2) = c j
  --> h : f_key f 1 = 0 ∨ fn (okinds (f_key f 0)) y o ≠ 0  ⊢ weight f o = wgt (f_key f 0) c o
  have op := (Check.form f hf).1
  --> op : f_key f 0 < k_ops
  rw [weight, wgt, tensor_getD, tensor_getD, prod_congr rfl fun j hj => ?_]
  --> j : ℕ;  hj : j ∈ range (k_no (f_key f 0))
  --> ⊢ wt1 f j (o.getD j 0) = f_om (k_okind (f_key f 0) j) (c j) (o.getD j 0)
  rw [mem_range] at hj
  --> hj : j < k_no (f_key f 0)
  obtain ⟨a, b, k⟩ := okind_lt op hj
  --> a : f_ik (2 * f_key f 0 + 1) (j + 1) = k_okind (f_key f 0) j;  b : k_okind (f_key f 0) j < f_nk
  --> k : j < 2
  replace h := h.imp_right (fn_ne op · hj)
  --> h : f_key f 1 = 0 ∨ f_off (k_okind (f_key f 0) j) ≤ o.getD j 0
  have p : 0 < f_off (k_okind (f_key f 0) j) := (Data.kind _ b).1.trans_eq (if_pos b).symm
  generalize o.getD j 0 = n at h
  --> n : ℕ;  h : f_key f 1 = 0 ∨ f_off (k_okind (f_key f 0) j) ≤ n
  --> ⊢ wt1 f j n = f_om (k_okind (f_key f 0) j) (c j) n
  have : f_cut f j ≤ f_off (k_okind (f_key f 0) j) ∧ (f_cut f j < n ↔ f_off (k_okind (f_key f 0) j) ≤ n) := by rw [f_cut, f_ko, a]; /-> ⊢ (if f_key f 1 = 0 then f_off (k_okind (f_key f 0) j) - 1 else 0) ≤ f_off (k_okind (f_key f 0) j) ∧ ((if f_key f 1 = 0 then f_off (k_okind (f_key f 0) j) - 1 else 0) < n ↔ f_off (k_okind (f_key f 0) j) ≤ n) -/ split <;> omega
  rw [← e j k]
  --> ⊢ wt1 f j n = f_om (k_okind (f_key f 0) j) (f_key f (j + 2)) n
  refine if_ctx_congr this.2 (fun l => sum_lt fun i hi => ?_) fun _ => rfl
  --> l : f_off (k_okind (f_key f 0) j) ≤ n;  i : ℕ;  hi : i < f_terms (f_key f (j + 2))
  --> ⊢ f_pick f j i * rate f j i ^ (n - f_cut f j) = f_wc (f_key f (j + 2)) i * f_power (f_rate (f_wr (f_key f (j + 2)) i)) (n - f_off (k_okind (f_key f 0) j))
  rw [f_pick, f_ko, a, rate, div_mul_eq_mul_div, div_eq_iff (pow_pos (term_pos (class_lt hf hj) (mem_range.2 hi)).2 _).ne', mul_assoc, power_real, ← pow_add, Nat.sub_add_sub_cancel l this.1]

theorem triple_sq (N : Named f_key f_forms f op 0 c) (z) : triple f x x z = wgt op c z.1 * (flow op x z.1 z.2.1 * flow op x z.1 z.2.2) := by
  simp [triple, weight_eq (y := x) N, f_side, N.2, skinds_even, flow]

theorem triple_id (N : Named f_key f_forms f op (t + 1) c) (z) :
    triple f x y z = if z.2.2 = z.1 then wgt op c z.1 * fn (okinds op) y z.1 * flow op x z.1 z.2.1 else 0 := by
  rw [← mul_eq_mul_right_iff.2 (or_iff_not_imp_right.2 fun h => weight_eq N (.inr h))]
  --> ⊢ triple f x y z = if z.2.2 = z.1 then weight f z.1 * fn (okinds op) y z.1 * flow op x z.1 z.2.1 else 0
  by_cases w : weight f z.1 = 0
  --> w : weight f z.1 = 0
  · simp [triple, w]
  --> w : ¬weight f z.1 = 0
  simp [triple, f_side, N.2, N.2.1 ▸ kern_id (i := z.2.2) w, skinds_even, skinds_odd, flow]
  --> ⊢ (if z.2.2 = z.1 then weight f z.1 * (kern (2 * op) z.2.1 z.1 * fn (ikinds op) x z.2.1 * fn (okinds op) y z.2.2) else 0) = if z.2.2 = z.1 then weight f z.1 * fn (okinds op) y z.1 * (kern (2 * op) z.2.1 z.1 * fn (ikinds op) x z.2.1) else 0
  exact ite_congr rfl (fun e => by rw [e]; ring) fun _ => rfl

theorem trial_mul (X u l) : trial X u l * root (kinds u) l = expand (kinds u) (X u) l := div_mul_cancel_of_imp (not_imp_not.1 fun h => root_ne (expand_ne h).1)

theorem mass_eq (V : Valid ks l) (h : ∀ k ∈ ks, k < f_nk) : tensor (mass f_x) ks l = root ks l ^ 2 := by
  induction V <;> simp_all [root, mass, f_m, mul_pow, pow_right_comm _ _ 2, f_sx, x_pos.le]

variable (T : a.Typed b) (V : Valid (kinds a.dst) l)
include T V

theorem glue_eq (hi : i.length = a.inp.k) : a.inp.spec (a.inp.glue (a.out.spec l) i) = a.out.spec l ∧ a.inp.win (a.inp.glue (a.out.spec l) i) = i := by
  have e := length_kinds ▸ V.length_eq
  --> e : k_dim a.dst = l.length
  have : a.inp.pos ≤ (a.out.spec l).length := by rw [a.out.length_spec (e ▸ T.out), ← e]; /-> ⊢ a.inp.pos ≤ k_dim a.dst - a.out.k -/ exact Nat.le_sub_of_add_le T.out
  exact ⟨a.inp.spec_glue this hi, a.inp.win_glue this hi⟩

theorem expand_glue (hi : i.length = a.inp.k) (X) : expand (kinds a.src) X (a.inp.glue (a.out.spec l) i) =
    expand (a.out.spec (kinds a.dst)) (fun φ => fn (ikinds a.op) (fibre a.inp X φ) i) (a.out.spec l) := by
  rw [(At.inp T).fibre] <;> simp only [glue_eq T V hi, hi, T.kinds, T.ikinds]

theorem term_eq (X i) : (f_x / (1 - f_x)) ^ k_ypow a.op / tensor (mass f_x) (okinds a.op) (a.out.win l) *
    ((kernel f_x a.op i (a.out.win l)).toReal * trial X a.src (a.inp.glue (a.out.spec l) i)) * root (kinds a.dst) l =
      expand (a.out.spec (kinds a.dst)) (fun φ => flow a.op (fibre a.inp (X a.src) φ) (a.out.win l) i) (a.out.spec l) := by
  simp only [expand, flow, mul_left_comm (prodB ..), ← mul_sum]
  --> ⊢ … = kern (2 * a.op) i (a.out.win l) * ∑ i_1 ∈ Slice.box (a.out.spec (kinds a.dst)).length, prodB (a.out.spec (kinds a.dst)) i_1 (a.out.spec l) * fn (ikinds a.op) (fibre a.inp (X a.src) i_1) i
  rw [kern, ← ker_even]
  --> ⊢ … * ((ker (2 * a.op) i (a.out.win l)).toReal * …) * root (kinds a.dst) l = (f_x / (1 - f_x)) ^ (k_ypow (2 * a.op / 2) * (1 - 2 * a.op % 2)) / (root (skinds (2 * a.op)) i * root (okinds (2 * a.op / 2)) (a.out.win l)) * (ker (2 * a.op) i (a.out.win l)).toReal * …
  by_cases z : ker (2 * a.op) i (a.out.win l) = 0
  --> z : ker (2 * a.op) i (a.out.win l) = 0
  · simp [z]
  --> z : ¬ker (2 * a.op) i (a.out.win l) = 0
  have hi : i.length = a.inp.k := (ker_length (by linarith [T.op]) z).trans (by simp [f_ni, Link.inp])
  have e (p : Port) (ks l) : root ks l = root (p.spec ks) (p.spec l) * root (p.win ks) (p.win l) := p.tensor_eq
  obtain ⟨s, w⟩ := T.okinds ▸ a.out.forall₂_iff.1 V
  --> s : List.Forall₂ (fun k n => k_off k ≤ n) (a.out.spec (kinds a.dst)) (a.out.spec l)
  --> w : List.Forall₂ (fun k n => k_off k ≤ n) (okinds a.op) (a.out.win l)
  have := root_ne s.length_eq
  --> this : root (a.out.spec (kinds a.dst)) (a.out.spec l) ≠ 0
  rw [trial, expand_glue T V hi, e a.inp, e a.out (kinds _), mass_eq w (List.forall_mem_map.2 fun _ h => (okind_lt T.op (List.mem_range.1 h)).2.1)]
  simp only [glue_eq T V hi, ← T.kinds, T.ikinds, T.okinds, skinds_even, expand, Nat.mul_div_cancel_left _ two_pos, Nat.mul_mod_right, Nat.sub_zero, mul_one]
  field_simp

theorem scalar_eq (zi : k_ni a.op = 0) (zo : k_no a.op = 0) (X) : a.act f_x (trial X) l * root (kinds a.dst) l = (f_x / (1 - f_x)) ^ k_ypow a.op *
    expand (a.out.spec (kinds a.dst)) (fun φ => fn (okinds a.op) (fibre a.inp (X a.src) φ) (a.out.win l)) (a.out.spec l) := by
  have g := glue_eq (i := []) T V zi.symm
  --> g : a.inp.spec (a.inp.glue (a.out.spec l) []) = a.out.spec l ∧ a.inp.win (a.inp.glue (a.out.spec l) []) = []
  have e : turn a.fs (turn a.fd l) = a.inp.glue (a.out.spec l) [] ∧ a.out.win l = [] ∧ okinds a.op = ikinds a.op := by
    simp [Port.glue, Port.spec, Port.win, Link.out, Link.inp, okinds, ikinds, zi, zo]
  have : root (kinds a.src) (a.inp.glue (a.out.spec l) []) = root (kinds a.dst) l :=
    a.inp.tensor_eq.trans (.trans (by simp only [g, e, T.kinds, T.ikinds, T.okinds]) a.out.tensor_eq.symm)
  rw [a.act_scalar _ _ _ zo ((Data.op _ T.op).2.2.2.resolve_left (by omega)), e.1, trial, this, mul_assoc, div_mul_cancel₀ _ (root_ne V.length_eq),
    expand_glue (i := []) T V zi.symm, e.2.1, e.2.2]

end

end Form
end

section -- Form.Bond
namespace Form

open Numerics Circ
open Finset hiding box sort
open Slice (dot dot2 fibre box sum_box sorts Live gram linkTerm)

noncomputable section

theorem Pmaj_nonneg (k a b) : 0 ≤ f_Pmaj k a b := ite_nonneg (by positivity [eps_pos]) le_rfl

def pmaj (ks φ : List ℕ) : List ℕ → ℝ := tensor (fun z => f_Pmaj z.1 z.2) (ks.zip φ)

variable [Check]

theorem plain_sums {c d a b} (h : Proper c ∧ Proper d ∧ c.1 = d.1 ∧ g_unb d.2 ≤ 1 - g_unb c.2) (ha : Live f_nf c a) (hb : Live f_nf d b) :
    Sums 16384 (f_Pmaj c.1 a b) (fun l => bas c.1 l a * bas c.1 l b) (gram tables c.1 a b) := by
  obtain ⟨P, Q, e, u⟩ := h
  --> P : Proper c;  Q : Proper d;  e : c.1 = d.1;  u : g_unb d.2 ≤ 1 - g_unb c.2
  replace ha := ite_eq_one.1 (P.pub ha id)
  --> ha : f_off c.1 + a < f_n c.1 ∧ (g_unb c.2 = 1 ∨ f_off c.1 + a ≠ f_Z c.1)
  replace hb := ite_eq_one.1 (e ▸ Q.pub hb id)
  --> hb : f_off c.1 + b < f_n c.1 ∧ (g_unb d.2 = 1 ∨ f_off c.1 + b ≠ f_Z c.1)
  have lt : c.1 < f_nk := P.lt
  obtain ⟨ok, oc, -⟩ := Check.plain _ lt
  --> ok : f_ok (f_oid c.1 0) = c.1;  oc : f_oc (f_oid c.1 0) = 0
  generalize c.1 = k at *
  --> k : ℕ;  e : k = d.1;  ha : f_off k + a < f_n k ∧ (g_unb c.2 = 1 ∨ f_off k + a ≠ f_Z k)
  --> hb : f_off k + b < f_n k ∧ (g_unb d.2 = 1 ∨ f_off k + b ≠ f_Z k);  lt : k < f_nk
  --> ok : f_ok (f_oid k 0) = k;  oc : f_oc (f_oid k 0) = 0
  --> ⊢ Sums 16384 (f_Pmaj k a b) (fun l => bas k l a * bas k l b) (gram tables k a b)
  have z : max a b < f_nf k ∧ 2 < f_zP k a + f_zP k b := by unfold f_zP f_nf; /-> ⊢ max a b < f_n k - f_off k ∧ 2 < (if f_off k + a = f_Z k then 1 else 2) + if f_off k + b = f_Z k then 1 else 2 -/ split_ifs <;> omega
  have I {a} (h : f_off k + a < f_n k) : In k (f_zP k a) (f_off k + a) := by unfold In f_zP; /-> ⊢ k < f_nk + 1 ∧ (if f_off k + a = f_Z k then 1 else 2) < 3 ∧ f_off k + a < f_n k ∧ ((if f_off k + a = f_Z k then 1 else 2) = 1 ∨ f_off k + a ≠ f_Z k) -/ split <;> omega
  have H := @gram_sums (f_oid k 0) a b (f_zP k a) (f_zP k b) _
  rw [om, ok, oc] at H
  --> H : 0 < 13 → (∀ t < f_terms 0, f_rate (f_wr 0 t) * (f_rho (f_zP k a) * f_rho (f_zP k b)) < 0.999) → In k (f_zP k a) (f_off k + a) → In k (f_zP k b) (f_off k + b) → ∃ r, HasSum (fun l => f_om k 0 l * (bas k l a * bas k l b)) r ∧ |r - f_OR (f_oid k 0) a b| ≤ f_dO (f_oid k 0) (f_zP k a) (f_zP k b) a b
  obtain ⟨r, s, e⟩ := H (by simp) (fun t _ => by
    --> t : ℕ;  x✝ : t < f_terms 0  ⊢ f_rate (f_wr 0 t) * (f_rho (f_zP k a) * f_rho (f_zP k b)) < 0.999
    rw [show f_rate (f_wr 0 t) = 1 from Check.weights.2.2.1]; revert z; unfold f_zP; split_ifs <;> norm_num [f_rho, f_r]) (I ha.1) (I hb.1)
  --> r : ℝ;  s : HasSum (fun l => f_om k 0 l * (bas k l a * bas k l b)) r
  --> e : |r - f_OR (f_oid k 0) a b| ≤ f_dO (f_oid k 0) (f_zP k a) (f_zP k b) a b
  refine ⟨r, s.congr_fun fun l => ?_, ?_⟩
  --> l : ℕ  ⊢ bas k l a * bas k l b = f_om k 0 l * (bas k l a * bas k l b)
  · by_cases n : bas k l a = 0
    --> n : bas k l a = 0
    · simp [n]
    --> n : ¬bas k l a = 0
    · simp [f_om, bas_ne (by omega) n, f_terms, f_wc, f_wr, f_rate, Check.weights]
  --> ⊢ Near 16384 (f_Pmaj k a b) r (gram tables k a b)
  have p := eps_pos
  --> p : 0 < f_eps
  have l : 16384 * f_eps ≤ 1 := by linarith only [show f_eps ≤ 1 / 2 ^ 14 from one_div_pow_le_one_div_pow_of_le one_le_two (by simp)]
  rw [f_Pmaj, if_pos z, show gram tables k a b = f_PR k a b from rfl]
  --> ⊢ Near 16384 (|f_PR k a b| + (|f_OR (f_oid k 0) a b - f_PR k a b| + |f_dO (f_oid k 0) (f_zP k a) (f_zP k b) a b|) / (16384 * f_eps)) r (f_PR k a b)
  generalize ht : _ / (16384 * f_eps) = t
  --> t : ℝ
  --> ht : (|f_OR (f_oid k 0) a b - f_PR k a b| + |f_dO (f_oid k 0) (f_zP k a) (f_zP k b) a b|) / (16384 * f_eps) = t
  --> ⊢ Near 16384 (|f_PR k a b| + t) r (f_PR k a b)
  have t0 : 0 ≤ t := by rw [← ht]; /-> ⊢ 0 ≤ (|f_OR (f_oid k 0) a b - f_PR k a b| + |f_dO (f_oid k 0) (f_zP k a) (f_zP k b) a b|) / (16384 * f_eps) -/ positivity
  replace e : |r - f_PR k a b| ≤ 16384 * f_eps * t := by grw [← ht, mul_div_cancel₀ _ (by positivity), abs_sub_le r, e, ← le_abs_self (f_dO ..), add_comm]
  exact .of (by nlinarith only [abs_sub_abs_le_abs_sub r (f_PR k a b), e, l, t0]) (e.trans (by simp))

theorem spec_sums {cs ds φ ψ} (h : List.Forall₂ (fun c d => Proper c ∧ Proper d ∧ c.1 = d.1 ∧ g_unb d.2 ≤ 1 - g_unb c.2) cs ds)
    (a : cs.Forall₂ (Live f_nf) φ) (b : ds.Forall₂ (Live f_nf) ψ) {ks} (e : ks = cs.map (·.1)) :
    Sums (16384 * ks.length) (pmaj ks φ ψ) (fun l => prodB ks φ l * prodB ks ψ l) (tensor (fun z => gram tables z.1 z.2) (ks.zip φ) ψ) := by
  subst e
  --> ⊢ Sums (16384 * (List.map (fun x => x.1) cs).length) (pmaj (List.map (fun x => x.1) cs) φ ψ) (fun l => prodB (List.map (fun x => x.1) cs) φ l * prodB (List.map (fun x => x.1) cs) ψ l) (tensor (fun z => gram tables z.1 z.2) ((List.map (fun x => x.1) cs).zip φ) ψ)
  induction h generalizing φ ψ with (rcases a with _ | ⟨a, c⟩; rcases b with _ | ⟨b, d⟩)
  --> ⊢ Sums (16384 * (List.map (fun x => x.1) []).length) (pmaj (List.map (fun x => x.1) []) [] []) (fun l => prodB (List.map (fun x => x.1) []) [] l * prodB (List.map (fun x => x.1) []) [] l) (tensor (fun z => gram tables z.1 z.2) ((List.map (fun x => x.1) []).zip []) [])
  | nil => exact ⟨1, (hasSum_ite_eq [] _).congr_fun (by rintro (_ | _) <;> simp [prodB]), by simp [Near, pmaj]⟩
  | cons h _ ih =>
    --> a✝¹ b✝² : ℕ × ℕ;  h : Proper a✝¹ ∧ Proper b✝² ∧ a✝¹.1 = b✝².1 ∧ g_unb b✝².2 ≤ 1 - g_unb a✝¹.2
    --> a✝ : List.Forall₂ (fun c d => Proper c ∧ Proper d ∧ c.1 = d.1 ∧ g_unb d.2 ≤ 1 - g_unb c.2) l₁✝ l₂✝²
    --> ih : ∀ {φ ψ : List ℕ}, List.Forall₂ (Live f_nf) l₁✝ φ → List.Forall₂ (Live f_nf) l₂✝² ψ → Sums (16384 * (List.map (fun x => x.1) l₁✝).length) (pmaj (List.map (fun x => x.1) l₁✝) φ ψ) (fun l => prodB (List.map (fun x => x.1) l₁✝) φ l * prodB (List.map (fun x => x.1) l₁✝) ψ l) (tensor (fun z => gram tables z.1 z.2) ((List.map (fun x => x.1) l₁✝).zip φ) ψ)
    --> b✝¹ : ℕ;  a : Live f_nf a✝¹ b✝¹;  c : List.Forall₂ (Live f_nf) l₁✝ l₂✝¹;  b✝ : ℕ
    --> b : Live f_nf b✝² b✝;  d : List.Forall₂ (Live f_nf) l₂✝² l₂✝
    --> ⊢ Sums (16384 * (List.map (fun x => x.1) (a✝¹ :: l₁✝)).length) (pmaj (List.map (fun x => x.1) (a✝¹ :: l₁✝)) (b✝¹ :: l₂✝¹) (b✝ :: l₂✝)) (fun l => prodB (List.map (fun x => x.1) (a✝¹ :: l₁✝)) (b✝¹ :: l₂✝¹) l * prodB (List.map (fun x => x.1) (a✝¹ :: l₁✝)) (b✝ :: l₂✝) l) (tensor (fun z => gram tables z.1 z.2) ((List.map (fun x => x.1) (a✝¹ :: l₁✝)).zip (b✝¹ :: l₂✝¹)) (b✝ :: l₂✝))
    refine (((plain_sums h a b).mul (ih c d)).mono (by simp; omega) le_rfl).imp fun _ => .imp_left fun s =>
      (cons_injective.hasSum_iff (by rintro (_ | _) <;> simp [prodB])).1 (s.congr_fun fun _ => mul_mul_mul_comm ..)

theorem schur {ks : List ℕ} (h : ∀ k ∈ ks, k < f_nk) {a b : List ℕ → ℝ} (ha : ∀ l, 0 ≤ a l) (hb : ∀ l, 0 ≤ b l) : 0 ≤ (ks.map f_Prow).prod ∧
    ∑ φ ∈ box ks.length, ∑ ψ ∈ box ks.length, pmaj ks φ ψ * (a φ + b ψ) ≤ (ks.map f_Prow).prod * (∑ φ ∈ box ks.length, a φ + ∑ φ ∈ box ks.length, b φ) := by
  induction ks generalizing a b with
  --> h : ∀ k ∈ [], k < f_nk
  --> ⊢ 0 ≤ (List.map f_Prow []).prod ∧ ∑ φ ∈ box [].length, ∑ ψ ∈ box [].length, pmaj [] φ ψ * (a φ + b ψ) ≤ (List.map f_Prow []).prod * (∑ φ ∈ box [].length, a φ + ∑ φ ∈ box [].length, b φ)
  | nil => simp [box, pmaj]
  | cons k ks ih =>
    --> k : ℕ
    --> ih : (∀ k ∈ ks, k < f_nk) → ∀ {a b : List ℕ → ℝ}, (∀ (l : List ℕ), 0 ≤ a l) → (∀ (l : List ℕ), 0 ≤ b l) → 0 ≤ (List.map f_Prow ks).prod ∧ ∑ φ ∈ box ks.length, ∑ ψ ∈ box ks.length, pmaj ks φ ψ * (a φ + b ψ) ≤ (List.map f_Prow ks).prod * (∑ φ ∈ box ks.length, a φ + ∑ φ ∈ box ks.length, b φ)
    --> h : ∀ k_1 ∈ k :: ks, k_1 < f_nk
    --> ⊢ 0 ≤ (List.map f_Prow (k :: ks)).prod ∧ ∑ φ ∈ box (k :: ks).length, ∑ ψ ∈ box (k :: ks).length, pmaj (k :: ks) φ ψ * (a φ + b ψ) ≤ (List.map f_Prow (k :: ks)).prod * (∑ φ ∈ box (k :: ks).length, a φ + ∑ φ ∈ box (k :: ks).length, b φ)
    rw [List.forall_mem_cons] at h
    --> h : k < f_nk ∧ ∀ x ∈ ks, x < f_nk
    have R (n hn) := (Check.plain k h.1).2.2 n (mem_range.1 hn)
    --> R : ∀ n ∈ range 64, ∑ b ∈ range 64, f_Pmaj k n b ≤ f_Prow k ∧ ∑ b ∈ range 64, f_Pmaj k b n ≤ f_Prow k
    have p := (ih h.2 ha hb).1
    --> p : 0 ≤ (List.map f_Prow ks).prod
    refine ⟨mul_nonneg ((sum_nonneg fun _ _ => Pmaj_nonneg ..).trans (R 0 (by simp)).1) p, ?_⟩
    --> ⊢ ∑ φ ∈ box (k :: ks).length, ∑ ψ ∈ box (k :: ks).length, pmaj (k :: ks) φ ψ * (a φ + b ψ) ≤ (List.map f_Prow (k :: ks)).prod * (∑ φ ∈ box (k :: ks).length, a φ + ∑ φ ∈ box (k :: ks).length, b φ)
    trans ∑ i ∈ range 64, ∑ j ∈ range 64, f_Pmaj k i j * ∑ φ ∈ box ks.length, ∑ ψ ∈ box ks.length, pmaj ks φ ψ * (a (i :: φ) + b (j :: ψ))
    --> ⊢ … ≤ ∑ i ∈ range 64, ∑ j ∈ range 64, f_Pmaj k i j * ∑ φ ∈ box ks.length, ∑ ψ ∈ box ks.length, pmaj ks φ ψ * (a (i :: φ) + b (j :: ψ))
    · simp only [List.length, sum_box, mul_sum, ← mul_assoc]; /-> ⊢ ∑ n ∈ range 64, ∑ l ∈ box ks.length, ∑ n_1 ∈ range 64, ∑ l_1 ∈ box ks.length, pmaj (k :: ks) (n :: l) (n_1 :: l_1) * (a (n :: l) + b (n_1 :: l_1)) ≤ ∑ x ∈ range 64, ∑ x_1 ∈ range 64, ∑ x_2 ∈ box ks.length, ∑ x_3 ∈ box ks.length, f_Pmaj k x x_1 * pmaj ks x_2 x_3 * (a (x :: x_2) + b (x_1 :: x_3)) -/ exact (sum_lt fun _ _ => sum_comm).le
    --> ⊢ ∑ i ∈ range 64, ∑ j ∈ range 64, f_Pmaj k i j * ∑ φ ∈ box ks.length, ∑ ψ ∈ box ks.length, pmaj ks φ ψ * (a (i :: φ) + b (j :: ψ)) ≤ …
    grw [(ih h.2 (fun _ => ha _) fun _ => hb _).2]
    --> ⊢ ∑ i ∈ range 64, ∑ j ∈ range 64, f_Pmaj k i j * ((List.map f_Prow ks).prod * (∑ φ ∈ box ks.length, a (i :: φ) + ∑ φ ∈ box ks.length, b (j :: φ))) ≤ …
    simp only [mul_left_comm (f_Pmaj ..), ← mul_sum, List.map, List.prod_cons, mul_comm (f_Prow k) (List.prod _), mul_assoc, List.length, sum_box]
    --> ⊢ (List.map f_Prow ks).prod * ∑ i ∈ range 64, ∑ i_1 ∈ range 64, f_Pmaj k i i_1 * (∑ φ ∈ box ks.length, a (i :: φ) + ∑ φ ∈ box ks.length, b (i_1 :: φ)) ≤ (List.map f_Prow ks).prod * (f_Prow k * (∑ n ∈ range 64, ∑ l ∈ box ks.length, a (n :: l) + ∑ n ∈ range 64, ∑ l ∈ box ks.length, b (n :: l)))
    refine mul_le_mul_of_nonneg_left ?_ p
    --> ⊢ … ≤ f_Prow k * …
    simp only [mul_add, sum_add_distrib]
    --> ⊢ ∑ x ∈ range 64, ∑ x_1 ∈ range 64, f_Pmaj k x x_1 * ∑ φ ∈ box ks.length, a (x :: φ) + ∑ x ∈ range 64, ∑ x_1 ∈ range 64, f_Pmaj k x x_1 * ∑ φ ∈ box ks.length, b (x_1 :: φ) ≤ f_Prow k * … + f_Prow k * …
    apply add_le_add <;> [skip; rw [sum_comm]] <;> rw [mul_sum] <;> refine sum_le_sum fun n hn => ?_ <;> rw [← sum_mul]
    --> n : ℕ;  hn : n ∈ range 64
    --> ⊢ (∑ i ∈ range 64, f_Pmaj k n i) * ∑ φ ∈ box ks.length, a (n :: φ) ≤ f_Prow k * ∑ l ∈ box ks.length, a (n :: l)
    exacts [mul_le_mul_of_nonneg_right (R n hn).1 (sum_nonneg fun _ _ => ha _), mul_le_mul_of_nonneg_right (R n hn).2 (sum_nonneg fun _ _ => hb _), Pmaj_nonneg ..]

theorem link_near {a : Link} {f X} (T : a.Typed 1) (L : ∀ u < k_nodes, Lives (sorts u) (X u)) (N : Slice.Named f_key f_forms f a.op 2 0)
    (on : f_covered a.op 2 0 0 (f_flags 1 a.src a.inp.f a.inp.pos a.inp.k + 9 * f_flags 1 a.dst a.out.f a.out.pos a.out.k) = 1) :
    Near 131072 (f_spread a.src a.inp.f a.inp.pos a.inp.k * (size X * f_E 1)) (pair f_x (kinds a.dst) (trial X a.dst) (a.act f_x (trial X))) (linkTerm tables X f a) ∧
      pairE f_x (kinds a.dst) (‖trial X a.dst ·‖ₑ) (a.actE f_x (‖trial X · ·‖ₑ)) ≠ ⊤ := by
  have A := At.inp T
  --> A : At a.inp a.src
  have B := At.out T
  --> B : At a.out a.dst
  have t {p u} (A : At p u) (φ) := A.tiny (A.fib (L u A.lt)) φ 1 (c := 1) (by simp [f_theta])
  --> t : ∀ {p : Port} {u : ℕ}, At p u → ∀ (φ : List ℕ), Tiny 1 p u (√(nrm 1 (fibre p (X u) φ))) (fibre p (X u) φ) ∧ 0 ≤ nrm 1 (fibre p (X u) φ)
  have W (φ ψ) := window' N rfl T.ikinds (T.okinds.trans (skinds_odd _).symm) on (t A ψ).1 (t B φ).1
  have len : (a.out.spec (kinds a.dst)).length = k_dim a.dst - a.out.k := by simp [Port.length_spec, B.le]
  have E := Check.small.2.2.2
  --> E : 0 < f_E 1
  have p (ks φ ψ) : 0 ≤ pmaj ks φ ψ := tensor_nonneg fun _ _ _ => Pmaj_nonneg ..
  have S (φ ψ) : Sums 131072 (f_E 1 / 2 * (pmaj (a.out.spec (kinds a.dst)) φ ψ * (nrm 1 (fibre a.out (X a.dst) φ) + nrm 1 (fibre a.inp (X a.src) ψ))))
      (fun z : _ × _ => prodB (a.out.spec (kinds a.dst)) φ z.1 * prodB (a.out.spec (kinds a.dst)) ψ z.1 * triple f (fibre a.inp (X a.src) ψ) (fibre a.out (X a.dst) φ) z.2)
      (tensor (fun z => gram tables z.1 z.2) ((a.out.spec (kinds a.dst)).zip φ) ψ * dot2 (fibre a.out (X a.dst) φ) fun i j => dot2 (tables.F f i j) (fibre a.inp (X a.src) ψ)) := by
    have p := p (a.out.spec (kinds a.dst)) φ ψ
    --> p : 0 ≤ pmaj (a.out.spec (kinds a.dst)) φ ψ
    by_cases z : (∃ i j, fibre a.out (X a.dst) φ i j ≠ 0) ∧ ∃ i j, fibre a.inp (X a.src) ψ i j ≠ 0
    --> z : (∃ i j, fibre a.out (X a.dst) φ i j ≠ 0) ∧ ∃ i j, fibre a.inp (X a.src) ψ i j ≠ 0
    · obtain ⟨⟨_, _, y⟩, _, _, x⟩ := z
      --> y : fibre a.out (X a.dst) φ w✝³ w✝² ≠ 0;  x : fibre a.inp (X a.src) ψ w✝¹ w✝ ≠ 0
      rw [(W φ ψ).2, if_neg two_ne_zero, add_zero]
      --> ⊢ Sums 131072 … … (… * bil f (fibre a.out (X a.dst) φ) (fibre a.inp (X a.src) ψ))
      refine ((spec_sums (spec_rel T) (B.fib (L _ B.lt) _ _ _ y).1 (A.fib (L _ A.lt) _ _ _ x).1 (by rw [kinds_eq, Port.spec_map])).mul (W φ ψ).1).mono ?_ ?_
      --> ⊢ 16384 * (a.out.spec (kinds a.dst)).length + (6 * f_kap (2 / 2) + 26) ≤ 131072
      · have := (Data.node _ B.lt).1; rw [len, Check.kap.1]; /-> this : k_dim a.dst < 7  ⊢ 16384 * (k_dim a.dst - a.out.k) + (6 * 1024 + 26) ≤ 131072 -/ omega
      --> ⊢ pmaj (a.out.spec (kinds a.dst)) φ ψ * (√(nrm 1 (fibre a.inp (X a.src) ψ)) * √(nrm 1 (fibre a.out (X a.dst) φ)) * f_E (2 / 2)) ≤ f_E 1 / 2 * …
      conv_rhs => rw [← Real.sq_sqrt (t A ψ).2, ← Real.sq_sqrt (t B φ).2]
      --> ⊢ … ≤ f_E 1 / 2 * (pmaj (a.out.spec (kinds a.dst)) φ ψ * (√(nrm 1 (fibre a.out (X a.dst) φ)) ^ 2 + √(nrm 1 (fibre a.inp (X a.src) ψ)) ^ 2))
      grw [← two_mul_le_add_sq]; /-> ⊢ … ≤ f_E 1 / 2 * (pmaj (a.out.spec (kinds a.dst)) φ ψ * (2 * √(nrm 1 (fibre a.out (X a.dst) φ)) * √(nrm 1 (fibre a.inp (X a.src) ψ)))) -/ linarith
    --> z : ¬((∃ i j, fibre a.out (X a.dst) φ i j ≠ 0) ∧ ∃ i j, fibre a.inp (X a.src) ψ i j ≠ 0)
    refine (Sums.zero le_rfl).congr (by positivity [(t A ψ).2, (t B φ).2]) ?_ ?_ <;> rcases not_and_or.1 z with z | z <;> push Not at z <;> simp [triple, fn, dot2, dot, z]
  obtain ⟨r, s, n⟩ : Sums _ _ _ (linkTerm tables X f a) := .sum fun φ _ => .sum fun ψ _ => S φ ψ
  --> r : ℝ
  --> s : HasSum (fun x => ∑ i ∈ box (k_dim a.dst - k_no a.op), ∑ i_1 ∈ box (k_dim a.dst - k_no a.op), prodB (a.out.spec (kinds a.dst)) i x.1 * prodB (a.out.spec (kinds a.dst)) i_1 x.1 * triple f (fibre a.inp (X a.src) i_1) (fibre a.out (X a.dst) i) x.2) r
  --> n : Near 131072 (∑ i ∈ box (k_dim a.dst - k_no a.op), ∑ i_1 ∈ box (k_dim a.dst - k_no a.op), f_E 1 / 2 * (pmaj (a.out.spec (kinds a.dst)) i i_1 * (nrm 1 (fibre a.out (X a.dst) i) + nrm 1 (fibre a.inp (X a.src) i_1)))) r (linkTerm tables X f a)
  have w (y o) : wgt a.op 0 o * fn (okinds a.op) y o = if k_no a.op = o.length then fn (okinds a.op) y o else 0 := by
    by_cases z : fn (okinds a.op) y o = 0
    --> z : fn (okinds a.op) y o = 0
    · simp [z]
    --> z : ¬fn (okinds a.op) y o = 0
    rw [wgt, tensor_getD, prod_eq_one fun j hj => ?_, boole_mul]
    --> j : ℕ;  hj : j ∈ range (k_no a.op)  ⊢ f_om (k_okind a.op j) (0 j) (o.getD j 0) = 1
    rw [f_om, if_pos (fn_ne T.op z (mem_range.1 hj))]; /-> ⊢ ∑ t ∈ range (f_terms (0 j)), f_wc (0 j) t * f_power (f_rate (f_wr (0 j) t)) (o.getD j 0 - f_off (k_okind a.op j)) = 1 -/ simp [f_terms, f_wc, f_wr, f_rate, Check.weights]
  replace s : HasSum (fun z : List ℕ × List ℕ × List ℕ × List ℕ => (if z.2.2.2 = z.2.1 ∧ k_no a.op = z.2.1.length then
      expand (a.out.spec (kinds a.dst)) (fun φ => fn (okinds a.op) (fibre a.out (X a.dst) φ) z.2.1) z.1 else 0) *
      expand (a.out.spec (kinds a.dst)) (fun φ => flow a.op (fibre a.inp (X a.src) φ) z.2.1 z.2.2.1) z.1) r := s.congr_fun fun z => by
    --> z : List ℕ × List ℕ × List ℕ × List ℕ  ⊢ (long)
    simp only [triple_id N, w, ite_mul, zero_mul, ← ite_and]
    split
    --> h✝ : z.2.2.2 = z.2.1 ∧ k_no a.op = z.2.1.length  ⊢ (long)
    exacts [(sum_mul_sum ..).trans (sum_congr (by rw [len]; rfl) fun _ _ => sum_congr (by rw [len]; rfl) fun _ _ => mul_mul_mul_comm ..), by simp]
  replace s := (Function.Injective.hasSum_iff (g := fun z : List ℕ × List ℕ => (a.out.spec z.1, a.out.win z.1, z.2, a.out.win z.1))
    (Function.LeftInverse.injective (g := fun z => (a.out.glue z.1 z.2.1, z.2.2.1)) fun _ => by simp) fun ⟨l, o, i, j⟩ => not_imp_comm.1 fun z => by
      --> x✝ : List ℕ × List ℕ × List ℕ × List ℕ;  l o i j : List ℕ
      --> z : ¬(if (l, o, i, j).2.2.2 = (l, o, i, j).2.1 ∧ k_no a.op = (l, o, i, j).2.1.length then expand (a.out.spec (kinds a.dst)) (fun φ => fn (okinds a.op) (fibre a.out (X a.dst) φ) (l, o, i, j).2.1) (l, o, i, j).1 else 0) * expand (a.out.spec (kinds a.dst)) (fun φ => flow a.op (fibre a.inp (X a.src) φ) (l, o, i, j).2.1 (l, o, i, j).2.2.1) (l, o, i, j).1 = 0
      --> ⊢ (l, o, i, j) ∈ Set.range fun z => (a.out.spec z.1, a.out.win z.1, z.2, a.out.win z.1)
      obtain ⟨⟨rfl : j = o, k⟩, z⟩ := ite_ne_right_iff.1 (left_ne_zero_of_mul z)
      --> z✝ : ¬(if (l, j, i, j).2.2.2 = (l, j, i, j).2.1 ∧ k_no a.op = (l, j, i, j).2.1.length then expand (a.out.spec (kinds a.dst)) (fun φ => fn (okinds a.op) (fibre a.out (X a.dst) φ) (l, j, i, j).2.1) (l, j, i, j).1 else 0) * expand (a.out.spec (kinds a.dst)) (fun φ => flow a.op (fibre a.inp (X a.src) φ) (l, j, i, j).2.1 (l, j, i, j).2.2.1) (l, j, i, j).1 = 0
      --> z : expand (a.out.spec (kinds a.dst)) (fun φ => fn (okinds a.op) (fibre a.out (X a.dst) φ) (l, j, i, j).2.1) (l, j, i, j).1 ≠ 0
      --> k : k_no a.op = (l, j, i, j).2.1.length
      --> ⊢ (l, j, i, j) ∈ Set.range fun z => (a.out.spec z.1, a.out.win z.1, z.2, a.out.win z.1)
      obtain ⟨n, ⟨⟩⟩ := a.out.mem_range (z := (l, j)) ((Nat.le_sub_of_add_le B.le).trans_eq (len ▸ (expand_ne z).1)) k.symm
      --> n : List ℕ
      --> z : expand (a.out.spec (kinds a.dst)) (fun φ => fn (okinds a.op) (fibre a.out (X a.dst) φ) (a.out.spec n, a.out.win n, i, a.out.win n).2.1) (a.out.spec n, a.out.win n, i, a.out.win n).1 ≠ 0
      --> k : k_no a.op = (a.out.spec n, a.out.win n, i, a.out.win n).2.1.length
      --> ⊢ (a.out.spec n, a.out.win n, i, a.out.win n) ∈ …
      exact ⟨(n, i), rfl⟩).2 s
  --> s : HasSum (… ∘ fun z => (a.out.spec z.1, a.out.win z.1, z.2, a.out.win z.1)) r
  replace s : HasSum (fun z : _ × _ => tensor (mass f_x) (kinds a.dst) z.1 * (trial X a.dst z.1 * ((f_x / (1 - f_x)) ^ k_ypow a.op / tensor (mass f_x) (okinds a.op) (a.out.win z.1) *
      ((kernel f_x a.op z.2 (a.out.win z.1)).toReal * trial X a.src (a.inp.glue (a.out.spec z.1) z.2))))) r := s.congr_fun fun ⟨l, i⟩ => by
    --> x✝ : List ℕ × List ℕ;  l i : List ℕ  ⊢ (long)
    refine .trans ?_ (congrArg (· * _) (?_ : expand (kinds a.dst) (X a.dst) l = _)) <;> dsimp only
    --> ⊢ tensor (mass f_x) (kinds a.dst) l * (trial X a.dst l * ((f_x / (1 - f_x)) ^ k_ypow a.op / tensor (mass f_x) (okinds a.op) (a.out.win l) * ((kernel f_x a.op i (a.out.win l)).toReal * trial X a.src (a.inp.glue (a.out.spec l) i)))) = expand (kinds a.dst) (X a.dst) l * expand (a.out.spec (kinds a.dst)) (fun φ => flow a.op (fibre a.inp (X a.src) φ) (a.out.win l) i) (a.out.spec l)
    · by_cases z : expand (kinds a.dst) (X a.dst) l = 0
      --> z : expand (kinds a.dst) (X a.dst) l = 0
      · simp [trial, z]
      --> z : ¬expand (kinds a.dst) (X a.dst) l = 0
      have V := (L _ B.lt).valid B.lt z
      --> V : Valid (kinds a.dst) l
      rw [← term_eq T V, mass_eq V (kinds_lt B.lt), trial]; /-> ⊢ root (kinds a.dst) l ^ 2 * (expand (kinds a.dst) (X a.dst) l / root (kinds a.dst) l * …) = expand (kinds a.dst) (X a.dst) l * ((f_x / (1 - f_x)) ^ k_ypow a.op / tensor (mass f_x) (okinds a.op) (a.out.win l) * ((kernel f_x a.op i (a.out.win l)).toReal * trial X a.src (a.inp.glue (a.out.spec l) i)) * root (kinds a.dst) l) -/ field_simp
    --> ⊢ expand (kinds a.dst) (X a.dst) l = if a.out.win l = a.out.win l ∧ k_no a.op = (a.out.win l).length then expand (a.out.spec (kinds a.dst)) (fun φ => fn (okinds a.op) (fibre a.out (X a.dst) φ) (a.out.win l)) (a.out.spec l) else 0
    split_ifs with h
    --> h : a.out.win l = a.out.win l ∧ k_no a.op = (a.out.win l).length
    --> ⊢ expand (kinds a.dst) (X a.dst) l = …
    exacts [T.okinds ▸ B.fibre h.2.symm _, by_contra fun z => h ⟨rfl, (a.out.length_win (by simp [← (expand_ne z).1, B.le])).symm⟩]
  --> s : HasSum (fun z => tensor (mass f_x) (kinds a.dst) z.1 * (trial X a.dst z.1 * ((f_x / (1 - f_x)) ^ k_ypow a.op / tensor (mass f_x) (okinds a.op) (a.out.win z.1) * ((kernel f_x a.op z.2 (a.out.win z.1)).toReal * trial X a.src (a.inp.glue (a.out.spec z.1) z.2))))) r
  constructor
  --> ⊢ Near 131072 (f_spread a.src a.inp.f a.inp.pos a.inp.k * (size X * f_E 1)) (pair f_x (kinds a.dst) (trial X a.dst) (Link.act f_x a (trial X))) (linkTerm tables X f a)
  · rw [← (hasSum_fst s).tsum_eq] at n
    --> n : Near 131072 … (∑' (b : List ℕ) (b_1 : List ℕ), tensor (mass f_x) (kinds a.dst) (b, b_1).1 * (trial X a.dst (b, b_1).1 * ((f_x / (1 - f_x)) ^ k_ypow a.op / tensor (mass f_x) (okinds a.op) (a.out.win (b, b_1).1) * ((kernel f_x a.op (b, b_1).2 (a.out.win (b, b_1).1)).toReal * trial X a.src (a.inp.glue (a.out.spec (b, b_1).1) (b, b_1).2))))) (linkTerm tables X f a)
    simp only [tsum_mul_left, ← mul_sum] at n
    --> n : Near 131072 (f_E 1 / 2 * ∑ i ∈ box (k_dim a.dst - k_no a.op), ∑ i_1 ∈ box (k_dim a.dst - k_no a.op), … * …) (∑' (b : List ℕ), tensor (mass f_x) (kinds a.dst) b * (trial X a.dst b * ((f_x / (1 - f_x)) ^ k_ypow a.op / tensor (mass f_x) (okinds a.op) (a.out.win b) * ∑' (x : List ℕ), (kernel f_x a.op x (a.out.win b)).toReal * trial X a.src (a.inp.glue (a.out.spec b) x)))) (linkTerm tables X f a)
    simp only [pair, Link.act_eq]
    --> ⊢ Near 131072 … (∑' (l : List ℕ), tensor (mass f_x) (kinds a.dst) l * (trial X a.dst l * opAct f_x a.op (fun i => trial X a.src (a.inp.glue (a.out.spec l) i)) (a.out.win l))) (linkTerm tables X f a)
    refine n.mono le_rfl ?_
    --> ⊢ f_E 1 / 2 * ∑ i ∈ box (k_dim a.dst - k_no a.op), ∑ i_1 ∈ box (k_dim a.dst - k_no a.op), pmaj (a.out.spec (kinds a.dst)) i i_1 * (nrm 1 (fibre a.out (X a.dst) i) + nrm 1 (fibre a.inp (X a.src) i_1)) ≤ … * (size X * f_E 1)
    obtain ⟨p, h⟩ := schur (fun k h => kinds_lt B.lt k ((mem_port a.out).2 (.inl h))) (t B · |>.2) (t A · |>.2)
    --> p : 0 ≤ (List.map f_Prow (a.out.spec (kinds a.dst))).prod
    --> h : ∑ φ ∈ box (a.out.spec (kinds a.dst)).length, ∑ ψ ∈ box (a.out.spec (kinds a.dst)).length, pmaj (a.out.spec (kinds a.dst)) φ ψ * (nrm 1 (fibre a.out (X a.dst) φ) + nrm 1 (fibre a.inp (X a.src) ψ)) ≤ (List.map f_Prow (a.out.spec (kinds a.dst))).prod * (∑ φ ∈ box (a.out.spec (kinds a.dst)).length, nrm 1 (fibre a.out (X a.dst) φ) + ∑ φ ∈ box (a.out.spec (kinds a.dst)).length, nrm 1 (fibre a.inp (X a.src) φ))
    rw [show ((a.out.spec (kinds a.dst)).map f_Prow).prod = f_spread a.src a.inp.f a.inp.pos a.inp.k by
      rw [T.kinds, kinds, Port.spec_map, Port.spec_range _ A.le, List.map_map, List.map_map]; rfl] at p h
    --> p : 0 ≤ f_spread a.src a.inp.f a.inp.pos a.inp.k
    --> h : … ≤ f_spread a.src a.inp.f a.inp.pos a.inp.k * …
    grw [len, B.size, (T.dim ▸ A.size X : ∑ _ ∈ box (k_dim a.dst - a.out.k), _ ≤ _)] at h
    --> h : ∑ φ ∈ box (k_dim a.dst - a.out.k), ∑ ψ ∈ box (k_dim a.dst - a.out.k), … ≤ … * (size X + size X)
    exact (mul_le_mul_of_nonneg_left h (half_pos E).le).trans_eq (by ring)
  --> ⊢ pairE f_x (kinds a.dst) (fun x => ‖trial X a.dst x‖ₑ) (Link.actE f_x a fun x1 x2 => ‖trial X x1 x2‖ₑ) ≠ ⊤
  have F := ENNReal.tsum_prod' ▸ tsum_enorm_ne_top_iff_summable_norm.2 s.summable.norm
  --> F : ∑' (a_1 : List ℕ) (b : List ℕ), ‖tensor (mass f_x) (kinds a.dst) (a_1, b).1 * (trial X a.dst (a_1, b).1 * ((f_x / (1 - f_x)) ^ k_ypow a.op / tensor (mass f_x) (okinds a.op) (a.out.win (a_1, b).1) * ((kernel f_x a.op (a_1, b).2 (a.out.win (a_1, b).1)).toReal * trial X a.src (a.inp.glue (a.out.spec (a_1, b).1) (a_1, b).2))))‖ₑ ≠ ⊤
  refine ne_top_of_le_ne_top F (ENNReal.tsum_le_tsum fun l => ?_)
  --> l : List ℕ  ⊢ (long)
  by_cases z : expand (kinds a.dst) (X a.dst) l = 0
  --> z : expand (kinds a.dst) (X a.dst) l = 0  ⊢ (long)
  · simp [trial, z]
  --> z : ¬expand (kinds a.dst) (X a.dst) l = 0  ⊢ (long)
  have k := a.out.length_win (l := l) (by simp [← (expand_ne z).1, B.le])
  --> k : (a.out.win l).length = a.out.k  ⊢ (long)
  obtain ⟨-, φ, -, z⟩ := expand_ne (B.fibre k _ ▸ z)
  --> φ : List ℕ;  z : fn (a.out.win (kinds a.dst)) (fibre a.out (X a.dst) φ) (a.out.win l) ≠ 0  ⊢ (long)
  rw [T.okinds] at z
  --> z : fn (okinds a.op) (fibre a.out (X a.dst) φ) (a.out.win l) ≠ 0  ⊢ (long)
  replace w : weight f (a.out.win l) ≠ 0 := weight_eq N (.inr z) ▸ left_ne_zero_of_mul (((w ..).trans (if_pos k.symm)).trans_ne z)
  simp only [Link.actE, opActE, enorm_mul, ENNReal.tsum_mul_left]
  gcongr with i
  --> ⊢ ENNReal.ofReal (tensor (mass f_x) (kinds a.dst) l) ≤ ‖tensor (mass f_x) (kinds a.dst) l‖ₑ
  iterate 2 exact Real.ofReal_le_enorm _
  --> i : List ℕ  ⊢ kernel f_x a.op i (a.out.win l) ≤ ‖(kernel f_x a.op i (a.out.win l)).toReal‖ₑ
  refine (Real.enorm_toReal fun e => ?_).ge
  --> e : kernel f_x a.op i (a.out.win l) = ⊤  ⊢ False
  have h := (push_worth N.1).1 _ i (a.out.win l) w
  --> h : ker (f_side f 0) i (a.out.win l) * ker (f_side f 1) (a.out.win l) (a.out.win l) ≠ ⊤
  simp [f_side, N.2, ker_even, e, ENNReal.mul_eq_top] at h
  --> h : ¬ker (2 * a.op + 1) (a.out.win l) (a.out.win l) = ⊤ ∧ ker (2 * a.op + 1) (a.out.win l) (a.out.win l) = 0
  simpa [kern, N.2, h] using kern_id (i := a.out.win l) w

end

end Form
end

section -- Form.Edge
namespace Form

open Numerics Circ
open Finset hiding box sort
open Slice (dot dot2 fibre box sorts outSort inflow edgeTerm nodeTerm)

noncomputable section

variable {α : Type} {w f g : α → ℝ} {s m s' m' : ℝ} {e u : ℕ}

/-- The invariant of Cauchy-Schwarz. -/
def CS (w f : α → ℝ) (s m : ℝ) : Prop := 0 ≤ s ∧ 0 ≤ m ∧ Bd (fun l => w l * f l ^ 2) (s * m)

theorem CS.add (hw : ∀ l, 0 ≤ w l) : CS w f s m → CS w g s' m' → CS w (fun l => f l + g l) (s + s') (m + m')
  | ⟨a, b, h⟩, ⟨c, d, k⟩ => ⟨by positivity, by positivity, fun t => by
    --> ⊢ ∑ z ∈ t, (fun l => w l * (fun l => f l + g l) l ^ 2) z ≤ (s + s') * (m + m')
    have p (f : α → ℝ) (l) (_ : l ∈ t) := mul_nonneg (hw l) (sq_nonneg (f l))
    --> p : ∀ (f : α → ℝ), ∀ l ∈ t, 0 ≤ w l * f l ^ 2
    have := (sum_sq_le_sum_mul_sum_of_sq_le_mul t (r := fun l => w l * f l * g l) (p f) (p g) fun _ _ => by linarith).trans
      (mul_le_mul (h t) (k t) (sum_nonneg (p g)) h.nonneg)
    --> this : (∑ i ∈ t, w i * f i * g i) ^ 2 ≤ s * m * (s' * m')
    have := le_of_sq_le_sq (b := (s * m' + s' * m) / 2) (this.trans (by linarith [sq_nonneg (s * m' - s' * m)])) (by positivity)
    --> this : ∑ i ∈ t, w i * f i * g i ≤ (s * m' + s' * m) / 2
    simp only [show ∀ w f g : ℝ, w * (f + g) ^ 2 = w * f ^ 2 + w * g ^ 2 + w * f * g + w * f * g by intros; ring, sum_add_distrib]
    --> ⊢ ∑ x ∈ t, w x * f x ^ 2 + ∑ x ∈ t, w x * g x ^ 2 + ∑ x ∈ t, w x * f x * g x + ∑ x ∈ t, w x * f x * g x ≤ (s + s') * (m + m')
    linarith [h t, k t]⟩

theorem CS.sum (hw : ∀ l, 0 ≤ w l) {t} {F : ℕ → α → ℝ} {s m : ℕ → ℝ} (h : ∀ e ∈ t, CS w (F e) (s e) (m e)) : CS w (∑ e ∈ t, F e ·) (∑ e ∈ t, s e) (∑ e ∈ t, m e) := by
  induction t using Finset.cons_induction with
  --> h : ∀ e ∈ ∅, CS w (F e) (s e) (m e)  ⊢ CS w (fun x => ∑ e ∈ ∅, F e x) (∑ e ∈ ∅, s e) (∑ e ∈ ∅, m e)
  | empty => simp [CS, Bd]
  --> e : ℕ;  h✝ : e ∉ t
  --> ih : (∀ e ∈ t, CS w (F e) (s e) (m e)) → CS w (fun x => ∑ e ∈ t, F e x) (∑ e ∈ t, s e) (∑ e ∈ t, m e)
  --> h : ∀ e_1 ∈ cons e t h✝, CS w (F e_1) (s e_1) (m e_1)
  --> ⊢ CS w (fun x => ∑ e ∈ cons e t h✝, F e x) (∑ e ∈ cons e t h✝, s e) (∑ e ∈ cons e t h✝, m e)
  | cons e t _ ih => rw [forall_mem_cons] at h; /-> h : CS w (F e) (s e) (m e) ∧ ∀ x ∈ t, CS w (F x) (s x) (m x) -/ simpa only [sum_cons] using h.1.add hw (ih h.2)

theorem const_pos (k) : 0 < const k := by unfold const; /-> ⊢ 0 < ↑(32 + k % 32) * 2 ^ (k / 32) / 2 ^ 128 -/ positivity

theorem tail_eq (f c d x y) : Slice.tail tables f c d x y = (dot2 x fun i j => dot2 (tables.F f i j) x) + (usq2 (oid c) (oid d) y -
    2 * ((dot2 y fun i j => dot2 (tables.F (f + 1) i j) x) + dot2 (fun i r => dot (f_dV (oid c) · i) (y · r)) fun i j => dot2 (tables.F (f + 1) i j) x)) := by
  simp only [Slice.tail, sum_sub_distrib, mul_assoc, ← mul_sum]
  --> ⊢ … + (∑ x ∈ range 64, ∑ x_1 ∈ range 64, (dot (tables.U d x) fun j => dot (tables.U c x_1) fun x => y x j) ^ 2 - 2 * ∑ i ∈ range 64, ∑ i_1 ∈ range 64, (dot (tables.U c i_1) fun x => y x i) * dot (tables.Vi c i_1) fun i_2 => dot2 (tables.F (f + 1) i_2 i) x) = (dot2 x fun i j => dot2 (tables.F f i j) x) + …
  refine congrArg _ (congrArg₂ (· - 2 * ·) (sum_lt fun _ _ => sum_lt fun _ _ => congrArg (· ^ 2) (dot_swap ..)) ?_)
  --> ⊢ (∑ i ∈ range 64, …) = … + …
  rw [Slice.dot2.eq_1 y, Slice.dot2.eq_1 fun _ _ => dot ..]
  --> ⊢ … = (∑ i ∈ range 64, dot (y i) fun j => dot2 (tables.F (f + 1) i j) x) + ∑ i ∈ range 64, dot (fun x => dot (fun x => f_dV (oid c) x i) fun x_1 => y x_1 x) fun j => dot2 (tables.F (f + 1) i j) x
  simp only [dot, ← sum_add_distrib, ← add_mul]
  --> ⊢ ∑ x_1 ∈ range 64, ∑ x_2 ∈ range 64, (∑ x ∈ range 64, tables.U c x_2 x * y x x_1) * ∑ x_3 ∈ range 64, tables.Vi c x_2 x_3 * dot2 (tables.F (f + 1) x_3 x_1) x = ∑ x_1 ∈ range 64, ∑ x_2 ∈ range 64, (y x_1 x_2 + ∑ x ∈ range 64, f_dV (oid c) x x_1 * y x x_2) * dot2 (tables.F (f + 1) x_1 x_2) x
  refine (sum_lt fun r _ => ?_).trans sum_comm
  --> r : ℕ;  x✝ : r < 64
  --> ⊢ ∑ x_1 ∈ range 64, (∑ x ∈ range 64, tables.U c x_1 x * y x r) * ∑ x_2 ∈ range 64, tables.Vi c x_1 x_2 * dot2 (tables.F (f + 1) x_2 r) x = ∑ y_1 ∈ range 64, (y y_1 r + ∑ x ∈ range 64, f_dV (oid c) x y_1 * y x r) * dot2 (tables.F (f + 1) y_1 r) x
  simp only [mul_sum]
  --> ⊢ ∑ x_1 ∈ range 64, ∑ i ∈ range 64, … * (tables.Vi c x_1 i * dot2 (tables.F (f + 1) i r) x) = …
  refine sum_comm.trans (sum_lt fun i hi => ?_)
  --> i : ℕ;  hi : i < 64
  --> ⊢ ∑ x_1 ∈ range 64, … = (y i r + ∑ x ∈ range 64, f_dV (oid c) x i * y x r) * dot2 (tables.F (f + 1) i r) x
  simp only [← mul_assoc, ← sum_mul]
  --> ⊢ (∑ i_1 ∈ range 64, (∑ x ∈ range 64, tables.U c i_1 x * y x r) * tables.Vi c i_1 i) * dot2 (tables.F (f + 1) i r) x = …
  refine congrArg₂ _ ?_ rfl
  --> ⊢ ∑ i_1 ∈ range 64, … = y i r + …
  simp [f_dV, sub_mul, f_id, hi, f_UU, f_UV, sum_mul, mul_right_comm _ (y ..)]
  --> ⊢ ∑ x ∈ range 64, ∑ x_1 ∈ range 64, tables.U c x x_1 * tables.Vi c x i * y x_1 r = ∑ x ∈ range 64, ∑ i_1 ∈ range 64, f_UR (oid c) i_1 x * f_ViR (oid c) i_1 i * y x r
  exact sum_comm

variable [Check]

theorem slack {X Y g g' h h' d d'} (a : Near (6 * f_kap 0 + 26) (X * X * f_E 0) g g') (b : Near (6 * f_kap 0 + 26) (X * Y * f_E 0) h h')
    (c : Near (6 * f_kap 0 + 26) (X * (f_eps * Y) * f_E 0) d d') : g - g' + 2 * (h' - h + d') ≤ f_eta * X ^ 2 + f_eta * f_least / 2 * Y ^ 2 := by
  have k : 6 * f_kap 0 + 26 ≤ 2 ^ 60 := by have := Check.kap; /-> this : f_kap 1 = 1024 ∧ f_kap 2 = 1024 ∧ 1024 ≤ f_kap 0 ∧ f_kap 0 ≤ 72057594037927936 -/ omega
  have p := eps_pos
  --> p : 0 < f_eps
  have l : f_eps ≤ 1 := div_le_self zero_le_one (one_le_pow₀ one_le_two)
  have K : (1024 : ℝ) ≤ f_kap 0 := mod_cast kap_ge three_pos
  have E : f_E 0 * (64 * f_kap 0 * f_eps) = f_eta * f_least := by rw [f_E, if_pos rfl]; push_cast; /-> ⊢ f_eta * f_least / (64 * ↑(f_kap 0) * f_eps) * (64 * ↑(f_kap 0) * f_eps) = f_eta * f_least -/ field_simp
  have E0 : 0 < f_E 0 := pos_of_mul_pos_left (E ▸ mul_pos eta_pos Check.small.1) (by positivity)
  have m := b.nonneg
  --> m : 0 ≤ X * Y * f_E 0
  have a := le_of_abs_le (a.lin k)
  --> a : g - g' ≤ 2 * ↑(6 * f_kap 0 + 26) * f_eps * (X * X * f_E 0)
  have b := neg_le_of_abs_le (b.lin k)
  --> b : -(2 * ↑(6 * f_kap 0 + 26) * f_eps * (X * Y * f_E 0)) ≤ h - h'
  have d := neg_le_of_abs_le (c.lin k)
  --> c : Near (6 * f_kap 0 + 26) (X * (f_eps * Y) * f_E 0) d✝ d'
  --> d : -(2 * ↑(6 * f_kap 0 + 26) * f_eps * (X * (f_eps * Y) * f_E 0)) ≤ d✝ - d'
  push_cast at a b d
  --> a : g - g' ≤ 2 * (6 * ↑(f_kap 0) + 26) * f_eps * (X * X * f_E 0)
  --> b : -(2 * (6 * ↑(f_kap 0) + 26) * f_eps * (X * Y * f_E 0)) ≤ h - h'
  --> d : -(2 * (6 * ↑(f_kap 0) + 26) * f_eps * (X * (f_eps * Y) * f_E 0)) ≤ d✝ - d'
  have := mul_le_mul_of_nonneg_right (E.trans_le (mul_le_of_le_one_right eta_pos.le Check.small.2.1.le)) (sq_nonneg X)
  --> this : f_E 0 * (64 * ↑(f_kap 0) * f_eps) * X ^ 2 ≤ f_eta * X ^ 2
  rw [← E]
  --> ⊢ g - g' + 2 * (h' - h + d') ≤ f_eta * X ^ 2 + f_E 0 * (64 * ↑(f_kap 0) * f_eps) / 2 * Y ^ 2
  rw [← sub_nonneg] at K l
  --> l : 0 ≤ 1 - f_eps;  K : 0 ≤ ↑(f_kap 0) - 1024
  linarith [le_of_abs_le c.1, show 0 ≤ f_eps * (f_E 0 * (32 * f_kap 0 * (X - Y) ^ 2 + (20 * (f_kap 0 - 1024) + 20428) * X ^ 2) +
    X * Y * f_E 0 * (4 * (1 - f_eps) * (6 * f_kap 0 + 26) + 16 * (f_kap 0 - 1024) + 16174)) by positivity]

theorem Tiny.dV {p Y y} (A : At p u) (h : Tiny 0 p u Y y) : Tiny 0 p u (f_eps * Y) fun i r => dot (f_dV (oid (wsort p u 0)) · i) (y · r) := by
  refine ⟨mul_nonneg eps_pos.le h.1, fun i hi r hr => ?_⟩
  --> i : ℕ;  hi : i < 64;  r : ℕ;  hr : r < 64
  --> ⊢ |(fun i r => …) i r| ≤ f_eps * Y * (pdec 0 p u 0 i * pdec 0 p u 1 r)
  obtain ⟨G, a, -, b, -⟩ := A.sort 0
  --> G : Fine (oid (wsort p u 0));  a : f_ok (oid (wsort p u 0)) = (wsort p u 0).1
  --> b : f_unb (f_oc (oid (wsort p u 0))) = f_flag 0 u p.f p.pos p.k 0
  generalize oid _ = o at G a b
  --> o : ℕ;  G : Fine o;  a : f_ok o = (wsort p u 0).1;  b : f_unb (f_oc o) = f_flag 0 u p.f p.pos p.k 0
  --> ⊢ |(fun i r => dot (fun x => f_dV o x i) fun x => y x r) i r| ≤ f_eps * Y * (pdec 0 p u 0 i * pdec 0 p u 1 r)
  replace G := (ite_eq_one.1 G.2).2.2.2.2.2
  --> G : ∀ i < 64, f_maj o i ≤ f_maj o 64 ∧ (f_has1 o i ≠ 1 ∨ ∀ j < 64, f_has1 o j = 1 ∨ f_UU o 1 i j = 0) ∧ (∑ j ∈ range 64, if f_has1 o j = 1 then |f_dV o j i| / f_theta 0 ^ j else 0) ≤ f_eps / f_theta 0 ^ i
  have e (j) : pdec 0 p u 0 j = if f_has1 o j = 1 then 1 / f_theta 0 ^ j else 0 := by rw [f_has1, a, b, pdec]
  have : ∑ j ∈ range 64, |f_dV o j i| * pdec 0 p u 0 j ≤ f_eps * pdec 0 p u 0 i := by
    simp only [e, mul_ite, mul_zero, mul_one_div]
    --> ⊢ (∑ x ∈ range 64, if f_has1 o x = 1 then |f_dV o x i| / f_theta 0 ^ x else 0) ≤ if f_has1 o i = 1 then f_eps / f_theta 0 ^ i else 0
    split_ifs with n
    --> n : f_has1 o i = 1
    --> ⊢ (∑ x ∈ range 64, if f_has1 o x = 1 then |f_dV o x i| / f_theta 0 ^ x else 0) ≤ f_eps / f_theta 0 ^ i
    · exact (G i hi).2.2
    --> n : ¬f_has1 o i = 1
    --> ⊢ (∑ x ∈ range 64, if f_has1 o x = 1 then |f_dV o x i| / f_theta 0 ^ x else 0) ≤ 0
    refine (sum_eq_zero fun j hj => ite_eq_right_iff.2 fun z => ?_).le
    --> j : ℕ;  hj : j ∈ range 64;  z : f_has1 o j = 1  ⊢ |f_dV o j i| / f_theta 0 ^ j = 0
    simp [f_dV, f_id, ((G j (mem_range.1 hj)).2.1.neg_resolve_left z i hi).resolve_left n, show j ≠ i from fun e => n (e ▸ z)]
  have := mul_le_mul_of_nonneg_right this (mul_nonneg h.1 (show 0 ≤ pdec 0 p u 1 r by unfold pdec; /-> ⊢ 0 ≤ if f_pub (wsort p u 1).1 (f_flag 0 u p.f p.pos p.k 1) r = 1 then 1 / f_theta 0 ^ r else 0 -/ positivity [theta_pos 0]))
  --> this : (∑ j ∈ range 64, |f_dV o j i| * pdec 0 p u 0 j) * (Y * pdec 0 p u 1 r) ≤ f_eps * pdec 0 p u 0 i * (Y * pdec 0 p u 1 r)
  rw [sum_mul] at this
  --> this : ∑ i_1 ∈ range 64, |f_dV o i_1 i| * pdec 0 p u 0 i_1 * (Y * pdec 0 p u 1 r) ≤ …
  exact (abs_sum_le_sum_abs ..).trans ((sum_le_sum fun j hj => by grw [abs_mul, h.2 j (mem_range.1 hj) r hr, mul_left_comm Y, mul_assoc]).trans (this.trans_eq (by ring)))

theorem typed_edge (he : e < k_edges) : (edge e).Typed 0 := Link.typed _ (Data.edge e he)

variable {X : ℕ → List ℕ → ℝ} {y : ℕ → List ℕ → ℕ → ℕ → ℝ} {G K : ℕ → ℕ} {upper : ℕ} (P : Slice.Positive f_nf f_key f_forms upper f_small tables X y G K)
include P

theorem tail_bd (he : e < k_edges) (wide : k_ni (k_op e) + k_no (k_op e) ≠ 0) {φ x} (hx : fibre (edge e).inp (X (k_src e)) φ = x) :
    (∀ o, oms ((edge e).out.win (sorts (k_dst e))) o ≠ 0 → Summable (flow (k_op e) x o)) ∧
    Bd (fun o => oms ((edge e).out.win (sorts (k_dst e))) o * (∑' i, flow (k_op e) x o i - fn (okinds (k_op e)) (y e φ) o) ^ 2)
      (Slice.tail tables (G e) (outSort e 0) (outSort e 1) x (y e φ)) := by
  have T := typed_edge he
  --> T : Link.Typed 0 (edge e)
  have A : At (edge e).inp (k_src e) := .inp T
  have B : At (edge e).out (k_dst e) := .out T
  have N (t) (ht : t < 2) : Slice.Named f_key f_forms (G e + t) (k_op e) t (f_cl e) := by
    convert P.edge e he wide t ht with j
    --> j : ℕ  ⊢ f_cl e j = if j < k_no (k_op e) then (outSort e j).2 + 1 else 0
    exact ite_congr rfl (fun h => congr($((B.wsort j).trans (if_pos h)).2 + 1).symm) fun _ => rfl
  have th : f_theta 0 ^ 2 ≤ 3 := by norm_num [f_theta]
  obtain ⟨tx, x0⟩ := hx ▸ A.tiny (A.fib (P.liveX _ T.src)) φ 0 th
  --> tx : Tiny 0 (edge e).inp (k_src e) (√(nrm 3 x)) x;  x0 : 0 ≤ nrm 3 x
  obtain ⟨ty, y0⟩ := B.tiny (P.livey e he) φ 0 (c := 3 * 0.964) (by norm_num [f_theta])
  --> ty : Tiny 0 (edge e).out (k_dst e) (√(nrm (3 * 0.964) (y e φ))) (y e φ)
  --> y0 : 0 ≤ nrm (3 * 0.964) (y e φ)
  have S (j n) (h : Slice.Live f_nf (outSort e j) n) : f_has1 (oid (wsort (edge e).out (k_dst e) j)) n = 1 := by
    obtain ⟨-, a, -, b, c⟩ := B.sort j; /-> a : f_ok (oid (wsort (edge e).out (k_dst e) j)) = (wsort (edge e).out (k_dst e) j).1;  b : f_unb (f_oc (oid (wsort (edge e).out (k_dst e) j))) = f_flag 0 (k_dst e) (edge e).out.f (edge e).out.pos (edge e).out.k j;  c : ∀ (K n : ℕ), Slice.Live f_nf (wsort (edge e).out (k_dst e) j) n → f_pub (wsort (edge e).out (k_dst e) j).1 (f_flag K (k_dst e) (edge e).out.f (edge e).out.pos (edge e).out.k j) n = 1 -/ rw [f_has1, a, b, c 0 n h]
  have Y := (B.sort 0).1.two (B.sort 1).1 fun i j n => (P.livey e he φ i j n).2.imp (S 0 i) (S 1 j)
  --> Y : Bd (dens (oid (wsort (edge e).out (k_dst e) 0)) (oid (wsort (edge e).out (k_dst e) 1)) (y e φ)) (usq2 (oid (wsort (edge e).out (k_dst e) 0)) (oid (wsort (edge e).out (k_dst e) 1)) (y e φ) - f_eta * f_least / 2 * nrm (3 * 0.964) (y e φ))
  have p := oms_nonneg fun c h => proper B.lt c ((mem_port (edge e).out).2 (.inr h))
  --> p : ∀ (l : List ℕ), 0 ≤ oms ((edge e).out.win (sorts (k_dst e))) l
  clear P S hx th
  generalize y e φ = y at *
  --> y : ℕ → ℕ → ℝ;  ty : Tiny 0 (edge e).out (k_dst e) (√(nrm (3 * 0.964) y)) y
  --> y0 : 0 ≤ nrm (3 * 0.964) y
  --> Y : Bd (dens … … y) (usq2 … … y - f_eta * f_least / 2 * nrm (3 * 0.964) y)
  --> ⊢ … ∧ Bd (fun o => … * (… - fn (okinds (k_op e)) y o) ^ 2) (Slice.tail tables (G e) (outSort e 0) (outSort e 1) x y)
  have W : wgt (k_op e) (f_cl e) = oms ((edge e).out.win (sorts (k_dst e))) ∧ ∀ o, wgt (k_op e) (f_cl e) o ≠ 0 → [o.getD 0 0, o.getD 1 0].take (k_no (k_op e)) = o ∧
      wgt (k_op e) (f_cl e) o = om (oid (wsort (edge e).out (k_dst e) 0)) (o.getD 0 0) * om (oid (wsort (edge e).out (k_dst e) 1)) (o.getD 1 0) := by
    have a (j) : om (oid (wsort (edge e).out (k_dst e) j)) = f_om ((okinds (k_op e)).getD j f_nk) (f_cl e j) := by
      rw [om, (B.sort j).2.1, (B.sort j).2.2.1, ← wsort_fst]
      --> ⊢ f_om (((edge e).out.win (kinds (k_dst e))).getD j f_nk) (if j < (edge e).out.k then (wsort (edge e).out (k_dst e) j).2 + 1 else 0) = …
      exact congrArg₂ _ congr(List.getD $T.okinds j _) (ite_congr rfl (fun h => congr($((B.wsort j).trans (if_pos h)).2 + 1)) fun _ => rfl)
    refine ⟨funext fun o => ?_, fun o z => ?_⟩
    --> o : List ℕ  ⊢ wgt (k_op e) (f_cl e) o = oms ((edge e).out.win (sorts (k_dst e))) o
    · rw [show (edge e).out.win (sorts (k_dst e)) = (List.range (edge e).out.k).map (wsort (edge e).out (k_dst e)) from
        List.ext_getElem (by simp [Port.length_win, B.le]) (by simp +contextual [wsort]), oms, tensor_map]
      --> ⊢ wgt (k_op e) (f_cl e) o = tensor (fun c => om (oid (wsort (edge e).out (k_dst e) c))) (List.range (edge e).out.k) o
      exact tensor_congr (by simp +contextual [a, okinds])
    --> o : List ℕ;  z : wgt (k_op e) (f_cl e) o ≠ 0
    have l : k_no (k_op e) = o.length := by simpa using (tensor_ne_zero z).length_eq
    have k : o.length < 3 := l ▸ B.k
    rcases o with _ | ⟨_, _ | ⟨_, _ | _⟩⟩ <;> simp +arith at k <;>
      simp [a, wgt, okinds, f_cl, l, List.range_succ, show f_om f_nk 0 0 = 1 by simp [f_om, f_off, f_terms, f_wc]]
  replace Y : Bd (fun o => wgt (k_op e) (f_cl e) o * fn (okinds (k_op e)) y o ^ 2) _ := Y.comp (fun o => (o.getD 0 0, o.getD 1 0)) (fun z => [z.1, z.2].take _) fun o z =>
    (W.2 o (left_ne_zero_of_mul z)).imp_right fun h => by
      --> o : List ℕ;  z : wgt (k_op e) (f_cl e) o * fn (okinds (k_op e)) y o ^ 2 ≠ 0
      --> h : wgt (k_op e) (f_cl e) o = om (oid (wsort (edge e).out (k_dst e) 0)) (o.getD 0 0) * om (oid (wsort (edge e).out (k_dst e) 1)) (o.getD 1 0)
      --> ⊢ wgt (k_op e) (f_cl e) o * fn (okinds (k_op e)) y o ^ 2 = dens (oid (wsort (edge e).out (k_dst e) 0)) (oid (wsort (edge e).out (k_dst e) 1)) y (o.getD 0 0, o.getD 1 0)
      simp only [h, dens, mul_assoc, (B.sort _).2.1, ← wsort_fst, show (edge e).out.win (kinds (k_dst e)) = okinds (k_op e) from T.okinds]
      --> ⊢ om … (o.getD 0 0) * (om … (o.getD 1 0) * fn (okinds (k_op e)) y o ^ 2) = om (oid (wsort (edge e).out (k_dst e) 0)) (o.getD 0 0) * (om (oid (wsort (edge e).out (k_dst e) 1)) (o.getD 1 0) * (dot (bas ((okinds (k_op e)).getD 1 f_nk) (o.getD 1 0)) fun j => dot (bas ((okinds (k_op e)).getD 0 f_nk) (o.getD 0 0)) fun x => y x j) ^ 2)
      rw [dot_swap]; /-> ⊢ … = … * (… * (dot … fun i => dot (bas ((okinds (k_op e)).getD 1 f_nk) (o.getD 1 0)) (y i)) ^ 2) -/ simp only [fn, dot2, dot, mul_sum, mul_comm (y ..), mul_assoc]
  --> Y : Bd (fun o => wgt (k_op e) (f_cl e) o * fn (okinds (k_op e)) y o ^ 2) …
  rw [← W.1] at p ⊢
  --> p : ∀ (l : List ℕ), 0 ≤ wgt (k_op e) (f_cl e) l
  --> ⊢ (∀ (o : List ℕ), wgt (k_op e) (f_cl e) o ≠ 0 → Summable (flow (k_op e) x o)) ∧ Bd (fun o => wgt (k_op e) (f_cl e) o * …) …
  have on (h hh) := (Check.edge e he h hh).resolve_left wide
  --> on : ∀ h < 2, f_covered (k_op e) h (f_cl e 0) (f_cl e 1) (f_eflag e 0 + 9 * f_eflag e h) = 1
  obtain ⟨⟨g, sg, ng⟩, eg⟩ := window' (N 0 two_pos) rfl T.ikinds (T.ikinds.trans (skinds_even _).symm) (on 0 two_pos) tx tx
  --> eg : (dot2 x fun i j => dot2 (tables.F (G e + 0) i j) x) = bil (G e + 0) x x + if 0 = 0 then f_eta * dot2 x fun i j => 3 ^ (i + j) * x i j else 0
  --> g : ℝ;  sg : HasSum (triple (G e + 0) x x) g
  --> ng : Near (6 * f_kap (0 / 2) + 26) (√(nrm 3 x) * √(nrm 3 x) * f_E (0 / 2)) g (bil (G e + 0) x x)
  have H {Y y} := window' (Y := Y) (v := k_dst e) (y := y) (N 1 one_lt_two) rfl T.ikinds (T.okinds.trans (skinds_odd _).symm) (on 1 one_lt_two) tx
  --> H : ∀ {Y : ℝ} {y : ℕ → ℕ → ℝ}, Tiny (1 / 2) (edge e).out (k_dst e) Y y → Sums (6 * f_kap (1 / 2) + 26) (√(nrm 3 x) * Y * f_E (1 / 2)) (triple (G e + 1) x y) (bil (G e + 1) y x) ∧ (dot2 y fun i j => dot2 (tables.F (G e + 1) i j) x) = bil (G e + 1) y x + if 1 = 0 then f_eta * dot2 y fun i j => 3 ^ (i + j) * x i j else 0
  obtain ⟨⟨h, sh, nh⟩, eh⟩ := H ty
  --> eh : (dot2 y fun i j => dot2 (tables.F (G e + 1) i j) x) = bil (G e + 1) y x + if 1 = 0 then f_eta * dot2 y fun i j => 3 ^ (i + j) * x i j else 0
  --> h : ℝ;  sh : HasSum (triple (G e + 1) x y) h
  --> nh : Near (6 * f_kap (1 / 2) + 26) (√(nrm 3 x) * √(nrm (3 * 0.964) y) * f_E (1 / 2)) h (bil (G e + 1) y x)
  obtain ⟨⟨d, -, nd⟩, ed⟩ := H (Tiny.dV B ty)
  --> ed : (dot2 (fun i r => dot (fun x => f_dV (oid (wsort (edge e).out (k_dst e) 0)) x i) fun x => y x r) fun i j => dot2 (tables.F (G e + 1) i j) x) = bil (G e + 1) (fun i r => dot (fun x => f_dV (oid (wsort (edge e).out (k_dst e) 0)) x i) fun x => y x r) x + if 1 = 0 then f_eta * dot2 (fun i r => dot (fun x => f_dV (oid (wsort (edge e).out (k_dst e) 0)) x i) fun x => y x r) fun i j => 3 ^ (i + j) * x i j else 0
  --> d : ℝ
  --> nd : Near (6 * f_kap (1 / 2) + 26) (√(nrm 3 x) * (f_eps * √(nrm (3 * 0.964) y)) * f_E (1 / 2)) d (bil (G e + 1) (fun i r => dot (fun x => f_dV (oid (wsort (edge e).out (k_dst e) 0)) x i) fun x => y x r) x)
  rw [funext (triple_sq (N 0 two_pos))] at sg
  --> sg : HasSum (fun x_1 => wgt (k_op e) (f_cl e) x_1.1 * (flow (k_op e) x x_1.1 x_1.2.1 * flow (k_op e) x x_1.1 x_1.2.2)) g
  refine ⟨fun o z => ?_, ?_⟩
  --> o : List ℕ;  z : wgt (k_op e) (f_cl e) o ≠ 0  ⊢ Summable (flow (k_op e) x o)
  · by_cases n : ∀ i, flow (k_op e) x o i = 0
    --> n : ∀ (i : List ℕ), flow (k_op e) x o i = 0
    · exact summable_zero.congr (n · |>.symm)
    --> n : ¬∀ (i : List ℕ), flow (k_op e) x o i = 0
    obtain ⟨i, n⟩ := not_forall.1 n
    --> i : List ℕ;  n : ¬flow (k_op e) x o i = 0
    exact (summable_mul_left_iff n).1 ((summable_mul_left_iff z).1 ((sg.summable.prod_factor o).prod_factor i))
  --> ⊢ Bd (fun o => wgt (k_op e) (f_cl e) o * (∑' (i : List ℕ), flow (k_op e) x o i - fn (okinds (k_op e)) y o) ^ 2) (Slice.tail tables (G e) (outSort e 0) (outSort e 1) x y)
  replace sh : HasSum (fun o => wgt (k_op e) (f_cl e) o * fn (okinds (k_op e)) y o * ∑' i, flow (k_op e) x o i) h :=
    (hasSum_fst sh).congr_fun fun o => by rw [(sh.summable.prod_factor o).tsum_prod]; /-> o : List ℕ  ⊢ wgt (k_op e) (f_cl e) o * fn (okinds (k_op e)) y o * … = ∑' (b : List ℕ) (c : List ℕ), triple (G e + 1) x y (o, b, c) -/ simp [triple_id (N 1 one_lt_two), tsum_mul_left]
  replace sg : HasSum (fun o => wgt (k_op e) (f_cl e) o * (∑' i, flow (k_op e) x o i) ^ 2) g :=
    (hasSum_fst sg).congr_fun fun o => by rw [(sg.summable.prod_factor o).tsum_prod]; /-> o : List ℕ  ⊢ wgt (k_op e) (f_cl e) o * (∑' (i : List ℕ), flow (k_op e) x o i) ^ 2 = ∑' (b : List ℕ) (c : List ℕ), wgt (k_op e) (f_cl e) (o, b, c).1 * (flow (k_op e) x (o, b, c).1 (o, b, c).2.1 * flow (k_op e) x (o, b, c).1 (o, b, c).2.2) -/ simp only [tsum_mul_left, tsum_mul_right, sq]
  have sy := summable_of_sum_le (fun o => mul_nonneg (p o) (sq_nonneg _)) Y
  --> sy : Summable fun o => wgt (k_op e) (f_cl e) o * fn (okinds (k_op e)) y o ^ 2
  refine (Bd.of (((sg.add sy.hasSum).sub (sh.mul_left 2)).congr_fun fun o => by ring) fun o => mul_nonneg (p o) (sq_nonneg _)).le ?_
  --> ⊢ g + ∑' (b : List ℕ), wgt (k_op e) (f_cl e) b * fn (okinds (k_op e)) y b ^ 2 - 2 * h ≤ Slice.tail tables (G e) (outSort e 0) (outSort e 1) x y
  grw [sy.tsum_le_of_sum_le Y, tail_eq]
  have := slack ng nh nd
  --> this : g - bil (G e + 0) x x + 2 * (bil (G e + 1) y x - h + bil (G e + 1) (fun i r => dot (fun x => f_dV (oid (wsort (edge e).out (k_dst e) 0)) x i) fun x => y x r) x) ≤ f_eta * √(nrm 3 x) ^ 2 + f_eta * f_least / 2 * √(nrm (3 * 0.964) y) ^ 2
  --> ⊢ (long)
  rw [Real.sq_sqrt x0, Real.sq_sqrt y0] at this
  --> this : … ≤ f_eta * nrm 3 x + f_eta * f_least / 2 * nrm (3 * 0.964) y  ⊢ (long)
  rw [Nat.add_zero] at eg this
  --> eg : (dot2 x fun i j => dot2 (tables.F (G e) i j) x) = bil (G e) x x + …
  --> this : g - bil (G e) x x + … ≤ …  ⊢ (long)
  rw [show outSort e = wsort (edge e).out (k_dst e) from rfl, eg, eh, ed, if_pos rfl, if_neg one_ne_zero, if_neg one_ne_zero,
    show (dot2 x fun i j => 3 ^ (i + j) * x i j) = nrm 3 x from sum_lt fun _ _ => sum_lt fun _ _ => by ring]
  --> ⊢ g + (usq2 (oid (wsort (edge e).out (k_dst e) 0)) (oid (wsort (edge e).out (k_dst e) 1)) y - f_eta * f_least / 2 * nrm (3 * 0.964) y) - 2 * h ≤ bil (G e) x x + f_eta * nrm 3 x + (usq2 (oid (wsort (edge e).out (k_dst e) 0)) (oid (wsort (edge e).out (k_dst e) 1)) y - 2 * (bil (G e + 1) y x + 0 + (bil (G e + 1) (fun i r => dot (fun x => f_dV (oid (wsort (edge e).out (k_dst e) 0)) x i) fun x => y x r) x + 0)))
  linarith only [this]

variable (X y G) in
def cost (e : ℕ) : ℝ :=
  f_price (k_dst e) * f_dy e ^ 2 * size X + if k_ni (k_op e) + k_no (k_op e) = 0 then 0 else const (g_Ce e) * edgeTerm tables X y (G e) e

def share (e : ℕ) : ℝ := if k_ni (k_op e) + k_no (k_op e) = 0 then (1000 * #(ins (k_dst e)) * const (g_Cu (k_dst e)))⁻¹ else coef e ^ 2 / const (g_Ce e)

variable (X y) in
def given (e : ℕ) : List ℕ → ℕ → ℕ → ℝ := if k_ni (k_op e) + k_no (k_op e) = 0 then fibre (edge e).inp (X (k_src e)) else y e

def factor (e : ℕ) : ℝ := if k_ni (k_op e) + k_no (k_op e) = 0 then f_y (k_ypow (k_op e)) else 1

theorem given_fib (he : e < k_edges) : Fib (edge e).out (k_dst e) (given X y e) := by
  have T := typed_edge he
  --> T : Link.Typed 0 (edge e)
  unfold given; split_ifs with h
  --> h : k_ni (k_op e) + k_no (k_op e) = 0
  --> ⊢ Fib (edge e).out (k_dst e) (fibre (edge e).inp (X (k_src e)))
  · refine fun φ i j n => ((At.inp T).fib (P.liveX _ T.src) φ i j n).imp (spec_live T) ?_
    --> φ : List ℕ;  i j : ℕ;  n : fibre (edge e).inp (X (k_src e)) φ i j ≠ 0
    --> ⊢ Slice.Live f_nf (wsort (edge e).inp (edge e).src 0) i ∧ Slice.Live f_nf (wsort (edge e).inp (edge e).src 1) j → Slice.Live f_nf (wsort (edge e).out (k_dst e) 0) i ∧ Slice.Live f_nf (wsort (edge e).out (k_dst e) 1) j
    simp only [(At.inp T).wsort, (show At _ (k_dst e) from .out T).wsort]
    simp +contextual [Link.inp, Link.out, edge, add_eq_zero.1 h]
  --> h : ¬k_ni (k_op e) + k_no (k_op e) = 0  ⊢ Fib (edge e).out (k_dst e) (y e)
  · exact P.livey e he

theorem act_valid (he : e < k_edges) {l} (h : (edge e).act f_x (trial X) l * root (kinds (k_dst e)) l ≠ s * expand (kinds (k_dst e)) (paste (edge e).out (k_dst e) (given X y e)) l) :
    Valid (kinds (k_dst e)) l := by
  have T := typed_edge he
  --> T : Link.Typed 0 (edge e)
  contrapose! h
  --> h : ¬Valid (kinds (k_dst e)) l
  --> ⊢ Link.act f_x (edge e) (trial X) l * root (kinds (k_dst e)) l = s * expand (kinds (k_dst e)) (paste (edge e).out (k_dst e) (given X y e)) l
  rw [not_not.1 (mt (((At.out T).lives (given_fib P he)).valid T.dst) h : ¬ expand (kinds (k_dst e)) (paste _ (k_dst e) _) l ≠ 0),
    not_not.1 (mt (T.valid (Data.marks _ T.op 0 two_pos) fun l z => Lives.valid (P.liveX _ T.src) T.src (left_ne_zero_of_mul z)) h), zero_mul, mul_zero]

theorem edge_bd (he : e < k_edges) (hu : e ∈ ins (k_dst e)) : CS (oms (sorts (k_dst e))) (fun l => coef e *
    ((edge e).act f_x (trial X) l * root (kinds (k_dst e)) l - factor e * expand (kinds (k_dst e)) (paste (edge e).out (k_dst e) (given X y e)) l)) (share e) (cost X y G e) := by
  have T := typed_edge he
  --> T : Link.Typed 0 (edge e)
  have B : At (edge e).out (k_dst e) := .out T
  have := const_pos (g_Ce e)
  --> this : 0 < const (g_Ce e)
  have := const_pos (g_Cu (k_dst e))
  --> this : 0 < const (g_Cu (k_dst e))
  have O : (edge e).out.win (kinds (k_dst e)) = okinds (k_op e) := T.okinds
  simp only [CS, share, cost, factor, f_dy, mul_pow, mul_left_comm _ (coef e ^ 2)]
  split_ifs with z
  --> z : k_ni (k_op e) + k_no (k_op e) = 0  ⊢ (long)
  · obtain ⟨zi, zo⟩ := add_eq_zero.1 z
    --> zi : k_ni (k_op e) = 0;  zo : k_no (k_op e) = 0  ⊢ (long)
    have E (l) := by_contra fun n => n <| show (edge e).act f_x (trial X) l * root (kinds (k_dst e)) l =
        (f_x / (1 - f_x)) ^ k_ypow (k_op e) * expand (kinds (k_dst e)) (paste (edge e).out (k_dst e) (given X y e)) l by
      have V := act_valid P he n
      --> V : Valid (kinds (k_dst e)) l
      rw [B.paste V, O, given, if_pos z]; /-> ⊢ … = (f_x / (1 - f_x)) ^ k_ypow (k_op e) * expand ((edge e).out.spec (kinds (k_dst e))) (fun φ => fn (okinds (k_op e)) (fibre (edge e).inp (X (k_src e)) φ) ((edge e).out.win l)) ((edge e).out.spec l) -/ exact scalar_eq T V zi zo X
    --> E : ∀ (l : List ℕ), Link.act f_x (edge e) (trial X) l * root (kinds (k_dst e)) l = (f_x / (1 - f_x)) ^ k_ypow (k_op e) * expand (kinds (k_dst e)) (paste (edge e).out (k_dst e) (given X y e)) l
    --> ⊢ (long)
    refine ⟨by positivity, by unfold f_price size; positivity, (((B.lives (given_fib P he)).bd (proper B.lt)).le
      (m' := (∏ j ∈ range (k_dim (k_dst e)), (f_maj (f_o (k_dst e) j) 64 / 256 : ℝ)) ^ 2 * size X) ?_ |>.smul
      (sq_nonneg (coef e * ((f_x / (1 - f_x)) ^ k_ypow (k_op e) - f_y (k_ypow (k_op e)))))).mono (fun l => by rw [E, ← kinds_eq]; linarith) (le_of_eq ?_)⟩
    --> ⊢ ∑ n ∈ box (sorts (k_dst e)).length, tensor tables.q (sorts (k_dst e)) n ^ 2 * paste (edge e).out (k_dst e) (given X y e) n ^ 2 ≤ (∏ j ∈ range (k_dim (k_dst e)), ↑(f_maj (f_o (k_dst e) j) 64) / 256) ^ 2 * size X
    · grw [← (At.inp T).size X, ← T.dim, length_sorts]
      --> ⊢ ∑ n ∈ box (k_dim (k_dst e)), … ≤ … * ∑ φ ∈ box (k_dim (edge e).dst - (edge e).out.k), nrm 1 (fibre (edge e).inp (X (edge e).src) φ)
      refine le_trans ?_ (mul_le_mul_of_nonneg_left (B.size_paste zo _) (sq_nonneg _))
      --> ⊢ … ≤ … * ∑ n ∈ box (k_dim (k_dst e)), paste (edge e).out (k_dst e) (fibre (edge e).inp (X (edge e).src)) n ^ 2
      rw [mul_sum, given, if_pos z]
      --> ⊢ ∑ n ∈ box (k_dim (k_dst e)), … * paste (edge e).out (k_dst e) (fibre (edge e).inp (X (k_src e))) n ^ 2 ≤ ∑ i ∈ box (k_dim (k_dst e)), … * paste (edge e).out (k_dst e) … i ^ 2
      refine sum_le_sum fun n hn => mul_le_mul_of_nonneg_right ?_ (sq_nonneg _)
      --> n : List ℕ;  hn : n ∈ box (k_dim (k_dst e))
      --> ⊢ tensor tables.q (sorts (k_dst e)) n ^ 2 ≤ (∏ j ∈ range (k_dim (k_dst e)), ↑(f_maj (f_o (k_dst e) j) 64) / 256) ^ 2
      obtain ⟨l, hn⟩ := Slice.mem_box.1 hn
      --> l : n.length = k_dim (k_dst e);  hn : ∀ n_1 ∈ n, n_1 < 64
      simp only [sorts_eq, tensor_map, tensor_getD, if_pos l.symm, tables]
      --> ⊢ (∏ j ∈ range (k_dim (k_dst e)), ↑(f_maj (f_oid (k_kind (k_dst e) j) (g_class (k_dst e) j + 1)) (n.getD j 0)) / 256) ^ 2 ≤ …
      gcongr with j hj
      --> j : ℕ;  hj : j ∈ range (k_dim (k_dst e))
      --> ⊢ f_maj (f_oid (k_kind (k_dst e) j) (g_class (k_dst e) j + 1)) (n.getD j 0) ≤ f_maj (f_o (k_dst e) j) 64
      rw [mem_range] at hj
      --> hj : j < k_dim (k_dst e)
      exact ((ite_eq_one.1 (proper_var B.lt hj).fine.2).2.2.2.2.2 _ (hn _ (by simp [l, hj]))).1
    --> ⊢ (coef e * ((f_x / (1 - f_x)) ^ k_ypow (k_op e) - f_y (k_ypow (k_op e)))) ^ 2 * ((∏ j ∈ range (k_dim (k_dst e)), ↑(f_maj (f_o (k_dst e) j) 64) / 256) ^ 2 * size X) = (1000 * ↑(#(ins (k_dst e))) * const (g_Cu (k_dst e)))⁻¹ * (f_price (k_dst e) * (↑(k_c e / 2) / ↑k_den * ((f_x / (1 - f_x)) ^ k_ypow (k_op e) - f_y (k_ypow (k_op e)))) ^ 2 * size X + 0)
    have : (#(ins (k_dst e)) : ℝ) ≠ 0 := mod_cast card_ne_zero_of_mem hu
    rw [eq_inv_mul_iff_mul_eq₀ (by positivity), f_price, prod_pow, coef, signed, const, ins, Nat.card_Ico, Nat.cast_mul]
    --> ⊢ 1000 * ↑(k_edge (k_dst e + 1) - k_edge (k_dst e)) * (↑(32 + g_Cu (k_dst e) % 32) * 2 ^ (g_Cu (k_dst e) / 32) / 2 ^ 128) * (((-1) ^ k_c e * ↑(k_c e / 2) / ↑k_den * …) ^ 2 * …) = ↑1000 * ↑(k_edge (k_dst e + 1) - k_edge (k_dst e)) * (↑(32 + g_Cu (k_dst e) % 32) * 2 ^ (g_Cu (k_dst e) / 32) / 2 ^ 128) * (∏ x ∈ range (k_dim (k_dst e)), ↑(f_maj (f_o (k_dst e) x) 64) / 256) ^ 2 * … * size X + 0
    rcases neg_one_pow_eq_or ℝ (k_c e) with h | h <;> rw [h] <;> ring
  --> z : ¬k_ni (k_op e) + k_no (k_op e) = 0
  --> ⊢ 0 ≤ coef e ^ 2 / const (g_Ce e) ∧ 0 ≤ f_price (k_dst e) * 0 ^ 2 * size X + const (g_Ce e) * edgeTerm tables X y (G e) e ∧ Bd (fun l => coef e ^ 2 * (oms (sorts (k_dst e)) l * (… - 1 * …) ^ 2)) (coef e ^ 2 / const (g_Ce e) * (f_price (k_dst e) * 0 ^ 2 * size X + const (g_Ce e) * edgeTerm tables X y (G e) e))
  have H (φ) := tail_bd P he z (φ := φ) rfl
  --> H : ∀ (φ : List ℕ), (∀ (o : List ℕ), oms ((edge e).out.win (sorts (k_dst e))) o ≠ 0 → Summable (flow (k_op e) (fibre (edge e).inp (X (k_src e)) φ) o)) ∧ Bd (fun o => oms ((edge e).out.win (sorts (k_dst e))) o * (∑' (i : List ℕ), flow (k_op e) (fibre (edge e).inp (X (k_src e)) φ) o i - fn (okinds (k_op e)) (y e φ) o) ^ 2) (Slice.tail tables (G e) (outSort e 0) (outSort e 1) (fibre (edge e).inp (X (k_src e)) φ) (y e φ))
  let d (o φ) := ∑' i, flow (k_op e) (fibre (edge e).inp (X (k_src e)) φ) o i - fn (okinds (k_op e)) (y e φ) o
  have L (o) : Lives ((edge e).out.spec (sorts (k_dst e))) (d o) := fun φ => not_imp_comm.1 fun n => by
    --> o φ : List ℕ;  n : ¬List.Forall₂ (Slice.Live f_nf) ((edge e).out.spec (sorts (k_dst e))) φ
    --> ⊢ d o φ = 0
    simp [d, flow, fn, dot2, dot, fun i j => not_not.1 (mt (P.livey e he φ i j · |>.1) n),
      fun i j => not_not.1 (mt (fun h : fibre _ (X (k_src e)) φ i j ≠ 0 => spec_live T ((At.inp T).fib (P.liveX _ T.src) φ i j h).1) n)]
  have p (c h) := proper B.lt c ((mem_port (edge e).out).2 h)
  --> p : ∀ (c : ℕ × ℕ), c ∈ (edge e).out.spec (sorts (k_dst e)) ∨ c ∈ (edge e).out.win (sorts (k_dst e)) → Proper c
  suffices b : Bd _ (edgeTerm tables X y (G e) e) from ⟨by positivity, by simpa [*] using b.nonneg, (b.smul (sq_nonneg _)).le (by simp [← mul_assoc, (const_pos _).ne'])⟩
  --> ⊢ Bd (fun l => oms (sorts (k_dst e)) l * …) (edgeTerm tables X y (G e) e)
  refine (Bd.sum fun φ _ => (H φ).2.smul (sq_nonneg _)).prod (fun o => (((L o).bd (p · <| .inl ·)).smul (oms_nonneg (p · <| .inr ·) o)).le (le_of_eq ?_))
    (edge e).out.win (edge e).out.spec (fun o φ => (edge e).out.glue φ o) fun l n => ⟨Port.glue_spec_win _, ?_⟩
  --> o : List ℕ  ⊢ (long)
  · rw [Port.length_spec _ (length_sorts ▸ B.le), length_sorts, mul_sum]; exact sum_congr rfl fun _ _ => mul_left_comm ..
  --> l : List ℕ
  --> n : oms (sorts (k_dst e)) l * (Link.act f_x (edge e) (trial X) l * root (kinds (k_dst e)) l - 1 * expand (kinds (k_dst e)) (paste (edge e).out (k_dst e) (given X y e)) l) ^ 2 ≠ 0
  --> ⊢ … = oms ((edge e).out.win (sorts (k_dst e))) ((edge e).out.win l) * (oms ((edge e).out.spec (sorts (k_dst e))) ((edge e).out.spec l) * expand (List.map (fun x => x.1) ((edge e).out.spec (sorts (k_dst e)))) (d ((edge e).out.win l)) ((edge e).out.spec l) ^ 2)
  rw [show oms _ l = oms _ _ * oms _ _ from (edge e).out.tensor_eq] at n ⊢
  --> n : oms ((edge e).out.spec (sorts (k_dst e))) ((edge e).out.spec l) * oms ((edge e).out.win (sorts (k_dst e))) ((edge e).out.win l) * … ≠ 0
  --> ⊢ (long)
  simp only [mul_ne_zero_iff, pow_ne_zero_iff two_ne_zero, sub_ne_zero] at n
  --> n : (… ≠ 0 ∧ … ≠ 0) ∧ … ≠ …  ⊢ (long)
  have V := act_valid P he n.2
  --> V : Valid (kinds (k_dst e)) l  ⊢ (long)
  rw [mul_left_comm, ← mul_assoc, ← Port.spec_map, ← kinds_eq, one_mul, B.paste V, O, given, if_neg z, Link.act_eq, opAct, ← tsum_mul_left, ← tsum_mul_right]
  refine congrArg (_ * · ^ 2) ((congrArg (· - _) ((tsum_congr (term_eq T V X)).trans (hasSum_sum fun φ _ => ((H φ).1 _ n.1.2).hasSum.mul_left _).tsum_eq)).trans ?_)
  simp only [expand, d, mul_sub, sum_sub_distrib]; rfl

omit P in
theorem mem_ins (hu : u < k_nodes) (h : e ∈ ins u) : e < k_edges ∧ k_dst e = u := by
  obtain ⟨a, b⟩ := mem_Ico.1 h
  --> a : k_edge u ≤ e;  b : e < k_edge (u + 1)
  obtain ⟨i, rfl⟩ := Nat.exists_eq_add_of_le a
  --> i : ℕ;  h : k_edge u + i ∈ ins u;  a : k_edge u ≤ k_edge u + i;  b : k_edge u + i < k_edge (u + 1)
  --> ⊢ k_edge u + i < k_edges ∧ k_dst (k_edge u + i) = u
  exact ⟨b.trans_le (Data.node u hu).2.2, Data.dst u hu i (by omega)⟩

theorem node_bd (hu : u < k_nodes) : CS (oms (sorts u)) (fun l => delta f_x (trial X) u l * root (kinds u) l) (spread u)
    (∑ e ∈ ins u, cost X y G e + const (g_Cu u) * nodeTerm tables X y u) := by
  have p := oms_nonneg (proper hu)
  --> p : ∀ (l : List ℕ), 0 ≤ oms (sorts u) l
  have c := const_pos (g_Cu u)
  --> c : 0 < const (g_Cu u)
  let R (n) := ∑ e ∈ ins u, coef e * (factor e * paste (edge e).out u (given X y e) n) - X u n
  have L : Lives (sorts u) R := fun n => not_imp_comm.1 fun z => sub_eq_zero.2 <| (sum_eq_zero fun e h => by
    --> n : List ℕ;  z : ¬List.Forall₂ (Slice.Live f_nf) (sorts u) n;  e : ℕ;  h : e ∈ ins u
    --> ⊢ coef e * (factor e * paste (edge e).out u (given X y e) n) = 0
    obtain ⟨he, rfl⟩ := mem_ins hu h
    --> he : e < k_edges;  hu : k_dst e < k_nodes;  p : ∀ (l : List ℕ), 0 ≤ oms (sorts (k_dst e)) l
    --> c : 0 < const (g_Cu (k_dst e));  z : ¬List.Forall₂ (Slice.Live f_nf) (sorts (k_dst e)) n
    --> h : e ∈ ins (k_dst e)  ⊢ coef e * (factor e * paste (edge e).out (k_dst e) (given X y e) n) = 0
    simp [not_not.1 (mt (At.lives (u := k_dst e) (.out (typed_edge he)) (given_fib P he) n) z)]).trans (not_not.1 (mt (P.liveX u hu n) z)).symm
  have N : CS (oms (sorts u)) (expand (kinds u) R) (const (g_Cu u))⁻¹ (const (g_Cu u) * nodeTerm tables X y u) := by
    refine ⟨by positivity, by unfold nodeTerm; positivity, kinds_eq u ▸ (L.bd (proper hu)).le (le_of_eq ?_)⟩
    --> ⊢ ∑ n ∈ box (sorts u).length, tensor tables.q (sorts u) n ^ 2 * R n ^ 2 = (const (g_Cu u))⁻¹ * …
    rw [inv_mul_cancel_left₀ c.ne', length_sorts]
    --> ⊢ ∑ n ∈ box (k_dim u), tensor tables.q (sorts u) n ^ 2 * R n ^ 2 = nodeTerm tables X y u
    refine sum_congr rfl fun n hn => congrArg (fun r => _ * (r - X u n) ^ 2) (sum_congr rfl fun e _ => congrArg (coef e * ·) ?_)
    --> n : List ℕ;  hn : n ∈ box (k_dim u);  e : ℕ;  x✝ : e ∈ ins u
    --> ⊢ factor e * paste (edge e).out u (given X y e) n = inflow tables X y e ((edge e).out.spec n) ((edge e).out.win n)
    rw [paste, if_pos (Slice.mem_box.1 hn).1, factor, given, inflow]
    split_ifs with z
    --> z : k_ni (k_op e) + k_no (k_op e) = 0
    --> ⊢ f_y (k_ypow (k_op e)) * fibre (edge e).inp (X (k_src e)) ((edge e).out.spec n) (((edge e).out.win n).getD 0 0) (((edge e).out.win n).getD 1 0) = tables.y (k_ypow (k_op e)) * X (k_src e) ((edge e).inp.glue ((edge e).out.spec n) [])
    exacts [by simp [fibre, Port.win, Link.inp, Link.out, edge, add_eq_zero.1 z, tables], one_mul _]
  obtain ⟨a, b, B⟩ := (CS.sum p (s := share) (m := cost X y G) (t := ins u) (F := fun e l => coef e * ((edge e).act f_x (trial X) l * root (kinds u) l -
    factor e * expand (kinds u) (paste (edge e).out u (given X y e)) l)) fun e h => by obtain ⟨he, rfl⟩ := mem_ins hu h; exact edge_bd P he h).add p N
  --> a : 0 ≤ ∑ e ∈ ins u, share e + (const (g_Cu u))⁻¹
  --> b : 0 ≤ ∑ e ∈ ins u, cost X y G e + const (g_Cu u) * nodeTerm tables X y u
  --> B : Bd (fun l => oms (sorts u) l * (fun l => ∑ e ∈ ins u, coef e * (Link.act f_x (edge e) (trial X) l * root (kinds u) l - factor e * expand (kinds u) (paste (edge e).out u (given X y e)) l) + expand (kinds u) R l) l ^ 2) ((∑ e ∈ ins u, share e + (const (g_Cu u))⁻¹) * (∑ e ∈ ins u, cost X y G e + const (g_Cu u) * nodeTerm tables X y u))
  suffices le : _ ≤ spread u from ⟨a.trans le, b, B.mono (fun l => le_of_eq (congrArg (oms (sorts u) l * · ^ 2) (by
    --> le : ∑ e ∈ ins u, share e + (const (g_Cu u))⁻¹ ≤ spread u;  l : List ℕ
    --> ⊢ … l = (fun l => ∑ e ∈ ins u, coef e * (Link.act f_x (edge e) (trial X) l * root (kinds u) l - factor e * expand (kinds u) (paste (edge e).out u (given X y e)) l) + expand (kinds u) R l) l
    simp only [expand.eq_1 _ R, R, mul_sub, sum_sub_distrib, mul_sum, mul_left_comm (prodB ..), sum_comm (t := ins u)]
    --> ⊢ … = ∑ x ∈ ins u, coef x * (Link.act f_x (edge x) (trial X) l * root (kinds u) l) - ∑ x ∈ ins u, coef x * (factor x * expand (kinds u) (paste (edge x).out u (given X y x)) l) + (∑ y_1 ∈ ins u, ∑ x ∈ box (kinds u).length, coef y_1 * (factor y_1 * (prodB (kinds u) x l * paste (edge y_1).out u (given X y y_1) x)) - ∑ x ∈ box (kinds u).length, prodB (kinds u) x l * X u x)
    simp only [← mul_sum, ← expand.eq_1, sub_add_sub_cancel, delta, sub_mul, sum_mul, mul_assoc, trial_mul]))) (by gcongr)⟩
  --> ⊢ ∑ e ∈ ins u, share e + (const (g_Cu u))⁻¹ ≤ spread u
  suffices ∑ e ∈ ins u, (share e - if k_ni (k_op e) + k_no (k_op e) = 0 then 0 else coef e ^ 2 / const (g_Ce e)) ≤ 0.001 / const (g_Cu u) by
    --> this : ∑ e ∈ ins u, (share e - if k_ni (k_op e) + k_no (k_op e) = 0 then 0 else coef e ^ 2 / const (g_Ce e)) ≤ 1e-3 / const (g_Cu u)
    rw [sum_sub_distrib] at this; rw [spread]; /-> this : (∑ x ∈ ins u, share x - ∑ x ∈ ins u, if k_ni (k_op x) + k_no (k_op x) = 0 then 0 else coef x ^ 2 / const (g_Ce x)) ≤ 1e-3 / const (g_Cu u)  ⊢ … ≤ 1.001 / const (g_Cu u) + ∑ e ∈ ins u, if k_ni (k_op e) + k_no (k_op e) = 0 then 0 else coef e ^ 2 / const (g_Ce e) -/ linear_combination this
  grw [sum_le_card_nsmul _ _ (1000 * #(ins u) * const (g_Cu u))⁻¹ fun e h => by rw [share, (mem_ins hu h).2]; split <;> simp; positivity, nsmul_eq_mul]
  --> ⊢ ↑(#(ins u)) * (1000 * ↑(#(ins u)) * const (g_Cu u))⁻¹ ≤ 1e-3 / const (g_Cu u)
  linear_combination 0.001 / const (g_Cu u) * mul_inv_le_one (a := (#(ins u) : ℝ))

end

end Form
end

section -- Rep.Basic
/-- All that a proof may assume about the prime. -/
class Res.Good (P : ℕ) : Prop where
  prime : P.Prime
  gt : 2 ^ 21 < P
  lt : P < 2 ^ 30

/-- `r` has `h` bits after the binary point and `b` before it, and its residue is `a`. -/
def Res {P : ℕ} (h b : ℕ) (r : ℝ) (a : ZMod P) : Prop := |r| ≤ 2 ^ b ∧ ∃ n : ℤ, r * 2 ^ h = n ∧ a * 2 ^ h = n

namespace Res

variable {P h h' b b' n : ℕ} {r s : ℝ} {a c : ZMod P} {ι : Type} {S : Finset ι} {f : ι → ℝ} {g : ι → ZMod P}

instance Good.fact [Good P] : Fact P.Prime := ⟨Good.prime⟩

theorem mod_lt (n P : ℕ) [G : Good P] : n % P < P := Nat.mod_lt _ G.prime.pos

theorem two_ne [G : Good P] : (2 : ZMod P) ≠ 0 := Ring.two_ne_zero (by have := G.gt; rw [ZMod.ringChar_zmod_n]; /-> this : 2 ^ 21 < P  ⊢ P ≠ 2 -/ omega)

theorem half [G : Good P] : (((P + 1) / 2 : ℕ) : ZMod P) = 2⁻¹ := by
  have e : (P + 1) / 2 * 2 = P + 1 := by have := G.gt; have := G.prime.eq_two_or_odd; /-> this✝ : 2 ^ 21 < P;  this : P = 2 ∨ P % 2 = 1 -/ omega
  exact eq_inv_of_mul_eq_one_left (by simpa using congrArg (Nat.cast (R := ZMod P)) e)

theorem fermat [G : Good P] (a : ZMod P) : a ^ (P - 2) = a⁻¹ := by
  have := G.gt
  --> this : 2 ^ 21 < P
  rcases eq_or_ne a 0 with rfl | ha
  --> ⊢ 0 ^ (P - 2) = 0⁻¹
  · rw [inv_zero, zero_pow (by omega)]
  --> ha : a ≠ 0
  · exact eq_inv_of_mul_eq_one_left (by rw [← pow_succ, ← ZMod.pow_card_sub_one_eq_one ha]; congr 1; /-> ⊢ P - 2 + 1 = P - 1 -/ omega)

theorem mono (x : Res h b r a) (hh : h ≤ h') (hb : b ≤ b') : Res h' b' r a := by
  obtain ⟨x, n, y, z⟩ := x
  --> x : |r| ≤ 2 ^ b;  n : ℤ;  y : r * 2 ^ h = ↑n;  z : a * 2 ^ h = ↑n
  obtain ⟨k, rfl⟩ := Nat.exists_eq_add_of_le hh
  --> k : ℕ;  hh : h ≤ h + k  ⊢ Res (h + k) b' r a
  exact ⟨x.trans (pow_le_pow_right₀ one_le_two hb), n * 2 ^ k, by simp [pow_add, ← mul_assoc, y, z]⟩

theorem int {n : ℤ} (b : ℕ) (x : |n| ≤ 2 ^ b) : Res 0 b n (n : ZMod P) := ⟨mod_cast x, n, by simp⟩

theorem nat (b : ℕ) (x : n ≤ 2 ^ b) : Res 0 b n (n : ZMod P) := ⟨mod_cast x, n, by simp⟩

theorem zero : Res h b 0 (0 : ZMod P) := ⟨by simp, 0, by simp⟩

theorem one : Res h b 1 (1 : ZMod P) := ⟨by simp [one_le_pow₀], 2 ^ h, by simp⟩

theorem two : Res 0 1 2 (2 : ZMod P) := nat (n := 2) 1 le_rfl

theorem neg : Res h b r a → Res h b (-r) (-a) | ⟨x, n, y⟩ => ⟨by simpa, -n, by simpa⟩

theorem add (x : Res h b r a) (y : Res h' b' s c) : Res (max h h') (max b b' + 1) (r + s) (a + c) := by
  obtain ⟨x, m, hm⟩ := x.mono (le_max_left h h') (le_max_left b b')
  --> x : |r| ≤ 2 ^ max b b';  m : ℤ;  hm : r * 2 ^ max h h' = ↑m ∧ a * 2 ^ max h h' = ↑m
  obtain ⟨y, n, hn⟩ := y.mono (le_max_right h h') (le_max_right b b')
  --> y : |s| ≤ 2 ^ max b b';  n : ℤ;  hn : s * 2 ^ max h h' = ↑n ∧ c * 2 ^ max h h' = ↑n
  exact ⟨by grw [abs_add_le, x, y, pow_succ, mul_two], m + n, by simp [add_mul, hm, hn]⟩

theorem sub (x : Res h b r a) (y : Res h' b' s c) : Res (max h h') (max b b' + 1) (r - s) (a - c) := by
  simpa only [sub_eq_add_neg] using x.add y.neg

theorem mul : Res h b r a → Res h' b' s c → Res (h + h') (b + b') (r * s) (a * c)
  | ⟨x, m, hm⟩, ⟨y, n, hn⟩ => ⟨by grw [abs_mul, x, y, pow_add], m * n, by push_cast; /-> ⊢ r * s * 2 ^ (h + h') = ↑m * ↑n ∧ a * c * 2 ^ (h + h') = ↑m * ↑n -/ grind⟩

theorem pow (x : Res h b r a) : ∀ n, Res (h * n) (b * n) (r ^ n) (a ^ n)
  | 0 => by simpa using one
  | n + 1 => by rw [pow_succ, pow_succ]; /-> ⊢ Res (h * (n + 1)) (b * (n + 1)) (r ^ n * r) (a ^ n * a) -/ exact (x.pow n).mul x

theorem ite {p : Prop} (x : p → Res h b r a) (y : ¬p → Res h' b' s c) {d d' : Decidable p} :
    Res (max h h') (max b b') (@ite _ p d r s) (@ite _ p d' a c) := by
  split_ifs with hp
  --> hp : p  ⊢ Res (max h h') (max b b') r a
  exacts [(x hp).mono le_sup_left le_sup_left, (y hp).mono le_sup_right le_sup_right]

theorem sum (k : ℕ) (hS : S.card ≤ 2 ^ k) (x : ∀ i ∈ S, Res h b (f i) (g i)) : Res h (b + k) (∑ i ∈ S, f i) (∑ i ∈ S, g i) := by
  choose! x n y z using x
  --> x : ∀ i ∈ S, |f i| ≤ 2 ^ b;  n : ι → ℤ;  y : ∀ i ∈ S, f i * 2 ^ h = ↑(n i)
  --> z : ∀ i ∈ S, g i * 2 ^ h = ↑(n i)
  refine ⟨?_, ∑ i ∈ S, n i, by simp +contextual [Finset.sum_mul, y, z]⟩
  --> ⊢ |∑ i ∈ S, f i| ≤ 2 ^ (b + k)
  grw [Finset.abs_sum_le_sum_abs, S.sum_le_card_nsmul _ _ x, nsmul_eq_mul, hS]
  --> ⊢ ↑(2 ^ k) * 2 ^ b ≤ 2 ^ (b + k)
  simp [pow_add, mul_comm]

theorem prod (x : ∀ i ∈ S, Res h b (f i) (g i)) : Res (h * S.card) (b * S.card) (∏ i ∈ S, f i) (∏ i ∈ S, g i) := by
  choose! x n y z using x
  --> x : ∀ i ∈ S, |f i| ≤ 2 ^ b;  n : ι → ℤ;  y : ∀ i ∈ S, f i * 2 ^ h = ↑(n i)
  --> z : ∀ i ∈ S, g i * 2 ^ h = ↑(n i)
  refine ⟨?_, ∏ i ∈ S, n i, by simp +contextual [pow_mul, Finset.prod_mul_pow_card, y, z]⟩
  --> ⊢ |∏ i ∈ S, f i| ≤ 2 ^ (b * S.card)
  rw [Finset.abs_prod, pow_mul, ← Finset.prod_const]
  --> ⊢ ∏ x ∈ S, |f x| ≤ ∏ _x ∈ S, 2 ^ b
  exact Finset.prod_le_prod (by simp) x

theorem inv [Good P] (h : ℕ) (x : n ∣ 2 ^ h) : Res h 0 (n : ℝ)⁻¹ (n : ZMod P)⁻¹ := by
  obtain ⟨k, hk, e⟩ := (Nat.dvd_prime_pow Nat.prime_two).1 x
  --> k : ℕ;  hk : k ≤ h;  e : n = 2 ^ k
  exact ⟨by simpa using Nat.cast_inv_le_one n, 2 ^ (h - k), by simp [e, pow_sub₀ _ _ hk, two_ne, mul_comm]⟩

theorem div [Good P] (k : ℕ) (d : n ∣ 2 ^ k) (x : Res h b r a) : Res (h + k) b (r / n) (a / (n : ZMod P)) := x.mul (inv k d)

theorem shift [Good P] (k : ℕ) (x : Res h b r a) : Res (h + k) (b - k) (r / 2 ^ k) (a / 2 ^ k) := by
  refine ⟨?_, by simpa using (x.div k dvd_rfl).2⟩
  --> ⊢ |r / 2 ^ k| ≤ 2 ^ (b - k)
  grw [abs_div, abs_pow, abs_two, div_le_iff₀ (by simp), x.1, ← pow_add, ← le_tsub_add]; /-> ⊢ 1 ≤ 2 -/ simp

/-- The residue of a rational number. It saves defining everything twice. -/
noncomputable def red (P : ℕ) [Good P] : ℝ → ZMod P := Function.extend (Rat.cast : ℚ → ℝ) Rat.cast 0

theorem red_eq [Good P] : Res h b r a → red P r = a
  | ⟨_, n, x, y⟩ => by
    --> ⊢ red P r = a
    have e : r = (mkRat n (2 ^ h) : ℚ) := by simp [Rat.mkRat_eq_div, ← x]
    rw [red, e, Rat.cast_injective.extend_apply, Rat.cast_mkRat_of_ne_zero] <;> simp [← y, two_ne]

theorem toRed [Good P] (x : Res h b r a) : Res h b r (red P r) := x.red_eq ▸ x

/-- `rep [leaves]` proves `Res h b r a` if `r` and `a` have the same shape. A sum costs 16 bits, unless a leaf such as `Res.sum 6` says otherwise. -/
macro "rep" " [" ts:term,* "]" : tactic => `(tactic| (
  apply Res.mono
  repeat' with_reducible first
    | intro _ $[| apply $(ts.getElems):term]* | apply @Res.zero _ 0 0 | apply @Res.one _ 0 0 | apply Res.two | apply Res.add | apply Res.sub
    | apply Res.mul | apply Res.neg | apply Res.pow | apply Res.shift | apply Res.ite | apply Res.sum 16
  all_goals try first | with_reducible assumption | omega | (simp only [Finset.card_range, Finset.card_product, Finset.mem_range] at *; omega)))

example [Good P] (x : ∀ i < 9, Res h 3 (r ^ i) (a ^ i)) (hn : n < 5) : Res (2 * h + 7) 30
    (∑ i ∈ .range n, if i = 2 then (1 - r ^ i) ^ 2 / 2 ^ 7 else 0) (∑ i ∈ .range n, if i = 2 then (1 - a ^ i) ^ 2 / 2 ^ 7 else 0) := by rep [x]

end Res
end

section -- Form.Pow
namespace Form

open Numerics

variable {P : ℕ} [G : Res.Good P]

theorem one_lt : 1 < P := G.prime.one_lt

@[simp] theorem cast_pow (a n : ℕ) : (f_pow P a n : ZMod P) = a ^ n := by
  fun_induction f_pow P a n with
  --> ⊢ ↑1 = ↑a✝ ^ 0
  | case1 => simp
  | case2 a n _ ih =>
    --> h✝ : ¬n = 0;  ih : ↑(f_pow P (a * a % P) (n / 2)) = ↑(a * a % P) ^ (n / 2)
    --> ⊢ ↑((f_pow P (a * a % P) (n / 2) * if n % 2 = 1 then a else 1) % P) = ↑a ^ n
    conv_rhs => rw [← n.div_add_mod 2]
    --> ⊢ ↑((f_pow P (a * a % P) (n / 2) * if n % 2 = 1 then a else 1) % P) = ↑a ^ (2 * (n / 2) + n % 2)
    rcases n.mod_two_eq_zero_or_one with h | h <;> simp [ih, h, pow_add, pow_mul, sq]

theorem pow_lt (a n : ℕ) : f_pow P a n < P := by
  rw [f_pow]; split
  --> h✝ : n = 0  ⊢ 1 < P
  exacts [one_lt, Res.mod_lt ..]

theorem res_of {h b : ℕ} {r : ℝ} {a : ZMod P} (n : ℤ) (hb : |r| ≤ 2 ^ b) (hr : r = n / 2 ^ h) (ha : a = n / 2 ^ h) : Res h b r a :=
  ⟨hb, n, by simp [hr], by simp [ha, Res.two_ne]⟩

noncomputable def ynum (n : ℕ) : ℕ := ((f_w1 (f_B6 - n) * 2 ^ 54 + f_w2 (f_B6 - n)) * 2 ^ 54 + f_w3 (f_B6 - n)) * 2 ^ 20 + f_w4 (f_B6 - n) / 2 ^ 43

theorem res_y [Top] {n : ℕ} (hn : n < 3) : Res 176 0 (f_y n) (if n = 0 then 1 else ynum n / 2 ^ 176 : ZMod P) := by
  split_ifs with h
  --> h : n = 0  ⊢ Res 176 0 (f_y n) 1
  · rw [f_y, if_pos h]; /-> ⊢ Res 176 0 1 1 -/ exact .one
  --> h : ¬n = 0  ⊢ Res 176 0 (f_y n) (↑(ynum n) / 2 ^ 176)
  · exact res_of (ynum n) (by simpa using Top.pool.2 n hn) (by simp [-Int.natCast_ediv, f_y, h, ynum]) (by simp)

end Form
end

section -- Form.Res
namespace Form

open Numerics Finset

variable (P : ℕ) [Res.Good P] [Top]

noncomputable def pool (i : ℕ) : ZMod P := f_em P i

theorem res_val (i b : ℕ) (h : (if i < f_B1 then 1 else if i < f_B2 then 160 else 40) ≤ b) : Res 408 b (f_val i) (pool P i) := by
  by_cases z : f_w0 i = 0 ∨ f_B6 ≤ i
  --> z : f_w0 i = 0 ∨ f_B6 ≤ i
  · simpa [f_val, pool, f_em, f_mod, z] using .zero
  --> z : ¬(f_w0 i = 0 ∨ f_B6 ≤ i)
  have e : f_w0 i % 256 / 2 = f_w0 i / 2 % 128 := by omega
  refine res_of ((-1) ^ (f_w0 i % 2) * 2 ^ (f_w0 i / 2 % 128) * List.foldl (fun a b : ℤ => a * 2 ^ 63 + b) ((f_w1 i * 2 ^ 54 + f_w2 i) * 2 ^ 54 + f_w3 i) [f_w4 i, f_w5 i, f_w6 i, f_w7 i])
    ((Top.pool.1 i (by omega)).trans (pow_le_pow_right₀ one_le_two h)) (by simp [f_val, z]) ?_
  --> ⊢ pool P i = ↑((-1) ^ (f_w0 i % 2) * 2 ^ (f_w0 i / 2 % 128) * List.foldl (fun a b => a * 2 ^ 63 + b) ((↑(f_w1 i) * 2 ^ 54 + ↑(f_w2 i)) * 2 ^ 54 + ↑(f_w3 i)) [↑(f_w4 i), ↑(f_w5 i), ↑(f_w6 i), ↑(f_w7 i)]) / 2 ^ 408
  rcases (f_w0 i).mod_two_eq_zero_or_one with h | h <;>
    simp [pool, f_em, f_mod, z, f_p2, e, h, Res.half, Nat.cast_sub one_lt.le] <;> generalize (2 : ZMod P) ^ 408 = c <;> ring

theorem res_far {i : ℕ} (h : f_B2 ≤ i) : Res 408 40 (f_val i) (pool P i) := res_val P _ _ (by grind [f_B2])

theorem res_O (o w i j : ℕ) : Res 408 40 (f_val (f_iO o w i j)) (f_em P (f_iO o w i j) : ZMod P) :=
  res_far P (by unfold f_iO f_B4 f_B3; /-> ⊢ f_B2 ≤ f_B2 + f_i0 (f_nk + 1) * f_tri f_NM 0 + f_nv * 4096 + o * 8192 + w * 4096 + i * 64 + j -/ omega)

theorem res_U (c i j) : Res 408 40 (tables.U c i j) (f_U P (f_oid c.1 (c.2 + 1)) i j : ZMod P) := by
  simp only [tables, f_UR, f_U, Nat.cast_ite, Nat.cast_zero]; /-> ⊢ Res 408 40 (if i ≤ j ∧ j < f_nf (f_ok (f_oid c.1 (c.2 + 1))) then f_val (f_iO (f_oid c.1 (c.2 + 1)) 0 i j) else 0) (if i ≤ j ∧ j < f_nf (f_ok (f_oid c.1 (c.2 + 1))) then ↑(f_em P (f_iO (f_oid c.1 (c.2 + 1)) 0 i j)) else 0) -/ rep [res_O]

theorem res_Vi (c i j) : Res 408 40 (tables.Vi c i j) (f_Vi P (f_oid c.1 (c.2 + 1)) i j : ZMod P) := by
  simp only [tables, f_ViR, f_Vi, Nat.cast_ite, Nat.cast_zero]; /-> ⊢ Res 408 40 (if j ≤ i ∧ i < f_nf (f_ok (f_oid c.1 (c.2 + 1))) then f_val (f_iO (f_oid c.1 (c.2 + 1)) 1 i j) else 0) (if j ≤ i ∧ i < f_nf (f_ok (f_oid c.1 (c.2 + 1))) then ↑(f_em P (f_iO (f_oid c.1 (c.2 + 1)) 1 i j)) else 0) -/ rep [res_O]

theorem res_s (k j) : Res 408 40 (tables.s k j) (f_s P k j : ZMod P) := by
  simp only [tables, f_sR, f_s, Nat.cast_ite, Nat.cast_zero]; /-> ⊢ Res 408 40 (if 0 < j ∧ j < f_nf k then f_val (f_iO (f_oid k 0) 1 63 j) else 0) (if 0 < j ∧ j < f_nf k then ↑(f_em P (f_iO (f_oid k 0) 1 63 j)) else 0) -/ rep [res_O]

theorem res_q (c j) : Res 8 16 (tables.q c j) (f_q P (f_oid c.1 (c.2 + 1)) j : ZMod P) := by
  convert (Res.nat (P := P) (n := f_maj (f_oid c.1 (c.2 + 1)) j) 24 (by unfold f_maj; omega)).shift 8
  --> ⊢ tables.q c j = ↑(f_maj (f_oid c.1 (c.2 + 1)) j) / 2 ^ 8
  · norm_num [tables]
  --> ⊢ ↑(f_q P (f_oid c.1 (c.2 + 1)) j) = ↑(f_maj (f_oid c.1 (c.2 + 1)) j) / 2 ^ 8
  · simp [f_q, f_c8, Res.half, div_eq_mul_inv]

theorem U_ne {c i j} (h : tables.U c i j ≠ 0) : i ≤ j ∧ j < f_nf (f_ok (f_oid c.1 (c.2 + 1))) := (ite_ne_right_iff.1 h).1

theorem Vi_ne {c i j} (h : tables.Vi c i j ≠ 0) : j ≤ i ∧ i < f_nf (f_ok (f_oid c.1 (c.2 + 1))) := (ite_ne_right_iff.1 h).1

theorem F_ne {f o1 o2 i1 i2} (h : tables.F f o1 o2 i1 i2 ≠ 0) :
    i1 < f_nf (f_kind f 0) ∧ i2 < f_nf (f_kind f 1) ∧ o1 < f_nf (f_kind f 2) ∧ o2 < f_nf (f_kind f 3) := (ite_ne_right_iff.1 h).1

theorem res_cell (c i j) : Res 2448 316 (cell f_val c i j) (cell (pool P) c i j) := by
  have he (k j) (l) (h : l ∈ range 1280) := res_val P (f_ie k j l) 1 (by grind [f_ie, f_row, f_B1, f_nr])
  --> he : ∀ (k j l : ℕ), l ∈ range 1280 → Res 408 1 (f_val (f_ie k j l)) (pool P (f_ie k j l))
  have hg (g l) := res_val P (f_ig g l) 160 (by grind)
  --> hg : ∀ (g l : ℕ), Res 408 160 (f_val (f_ig g l)) (pool P (f_ig g l))
  have hV (x) := res_far P (i := f_B3 + x) (by unfold f_B3; /-> x : ℕ  ⊢ f_B2 ≤ f_B2 + f_i0 (f_nk + 1) * f_tri f_NM 0 + x -/ omega)
  --> hV : ∀ (x : ℕ), Res 408 40 (f_val (f_B3 + x)) (pool P (f_B3 + x))
  have hc (x) := res_far P (i := f_B5 + x) (by unfold f_B5 f_B4 f_B3; /-> x : ℕ  ⊢ f_B2 ≤ f_B2 + f_i0 (f_nk + 1) * f_tri f_NM 0 + f_nv * 4096 + f_no * 8192 + x -/ omega)
  --> hc : ∀ (x : ℕ), Res 408 40 (f_val (f_B5 + x)) (pool P (f_B5 + x))
  have ho (o j i) : Res 408 40 (ovr f_val o j i) (ovr (pool P) o j i) := by unfold ovr; /-> ⊢ Res 408 40 (if f_live (f_vk o) j i = 1 then if 0 < f_vg o then f_val (f_B3 + (o * 4096 + j * 64 + i)) else if j = i then 1 else 0 else 0) (if f_live (f_vk o) j i = 1 then if 0 < f_vg o then pool P (f_B3 + (o * 4096 + j * 64 + i)) else if j = i then 1 else 0 else 0) -/ rep [hV]
  have h0 (q i j) : Res 1224 173 (G0 f_val q i j) (G0 (pool P) q i j) := by unfold G0; /-> ⊢ Res 1224 173 (if i < f_n (f_0a q) ∧ j < f_n (f_0b q) then ∑ l ∈ range 1280, f_val (f_ig (f_0g q) l) * (f_val (f_ie (f_0a q) i l) * f_val (f_ie (f_0b q) j l)) else 0) (if i < f_n (f_0a q) ∧ j < f_n (f_0b q) then ∑ l ∈ range 1280, pool P (f_ig (f_0g q) l) * (pool P (f_ie (f_0a q) i l) * pool P (f_ie (f_0b q) j l)) else 0) -/ rep [he, hg, Res.sum 11]
  exact .sum 11 (by grind [f_cnt]) fun _ _ => (hc _).mul <| .sum 6 (by simp) fun _ _ => (ho ..).mul <| .sum 6 (by simp) fun _ _ => (ho ..).mul (h0 ..)

theorem res_part (p a1 a2 b1 b2) : Res 8160 1064 (part f_val p a1 a2 b1 b2) (part (pool P) p a1 a2 b1 b2) := by
  have h (k j i m) := res_far P (i := f_iC k j i m) (by unfold f_iC; /-> k j i m : ℕ  ⊢ f_B2 ≤ f_B2 + f_row k j * f_tri f_NM 0 + f_tri i m -/ omega)
  --> h : ∀ (k j i m : ℕ), Res 408 40 (f_val (f_iC k j i m)) (pool P (f_iC k j i m))
  have := f_nl.eq_1 p 0
  --> this : f_nl p 0 = f_nls p 0 % 64
  have := f_nl.eq_1 p 1
  --> this : f_nl p 1 = f_nls p 1 % 64
  unfold part left merge cop; rep [h, res_cell, Res.sum 6]

theorem res_F (f o1 o2 i1 i2) : Res 8160 1066 (tables.F f o1 o2 i1 i2) (F (pool P) f o1 o2 i1 i2) := by
  have h : Res 0 2 3 (3 : ZMod P) := .nat (n := 3) 2 (by simp)
  have (k : ℕ) : f_nf k < 65 := by unfold f_nf f_n; /-> ⊢ f_ns k % 65 - f_off k < 65 -/ omega
  have h0 := this (f_kind f 0)
  --> h0 : f_nf (f_kind f 0) < 65
  have h1 := this (f_kind f 1)
  --> h1 : f_nf (f_kind f 1) < 65
  dsimp only [tables, F, F0, half]; split <;> rep [h, res_part, Res.sum 1]

end Form
end

section -- Form.Job
namespace Form

open Numerics Finset

noncomputable section

variable {P : ℕ} [G : Res.Good P] [Top] {L : ℕ → ℕ → ℕ → ℕ → ℕ} {i j m d c q : ℕ}

@[simp] theorem c44_mod : f_c44 P % 4294967296 = f_c44 P := Nat.mod_eq_of_lt ((Res.mod_lt _ P).trans (G.lt.trans (by simp)))

@[simp] theorem cast_c44 (t : ℕ) : (t % 17592186044416 : ℕ) + (t / 17592186044416 : ℕ) * (f_c44 P : ZMod P) = t := by
  rw [f_c44, ZMod.natCast_mod]
  --> ⊢ ↑(t % 17592186044416) + ↑(t / 17592186044416) * ↑17592186044416 = ↑t
  exact_mod_cast congrArg Nat.cast (t.mod_add_div' _)

def dot8 (X Y : ℕ → ℕ) (q a b n : ℕ) : ℕ := ∑ k ∈ range n,
  let f (i : ℕ) := X (max (a + (k * 8 + 7)) 7 - i) % 4294967296 * (Y (max (b + (k * 8 + 7)) 7 - i) % 4294967296)
  let t := f 7 + (f 6 + (f 5 + (f 4 + (f 3 + (f 2 + (f 1 + f 0))))))
  t % 17592186044416 + t / 17592186044416 * (q % 4294967296)

def dotP (P : ℕ) (X Y : ℕ → ℕ) (a b n : ℕ) : ℕ :=
  let s (a b n : ℕ) := dot8 X Y (f_c44 P) a b (f_sevenless ((n + 7) / 8)) % P
  if n < 57 then s a b n else (∑ k ∈ range ((n + 55) / 56), s (a + 56 * k) (b + 56 * k) (n - 56 * k)) % P

theorem mod32 (h : i < P) : i % 4294967296 = i := by have := G.lt; /-> this : P < 2 ^ 30 -/ omega

theorem cast_dot {X Y : ℕ → ℕ} (hX : ∀ i, X i < P) (hY : ∀ i, Y i < P) (a b n : ℕ) :
    (dot8 X Y (f_c44 P) a b n : ZMod P) = ∑ i ∈ range (n * 8), (X (a + i) : ZMod P) * Y (b + i) := by
  unfold dot8
  --> ⊢ ↑(∑ k ∈ range n, have f := fun i => X (max (a + (k * 8 + 7)) 7 - i) % 4294967296 * (Y (max (b + (k * 8 + 7)) 7 - i) % 4294967296); have t := f 7 + (f 6 + (f 5 + (f 4 + (f 3 + (f 2 + (f 1 + f 0)))))); t % 17592186044416 + t / 17592186044416 * (f_c44 P % 4294967296)) = …
  induction n with
  --> ⊢ ↑(∑ k ∈ range 0, …) = ∑ i ∈ range (0 * 8), ↑(X (a + i)) * ↑(Y (b + i))
  | zero => simp
  | succ k ih =>
    --> k : ℕ
    --> ih : ↑(∑ k ∈ range k, have f := fun i => X (max (a + (k * 8 + 7)) 7 - i) % 4294967296 * (Y (max (b + (k * 8 + 7)) 7 - i) % 4294967296); have t := f 7 + (f 6 + (f 5 + (f 4 + (f 3 + (f 2 + (f 1 + f 0)))))); t % 17592186044416 + t / 17592186044416 * (f_c44 P % 4294967296)) = ∑ i ∈ range (k * 8), ↑(X (a + i)) * ↑(Y (b + i))
    --> ⊢ ↑(∑ k ∈ range (k + 1), …) = ∑ i ∈ range ((k + 1) * 8), ↑(X (a + i)) * ↑(Y (b + i))
    rw [sum_range_succ, Nat.cast_add, ih, add_one_mul, sum_range_add]
    --> ⊢ ∑ i ∈ range (k * 8), ↑(X (a + i)) * ↑(Y (b + i)) + ↑(have f := …; …) = ∑ x ∈ range (k * 8), ↑(X (a + x)) * ↑(Y (b + x)) + ∑ x ∈ range 8, ↑(X (a + (k * 8 + x))) * ↑(Y (b + (k * 8 + x)))
    simp [← add_assoc, mod32 (hX _), mod32 (hY _), sum_range_succ]

theorem cast_dot' {X Y : ℕ → ℕ} (hX : ∀ i, X i < P) (hY : ∀ i, Y i < P) (a b n : ℕ) :
    dotP P X Y a b n = ∑ i ∈ range (f_pad n), (X (a + i) : ZMod P) * Y (b + i) := by
  simp only [dotP, Nat.cast_ite, Nat.cast_sum, ZMod.natCast_mod, cast_dot hX hY]
  --> ⊢ (if n < 57 then ∑ i ∈ range (f_sevenless ((n + 7) / 8) * 8), ↑(X (a + i)) * ↑(Y (b + i)) else ∑ x ∈ range ((n + 55) / 56), ∑ i ∈ range (f_sevenless ((n - 56 * x + 7) / 8) * 8), ↑(X (a + 56 * x + i)) * ↑(Y (b + 56 * x + i))) = …
  split
  --> h✝ : n < 57
  --> ⊢ ∑ i ∈ range (f_sevenless ((n + 7) / 8) * 8), ↑(X (a + i)) * ↑(Y (b + i)) = ∑ i ∈ range (f_pad n), ↑(X (a + i)) * ↑(Y (b + i))
  · congr 2; unfold f_sevenless f_pad; /-> ⊢ (if (n + 7) / 8 < 7 then (n + 7) / 8 else 7) * 8 = (n + 7) / 8 * 8 -/ split <;> omega
  --> h✝ : ¬n < 57
  --> ⊢ ∑ x ∈ range ((n + 55) / 56), ∑ i ∈ range (f_sevenless ((n - 56 * x + 7) / 8) * 8), ↑(X (a + 56 * x + i)) * ↑(Y (b + 56 * x + i)) = ∑ i ∈ range (f_pad n), ↑(X (a + i)) * ↑(Y (b + i))
  have (F : ℕ → ZMod P) (m) (h : 56 * m < n + 56) :
      ∑ k ∈ range m, ∑ i ∈ range (f_sevenless ((n - 56 * k + 7) / 8) * 8), F (56 * k + i) = ∑ i ∈ range (min (56 * m) (f_pad n)), F i := by
    induction m with
    --> h : 56 * 0 < n + 56  ⊢ ∑ k ∈ range 0, … = ∑ i ∈ range (min (56 * 0) (f_pad n)), F i
    | zero => simp
    | succ m ih =>
      --> ih : 56 * m < n + 56 → ∑ k ∈ range m, ∑ i ∈ range (f_sevenless ((n - 56 * k + 7) / 8) * 8), F (56 * k + i) = ∑ i ∈ range (min (56 * m) (f_pad n)), F i
      --> h : 56 * (m + 1) < n + 56  ⊢ ∑ k ∈ range (m + 1), … = ∑ i ∈ range (min (56 * (m + 1)) (f_pad n)), F i
      rw [sum_range_succ, ih (by omega), f_pad, min_eq_left (by omega), ← sum_range_add, f_sevenless]
      --> ⊢ ∑ x ∈ range (56 * m + (if (n - 56 * m + 7) / 8 < 7 then (n - 56 * m + 7) / 8 else 7) * 8), F x = ∑ i ∈ range (min (56 * (m + 1)) ((n + 7) / 8 * 8)), F i
      congr 2; /-> ⊢ 56 * m + … = min (56 * (m + 1)) ((n + 7) / 8 * 8) -/ split <;> omega
  simp only [add_assoc]
  --> ⊢ ∑ x ∈ range ((n + 55) / 56), ∑ x_1 ∈ …, ↑(X (a + (56 * x + x_1))) * ↑(Y (b + (56 * x + x_1))) = …
  rw [this (fun i => X (a + i) * Y (b + i)) _ (by omega), f_pad, min_eq_right (by omega)]

theorem ite_lt {p : Prop} [Decidable p] (hi : i < P) (hj : j < P) : (if p then i else j) < P := by split <;> assumption

theorem dotP_lt {p : Prop} [Decidable p] : (if p then i % P else j % P) < P := ite_lt (Res.mod_lt ..) (Res.mod_lt ..)
theorem em_lt (x) : f_em P x < P := ite_lt G.prime.pos (Res.mod_lt ..)
theorem Vm_lt (x) : f_Vm P x < P := ite_lt (ite_lt (em_lt _) (ite_lt one_lt G.prime.pos)) G.prime.pos
theorem G0_lt (x) : f_G0 P x < P := ite_lt (Res.mod_lt ..) G.prime.pos
theorem G1_lt (x) : f_G1 P x < P := ite_lt dotP_lt G.prime.pos
theorem Cm_lt (x) : f_Cm P L x < P := Res.mod_lt ..
theorem X0_lt (x) : f_X0 P L c x < P := ite_lt G.prime.pos (ite_lt (Res.mod_lt ..) (Res.mod_lt ..))
theorem X1_lt (x) : f_X1 P L c x < P := ite_lt G.prime.pos dotP_lt
theorem X2_lt (x) : f_X2 P L c x < P := ite_lt G.prime.pos dotP_lt

theorem lt_end (h : i < m) (z : f_w0 (c + i) ≠ 0) : i < f_end c m := by fun_induction f_end c m <;> grind

theorem end_le : f_end c m ≤ m := by fun_induction f_end c m <;> omega

theorem cast_gram (g a b) : f_gram P g a b = ∑ l ∈ range 1280, pool P (g * 1280 + l) * (pool P (a * 1280 + l) * pool P (b * 1280 + l)) := by
  have z (r l) (h : l < 1280) (z : pool P (r * 1280 + l) ≠ 0) : l < f_stop r := lt_end h fun e => z (by simp [pool, f_em, f_mod, e])
  have : f_stop g ≤ 1280 := end_le
  rw [← sum_subset (s₁ := range ((min (f_stop g) (min (f_stop a) (f_stop b)) + 3) / 4 * 4)) (by grind) (by grind [mul_eq_zero]), f_gram, ZMod.natCast_mod]
  induction (_ + 3) / 4 with
  | zero => simp
  | succ k ih =>
    --> k : ℕ  ⊢ (long)
    rw [sum_range_succ, Nat.cast_add, ih, add_one_mul, sum_range_add]
    simp [← add_assoc, mod32 (em_lt _), sum_range_succ, pool]; ring

theorem divmod {n} (h : c < n) (r) : (r * n + c) / n = r ∧ (r * n + c) % n = c := (Nat.div_mod_unique (by omega)).2 ⟨by ring, h⟩

theorem dec3 (hj : j < 64) (hi : i < 64) (q) : (q * 4096 + j * 64 + i) / 4096 = q ∧ (q * 4096 + j * 64 + i) / 64 % 64 = j ∧ (q * 4096 + j * 64 + i) % 64 = i := by omega

theorem cast_ovr {Y : ℕ → ℕ} {g : ℕ → ZMod P} (o b) (hj : j < 64) (hY : ∀ i, Y i < P) (h : ∀ m < 64, Y (b + m) = g m) :
    (if j < f_n (f_vk o) then dotP P (f_Vm P) Y (o * 4096 + j * 64) b (min (j + 2) 64) else 0 : ℕ) = ∑ m ∈ range 64, ovr (pool P) o j m * g m := by
  have := n_lt (f_vk o)
  --> this : f_n (f_vk o) < 65
  split_ifs with n
  --> n : j < f_n (f_vk o)
  --> ⊢ ↑(dotP P (f_Vm P) Y (o * 4096 + j * 64) b (min (j + 2) 64)) = ∑ m ∈ range 64, ovr (pool P) o j m * g m
  · rw [cast_dot' Vm_lt hY, f_pad]
    --> ⊢ ∑ i ∈ range ((min (j + 2) 64 + 7) / 8 * 8), ↑(f_Vm P (o * 4096 + j * 64 + i)) * ↑(Y (b + i)) = …
    refine sum_cut (fun m hm => ?_) fun m hm => by have := live_iff.1 (ovr_ne (left_ne_zero_of_mul hm)); /-> m : ℕ;  hm : ovr (pool P) o j m * g m ≠ 0;  this : j < f_n (f_vk o) ∧ m < f_n (f_vk o) ∧ m < j + 2 ∧ (m ≠ f_Z (f_vk o) ∨ j = f_Z (f_vk o))  ⊢ m < (min (j + 2) 64 + 7) / 8 * 8 ∧ m < 64 -/ omega
    --> m : ℕ;  hm : m < (min (j + 2) 64 + 7) / 8 * 8
    --> ⊢ ↑(f_Vm P (o * 4096 + j * 64 + m)) * ↑(Y (b + m)) = ovr (pool P) o j m * g m
    simp only [h m (by omega), f_Vm, dec3 hj (show m < 64 by omega), ovr, pool]; push_cast; /-> ⊢ (if f_live (f_vk o) j m = 1 then if 0 < f_vg o then ↑(f_em P (f_B3 + (o * 4096 + j * 64 + m))) else if j = m then 1 else 0 else 0) * g m = (if f_live (f_vk o) j m = 1 then if 0 < f_vg o then ↑(f_em P (f_B3 + (o * 4096 + j * 64 + m))) else if j = m then 1 else 0 else 0) * g m -/ rfl
  --> n : ¬j < f_n (f_vk o)  ⊢ ↑0 = ∑ m ∈ range 64, ovr (pool P) o j m * g m
  · simp [ovr_zero (not_lt.1 n)]

theorem cast_G2 (hi : i < 64) (hj : j < 64) : f_G2 P (q * 4104 + (i * 64 + j)) = G2 (pool P) q i j := by
  rw [show f_G2 P _ = f_over P q i j by simp only [f_G2, divmod hj, divmod (show i * 64 + j < 4104 by omega)]]
  --> ⊢ ↑(f_over P q i j) = G2 (pool P) q i j
  refine cast_ovr (f_2v q) (f_2p q * 4096 + j * 64) hi G1_lt fun a ha => ?_
  --> a : ℕ;  ha : a < 64  ⊢ ↑(f_G1 P (f_2p q * 4096 + j * 64 + a)) = G1 (pool P) (f_2p q) a j
  simp only [f_G1, dec3 hj ha, G1, show f_dot1 P = dotP P (f_Vm P) (f_G0 P) from rfl]
  --> ⊢ ↑(if j < f_n (f_vk (f_1v (f_2p q))) then dotP P (f_Vm P) (f_G0 P) (f_1v (f_2p q) * 4096 + j * 64) (f_1p (f_2p q) * 4096 + a * 64) (min (j + 2) 64) else 0) = ∑ m ∈ range 64, ovr (pool P) (f_1v (f_2p q)) j m * G0 (pool P) (f_1p (f_2p q)) a m
  refine cast_ovr _ _ hj G0_lt fun b hb => ?_
  --> b : ℕ;  hb : b < 64
  --> ⊢ ↑(f_G0 P (f_1p (f_2p q) * 4096 + a * 64 + b)) = G0 (pool P) (f_1p (f_2p q)) a b
  simp only [f_G0, dec3 ha hb, Nat.cast_ite, cast_gram, G0, f_ig, f_ie, f_B1, add_mul, Nat.cast_zero]

theorem cast_comb (hi : i < 64) (hj : j < 64) : f_comb P c (i * 64 + j) = cell (pool P) c i j := by
  simp [f_comb, cell, cast_G2 hi hj, pool]

variable (P L) in
def fold (d c : ℕ) (F : ℕ → ZMod P) : ZMod P := ∑ n ∈ range 64, f_Lm P L d c n * F (f_off (f_fk d) + n)

theorem lt_hi (h : i < f_hi d c) : f_off (f_fk d) + i < 64 := by have := n_lt (f_fk d); unfold f_hi f_nf at h; /-> h : i < min (f_lo d c + 8 ^ f_ft d) (f_n (f_fk d) - f_off (f_fk d));  this : f_n (f_fk d) < 65 -/ omega

theorem Lm_ne (h : (f_Lm P L d c i : ZMod P) ≠ 0) : f_lo d c ≤ i ∧ i < f_hi d c := by_contra fun n => h (by simp [f_Lm, n])

theorem cast_fold (g : ℕ → ℕ) {F : ℕ → ZMod P} (h : ∀ j < 64, g j = F j) :
    ((∑ n ∈ range (f_hi d c - f_lo d c), f_Lm P L d c (f_lo d c + n) * g (f_off (f_fk d) + (f_lo d c + n)) % P) % P : ℕ) = fold P L d c F := by
  rw [← sum_Ico_eq_sum_range fun n => f_Lm P L d c n * g (f_off (f_fk d) + n) % P, fold,
    ← sum_subset (s₁ := Ico (f_lo d c) (f_hi d c)) (s₂ := range 64) (by grind [→ lt_hi]) fun i _ _ => by grind [@Lm_ne P _ _ L i d c]]
  --> ⊢ ↑((∑ k ∈ Ico (f_lo d c) (f_hi d c), f_Lm P L d c k * g (f_off (f_fk d) + k) % P) % P) = ∑ x ∈ Ico (f_lo d c) (f_hi d c), ↑(f_Lm P L d c x) * F (f_off (f_fk d) + x)
  simp only [ZMod.natCast_mod, Nat.cast_sum, Nat.cast_mul]
  --> ⊢ ∑ x ∈ Ico (f_lo d c) (f_hi d c), ↑(f_Lm P L d c x) * ↑(g (f_off (f_fk d) + x)) = …
  exact sum_congr rfl fun i hi => by rw [h _ (by grind [→ lt_hi])]

theorem fold_sum (s : Finset ℕ) (F : ℕ → ℕ → ZMod P) : fold P L d c (∑ i ∈ s, F i ·) = ∑ i ∈ s, fold P L d c (F i) := by
  simp only [fold, mul_sum]; /-> ⊢ ∑ x ∈ range 64, ∑ i ∈ s, ↑(f_Lm P L d c x) * F i (f_off (f_fk d) + x) = ∑ i ∈ s, ∑ n ∈ range 64, ↑(f_Lm P L d c n) * F i (f_off (f_fk d) + n) -/ exact sum_comm

theorem fold_mul (F : ℕ → ZMod P) (a) : fold P L d c (F · * a) = fold P L d c F * a := by simp only [fold, sum_mul, mul_assoc]

theorem mul_fold (F : ℕ → ZMod P) (a) : fold P L d c (a * F ·) = a * fold P L d c F := by simp only [mul_comm a, fold_mul]

theorem depth_eq (h : c < 64) : f_depth (d * 64 + c) = min (f_off (f_fk d) + f_hi d c + 1) 64 := by
  rw [f_depth, show (d * 64 + c) / 64 = d by omega, show (d * 64 + c) % 64 = c by omega]

theorem Cm_ne (hc : c < 64) (h : fold P L d c (cop (pool P) (f_fk d) · i m) ≠ 0) : max i m < f_depth (d * 64 + c) := by
  obtain ⟨n, -, h⟩ := exists_ne_zero_of_sum_ne_zero h
  --> n : ℕ;  h : ↑(f_Lm P L d c n) * (fun x => cop (pool P) (f_fk d) x i m) (f_off (f_fk d) + n) ≠ 0
  have := Lm_ne (left_ne_zero_of_mul h)
  --> this : f_lo d c ≤ n ∧ n < f_hi d c
  have := cop_ne (right_ne_zero_of_mul h)
  --> this : f_live (f_fk d) (f_off (f_fk d) + n) i = 1 ∧ f_live (f_fk d) (f_off (f_fk d) + n) m = 1
  have := n_lt (f_fk d)
  --> this : f_n (f_fk d) < 65
  simp only [live_iff, depth_eq hc] at *; /-> h : ↑(f_Lm P L d c n) * cop (pool P) (f_fk d) (f_off (f_fk d) + n) i m ≠ 0;  this : (f_off (f_fk d) + n < f_n (f_fk d) ∧ i < f_n (f_fk d) ∧ i < f_off (f_fk d) + n + 2 ∧ (i ≠ f_Z (f_fk d) ∨ f_off (f_fk d) + n = f_Z (f_fk d))) ∧ f_off (f_fk d) + n < f_n (f_fk d) ∧ m < f_n (f_fk d) ∧ m < f_off (f_fk d) + n + 2 ∧ (m ≠ f_Z (f_fk d) ∨ f_off (f_fk d) + n = f_Z (f_fk d))  ⊢ max i m < min (f_off (f_fk d) + f_hi d c + 1) 64 -/ omega

theorem wide_succ (v h c n) : f_wide v h (c + 1) n = f_pad (f_depth (f_fold v (2 - h) * 64 + c) * n) := rfl

theorem wide_mono {v h n} (hc : c < m) (hm : m < 64) : f_wide v h (c + 1) n ≤ f_wide v h m n := by
  obtain ⟨m, rfl⟩ := Nat.exists_eq_add_of_lt hc
  --> hc : c < c + m + 1;  hm : c + m + 1 < 64  ⊢ f_wide v h (c + 1) n ≤ f_wide v h (c + m + 1) n
  have (d : ℕ) : f_lo d c ≤ f_lo d (c + m) := by unfold f_lo; /-> ⊢ (if f_ft d = 0 then c else if f_ft d = 1 then c / 2 * 8 else 64 * (c + f_ft d - 3)) ≤ if f_ft d = 0 then c + m else if f_ft d = 1 then (c + m) / 2 * 8 else 64 * (c + m + f_ft d - 3) -/ split_ifs <;> omega
  rw [wide_succ, wide_succ, depth_eq (by omega), depth_eq (by omega)]
  --> ⊢ f_pad (min (f_off (f_fk (f_fold v (2 - h))) + f_hi (f_fold v (2 - h)) c + 1) 64 * n) ≤ f_pad (min (f_off (f_fk (f_fold v (2 - h))) + f_hi (f_fold v (2 - h)) (c + m) + 1) 64 * n)
  unfold f_pad f_hi; gcongr; /-> ⊢ f_lo (f_fold v (2 - h)) c ≤ f_lo (f_fold v (2 - h)) (c + m) -/ exact this _

theorem at_mono : Monotone f_at := monotone_nat_of_le_succ fun n => by rw [f_at.eq_1 (n + 1)]; /-> ⊢ f_at n ≤ if n + 1 = 0 then 0 else f_at (n + 1 - 1) + if f_len (n + 1 - 1) = 0 then 0 else (f_len (n + 1 - 1) * f_rows (n + 1 - 1) + 255) / 256 * 256 -/ simp

theorem len_eq {v : ℕ} (T) (hv : v < f_views) (hj : j < 128) : f_len (T * f_SP + 128 * v + j) = f_shape T v j 1 ∧ f_rows (T * f_SP + 128 * v + j) = f_shape T v j 0 := by
  have h : 128 * v + j < f_SP := by unfold f_SP; /-> ⊢ 128 * v + j < 128 * f_views -/ omega
  have := (Nat.div_mod_unique (a := T * f_SP + 128 * v + j) (d := T) (by omega)).2 ⟨by ring, h⟩
  --> this : (T * f_SP + 128 * v + j) / f_SP = T ∧ (T * f_SP + 128 * v + j) % f_SP = 128 * v + j
  simp only [f_len, f_rows, this]; /-> ⊢ f_shape T ((128 * v + j) / 128) ((T * f_SP + 128 * v + j) % 128) 1 = f_shape T v j 1 ∧ f_shape T ((128 * v + j) / 128) ((T * f_SP + 128 * v + j) % 128) 0 = f_shape T v j 0 -/ simp only [f_SP, mul_comm 128, ← mul_assoc, ← add_mul, divmod hj, and_self]

/-- Where row `r`, column `c` of a slab is. -/
def addr (f0 T v j r c : ℕ) : ℕ := f_at (T * f_SP + 128 * v + j) - f_at (T * f_SP + f_q0 f0) + r * f_len (T * f_SP + 128 * v + j) + c

structure View (f0 v p : ℕ) : Prop where
  ge : f_f0 f0 ≤ v
  lt : v < f_views
  vp : f_vp v = p
  nl : ∀ h < 2, 0 < f_nl p h
  kind : ∀ i < 4, f_fk (f_fold v i) = f_kind (p / 2) (f_pv p i)
  sz : ∀ i < 4, f_sz v i < 64

variable {f0 v p h r s t y : ℕ} (V : View f0 v p)
include V

theorem View.slab (T b) (hT : T < 3) (hb : b = f_at (T * f_SP + f_q0 f0)) (hj : j < 128) (hr : r < f_shape T v j 0) (hc : c < f_shape T v j 1) :
    let s := T * f_SP + 128 * v + j
    let x := b + addr f0 T v j r c
    f_slab (x / 256) = s ∧ (x - f_at s) / f_len s = r ∧ (x - f_at s) % f_len s = c := by
  intro s x
  --> s x : ℕ  ⊢ f_slab (x / 256) = s ∧ (x - f_at s) / f_len s = r ∧ (x - f_at s) % f_len s = c
  rw [← (len_eq T V.lt hj).1] at hc
  --> hc : c < f_len (T * f_SP + 128 * v + j)
  rw [← (len_eq T V.lt hj).2] at hr
  --> hr : r < f_rows (T * f_SP + 128 * v + j)
  have : b ≤ f_at s := hb ▸ at_mono (by have := V.ge; unfold f_q0; /-> this : f_f0 f0 ≤ v  ⊢ T * f_SP + 128 * f_f0 f0 ≤ s -/ omega)
  have e : x = f_at s + (r * f_len s + c) := by simp only [x, addr, s] at *; /-> this : b ≤ f_at (T * f_SP + 128 * v + j)  ⊢ b + (f_at (T * f_SP + 128 * v + j) - f_at (T * f_SP + f_q0 f0) + r * f_len (T * f_SP + 128 * v + j) + c) = f_at (T * f_SP + 128 * v + j) + (r * f_len (T * f_SP + 128 * v + j) + c) -/ omega
  have hs : s < 3 * f_SP := by have := V.lt; unfold s f_SP; /-> this : v < f_views  ⊢ T * (128 * f_views) + 128 * v + j < 3 * (128 * f_views) -/ nlinarith
  have lt : r * f_len s + c < f_len s * f_rows s := by nlinarith
  have z (s) : f_at s % 256 = 0 := by fun_induction f_at s <;> grind
  refine ⟨?_, by simpa only [e, Nat.add_sub_cancel_left] using divmod hc r⟩
  --> ⊢ f_slab (x / 256) = s
  convert Top.slab s hs ((r * f_len s + c) / 256) _ using 2
  --> ⊢ x / 256 = f_at s / 256 + (r * f_len s + c) / 256
  · have := z s; /-> this : f_at s % 256 = 0 -/ omega
  --> ⊢ (r * f_len s + c) / 256 < (f_at (s + 1) - f_at s) / 256
  · rw [f_at, if_neg (by simp), Nat.add_sub_cancel, if_neg (Nat.ne_zero_of_lt hc)]; /-> ⊢ (r * f_len s + c) / 256 < (f_at s + (f_len s * f_rows s + 255) / 256 * 256 - f_at s) / 256 -/ omega

theorem View.vn (hh : h < 2) (e : c = 2 * v + h) : f_vn c = f_nl p h := by rw [f_vn, ← V.vp]; /-> ⊢ f_nl (f_vp (c / 2)) (c % 2) = f_nl (f_vp v) h -/ congr <;> omega

variable (P L) in
def outer (v p h c t i : ℕ) : ZMod P := fold P L (f_fold v (3 * h)) c fun a =>
  if h = 0 then cell (pool P) (f_cell p (f_list p 0 t) (f_S p - 1)) a i else cell (pool P) (f_cell p (f_S p) (f_list p 1 t)) i a

theorem View.X0 (hh : h < 2) (hc : c < f_sz v (3 * h)) (ht : t < f_nl p h) (hi : i < f_wide v h (f_sz v (2 - h)) 1) (h64 : i < 64) :
    f_X0 P L f0 (addr f0 0 v h (c * f_nl p h + t) i) = outer P L v p h c t i := by
  have S := V.slab (j := h) (r := c * f_nl p h + t) (c := i) 0 (f_b0 f0) (by simp) (by simp [f_b0]) (by omega)
    (by simp [f_shape, hh.ne, hh.not_gt, V.vn hh]; nlinarith) (by simpa [f_shape, hh.ne, hh.not_gt])
  --> S : have s := 0 * f_SP + 128 * v + h; have x := f_b0 f0 + addr f0 0 v h (c * f_nl p h + t) i; f_slab (x / 256) = s ∧ (x - f_at s) / f_len s = c * f_nl p h + t ∧ (x - f_at s) % f_len s = i
  have e : (0 * f_SP + 128 * v + h) / 128 = v ∧ (0 * f_SP + 128 * v + h) % 128 = h ∧ min h 1 = h ∧ ¬ max c i > 63 := by have := V.sz (3 * h); /-> this : 3 * h < 4 → f_sz v (3 * h) < 64 -/ omega
  dsimp only at S
  --> S : f_slab ((f_b0 f0 + addr f0 0 v h (c * f_nl p h + t) i) / 256) = 0 * f_SP + 128 * v + h ∧ (… - f_at (0 * f_SP + 128 * v + h)) / f_len (0 * f_SP + 128 * v + h) = c * f_nl p h + t ∧ (f_b0 f0 + addr f0 0 v h (c * f_nl p h + t) i - f_at (0 * f_SP + 128 * v + h)) % f_len (0 * f_SP + 128 * v + h) = i
  simp only [f_X0, S, e, V.vn hh (show v * 2 + h = _ by ring), divmod ht, hh, V.vp, if_true, if_false]
  --> ⊢ ↑(f_outer P L (if h = 0 then f_cell p (f_list p h t) (f_S p - 1) else f_cell p (f_S p) (f_list p h t)) (f_fold v (3 * h)) c (64 - 63 * h) i) = outer P L v p h c t i
  refine cast_fold (fun j => f_comb P _ (j * _ + _)) fun j hj => ?_
  --> j : ℕ;  hj : j < 64
  --> ⊢ ↑(f_comb P … (j * (64 - 63 * h) + i * (65 - (64 - 63 * h)))) = if h = 0 then cell (pool P) (f_cell p (f_list p 0 t) (f_S p - 1)) j i else cell (pool P) (f_cell p (f_S p) (f_list p 1 t)) i j
  interval_cases h <;> simp [add_comm j, cast_comb, hj, h64]

theorem View.XM (hr : r < f_wide v 1 (f_sz v 1) (f_nl p 1)) (hc : c < f_wide v 0 (f_sz v 2) (f_nl p 0)) : f_X0 P L f0 (addr f0 0 v 2 r c) =
    cell (pool P) (f_cell p (f_list p 1 (r % f_nl p 1)) (f_list p 0 (c % f_nl p 0))) (r / f_nl p 1) (c / f_nl p 0) := by
  have n0 := V.vn (c := 2 * v) two_pos rfl
  --> n0 : f_vn (2 * v) = f_nl p 0
  have n1 := V.vn one_lt_two rfl
  --> n1 : f_vn (2 * v + 1) = f_nl p 1
  have S := V.slab (j := 2) (r := r) (c := c) 0 (f_b0 f0) (by simp) (by simp [f_b0]) (by omega) (by simpa [f_shape, n1]) (by simpa [f_shape, n0])
  --> S : have s := 0 * f_SP + 128 * v + 2; have x := f_b0 f0 + addr f0 0 v 2 r c; f_slab (x / 256) = s ∧ (x - f_at s) / f_len s = r ∧ (x - f_at s) % f_len s = c
  have e : (0 * f_SP + 128 * v + 2) / 128 = v ∧ (0 * f_SP + 128 * v + 2) % 128 = 2 ∧ min 2 1 = 1 := by omega
  dsimp only at S
  --> S : f_slab ((f_b0 f0 + addr f0 0 v 2 r c) / 256) = 0 * f_SP + 128 * v + 2 ∧ (f_b0 f0 + addr f0 0 v 2 r c - f_at (0 * f_SP + 128 * v + 2)) / f_len (0 * f_SP + 128 * v + 2) = r ∧ (f_b0 f0 + addr f0 0 v 2 r c - f_at (0 * f_SP + 128 * v + 2)) % f_len (0 * f_SP + 128 * v + 2) = c
  simp only [f_X0, S, e, mul_comm v, n0, n1, V.vp, lt_irrefl, if_false]
  --> ⊢ ↑(if max (r / f_nl p 1) (c / f_nl p 0) > 63 then 0 else f_comb P … (r / f_nl p 1 * 64 + c / f_nl p 0)) = cell (pool P) (f_cell p (f_list p 1 (r % f_nl p 1)) (f_list p 0 (c % f_nl p 0))) (r / f_nl p 1) (c / f_nl p 0)
  split_ifs with h
  --> h : max (r / f_nl p 1) (c / f_nl p 0) > 63
  --> ⊢ ↑0 = cell (pool P) (f_cell p (f_list p 1 (r % f_nl p 1)) (f_list p 0 (c % f_nl p 0))) (r / f_nl p 1) (c / f_nl p 0)
  · simp [cell_zero h]
  --> h : ¬max (r / f_nl p 1) (c / f_nl p 0) > 63  ⊢ ↑(f_comb P … (r / f_nl p 1 * 64 + c / f_nl p 0)) = …
  · exact cast_comb (by omega) (by omega)

variable (P L) in
def PQ (v p h c d m t : ℕ) : ZMod P :=
  ∑ i ∈ range 64, fold P L (f_fold v (2 - h)) d (cop (pool P) (f_fk (f_fold v (2 - h))) · i m) * outer P L v p h c t i

omit V in
theorem PQ_zero (hd : d < 64) (hm : f_depth (f_fold v (2 - h) * 64 + d) ≤ m) : PQ P L v p h c d m t = 0 :=
  sum_eq_zero fun i _ => by_contra fun z => by have := Cm_ne hd (left_ne_zero_of_mul z); /-> this : max i m < f_depth (f_fold v (2 - h) * 64 + d)  ⊢ False -/ omega

theorem View.shape1 (hh : h < 2) (hd : d < f_sz v (2 - h)) :
    f_shape 1 v (h * 64 + d) 0 = f_sz v (3 * h) ∧ f_shape 1 v (h * 64 + d) 1 = f_wide v h (d + 1) (f_nl p h) := by
  simp only [f_shape, divmod (hd.trans (V.sz _ (by omega)))]; simp [hd.not_ge, V.vn hh]

theorem View.X1 (hh : h < 2) (hc : c < f_sz v (3 * h)) (hd : d < f_sz v (2 - h)) (hy : y < f_wide v h (d + 1) (f_nl p h)) :
    f_X1 P L f0 (addr f0 1 v (h * 64 + d) c y) = PQ P L v p h c d (y / f_nl p h) (y % f_nl p h) := by
  have sz := V.sz (2 - h) (by omega)
  --> sz : f_sz v (2 - h) < 64
  have D : f_depth (f_fold v (2 - h) * 64 + d) ≤ 64 := min_le_right ..
  have S := V.slab 1 (f_b1 f0) (by simp) (by simp [f_b1]) (by omega) ((V.shape1 hh hd).1 ▸ hc) ((V.shape1 hh hd).2 ▸ hy)
  --> S : have s := 1 * f_SP + 128 * v + (h * 64 + d); have x := f_b1 f0 + addr f0 1 v (h * 64 + d) c y; f_slab (x / 256) = s ∧ (x - f_at s) / f_len s = c ∧ (x - f_at s) % f_len s = y
  have e : (1 * f_SP + 128 * v + (h * 64 + d) - f_SP) / 64 = v * 2 + h ∧ (1 * f_SP + 128 * v + (h * 64 + d)) % 64 = d ∧
    v * 128 + h = 0 * f_SP + 128 * v + h := by unfold f_SP; /-> ⊢ (1 * (128 * f_views) + 128 * v + (h * 64 + d) - 128 * f_views) / 64 = v * 2 + h ∧ (1 * (128 * f_views) + 128 * v + (h * 64 + d)) % 64 = d ∧ v * 128 + h = 0 * (128 * f_views) + 128 * v + h -/ omega
  dsimp only at S
  --> S : f_slab ((f_b1 f0 + addr f0 1 v (h * 64 + d) c y) / 256) = 1 * f_SP + 128 * v + (h * 64 + d) ∧ (… - f_at (1 * f_SP + 128 * v + (h * 64 + d))) / f_len (1 * f_SP + 128 * v + (h * 64 + d)) = c ∧ (f_b1 f0 + addr f0 1 v (h * 64 + d) c y - f_at (1 * f_SP + 128 * v + (h * 64 + d))) % f_len (1 * f_SP + 128 * v + (h * 64 + d)) = y
  simp only [f_X1, S, e, divmod hh, V.vn hh (show v * 2 + h = _ by ring), mul_comm h 3, hc.not_ge, or_false]
  --> ⊢ ↑(if y / f_nl p h ≥ f_depth (f_fold v (2 - h) * 64 + d) then 0 else f_dot3 P L f0 ((f_fold v (2 - h) * 64 + d) * 4096 + y / f_nl p h * 64) (f_at (0 * f_SP + 128 * v + h) - f_b0 f0 + (c * f_nl p h + y % f_nl p h) * f_len (0 * f_SP + 128 * v + h)) (f_depth (f_fold v (2 - h) * 64 + d))) = …
  split_ifs with n
  --> n : y / f_nl p h ≥ f_depth (f_fold v (2 - h) * 64 + d)
  --> ⊢ ↑0 = PQ P L v p h c d (y / f_nl p h) (y % f_nl p h)
  · simp [PQ_zero (hd.trans sz) n]
  --> n : ¬y / f_nl p h ≥ f_depth (f_fold v (2 - h) * 64 + d)  ⊢ ↑(f_dot3 P L f0 … … …) = …
  refine (cast_dot' Cm_lt X0_lt ..).trans (sum_cut (fun i hi => ?_) fun i hi => ?_)
  --> i : ℕ;  hi : i < f_pad (f_depth (f_fold v (2 - h) * 64 + d))
  --> ⊢ ↑(f_Cm P L ((f_fold v (2 - h) * 64 + d) * 4096 + y / f_nl p h * 64 + i)) * ↑(f_X0 P L f0 (… + … + i)) = (fold P L (f_fold v (2 - h)) d fun x => cop (pool P) (f_fk (f_fold v (2 - h))) x i (y / f_nl p h)) * outer P L v p h c (y % f_nl p h) i
  · have h64 : i < 64 := by unfold f_pad at hi; /-> hi : i < (f_depth (f_fold v (2 - h) * 64 + d) + 7) / 8 * 8 -/ omega
    rw [← V.X0 hh hc (Nat.mod_lt _ (V.nl h hh)) (lt_of_lt_of_le (by simpa [wide_succ]) (wide_mono hd sz)) h64]
    --> ⊢ … = … * ↑(f_X0 P L f0 (addr f0 0 v h (c * f_nl p h + y % f_nl p h) i))
    congr 1
    --> ⊢ … = fold P L (f_fold v (2 - h)) d …
    · simp only [f_Cm, dec3 ((not_le.1 n).trans_le D) h64, divmod (hd.trans sz)]
      --> ⊢ ↑(f_cop P L (f_fold v (2 - h)) d (y / f_nl p h) i) = …
      exact cast_fold (f_Ce P (f_fk (f_fold v (2 - h))) · i (y / f_nl p h)) fun j _ => by simp [f_Ce, cop, pool]
    --> ⊢ ↑(f_X0 P L f0 (f_at (0 * f_SP + 128 * v + h) - f_b0 f0 + (c * f_nl p h + y % f_nl p h) * f_len (0 * f_SP + 128 * v + h) + i)) = ↑(f_X0 P L f0 (addr f0 0 v h (c * f_nl p h + y % f_nl p h) i))
    · simp [addr, f_b0]
  --> i : ℕ
  --> hi : (fold P L (f_fold v (2 - h)) d fun x => cop (pool P) (f_fk (f_fold v (2 - h))) x i (y / f_nl p h)) * outer P L v p h c (y % f_nl p h) i ≠ 0
  --> ⊢ i < f_pad (f_depth (f_fold v (2 - h) * 64 + d)) ∧ i < 64
  · have := Cm_ne (hd.trans sz) (left_ne_zero_of_mul hi); unfold f_pad; /-> this : max i (y / f_nl p h) < f_depth (f_fold v (2 - h) * 64 + d)  ⊢ i < (f_depth (f_fold v (2 - h) * 64 + d) + 7) / 8 * 8 ∧ i < 64 -/ omega

theorem View.sum (hh : h < 2) (hc : c < f_sz v (3 * h)) (hd : d < f_sz v (2 - h)) {a : ℕ → ZMod P} (g : ℕ → ℕ → ZMod P)
    (H : ∀ y < f_wide v h (d + 1) (f_nl p h), a y = g (y / f_nl p h) (y % f_nl p h)) :
    ∑ y ∈ range (f_pad (f_len (1 * f_SP + 128 * v + (h * 64 + d)))), f_X1 P L f0 (addr f0 1 v (h * 64 + d) c y) * a y =
      ∑ m ∈ range 64, ∑ t ∈ range (f_nl p h), PQ P L v p h c d m t * g m t := by
  have sz := hd.trans (V.sz (2 - h) (by omega))
  --> sz : d < 64
  have D : f_depth (f_fold v (2 - h) * 64 + d) ≤ 64 := min_le_right ..
  have e (F : ℕ → ℕ → ZMod P) (k n) : ∑ m ∈ range k, ∑ t ∈ range n, F m t = ∑ y ∈ range (k * n), F (y / n) (y % n) := by
    induction k with
    --> ⊢ ∑ m ∈ range 0, ∑ t ∈ range n, F m t = ∑ y ∈ range (0 * n), F (y / n) (y % n)
    | zero => simp
    --> ih : ∑ m ∈ range k, ∑ t ∈ range n, F m t = ∑ y ∈ range (k * n), F (y / n) (y % n)
    --> ⊢ ∑ m ∈ range (k + 1), ∑ t ∈ range n, F m t = ∑ y ∈ range ((k + 1) * n), F (y / n) (y % n)
    | succ k ih => rw [sum_range_succ, ih, add_one_mul, sum_range_add]; /-> ⊢ ∑ y ∈ range (k * n), F (y / n) (y % n) + ∑ t ∈ range n, F k t = ∑ x ∈ range (k * n), F (x / n) (x % n) + ∑ x ∈ range n, F ((k * n + x) / n) ((k * n + x) % n) -/ exact congrArg _ (sum_lt fun t ht => by simp only [divmod ht])
  rw [e, (len_eq 1 V.lt (by omega)).1, (V.shape1 hh hd).2, show f_pad _ = f_wide v h (d + 1) (f_nl p h) by simp only [wide_succ, f_pad]; /-> ⊢ ((f_depth (f_fold v (2 - h) * 64 + d) * f_nl p h + 7) / 8 * 8 + 7) / 8 * 8 = (f_depth (f_fold v (2 - h) * 64 + d) * f_nl p h + 7) / 8 * 8 -/ omega]
  --> ⊢ ∑ y ∈ range (f_wide v h (d + 1) (f_nl p h)), … = ∑ y ∈ range (64 * f_nl p h), PQ P L v p h c d (y / f_nl p h) (y % f_nl p h) * g (y / f_nl p h) (y % f_nl p h)
  refine sum_cut (fun y hy => by rw [H y hy, V.X1 hh hc hd hy]) fun y hy => ?_
  --> y : ℕ;  hy : PQ P L v p h c d (y / f_nl p h) (y % f_nl p h) * g (y / f_nl p h) (y % f_nl p h) ≠ 0
  --> ⊢ y < f_wide v h (d + 1) (f_nl p h) ∧ y < 64 * f_nl p h
  have := (Nat.div_lt_iff_lt_mul (V.nl h hh)).1 (not_le.1 (mt (PQ_zero sz) (left_ne_zero_of_mul hy)))
  --> this : y < f_depth (f_fold v (2 - h) * 64 + d) * f_nl p h
  exact ⟨by rw [wide_succ, f_pad]; omega, by nlinarith⟩

theorem View.X2 (hc : c < f_sz v 0) (hd : d < f_sz v 2) (hm : m < f_stair (f_ps v) c) (hs : f_stair (f_ps v) c ≤ f_sz v 1)
    (hy : y < f_wide v 1 (m + 1) (f_nl p 1)) : f_X2 P L f0 (addr f0 2 v c d y) = ∑ k ∈ range 64, ∑ s ∈ range (f_nl p 0),
      PQ P L v p 0 c d k s * cell (pool P) (f_cell p (f_list p 1 (y % f_nl p 1)) (f_list p 0 s)) (y / f_nl p 1) k := by
  have c64 := hc.trans (V.sz 0 (by simp))
  --> c64 : c < 64
  have s1 := V.sz 1 (by simp)
  --> s1 : f_sz v 1 < 64
  have s2 := V.sz 2 (by simp)
  --> s2 : f_sz v 2 < 64
  have S := V.slab (j := c) (r := d) (c := y) 2 (f_b2 f0) (by simp) rfl (by omega) (by simpa [f_shape, c64.not_ge])
    (by simpa [f_shape, c64.not_ge, V.vn one_lt_two] using hy.trans_le (wide_mono hm (by omega)))
  --> S : have s := 2 * f_SP + 128 * v + c; have x := f_b2 f0 + addr f0 2 v c d y; f_slab (x / 256) = s ∧ (x - f_at s) / f_len s = d ∧ (x - f_at s) % f_len s = y
  rw [← V.sum two_pos hc hd _ fun x hx => V.XM (L := L) (hy.trans_le (wide_mono (by omega) s1)) (hx.trans_le (wide_mono hd s2))]
  --> ⊢ ↑(f_X2 P L f0 (addr f0 2 v c d y)) = ∑ y_1 ∈ range (f_pad (f_len (1 * f_SP + 128 * v + (0 * 64 + d)))), ↑(f_X1 P L f0 (addr f0 1 v (0 * 64 + d) c y_1)) * ↑(f_X0 P L f0 (addr f0 0 v 2 y y_1))
  have e : (2 * f_SP + 128 * v + c) / 128 * 128 - f_SP = f_SP + 128 * v ∧ (2 * f_SP + 128 * v + c) % 64 = c ∧ d % 64 = d ∧ ¬ d > 63 := by unfold f_SP; /-> ⊢ (2 * (128 * f_views) + 128 * v + c) / 128 * 128 - 128 * f_views = 128 * f_views + 128 * v ∧ (2 * (128 * f_views) + 128 * v + c) % 64 = c ∧ d % 64 = d ∧ ¬d > 63 -/ omega
  dsimp only at S
  --> S : f_slab ((f_b2 f0 + addr f0 2 v c d y) / 256) = 2 * f_SP + 128 * v + c ∧ (f_b2 f0 + addr f0 2 v c d y - f_at (2 * f_SP + 128 * v + c)) / f_len (2 * f_SP + 128 * v + c) = d ∧ (f_b2 f0 + addr f0 2 v c d y - f_at (2 * f_SP + 128 * v + c)) % f_len (2 * f_SP + 128 * v + c) = y
  simp only [f_X2, S, e, or_false]
  --> ⊢ ↑(if f_len (f_SP + 128 * v + d) = 0 then 0 else f_dot4 P L f0 (f_at (f_SP + 128 * v + d) - f_b1 f0 + c * f_len (f_SP + 128 * v + d)) (f_at (f_SP + 128 * v - f_SP + 2) - f_b0 f0 + y * f_len (f_SP + 128 * v - f_SP + 2)) (f_len (f_SP + 128 * v + d))) = …
  split_ifs with n
  --> n : f_len (f_SP + 128 * v + d) = 0
  --> ⊢ ↑0 = ∑ y_1 ∈ range (f_pad (f_len (1 * f_SP + 128 * v + (0 * 64 + d)))), ↑(f_X1 P L f0 (addr f0 1 v (0 * 64 + d) c y_1)) * ↑(f_X0 P L f0 (addr f0 0 v 2 y y_1))
  · simp [n, f_pad]
  --> n : ¬f_len (f_SP + 128 * v + d) = 0  ⊢ ↑(f_dot4 P L f0 … … (f_len (f_SP + 128 * v + d))) = …
  · exact (cast_dot' X1_lt X0_lt ..).trans (by simp [addr, f_b0, f_b1])

theorem View.side {c0 c1 c2 c3} (h1 : c1 < f_stair (f_ps v) c0) (hs : f_stair (f_ps v) c0 ≤ if c0 < f_sz v 0 then f_sz v 1 else 0)
    (h2 : c2 < f_sz v 2) (h3 : c3 < f_sz v 3) :
    f_half P L f0 (f_SP + 128 * v) c0 c1 c2 c3 =
    fold P L (f_fold v 0) c0 fun a1 => fold P L (f_fold v 1) c1 fun a2 => fold P L (f_fold v 2) c2 fun b1 => fold P L (f_fold v 3) c3 fun b2 =>
      part (pool P) p a1 a2 b1 b2 := by
  have h0 : c0 < f_sz v 0 := by grind
  rw [if_pos h0] at hs
  --> hs : f_stair (f_ps v) c0 ≤ f_sz v 1
  refine (cast_dot' X2_lt X1_lt ..).trans (Eq.trans ?_ ((V.sum (L := L) one_lt_two h3 (h1.trans_le hs)
    (fun m t => ∑ k ∈ _, ∑ s ∈ _, PQ P L v p 0 c0 c2 k s * cell _ (f_cell p (f_list p 1 t) (f_list p 0 s)) m k) fun y => V.X2 h0 h2 h1 hs).trans ?_))
  · simp [addr, f_b1, f_b2, show f_SP + 128 * v + f_SP = 2 * f_SP + 128 * v by ring, ← add_assoc, mul_comm (f_X2 .. : ZMod P)]
  --> ⊢ ∑ m ∈ range 64, ∑ t ∈ range (f_nl p 1), PQ P L v p 1 c3 c1 m t * ∑ k ∈ range 64, ∑ s ∈ range (f_nl p 0), PQ P L v p 0 c0 c2 k s * cell (pool P) (f_cell p (f_list p 1 t) (f_list p 0 s)) m k = …
  simp only [part, left, merge, fold_sum, fold_mul, mul_fold, PQ, outer, V.kind 1 (by simp), V.kind 2 (by simp), Nat.reduceSub]
  refine sum_comm.trans (sum_lt fun t _ => (sum_lt fun m _ => ?_).trans sum_comm)
  --> t : ℕ;  x✝¹ : t < f_nl p 1;  m : ℕ;  x✝ : m < 64  ⊢ (long)
  simp only [sum_mul, mul_assoc]
  congr! 3
  --> a✝ : x✝ ∈ range 64  ⊢ (long)
  exact sum_comm.trans (sum_lt fun s _ => sum_comm)

omit V

theorem F_halves (f) : f_F P L f0 f c d i j = f_halves P L f0 f c d i j := by
  by_cases h : f_f0 (f + 1) - f_f0 f = 1 ∧ f_key f 1 ≠ 0
  --> h : f_f0 (f + 1) - f_f0 f = 1 ∧ f_key f 1 ≠ 0
  · have (z a b c d : ℕ) : f_half P L f0 z a b c d % P = f_half P L f0 z a b c d := Nat.mod_eq_of_lt dotP_lt
    simp only [f_F, f_easy, if_pos h, divmod (show f_sw (2 * f) < 2 from Nat.mod_lt _ two_pos), ite_eq_left_iff]
    --> ⊢ ¬(f_SP + 128 * f_f0 f) * 2 + f_sw (2 * f) = 0 → (if f_sw (2 * f) = 0 then f_half P L f0 (f_SP + 128 * f_f0 f) i j c d else f_half P L f0 (f_SP + 128 * f_f0 f) c d i j) = f_halves P L f0 f c d i j
    simp [f_halves, h, f_sevenless, apply_ite (· % P), this]
  --> h : ¬(f_f0 (f + 1) - f_f0 f = 1 ∧ f_key f 1 ≠ 0)
  · exact if_pos (if_neg h)

theorem cast_F {f c1 c2 i1 i2 : ℕ} (h0 : f0 ≤ f) (hf : f < f_forms) (hi : f_dom f 0 i1 i2 = 1) (ho : f_dom f 1 c1 c2 = 1) :
    (f_F P L f0 f c1 c2 i1 i2 : ZMod P) =
      ∑ o1 ∈ range 64, ∑ o2 ∈ range 64, f_Lm P L (f_vf f 2) c1 o1 * f_Lm P L (f_vf f 3) c2 o2 * Res.red P (tables.F f o1 o2 i1 i2) := by
  have ge : f_f0 f0 ≤ f_f0 f := by
    clear hi ho
    induction h0 with
    --> hf : f0 < f_forms  ⊢ f_f0 f0 ≤ f_f0 f0
    | refl => rfl
    --> a✝ : f0.le m✝;  ih : m✝ < f_forms → f_f0 f0 ≤ f_f0 m✝;  hf : m✝.succ < f_forms
    --> ⊢ f_f0 f0 ≤ f_f0 m✝.succ
    | step _ ih => exact (ih (by omega)).trans (Top.view _ (by omega)).1
  obtain ⟨v0, v1, hv⟩ := Top.view f hf
  --> v0 : f_f0 f ≤ f_f0 (f + 1);  v1 : f_f0 (f + 1) ≤ f_f0 f + 2
  --> hv : ∀ h < 2, (if f_f0 f + h < f_f0 (f + 1) then f_view (f_f0 f + h) (2 * f + h) else f_nl (2 * f + h) 1 + 1) = 1
  have K := Top.fold f hf
  --> K : ∀ v < 4, f_kind f v < f_nk + 1 ∧ f_fk (f_vf f v) = f_kind f v ∧ f_ft (f_vf f v) = f_ftype f v ∧ f_fo (f_vf f v) = f_farg f v
  simp only [f_dom, f_view, Circ.ite_eq_one] at hi ho
  --> hi : i1 < 64 ∧ i2 < 64 ∧ ∀ h < f_f0 (f + 1) - f_f0 f, f_sw (2 * f + h) = 0 ∧ i2 < f_stair (f_ps (f_f0 f + h)) i1 ∨ f_sw (2 * f + h) ≠ 0 ∧ i1 < f_sz (f_f0 f + h) 2 ∧ i2 < f_sz (f_f0 f + h) 3
  --> ho : c1 < 64 ∧ c2 < 64 ∧ ∀ h < f_f0 (f + 1) - f_f0 f, f_sw (2 * f + h) = 1 ∧ c2 < f_stair (f_ps (f_f0 f + h)) c1 ∨ f_sw (2 * f + h) ≠ 1 ∧ c1 < f_sz (f_f0 f + h) 2 ∧ c2 < f_sz (f_f0 f + h) 3
  have one (v) (hv : v < 2) (c F) : fold P L (f_vf f v) c F = (if c < f_nf (f_kind f v) then 1 else 0) * F (f_off (f_kind f v) + c) := by
    have := n_lt (f_kind f v)
    --> this : f_n (f_kind f v) < 65
    rw [fold, sum_eq_single c] <;> simp [f_Lm, f_lo, f_hi, K v (by omega), f_ftype, hv, f_nf] <;> clear * - this <;> grind
  let b : ZMod P := (if i1 < f_nf (f_kind f 0) then 1 else 0) * if i2 < f_nf (f_kind f 1) then 1 else 0
  let Φ (F : ℕ → ℕ → ZMod P) := ∑ o1 ∈ range 64, ∑ o2 ∈ range 64, f_Lm P L (f_vf f 2) c1 o1 * f_Lm P L (f_vf f 3) c2 o2 * F o1 o2
  simp only [F_halves, f_halves, show f_sevenless (f_f0 (f + 1) - f_f0 f) = _ from if_pos (by omega), ZMod.natCast_mod, Nat.cast_add, Nat.cast_sum, (res_F P ..).red_eq]
  --> ⊢ ∑ x ∈ range (f_f0 (f + 1) - f_f0 f), ↑(if f_sw (2 * f + x) = 0 then f_half P L f0 (f_SP + 128 * (f_f0 f + x)) i1 i2 c1 c2 else f_half P L f0 (f_SP + 128 * (f_f0 f + x)) c1 c2 i1 i2) + ↑(if f_key f 1 = 0 then f_Ld P L (f_vf f 2) c1 i1 * f_Ld P L (f_vf f 3) c2 i2 else 0) = ∑ x ∈ range 64, ∑ x_1 ∈ range 64, ↑(f_Lm P L (f_vf f 2) c1 x) * ↑(f_Lm P L (f_vf f 3) c2 x_1) * F (pool P) f x x_1 i1 i2
  trans ∑ h ∈ range 2, Φ (fun o1 o2 => b * half (pool P) (2 * f + h) fun a => f_off (f_kind f a) + [i1, i2, o1, o2].getD a 0) +
    Φ fun o1 o2 => if f_key f 1 = 0 ∧ o1 = i1 ∧ o2 = i2 then 3 ^ (i1 + i2) / 2 ^ 266 else 0
  --> ⊢ … = (∑ h ∈ range 2, Φ fun o1 o2 => b * half (pool P) (2 * f + h) fun a => f_off (f_kind f a) + [i1, i2, o1, o2].getD a 0) + Φ fun o1 o2 => if f_key f 1 = 0 ∧ o1 = i1 ∧ o2 = i2 then 3 ^ (i1 + i2) / 2 ^ 266 else 0
  congr 1
  --> ⊢ … = ∑ h ∈ range 2, …
  · refine sum_congr_of_eq_on_inter (by simp; omega) (fun h h2 n => ?_) fun h n h2 => ?_ <;> rw [mem_range] at h2 n <;> specialize hv h h2
    --> h : ℕ
    --> hv : (if f_f0 f + h < f_f0 (f + 1) then f_view (f_f0 f + h) (2 * f + h) else f_nl (2 * f + h) 1 + 1) = 1
    --> h2 : h < 2;  n : ¬h < f_f0 (f + 1) - f_f0 f
    --> ⊢ (Φ fun o1 o2 => b * half (pool P) (2 * f + h) fun a => f_off (f_kind f a) + [i1, i2, o1, o2].getD a 0) = 0
    · rw [if_neg (by omega)] at hv
      --> hv : f_nl (2 * f + h) 1 + 1 = 1
      simp [Φ, half, part, Nat.succ_injective hv]
    --> h : ℕ
    --> hv : (if f_f0 f + h < f_f0 (f + 1) then f_view (f_f0 f + h) (2 * f + h) else f_nl (2 * f + h) 1 + 1) = 1
    --> n : h < f_f0 (f + 1) - f_f0 f;  h2 : h < 2
    --> ⊢ ↑(if f_sw (2 * f + h) = 0 then f_half P L f0 (f_SP + 128 * (f_f0 f + h)) i1 i2 c1 c2 else f_half P L f0 (f_SP + 128 * (f_f0 f + h)) c1 c2 i1 i2) = …
    have e : (2 * f + h) / 2 = f := by omega
    rw [if_pos (by omega), f_view, Circ.ite_eq_one, e] at hv
    --> hv : f_f0 f + h < f_views ∧ f_vp (f_f0 f + h) = 2 * f + h ∧ 0 < f_nl (2 * f + h) 0 ∧ 0 < f_nl (2 * f + h) 1 ∧ (∀ i < 4, f_fold (f_f0 f + h) i = f_vf f (f_pv (2 * f + h) i) ∧ f_sz (f_f0 f + h) i < 64) ∧ ∀ c < 64, f_stair (f_ps (f_f0 f + h)) c ≤ if c < f_sz (f_f0 f + h) 0 then f_sz (f_f0 f + h) 1 else 0
    obtain ⟨lt, vp, n0, n1, fo, st⟩ := hv
    --> lt : f_f0 f + h < f_views;  vp : f_vp (f_f0 f + h) = 2 * f + h;  n0 : 0 < f_nl (2 * f + h) 0
    --> n1 : 0 < f_nl (2 * f + h) 1
    --> fo : ∀ i < 4, f_fold (f_f0 f + h) i = f_vf f (f_pv (2 * f + h) i) ∧ f_sz (f_f0 f + h) i < 64
    --> st : ∀ c < 64, f_stair (f_ps (f_f0 f + h)) c ≤ if c < f_sz (f_f0 f + h) 0 then f_sz (f_f0 f + h) 1 else 0
    have k (i) (hi : i < 4) := (fo i hi).1 ▸ K (f_pv (2 * f + h) i) (Nat.mod_lt _ (by simp))
    --> k : ∀ i < 4, f_kind f (f_pv (2 * f + h) i) < f_nk + 1 ∧ f_fk (f_fold (f_f0 f + h) i) = f_kind f (f_pv (2 * f + h) i) ∧ f_ft (f_fold (f_f0 f + h) i) = f_ftype f (f_pv (2 * f + h) i) ∧ f_fo (f_fold (f_f0 f + h) i) = f_farg f (f_pv (2 * f + h) i)
    have V : View f0 (f_f0 f + h) (2 * f + h) := ⟨by omega, lt, vp, by grind, fun i hi => by rw [e, (k i hi).2.1], (fo · · |>.2)⟩
    have a := hi.2.2 h n
    --> a : f_sw (2 * f + h) = 0 ∧ i2 < f_stair (f_ps (f_f0 f + h)) i1 ∨ f_sw (2 * f + h) ≠ 0 ∧ i1 < f_sz (f_f0 f + h) 2 ∧ i2 < f_sz (f_f0 f + h) 3
    have b' := ho.2.2 h n
    --> b' : f_sw (2 * f + h) = 1 ∧ c2 < f_stair (f_ps (f_f0 f + h)) c1 ∨ f_sw (2 * f + h) ≠ 1 ∧ c1 < f_sz (f_f0 f + h) 2 ∧ c2 < f_sz (f_f0 f + h) 3
    obtain w | w : f_sw (2 * f + h) = 0 ∨ f_sw (2 * f + h) = 1 := Nat.mod_two_eq_zero_or_one _
    all_goals
      simp [w] at a b' ⊢
      first | rw [V.side a (st _ hi.1) b'.1 b'.2] | rw [V.side b' (st _ ho.1) a.1 a.2]
      simp +decide only [fo, half, f_pv, w, Nat.reduceMul, Nat.reduceAdd, Nat.reduceMod, one 0 two_pos, one 1 one_lt_two, Φ]
      simp +decide only [fold, mul_sum, b, K, List.getElem?_cons_succ, List.getElem?_cons_zero, Option.getD_some]
      congr! 2; ring
  --> ⊢ ↑(if f_key f 1 = 0 then f_Ld P L (f_vf f 2) c1 i1 * f_Ld P L (f_vf f 3) c2 i2 else 0) = Φ fun o1 o2 => if f_key f 1 = 0 ∧ o1 = i1 ∧ o2 = i2 then 3 ^ (i1 + i2) / 2 ^ 266 else 0
  · have : (2 : ZMod P) ^ 266 = 2 ^ 133 * 2 ^ 133 := by rw [← pow_add]
    simp [Φ, ite_and, hi, f_Ld, Res.half, this]
    --> ⊢ (if f_key f 1 = 0 then ↑(f_Lm P L (f_vf f 2) c1 i1) * 3 ^ i1 * (2 ^ 133)⁻¹ * (↑(f_Lm P L (f_vf f 3) c2 i2) * 3 ^ i2 * (2 ^ 133)⁻¹) else 0) = if f_key f 1 = 0 then ↑(f_Lm P L (f_vf f 2) c1 i1) * ↑(f_Lm P L (f_vf f 3) c2 i2) * (3 ^ (i1 + i2) / (2 ^ 133 * 2 ^ 133)) else 0
    generalize (2 : ZMod P) ^ 133 = a
    --> a : ZMod P
    --> ⊢ (if f_key f 1 = 0 then … * a⁻¹ * (… * a⁻¹) else 0) = if f_key f 1 = 0 then … * (3 ^ (i1 + i2) / (a * a)) else 0
    congr 1; /-> ⊢ ↑(f_Lm P L (f_vf f 2) c1 i1) * 3 ^ i1 * a⁻¹ * (↑(f_Lm P L (f_vf f 3) c2 i2) * 3 ^ i2 * a⁻¹) = ↑(f_Lm P L (f_vf f 2) c1 i1) * ↑(f_Lm P L (f_vf f 3) c2 i2) * (3 ^ (i1 + i2) / (a * a)) -/ ring
  --> ⊢ ((∑ h ∈ range 2, Φ fun o1 o2 => b * half (pool P) (2 * f + h) fun a => f_off (f_kind f a) + [i1, i2, o1, o2].getD a 0) + Φ fun o1 o2 => if f_key f 1 = 0 ∧ o1 = i1 ∧ o2 = i2 then 3 ^ (i1 + i2) / 2 ^ 266 else 0) = …
  · simp only [Φ, sum_comm (s := range 2), ← sum_add_distrib, ← mul_sum, ← mul_add]
    --> ⊢ ∑ x ∈ range 64, ∑ x_1 ∈ range 64, … * ((b * ∑ i ∈ range 2, half (pool P) (2 * f + i) fun a => f_off (f_kind f a) + [i1, i2, x, x_1].getD a 0) + if f_key f 1 = 0 ∧ x = i1 ∧ x_1 = i2 then 3 ^ (i1 + i2) / 2 ^ 266 else 0) = ∑ x ∈ range 64, ∑ x_1 ∈ range 64, ↑(f_Lm P L (f_vf f 2) c1 x) * ↑(f_Lm P L (f_vf f 3) c2 x_1) * F (pool P) f x x_1 i1 i2
    refine sum_lt fun o1 _ => sum_lt fun o2 _ => mul_eq_mul_left_iff.2 (or_iff_not_imp_right.2 fun z => ?_)
    --> o1 : ℕ;  x✝¹ : o1 < 64;  o2 : ℕ;  x✝ : o2 < 64
    --> z : ¬↑(f_Lm P L (f_vf f 2) c1 o1) * ↑(f_Lm P L (f_vf f 3) c2 o2) = 0
    --> ⊢ ((b * ∑ i ∈ range 2, half (pool P) (2 * f + i) fun a => f_off (f_kind f a) + [i1, i2, o1, o2].getD a 0) + if f_key f 1 = 0 ∧ o1 = i1 ∧ o2 = i2 then 3 ^ (i1 + i2) / 2 ^ 266 else 0) = F (pool P) f o1 o2 i1 i2
    have a := (lt_min_iff.1 (Lm_ne (left_ne_zero_of_mul z)).2).2
    --> a : o1 < f_nf (f_fk (f_vf f 2))
    have c := (lt_min_iff.1 (Lm_ne (right_ne_zero_of_mul z)).2).2
    --> c : o2 < f_nf (f_fk (f_vf f 3))
    simp +decide only [K] at a c
    --> a : o1 < f_nf (f_kind f 2);  c : o2 < f_nf (f_kind f 3)
    have : f_key f 1 = 0 → f_kind f 2 = f_kind f 0 ∧ f_kind f 3 = f_kind f 1 := by simp +contextual [f_kind, f_side]
    simp only [F, F0, a, c, b]
    --> ⊢ ((((if i1 < f_nf (f_kind f 0) then 1 else 0) * if i2 < f_nf (f_kind f 1) then 1 else 0) * …) + …) = if i1 < f_nf (f_kind f 0) ∧ i2 < f_nf (f_kind f 1) ∧ True ∧ True then (∑ i ∈ range 2, half (pool P) (2 * f + i) fun a => f_off (f_kind f a) + [i1, i2, o1, o2].getD a 0) + if f_key f 1 = 0 ∧ o1 = i1 ∧ o2 = i2 then 3 ^ (i1 + i2) / 2 ^ 266 else 0 else 0
    clear * - this a c
    grind

end

end Form
end

section -- Form.Main
namespace Form

open Numerics Finset Circ
open Slice (sorts)

noncomputable section

variable [Check]

theorem norm2_le {u m Y} (hu : u < k_nodes) (h : Bd (fun l => oms (sorts u) l * (Y l * root (kinds u) l) ^ 2) m) : norm2 f_x u (fun j => Omega (g_class u j)) Y ≤ .ofReal m := by
  refine (tsum_congr fun l => congrArg _ ?_).trans_le (h.tsum fun l => mul_nonneg (oms_nonneg (proper hu) l) (sq_nonneg _))
  --> l : List ℕ
  --> ⊢ tensor (fun j n => mass f_x (k_kind u j) n * (fun j => Omega (g_class u j)) j (n - k_off (k_kind u j))) (List.range (k_dim u)) l * Y l ^ 2 = oms (sorts u) l * (Y l * root (kinds u) l) ^ 2
  rw [mul_comm (Y l), mul_pow, ← mul_assoc, sq (root ..), oms, root, sorts_eq, kinds, tensor_map, tensor_map, ← tensor_mul, ← tensor_mul, tensor_congr fun j hj n => ?_]
  --> j : ℕ;  hj : j ∈ List.range (k_dim u);  n : ℕ
  --> ⊢ … = om (oid (k_kind u j, g_class u j)) n * (f_sx ^ (f_m (k_kind u j) * n) * f_sx ^ (f_m (k_kind u j) * n))
  have P := proper_var hu (List.mem_range.1 hj)
  --> P : Proper (k_kind u j, g_class u j)
  simp [om, P.ok, f_om, f_off, f_m, f_nk, P.lt, f_terms, f_wc, f_wr, f_rate, mass, Omega, ← mul_pow, f_sx, x_pos.le, mul_comm]

theorem sum_ins (F : ℕ → ℝ) : ∑ u ∈ range k_nodes, ∑ e ∈ ins u, F e = ∑ e ∈ range k_edges, F e := by
  rw [← Data.sizes.2.1]
  --> ⊢ ∑ u ∈ range k_nodes, ∑ e ∈ ins u, F e = ∑ e ∈ range (k_edge k_nodes), F e
  exact sum_range_induction _ (fun u => ∑ e ∈ range (k_edge u), F e) (by simp [Data.sizes]) _ fun u hu => (sum_range_add_sum_Ico _ (Data.node u hu).2.1).symm

theorem main {upper X y G K} (P : Slice.Positive f_nf f_key f_forms upper f_small tables X y G K) : ∃ X, Trial f_x ((-1) ^ upper) X ∧ BondsConverge f_x X := by
  have B (b hb a ha c hc z) := link_near ((bond b a c).typed ((Data.bond b hb a ha c hc).resolve_left z)) P.liveX (P.bond b hb) ((Check.bond b hb a ha c hc).resolve_left z)
  refine ⟨trial X, ⟨fun u hu l z => Lives.valid (P.liveX u hu) hu (left_ne_zero_of_mul z), fun u hu => ne_top_of_le_ne_top ENNReal.ofReal_ne_top
    (norm2_le hu ((Lives.bd (P.liveX u hu) (proper hu)).mono (fun l => by rw [trial_mul, kinds_eq]) le_rfl)), ?_⟩, (B · · · · · · · |>.2)⟩
  --> ⊢ ∑ u ∈ range k_nodes, norm2 f_x u (fun j => Omega (g_class u j)) (delta f_x (trial X) u) / ENNReal.ofReal (spread u) < ENNReal.ofReal (2 * (-1) ^ upper * L f_x (trial X))
  have N (u hu) := node_bd P (u := u) (mem_range.1 hu)
  --> N : ∀ u ∈ range k_nodes, CS (oms (sorts u)) (fun l => delta f_x (trial X) u l * root (kinds u) l) (spread u) (∑ e ∈ ins u, cost X y G e + const (g_Cu u) * Slice.nodeTerm tables X y u)
  refine (sum_le_sum fun u hu => ENNReal.div_le_of_le_mul' ((norm2_le (mem_range.1 hu) (N u hu).2.2).trans_eq (ENNReal.ofReal_mul (N u hu).1))).trans_lt ?_
  --> ⊢ ∑ i ∈ range k_nodes, ENNReal.ofReal (∑ e ∈ ins i, cost X y G e + const (g_Cu i) * Slice.nodeTerm tables X y i) < …
  rw [← ENNReal.ofReal_sum_of_nonneg (N · · |>.2.1), ENNReal.ofReal_lt_ofReal_iff_of_nonneg (sum_nonneg (N · · |>.2.1)), sum_add_distrib, sum_ins]
  --> ⊢ ∑ e ∈ range k_edges, cost X y G e + ∑ x ∈ range k_nodes, const (g_Cu x) * Slice.nodeTerm tables X y x < 2 * (-1) ^ upper * L f_x (trial X)
  have E : f_edges = ∑ e ∈ range k_edges, f_price (k_dst e) * f_dy e ^ 2 := (sum_lt fun u hu =>
    (sum_lt fun i hi => by rw [Data.dst u hu i hi]).trans (sum_Ico_eq_sum_range ..).symm).trans (sum_ins _)
  have H : Near 131072 (f_bonds * (size X * f_E 1)) (L f_x (trial X)) (∑ b ∈ range k_bonds, Slice.bondTerm tables X (K b) b) := by
    simp only [f_bonds, sum_mul]
    --> ⊢ Near 131072 (∑ x ∈ range k_bonds, ∑ x_1 ∈ range (k_bnw x), ∑ i ∈ range (k_bnv x), (if k_bc (k_bmat x + x_1 * k_bnv x + i) = 0 then 0 else ↑(k_bc (k_bmat x + x_1 * k_bnv x + i) / 2) / ↑k_bden * f_spread (k_bnode (k_bfirst x + i)) (k_bfs x) (k_bpos x) (k_ni (k_bop x))) * (size X * f_E 1)) (L f_x (trial X)) …
    refine .sum fun b hb => .sum fun a ha => .sum fun c hc => ?_
    --> b : ℕ;  hb : b ∈ range k_bonds;  a : ℕ;  ha : a ∈ range (k_bnw b);  c : ℕ;  hc : c ∈ range (k_bnv b)
    --> ⊢ (long)
    split_ifs with z
    --> z : k_bc (k_bmat b + a * k_bnv b + c) = 0
    --> ⊢ Near 131072 (0 * (size X * f_E 1)) (bcoef b a c * pair f_x (kinds (bond b a c).dst) (trial X (bond b a c).dst) (Link.act f_x (bond b a c) (trial X))) (Slice.sgn (k_bc (k_bmat b + a * k_bnv b + c)) / ↑k_bden * Slice.linkTerm tables X (K b) (bond b a c))
    · simp [Near, bcoef, signed, Slice.sgn, z]
    --> z : ¬k_bc (k_bmat b + a * k_bnv b + c) = 0
    --> ⊢ Near 131072 (↑(k_bc (k_bmat b + a * k_bnv b + c) / 2) / ↑k_bden * f_spread (k_bnode (k_bfirst b + c)) (k_bfs b) (k_bpos b) (k_ni (k_bop b)) * (size X * f_E 1)) (bcoef b a c * pair f_x (kinds (bond b a c).dst) (trial X (bond b a c).dst) (Link.act f_x (bond b a c) (trial X))) (Slice.sgn (k_bc (k_bmat b + a * k_bnv b + c)) / ↑k_bden * Slice.linkTerm tables X (K b) (bond b a c))
    rw [mem_range] at ha hb hc
    --> hb : b < k_bonds;  ha : a < k_bnw b;  hc : c < k_bnv b
    rw [mul_assoc]
    --> ⊢ Near 131072 (… * (… * (size X * f_E 1))) … …
    exact (Near.mul (j := 0) (by simp [Near, bcoef, signed, Slice.sgn, abs_div]) (B b hb a ha c hc z).1).mono (zero_add _).le le_rfl
  replace H := abs_le.1 (H.lin (by simp))
  --> H : -(2 * ↑131072 * f_eps * (f_bonds * (size X * f_E 1))) ≤ L f_x (trial X) - ∑ b ∈ range k_bonds, Slice.bondTerm tables X (K b) b ∧ L f_x (trial X) - ∑ b ∈ range k_bonds, Slice.bondTerm tables X (K b) b ≤ 2 * ↑131072 * f_eps * (f_bonds * (size X * f_E 1))
  push_cast at H
  --> H : -(2 * 131072 * f_eps * (f_bonds * (size X * f_E 1))) ≤ … ∧ … ≤ 2 * 131072 * f_eps * (f_bonds * (size X * f_E 1))
  have S : f_E 1 * (524288 * f_eps * f_bonds) * size X = (1 / 2 ^ f_small - f_edges) * size X := by
    rw [f_E, if_neg one_ne_zero, div_mul_cancel₀ _ (by positivity [eps_pos, Check.small.2.2.1])]
  have V := P.pos
  --> V : 0 < Slice.V tables X y G K upper f_small
  rw [Slice.V, ← size, show Slice.price = const from rfl, ← one_div_mul_eq_div] at V
  --> V : 0 < (2 * (-1) ^ upper * ∑ b ∈ range k_bonds, Slice.bondTerm tables X (K b) b - ∑ e ∈ range k_edges, if k_ni (k_op e) + k_no (k_op e) = 0 then 0 else const (g_Ce e) * Slice.edgeTerm tables X y (G e) e) - ∑ u ∈ range k_nodes, const (g_Cu u) * Slice.nodeTerm tables X y u - 1 / 2 ^ f_small * size X
  simp only [cost, sum_add_distrib, ← sum_mul, ← E]
  --> ⊢ (f_edges * size X + ∑ x ∈ range k_edges, if k_ni (k_op x) + k_no (k_op x) = 0 then 0 else const (g_Ce x) * Slice.edgeTerm tables X y (G x) x) + … < 2 * (-1) ^ upper * L f_x (trial X)
  rcases neg_one_pow_eq_or ℝ upper with h | h <;> rw [h] at V ⊢ <;> linarith only [V, S, H.1, H.2]

end

end Form
end

section -- Form.WRes
namespace Form

open Numerics

def Fixed (b : ℕ) (f : ℕ → ℕ) : Prop := ∃ w, ∀ P [Res.Good P], Res f_Wbits b w (f P : ZMod P)

theorem Fixed.ite {a b f g p d} (l : a ≤ b) (x : Fixed a f) (y : Fixed b g) : Fixed b fun P => @ite _ p d (f P) (g P) := by
  split
  --> h✝ : p  ⊢ Fixed b fun P => f P
  exacts [x.imp fun _ h P _ => (h P).mono le_rfl l, y]

theorem Fixed.sum {f : ℕ → ℕ → ℕ} {n} (x : ∀ j, Fixed 6 (f j)) : Fixed 11 fun P => ∑ j ∈ .range (n % 32 + 1), f j P := by
  choose w h using x
  --> w : ℕ → ℝ;  h : ∀ (j P : ℕ) [inst : Res.Good P], Res f_Wbits 6 (w j) ↑(f j P)
  exact ⟨_, fun P _ => Nat.cast_sum (R := ZMod P) _ (f · P) ▸ Res.sum 5 (by simp; omega) fun j _ => h j P⟩

abbrev twice (k c x : ℕ) : ℕ := (x / k + x % k * c) / k + (x / k + x % k * c) % k * c

theorem cast_twice {P : ℕ} [Res.Good P] (k x) : (twice (2 ^ k) (f_pow P ((P + 1) / 2) k) x : ZMod P) = x / 2 ^ k / 2 ^ k := by
  have (x : ℕ) : ((x / 2 ^ k + x % 2 ^ k * f_pow P ((P + 1) / 2) k : ℕ) : ZMod P) = x / 2 ^ k := by
    conv_rhs => rw [← x.div_add_mod' (2 ^ k)]
    --> ⊢ ↑(x / 2 ^ k + x % 2 ^ k * f_pow P ((P + 1) / 2) k) = ↑(x / 2 ^ k * 2 ^ k + x % 2 ^ k) / 2 ^ k
    simp [Res.half, div_eq_mul_inv, add_mul, Res.two_ne]
  rw [twice, this, this]

theorem Fixed.word {a b c : ℕ} {z : ℕ → ℕ} (ha : a < 562949953421312) (hb : b < 18014398509481984) (hc : c ≤ 18014398509481984 ∧ f_Wulp ∣ c) : Fixed 6 fun P => if P = 0 then z P else
    twice 2097152 (f_Wp P / 4294967296) (twice 134217728 (f_Wp P % 4294967296) (twice 134217728 (f_Wp P % 4294967296) c + b) + a) + (P - 64) := by
  refine ⟨((c / 2 ^ 27 / 2 ^ 27 + b) / 2 ^ 27 / 2 ^ 27 + a) / 2 ^ 21 / 2 ^ 21 + -64, fun P G => ?_⟩
  --> P : ℕ;  G : Res.Good P
  --> ⊢ Res f_Wbits 6 (((↑c / 2 ^ 27 / 2 ^ 27 + ↑b) / 2 ^ 27 / 2 ^ 27 + ↑a) / 2 ^ 21 / 2 ^ 21 + -64) ↑((fun P => …) P)
  have := G.lt
  --> this : P < 2 ^ 30
  have := G.gt
  --> this : 2 ^ 21 < P
  have := pow_lt (P := P) ((P + 1) / 2) 27
  --> this : f_pow P ((P + 1) / 2) 27 < P
  have e : f_Wp P / 4294967296 = f_pow P ((P + 1) / 2) 21 ∧ f_Wp P % 4294967296 = f_pow P ((P + 1) / 2) 27 ∧ P ≠ 0 ∧ 64 ≤ P := by unfold f_Wp; /-> ⊢ (f_pow P ((P + 1) / 2) 21 * 4294967296 + f_pow P ((P + 1) / 2) 27) / 4294967296 = f_pow P ((P + 1) / 2) 21 ∧ (f_pow P ((P + 1) / 2) 21 * 4294967296 + f_pow P ((P + 1) / 2) 27) % 4294967296 = f_pow P ((P + 1) / 2) 27 ∧ P ≠ 0 ∧ 64 ≤ P -/ omega
  have d : f_Wcut % 32 + (f_Wbits - 96) = 27 + 27 ∧ 96 + (f_Wbits - 96) = f_Wbits := by unfold f_Wbits; /-> ⊢ f_Wcut % 32 + (150 - f_Wcut % 32 - 96) = 27 + 27 ∧ 96 + (150 - f_Wcut % 32 - 96) = 150 - f_Wcut % 32 -/ omega
  obtain ⟨hc, m, hm⟩ := hc
  --> hc : c ≤ 18014398509481984;  m : ℕ;  hm : c = f_Wulp * m
  have k {R : Type} [Field R] (h : (2 : R) ≠ 0) : (((c / 2 ^ 27 / 2 ^ 27 + b) / 2 ^ 27 / 2 ^ 27 + a) / 2 ^ 21 / 2 ^ 21 + -64 : R) =
      ((a * 2 ^ 54 + b - 2 ^ 102) * 2 ^ (f_Wbits - 96) + m : ℤ) / 2 ^ f_Wbits := by
    generalize f_Wbits - 96 = n at *
    --> n : ℕ;  d : f_Wcut % 32 + n = 27 + 27 ∧ 96 + n = f_Wbits
    --> ⊢ … = ↑((↑a * 2 ^ 54 + ↑b - 2 ^ 102) * 2 ^ n + ↑m) / 2 ^ f_Wbits
    rw [div_div (c : R), ← pow_add, hm, f_Wulp, ← d.1, ← d.2]; push_cast [pow_add]; field_simp; /-> ⊢ ↑m + 2 ^ n * ↑b + 2 ^ n * 2 ^ 54 * ↑a + -(2 ^ n * 2 ^ 96 * 64) = 2 ^ n * (↑a * 18014398509481984 + ↑b - 5070602400912917605986812821504) + ↑m -/ ring
  refine res_of _ ?_ (k two_ne_zero) (.trans ?_ (k Res.two_ne))
  --> ⊢ |((↑c / 2 ^ 27 / 2 ^ 27 + ↑b) / 2 ^ 27 / 2 ^ 27 + ↑a) / 2 ^ 21 / 2 ^ 21 + -64| ≤ 2 ^ 6
  · rw [← Nat.succ_le_iff] at ha hb
    --> ha : a.succ ≤ 562949953421312;  hb : b.succ ≤ 18014398509481984
    rify at ha hb hc
    --> ha : ↑a + 1 ≤ 562949953421312;  hb : ↑b + 1 ≤ 18014398509481984;  hc : ↑c ≤ 18014398509481984
    rw [abs_le]; /-> ⊢ -2 ^ 6 ≤ … ∧ ((↑c / 2 ^ 27 / 2 ^ 27 + ↑b) / 2 ^ 27 / 2 ^ 27 + ↑a) / 2 ^ 21 / 2 ^ 21 + -64 ≤ 2 ^ 6 -/ constructor <;> linarith [a.cast_nonneg (α := ℝ), b.cast_nonneg (α := ℝ), c.cast_nonneg (α := ℝ)]
  --> ⊢ … = ((↑c / 2 ^ 27 / 2 ^ 27 + ↑b) / 2 ^ 27 / 2 ^ 27 + ↑a) / 2 ^ 21 / 2 ^ 21 + -64
  · simp only [e, if_false, show 2097152 = 2 ^ 21 from rfl, show 134217728 = 2 ^ 27 from rfl, ↓cast_twice, Nat.cast_add, Nat.cast_sub, ZMod.natCast_self, zero_sub, Nat.cast_ofNat]

theorem WT_zero (op) : f_WT (32 * op) = 0 ↔ k_ni op + k_no op = 0 := by simp [f_WT]

theorem res_W {op : ℕ} (h : 0 < k_ni op + k_no op) (o1 o2 i1 i2 : ℕ) : Fixed 11 fun P => f_W P (f_Wp P) op o1 o2 i1 i2 := by
  simp only [f_W.eq, ↓if_neg (mt (WT_zero op).1 h.ne')]
  have l {a n} : a % (n + 1) < n + 1 := Nat.mod_lt _ n.succ_pos
  have c {p d a n} (h : a < n) : @ite _ p d 0 (a / f_Wulp * f_Wulp) ≤ n ∧ f_Wulp ∣ @ite _ p d 0 (a / f_Wulp * f_Wulp) := by
    split <;> simp [(a.div_mul_le_self _).trans h.le]
  --> c : ∀ {p : Prop} {d : Decidable p} {a n : ℕ}, a < n → (if p then 0 else a / f_Wulp * f_Wulp) ≤ n ∧ f_Wulp ∣ if p then 0 else a / f_Wulp * f_Wulp
  --> ⊢ (long)
  refine .ite (a := 6) (by simp) ?_ (.sum fun _ => ?_) <;>
    exact .ite le_rfl ⟨0, by simp [Res.zero]⟩ (.word l l (c l))

theorem res_W0 [Top] {P op : ℕ} [Res.Good P] (hop : op < k_ops) (h : k_ni op + k_no op = 0) (c o1 o2 i1 i2 : ℕ) :
    Res 176 0 (f_y (k_ypow op)) (f_W P c op o1 o2 i1 i2 : ZMod P) := by
  convert res_y (P := P) (Circ.Data.op op hop).2.2.1
  --> ⊢ ↑(f_W P c op o1 o2 i1 i2) = if k_ypow op = 0 then 1 else ↑(ynum (k_ypow op)) / 2 ^ 176
  rw [(f_W.eq ..).trans (if_pos ((WT_zero op).2 h))]
  --> ⊢ ↑(if k_ypow op = 0 then 1 else f_ymod P (f_B6 - k_ypow op)) = …
  simp [f_ymod, ynum, Res.half, div_eq_mul_inv]

-- Left out here: 6 repetitive declarations (tables, dot_eq, job_of, …, gap_of_le).
end Form
namespace Gen
open Numerics Finset Circ Res

/-- The literal `2 ^ n`. -/
scoped macro:max "§" n:num : term => pure (Lean.quote (2 ^ n.getNat))

set_option maxHeartbeats 100000

noncomputable section

def nth (n : List ℕ) (j : ℕ) : ℕ := n.getD j 0

def level (u : ℕ) (n : List ℕ) : ℕ := ∑ j ∈ range (k_dim u), e_level (e_tab u j) (nth n j)

@[mk_iff] structure Kept (s u : ℕ) (n : List ℕ) : Prop where
  stage : s < e_stages
  node : u < e_nodes
  length : n.length = k_dim u
  level : level u n < e_B s u

instance (s u n) : Decidable (Kept s u n) := Classical.dec _

def code (u : ℕ) (n : List ℕ) : ℕ := ∑ j ∈ range (k_dim u), nth n j * e_unit u j

def addr (s u : ℕ) (n : List ℕ) : ℕ := if Kept s u n then
  (e_T (e_T (e_T (e_UB s u + code u n / §24) % §32 + code u n / §18 % 64) % §32 + code u n / 4096 % 64) + e_T (e_RB (e_ord u) + code u n % 4096)) % §32 else 0

def load (T : ℕ → ℕ) (a : ℕ) : ℕ := e_half (T (a / 2)) a

def entry (pair : ℕ → ℕ → ℕ → ℕ) (s u : ℕ) (n : List ℕ) : ℕ := pair (e_table s u) (addr s u n) 0 % §30

def flow {R : Type} [Field R] (W : ℕ → R) (X : List ℕ → R) (e : ℕ) (φ o : List ℕ) : R :=
  if e_width (k_op e) = 0 then X ((edge e).inp.glue φ []) else
  ∑ w ∈ range 4096, W (e_row (k_op e) (nth o 0 + 64 * nth o 1) + e_col (k_op e) w) * Slice.fibre (edge e).inp X φ (w % 64) (w / 64)

structure Reads (P : ℕ) [Good P] (y : ℕ → ZMod P) (pair : ℕ → ℕ → ℕ → ℕ) (four : ℕ → ℕ → ℕ → ℕ → ℕ → ℕ → ℕ → ℕ) (WP coef : ℕ → ℕ) (norm : ℕ) : Prop where
  eq : ∀ u < k_nodes, ∀ n, Kept (e_stages - 1) u n → (entry pair (e_stages - 1) u n : ZMod P) = ∑ e ∈ ins u, coef e *
    flow (R := ZMod P) (load WP ·) (entry pair (e_from (e_stages - 1) (k_src e)) (k_src e) ·) e ((edge e).out.spec n) ((edge e).out.win n)
  zero : ∀ s u n, ¬Kept s u n → entry pair s u n = 0
  norm : (norm : ZMod P) = ∑ u ∈ range k_nodes, ∑ n ∈ Slice.box (k_dim u), (entry pair (e_from (e_stages - 1) u) u n : ZMod P) ^ 2
  four : ∀ s u a b c d v w, four (e_table s u) (addr s u a) (addr s u b) (addr s u c) (addr s u d) v w =
    entry pair s u a * (v / §33) + entry pair s u b * (v % §32) + entry pair s u c * (w / §33) + entry pair s u d * (w % §32)
  pair : ∀ s u n m, pair (e_table s u) (addr s u n) (addr s u m) = entry pair s u n + entry pair s u m * §33
  coef : ∀ e < k_edges, (coef e : ZMod P) = Slice.sgn (k_c e) / k_den * if e_width (k_op e) = 0 then y (k_ypow (k_op e)) else 1

/-- Proved in Gen.Main for `e_pair`, `e_four`, `e_WP`, `e_coef` and `e_norm`. -/
structure Output (y : ℕ → ℝ) (pair : ℕ → ℕ → ℕ → ℕ → ℕ) (four : ℕ → ℕ → ℕ → ℕ → ℕ → ℕ → ℕ → ℕ → ℕ) (WP coef : ℕ → ℕ → ℕ) (norm : ℕ → ℕ) : Prop where
  reads : ∀ P [Good P], Reads P (fun k => red P (y k)) (pair P) (four P) (WP P) (coef P) (norm P)
  entry : ∀ s u n, s = e_stages - 1 ∨ s = e_from (e_stages - 1) u → ∃ x, ∀ P [Good P], Res e_high e_big x (entry (pair P) s u n : ZMod P)
  W : ∀ a, ∃ w, ∀ P [Good P], Res 150 11 w (load (WP P) a : ZMod P)

theorem power_eq (a n P : ℕ) : (e_power a n P : ZMod P) = a ^ n := by
  fun_induction e_power
  --> ⊢ ↑1 = ↑a✝ ^ 0
  · simp
  --> h✝ : ¬n✝ = 0;  ih1✝ : ↑(e_power (a✝ * a✝ % P) (n✝ / 2) P) = ↑(a✝ * a✝ % P) ^ (n✝ / 2)
  --> ⊢ ↑((e_power (a✝ * a✝ % P) (n✝ / 2) P * if n✝ % 2 = 1 then a✝ else 1) % P) = ↑a✝ ^ n✝
  next a n _ ih =>
    --> h✝ : ¬n = 0;  ih : ↑(e_power (a * a % P) (n / 2) P) = ↑(a * a % P) ^ (n / 2)
    --> ⊢ ↑((e_power (a * a % P) (n / 2) P * if n % 2 = 1 then a else 1) % P) = ↑a ^ n
    conv_rhs => rw [← n.div_add_mod 2, pow_add, pow_mul]
    --> ⊢ ↑((e_power (a * a % P) (n / 2) P * if n % 2 = 1 then a else 1) % P) = (↑a ^ 2) ^ (n / 2) * ↑a ^ (n % 2)
    rcases n.mod_two_eq_zero_or_one with h | h <;> simp [h, ih, sq]

theorem signed_eq (c P : ℕ) [Good P] : (e_signed c P : ZMod P) = Slice.sgn c := by
  rw [Slice.sgn, neg_one_pow_eq_pow_mod_two]
  --> ⊢ ↑(e_signed c P) = (-1) ^ (c % 2) * ↑(c / 2)
  rcases c.mod_two_eq_zero_or_one with h | h <;> simp [e_signed, h, (mod_lt _ P).le]

theorem load_lt (T a) : load T a < §30 := Nat.mod_lt _ (by simp)

theorem addr_lt (s u n) : addr s u n < §32 := by unfold addr; /-> ⊢ (if Kept s u n then (e_T (e_T (e_T (e_UB s u + code u n / 16777216) % 4294967296 + code u n / 262144 % 64) % 4294967296 + code u n / 4096 % 64) + e_T (e_RB (e_ord u) + code u n % 4096)) % 4294967296 else 0) < 4294967296 -/ split <;> omega

theorem count_lt (u j) : e_count u j < 64 := by unfold e_count; /-> ⊢ (if j < k_dim u then e_size (min (k_m (k_kind u j)) 1) % 64 else 1) < 64 -/ split <;> omega

variable {s u j i b : ℕ} {n : List ℕ}

theorem nth_zero (h : n.length ≤ j) : nth n j = 0 := List.getD_eq_default _ _ h

theorem sum_push (σ g f : ℕ → ℕ) (m d : ℕ) (h : ∀ j, d ≤ j → f j = 0) :
    ∑ j ∈ range d, f j * ∑ k ∈ range m, (if σ k = j then g k else 0) = ∑ k ∈ range m, f (σ k) * g k := by
  simp only [mul_sum]
  --> ⊢ (∑ x ∈ range d, ∑ i ∈ range m, f x * if σ i = x then g i else 0) = ∑ k ∈ range m, f (σ k) * g k
  exact sum_comm.trans (sum_congr rfl (by simp +contextual [h]))

def slot (u : ℕ) (n : List ℕ) (k : ℕ) : ℕ := nth n (e_var u k)

theorem code_eq (h : n.length = k_dim u) : code u n =
    slot u n 0 + 64 * slot u n 1 + 4096 * slot u n 2 + §18 * slot u n 3 + §24 * (slot u n 4 + 64 * slot u n 5) := by
  refine (sum_push _ _ _ _ _ fun j => h ▸ nth_zero).trans ?_
  --> ⊢ ∑ k ∈ range 6, nth n (e_var u k) * 64 ^ k = …
  simp [sum_range_succ, slot]
  --> ⊢ nth n (e_var u 0) + nth n (e_var u 1) * 64 + nth n (e_var u 2) * 4096 + nth n (e_var u 3) * 262144 + nth n (e_var u 4) * 16777216 + nth n (e_var u 5) * 1073741824 = nth n (e_var u 0) + 64 * nth n (e_var u 1) + 4096 * nth n (e_var u 2) + 262144 * nth n (e_var u 3) + 16777216 * (nth n (e_var u 4) + 64 * nth n (e_var u 5))
  ring

variable [Layout]

theorem tb_spec (hu : u < e_nodes) (j : ℕ) : e_tb u j < e_tabs ∧ ∀ i, e_level (e_tb u j) i < 512 → i < e_count u j := by
  obtain ⟨a, h⟩ := Layout.count u hu (min j (k_dim u)) (by omega)
  --> a : e_tb u (min j (k_dim u)) < e_tabs
  --> h : ∀ n < 64, n < e_count u (min j (k_dim u)) ∨ 512 ≤ e_level (e_tb u (min j (k_dim u))) n
  refine ⟨by grind [e_tb], fun i => ?_⟩
  --> i : ℕ
  have := h (min i 63)
  --> this : min i 63 < 64 → min i 63 < e_count u (min j (k_dim u)) ∨ 512 ≤ e_level (e_tb u (min j (k_dim u))) (min i 63)
  grind [e_tb, e_count, e_level]

theorem Layout.top (t) (ht : t < e_tabs) (b) (hb : b < 512) : e_top t b < 64 ∧ (e_top t b = 0 ∨ e_level t (e_top t b - 1) < b) ∧
    ∀ n < 64, if e_level t n < b then n < e_top t b else e_top t b ≤ n ∨ n = 0 ∧ 512 ≤ e_level t 0 := by
  have h := Layout.tops t ht b hb
  --> h : e_top t b < 64 ∧ (e_top t b = 0 ∨ e_level t (e_top t b - 1) < b) ∧ b ≤ e_level t (e_top t b) ∧ b ≤ e_level t (max (e_top t b) 1)
  generalize e_top t b = k at h ⊢
  --> k : ℕ;  h : k < 64 ∧ (k = 0 ∨ e_level t (k - 1) < b) ∧ b ≤ e_level t k ∧ b ≤ e_level t (max k 1)
  --> ⊢ k < 64 ∧ (k = 0 ∨ e_level t (k - 1) < b) ∧ ∀ n < 64, if e_level t n < b then n < k else k ≤ n ∨ n = 0 ∧ 512 ≤ e_level t 0
  refine ⟨h.1, h.2.1, fun n hn => ?_⟩
  --> n : ℕ;  hn : n < 64
  have := Layout.sorted t ht n hn (max k 1)
  --> this : max k 1 < n → e_level t (max k 1) ≤ e_level t n ∨ max k 1 = 0 ∧ 512 ≤ e_level t 0
  have := Layout.sorted t ht (k - 1) (by omega) n
  --> this : n < k - 1 → e_level t n ≤ e_level t (k - 1) ∨ n = 0 ∧ 512 ≤ e_level t 0
  have := @congrArg _ _ n k (e_level t)
  --> this : n = k → e_level t n = e_level t k
  have := @congrArg _ _ n (k - 1) (e_level t)
  --> this : n = k - 1 → e_level t n = e_level t (k - 1)
  have := @congrArg _ _ n (max k 1) (e_level t)
  --> this : n = max k 1 → e_level t n = e_level t (max k 1)
  split <;> omega

theorem lt_top (hu : u < e_nodes) (hb : b < 512) :
    e_level (e_tb u j) i < b ↔ i < e_top (e_tb u j) b ∧ (i = 0 → e_level (e_tb u j) 0 < 512) := by
  obtain ⟨a, h⟩ := tb_spec hu j
  --> a : e_tb u j < e_tabs;  h : ∀ (i : ℕ), e_level (e_tb u j) i < 512 → i < e_count u j
  have := Layout.top _ a b hb
  --> this : e_top (e_tb u j) b < 64 ∧ (e_top (e_tb u j) b = 0 ∨ e_level (e_tb u j) (e_top (e_tb u j) b - 1) < b) ∧ ∀ n < 64, if e_level (e_tb u j) n < b then n < e_top (e_tb u j) b else e_top (e_tb u j) b ≤ n ∨ n = 0 ∧ 512 ≤ e_level (e_tb u j) 0
  grind [count_lt u j]

theorem top_le (hu : u < e_nodes) (hb : b < 512) : e_top (e_tb u j) b ≤ e_count u j := by
  obtain ⟨a, h⟩ := tb_spec hu j
  --> a : e_tb u j < e_tabs;  h : ∀ (i : ℕ), e_level (e_tb u j) i < 512 → i < e_count u j
  have := (Layout.top _ a b hb).2.1
  --> this : e_top (e_tb u j) b = 0 ∨ e_level (e_tb u j) (e_top (e_tb u j) b - 1) < b
  grind

theorem top_mono (hu : u < e_nodes) (hb : b < 512) (h : i ≤ b) : e_top (e_tb u j) i ≤ e_top (e_tb u j) b := by
  obtain e | e := (Layout.top _ (tb_spec hu j).1 i (by omega)).2.1
  --> e : e_top (e_tb u j) i = 0
  · omega
  --> e : e_level (e_tb u j) (e_top (e_tb u j) i - 1) < i
  have := (lt_top hu hb).1 (e.trans_le h)
  --> this : e_top (e_tb u j) i - 1 < e_top (e_tb u j) b ∧ (e_top (e_tb u j) i - 1 = 0 → e_level (e_tb u j) 0 < 512)
  omega

theorem Kept.level_lt (h : Kept s u n) (hj : j < k_dim u) : e_level (e_tab u j) (nth n j) < 512 :=
  (single_le_sum_of_canonicallyOrdered (mem_range.2 hj)).trans_lt (h.level.trans (Layout.budget s h.1 u h.2).1)

theorem Kept.lt (h : Kept s u n) (j : ℕ) : nth n j < e_count u j := by
  by_cases hj : j < k_dim u
  --> hj : j < k_dim u
  · exact (tb_spec h.2 j).2 _ (by simpa [e_tb, hj] using h.level_lt hj)
  --> hj : ¬j < k_dim u
  · simpa [e_count, hj] using nth_zero (h.3.trans_le (not_lt.1 hj))

theorem Kept.box (h : Kept s u n) : n ∈ Slice.box (k_dim u) :=
  Slice.mem_box.2 ⟨h.3, List.forall_mem_iff_getElem.2 fun j hj => by simpa [nth, hj] using (h.lt j).trans (count_lt u j)⟩

theorem exists_slot (hu : u < e_nodes) (hj : j < k_dim u) :
    ∃ k < 6, e_var u k = j ∧ ∀ g : ℕ → ℕ, ∑ i ∈ range 6, (if e_var u i = j then g i else 0) = g k := by
  have h := Layout.slot u hu j (by have := Layout.budget 1 Layout.zero.1 u hu; /-> this : e_B 1 u < 512 ∧ e_UB 1 u + 4096 < 67108864 ∧ e_RB (e_ord u) < 67108864 ∧ k_dim u < 7  ⊢ j < 6 -/ omega)
  --> h : (∑ k ∈ range 6, if e_var u k = j then 1 else 0) = if j < k_dim u then 1 else 0
  rw [if_pos hj, ← card_filter, card_eq_one] at h
  --> h : ∃ a, {i ∈ range 6 | e_var u i = j} = {a}
  obtain ⟨k, h⟩ := h
  --> k : ℕ;  h : {i ∈ range 6 | e_var u i = j} = {k}
  have := mem_filter.1 (h ▸ mem_singleton_self k)
  --> this : k ∈ range 6 ∧ e_var u k = j
  exact ⟨k, mem_range.1 this.1, this.2, by simp [← sum_filter, h]⟩

theorem level_eq (hu : u < e_nodes) (h : n.length = k_dim u) : level u n = ∑ k ∈ range 6, e_level (e_lt u k) (slot u n k) := by
  refine (sum_congr rfl fun j hj => ?_).trans ((sum_push (e_var u) 1 (fun j => e_level (e_tb u j) (nth n j)) 6 _ fun j hj => ?_).trans ?_)
  --> j : ℕ;  hj : j ∈ range (k_dim u)
  --> ⊢ e_level (e_tab u j) (nth n j) = e_level (e_tb u j) (nth n j) * ∑ k ∈ range 6, if e_var u k = j then 1 k else 0
  · obtain ⟨k, -, -, e⟩ := exists_slot hu (mem_range.1 hj)
    --> k : ℕ;  e : ∀ (g : ℕ → ℕ), (∑ i ∈ range 6, if e_var u i = j then g i else 0) = g k
    rw [e, e_tb, if_pos (mem_range.1 hj), Pi.one_apply, mul_one]
  --> j : ℕ;  hj : k_dim u ≤ j  ⊢ e_level (e_tb u j) (nth n j) = 0
  · simp [e_tb, hj.not_gt, nth_zero (h.trans_le hj), Layout.zero]
  --> ⊢ ∑ k ∈ range 6, e_level (e_tb u (e_var u k)) (nth n (e_var u k)) * 1 k = …
  · simp [e_lt, slot]

/-- Variables whose unit is below 4096 stay inside a fibre. -/
theorem code_div (hu : u < e_nodes) (h : n.length = k_dim u) (hn : ∀ j, nth n j < 64) :
    code u n / 4096 = ∑ j ∈ range (k_dim u), nth n j * (e_unit u j / 4096) := by
  have e : code u n = ∑ j ∈ range (k_dim u), (4096 * (nth n j * (e_unit u j / 4096)) +
      nth n j * ∑ k ∈ range 6, if e_var u k = j then 64 ^ k % 4096 else 0) := sum_congr rfl fun j hj => by
    --> j : ℕ;  hj : j ∈ range (k_dim u)
    --> ⊢ nth n j * e_unit u j = 4096 * (nth n j * (e_unit u j / 4096)) + nth n j * ∑ k ∈ range 6, if e_var u k = j then 64 ^ k % 4096 else 0
    obtain ⟨k, hk, -, e⟩ := exists_slot hu (mem_range.1 hj)
    --> k : ℕ;  hk : k < 6;  e : ∀ (g : ℕ → ℕ), (∑ i ∈ range 6, if e_var u i = j then g i else 0) = g k
    rw [e_unit, e, e, mul_left_comm 4096, ← mul_add]
    --> ⊢ nth n j * 64 ^ k = nth n j * (4096 * (64 ^ k / 4096) + 64 ^ k % 4096)
    congr 1
    --> ⊢ 64 ^ k = 4096 * (64 ^ k / 4096) + 64 ^ k % 4096
    interval_cases k <;> rfl
  rw [e, sum_add_distrib, ← mul_sum, sum_push _ _ _ _ _ fun j => h ▸ nth_zero]
  --> ⊢ (4096 * ∑ i ∈ range (k_dim u), nth n i * (e_unit u i / 4096) + ∑ k ∈ range 6, nth n (e_var u k) * (64 ^ k % 4096)) / 4096 = …
  simp only [sum_range_succ, sum_range_zero]
  --> ⊢ (… + (0 + nth n (e_var u 0) * (64 ^ 0 % 4096) + nth n (e_var u 1) * (64 ^ 1 % 4096) + nth n (e_var u 2) * (64 ^ 2 % 4096) + nth n (e_var u 3) * (64 ^ 3 % 4096) + nth n (e_var u 4) * (64 ^ 4 % 4096) + nth n (e_var u 5) * (64 ^ 5 % 4096))) / 4096 = ∑ i ∈ range (k_dim u), nth n i * (e_unit u i / 4096)
  have := hn (e_var u 0)
  --> this : nth n (e_var u 0) < 64
  have := hn (e_var u 1)
  --> this : nth n (e_var u 1) < 64
  omega

end

end Gen
end

section -- Gen.Fibre
namespace Gen

open Numerics Finset Circ Res

set_option maxHeartbeats 100000

noncomputable section

/-- Fibre `f`, with code `c` in slice `d`, holds the windows of level below `b`. -/
structure Fibre (s u d f c b : ℕ) : Prop where
  node : u < e_nodes
  le : b ≤ e_B s u ∧ b ≤ e_oB (e_ord u)
  bounds : e_first (e_table s u) ≤ f ∧ f < §28 ∧ c < 258048
  good : e_good (e_pages (e_table s u)) (e_slice s u + d) f c (e_len (e_ord u) b) = 1

def cell (u f b w : ℕ) : ℕ := if e_wlev u w < b then e_T f % §32 + e_rank (e_ord u) w else 0

structure Block (s u d c x : ℕ) : Prop where
  node : u < e_nodes
  top : x / §56 = e_top (e_lt u 2) (x / §44 % 512)
  fibre : ∀ i < x / §56, Fibre s u d (x % §32 + i) (i + c) (x / §44 % 512 - e_level (e_lt u 2) i)

def spot (u x i w : ℕ) : ℕ := cell u (x % §32 + i) (x / §44 % 512 - e_level (e_lt u 2) i) w

def Fits (u : ℕ) (v : ℕ → ℕ) : Prop := (v 0 < 64 ∧ v 1 < 64 ∧ v 2 < 64 ∧ v 3 < 64) ∧ v 4 < e_nf u 4 ∧ v 5 < e_nf u 5

def child (y a : ℕ) : ℕ := if a < y / §56 then e_T (y % §32 + a) else 0

def into (x i : ℕ) : ℕ := if i < x / §56 then x % §32 + i else 2097151

def clip (x : ℕ) : ℕ := if x < §63 then x % §32 else 0

def up (s u : ℕ) (v : ℕ → ℕ) : ℕ := child (e_T (e_UB s u + (v 4 + 64 * v 5))) (v 3)

def mask (y a x : ℕ) : ℕ :=
  let e := y / §50 + (a - y % §32) % §32
  let x := if 8191 < e then 0 else x
  x % §30 + if e < 8191 then x / §33 % §30 * §33 else 0

def Masked (t : ℕ) (T : ℕ → ℕ) : Prop := e_fib (e_pages t) 0 / §50 = 8192 ∧ ∀ j, ∃ x, T j = mask (e_fib (e_pages t) (2 * j)) (2 * j) x

variable {s t u d f a b c w x y i j k : ℕ} {n : List ℕ} {T v : ℕ → ℕ}

theorem Masked.zero (h : Masked t T) : load T 0 = 0 := by
  obtain ⟨a, e⟩ := h.2 0
  --> a : ℕ;  e : T 0 = mask (e_fib (e_pages t) (2 * 0)) (2 * 0) a
  simp [load, e, h.1, mask, e_half]

theorem Masked.word (h : Masked t T) (j) : T j = load T (2 * j) + load T (2 * j + 1) * §33 := by
  obtain ⟨a, h⟩ := h.2 j
  --> a : ℕ;  h : T j = mask (e_fib (e_pages t) (2 * j)) (2 * j) a
  simp [load, Nat.mul_add_div, e_half, h, mask]
  generalize (if 8191 < _ then 0 else a) = x
  --> x : ℕ  ⊢ (long)
  split <;> clear * - <;> omega

theorem locate_mono (h : i ≤ j) : j < e_T (e_locate f i + 1) % §32 → e_locate f j = e_locate f i := by
  have step (f a b) (ih : j < e_T (a + 1) % §32 → b = a) : j < e_T ((if i < e_T (f + 1) % §32 then f else a) + 1) % §32 →
      (if j < e_T (f + 1) % §32 then f else b) = if i < e_T (f + 1) % §32 then f else a := by split_ifs <;> omega
  apply step
  --> ⊢ j < e_T (e_find 4096 (f + 1) i + 1) % 4294967296 → e_find 4096 (f + 1) j = e_find 4096 (f + 1) i
  generalize 4096 = k, f + 1 = f
  --> k : ℕ  ⊢ j < e_T (e_find k f i + 1) % 4294967296 → e_find k f j = e_find k f i
  induction k generalizing f with rw [e_find.eq _ _ i, e_find.eq _ _ j]
  | zero => simp
  | succ k ih =>
    --> ih : ∀ (f : ℕ), j < e_T (e_find k f i + 1) % 4294967296 → e_find k f j = e_find k f i  ⊢ (long)
    rw [if_neg k.add_one_ne_zero, if_neg k.add_one_ne_zero]
    iterate 8 apply step
    --> ⊢ j < e_T (e_find (k + 1 - 1) (f + 8) i + 1) % 4294967296 → e_find (k + 1 - 1) (f + 8) j = e_find (k + 1 - 1) (f + 8) i
    apply ih

theorem fib_eq (h : e_good t d f c k = 1) (hi : i < k) (e : a = e_T f % §32 + i) : e_PG (t + a / 256) % §19 = d ∧ e_fib t a = e_T f := by
  obtain ⟨-, -, -, -, l, h | h⟩ := ite_eq_one.1 (e_good.eq .. ▸ h)
  --> l : e_T f % 4294967296 + k ≤ e_T (f + 1) % 4294967296;  h : k = 0
  · omega
  --> l : e_T f % 4294967296 + k ≤ e_T (f + 1) % 4294967296
  --> h : ∑ i ∈ range ((e_T f % 4294967296 % 128 + k + 127) / 128), (fun k => have b := max (e_T f % 4294967296) ((e_T f % 4294967296 / 128 + k) * 128); have p := e_PG (t + b / 256); if p % 524288 = d ∧ e_locate (e_hint p b) b = f then 0 else 1) i = 0
  generalize e_T f % §32 = x at *
  --> x : ℕ;  e : a = x + i;  l : x + k ≤ e_T (f + 1) % 4294967296
  --> h : ∑ i ∈ range ((x % 128 + k + 127) / 128), (fun k => have b := max x ((x / 128 + k) * 128); …) i = 0
  have h := sum_eq_zero_iff.1 h (a / 128 - x / 128) (by rw [mem_range]; /-> ⊢ a / 128 - x / 128 < (x % 128 + k + 127) / 128 -/ omega)
  --> h : (have b := max x ((x / 128 + (a / 128 - x / 128)) * 128); …) = 0
  simp only [ite_eq_left_iff, one_ne_zero, imp_false, not_not] at h
  --> h : e_PG (t + … / 256) % 524288 = d ∧ e_locate (e_hint (e_PG (t + max x ((x / 128 + (a / 128 - x / 128)) * 128) / 256)) (max x ((x / 128 + (a / 128 - x / 128)) * 128))) (max x ((x / 128 + (a / 128 - x / 128)) * 128)) = f
  generalize hb : max x _ = b at h
  --> b : ℕ;  hb : max x ((x / 128 + (a / 128 - x / 128)) * 128) = b
  --> h : e_PG (t + b / 256) % 524288 = d ∧ e_locate (e_hint (e_PG (t + b / 256)) b) b = f
  have q : b ≤ a ∧ b / 256 = a / 256 ∧ (b % 256 < 128 ↔ a % 256 < 128) := by clear * - hb e; omega
  simp only [e_fib, e_hint, q] at h ⊢
  --> h : e_PG (t + a / 256) % 524288 = d ∧ e_locate (e_PG (t + a / 256) / 4294967296 + if a % 256 < 128 then 0 else e_PG (t + a / 256) % 4294967296 / 16777216) b = f
  --> ⊢ e_PG (t + a / 256) % 524288 = d ∧ e_T (e_locate (e_PG (t + a / 256) / 4294967296 + if a % 256 < 128 then 0 else e_PG (t + a / 256) % 4294967296 / 16777216) a) = e_T f
  exact ⟨h.1, by rw [locate_mono q.1 (by rw [h.2]; omega), h.2]⟩

theorem tuple_lt (o t) : e_tuple o t < 4096 := Nat.mod_lt _ (by simp)

variable [Index]

theorem len_mono (hu : u < e_nodes) (h : a ≤ b) (hb : b ≤ e_oB (e_ord u)) : e_len (e_ord u) a ≤ e_len (e_ord u) b := by
  induction b, h using Nat.le_induction with
  --> hb : a ≤ e_oB (e_ord u)  ⊢ e_len (e_ord u) a ≤ e_len (e_ord u) a
  | base => rfl
  --> ih : b ≤ e_oB (e_ord u) → e_len (e_ord u) a ≤ e_len (e_ord u) b;  hb : b + 1 ≤ e_oB (e_ord u)
  --> ⊢ e_len (e_ord u) a ≤ e_len (e_ord u) (b + 1)
  | succ b _ ih => exact (ih (by omega)).trans ((Index.order _ (Index.node u hu).1).2.1 b hb)

theorem rank_spec (hu : u < e_nodes) (hb : b ≤ e_oB (e_ord u)) (hw : w < 4096) :
    (e_rank (e_ord u) w < e_len (e_ord u) b ↔ e_wlev u w < b) ∧ (e_wlev u w < b → e_tuple (e_ord u) (e_rank (e_ord u) w) = w) := by
  obtain ⟨ho, h0, h1, -⟩ := Index.node u hu
  --> ho : e_ord u < e_orders;  h0 : e_lt (e_on (e_ord u)) 0 = e_lt u 0
  --> h1 : e_lt (e_on (e_ord u)) 1 = e_lt u 1
  obtain ⟨-, h⟩ := ite_eq_one.1 (Index.rank _ ho w hw)
  --> h : e_len (e_ord u) (min (e_wlev (e_on (e_ord u)) w) (e_oB (e_ord u))) ≤ e_rank (e_ord u) w ∧ (e_oB (e_ord u) ≤ e_wlev (e_on (e_ord u)) w ∨ e_rank (e_ord u) w < e_len (e_ord u) (e_wlev (e_on (e_ord u)) w + 1) ∧ e_tuple (e_ord u) (e_rank (e_ord u) w) = w)
  rw [e_wlev, h0, h1, ← e_wlev] at h
  --> h : e_len (e_ord u) (min (e_wlev u w) (e_oB (e_ord u))) ≤ e_rank (e_ord u) w ∧ (e_oB (e_ord u) ≤ e_wlev u w ∨ e_rank (e_ord u) w < e_len (e_ord u) (e_wlev u w + 1) ∧ …)
  have := @len_mono u b (min (e_wlev u w) (e_oB (e_ord u))) _ hu
  --> this : b ≤ min (e_wlev u w) (e_oB (e_ord u)) → min (e_wlev u w) (e_oB (e_ord u)) ≤ e_oB (e_ord u) → e_len (e_ord u) b ≤ e_len (e_ord u) (min (e_wlev u w) (e_oB (e_ord u)))
  have := @len_mono u (e_wlev u w + 1) b _ hu
  --> this : e_wlev u w + 1 ≤ b → b ≤ e_oB (e_ord u) → e_len (e_ord u) (e_wlev u w + 1) ≤ e_len (e_ord u) b
  grind

theorem Fibre.basic (h : Fibre s u d f c b) :
    e_T f / §50 + e_len (e_ord u) b = 8192 ∧ e_T f % §32 % 2 = 0 ∧ e_T f % §32 < 4294963200 ∧ e_len (e_ord u) b < 4096 ∧ e_T f / §32 % §18 = c :=
  have ⟨a, b, c, d, _⟩ := ite_eq_one.1 (e_good.eq .. ▸ h.good)
  ⟨a, b, c, (len_mono h.1 h.2.2 le_rfl).trans_lt (Index.order _ (Index.node u h.1).1).1, d⟩

theorem Fibre.add (h : Fibre s u d f c b) (hw : w < 4096) : (e_T f + e_T (e_RB (e_ord u) + w) < §63 ↔ e_wlev u w < b) ∧
    (e_T f + e_T (e_RB (e_ord u) + w)) % §32 = e_T f % §32 + e_rank (e_ord u) w := by
  have := h.basic
  --> this : e_T f / 1125899906842624 + e_len (e_ord u) b = 8192 ∧ e_T f % 4294967296 % 2 = 0 ∧ e_T f % 4294967296 < 4294963200 ∧ e_len (e_ord u) b < 4096 ∧ e_T f / 4294967296 % 262144 = c
  have := h.3.2.2
  --> this : c < 258048
  have := tuple_lt (e_ord u) w
  --> this : e_tuple (e_ord u) w < 4096
  have : e_rank (e_ord u) w < 4096 := Nat.mod_lt _ (by simp)
  have : e_T f = e_T f % §32 + e_T f / §32 % §18 * §32 + e_T f / §50 * §50 := by clear * -; omega
  rw [(ite_eq_one.1 (Index.rank _ (Index.node u h.1).1 w hw)).1, ← (rank_spec h.1 h.2.2 hw).1]
  --> ⊢ (e_T f + (e_rank (e_ord u) w * 1125899906842625 + e_tuple (e_ord u) w * 4294967296) < 9223372036854775808 ↔ e_rank (e_ord u) w < e_len (e_ord u) b) ∧ (e_T f + (e_rank (e_ord u) w * 1125899906842625 + e_tuple (e_ord u) w * 4294967296)) % 4294967296 = …
  generalize e_T f % §32 = x, e_T f / §32 % §18 = y, e_T f / §50 = z at *
  --> x y z : ℕ
  --> this✝ : z + e_len (e_ord u) b = 8192 ∧ x % 2 = 0 ∧ x < 4294963200 ∧ e_len (e_ord u) b < 4096 ∧ y = c
  --> this : e_T f = x + y * 4294967296 + z * 1125899906842624  ⊢ … ∧ … = x + e_rank (e_ord u) w
  omega

theorem Fibre.pad (h : Fibre s u d f c b) (hT : Masked (e_table s u) T) (e : 2 * k + 1 = e_len (e_ord u) b) : load T (e_T f % §32 + e_len (e_ord u) b) = 0 := by
  obtain ⟨_, _, -⟩ := h.basic
  --> left✝¹ : e_T f / 1125899906842624 + e_len (e_ord u) b = 8192;  left✝ : e_T f % 4294967296 % 2 = 0
  obtain ⟨a, ha⟩ := hT.2 ((e_T f % §32 + e_len (e_ord u) b) / 2)
  --> a : ℕ
  --> ha : T ((e_T f % 4294967296 + e_len (e_ord u) b) / 2) = mask (e_fib (e_pages (e_table s u)) (2 * ((e_T f % 4294967296 + e_len (e_ord u) b) / 2))) (2 * ((e_T f % 4294967296 + e_len (e_ord u) b) / 2)) a
  rw [load, e_half, if_neg (by omega), ha, (fib_eq (i := 2 * k) h.4 (by omega) (by omega)).2, mask]
  generalize e_T f % §32 = x, e_T f / §50 = z at *
  --> x z : ℕ;  left✝¹ : z + e_len (e_ord u) b = 8192;  left✝ : x % 2 = 0
  --> ha : T ((x + e_len (e_ord u) b) / 2) = mask (e_fib (e_pages (e_table s u)) (2 * ((x + e_len (e_ord u) b) / 2))) (2 * ((x + e_len (e_ord u) b) / 2)) a
  --> ⊢ ((if 8191 < z + (2 * ((x + e_len (e_ord u) b) / 2) - x) % 4294967296 then 0 else a) % 1073741824 + if z + (2 * ((x + e_len (e_ord u) b) / 2) - x) % 4294967296 < 8191 then (if 8191 < z + (2 * ((x + e_len (e_ord u) b) / 2) - x) % 4294967296 then 0 else a) / 8589934592 % 1073741824 * 8589934592 else 0) / 8589934592 % 1073741824 = 0
  split_ifs <;> omega

theorem Fibre.sum {M : Type} [AddCommMonoid M] (h : Fibre s u d f c b) (hT : Masked (e_table s u) T) (F G : ℕ → ℕ → M) (F0 : ∀ w, F w 0 = 0 ∧ G w 0 = 0)
    (e : ∀ r < e_len (e_ord u) b, F r = G (e_tuple (e_ord u) r)) :
    ∑ r ∈ range (2 * ((8193 - e_T f / §50) / 2)), F r (load T (e_T f % §32 + r)) = ∑ w ∈ range 4096, G w (load T (cell u f b w)) := by
  have l := h.basic.1
  --> l : e_T f / 1125899906842624 + e_len (e_ord u) b = 8192
  rw [← sum_subset (s₁ := range (e_len (e_ord u) b)) (by simp; /-> ⊢ e_len (e_ord u) b ≤ 2 * ((8193 - e_T f / 1125899906842624) / 2) -/ omega)]
  --> ⊢ ∑ x ∈ range (e_len (e_ord u) b), F x (load T (e_T f % 4294967296 + x)) = …
  · obtain ⟨ho, -⟩ := Index.node u h.1
    --> ho : e_ord u < e_orders
    have i r (hr : r ∈ range (e_len (e_ord u) b)) := (Index.order _ ho).2.2 r ((mem_range.1 hr).trans_le (len_mono h.1 h.2.2 le_rfl))
    --> i : ∀ r ∈ range (e_len (e_ord u) b), e_rank (e_ord u) (e_tuple (e_ord u) r) = r
    refine sum_of_injOn (e_tuple (e_ord u)) (Set.LeftInvOn.injOn i) (fun r _ => mem_range.2 (tuple_lt ..)) (fun w hw n => ?_) fun r hr => ?_
    --> w : ℕ;  hw : w ∈ range 4096;  n : w ∉ e_tuple (e_ord u) '' ↑(range (e_len (e_ord u) b))
    --> ⊢ G w (load T (cell u f b w)) = 0
    · have ⟨x, y⟩ := rank_spec h.1 h.2.2 (mem_range.1 hw)
      --> x : e_rank (e_ord u) w < e_len (e_ord u) b ↔ e_wlev u w < b
      --> y : e_wlev u w < b → e_tuple (e_ord u) (e_rank (e_ord u) w) = w
      rw [cell, if_neg fun z => n ⟨_, mem_range.2 (x.2 z), y z⟩, hT.zero, (F0 w).2]
    --> r : ℕ;  hr : r ∈ range (e_len (e_ord u) b)
    --> ⊢ F r (load T (e_T f % 4294967296 + r)) = G (e_tuple (e_ord u) r) (load T (cell u f b (e_tuple (e_ord u) r)))
    · simp only [cell, ← (rank_spec h.1 h.2.2 (tuple_lt ..)).1, i r hr, mem_range.1 hr, if_true, e]
  --> ⊢ ∀ x ∈ …, x ∉ range (e_len (e_ord u) b) → F x (load T (e_T f % 4294967296 + x)) = 0
  · intro r x y
    --> r : ℕ;  x : r ∈ range (2 * ((8193 - e_T f / 1125899906842624) / 2))
    --> y : r ∉ range (e_len (e_ord u) b)  ⊢ F r (load T (e_T f % 4294967296 + r)) = 0
    rw [mem_range] at x y
    --> x : r < 2 * ((8193 - e_T f / 1125899906842624) / 2);  y : ¬r < e_len (e_ord u) b
    obtain rfl : r = e_len (e_ord u) b := by omega
    --> ⊢ F (e_len (e_ord u) b) (load T (e_T f % 4294967296 + e_len (e_ord u) b)) = 0
    rw [h.pad (k := (8192 - e_T f / §50) / 2) hT (by omega), (F0 _).1]

theorem le_level (hu : u < e_nodes) (hb : b < 512) (h : e_top (e_lt u k) b ≤ i) : b ≤ e_level (e_lt u k) i :=
  not_lt.1 fun n => h.not_gt ((lt_top hu hb).1 n).1

theorem top_lt (hu : u < e_nodes) (k) (hb : b < 512) : e_top (e_lt u k) b < 64 := (top_le hu hb).trans_lt (count_lt ..)

theorem Fits.block (h : Fits u v) (hs : s < e_stages) (hu : u < e_nodes) :
    up s u v / §44 % 512 = e_left s u (v 4) (v 5) - e_level (e_lt u 3) (v 3) ∧ Block s u (v 5) (v 3 * 64 + v 4 * 4096) (up s u v) := by
  obtain ⟨t, H⟩ := ite_eq_one.1 (Index.slab u hu s hs _ h.2.2 _ h.2.1)
  --> t : e_T (e_UB s u + (v 4 + 64 * v 5)) / 72057594037927936 = e_top (e_lt u 3) (e_left s u (v 4) (v 5))
  --> H : ∀ a < e_T (e_UB s u + (v 4 + 64 * v 5)) / 72057594037927936, e_fine (e_table s u) u (e_slice s u + v 5) (a * 64 + v 4 * 4096) (e_T (e_T (e_UB s u + (v 4 + 64 * v 5)) % 4294967296 + a)) (e_left s u (v 4) (v 5) - e_level (e_lt u 3) a) = 1
  have l : e_left s u (v 4) (v 5) ≤ _ ∧ _ ∧ _ ∧ e_nf u 4 < _ := ⟨Nat.sub_le .., (Layout.budget s hs u hu).1, (Index.node u hu).2.2.2.2 s hs, count_lt ..⟩
  --> l : e_left s u (v 4) (v 5) ≤ e_B s u ∧ e_B s u < 512 ∧ e_B s u ≤ e_oB (e_ord u) ∧ e_nf u 4 < 64
  rw [up, child]
  --> ⊢ (if v 3 < e_T (e_UB s u + (v 4 + 64 * v 5)) / 72057594037927936 then e_T (e_T (e_UB s u + (v 4 + 64 * v 5)) % 4294967296 + v 3) else 0) / 17592186044416 % 512 = … ∧ Block s u (v 5) (v 3 * 64 + v 4 * 4096) (if v 3 < e_T (e_UB s u + (v 4 + 64 * v 5)) / 72057594037927936 then e_T (e_T (e_UB s u + (v 4 + 64 * v 5)) % 4294967296 + v 3) else 0)
  split
  --> h✝ : v 3 < e_T (e_UB s u + (v 4 + 64 * v 5)) / 72057594037927936
  --> ⊢ … / 17592186044416 % 512 = … ∧ Block s u (v 5) (v 3 * 64 + v 4 * 4096) (e_T …)
  · obtain ⟨a, b, c, d, e⟩ := ite_eq_one.1 (H _ ‹_›)
    --> a : e_T (e_T (e_UB s u + (v 4 + 64 * v 5)) % 4294967296 + v 3) / 17592186044416 % 512 = e_left s u (v 4) (v 5) - e_level (e_lt u 3) (v 3)
    --> b : e_T (e_T (e_UB s u + (v 4 + 64 * v 5)) % 4294967296 + v 3) / 72057594037927936 = e_top (e_lt u 2) (e_left s u (v 4) (v 5) - e_level (e_lt u 3) (v 3))
    --> c : e_first (e_table s u) ≤ e_T (e_T (e_UB s u + (v 4 + 64 * v 5)) % 4294967296 + v 3) % 4294967296
    --> d : e_T (e_T (e_UB s u + (v 4 + 64 * v 5)) % 4294967296 + v 3) % 4294967296 < 268435392
    --> e : ∀ i < e_T (e_T (e_UB s u + (v 4 + 64 * v 5)) % 4294967296 + v 3) / 72057594037927936, e_good (e_pages (e_table s u)) (e_slice s u + v 5) (e_T (e_T (e_UB s u + (v 4 + 64 * v 5)) % 4294967296 + v 3) % 4294967296 + i) (i + (v 3 * 64 + v 4 * 4096)) (e_len (e_ord u) (e_left s u (v 4) (v 5) - e_level (e_lt u 3) (v 3) - e_level (e_lt u 2) i)) = 1
    refine ⟨a, hu, a.symm ▸ b, fun i hi => a.symm ▸ ⟨hu, by omega, ?_, e i hi⟩⟩
    --> i : ℕ;  hi : i < e_T (e_T (e_UB s u + (v 4 + 64 * v 5)) % 4294967296 + v 3) / 72057594037927936
    --> ⊢ e_first (e_table s u) ≤ … % 4294967296 + i ∧ e_T … % 4294967296 + i < 268435456 ∧ i + (v 3 * 64 + v 4 * 4096) < 258048
    have := t.trans_lt (top_lt hu 3 (by omega))
    --> this : e_T (e_UB s u + (v 4 + 64 * v 5)) / 72057594037927936 < 64
    have := b.trans_lt (top_lt hu 2 (by omega))
    --> this : e_T (e_T (e_UB s u + (v 4 + 64 * v 5)) % 4294967296 + v 3) / 72057594037927936 < 64
    have := h.2.1
    --> this : v 4 < e_nf u 4
    omega
  --> h✝ : ¬v 3 < e_T (e_UB s u + (v 4 + 64 * v 5)) / 72057594037927936
  --> ⊢ 0 / 17592186044416 % 512 = … ∧ Block s u (v 5) (v 3 * 64 + v 4 * 4096) 0
  · have := le_level hu (by omega) (t.symm.trans_le (not_lt.1 ‹_›))
    --> this : e_left s u (v 4) (v 5) ≤ e_level (e_lt u 3) (v 3)
    exact ⟨by omega, hu, ((Layout.top _ (tb_spec hu _).1 0 (by simp)).2.1.resolve_right (by simp)).symm, by simp⟩

theorem Block.absent (h : Block s u d c x) (hi : ¬i < x / §56) (w) : spot u x i w = 0 := by
  have := le_level h.1 (by omega) (h.top ▸ not_lt.1 hi)
  --> this : x / 17592186044416 % 512 ≤ e_level (e_lt u 2) i
  exact if_neg (by omega)

theorem Block.clip (h : Block s u d c x) (hw : w < 4096) (i) : clip (e_T (into x i) + e_T (e_RB (e_ord u) + w)) = spot u x i w := by
  rw [into]
  --> ⊢ Gen.clip (e_T (if i < x / 72057594037927936 then x % 4294967296 + i else 2097151) + e_T (e_RB (e_ord u) + w)) = spot u x i w
  split
  --> h✝ : i < x / 72057594037927936
  --> ⊢ Gen.clip (e_T (x % 4294967296 + i) + e_T (e_RB (e_ord u) + w)) = spot u x i w
  · have := (h.fibre _ ‹_›).add hw
    --> this : (e_T (x % 4294967296 + i) + e_T (e_RB (e_ord u) + w) < 9223372036854775808 ↔ e_wlev u w < x / 17592186044416 % 512 - e_level (e_lt u 2) i) ∧ (e_T (x % 4294967296 + i) + e_T (e_RB (e_ord u) + w)) % 4294967296 = e_T (x % 4294967296 + i) % 4294967296 + e_rank (e_ord u) w
    exact if_congr this.1 this.2 rfl
  --> h✝ : ¬i < x / 72057594037927936  ⊢ Gen.clip (e_T 2097151 + e_T (e_RB (e_ord u) + w)) = spot u x i w
  · simp [h.absent ‹_›, Index.start, Gen.clip]

theorem Fits.kept (h : Fits u (slot u n)) (hs : s < e_stages) (hu : u < e_nodes) (hn : n.length = k_dim u) :
    Kept s u n ↔ e_wlev u (slot u n 0 + 64 * slot u n 1) < up s u (slot u n) / §44 % 512 - e_level (e_lt u 2) (slot u n 2) := by
  simp [kept_iff, *, (h.block hs hu).1, level_eq, sum_range_succ, e_wlev, e_left, Nat.add_mul_div_left, Nat.mod_eq_of_lt h.1.1, Nat.div_eq_of_lt h.1.1]
  omega

theorem Kept.small (h : Kept s u n) (j) : nth n j < 64 := (h.lt j).trans (count_lt ..)

theorem Kept.fits (h : Kept s u n) : Fits u (slot u n) := ⟨⟨h.small _, h.small _, h.small _, h.small _⟩, h.lt _, h.lt _⟩

theorem Kept.inside (h : Kept s u n) : slot u n 2 < up s u (slot u n) / §56 := by
  have := (h.fits.kept h.1 h.2 h.3).1 h
  --> this : e_wlev u (slot u n 0 + 64 * slot u n 1) < up s u (slot u n) / 17592186044416 % 512 - e_level (e_lt u 2) (slot u n 2)
  rw [(h.fits.block h.1 h.2).2.top]
  --> ⊢ slot u n 2 < e_top (e_lt u 2) (up s u (slot u n) / 17592186044416 % 512)
  exact not_le.1 (mt (le_level h.2 (by omega)) (by omega))

theorem Fits.addr (h : Fits u (slot u n)) (hs : s < e_stages) (hu : u < e_nodes) (hn : n.length = k_dim u) :
    addr s u n = spot u (up s u (slot u n)) (slot u n 2) (slot u n 0 + 64 * slot u n 1) := by
  refine if_ctx_congr (h.kept hs hu hn) (fun k => ?_) fun _ => rfl
  --> k : e_wlev u (slot u n 0 + 64 * slot u n 1) < up s u (slot u n) / 17592186044416 % 512 - e_level (e_lt u 2) (slot u n 2)
  --> ⊢ (e_T (e_T (e_T (e_UB s u + code u n / 16777216) % 4294967296 + code u n / 262144 % 64) % 4294967296 + code u n / 4096 % 64) + e_T (e_RB (e_ord u) + code u n % 4096)) % 4294967296 = e_T (up s u (slot u n) % 4294967296 + slot u n 2) % 4294967296 + e_rank (e_ord u) (slot u n 0 + 64 * slot u n 1)
  replace k := (h.kept hs hu hn).2 k
  --> k : Kept s u n
  have := h.1
  --> this : slot u n 0 < 64 ∧ slot u n 1 < 64 ∧ slot u n 2 < 64 ∧ slot u n 3 < 64
  have := code_eq hn
  --> this : code u n = slot u n 0 + 64 * slot u n 1 + 4096 * slot u n 2 + 262144 * slot u n 3 + 16777216 * (slot u n 4 + 64 * slot u n 5)
  have e : up s u (slot u n) = _ := if_pos (by_contra fun x => by simpa [up, child, x] using k.inside)
  --> e : up s u (slot u n) = e_T (e_T (e_UB s u + (slot u n 4 + 64 * slot u n 5)) % 4294967296 + slot u n 3)
  rw [show code u n / §24 = slot u n 4 + 64 * slot u n 5 by omega, show code u n / §18 % 64 = slot u n 3 by omega, ← e,
    show code u n / 4096 % 64 = slot u n 2 by omega, show code u n % 4096 = slot u n 0 + 64 * slot u n 1 by omega]
  --> ⊢ (… + e_T (e_RB (e_ord u) + (slot u n 0 + 64 * slot u n 1))) % 4294967296 = e_T (up s u (slot u n) % 4294967296 + slot u n 2) % 4294967296 + …
  exact (((h.block hs hu).2.fibre _ k.inside).add (by omega)).2

theorem Kept.index (h : Kept s u n) : ∃ y, (e_PG (e_pages (e_table s u) + 2 * (addr s u n / 2) / 256) % §19 = e_slice s u + slot u n 5 ∧
    e_fib (e_pages (e_table s u)) (2 * (addr s u n / 2)) = y) ∧ (y / §32 % 4096 = slot u n 2 + 64 * slot u n 3 ∧ y / §44 % 64 = slot u n 4) ∧
    ∃ r, e_tuple (e_ord u) r = slot u n 0 + 64 * slot u n 1 ∧ r < 4096 ∧ y / §50 + r < 8192 ∧ (2 * (addr s u n / 2) - y % §32) % §32 + addr s u n % 2 = r := by
  have k := (h.fits.kept h.1 h.2 h.3).1 h
  --> k : e_wlev u (slot u n 0 + 64 * slot u n 1) < up s u (slot u n) / 17592186044416 % 512 - e_level (e_lt u 2) (slot u n 2)
  have F := (h.fits.block h.1 h.2).2.fibre _ h.inside
  --> F : Fibre s u (slot u n 5) (up s u (slot u n) % 4294967296 + slot u n 2) (slot u n 2 + (slot u n 3 * 64 + slot u n 4 * 4096)) (up s u (slot u n) / 17592186044416 % 512 - e_level (e_lt u 2) (slot u n 2))
  have l := h.fits.1
  --> l : slot u n 0 < 64 ∧ slot u n 1 < 64 ∧ slot u n 2 < 64 ∧ slot u n 3 < 64
  obtain ⟨r, t⟩ := rank_spec (w := slot u n 0 + 64 * slot u n 1) h.2 F.2.2 (by omega)
  --> r : e_rank (e_ord u) (slot u n 0 + 64 * slot u n 1) < e_len (e_ord u) (up s u (slot u n) / 17592186044416 % 512 - e_level (e_lt u 2) (slot u n 2)) ↔ e_wlev u (slot u n 0 + 64 * slot u n 1) < up s u (slot u n) / 17592186044416 % 512 - e_level (e_lt u 2) (slot u n 2)
  --> t : e_wlev u (slot u n 0 + 64 * slot u n 1) < up s u (slot u n) / 17592186044416 % 512 - e_level (e_lt u 2) (slot u n 2) → e_tuple (e_ord u) (e_rank (e_ord u) (slot u n 0 + 64 * slot u n 1)) = slot u n 0 + 64 * slot u n 1
  replace r := r.2 k
  --> r : e_rank (e_ord u) (slot u n 0 + 64 * slot u n 1) < e_len (e_ord u) (up s u (slot u n) / 17592186044416 % 512 - e_level (e_lt u 2) (slot u n 2))
  obtain ⟨a, b, -, c, d⟩ := F.basic
  --> a : e_T (up s u (slot u n) % 4294967296 + slot u n 2) / 1125899906842624 + e_len (e_ord u) (up s u (slot u n) / 17592186044416 % 512 - e_level (e_lt u 2) (slot u n 2)) = 8192
  --> b : e_T (up s u (slot u n) % 4294967296 + slot u n 2) % 4294967296 % 2 = 0
  --> c : e_len (e_ord u) (up s u (slot u n) / 17592186044416 % 512 - e_level (e_lt u 2) (slot u n 2)) < 4096
  --> d : e_T (up s u (slot u n) % 4294967296 + slot u n 2) / 4294967296 % 262144 = slot u n 2 + (slot u n 3 * 64 + slot u n 4 * 4096)
  rw [(h.fits.addr h.1 h.2 h.3).trans (if_pos k)]
  generalize e_rank (e_ord u) _ = i at *
  --> i : ℕ;  t : … → e_tuple (e_ord u) i = slot u n 0 + 64 * slot u n 1
  --> r : i < e_len (e_ord u) (up s u (slot u n) / 17592186044416 % 512 - e_level (e_lt u 2) (slot u n 2))
  --> ⊢ (long)
  exact ⟨_, fib_eq (i := i - i % 2) F.4 (by omega) (by clear * - b; omega), by clear * - d l; omega, i, t k, by clear * - a b c r; /-> ⊢ i < 4096 ∧ e_T (up s u (slot u n) % 4294967296 + slot u n 2) / 1125899906842624 + i < 8192 ∧ (2 * ((e_T (up s u (slot u n) % 4294967296 + slot u n 2) % 4294967296 + i) / 2) - e_T (up s u (slot u n) % 4294967296 + slot u n 2) % 4294967296) % 4294967296 + (e_T (up s u (slot u n) % 4294967296 + slot u n 2) % 4294967296 + i) % 2 = i -/ omega⟩

end

end Gen
end

section -- Gen.Feed
namespace Gen

open Numerics Finset Circ Res

set_option maxHeartbeats 100000

noncomputable section

/-- The contribution of edge `e`, with descriptor `z`, to point `n` in stage `s`. -/
structure Visit (s e : ℕ) (n : List ℕ) (z : ℕ) : Prop where
  edge : e < e_edges
  kept : Kept s (k_dst e) n
  desc : e_described s e (z % §19) = 1

def point (v : ℕ → ℕ) : ℕ := (v 2 + 64 * v 3) * §19 + (v 4 + 64 * v 5) * §45 + (v 0 + 64 * v 1)

/-- Half `i` of the word with the indices `ix`, `w` is `v`. -/
def Shows (v : ℕ → ℕ) (ix w i : ℕ) : Prop := ix / 4096 = w / 4096 ∧ (if i % 2 = 0 then ix else w) = point v

def outer (z ix : ℕ) : ℕ := e_T ((e_desc z 0 + ix) / §19 % §19) + e_T ((e_desc z 0 + ix) / §45) + e_desc z 1

def key (z ix : ℕ) : ℕ := outer z ix + e_T ((e_desc z 0 + ix) % §19)

def blockOf (k : ℕ) : ℕ := child (e_T (k / §38)) (k / §32 % 64)

def found (k : ℕ) : ℕ := into (blockOf k) (k % §32 / §26)

variable (s e : ℕ) (n : List ℕ)

def fed (k : ℕ) : ℕ := nth n (e_feed e k)

abbrev asked : ℕ := point (slot (k_dst e) n)

def home : ℕ := up (e_from s (k_src e)) (k_src e) (fed e n)

def chunk : ℕ := e_T (e_rowbase e + (fed e n 6 + 64 * fed e n 7))

def row : ℕ := e_row (k_op e) (fed e n 6 + 64 * fed e n 7)

def moved (i k : ℕ) : ℕ := fed e n k + if e_role e k = 0 then i % 64 else if e_role e k = 1 then i / 64 else 0

/-- The address of input `i`. -/
def tap (i : ℕ) : ℕ := spot (k_src e) (home s e n) (moved e n i 2) (moved e n i 0 + 64 * moved e n i 1)

variable {s e n} {u j z k : ℕ} {v : ℕ → ℕ}

theorem desc_mod (z) : z % §19 * 8 % §22 = z % §19 * 8 := by omega

theorem both_eq (z ix w) : e_both z ix w = let f k := clip (e_T (found k) + e_T (k % §26))
    f (key (z % §19) ix) + f (outer (z % §19) ix + e_T ((e_desc (z % §19) 0 % §19 + w % 4096) % §20)) * §32 := by
  have e (a b) : (if a / §26 = b / §26 then e_T (found a) else e_T (found b)) = e_T (found b) := ite_eq_right_iff.2 fun h => by
    --> a b : ℕ;  h : a / 67108864 = b / 67108864  ⊢ e_T (found a) = e_T (found b)
    simp only [found, blockOf, show a / §38 = b / §38 ∧ a / §32 = b / §32 ∧ a % §32 / §26 = b % §32 / §26 by omega]
  dsimp only
  --> ⊢ e_both z ix w = clip (e_T (found (key (z % 524288) ix)) + e_T (key (z % 524288) ix % 67108864)) + clip (e_T (found …) + e_T ((outer (z % 524288) ix + e_T ((e_desc (z % 524288) 0 % 524288 + w % 4096) % 1048576)) % 67108864)) * 4294967296
  rw [← e (key (z % §19) ix) (_ + _), clip, clip, ite_zero_mul, e_both.eq, desc_mod]
  rfl

theorem nth_turn (f) (h : n.length = k_dim u) (hj : j < k_dim u) : nth (turn f n) j = nth n (k_var u f j) := by
  grind [turn, k_var, nth]

variable [Edges]

theorem nth_glue (he : e < e_edges) (hn : n.length = k_dim (k_dst e)) {o : List ℕ} (ho : o.length = k_ni (k_op e)) (j) :
    nth ((edge e).inp.glue ((edge e).out.spec n) o) j = nth n (e_pull e j) + nth o (e_which e j) := by
  have t := Edges.typing e he
  --> t : k_op e < k_ops ∧ k_src e < e_nodes ∧ k_pos e + k_ni (k_op e) ≤ k_dim (k_src e) ∧ k_dim (k_dst e) + k_ni (k_op e) = k_dim (k_src e) + k_no (k_op e) ∧ k_dim (k_dst e) < 7 ∧ k_ni (k_op e) < 3
  have a : nth n 6 = 0 := nth_zero (by omega)
  have b : nth o 2 = 0 := nth_zero (by omega)
  erw [Port.glue, (edge e).out.take_spec, (edge e).out.drop_spec]
  --> ⊢ nth (turn (edge e).inp.f (List.take (edge e).out.pos (turn (edge e).out.f n) ++ o ++ List.drop ((edge e).out.pos + (edge e).out.k) (turn (edge e).out.f n))) j = …
  simp only [e_pull, e_which, edge, Link.inp, Link.out]
  by_cases hj : j < k_dim (k_src e) <;> simp only [hj, if_true, if_false, true_and, false_and]
  --> hj : j < k_dim (k_src e)  ⊢ (long)
  · rw [nth_turn _ (by simp; omega) hj]
    have : k_var (k_src e) (k_fs e) j < k_dim (k_src e) := by grind [k_var]
    generalize k_var (k_src e) _ j = i at *
    --> i : ℕ;  this : i < k_dim (k_src e)
    --> ⊢ nth (List.take (k_pos e) (turn (k_fd e) n) ++ o ++ List.drop (k_pos e + k_no (k_op e)) (turn (k_fd e) n)) i = nth n (if i < k_pos e then k_var (k_dst e) (k_fd e) i else if i < k_pos e + k_ni (k_op e) then 6 else k_var (k_dst e) (k_fd e) (i - k_ni (k_op e) + k_no (k_op e))) + nth o (if k_pos e ≤ i ∧ i < k_pos e + k_ni (k_op e) then i - k_pos e else 2)
    have := @nth_turn n _ i (k_fd e) hn
    --> this : i < k_dim (k_dst e) → nth (turn (k_fd e) n) i = nth n (k_var (k_dst e) (k_fd e) i)
    have := @nth_turn n _ (i - k_ni (k_op e) + k_no (k_op e)) (k_fd e) hn
    --> this : i - k_ni (k_op e) + k_no (k_op e) < k_dim (k_dst e) → nth (turn (k_fd e) n) (i - k_ni (k_op e) + k_no (k_op e)) = nth n (k_var (k_dst e) (k_fd e) (i - k_ni (k_op e) + k_no (k_op e)))
    have := length_turn (k_fd e) n
    --> this : (turn (k_fd e) n).length = n.length
    have l : min (k_pos e) (turn (k_fd e) n).length = k_pos e := by omega
    generalize turn _ n = m, nth n = f at *
    --> m : List ℕ;  f : ℕ → ℕ;  a : f 6 = 0
    --> this✝¹ : i < k_dim (k_dst e) → nth m i = f (k_var (k_dst e) (k_fd e) i)
    --> this✝ : i - k_ni (k_op e) + k_no (k_op e) < k_dim (k_dst e) → nth m (i - k_ni (k_op e) + k_no (k_op e)) = f (k_var (k_dst e) (k_fd e) (i - k_ni (k_op e) + k_no (k_op e)))
    --> this : m.length = n.length;  l : min (k_pos e) m.length = k_pos e
    --> ⊢ nth (List.take (k_pos e) m ++ o ++ List.drop (k_pos e + k_no (k_op e)) m) i = f … + …
    simp only [nth, List.getD_eq_getElem?_getD, List.getElem?_append, List.getElem?_take, List.getElem?_drop, List.length_append, List.length_take] at *
    --> b : o[2]?.getD 0 = 0;  this✝ : i < k_dim (k_dst e) → m[i]?.getD 0 = f (k_var (k_dst e) (k_fd e) i)
    --> this : i - k_ni (k_op e) + k_no (k_op e) < k_dim (k_dst e) → m[i - k_ni (k_op e) + k_no (k_op e)]?.getD 0 = f (k_var (k_dst e) (k_fd e) (i - k_ni (k_op e) + k_no (k_op e)))
    --> ⊢ (if i < min (k_pos e) m.length + o.length then if i < min (k_pos e) m.length then if i < k_pos e then m[i]? else none else o[i - min (k_pos e) m.length]? else m[k_pos e + k_no (k_op e) + (i - (min (k_pos e) m.length + o.length))]?).getD 0 = … + o[if … then i - k_pos e else 2]?.getD 0
    rw [l]
    --> ⊢ (if i < k_pos e + o.length then if i < k_pos e then if i < k_pos e then m[i]? else none else o[i - k_pos e]? else m[k_pos e + k_no (k_op e) + (i - (k_pos e + o.length))]?).getD 0 = …
    split_ifs <;> grind
  --> hj : ¬j < k_dim (k_src e)
  --> ⊢ nth (turn (k_fs e) (List.take (k_pos e) (turn (k_fd e) n) ++ o ++ List.drop (k_pos e + k_no (k_op e)) (turn (k_fd e) n))) j = nth n 6 + nth o 2
  · rw [a, b, nth_zero (by simp; /-> ⊢ min (k_pos e) n.length + (o.length + (n.length - (k_pos e + k_no (k_op e)))) ≤ j -/ omega)]

namespace Visit

variable (h : Visit s e n z)

include h

theorem fits : Fits (k_src e) (fed e n) :=
  have f (k) (hk : k < 6) := (h.2.lt _).trans_le (Edges.feed e h.1 k hk).1
  ⟨⟨h.2.small _, h.2.small _, h.2.small _, h.2.small _⟩, f 4 (by simp), f 5 (by simp)⟩

theorem small (k) : fed e n k < 64 := h.2.small _

theorem stage : e_from s (k_src e) < e_stages := by grind [e_from, h.2.1]

theorem block : ∃ c, Block (e_from s (k_src e)) (k_src e) (fed e n 5) c (home s e n) := ⟨_, (h.fits.block h.stage (Edges.typing e h.1).2.1).2⟩

theorem six : nth n 6 = 0 := nth_zero (by grind [Edges.typing e h.1, h.2.3])

theorem unfed (k) (hk : k < 6) : e_role e k = 2 ∨ fed e n k = 0 ∧ k < 3 := by
  have := Edges.feed e h.1 k hk
  --> this : e_count (k_dst e) (e_feed e k) ≤ e_nf (k_src e) k ∧ (k < 3 ∨ e_role e k = 2) ∧ (e_role e k = 2 ∨ e_feed e k = 6)
  grind [fed, h.six]

theorem field (k) (hk : k < 7) : e_desc (z % §19) (k + 1) = e_field s e (k + 1) := (ite_eq_one.1 h.3).2.2.2.1 k hk

theorem parts (x) (hx : x / 4096 = asked e n / 4096) : let p := e_desc (z % §19) 0; let q := e_perm (z % §19); let v := slot (k_dst e) n
    (p + x) / §19 % §19 = q 1 + (v 2 + 64 * v 3) ∧ (p + x) / §45 = q 2 + (v 4 + 64 * v 5) ∧ (p + x) % §19 = q 0 + x % 4096 ∧ (p % §19 + x % 4096) % §20 = q 0 + x % 4096 := by
  intro p q v
  --> p : ℕ;  q v : ℕ → ℕ
  --> ⊢ (p + x) / 524288 % 524288 = q 1 + (v 2 + 64 * v 3) ∧ (p + x) / 35184372088832 = q 2 + (v 4 + 64 * v 5) ∧ (p + x) % 524288 = q 0 + x % 4096 ∧ (p % 524288 + x % 4096) % 1048576 = q 0 + x % 4096
  have l (k i j) : q k ≤ 520192 ∧ v i + 64 * v j < 4096 := ⟨by simp only [q, e_perm]; omega, by have : v i < 64 ∧ v j < 64 := ⟨h.2.small _, h.2.small _⟩; /-> k i j : ℕ  ⊢ v i + 64 * v j < 4096 -/ omega⟩
  have := And.intro (l 0 0 1) (And.intro (l 1 2 3) (l 2 4 5))
  --> this : (q 0 ≤ 520192 ∧ v 0 + 64 * v 1 < 4096) ∧ (q 1 ≤ 520192 ∧ v 2 + 64 * v 3 < 4096) ∧ q 2 ≤ 520192 ∧ v 4 + 64 * v 5 < 4096
  have hp : p = q 0 + q 1 * _ + q 2 * _ := (ite_eq_one.1 h.3).2.2.1
  --> hp : p = q 0 + q 1 * 524288 + q 2 * 35184372088832
  rw [show asked e n = point v from rfl, point] at hx
  --> hx : x / 4096 = ((v 2 + 64 * v 3) * 524288 + (v 4 + 64 * v 5) * 35184372088832 + (v 0 + 64 * v 1)) / 4096
  clear_value p q v
  obtain ⟨r, hr, rfl⟩ : ∃ r < 4096, x = (v 2 + 64 * v 3) * §19 + (v 4 + 64 * v 5) * §45 + r := ⟨x % 4096, by omega⟩
  clear hx
  refine ⟨?_, ?_, ?_, ?_⟩ <;> omega

theorem key_eq : key (z % §19) (asked e n) = ∑ k ∈ range 8, nth n (e_keyed e k) * e_weight k + e_field s e 1 := by
  obtain ⟨-, -, -, -, t, -⟩ := ite_eq_one.1 h.3
  --> t : ∀ j < 6, (∑ k ∈ range 6, if e_var (k_dst e) k = j then e_T (e_perm (z % 524288) (k / 2) + 64 ^ (k % 2)) else 0) = e_total e j
  have o (j) (hj : 6 ≤ j) : nth n j = 0 := nth_zero (by grind [Edges.typing e h.1, h.2.3])
  have := sum_congr rfl fun j hj => congrArg (nth n j * ·) (t j (mem_range.1 hj))
  --> this : (∑ j ∈ range 6, nth n j * ∑ k ∈ range 6, if e_var (k_dst e) k = j then e_T (e_perm (z % 524288) (k / 2) + 64 ^ (k % 2)) else 0) = ∑ j ∈ range 6, nth n j * e_total e j
  simp only [e_total, sum_push _ _ _ _ _ o] at this
  --> this : ∑ k ∈ range 6, nth n (e_var (k_dst e) k) * … = ∑ k ∈ range 8, nth n (e_keyed e k) * e_weight k
  have p (k i j) := Edges.perm (k % 128) (by omega) _ (h.2.small i) _ (h.2.small j)
  --> p : ∀ (k i j : ℕ), e_T (k % 128 * 4096 + (nth n i + 64 * nth n j)) = nth n i * e_T (k % 128 * 4096 + 1) + nth n j * e_T (k % 128 * 4096 + 64)
  simp only [← this, key, outer, h.parts _ rfl, h.field 0 (by simp)]
  --> ⊢ e_T (e_perm (z % 524288) 1 + (slot (k_dst e) n 2 + 64 * slot (k_dst e) n 3)) + e_T (e_perm (z % 524288) 2 + (slot (k_dst e) n 4 + 64 * slot (k_dst e) n 5)) + e_field s e (0 + 1) + e_T (e_perm (z % 524288) 0 + asked e n % 4096) = ∑ k ∈ range 6, nth n (e_var (k_dst e) k) * e_T (e_perm (z % 524288) (k / 2) + 64 ^ (k % 2)) + e_field s e 1
  rw [show asked e n % 4096 = slot (k_dst e) n 0 + 64 * slot (k_dst e) n 1 by have := h.2.fits.1; rw [asked, point]; /-> this : slot (k_dst e) n 0 < 64 ∧ slot (k_dst e) n 1 < 64 ∧ slot (k_dst e) n 2 < 64 ∧ slot (k_dst e) n 3 < 64  ⊢ ((slot (k_dst e) n 2 + 64 * slot (k_dst e) n 3) * 524288 + (slot (k_dst e) n 4 + 64 * slot (k_dst e) n 5) * 35184372088832 + (slot (k_dst e) n 0 + 64 * slot (k_dst e) n 1)) % 4096 = … -/ omega]
  --> ⊢ … + e_T (e_perm (z % 524288) 0 + (slot (k_dst e) n 0 + 64 * slot (k_dst e) n 1)) = …
  simp [e_perm, p, slot, sum_range_succ]
  ring

theorem fields (hk : key (z % §19) (asked e n) = k) : blockOf k = home s e n ∧ k % §32 / §26 = fed e n 2 ∧ k % §26 =
    if e_mode e = 0 then e_RB (e_ord (k_src e)) + (fed e n 0 + 64 * fed e n 1) else
    if e_mode e = 1 then e_rowbase e + (fed e n 6 + 64 * fed e n 7) else fed e n 0 + 64 * fed e n 1 + 4096 * (fed e n 6 + 64 * fed e n 7) := by
  rw [home, up, blockOf]
  --> ⊢ child (e_T (k / 274877906944)) (k / 4294967296 % 64) = child (e_T (e_UB (e_from s (k_src e)) (k_src e) + (fed e n 4 + 64 * fed e n 5))) (fed e n 3) ∧ …
  generalize hl : (if e_mode e = 0 then _ else _) = l, hb : e_UB _ _ + _ = b
  --> l b : ℕ
  --> hl : (if e_mode e = 0 then e_RB (e_ord (k_src e)) + (fed e n 0 + 64 * fed e n 1) else if e_mode e = 1 then e_rowbase e + (fed e n 6 + 64 * fed e n 7) else fed e n 0 + 64 * fed e n 1 + 4096 * (fed e n 6 + 64 * fed e n 7)) = l
  --> hb : e_UB (e_from s (k_src e)) (k_src e) + (fed e n 4 + 64 * fed e n 5) = b
  --> ⊢ … = child (e_T b) (fed e n 3) ∧ … ∧ k % 67108864 = l
  have := And.intro h.fits.1 (And.intro (h.small 6) (h.small 7))
  --> this : (fed e n 0 < 64 ∧ fed e n 1 < 64 ∧ fed e n 2 < 64 ∧ fed e n 3 < 64) ∧ fed e n 6 < 64 ∧ fed e n 7 < 64
  have : l < §26 := by
    have := Layout.budget s h.2.1 _ (Edges.typing e h.1).2.1
    --> this : e_B s (k_src e) < 512 ∧ e_UB s (k_src e) + 4096 < 67108864 ∧ e_RB (e_ord (k_src e)) < 67108864 ∧ k_dim (k_src e) < 7
    have := And.intro Edges.rows (Edges.op e h.1)
    --> this : e_RB (e_orders + e_copies) < 67108864 ∧ (e_mode e = 0 ∨ e_copy e < e_copies ∧ e_wop (e_copy e) = k_op e)
    simp only [e_rowbase, e_RB] at *
    --> hl : (if e_mode e = 0 then (2048 + e_ord (k_src e)) * 4096 + (fed e n 0 + 64 * fed e n 1) else if e_mode e = 1 then (2048 + (e_orders + e_copy e)) * 4096 + (fed e n 6 + 64 * fed e n 7) else …) = l
    --> this✝ : e_B s (k_src e) < 512 ∧ e_UB s (k_src e) + 4096 < 67108864 ∧ (2048 + e_ord (k_src e)) * 4096 < 67108864 ∧ k_dim (k_src e) < 7
    --> this : (2048 + (e_orders + e_copies)) * 4096 < 67108864 ∧ …
    split_ifs at hl <;> omega
  have : k = l + §26 * fed e n 2 + §32 * fed e n 3 + §38 * b := by
    have o (m : e_mode e = 0) : e_feed e 6 = 6 ∧ e_feed e 7 = 6 := by clear * - m; grind [e_mode, e_feed, e_out]
    rw [← hk, h.key_eq, ← hl, ← hb]
    --> ⊢ ∑ k ∈ range 8, nth n (e_keyed e k) * e_weight k + e_field s e 1 = (if e_mode e = 0 then e_RB (e_ord (k_src e)) + (fed e n 0 + 64 * fed e n 1) else if e_mode e = 1 then e_rowbase e + (fed e n 6 + 64 * fed e n 7) else fed e n 0 + 64 * fed e n 1 + 4096 * (fed e n 6 + 64 * fed e n 7)) + 67108864 * fed e n 2 + 4294967296 * fed e n 3 + 274877906944 * (e_UB (e_from s (k_src e)) (k_src e) + (fed e n 4 + 64 * fed e n 5))
    have := h.six
    --> this : nth n 6 = 0
    clear * - o this
    split_ifs <;> simp [sum_range_succ, e_weight, e_field, e_keyed, fed, *] <;> ring
  clear hl hb hk
  refine ⟨congrArg₂ _ (congrArg _ ?_) ?_, ?_⟩ <;> omega

theorem win (k) (hk : k < 2) : nth ((Circ.edge e).out.win n) k = fed e n (k + 6) := by
  have := Edges.typing e h.1
  --> this : k_op e < k_ops ∧ k_src e < e_nodes ∧ k_pos e + k_ni (k_op e) ≤ k_dim (k_src e) ∧ k_dim (k_dst e) + k_ni (k_op e) = k_dim (k_src e) + k_no (k_op e) ∧ k_dim (k_dst e) < 7 ∧ k_ni (k_op e) < 3
  have := @nth_turn n _ (k_pos e + k) (k_fd e) h.2.3
  --> this : k_pos e + k < k_dim (k_dst e) → nth (turn (k_fd e) n) (k_pos e + k) = nth n (k_var (k_dst e) (k_fd e) (k_pos e + k))
  have := h.six
  --> this : nth n 6 = 0
  simp [fed, e_feed, e_out, Port.win, Circ.edge, Link.out, nth, List.getElem?_take] at *
  --> hk : k ≤ 1
  --> this✝ : k_pos e + k < k_dim (k_dst e) → (turn (k_fd e) n)[k_pos e + k]?.getD 0 = n[k_var (k_dst e) (k_fd e) (k_pos e + k)]?.getD 0
  --> this : n[6]?.getD 0 = 0
  --> ⊢ (if k < k_no (k_op e) then (turn (k_fd e) n)[k_pos e + k]? else none).getD 0 = n[if k < k_no (k_op e) then k_var (k_dst e) (k_fd e) (k_pos e + k) else 6]?.getD 0
  grind

theorem copy (m : e_mode e ≠ 0) : e_wop (e_copy e) = k_op e ∧ 14564 ≤ chunk e n ∧ chunk e n < (if e_wlen (e_copy e) = 0 then §18 else §26) ∧
    ∀ k < e_chunks (e_copy e), e_WI (chunk e n + k) = row e n + (e_copy e * 2304 + k * 36) * §32 := by
  obtain ⟨c, o⟩ := (Edges.op e h.1).resolve_left m
  --> c : e_copy e < e_copies;  o : e_wop (e_copy e) = k_op e
  have r := (ite_eq_one.1 h.3).2.2.2.2.2.resolve_left m _ (h.small 7)
  --> r : e_top (e_tb (k_dst e) (e_feed e 6)) (e_B s (k_dst e) - e_level (e_tb (k_dst e) (e_feed e 7)) (fed e n 7)) ≤ e_rows (e_copy e) (fed e n 7)
  rw [row, ← o]
  --> ⊢ e_wop (e_copy e) = e_wop (e_copy e) ∧ 14564 ≤ chunk e n ∧ … ∧ ∀ k < e_chunks (e_copy e), e_WI (chunk e n + k) = e_row (e_wop (e_copy e)) (fed e n 6 + 64 * fed e n 7) + …
  refine ⟨rfl, ite_eq_one.1 (Edges.copy _ c _ (h.small 7) _ ?_)⟩
  --> ⊢ fed e n 6 < e_rows (e_copy e) (fed e n 7)
  have t := Edges.typing e h.1
  --> t : k_op e < k_ops ∧ k_src e < e_nodes ∧ k_pos e + k_ni (k_op e) ≤ k_dim (k_src e) ∧ k_dim (k_dst e) + k_ni (k_op e) = k_dim (k_src e) + k_no (k_op e) ∧ k_dim (k_dst e) < 7 ∧ k_ni (k_op e) < 3
  have l : ∑ k ∈ range 2, e_level (e_tb (k_dst e) (e_out e k)) (nth n (e_out e k)) * 1 < e_B s (k_dst e) := by
    rw [← sum_push _ _ (fun j => e_level (e_tb (k_dst e) j) (nth n j)) _ (k_dim (k_dst e)) fun j hj => by
      --> j : ℕ;  hj : k_dim (k_dst e) ≤ j  ⊢ e_level (e_tb (k_dst e) j) (nth n j) = 0
      simp [e_tb, hj.not_gt, nth_zero (h.2.3.trans_le hj), Layout.zero]]
    --> ⊢ (∑ j ∈ range (k_dim (k_dst e)), e_level (e_tb (k_dst e) j) (nth n j) * ∑ k ∈ range 2, if e_out e k = j then 1 else 0) < e_B s (k_dst e)
    refine (sum_le_sum fun j hj => ?_).trans_lt h.2.4
    --> j : ℕ;  hj : j ∈ range (k_dim (k_dst e))  ⊢ (… * …) ≤ e_level (e_tab (k_dst e) j) (nth n j)
    rw [e_tb, if_pos (mem_range.1 hj), sum_range_succ, sum_range_one]
    --> ⊢ … * ((if e_out e 0 = j then 1 else 0) + if e_out e 1 = j then 1 else 0) ≤ e_level (e_tab (k_dst e) j) (nth n j)
    exact mul_le_of_le_one_right' (by grind [e_out, k_var])
  rw [sum_range_succ, sum_range_one, mul_one, mul_one] at l
  --> l : e_level (e_tb (k_dst e) (e_out e 0)) (nth n (e_out e 0)) + e_level (e_tb (k_dst e) (e_out e 1)) (nth n (e_out e 1)) < e_B s (k_dst e)
  exact ((lt_top h.2.2 (Nat.sub_lt_of_lt (Layout.budget s h.2.1 _ h.2.2).1)).1 (Nat.lt_sub_of_add_lt l)).1.trans_le r

theorem addr_eq {i} (hi : i < 64 ^ k_ni (k_op e)) :
    addr (e_from s (k_src e)) (k_src e) ((Circ.edge e).inp.glue ((Circ.edge e).out.spec n) ([i % 64, i / 64].take (k_ni (k_op e)))) = tap s e n i := by
  obtain ⟨-, v, a, b, -, c⟩ := Edges.typing e h.1
  --> v : k_src e < e_nodes;  a : k_pos e + k_ni (k_op e) ≤ k_dim (k_src e)
  --> b : k_dim (k_dst e) + k_ni (k_op e) = k_dim (k_src e) + k_no (k_op e);  c : k_ni (k_op e) < 3
  generalize hm : Port.glue _ _ _ = m
  --> m : List ℕ
  --> hm : (Circ.edge e).inp.glue ((Circ.edge e).out.spec n) (List.take (k_ni (k_op e)) [i % 64, i / 64]) = m
  --> ⊢ addr (e_from s (k_src e)) (k_src e) m = tap s e n i
  have l : i < 4096 := hi.trans_le (Nat.pow_le_pow_right (j := 2) (by simp) (by omega))
  have q (k) (hk : k < 6) : slot (k_src e) m k = moved e n i k := by
    rw [slot, ← hm, nth_glue h.1 h.2.3 (by simp; omega), moved, ← e_role]
    --> ⊢ nth n (e_pull e (e_var (k_src e) k)) + nth (List.take (k_ni (k_op e)) [i % 64, i / 64]) (e_role e k) = fed e n k + if e_role e k = 0 then i % 64 else if e_role e k = 1 then i / 64 else 0
    rcases e_role e k with _ | _ | _ <;> interval_cases k_ni (k_op e) <;> simp [nth, fed, e_feed, hk] <;> omega
  have z (k) (hk : 3 ≤ k ∧ k < 6) : moved e n i k = fed e n k := by grind [moved, h.unfed k hk.2]
  have y (k) (hk : k < 6) : moved e n i k < 64 := by grind [moved, h.unfed k hk, h.small k]
  rw [Fits.addr (by simp [q, Fits, z, y, h.small, h.fits.2]) h.stage v]
  --> ⊢ spot (k_src e) (up (e_from s (k_src e)) (k_src e) (slot (k_src e) m)) (slot (k_src e) m 2) (slot (k_src e) m 0 + 64 * slot (k_src e) m 1) = tap s e n i
  · simp [q, tap, home, up, z]
  --> ⊢ m.length = k_dim (k_src e)
  · simp [← hm, Port.spec, Circ.edge, Link.out, h.2.3]
    --> ⊢ min (k_pos e) (k_dim (k_dst e)) + (k_dim (k_dst e) - (k_pos e + k_no (k_op e))) + min (k_ni (k_op e)) 2 = k_dim (k_src e)
    omega

theorem flow_eq {R : Type} [Field R] (W T : ℕ → R) :
    flow W (fun m => T (addr (e_from s (k_src e)) (k_src e) m)) e ((Circ.edge e).out.spec n) ((Circ.edge e).out.win n) =
    ∑ i ∈ range (64 ^ k_ni (k_op e)), (if e_mode e = 0 then 1 else W (row e n + e_col (k_op e) i)) * T (tap s e n i) := by
  have c := (Edges.typing e h.1).2.2.2.2.2
  --> c : k_ni (k_op e) < 3
  have m : e_mode e = 0 ↔ e_width (k_op e) = 0 := by grind [e_mode, e_width]
  simp only [show (Circ.edge e).inp.k = k_ni (k_op e) from rfl, flow, m, h.win 0 two_pos, h.win 1 one_lt_two, Slice.fibre, mul_ite, mul_zero, ← sum_filter]
  split
  --> h✝ : e_width (k_op e) = 0
  --> ⊢ T (addr (e_from s (k_src e)) (k_src e) ((Circ.edge e).inp.glue ((Circ.edge e).out.spec n) [])) = ∑ x ∈ range (64 ^ k_ni (k_op e)), 1 * T (tap s e n x)
  · have := h.addr_eq (i := 0)
    --> this : 0 < 64 ^ k_ni (k_op e) → addr (e_from s (k_src e)) (k_src e) ((Circ.edge e).inp.glue ((Circ.edge e).out.spec n) (List.take (k_ni (k_op e)) [0 % 64, 0 / 64])) = tap s e n 0
    simp_all [e_width]
  --> h✝ : ¬e_width (k_op e) = 0
  --> ⊢ ∑ a ∈ range 4096 with (0 < k_ni (k_op e) ∨ a % 64 = 0) ∧ (1 < k_ni (k_op e) ∨ a / 64 = 0), W (e_row (k_op e) (fed e n (0 + 6) + 64 * fed e n (1 + 6)) + e_col (k_op e) a) * T (addr (e_from s (k_src e)) (k_src e) ((Circ.edge e).inp.glue ((Circ.edge e).out.spec n) (List.take (k_ni (k_op e)) [a % 64, a / 64]))) = ∑ x ∈ range (64 ^ k_ni (k_op e)), W (row e n + e_col (k_op e) x) * T (tap s e n x)
  · refine sum_congr (ext fun i => ?_) fun i hi => by rw [h.addr_eq (mem_range.1 hi), row]
    --> i : ℕ  ⊢ i ∈ {a ∈ range 4096 | …} ↔ i ∈ range (64 ^ k_ni (k_op e))
    interval_cases k_ni (k_op e) <;> simp <;> omega

end Visit

end

end Gen
end

section -- Gen.Dot
namespace Gen

open Numerics Finset Circ Res

set_option maxHeartbeats 100000

noncomputable section

/-- `G` groups of `e_W` from `b` on hold the weights `w`. -/
structure Row (P b G : ℕ) (w : ℕ → ℕ) : Prop where
  lt : ∀ t, w t < §30
  word : ∀ g < G, ∀ k < 8, e_W P (b + 9 * g + k) = w (2 * (8 * g + k) + 1) + w (2 * (8 * g + k)) * §33
  fix : ∀ g < G, (e_W P (b + 9 * g + 8) : ZMod P) = -∑ k ∈ range 8, (w (2 * (8 * g + k)) * w (2 * (8 * g + k) + 1) : ZMod P)

variable {s e z P a b G t f : ℕ} {n : List ℕ} {T W : ℕ → ℕ}

theorem unpack (h : a < §32) (b) : (a + b * §33) % §32 = a ∧ (a + b * §33) / §33 = b := by omega

theorem unpack' (h : a < §30) (b) : (a + b * §33) % §32 = a ∧ (a + b * §33) / §33 = b := by omega

theorem low32 (h : a < §30) : a % §32 = a := by omega

theorem mod_small (a P) [Good P] : a % P < §30 := (mod_lt a P).trans Good.lt

theorem half_pack (ha : a < §30) (hb : b < §30) (i) : e_half (a + b * §33) i = if i % 2 = 0 then a else b := by
  unfold e_half; /-> ⊢ (if i % 2 = 0 then a + b * 8589934592 else (a + b * 8589934592) / 8589934592) % 1073741824 = if i % 2 = 0 then a else b -/ split <;> omega

theorem fold44 [Good P] (t) : ((t % §44 + t / §44 * (e_c44 P % §32) : ℕ) : ZMod P) = t := by
  rw [e_c44, low32 (mod_small ..), Nat.cast_add, Nat.cast_mul, ZMod.natCast_mod, ← Nat.cast_mul, ← Nat.cast_add, Nat.mod_add_div']

theorem cast_neg [Good P] (a) : ((P - a % P : ℕ) : ZMod P) = -a := by simp [(mod_lt a P).le]

theorem sum_chunks {M : Type} [AddCommMonoid M] {m n b} {c : ℕ → ℕ} {F : ℕ → M} {G : ℕ → ℕ → M} (h : n ≤ b * m) (e : ∀ g < m, c g = min b (n - b * g))
    (H : ∀ g, ∀ k < b, b * g + k < n → G g k = F (b * g + k)) : ∑ g ∈ range m, ∑ k ∈ range (c g), G g k = ∑ k ∈ range n, F k := by
  rw [← min_eq_right h]
  --> ⊢ ∑ g ∈ range m, ∑ k ∈ range (c g), G g k = ∑ k ∈ range (min (b * m) n), F k
  clear h
  induction m with
  --> e : ∀ g < 0, c g = min b (n - b * g)
  --> ⊢ ∑ g ∈ range 0, ∑ k ∈ range (c g), G g k = ∑ k ∈ range (min (b * 0) n), F k
  | zero => simp
  | succ m ih =>
    --> ih : (∀ g < m, c g = min b (n - b * g)) → ∑ g ∈ range m, ∑ k ∈ range (c g), G g k = ∑ k ∈ range (min (b * m) n), F k
    --> e : ∀ g < m + 1, c g = min b (n - b * g)
    --> ⊢ ∑ g ∈ range (m + 1), ∑ k ∈ range (c g), G g k = ∑ k ∈ range (min (b * (m + 1)) n), F k
    rw [sum_range_succ, ih fun g _ => e g (by omega), e m (by simp), show min (b * (m + 1)) n = min (b * m) n + min b (n - b * m) by rw [mul_add]; omega, sum_range_add]
    --> ⊢ ∑ k ∈ range (min (b * m) n), F k + ∑ k ∈ range (min b (n - b * m)), G m k = ∑ x ∈ range (min (b * m) n), F x + ∑ x ∈ range (min b (n - b * m)), F (min (b * m) n + x)
    refine congrArg _ (sum_congr rfl fun k hk => ?_)
    --> k : ℕ;  hk : k ∈ range (min b (n - b * m))  ⊢ G m k = F (min (b * m) n + k)
    rw [mem_range] at hk
    --> hk : k < min b (n - b * m)
    rw [H, min_eq_left] <;> omega

theorem sum_blocks {M : Type} [AddCommMonoid M] (k m : ℕ) (f : ℕ → M) : ∑ i ∈ range (k * m), f i = ∑ g ∈ range m, ∑ j ∈ range k, f (k * g + j) := by
  induction m <;> simp [Nat.mul_succ, sum_range_add, *]

theorem sum_sevens {M : Type} [AddCommMonoid M] {n} {F : ℕ → M} {G : ℕ → ℕ → M} (h : n < 49) (H : ∀ g, ∀ k < 7, 7 * g + k < n → G g k = F (7 * g + k)) :
    ∑ g ∈ range ((n * 37 / 256 % 8 + 1) % 8), ∑ k ∈ range (if g < n * 37 / 256 % 8 then 7 else (n + n * 37 / 256 % 8) % 8), G g k = ∑ k ∈ range n, F k := by
  rw [(by decide : ∀ n < 49, n * 37 / 256 % 8 = n / 7) n h, Nat.mod_eq_of_lt (by omega)]
  --> ⊢ ∑ g ∈ range (n / 7 + 1), ∑ k ∈ range (if g < n / 7 then 7 else (n + n / 7) % 8), G g k = ∑ k ∈ range n, F k
  exact sum_chunks (by omega) (fun _ _ => by split <;> omega) H

theorem row_zero [Edges] : Row P e_blank 256 0 := by
  have := Edges.blank
  --> this : e_E ≤ e_blank
  unfold e_blank at *
  --> this : e_E ≤ 520192  ⊢ Row P 520192 256 0
  refine ⟨by simp, fun g _ k _ => ?_, fun g _ => ?_⟩ <;> simp only [e_W] <;> rw [if_pos (by omega), e_factor, if_neg (by omega)] <;> simp

def weight (P e : ℕ) (n : List ℕ) (t : ℕ) : ℕ := load (e_WP P) (row e n + e_col (k_op e) (e_input (e_copy e) t))

theorem Visit.rowOK [Edges] [Good P] (h : Visit s e n z) (m : e_mode e ≠ 0) :
    (e_wlen (e_copy e) = 0 → ∀ k < 36, e_W P (chunk e n * 36 + k) = weight P e n (2 * k + 1) + weight P e n (2 * k) * §33) ∧
    (e_wlen (e_copy e) ≠ 0 → Row P (chunk e n * 36) (4 * e_chunks (e_copy e)) (weight P e n)) := by
  obtain ⟨o, l, -, h⟩ := h.copy m
  --> o : e_wop (e_copy e) = k_op e;  l : 14564 ≤ chunk e n
  --> h : ∀ k < e_chunks (e_copy e), e_WI (chunk e n + k) = row e n + (e_copy e * 2304 + k * 36) * 4294967296
  have r : row e n < §32 := Nat.mod_lt _ (by simp)
  unfold weight
  --> ⊢ (e_wlen (e_copy e) = 0 → ∀ k < 36, e_W P (chunk e n * 36 + k) = load (e_WP P) (row e n + e_col (k_op e) (e_input (e_copy e) (2 * k + 1))) + load (e_WP P) (row e n + e_col (k_op e) (e_input (e_copy e) (2 * k))) * 8589934592) ∧ (e_wlen (e_copy e) ≠ 0 → Row P (chunk e n * 36) (4 * e_chunks (e_copy e)) fun t => load (e_WP P) (row e n + e_col (k_op e) (e_input (e_copy e) t)))
  rw [← o]
  --> ⊢ (e_wlen (e_copy e) = 0 → ∀ k < 36, e_W P (chunk e n * 36 + k) = load (e_WP P) (row e n + e_col (e_wop (e_copy e)) (e_input (e_copy e) (2 * k + 1))) + load (e_WP P) (row e n + e_col (e_wop (e_copy e)) (e_input (e_copy e) (2 * k))) * 8589934592) ∧ (e_wlen (e_copy e) ≠ 0 → Row P (chunk e n * 36) (4 * e_chunks (e_copy e)) fun t => load (e_WP P) (row e n + e_col (e_wop (e_copy e)) (e_input (e_copy e) t)))
  generalize e_copy e = c, chunk e n = R, row e n = b at *
  --> c R b : ℕ;  o : e_wop c = k_op e;  l : 14564 ≤ R
  --> h : ∀ k < e_chunks c, e_WI (R + k) = b + (c * 2304 + k * 36) * 4294967296;  r : b < 4294967296
  --> ⊢ (e_wlen c = 0 → ∀ k < 36, e_W P (R * 36 + k) = load (e_WP P) (b + e_col (e_wop c) (e_input c (2 * k + 1))) + load (e_WP P) (b + e_col (e_wop c) (e_input c (2 * k))) * 8589934592) ∧ (e_wlen c ≠ 0 → Row P (R * 36) (4 * e_chunks c) fun t => load (e_WP P) (b + e_col (e_wop c) (e_input c t)))
  have : 0 < e_chunks c ∧ e_chunks c ≤ 64 := by unfold e_chunks; /-> ⊢ 0 < (e_wlen c - 1) / 64 % 64 + 1 ∧ (e_wlen c - 1) / 64 % 64 + 1 ≤ 64 -/ omega
  have col (i) : e_col (e_wop c) i < §16 := Nat.mod_lt _ (by simp)
  have y (k) (hk : k < 36 * e_chunks c) : ¬R * 36 + k < §19 ∧ e_WI ((R * 36 + k) / 36) % §32 = b ∧
      e_WI ((R * 36 + k) / 36) / §32 + (R * 36 + k) % 36 = c * 2304 + k ∧ (c * 2304 + k) / 2304 = c ∧ (c * 2304 + k) % 2304 = k := by
    rw [show (R * 36 + k) / 36 = R + k / 36 by omega, h _ (by omega)]
    --> ⊢ ¬R * 36 + k < 524288 ∧ (b + (c * 2304 + k / 36 * 36) * 4294967296) % 4294967296 = b ∧ (b + (c * 2304 + k / 36 * 36) * 4294967296) / 4294967296 + (R * 36 + k) % 36 = c * 2304 + k ∧ …
    omega
  have u {x y} (_ : x < §16) (_ : y < §16) : x + y * §16 < §32 ∧ (x + y * §16) % §16 = x ∧ (x + y * §16) / §16 = y := by omega
  refine ⟨fun w k hk => by simp only [e_W, y k (by omega), e_columns, w, e_cols, u (col _) (col _), load, ↓reduceIte], fun w => ?_⟩
  --> w : e_wlen c ≠ 0
  --> ⊢ Row P (R * 36) (4 * e_chunks c) fun t => load (e_WP P) (b + e_col (e_wop c) (e_input c t))
  have x (g) (hg : g < 4 * e_chunks c) (k) (hk : k < 8) : e_columns (c * 2304 + (9 * g + k)) = e_cols c (8 * g + k) := by
    simp only [e_columns, y (9 * g + k) (by omega), if_neg w]
    --> ⊢ (if (c * 2304 + (9 * g + k)) % 9 = 8 then 4294967296 else e_cols c (9 * g + k - (9 * g + k) / 9)) = e_cols c (8 * g + k)
    exact (if_neg (by omega)).trans (congrArg _ (by omega))
  refine ⟨fun _ => load_lt .., fun g hg k hk => ?_, fun g hg => ?_⟩
  --> g : ℕ;  hg : g < 4 * e_chunks c;  k : ℕ;  hk : k < 8
  --> ⊢ e_W P (R * 36 + 9 * g + k) = load (e_WP P) (b + e_col (e_wop c) (e_input c (2 * (8 * g + k) + 1))) + load (e_WP P) (b + e_col (e_wop c) (e_input c (2 * (8 * g + k)))) * 8589934592
  · simp only [add_assoc, e_W, y (9 * g + k) (by omega), x g hg k hk, e_cols, u (col _) (col _), load, ↓reduceIte]
  --> g : ℕ;  hg : g < 4 * e_chunks c
  --> ⊢ ↑(e_W P (R * 36 + 9 * g + 8)) = -∑ k ∈ range 8, ↑(load (e_WP P) (b + e_col (e_wop c) (e_input c (2 * (8 * g + k))))) * ↑(load (e_WP P) (b + e_col (e_wop c) (e_input c (2 * (8 * g + k) + 1))))
  have y := y (9 * g + 8) (by omega)
  --> y : ¬R * 36 + (9 * g + 8) < 524288 ∧ e_WI ((R * 36 + (9 * g + 8)) / 36) % 4294967296 = b ∧ e_WI ((R * 36 + (9 * g + 8)) / 36) / 4294967296 + (R * 36 + (9 * g + 8)) % 36 = c * 2304 + (9 * g + 8) ∧ (c * 2304 + (9 * g + 8)) / 2304 = c ∧ (c * 2304 + (9 * g + 8)) % 2304 = 9 * g + 8
  have : e_columns (c * 2304 + (9 * g + 8)) = §32 := by rw [e_columns, y.2.2.2.1, if_neg w, if_pos (by clear * -; /-> ⊢ (c * 2304 + (9 * g + 8)) % 9 = 8 -/ omega)]
  simp +contextual only [add_assoc, e_W, y, this, lt_irrefl, ↓reduceIte, show ∀ k, c * 2304 + (9 * g + 8) - 8 + k = c * 2304 + (9 * g + k) by clear * -; omega,
    fun k hk => x g hg k (mem_range.1 hk), e_cols, u (col _) (col _), load, cast_neg, Nat.cast_sum, Nat.cast_mul]

theorem two_eq (ha : e_product a < §62) (hb : e_product b < §62) : e_two a b = e_product a + e_product b := by
  simp only [e_two, mul_comm (_ % _), ← e_product.eq_1]; /-> ⊢ 18446744073709551615 - (18446744073709551615 - e_product a - e_product b) = e_product a + e_product b -/ omega

theorem Row.product (h : Row P b G W) (hT : Masked t T) (x) {g} (hg : g < G) (k) (hk : k < 8) :
    e_product (T (x + 8 * g + k) + e_W P (b + 9 * g + k)) < §62 ∧ e_product (T (x + 8 * g + k) + e_W P (b + 9 * g + k)) =
    (load T (2 * x + (2 * (8 * g + k) + 1)) + W (2 * (8 * g + k))) * (load T (2 * x + 2 * (8 * g + k)) + W (2 * (8 * g + k) + 1)) := by
  have l (i j) := Nat.add_lt_add (load_lt T i) (h.lt j)
  --> l : ∀ (i j : ℕ), load T i + W j < 1073741824 + 1073741824
  rw [hT.word, h.word g hg k hk, add_add_add_comm, ← add_mul, add_assoc x, mul_add 2 x, add_assoc (2 * x)]
  --> ⊢ e_product (load T (2 * x + 2 * (8 * g + k)) + W (2 * (8 * g + k) + 1) + … * 8589934592) < 4611686018427387904 ∧ e_product (load T (2 * x + 2 * (8 * g + k)) + W (2 * (8 * g + k) + 1) + (load T (2 * x + (2 * (8 * g + k) + 1)) + W (2 * (8 * g + k))) * 8589934592) = (load T (2 * x + (2 * (8 * g + k) + 1)) + W (2 * (8 * g + k))) * …
  simp only [e_product, unpack ((l _ _).trans (by simp)), and_true]
  --> ⊢ … < 4611686018427387904
  exact (Nat.mul_lt_mul'' (l ..) (l ..)).trans_le (by simp)

variable [Good P]

abbrev part (P T) := Inner.e_part (e_W P) T (e_c44 P) e_two

abbrev dot (P T) := Inner.e_dot (part P T)

def wino (P : ℕ) (W T : ℕ → ℕ) (x N k : ℕ) : ZMod P :=
  let y j : ZMod P := load T (2 * x + (2 * k + j))
  ∑ j ∈ range 2, W (2 * k + j) * y j + if k < N / 8 * 8 then y 0 * y 1 else 0

theorem Row.part_eq (h : Row P b G W) (hT : Masked t T) {x N y} (l : N ≤ 8 * G) (i)
    (e : y % §32 / 2 = x + 384 * i ∧ f % §32 = b + 432 * i ∧ (16385 - y / §50) / 2 % 512 = min 384 (N - 384 * i)) (a) :
    part P T y f a = a + ∑ k ∈ range (min 384 (N - 384 * i)), wino P W T x N (384 * i + k) := by
  obtain ⟨m, r, hr, hm⟩ : ∃ m, ∃ r < 8, min 384 (N - 384 * i) = 8 * m + r := ⟨_, _, Nat.mod_lt _ (by simp), (Nat.div_add_mod ..).symm⟩
  have n := e.2.2.trans hm
  --> n : (16385 - y / 1125899906842624) / 2 % 512 = 8 * m + r
  simp only [Inner.e_part, e.1, e.2.1, n, show (8 * m + r) / 8 = m ∧ (8 * m + r) % 8 = r ∧ m * 8 % 512 = 8 * m ∧ m * 9 % 1024 = 9 * m by clear * - hr hm; omega]
  clear e n
  rw [Nat.cast_add, Nat.cast_add, hm, sum_range_add _ (8 * m), add_left_comm (_ : ZMod P), sum_blocks]
  simp only [Nat.cast_sum, fold44]
  refine congrArg _ (congrArg₂ _ (sum_sevens (by omega) fun j k hk hg => ?_) (sum_congr rfl fun k hk => ?_))
  --> j k : ℕ;  hk : k < 7;  hg : 7 * j + k < m  ⊢ (long)
  · obtain ⟨g, e⟩ : ∃ g, g = 48 * i + 7 * j + k := ⟨_, rfl⟩
    have u := (by decide : ∀ j < 7, ∀ k < 7, (j % 8 * 56 + 7) % 512 + 8 * k % 64 = 56 * j + 8 * k + 7 ∧ (j % 8 * 63 + 8) % 512 + 9 * k % 64 = 63 * j + 9 * k + 8) j (by omega) k hk
    --> u : (j % 8 * 56 + 7) % 512 + 8 * k % 64 = 56 * j + 8 * k + 7 ∧ (j % 8 * 63 + 8) % 512 + 9 * k % 64 = 63 * j + 9 * k + 8
    --> ⊢ (long)
    rw [add_assoc (x + _), add_assoc (b + _), u.1, u.2]
    clear u
    rw [show x + 384 * i + (56 * j + 8 * k + 7) = x + 8 * g + 7 by omega, show b + 432 * i + (63 * j + 9 * k + 8) = b + 9 * g + 8 by omega, Nat.cast_add, h.fix _ (by omega)]
    have p := h.product hT x (g := g) (by omega)
    --> p : ∀ k < 8, e_product (T (x + 8 * g + k) + e_W P (b + 9 * g + k)) < 4611686018427387904 ∧ e_product (T (x + 8 * g + k) + e_W P (b + 9 * g + k)) = (load T (2 * x + (2 * (8 * g + k) + 1)) + W (2 * (8 * g + k))) * (load T (2 * x + 2 * (8 * g + k)) + W (2 * (8 * g + k) + 1))
    --> ⊢ (long)
    simp (disch := decide) only [Nat.add_sub_assoc, Nat.reduceSub, fun i j a b => two_eq (p i a).1 (p j b).1, fun i a => (p i a).2, -Nat.reduceSubDiff]
    have u (r) (hr : r ∈ range 8) : 384 * i + (8 * (7 * j + k) + r) = 8 * g + r ∧ 8 * g + r < N / 8 * 8 := by rw [mem_range] at hr; /-> hr : r < 8 -/ omega
    simp +contextual only [u, wino, if_true]
    simp only [sum_range_succ, sum_range_zero, add_zero]
    push_cast
    ring
  --> k : ℕ;  hk : k ∈ range r
  --> ⊢ ↑(T (x + 384 * i + 8 * m + k % 8) / 8589934592 * (e_W P (b + 432 * i + 9 * m + k % 8) % 4294967296) + T (x + 384 * i + 8 * m + k % 8) % 4294967296 * (e_W P (b + 432 * i + 9 * m + k % 8) / 8589934592)) = wino P W T x N (384 * i + (8 * m + k))
  · rw [mem_range] at hk
    --> hk : k < r
    rw [show x + 384 * i + 8 * m + k % 8 = x + (384 * i + (8 * m + k)) by omega, show b + 432 * i + 9 * m + k % 8 = b + 9 * (48 * i + m) + k by omega,
      hT.word, h.word _ (by omega) k (by omega), wino, if_neg (by omega)]
    simp only [unpack' (load_lt ..), unpack' (h.lt _)]
    --> ⊢ ↑(load T (2 * (x + (384 * i + (8 * m + k))) + 1) * W (2 * (8 * (48 * i + m) + k) + 1) + load T (2 * (x + (384 * i + (8 * m + k)))) * W (2 * (8 * (48 * i + m) + k))) = ∑ x_1 ∈ range 2, ↑(W (2 * (384 * i + (8 * m + k)) + x_1)) * ↑(load T (2 * x + (2 * (384 * i + (8 * m + k)) + x_1))) + 0
    simp [sum_range_succ]
    --> ⊢ ↑(load T …) * ↑(W (2 * (8 * (48 * i + m) + k) + 1)) + ↑(load T (2 * (x + (384 * i + (8 * m + k))))) * ↑(W (2 * (8 * (48 * i + m) + k))) = ↑(W (2 * (384 * i + (8 * m + k)))) * ↑(load T (2 * x + 2 * (384 * i + (8 * m + k)))) + ↑(W (2 * (384 * i + (8 * m + k)) + 1)) * ↑(load T (2 * x + (2 * (384 * i + (8 * m + k)) + 1)))
    ring_nf

theorem Row.dot_eq (h : Row P b G W) (hT : Masked t T) {x N y} (l : N ≤ 8 * G) (e : y % §32 = 2 * x ∧ (8193 - y / §50) / 2 = N ∧ y / §50 ≤ 8192)
    (hb : b + 4096 < §32 ∧ 2 * x + 4096 < §32 ∧ N ≤ 2048) (a) : dot P T y b a = a + ∑ k ∈ range N, wino P W T x N k := by
  have p (i v) (q : i < 6 ∧ v % §32 = b + 432 * i) := h.part_eq (x := x) (y := e_cap y i) (f := v) hT l i (by
    --> i v : ℕ;  q : i < 6 ∧ v % 4294967296 = b + 432 * i
    --> ⊢ e_cap y i % 4294967296 / 2 = x + 384 * i ∧ v % 4294967296 = b + 432 * i ∧ (16385 - e_cap y i / 1125899906842624) / 2 % 512 = min 384 (N - 384 * i)
    have u {a} (l : a < §32) (b) : (a + b * §50) % §32 = a ∧ (a + b * §50) / §50 = b := by clear * - l; omega
    simp only [e_cap.eq, e.1, q.2, true_and, u (a := 2 * x + 768 * i) (by omega)]
    --> ⊢ (2 * x + 768 * i) / 2 = x + 384 * i ∧ (16385 - min (max (y / 1125899906842624 + 768 * i) 7424) 8192) / 2 % 512 = min 384 (N - 384 * i)
    omega)
  --> p : ∀ (i v : ℕ), i < 6 ∧ v % 4294967296 = b + 432 * i → ∀ (a : ℕ), ↑(part P T (e_cap y i) v a) = ↑a + ∑ k ∈ range (min 384 (N - 384 * i)), wino P W T x N (384 * i + k)
  rw [← sum_chunks (m := 6) (b := 384) (n := N) (by omega) (fun _ _ => rfl) fun _ _ _ _ => rfl]
  --> ⊢ ↑(dot P T y b a) = ↑a + ∑ g ∈ range 6, ∑ k ∈ range (min 384 (N - 384 * g)), wino P W T x N (384 * g + k)
  have z (i) (h : N ≤ 384 * i) (F : ℕ → ZMod P) : ∑ k ∈ range (min 384 (N - 384 * i)), F k = 0 := by simp [h]
  have q (o : 8358680908399640576 ≤ y) := h.part_eq (x := x) (y := y) (f := b) hT l 0 (by omega)
  --> q : 8358680908399640576 ≤ y → ∀ (a : ℕ), ↑(part P T y b a) = ↑a + ∑ k ∈ range (min 384 (N - 384 * 0)), wino P W T x N (384 * 0 + k)
  simp only [Inner.e_dot, sum_range_succ, sum_range_zero]
  generalize part P T = F at *
  --> F : ℕ → ℕ → ℕ → ℕ;  p : ∀ (i v : ℕ), … → ∀ (a : ℕ), ↑(F (e_cap y i) v a) = …
  --> q : 8358680908399640576 ≤ y → ∀ (a : ℕ), ↑(F y b a) = …  ⊢ (long)
  split_ifs <;> [rw [q, z 1, z 2, z 3, z 4, z 5]; rw [p 1, p 0, z 2, z 3, z 4, z 5]; rw [p 1, p 0, p 5, p 4, p 3, p 2]] <;> first | ring1 | omega

theorem Row.full (h : Row P b G W) [Edges] (hT : Masked t T) (ha : f / 2 - a = 0 → e_T f = §63) (hb : b + 4096 < §32) (e : e_T f % §32 % 2 = 0 ∧ e_T f % §32 < 4294963200)
    (hG : 8192 - e_T f / §50 ≤ 16 * G ∧ G ≤ 256 ∧ e_T f / §50 ≤ 8192) : dot P T (e_T f) b (e_half (Inner.e_C a (dot P T) P (f / 2 - a)) f) =
    ∑ r ∈ range (2 * ((8193 - e_T f / §50) / 2)), (W r * load T (e_T f % §32 + r) : ZMod P) := by
  obtain ⟨x, hx, e⟩ : ∃ x, 2 * x + 4096 < §32 ∧ e_T f % §32 = 2 * x := ⟨e_T f % §32 / 2, by omega⟩
  obtain ⟨N, hN, l⟩ : ∃ N, (8193 - e_T f / §50) / 2 = N ∧ N ≤ 2048 ∧ N ≤ 8 * G := ⟨_, rfl, by omega⟩
  have c (j) : (e_half (Inner.e_C a (dot P T) P j) f : ZMod P) = -dot P T (e_groups a j (f % 2)) e_blank 0 := by
    rw [Inner.e_C, e_negate.eq, half_pack (Nat.sub_lt_of_lt Good.lt) (Nat.sub_lt_of_lt Good.lt), Nat.sub_zero, show e_blank / §32 = 0 from rfl]
    --> ⊢ ↑(if f % 2 = 0 then P - dot P T (e_groups a j 0) e_blank 0 % P else P - dot P T (e_groups a j 1) e_blank 0 % P) = …
    rcases f.mod_two_eq_zero_or_one with h | h <;> simp only [h, one_ne_zero, ↓reduceIte, cast_neg]
  have g : e_groups a (f / 2 - a) (f % 2) = 2 * x + (8192 - N / 8 * 16) * §50 := by
    simp only [e_groups.eq, ← e, ← hN, Nat.div_div_eq_div_mul]
    --> ⊢ (if f / 2 - a = 0 then 9223372036854775808 else e_T (2 * (a + (f / 2 - a)) + f % 2) % 4294967296 + (8192 - (8193 - e_T (2 * (a + (f / 2 - a)) + f % 2) / 1125899906842624) / 16 * 16) * 1125899906842624) = e_T f % 4294967296 + (8192 - (8193 - e_T f / 1125899906842624) / (2 * 8) * 16) * 1125899906842624
    split
    --> h✝ : f / 2 - a = 0  ⊢ 9223372036854775808 = …
    · rw [ha ‹_›]
    --> h✝ : ¬f / 2 - a = 0
    --> ⊢ e_T (2 * (a + (f / 2 - a)) + f % 2) % 4294967296 + (8192 - (8193 - e_T (2 * (a + (f / 2 - a)) + f % 2) / 1125899906842624) / 16 * 16) * 1125899906842624 = e_T f % 4294967296 + (8192 - (8193 - e_T f / 1125899906842624) / (2 * 8) * 16) * 1125899906842624
    · rw [show 2 * (a + (f / 2 - a)) + f % 2 = f by omega]
  rw [h.dot_eq hT l.2 ⟨e, hN, hG.2.2⟩ ⟨hb, hx, l.1⟩, c, g, e, hN]
  --> ⊢ -↑(dot P T (2 * x + (8192 - N / 8 * 16) * 1125899906842624) e_blank 0) + ∑ k ∈ range N, wino P W T x N k = ∑ r ∈ range (2 * N), ↑(W r) * ↑(load T (2 * x + r))
  clear * - hT hx l
  rw [row_zero.dot_eq (x := x) (N := N / 8 * 8) hT (by omega) (by omega) ⟨by decide, hx, by omega⟩, sum_blocks 2]
  --> ⊢ -(↑0 + ∑ k ∈ range (N / 8 * 8), wino P 0 T x (N / 8 * 8) k) + ∑ k ∈ range N, wino P W T x N k = ∑ g ∈ range N, ∑ j ∈ range 2, ↑(W (2 * g + j)) * ↑(load T (2 * x + (2 * g + j)))
  simp [wino, sum_add_distrib, ← sum_filter, range_eq_Ico, Nat.div_mul_le_self, -Nat.Ico_zero_eq_range]

theorem load_low (x) : e_half (T (x % §32 / 2)) x = load T (x % §32) := by simp [load, e_half]

theorem Masked.side (hT : Masked t T) (x) : e_side (T (x % §32 / 2)) x = load T (x % §32) := by
  rw [← load_low, hT.word, half_pack (load_lt ..) (load_lt ..)]
  --> ⊢ e_side (load T (2 * (x % 4294967296 / 2)) + load T (2 * (x % 4294967296 / 2) + 1) * 8589934592) x = if x % 2 = 0 then load T (2 * (x % 4294967296 / 2)) else load T (2 * (x % 4294967296 / 2) + 1)
  simp only [e_side, unpack' (load_lt ..)]

theorem Masked.gather (hT : Masked t T) (l : ∀ t, W t < §30) (hf : f / §58 < 64) (e : e_T (z % §19 * 8 + 4194311) = a)
    (h : ∀ k < 36, e_W P (f / §40 % §18 * 36 + k) = W (2 * k + 1) + W (2 * k) * §33) :
    Inner.e_gather T (e_W P) (e_c44 P) f z = ∑ i ∈ range (f / §58), (W i * load T (clip
      (e_T ((if a < §63 then (a % §32 + f % 4096) % §26 else f / 4096 % §28) + i * (a / §32 % 128)) + e_T (if a < §63 then f / 4096 % §28 else (a % §32 + f % 4096) % §26))) : ZMod P) := by
  simp only [Inner.e_gather, e, Nat.cast_sum, fold44, ↓hT.side, show f / §59 = f / §58 / 2 ∧ f / §40 % §18 * 36 % §24 = f / §40 % §18 * 36 by omega]
  have := Nat.mod_lt (a / §32) (y := 128) (by simp)
  --> this : a / 4294967296 % 128 < 128  ⊢ (long)
  generalize f / §58 = n, e_T (if a < §63 then _ else _) = x, a / §32 % 128 = d at *
  --> n x d : ℕ;  hf : n < 64;  this : d < 128  ⊢ (long)
  rw [Nat.mod_eq_of_lt (a := ite ..) (by split <;> omega)]
  generalize (if a < §63 then _ else _ : ℕ) = y
  --> y : ℕ  ⊢ (long)
  have o (F : ℕ → ZMod P) : ∑ i ∈ range n, F i = ∑ i ∈ range (2 * ((n + 1) / 2)), if i < n then F i else 0 := by
    rw [← sum_filter]
    --> ⊢ ∑ i ∈ range n, F i = ∑ a ∈ range (2 * ((n + 1) / 2)) with a < n, F a
    exact sum_congr (ext fun i => by simp; omega) fun _ _ => rfl
  rw [o, sum_blocks]
  rw [sum_congr rfl fun g hg => by rw [if_congr (show g ≠ (n + 1) / 2 * 37 / 256 % 8 ↔ g < (n + 1) / 2 * 37 / 256 % 8 by rw [mem_range] at hg; omega) rfl rfl]]
  refine sum_sevens (by omega) fun g k _ _ => ?_
  --> g k : ℕ;  x✝¹ : k < 7;  x✝ : 7 * g + k < (n + 1) / 2  ⊢ (long)
  have m {a} (_ : a < §30) (b) : (a + b * §33) % §31 = a := by omega
  rw [show g % 8 = g by omega, show k % 8 = k by omega, show (g * 7 + k) % 64 = 7 * g + k by omega, show 2 * d % 256 = 2 * d by omega, h _ (by omega),
    Nat.mod_eq_of_lt (b := §14) (Nat.mul_lt_mul'' (c := 64) (d := 256) (by omega) (by omega)), mul_left_comm _ 2, ← mul_assoc]
  simp only [unpack' (l _), m (l _), sum_range_succ, sum_range_zero, show 7 * g + k ≠ n / 2 ↔ 2 * (7 * g + k) + 1 < n by omega,
    show 2 * (7 * g + k) < n by omega, add_zero, zero_add, if_true, add_one_mul, add_assoc, clip]
  simp only [apply_ite (load T), hT.zero]
  have u (p q r) [Decidable p] [Decidable q] [Decidable r] (a b c d : ℕ) : ((if r ∧ q then (if p then a else 0) * b + c * d else (if p then a else 0) * b : ℕ) : ZMod P) =
    b * (if p then a else 0 : ℕ) + if r then (d * (if q then c else 0 : ℕ) : ZMod P) else 0 := by clear * -; by_cases q <;> by_cases r <;> simp [*, mul_comm]
  with_reducible apply u

end

end Gen
end

section -- Gen.One
namespace Gen

open Numerics Finset Circ Res

set_option maxHeartbeats 100000

noncomputable section

def total (P : ℕ) (T : ℕ → ℕ) (s e : ℕ) (n : List ℕ) : ZMod P :=
  ∑ i ∈ range (64 ^ k_ni (k_op e)), (if e_mode e = 0 then 1 else load (e_WP P) (row e n + e_col (k_op e) i) : ZMod P) * load T (tap s e n i)

def counted (x n : ℕ) : ℕ := if n = 0 then 0 else x + n * §58

variable {s e z ix w P t i c : ℕ} {n : List ℕ} {T : ℕ → ℕ} [Good P] [Edges]

theorem clip_lt (x) : clip x < §32 := by unfold clip; /-> ⊢ (if x < 9223372036854775808 then x % 4294967296 else 0) < 4294967296 -/ split <;> omega

theorem gather_zero (W) : Inner.e_gather T W c 0 z = 0 := by simp [Inner.e_gather]

abbrev short (P T) := Inner.e_short (part P T) (dot P T)

theorem short_eq (x f a) : short P T x f a = dot P T x f a := ite_eq_right_iff.2 fun h => (if_pos h).symm

namespace Visit

theorem both (h : Visit s e n z) (S : Shows (slot (k_dst e) n) ix w i) (m : e_mode e = 0) :
    (if i % 2 = 0 then e_both z ix w % §32 else e_both z ix w / §32 % §32) = tap s e n 0 := by
  obtain ⟨_, B⟩ := h.block
  --> B : Block (e_from s (k_src e)) (k_src e) (fed e n 5) w✝ (home s e n)
  have u {a b} (_ : a < §32) (_ : b < §32) : (a + b * §32) % §32 = a ∧ (a + b * §32) / §32 % §32 = b := by omega
  have c := B.clip (w := fed e n 0 + 64 * fed e n 1) (by have := h.fits.1; /-> this : fed e n 0 < 64 ∧ fed e n 1 < 64 ∧ fed e n 2 < 64 ∧ fed e n 3 < 64  ⊢ fed e n 0 + 64 * fed e n 1 < 4096 -/ omega)
  --> c : ∀ (i : ℕ), clip (e_T (into (home s e n) i) + e_T (e_RB (e_ord (k_src e)) + (fed e n 0 + 64 * fed e n 1))) = spot (k_src e) (home s e n) i (fed e n 0 + 64 * fed e n 1)
  simp only [both_eq, u (clip_lt _) (clip_lt _)]
  --> ⊢ (if i % 2 = 0 then clip (e_T (found (key (z % 524288) ix)) + e_T (key (z % 524288) ix % 67108864)) else clip (e_T (found (outer (z % 524288) ix + e_T ((e_desc (z % 524288) 0 % 524288 + w % 4096) % 1048576))) + e_T ((outer (z % 524288) ix + e_T ((e_desc (z % 524288) 0 % 524288 + w % 4096) % 1048576)) % 67108864))) = tap s e n 0
  obtain ⟨a, b⟩ := S
  --> a : ix / 4096 = w / 4096;  b : (if i % 2 = 0 then ix else w) = point (slot (k_dst e) n)
  split_ifs at b ⊢ <;> subst b
  on_goal 2 => rw [show outer (z % §19) ix + e_T ((e_desc (z % §19) 0 % §19 + asked e n % 4096) % §20) = key (z % §19) (asked e n) by simp only [key, outer, h.parts _ a, h.parts _ rfl]]
  --> h✝ : i % 2 = 0;  a : point (slot (k_dst e) n) / 4096 = w / 4096
  --> ⊢ clip (e_T (found (key (z % 524288) (point (slot (k_dst e) n)))) + e_T (key (z % 524288) (point (slot (k_dst e) n)) % 67108864)) = tap s e n 0
  all_goals simp [h.fields rfl, found, m, c, tap, moved]

theorem into_lt (h : Visit s e n z) (d) : into (home s e n) d < §28 := by
  obtain ⟨_, B⟩ := h.block
  --> B : Block (e_from s (k_src e)) (k_src e) (fed e n 5) w✝ (home s e n)
  rw [into]
  --> ⊢ (if d < home s e n / 72057594037927936 then home s e n % 4294967296 + d else 2097151) < 268435456
  split
  --> h✝ : d < home s e n / 72057594037927936  ⊢ home s e n % 4294967296 + d < 268435456
  exacts [(B.fibre _ ‹_›).3.2.1, by simp]

theorem total_dense (h : Visit s e n z) (m : e_mode e = 1) (hT : Masked t T) : total P T s e n = ∑ w ∈ range 4096,
    (load (e_WP P) (row e n + e_col (k_op e) (e_turn (e_swap (e_copy e)) w)) * load T (spot (k_src e) (home s e n) (fed e n 2) w) : ZMod P) := by
  obtain ⟨-, a, b, c, d, r, -⟩ := ite_eq_one.1 ((Edges.dense e h.1).resolve_left (· m))
  --> a : e_feed e 0 = 6;  b : e_feed e 1 = 6;  c : e_role e 2 = 2;  d : e_role e 0 = e_swap (e_copy e)
  --> r : k_ni (k_op e) = 2 ∧ e_role e 1 + e_swap (e_copy e) = 1 ∨ k_ni (k_op e) = 1 ∧ e_swap (e_copy e) = 0 ∧ e_role e 1 = 2 ∧ e_nf (k_src e) 1 = 1
  have q (b i) (hi : i < 4096) : e_turn b i < 4096 ∧ e_turn b (e_turn b i) = i := by unfold e_turn; /-> ⊢ (if b = 0 then i else i / 64 + i % 64 * 64) < 4096 ∧ (if b = 0 then if b = 0 then i else i / 64 + i % 64 * 64 else (if b = 0 then i else i / 64 + i % 64 * 64) / 64 + (if b = 0 then i else i / 64 + i % 64 * 64) % 64 * 64) = i -/ split <;> omega
  have l (i) (hi : i ∈ range (64 ^ k_ni (k_op e))) : i < 4096 := by obtain r | r := r <;> simp [r.1] at hi <;> omega
  refine sum_of_injOn (e_turn (e_swap (e_copy e))) (Set.LeftInvOn.injOn fun i hi => (q _ i (l i hi)).2)
    (fun i hi => mem_range.2 (q _ i (l i hi)).1) (fun w hw n => ?_) fun i hi => ?_
  --> h : Visit s e n✝ z;  w : ℕ;  hw : w ∈ range 4096
  --> n : w ∉ e_turn (e_swap (e_copy e)) '' ↑(range (64 ^ k_ni (k_op e)))
  --> ⊢ ↑(load (e_WP P) (row e n✝ + …)) * ↑(load T (spot (k_src e) (home s e n✝) (fed e n✝ 2) w)) = 0
  · have q := q (e_swap (e_copy e)) w (mem_range.1 hw)
    --> q : e_turn (e_swap (e_copy e)) w < 4096 ∧ e_turn (e_swap (e_copy e)) (e_turn (e_swap (e_copy e)) w) = w
    have n := fun x => n ⟨_, mem_range.2 x, q.2⟩
    --> h : Visit s e n✝¹ z;  n : e_turn (e_swap (e_copy e)) w < 64 ^ k_ni (k_op e) → False
    --> ⊢ ↑(load (e_WP P) (row e n✝¹ + …)) * ↑(load T (spot (k_src e) (home s e n✝¹) (fed e n✝¹ 2) w)) = 0
    obtain r | ⟨r, x, -, y⟩ := r
    --> r : k_ni (k_op e) = 2 ∧ e_role e 1 + e_swap (e_copy e) = 1
    · exact (n (r.1 ▸ q.1)).elim
    --> r : k_ni (k_op e) = 1;  x : e_swap (e_copy e) = 0;  y : e_nf (k_src e) 1 = 1
    have : e_level (e_lt _ 1) _ < _ → _ < e_nf _ 1 := (tb_spec (Edges.typing e h.1).2.1 _).2 (w / 64)
    --> this : e_level (e_lt (k_src e) 1) (w / 64) < 512 → w / 64 < e_nf (k_src e) 1
    simp [r, x, e_turn] at n
    --> n : 64 ≤ w
    rw [spot, cell, if_neg (by rw [e_wlev]; omega), hT.zero]
    --> ⊢ ↑(load (e_WP P) (row e n✝¹ + e_col (k_op e) (e_turn (e_swap (e_copy e)) w))) * ↑0 = 0
    simp
  --> i : ℕ;  hi : i ∈ range (64 ^ k_ni (k_op e))
  --> ⊢ (if e_mode e = 0 then 1 else ↑(load (e_WP P) (row e n + e_col (k_op e) i))) * ↑(load T (tap s e n i)) = ↑(load (e_WP P) (row e n + e_col (k_op e) (e_turn (e_swap (e_copy e)) (e_turn (e_swap (e_copy e)) i)))) * ↑(load T (spot (k_src e) (home s e n) (fed e n 2) (e_turn (e_swap (e_copy e)) i)))
  · rw [(q _ i (l i hi)).2, if_neg (by omega), tap]
    --> ⊢ … * ↑(load T (spot (k_src e) (home s e n) (moved e n i 2) (moved e n i 0 + 64 * moved e n i 1))) = ↑(load (e_WP P) (row e n + e_col (k_op e) i)) * …
    congr 4
    --> ⊢ moved e n i 2 = fed e n 2
    · simp [moved, c]
    --> ⊢ moved e n i 0 + 64 * moved e n i 1 = e_turn (e_swap (e_copy e)) i
    · simp only [moved, fed, a, b, h.six, d, e_turn]
      --> ⊢ (0 + if e_swap (e_copy e) = 0 then i % 64 else if e_swap (e_copy e) = 1 then i / 64 else 0) + 64 * (0 + if e_role e 1 = 0 then i % 64 else if e_role e 1 = 1 then i / 64 else 0) = if e_swap (e_copy e) = 0 then i else i / 64 + i % 64 * 64
      obtain r | r := r <;> simp [r.1] at hi <;> split_ifs <;> omega

theorem empty (h : Visit s e n z) (hT : Masked t T) (x : ¬fed e n 2 < home s e n / §56) : total P T s e n = 0 := sum_eq_zero fun i _ => by
  --> ⊢ (if e_mode e = 0 then 1 else ↑(load (e_WP P) (row e n + e_col (k_op e) i))) * ↑(load T (tap s e n i)) = 0
  rw [tap, h.block.choose_spec.absent (i := moved e n i 2) (mt Nat.lt_of_add_right_lt x), hT.zero, Nat.cast_zero, mul_zero]

theorem dots (h : Visit s e n z) (m : e_mode e = 1) (hT : Masked (e_source s e) T) (hc : e_first (e_source s e) = 2 * c + 2 ∧ §20 ≤ c) :
    let v := e_where z (asked e n)
    (if v = 0 then 0 else dot P T (e_T (v % §32)) (v / §32) (e_half (Inner.e_C c (dot P T) P ((v % §32 + (§32 - 2 * c)) % §32 / 2)) v) : ZMod P) = total P T s e n := by
  obtain ⟨l, -, -, -, -, -, o⟩ := ite_eq_one.1 ((Edges.dense e h.1).resolve_left (· m))
  --> l : e_wlen (e_copy e) ≠ 0
  --> o : ∀ s < e_stages, e_len (e_ord (k_src e)) (e_B s (k_src e)) ≤ 64 * e_chunks (e_copy e) ∧ (e_wo (e_copy e) = e_ord (k_src e) ∨ ∀ t < e_len (e_ord (k_src e)) (e_B s (k_src e)), e_tuple (e_wo (e_copy e)) t = e_tuple (e_ord (k_src e)) t)
  obtain ⟨k, o⟩ := o _ h.stage
  --> k : e_len (e_ord (k_src e)) (e_B (e_from s (k_src e)) (k_src e)) ≤ 64 * e_chunks (e_copy e)
  --> o : e_wo (e_copy e) = e_ord (k_src e) ∨ ∀ t < e_len (e_ord (k_src e)) (e_B (e_from s (k_src e)) (k_src e)), …
  obtain ⟨_, B⟩ := h.block
  --> B : Block (e_from s (k_src e)) (k_src e) (fed e n 5) w✝ (home s e n)
  have r := (h.copy (by omega)).2.2.1
  --> r : chunk e n < if e_wlen (e_copy e) = 0 then 262144 else 67108864
  have q (x) : e_where z x = let k := key (z % §19) x; if k % §32 / §26 < blockOf k / §56 then found k + e_T (k % §26) % §26 * (36 * §32) else 0 := by rw [e_where.eq, desc_mod]; rfl
  rw [if_neg l] at r
  --> r : chunk e n < 67108864
  have u {f} (_ : f < §28) (b) : (f + b * §32) % §32 = f ∧ (f + b * §32) / §32 = b ∧ ∀ x, e_half x (f + b * §32) = e_half x f :=
    ⟨by omega, by omega, fun x => by rw [e_half, e_half, show (f + b * §32) % 2 = f % 2 by omega]⟩
  have : 4 * e_chunks (e_copy e) ≤ 256 := Nat.mul_le_mul_left (m := 64) 4 (Nat.mod_lt _ (by simp))
  have R := (h.rowOK (P := P) (by omega)).2 l
  --> R : Row P (chunk e n * 36) (4 * e_chunks (e_copy e)) (weight P e n)
  by_cases p : fed e n 2 < home s e n / §56
  swap
  --> p : ¬fed e n 2 < home s e n / 72057594037927936
  · simp only [q, h.fields rfl, p, ↓reduceIte, h.empty hT p]
  --> p : fed e n 2 < home s e n / 72057594037927936
  simp only [h.total_dense m hT, p, q, found, h.fields rfl, m, one_ne_zero, ↓reduceIte, ← chunk.eq_1, Nat.mod_eq_of_lt r, ↓← mul_assoc, u (h.into_lt _)]
  rw [into, if_pos p]
  have F := B.fibre _ p
  --> F : Fibre (e_from s (k_src e)) (k_src e) (fed e n 5) (home s e n % 4294967296 + fed e n 2) (fed e n 2 + w✝) (home s e n / 17592186044416 % 512 - e_level (e_lt (k_src e) 2) (fed e n 2))
  --> ⊢ (long)
  have le := len_mono F.1 F.2.1 ((Index.node _ F.1).2.2.2.2 _ h.stage)
  --> le : e_len (e_ord (k_src e)) (home s e n / 17592186044416 % 512 - e_level (e_lt (k_src e) 2) (fed e n 2)) ≤ e_len (e_ord (k_src e)) (e_B (e_from s (k_src e)) (k_src e))
  --> ⊢ (long)
  obtain ⟨x, y, w, -⟩ := F.basic
  --> x : e_T (home s e n % 4294967296 + fed e n 2) / 1125899906842624 + e_len (e_ord (k_src e)) (home s e n / 17592186044416 % 512 - e_level (e_lt (k_src e) 2) (fed e n 2)) = 8192
  --> y : e_T (home s e n % 4294967296 + fed e n 2) % 4294967296 % 2 = 0
  --> w : e_T (home s e n % 4294967296 + fed e n 2) % 4294967296 < 4294963200  ⊢ (long)
  have : e_first (e_source s e) ≤ _ := F.3.1
  --> this : e_first (e_source s e) ≤ home s e n % 4294967296 + fed e n 2  ⊢ (long)
  have d (f) (a : 2 * c ≤ f) (b : f < §28) : (f + (§32 - 2 * c)) % §32 / 2 = f / 2 - c := by clear * - a b; omega
  rw [if_neg (by clear * - this hc; omega), d _ (by clear * - this hc; omega) F.3.2.1]
  --> ⊢ ↑(dot P T (e_T (home s e n % 4294967296 + fed e n 2)) (chunk e n * 36) (e_half (Inner.e_C c (dot P T) P ((home s e n % 4294967296 + fed e n 2) / 2 - c)) (home s e n % 4294967296 + fed e n 2))) = ∑ w ∈ range 4096, ↑(load (e_WP P) (row e n + e_col (k_op e) (e_turn (e_swap (e_copy e)) w))) * ↑(load T (spot (k_src e) (home s e n) (fed e n 2) w))
  refine (R.full hT (by omega) (by omega) ⟨y, w⟩ (by omega)).trans ?_
  --> ⊢ ∑ r ∈ range (2 * ((8193 - e_T … / 1125899906842624) / 2)), ↑(weight P e n r) * ↑(load T (e_T … % 4294967296 + r)) = …
  refine F.sum hT (fun r x => (weight P e n r * x : ZMod P)) (fun w x => load _ (_ + e_col _ (e_turn _ w)) * x) (by simp) fun r hr => ?_
  --> r : ℕ
  --> hr : r < e_len (e_ord (k_src e)) (home s e n / 17592186044416 % 512 - e_level (e_lt (k_src e) 2) (fed e n 2))
  --> ⊢ (fun x => ↑(weight P e n r) * ↑x) = fun x => ↑(load (e_WP P) (row e n + e_col (k_op e) (e_turn (e_swap (e_copy e)) (e_tuple (e_ord (k_src e)) r)))) * ↑x
  rw [weight, e_input, if_neg l]
  --> ⊢ (fun x => ↑(load (e_WP P) (row e n + e_col (k_op e) (e_turn (e_swap (e_copy e)) (e_tuple (e_wo (e_copy e)) r)))) * ↑x) = …
  obtain o | o := o <;> rw [o]
  --> o : ∀ t < e_len (e_ord (k_src e)) (e_B (e_from s (k_src e)) (k_src e)), e_tuple (e_wo (e_copy e)) t = e_tuple (e_ord (k_src e)) t
  --> ⊢ r < e_len (e_ord (k_src e)) (e_B (e_from s (k_src e)) (k_src e))
  omega

set_option maxHeartbeats 300000 in
theorem walk (h : Visit s e n z) (m : 2 ≤ e_mode e) : e_wlen (e_copy e) = 0 ∧ ∃ k < 64, k ≤ 64 ^ k_ni (k_op e) ∧
    e_walk z (asked e n) = (if fed e n 2 < home s e n / §56 then counted (fed e n 0 + 64 * fed e n 1 + into (home s e n) (fed e n 2) * 4096 + chunk e n % §18 * §40) (k % 64) else 0) ∧
    ∀ i < 64 ^ k_ni (k_op e), let r := e_RB (e_ord (k_src e)) + (fed e n 0 + 64 * fed e n 1); let f := into (home s e n) (fed e n 2)
    (k ≤ i → tap s e n i = 0) ∧ (i < k →
      clip (e_T ((if e_mode e = 4 then f else r) + i * if e_mode e = 3 then 64 else 1) + e_T (if e_mode e = 4 then r else f)) = tap s e n i) := by
  obtain ⟨l, ni, r⟩ := (Edges.mode e h.1).resolve_left m.not_gt
  --> l : e_wlen (e_copy e) = 0;  ni : k_ni (k_op e) = min (5 - e_mode e) 1
  --> r : ∀ k < 3, e_role e k = if e_mode e = 2 + k then 0 else 2
  obtain ⟨_, B⟩ := h.block
  --> B : Block (e_from s (k_src e)) (k_src e) (fed e n 5) w✝ (home s e n)
  obtain ⟨s0, s1, s2, -⟩ := h.fits.1
  --> s0 : fed e n 0 < 64;  s1 : fed e n 1 < 64;  s2 : fed e n 2 < 64
  obtain ⟨K, hK, k⟩ : ∃ K < 4, e_mode e = 2 + K := ⟨e_mode e - 2, by unfold e_mode; split_ifs <;> omega, by omega⟩
  have o (hK : K < 3) := ((h.unfed K (by omega)).resolve_left (by simp [r K hK, k])).1
  --> o : K < 3 → fed e n K = 0
  have b (y) : home s e n / §44 % 512 - y < 512 := by omega
  have d := (Layout.budget s h.2.1 _ B.1).2.2.2
  --> d : k_dim (k_src e) < 7
  replace d : e_tb (k_src e) 6 = 0 ∧ e_count (k_src e) 6 = 1 ∧ e_level 0 0 = 0 := ⟨if_neg (by omega), if_neg (by omega), Layout.zero.2.2.2.1⟩
  obtain ⟨J, j⟩ : ∃ J, J = if K < 3 then e_var (k_src e) K else 6 := ⟨_, rfl⟩
  refine ⟨l, e_top (e_tb (k_src e) J) (home s e n / §44 % 512 - ∑ j ∈ range 3, if j = K then 0 else e_level (e_lt (k_src e) j) (fed e n j)),
    (top_le B.1 (b _)).trans_lt (count_lt ..), (top_le B.1 (b _)).trans ?_, ?_, fun i hi => ?_⟩
  --> ⊢ e_count (k_src e) J ≤ 64 ^ k_ni (k_op e)
  · interval_cases K <;> simp [j, ni, k, d, (count_lt ..).le]
  --> ⊢ e_walk z (asked e n) = if … then counted … (e_top (e_tb (k_src e) J) (home s e n / 17592186044416 % 512 - ∑ j ∈ range 3, if j = K then 0 else e_level (e_lt (k_src e) j) (fed e n j)) % 64) else 0
  · have q (x) : e_walk z x = let k := key (z % §19) x; let d := e_desc (z % §19)
        if k % §32 / §26 < blockOf k / §56 then counted (k % 4096 + found k * 4096 + e_T (d 5 % §26 + k / 4096 % 4096) % §18 * §40)
        (e_TOP (d 6 + (blockOf k / §44 % 512 - (e_lev (d 2 + k % 64) + e_lev (d 3 + k / 64 % 64) + e_lev (d 4 + k % §32 / §26)))) % 64) else 0 := by
      rw [e_walk.eq, desc_mod]; rfl
    rw [q]
    --> ⊢ (let k := key (z % 524288) (asked e n); let d := e_desc (z % 524288); if k % 4294967296 / 67108864 < blockOf k / 72057594037927936 then counted (k % 4096 + found k * 4096 + e_T (d 5 % 67108864 + k / 4096 % 4096) % 262144 * 1099511627776) (e_TOP (d 6 + (blockOf k / 17592186044416 % 512 - (e_lev (d 2 + k % 64) + e_lev (d 3 + k / 64 % 64) + e_lev (d 4 + k % 4294967296 / 67108864)))) % 64) else 0) = …
    generalize hk : key _ _ = x
    --> x : ℕ;  hk : key (z % 524288) (asked e n) = x  ⊢ (let k := x; …) = …
    obtain ⟨f0, f1, f⟩ := h.fields hk
    --> f0 : blockOf x = home s e n;  f1 : x % 4294967296 / 67108864 = fed e n 2
    --> f : x % 67108864 = if e_mode e = 0 then e_RB (e_ord (k_src e)) + (fed e n 0 + 64 * fed e n 1) else if e_mode e = 1 then e_rowbase e + (fed e n 6 + 64 * fed e n 7) else fed e n 0 + 64 * fed e n 1 + 4096 * (fed e n 6 + 64 * fed e n 7)
    rw [if_neg (by omega), if_neg (by omega)] at f
    --> f : x % 67108864 = fed e n 0 + 64 * fed e n 1 + 4096 * (fed e n 6 + 64 * fed e n 7)
    have := And.intro (h.small 6) (And.intro (h.small 7) (And.intro Edges.rows (Edges.op e h.1)))
    --> this : fed e n 6 < 64 ∧ fed e n 7 < 64 ∧ e_RB (e_orders + e_copies) < 67108864 ∧ (e_mode e = 0 ∨ e_copy e < e_copies ∧ e_wop (e_copy e) = k_op e)
    have u : e_rowbase e % §26 = e_rowbase e ∧ x % 4096 = fed e n 0 + 64 * fed e n 1 ∧ x / 4096 % 4096 = fed e n 6 + 64 * fed e n 7 ∧ x % 64 = fed e n 0 ∧ x / 64 % 64 = fed e n 1 := by
      clear * - f s0 s1 m this
      simp only [e_rowbase, e_RB] at *
      --> this : fed e n 6 < 64 ∧ fed e n 7 < 64 ∧ (2048 + (e_orders + e_copies)) * 4096 < 67108864 ∧ …
      --> ⊢ (2048 + (e_orders + e_copy e)) * 4096 % 67108864 = (2048 + (e_orders + e_copy e)) * 4096 ∧ …
      rw [← x.mod_add_div §26, f]
      refine ⟨?_, ?_, ?_, ?_, ?_⟩ <;> omega
    dsimp only
    rw [found, f0, f1]
    refine if_congr .rfl (congrArg₂ counted ?_ (congrArg (e_TOP · % 64) ?_)) rfl
    --> ⊢ x % 4096 + … + e_T (e_desc (z % 524288) 5 % 67108864 + x / 4096 % 4096) % 262144 * 1099511627776 = fed e n 0 + 64 * fed e n 1 + into (home s e n) (fed e n 2) * 4096 + chunk e n % 262144 * 1099511627776
    · simp only [h.field 4 (by simp), show e_field s e (4 + 1) = e_rowbase e from rfl, u, chunk]
    --> ⊢ e_desc (z % 524288) 6 + (home s e n / 17592186044416 % 512 - (e_lev (e_desc (z % 524288) 2 + x % 64) + e_lev (e_desc (z % 524288) 3 + x / 64 % 64) + e_lev (e_desc (z % 524288) 4 + fed e n 2))) = e_tb (k_src e) J * 512 + …
    simp only [u]
    --> ⊢ e_desc (z % 524288) 6 + (home s e n / 17592186044416 % 512 - (e_lev (e_desc (z % 524288) 2 + fed e n 0) + e_lev (e_desc (z % 524288) 3 + fed e n 1) + …)) = …
    interval_cases K <;> simp [h.field 1, h.field 2, h.field 3, h.field 5, e_field, j, d, e_lt, k, o, show e_lev 0 = 0 from d.2.2, sum_range_succ, e_level, Nat.le_of_lt_succ (h.small _)]
  --> i : ℕ;  hi : i < 64 ^ k_ni (k_op e)
  --> ⊢ let r := …; let f := into (home s e n) (fed e n 2); (e_top (e_tb (k_src e) J) (home s e n / 17592186044416 % 512 - ∑ j ∈ range 3, if j = K then 0 else e_level (e_lt (k_src e) j) (fed e n j)) ≤ i → tap s e n i = 0) ∧ (i < e_top (e_tb (k_src e) J) (home s e n / 17592186044416 % 512 - ∑ j ∈ range 3, if j = K then 0 else e_level (e_lt (k_src e) j) (fed e n j)) → …)
  have l : i < 64 := hi.trans_le (Nat.pow_le_pow_right (j := 1) (by simp) (by omega))
  refine ⟨fun x => if_neg ?_, fun x => ?_⟩
  --> x : e_top (e_tb (k_src e) J) (home s e n / 17592186044416 % 512 - ∑ j ∈ range 3, if j = K then 0 else e_level (e_lt (k_src e) j) (fed e n j)) ≤ i
  --> ⊢ ¬e_wlev (k_src e) (moved e n i 0 + 64 * moved e n i 1) < home s e n / 17592186044416 % 512 - e_level (e_lt (k_src e) 2) (moved e n i 2)
  · have := not_lt.1 fun n => x.not_gt ((lt_top B.1 (b _)).1 n).1
    --> this : (home s e n / 17592186044416 % 512 - ∑ j ∈ range 3, if j = K then 0 else e_level (e_lt (k_src e) j) (fed e n j)) ≤ e_level (e_tb (k_src e) J) i
    clear x
    interval_cases K <;> simp [ni, k] at hi <;>
      simp [moved, r, k, o, j, d, e_lt, e_wlev, sum_range_succ, Nat.add_mul_div_left, Nat.mod_eq_of_lt, Nat.div_eq_of_lt, hi, s0] at this ⊢ <;> omega
  --> x : i < e_top (e_tb (k_src e) J) (home s e n / 17592186044416 % 512 - ∑ j ∈ range 3, if j = K then 0 else e_level (e_lt (k_src e) j) (fed e n j))
  --> ⊢ clip (e_T ((if e_mode e = 4 then into (home s e n) (fed e n 2) else …) + i * if e_mode e = 3 then 64 else 1) + e_T (if e_mode e = 4 then e_RB (e_ord (k_src e)) + (fed e n 0 + 64 * fed e n 1) else into (home s e n) (fed e n 2))) = tap s e n i
  have := fun y => (top_mono B.1 (Nat.mod_lt _ (by simp)) (Nat.sub_le (home s e n / §44 % 512) y)).trans B.top.ge
  --> this : ∀ (y : ℕ), e_top (e_tb (k_src e) (e_var (k_src e) 2)) (home s e n / 17592186044416 % 512 - y) ≤ home s e n / 72057594037927936
  replace x (e' : K = 2) : i < home s e n / §56 := by rw [j, if_pos (by simp [e']), e'] at x; /-> x : i < e_top (e_tb (k_src e) (e_var (k_src e) 2)) (home s e n / 17592186044416 % 512 - ∑ j ∈ range 3, if j = 2 then 0 else …) -/ exact x.trans_le (this _)
  have y (k) (hk : k < 6) : moved e n i k < 64 := by have a := h.unfed k hk; have b := h.small k; clear * - a b l; unfold moved; /-> a : e_role e k = 2 ∨ fed e n k = 0 ∧ k < 3;  b : fed e n k < 64  ⊢ (fed e n k + if e_role e k = 0 then i % 64 else if e_role e k = 1 then i / 64 else 0) < 64 -/ split_ifs <;> omega
  rw [tap, ← B.clip (by clear * - y; have := y 0; have := y 1; /-> this✝ : 0 < 6 → moved e n i 0 < 64;  this : 1 < 6 → moved e n i 1 < 64  ⊢ moved e n i 0 + 64 * moved e n i 1 < 4096 -/ omega)]
  --> ⊢ … = clip (e_T (into (home s e n) (moved e n i 2)) + e_T (e_RB (e_ord (k_src e)) + (moved e n i 0 + 64 * moved e n i 1)))
  interval_cases K <;> simp [ni, k] at hi <;> simp [moved, r, k, o, Nat.mod_eq_of_lt l]
  --> hK : 0 < 4;  k : e_mode e = 2 + 0;  o : 0 < 3 → fed e n 0 = 0
  --> j : J = if 0 < 3 then e_var (k_src e) 0 else 6;  x : 0 = 2 → i < home s e n / 72057594037927936
  --> hi : i < 64
  --> ⊢ clip (e_T (e_RB (e_ord (k_src e)) + 64 * fed e n 1 + i) + e_T (into (home s e n) (fed e n 2))) = clip (e_T (into (home s e n) (fed e n 2)) + e_T (e_RB (e_ord (k_src e)) + (i + 64 * fed e n 1)))
  iterate 2 ring_nf
  --> hK : 2 < 4;  k : e_mode e = 2 + 2;  o : 2 < 3 → fed e n 2 = 0
  --> j : J = if 2 < 3 then e_var (k_src e) 2 else 6;  x : 2 = 2 → i < home s e n / 72057594037927936
  --> hi : i < 64
  --> ⊢ clip (e_T (into (home s e n) 0 + i) + e_T (e_RB (e_ord (k_src e)) + (fed e n 0 + 64 * fed e n 1))) = clip (e_T (into (home s e n) i) + e_T (e_RB (e_ord (k_src e)) + (fed e n 0 + 64 * fed e n 1)))
  · simp [into, x, (x rfl).pos, -Nat.div_pos_iff]
  --> hK : 3 < 4;  k : e_mode e = 2 + 3;  o : 3 < 3 → fed e n 3 = 0
  --> j : J = if 3 < 3 then e_var (k_src e) 3 else 6;  x : 3 = 2 → i < home s e n / 72057594037927936
  --> hi : i = 0
  --> ⊢ clip (e_T (… + i) + e_T (into (home s e n) (fed e n 2))) = clip (e_T (into (home s e n) (fed e n 2)) + e_T (e_RB (e_ord (k_src e)) + (fed e n 0 + 64 * fed e n 1)))
  · simp [hi, add_comm]

theorem gather (h : Visit s e n z) (m : 2 ≤ e_mode e) (hT : Masked t T) : Inner.e_gather T (e_W P) (e_c44 P) (e_walk z (asked e n)) z = total P T s e n := by
  obtain ⟨o, k, hk, le, v, H⟩ := h.walk m
  --> o : e_wlen (e_copy e) = 0;  k : ℕ;  hk : k < 64;  le : k ≤ 64 ^ k_ni (k_op e)
  --> v : e_walk z (asked e n) = if fed e n 2 < home s e n / 72057594037927936 then counted (fed e n 0 + 64 * fed e n 1 + into (home s e n) (fed e n 2) * 4096 + chunk e n % 262144 * 1099511627776) (k % 64) else 0
  --> H : ∀ i < 64 ^ k_ni (k_op e), have r := e_RB (e_ord (k_src e)) + (fed e n 0 + 64 * fed e n 1); have f := into (home s e n) (fed e n 2); (k ≤ i → tap s e n i = 0) ∧ (i < k → clip (e_T ((if e_mode e = 4 then f else r) + i * if e_mode e = 3 then 64 else 1) + e_T (if e_mode e = 4 then r else f)) = tap s e n i)
  have m : e_mode e ≠ 0 := by omega
  have r := (h.copy m).2.2.1
  --> r : chunk e n < if e_wlen (e_copy e) = 0 then 262144 else 67108864
  rw [if_pos o] at r
  --> r : chunk e n < 262144
  rw [Nat.mod_eq_of_lt r, Nat.mod_eq_of_lt hk, counted] at v
  --> v : e_walk z (asked e n) = if … then if k = 0 then 0 else … + chunk e n * 1099511627776 + k * 288230376151711744 else 0
  split_ifs at v with p q
  --> p : fed e n 2 < home s e n / 72057594037927936;  q : k = 0;  v : e_walk z (asked e n) = 0
  · rw [v, gather_zero, total, Nat.cast_zero, sum_eq_zero fun i hi => by rw [(H i (mem_range.1 hi)).1 (by omega), hT.zero, Nat.cast_zero, mul_zero]]
  swap
  --> p : ¬fed e n 2 < home s e n / 72057594037927936;  v : e_walk z (asked e n) = 0
  · rw [v, gather_zero, h.empty hT p, Nat.cast_zero]
  --> p : fed e n 2 < home s e n / 72057594037927936;  q : ¬k = 0;  v : e_walk z (asked e n) = …
  have u {x l f r} (_ : x = l + f * 4096 + r * §40 + k * §58) (_ : l < 4096 ∧ f < §28 ∧ r < §18) : x % 4096 = l ∧ x / 4096 % §28 = f ∧ x / §40 % §18 = r ∧ x / §58 = k := by omega
  replace u := u v ⟨by have := h.fits.1; omega, h.into_lt _, r⟩
  --> u : e_walk z (asked e n) % 4096 = fed e n 0 + 64 * fed e n 1 ∧ e_walk z (asked e n) / 4096 % 268435456 = into (home s e n) (fed e n 2) ∧ e_walk z (asked e n) / 1099511627776 % 262144 = chunk e n ∧ e_walk z (asked e n) / 288230376151711744 = k
  have d : let a := e_field s e (6 + 1); (a < §63 ↔ e_mode e ≠ 4) ∧ a % §32 = e_RB (e_ord (k_src e)) ∧ a / §32 % 128 = if e_mode e = 3 then 64 else 1 := by
    have := (Layout.budget s h.2.1 _ (Edges.typing e h.1).2.1).2.2.1
    --> this : e_RB (e_ord (k_src e)) < 67108864
    clear * - this
    simp only [e_field, Nat.reduceAdd, Nat.reduceEqDiff, ↓reduceIte]
    split_ifs <;> omega
  rw [hT.gather (W := weight P e n) (fun _ => load_lt ..) (u.2.2.2.trans_lt hk) (h.field 6 (by simp)) (u.2.2.1.symm ▸ (h.rowOK m).1 o)]
  have : e_RB (e_ord (k_src e)) + (fed e n 0 + 64 * fed e n 1) < §26 := by
    have := And.intro (Layout.budget s h.2.1 _ (Edges.typing e h.1).2.1).2.2.1 h.fits.1
    --> this : e_RB (e_ord (k_src e)) < 67108864 ∧ fed e n 0 < 64 ∧ fed e n 1 < 64 ∧ fed e n 2 < 64 ∧ fed e n 3 < 64
    clear * - this; unfold e_RB at *; /-> this : (2048 + e_ord (k_src e)) * 4096 < 67108864 ∧ fed e n 0 < 64 ∧ fed e n 1 < 64 ∧ fed e n 2 < 64 ∧ fed e n 3 < 64  ⊢ (2048 + e_ord (k_src e)) * 4096 + (fed e n 0 + 64 * fed e n 1) < 67108864 -/ omega
  simp only [u, d, ite_not, Nat.mod_eq_of_lt this]
  --> ⊢ ∑ x ∈ range k, ↑(weight P e n x) * ↑(load T (clip (e_T ((if e_mode e = 4 then into (home s e n) (fed e n 2) else e_RB (e_ord (k_src e)) + (fed e n 0 + 64 * fed e n 1)) + x * if e_mode e = 3 then 64 else 1) + e_T (if e_mode e = 4 then e_RB (e_ord (k_src e)) + (fed e n 0 + 64 * fed e n 1) else into (home s e n) (fed e n 2))))) = total P T s e n
  refine sum_subset_zero_on_sdiff (range_mono le) (fun i hi => ?_) fun i hi => ?_ <;> simp at hi
  --> i : ℕ;  hi : i < 64 ^ k_ni (k_op e) ∧ k ≤ i
  --> ⊢ (if e_mode e = 0 then 1 else ↑(load (e_WP P) (row e n + e_col (k_op e) i))) * ↑(load T (tap s e n i)) = 0
  · simp [(H i hi.1).1 hi.2, hT.zero]
  --> i : ℕ;  hi : i < k
  --> ⊢ ↑(weight P e n i) * ↑(load T (clip (e_T (… + i * if e_mode e = 3 then 64 else 1) + …))) = (if e_mode e = 0 then 1 else ↑(load (e_WP P) (row e n + e_col (k_op e) i))) * ↑(load T (tap s e n i))
  · rw [(H i (hi.trans_le le)).2 hi, if_neg m, weight, e_input, if_pos o, Nat.mod_eq_of_lt (hi.trans hk)]

theorem times (h : Visit s e n z) (x) : ((x % §32 * (e_W P (z % §19) % §32) + x / §32 * (e_W P (z % §19) / §32) : ℕ) : ZMod P) = e_coef P e * x := by
  obtain ⟨a, c, -⟩ := ite_eq_one.1 h.3
  --> a : z % 524288 < e_E;  c : e_EI (z % 524288) / 16 = e
  have b : z % §19 < §19 := by omega
  have u {a} (_ : a < §30) (b) : (a + b * §32) % §32 = a ∧ (a + b * §32) / §32 = b := by omega
  simp only [e_W, e_factor, a, b, c, ↓reduceIte, u (a := e_coef P e) (mod_small ..)]
  --> ⊢ ↑(x % 4294967296 * e_coef P e + x / 4294967296 * (e_coef P e * 4294967296 % P)) = ↑(e_coef P e) * ↑x
  conv_rhs => rw [← x.mod_add_div §32]
  --> ⊢ … = ↑(e_coef P e) * ↑(x % 4294967296 + 4294967296 * (x / 4294967296))
  push_cast [ZMod.natCast_mod]
  --> ⊢ ↑(x % 4294967296) * ↑(e_coef P e) + ↑(x / 4294967296) * (↑(e_coef P e) * 4294967296) = ↑(e_coef P e) * (↑(x % 4294967296) + 4294967296 * ↑(x / 4294967296))
  ring

theorem one (h : Visit s e n z) (S : Shows (slot (k_dst e) n) ix w i) (hT : Masked (e_source s e) T) (hc : e_first (e_source s e) = 2 * c + 2 ∧ §20 ≤ c) (a) :
    e_half (Inner.e_one c T (Inner.e_C c (dot P T) P) (e_W P) (short P T) (Inner.e_gather T (e_W P) (e_c44 P)) P z ix w a (min (e_mode e) 2)) i =
    e_half a i + e_coef P e * total P T s e n := by
  have q (x x' y y') : (e_half ((a % §30 + x + x') % P + (a / §33 % §30 + y + y') % P % §31 * §33) i : ZMod P) = e_half a i + if i % 2 = 0 then (↑(x + x') : ZMod P) else ↑(y + y') := by
    rw [Nat.mod_eq_of_lt (b := §31) ((mod_small ..).trans (by simp)), half_pack (mod_small ..) (mod_small ..), e_half]
    --> ⊢ ↑(if i % 2 = 0 then (a % 1073741824 + x + x') % P else …) = ↑((if i % 2 = 0 then a else a / 8589934592) % 1073741824) + …
    split <;> simp [add_assoc]
  simp only [Inner.e_one, apply_ite fun a => (e_half a i : ZMod P), q, h.times, load_low, short_eq]
  have j {p p' : Prop} [Decidable p] [Decidable p'] {u v : ℕ} {a c y : ZMod P} (H : (if i % 2 = 0 then if p then 0 else u else if p' then 0 else v : ZMod P) = y) :
      (if p ∧ p' then a else a + if i % 2 = 0 then c * (if p then 0 else u : ℕ) else c * (if p' then 0 else v : ℕ)) = a + c * y := by
    subst H; clear * -; /-> ⊢ … = a + c * if i % 2 = 0 then if p then 0 else ↑u else if p' then 0 else ↑v -/ by_cases p <;> by_cases p' <;> simp [*]
  apply j
  clear j q
  obtain m | m | m : e_mode e = 0 ∨ e_mode e = 1 ∨ 2 ≤ e_mode e := by omega
  · have ni : k_ni (k_op e) = 0 := by clear * - m; grind [e_mode]
    simp only [total, ni, pow_zero, sum_range_one, ← h.both S m, m, zero_min, ↓reduceIte, one_mul]
    --> ⊢ (if i % 2 = 0 then if e_both z ix w = 0 then 0 else ↑(load T (e_both z ix w % 4294967296)) else if e_both z ix w / 4294967296 = 0 then 0 else ↑(load T (e_both z ix w / 4294967296 % 4294967296))) = ↑(load T (if i % 2 = 0 then e_both z ix w % 4294967296 else e_both z ix w / 4294967296 % 4294967296))
    split <;> exact ite_eq_right_iff.2 fun x => by simp [x, hT.zero]
  · rw [← h.dots m hT hc, asked, ← S.2]
    by_cases x : i % 2 = 0 <;> simp [m, x]
  · rw [← h.gather m hT, asked, ← S.2]
    by_cases x : i % 2 = 0 <;> simp +contextual [min_eq_right m, x, gather_zero]

end Visit

end

end Gen
end

section -- Gen.Chain
namespace Gen

open Numerics Finset Circ Res

set_option maxHeartbeats 100000

noncomputable section

section

variable {R : Type} [Field R] (c W : ℕ → R) (adv : ℕ → ℕ → R)

def gen (s u : ℕ) (n : List ℕ) : R :=
  if Kept s u n then adv (e_table s u) (addr s u n) + ∑ i ∈ range (e_degree s u), if _h : e_source s (e_edge s u + i) < e_table s u then
    c (e_edge s u + i) * flow W (gen (e_from s (k_src (e_edge s u + i))) (k_src (e_edge s u + i))) (e_edge s u + i)
      ((edge (e_edge s u + i)).out.spec n) ((edge (e_edge s u + i)).out.win n) else 0 else 0
termination_by e_table s u
decreasing_by exact _h

def term (s e : ℕ) (n : List ℕ) : R := c e * flow W (gen c W adv (e_from s (k_src e)) (k_src e)) e ((edge e).out.spec n) ((edge e).out.win n)

variable [Edges] {s u i : ℕ} {n : List ℕ}

theorem Kept.inedge (h : Kept s u n) (hi : i < e_degree s u) : let e := e_edge s u + i
    e < e_edges ∧ k_dst e = u ∧ e_described s e (e_EB (e_place s u) + i) = 1 ∧ e_table s u ≤ e_source s e + 64 ∧ e_source s e < e_table s u ∧
    ∀ m < 2, e_joined s u m (e_height (e_from s (k_src e)) (k_src e) m + e_gain e m) ≤ e_height s u m :=
  ite_eq_one.1 (((Edges.head u h.2 s h.1).resolve_left h.4.pos.ne').2.2 i hi).1

theorem Kept.gen_eq (h : Kept s u n) : gen c W adv s u n = adv (e_table s u) (addr s u n) + ∑ i ∈ range (e_degree s u), term c W adv s (e_edge s u + i) n := by
  rw [gen, if_pos h]
  --> ⊢ (adv (e_table s u) (addr s u n) + ∑ i ∈ range (e_degree s u), if _h : e_source s (e_edge s u + i) < e_table s u then c (e_edge s u + i) * flow W (gen c W adv (e_from s (k_src (e_edge s u + i))) (k_src (e_edge s u + i))) (e_edge s u + i) ((edge (e_edge s u + i)).out.spec n) ((edge (e_edge s u + i)).out.win n) else 0) = …
  exact congrArg _ (sum_congr rfl fun i hi => dif_pos (h.inedge (mem_range.1 hi)).2.2.2.2.1)

end

variable (P : ℕ) [Good P] (t : ℕ)

def advice (a : ℕ) : ZMod P := e_half (if e_advised t < 99 then a_word P (e_advised t) (a / 2) else 0) a

abbrev genP := gen (R := ZMod P) (e_coef P ·) (load (e_WP P) ·) (advice P)

abbrev termP := term (R := ZMod P) (e_coef P ·) (load (e_WP P) ·) (advice P)

def TabOK (T : ℕ → ℕ) : Prop := Masked t T ∧ ∀ s u n, (Kept s u n → e_table s u = t) → genP P s u n = load T (addr s u n)

/-- Reads table `t - 1`. -/
def OneOK (f : ℕ → ℕ → ℕ → ℕ → ℕ → ℕ) : Prop := ∀ ⦃s e⦄, e_source s e + 1 = t → ∀ ⦃n z ix w i⦄ a, Visit s e n z → Shows (slot (k_dst e) n) ix w i →
  e_half (f z ix w a (min (e_mode e) 2)) i = e_half a i + termP P s e n

def GetOK (f : ℕ → ℕ → ℕ → ℕ → ℕ → ℕ) : Prop := ∀ r < t, t ≤ r + 64 → OneOK P (r + 1) fun z ix w a m => f z ix w a (r % 64 * 4 + m)

/-- The accumulator `a` plus the `m` edges that remain. -/
def due (s u : ℕ) (n : List ℕ) (i m a : ℕ) : ZMod P := e_half a i + ∑ j ∈ range m, termP P s (e_edge s u + j) n

def ManyOK (k : ℕ) (f : ℕ → ℕ → ℕ → ℕ → ℕ) : Prop := ∀ ⦃s u n ix w i h m⦄, Kept s u n → e_table s u = t → Shows (slot u n) ix w i →
  e_listed s u h m = 1 → m ≤ e_degree s u → ∀ a, due P s u n i (m - 5 * k) (f h ix w a) = due P s u n i m a

variable {P t} [Run] {T : ℕ → ℕ} {f f' g : ℕ → ℕ → ℕ → ℕ → ℕ → ℕ} {F : ℕ → ℕ → ℕ → ℕ → ℕ} {p b c : ℕ}

theorem TabOK.one (h : TabOK P t T) (l : e_literals t p b c = 1) : OneOK P (t + 1) (Inner.e_one b T (Inner.e_C b (dot P T) P) (e_W P) (short P T) (Inner.e_gather T (e_W P) (e_c44 P)) P) := by
  obtain ⟨-, x, y, -⟩ := ite_eq_one.1 l
  --> x : e_first t = 2 * b + 2;  y : 1048576 ≤ b
  intro s e q n z ix w i a v S
  --> s e : ℕ;  q : e_source s e + 1 = t + 1;  n : List ℕ;  z ix w i a : ℕ;  v : Visit s e n z
  --> S : Shows (slot (k_dst e) n) ix w i
  --> ⊢ ↑(e_half (Inner.e_one b T (Inner.e_C b (dot P T) P) (e_W P) (short P T) … P z ix w a (min (e_mode e) 2)) i) = ↑(e_half a i) + termP P s e n
  obtain rfl := Nat.succ.inj q
  --> h : TabOK P (e_source s e) T;  l : e_literals (e_source s e) p b c = 1
  --> x : e_first (e_source s e) = 2 * b + 2;  q : e_source s e + 1 = e_source s e + 1
  rw [v.one S h.1 ⟨x, y⟩, termP, term, ← genP, show genP P _ _ = _ from funext (h.2 _ _ · fun _ => rfl), v.flow_eq _ fun a => (load T a : ZMod P), total]

theorem OneOK.get (a : OneOK P (t + 1) f) (b : OneOK P t f') (c : GetOK P (t - 1) g) : GetOK P (t + 1) (Inner.e_get t f f' g) := by
  intro r _ _ s e q
  --> r : ℕ;  a✝¹ : r < t + 1;  a✝ : t + 1 ≤ r + 64;  s e : ℕ;  q : e_source s e + 1 = r + 1
  --> ⊢ ∀ ⦃n : List ℕ⦄ ⦃z ix w i : ℕ⦄ (a : ℕ), Visit s e n z → Shows (slot (k_dst e) n) ix w i → ↑(e_half ((fun z ix w a m => Inner.e_get t f f' g z ix w a (r % 64 * 4 + m)) z ix w a (min (e_mode e) 2)) i) = ↑(e_half a i) + termP P s e n
  simp only [Inner.e_get, show (r % 64 * 4 + min (e_mode e) 2) / 4 = r % 64 ∧ (r % 64 * 4 + min (e_mode e) 2) % 4 = min (e_mode e) 2 by omega]
  --> ⊢ ∀ ⦃n : List ℕ⦄ ⦃z ix w i : ℕ⦄ (a : ℕ), Visit s e n z → Shows (slot (k_dst e) n) ix w i → ↑(e_half (if r % 64 = t % 64 then f z ix w a (min (e_mode e) 2) else if r % 64 = (t + 63) % 64 then f' z ix w a (min (e_mode e) 2) else g z ix w a (r % 64 * 4 + min (e_mode e) 2)) i) = ↑(e_half a i) + termP P s e n
  split_ifs
  --> h✝ : r % 64 = t % 64
  --> ⊢ ∀ ⦃n : List ℕ⦄ ⦃z ix w i : ℕ⦄ (a : ℕ), Visit s e n z → Shows (slot (k_dst e) n) ix w i → ↑(e_half (f z ix w a (min (e_mode e) 2)) i) = ↑(e_half a i) + termP P s e n
  exacts [a (by omega), b (by omega), c r (by omega) (by omega) q]

theorem GetOK.five (H : GetOK P t g) : ManyOK P t 1 (Inner.e_five g) := by
  rintro s u n ix w i h m K rfl S l hm a
  --> s u : ℕ;  n : List ℕ;  ix w i h m : ℕ;  K : Kept s u n;  H : GetOK P (e_table s u) g
  --> S : Shows (slot u n) ix w i;  l : e_listed s u h m = 1;  hm : m ≤ e_degree s u;  a : ℕ
  --> ⊢ due P s u n i (m - 5 * 1) (Inner.e_five g h ix w a) = due P s u n i m a
  obtain ⟨x, l⟩ := ite_eq_one.1 l
  --> x : h / 576460752303423488 = m
  --> l : ∀ k < min m 5, (h / 1099511627776 - k) % 524288 = e_EB (e_place s u) + (m - (k + 1)) ∧ h / 256 ^ k % 256 = e_tag s (e_edge s u + (m - (k + 1)))
  have step (k a p q) (e : k < 5 ∧ p = (k + 1) * §59 ∧ q = 256 ^ k) :
      due P s u n i (m - (k + 1)) (if h < p then a else g (h / §40 - k) ix w a (h / q % 256)) = due P s u n i (m - k) a := by
    split
    --> h✝ : h < p  ⊢ due P s u n i (m - (k + 1)) a = due P s u n i (m - k) a
    · rw [show m - (k + 1) = m - k by omega]
    --> h✝ : ¬h < p
    --> ⊢ due P s u n i (m - (k + 1)) (g (h / 1099511627776 - k) ix w a (h / q % 256)) = due P s u n i (m - k) a
    have hk : k < m := by omega
    obtain ⟨y, z⟩ := l k (by omega)
    --> y : (h / 1099511627776 - k) % 524288 = e_EB (e_place s u) + (m - (k + 1))
    --> z : h / 256 ^ k % 256 = e_tag s (e_edge s u + (m - (k + 1)))
    obtain ⟨he, d, v, c, b, -⟩ := K.inedge (i := m - (k + 1)) (by omega)
    --> he : e_edge s u + (m - (k + 1)) < e_edges;  d : k_dst (e_edge s u + (m - (k + 1))) = u
    --> v : e_described s (e_edge s u + (m - (k + 1))) (e_EB (e_place s u) + (m - (k + 1))) = 1
    --> c : e_table s u ≤ e_source s (e_edge s u + (m - (k + 1))) + 64
    --> b : e_source s (e_edge s u + (m - (k + 1))) < e_table s u
    rw [due, e.2.2, z, e_tag, H _ b c rfl a ⟨he, d.symm ▸ K, y.symm ▸ v⟩ (d.symm ▸ S), due, show m - k = m - (k + 1) + 1 by omega, sum_range_succ]
    --> ⊢ ↑(e_half a i) + termP P s (e_edge s u + (m - (k + 1))) n + ∑ j ∈ range (m - (k + 1)), termP P s (e_edge s u + j) n = ↑(e_half a i) + (∑ x ∈ range (m - (k + 1)), termP P s (e_edge s u + x) n + termP P s (e_edge s u + (m - (k + 1))) n)
    ring
  dsimp only [Inner.e_five]
  rw [mul_one, step 4, step 3, step 2, step 1, step 0, Nat.sub_zero] <;> decide

theorem GetOK.all (H : GetOK P t g) : ManyOK P t 6 (Inner.e_all g (Inner.e_five g)) := by
  have o (h ix w a) (x : h / §59 = 1) : g (h / §40) ix w a (h % 256) = Inner.e_five g h ix w a := by
    simp (disch := omega) only [Inner.e_five, if_pos, if_neg, Nat.div_one, Nat.sub_zero]
  replace H := H.five
  --> H : ManyOK P t 1 (Inner.e_five g)
  generalize Inner.e_five g = F at *
  --> F : ℕ → ℕ → ℕ → ℕ → ℕ
  --> o : ∀ (h ix w a : ℕ), h / 576460752303423488 = 1 → g (h / 1099511627776) ix w a (h % 256) = F h ix w a
  --> H : ManyOK P t 1 F  ⊢ ManyOK P t 6 (Inner.e_all g F)
  intro s u n ix w i h m K e S l hm a
  --> s u : ℕ;  n : List ℕ;  ix w i h m : ℕ;  K : Kept s u n;  e : e_table s u = t
  --> S : Shows (slot u n) ix w i;  l : e_listed s u h m = 1;  hm : m ≤ e_degree s u;  a : ℕ
  --> ⊢ due P s u n i (m - 5 * 6) (Inner.e_all g F h ix w a) = due P s u n i m a
  obtain ⟨x, y⟩ := ite_eq_one.1 l
  --> x : h / 576460752303423488 = m
  --> y : ∀ k < min m 5, (h / 1099511627776 - k) % 524288 = e_EB (e_place s u) + (m - (k + 1)) ∧ h / 256 ^ k % 256 = e_tag s (e_edge s u + (m - (k + 1)))
  have step (k a) : due P s u n i (m - 5 * (k + 1)) (F (e_later h k) ix w a) = due P s u n i (m - 5 * k) a := by
    rw [mul_add, ← Nat.sub_sub]
    --> ⊢ due P s u n i (m - 5 * k - 5 * 1) (F (e_later h k) ix w a) = due P s u n i (m - 5 * k) a
    refine H K e S ?_ (by omega) a
    --> ⊢ e_listed s u (e_later h k) (m - 5 * k) = 1
    rw [e_later.eq, x]
    --> ⊢ e_listed s u (if 5 * k < m then e_T (1048576 + h / 1099511627776 % 524288 + 1 - 5 * k) else 0) (m - 5 * k) = 1
    split
    --> h✝ : 5 * k < m
    --> ⊢ e_listed s u (e_T (1048576 + h / 1099511627776 % 524288 + 1 - 5 * k)) (m - 5 * k) = 1
    · have y := (y 0 (by omega)).1
      --> y : (h / 1099511627776 - 0) % 524288 = e_EB (e_place s u) + (m - (0 + 1))
      rw [Nat.sub_zero] at y
      --> y : h / 1099511627776 % 524288 = e_EB (e_place s u) + (m - (0 + 1))
      convert (((Edges.head u K.2 s K.1).resolve_left K.4.pos.ne').2.2 (m - 5 * k - 1) (by omega)).2 using 2
      --> ⊢ e_T … = e_T (1048576 + e_EB (e_place s u) + (m - 5 * k - 1 + 1))
      exacts [congrArg _ (by omega), by omega]
    --> h✝ : ¬5 * k < m  ⊢ e_listed s u 0 (m - 5 * k) = 1
    · simp [e_listed, show m - 5 * k = 0 by omega]
  have first := H K e S l hm
  --> first : ∀ (a : ℕ), due P s u n i (m - 5 * 1) (F h ix w a) = due P s u n i m a
  simp only [due, ← eq_sub_iff_add_eq] at step first
  --> step : ∀ (k a : ℕ), ↑(e_half (F (e_later h k) ix w a) i) = ↑(e_half a i) + ∑ j ∈ range (m - 5 * k), termP P s (e_edge s u + j) n - ∑ j ∈ range (m - 5 * (k + 1)), termP P s (e_edge s u + j) n
  --> first : ∀ (a : ℕ), ↑(e_half (F h ix w a) i) = ↑(e_half a i) + ∑ j ∈ range m, termP P s (e_edge s u + j) n - ∑ j ∈ range (m - 5 * 1), termP P s (e_edge s u + j) n
  clear * - step first x o
  unfold Inner.e_all
  --> ⊢ due P s u n i (m - 5 * 6) (if h / 576460752303423488 = 1 then g (h / 1099511627776) ix w a (h % 256) else if h < 3458764513820540928 then F h ix w a else F (e_later h 1) ix w (F h ix w (if h < 6341068275337658368 then a else F (e_later h 5) ix w (F (e_later h 4) ix w (F (e_later h 3) ix w (F (e_later h 2) ix w a)))))) = due P s u n i m a
  split_ifs <;> simp (disch := omega) only [due, o, step, first, Nat.reduceAdd, Nat.reduceMul, Nat.sub_eq_zero_of_le] <;> ring

theorem ManyOK.tab (H : ManyOK P t 6 F) (l : e_literals t p b c = 1) : TabOK P t (Inner.e_X p c F (a_word P)) := by
  obtain ⟨rfl, -, -, rfl, l0⟩ := ite_eq_one.1 l
  --> l0 : e_fib (e_pages t) 0 / 1125899906842624 = 8192;  l : e_literals t (e_pages t) b (e_advised t) = 1
  --> ⊢ TabOK P t (Inner.e_X (e_pages t) (e_advised t) F (a_word P))
  have q (h a) : (if a < e_T (h + 1) % §32 then e_T h else e_further (h - 0) (a - 0)) = e_T (e_locate h a) := by
    rw [e_locate, e_find.eq, e_further.eq]
    simp [apply_ite e_T, add_assoc]
  have M : Masked t (Inner.e_X (e_pages t) (e_advised t) F (a_word P)) := ⟨l0, fun j => by simp only [Inner.e_X, ↓q]; /-> j : ℕ  ⊢ (long) -/ exact ⟨_, rfl⟩⟩
  refine ⟨M, fun s u n e => ?_⟩
  --> s u : ℕ;  n : List ℕ;  e : Kept s u n → e_table s u = t
  --> ⊢ genP P s u n = ↑(load (Inner.e_X (e_pages t) (e_advised t) F (a_word P)) (addr s u n))
  by_cases K : Kept s u n
  swap
  --> K : ¬Kept s u n
  · rw [genP, gen, addr, if_neg K, if_neg K, M.zero, Nat.cast_zero]
  --> K : Kept s u n
  obtain rfl := e K
  --> H : ManyOK P (e_table s u) 6 F;  l0 : e_fib (e_pages (e_table s u)) 0 / 1125899906842624 = 8192
  --> l : e_literals (e_table s u) (e_pages (e_table s u)) b (e_advised (e_table s u)) = 1
  --> M : Masked (e_table s u) (Inner.e_X (e_pages (e_table s u)) (e_advised (e_table s u)) F (a_word P))
  --> e : Kept s u n → e_table s u = e_table s u
  --> ⊢ genP P s u n = ↑(load (Inner.e_X (e_pages (e_table s u)) (e_advised (e_table s u)) F (a_word P)) (addr s u n))
  obtain ⟨y, x, o, r, t, r1, r2, r3⟩ := K.index
  --> y : ℕ
  --> x : e_PG (e_pages (e_table s u) + 2 * (addr s u n / 2) / 256) % 524288 = e_slice s u + slot u n 5 ∧ e_fib (e_pages (e_table s u)) (2 * (addr s u n / 2)) = y
  --> o : y / 4294967296 % 4096 = slot u n 2 + 64 * slot u n 3 ∧ y / 17592186044416 % 64 = slot u n 4
  --> r : ℕ;  t : e_tuple (e_ord u) r = slot u n 0 + 64 * slot u n 1;  r1 : r < 4096
  --> r2 : y / 1125899906842624 + r < 8192
  --> r3 : (2 * (addr s u n / 2) - y % 4294967296) % 4294967296 + addr s u n % 2 = r
  obtain ⟨d, h, -⟩ := (Edges.head u K.2 s K.1).resolve_left K.4.pos.ne'
  --> d : e_degree s u ≤ 30;  h : ∀ c < e_nf u 5, e_headed s u c (e_T (e_slice s u + c + 524288)) = 1
  obtain ⟨h1, h2, h⟩ := ite_eq_one.1 (h _ K.fits.2.2)
  --> h1 : e_T (e_slice s u + slot u n 5 + 524288) % 4294967296 = e_RB (e_ord u)
  --> h2 : e_T (e_slice s u + slot u n 5 + 524288) / 2251799813685248 = slot u n 5
  --> h : e_listed s u (e_T (e_T (e_slice s u + slot u n 5 + 524288) / 4294967296 % 524288 + 1048576)) (e_degree s u) = 1
  have z : _ ∧ _ ∧ slot u n 4 < 64 ∧ slot u n 5 < 64 := ⟨(Layout.budget s K.1 u K.2).2.2.1, K.fits.1, K.small _, K.small _⟩
  --> z : e_RB (e_ord u) < 67108864 ∧ (slot u n 0 < 64 ∧ slot u n 1 < 64 ∧ slot u n 2 < 64 ∧ slot u n 3 < 64) ∧ slot u n 4 < 64 ∧ slot u n 5 < 64
  have H (ix w S) := @H s u n ix w (addr s u n) _ _ K rfl S h le_rfl
  --> H : ∀ (ix w : ℕ), Shows (slot u n) ix w (addr s u n) → ∀ (a : ℕ), due P s u n (addr s u n) (e_degree s u - 5 * 6) (F (e_T (e_T (e_slice s u + slot u n 5 + 524288) / 4294967296 % 524288 + 1048576)) ix w a) = due P s u n (addr s u n) (e_degree s u) a
  simp only [due, Nat.sub_eq_zero_of_le d, Nat.reduceMul, sum_range_zero, add_zero] at H
  --> H : ∀ (ix w : ℕ), Shows (slot u n) ix w (addr s u n) → ∀ (a : ℕ), ↑(e_half … (addr s u n)) = ↑(e_half a (addr s u n)) + ∑ j ∈ range (e_degree s u), termP P s (e_edge s u + j) n
  rw [e_fib, e_hint] at x
  --> x : … ∧ e_T (e_locate (e_PG (e_pages (e_table s u) + 2 * (addr s u n / 2) / 256) / 4294967296 + if 2 * (addr s u n / 2) % 256 < 128 then 0 else e_PG (e_pages (e_table s u) + 2 * (addr s u n / 2) / 256) % 4294967296 / 16777216) (2 * (addr s u n / 2))) = y
  rw [genP, K.gen_eq, load]
  --> ⊢ advice P (e_table s u) (addr s u n) + ∑ i ∈ range (e_degree s u), term (fun x => ↑(e_coef P x)) (fun x => ↑(load (e_WP P) x)) (advice P) s (e_edge s u + i) n = ↑(e_half (Inner.e_X (e_pages (e_table s u)) (e_advised (e_table s u)) F (a_word P) (addr s u n / 2)) (addr s u n))
  simp only [Inner.e_X, ↓q, x, o, h1, h2]
  clear * - H t r1 r2 r3 z
  generalize addr s u n = a at *
  --> a : ℕ;  r3 : (2 * (a / 2) - y % 4294967296) % 4294967296 + a % 2 = r
  --> H : ∀ (ix w : ℕ), Shows (slot u n) ix w a → ∀ (a_1 : ℕ), ↑(e_half (F … ix w a_1) a) = ↑(e_half a_1 a) + …
  --> ⊢ (long)
  generalize (2 * (a / 2) - y % §32) % §32 = k, y / §50 = l at *
  --> k l : ℕ;  r2 : l + r < 8192;  r3 : k + a % 2 = r  ⊢ (long)
  have m (e x) (h : e + a % 2 < 8192) : e_half (x % §30 + if e < 8191 then x / §33 % §30 * §33 else 0) a = e_half x a := by
    clear * - h; unfold e_half; /-> ⊢ (if a % 2 = 0 then x % 1073741824 + … else (x % 1073741824 + if e < 8191 then x / 8589934592 % 1073741824 * 8589934592 else 0) / 8589934592) % 1073741824 = (if a % 2 = 0 then x else x / 8589934592) % 1073741824 -/ split_ifs <;> omega
  rw [m _ _ (by omega), if_neg (by omega), H, advice]
  --> ⊢ Shows (slot u n) ((slot u n 2 + 64 * slot u n 3) * 524288 + (slot u n 4 + slot u n 5 * 64) % 524288 * 35184372088832 + e_T ((e_RB (e_ord u) + k) % 67108864) / 4294967296 % 4096) ((slot u n 2 + 64 * slot u n 3) * 524288 + (slot u n 4 + slot u n 5 * 64) % 524288 * 35184372088832 + e_T ((e_RB (e_ord u) + k) % 67108864 + if l + k < 8191 then 1 else 0) / 4294967296 % 4096) a
  have v (i) : e_T ((e_RB (e_ord u) + k) % §26 + i) / §32 % 4096 = e_tuple (e_ord u) (k + i) := by
    rw [Nat.mod_eq_of_lt (b := §26) (by unfold e_RB at *; omega), add_assoc, e_tuple]
  rw [v, ← add_zero (_ % §26), v, Nat.mod_eq_of_lt (b := §19) (by omega), Shows, point, ← t, ← r3, mul_comm _ 64]
  refine ⟨?_, by split_ifs <;> first | omega | congr 3; omega⟩
  --> ⊢ (… + (slot u n 4 + 64 * slot u n 5) * 35184372088832 + e_tuple (e_ord u) (k + 0)) / 4096 = (… + (slot u n 4 + 64 * slot u n 5) * 35184372088832 + e_tuple (e_ord u) (k + if l + k < 8191 then 1 else 0)) / 4096
  have w (a b i) : (a * §19 + b * §45 + e_tuple (e_ord u) i) / 4096 = a * 128 + b * §33 := by have := tuple_lt (e_ord u) i; clear * - this; /-> this : e_tuple (e_ord u) i < 4096 -/ omega
  rw [w, w]

theorem one_n : OneOK P 0 f := nofun

theorem get_n : GetOK P 0 f := nofun

theorem all_n : ManyOK P 0 6 e_all__n := by
  rintro s u n ix w i h (_ | m) K e - - hm a
  --> s u : ℕ;  n : List ℕ;  ix w i h : ℕ;  K : Kept s u n;  e : e_table s u = 0;  hm : 0 ≤ e_degree s u
  --> a : ℕ  ⊢ due P s u n i (0 - 5 * 6) (e_all__n h ix w a) = due P s u n i 0 a
  · rfl
  --> s u : ℕ;  n : List ℕ;  ix w i h m : ℕ;  K : Kept s u n;  e : e_table s u = 0
  --> hm : m + 1 ≤ e_degree s u;  a : ℕ
  --> ⊢ due P s u n i (m + 1 - 5 * 6) (e_all__n h ix w a) = due P s u n i (m + 1) a
  · exact absurd (K.inedge hm).2.2.2.2.1 (by omega)

end

end Gen
end

section -- Gen.Norm
namespace Gen

open Numerics Finset Circ Res

set_option maxHeartbeats 100000

noncomputable section

variable [Index] {s u t d c x P : ℕ} {T v : ℕ → ℕ} {f : ℕ → ℕ → ℕ → ℕ} [Good P]

theorem exists_point (hu : u < e_nodes) (h : ∀ k < 6, e_level (e_lt u k) (v k) < 512) : ∃ n : List ℕ, n.length = k_dim u ∧ ∀ k < 6, slot u n k = v k := by
  refine ⟨(List.range (k_dim u)).map fun j => ∑ i ∈ range 6, if e_var u i = j then v i else 0, by simp, fun k hk => ?_⟩
  --> k : ℕ;  hk : k < 6
  --> ⊢ slot u (List.map (fun j => ∑ i ∈ range 6, if e_var u i = j then v i else 0) (List.range (k_dim u))) k = v k
  by_cases j : e_var u k < k_dim u
  --> j : e_var u k < k_dim u
  · obtain ⟨i, -, -, e⟩ := exists_slot hu j
    --> i : ℕ;  e : ∀ (g : ℕ → ℕ), (∑ i ∈ range 6, if e_var u i = e_var u k then g i else 0) = g i
    have := (single_le_sum_of_canonicallyOrdered (mem_range.2 hk)).trans (e (if · = k then 1 else 0)).le
    --> this : (if e_var u k = e_var u k then if k = k then 1 else 0 else 0) ≤ if i = k then 1 else 0
    simp [slot, nth, j, e]
    --> ⊢ v i = v k
    grind
  --> j : ¬e_var u k < k_dim u
  · have := (tb_spec hu _).2 _ (h k hk)
    --> this : v k < e_count u (e_var u k)
    rw [e_count, if_neg j, Nat.lt_one_iff] at this
    --> this : v k = 0
    simp [slot, nth, j, this]

theorem sum_spot {M : Type} [AddCommMonoid M] (F : ℕ → M) (F0 : F 0 = 0) (hs : s < e_stages) (hu : u < e_nodes) :
    ∑ n ∈ Slice.box (k_dim u), F (addr s u n) = ∑ c ∈ range (e_nf u 5), ∑ b ∈ range (e_nf u 4), ∑ a ∈ range 64,
      ∑ i ∈ range 64, ∑ w ∈ range 4096, F (spot u (up s u (nth [0, 0, 0, a, b, c])) i w) := by
  have K {n} (h : F (addr s u n) ≠ 0) : Kept s u n := by_contra fun n => h (by rw [addr, if_neg n, F0])
  simp only [← sum_product']
  --> ⊢ … = ∑ x ∈ range (e_nf u 5) ×ˢ range (e_nf u 4) ×ˢ range 64 ×ˢ range 64 ×ˢ range 4096, F (spot u (up s u (nth [0, 0, 0, x.2.2.1, x.2.1, x.1])) x.2.2.2.1 x.2.2.2.2)
  refine sum_bij_ne_zero (fun n _ _ => (slot u n 5, slot u n 4, slot u n 3, slot u n 2, slot u n 0 + 64 * slot u n 1))
    (fun n _ h => ?_) (fun n _ a m _ b e => ?_) (fun ⟨c, b, a, i, w⟩ m h => ?_) fun n _ h => congrArg F ((K h).fits.addr hs hu (K h).3)
  --> n : List ℕ;  x✝ : n ∈ Slice.box (k_dim u);  h : F (addr s u n) ≠ 0
  --> ⊢ (slot u n 5, slot u n 4, slot u n 3, slot u n 2, slot u n 0 + 64 * slot u n 1) ∈ …
  · have := (K h).fits
    --> this : Fits u (slot u n)
    simp only [mem_product, mem_range, Fits] at *
    --> this : (slot u n 0 < 64 ∧ slot u n 1 < 64 ∧ slot u n 2 < 64 ∧ slot u n 3 < 64) ∧ slot u n 4 < e_nf u 4 ∧ slot u n 5 < e_nf u 5
    --> ⊢ slot u n 5 < e_nf u 5 ∧ slot u n 4 < e_nf u 4 ∧ slot u n 3 < 64 ∧ slot u n 2 < 64 ∧ slot u n 0 + 64 * slot u n 1 < 4096
    omega
  --> n : List ℕ;  x✝¹ : n ∈ Slice.box (k_dim u);  a : F (addr s u n) ≠ 0;  m : List ℕ
  --> x✝ : m ∈ Slice.box (k_dim u);  b : F (addr s u m) ≠ 0
  --> e : (slot u n 5, slot u n 4, slot u n 3, slot u n 2, slot u n 0 + 64 * slot u n 1) = (slot u m 5, slot u m 4, slot u m 3, slot u m 2, slot u m 0 + 64 * slot u m 1)
  --> ⊢ n = m
  · refine List.ext_getElem ((K a).3.trans (K b).3.symm) fun j x y => ?_
    --> j : ℕ;  x : j < n.length;  y : j < m.length  ⊢ n[j] = m[j]
    obtain ⟨k, hk, rfl, -⟩ := exists_slot hu ((K a).3 ▸ x)
    --> k : ℕ;  hk : k < 6;  x : e_var u k < n.length;  y : e_var u k < m.length
    --> ⊢ n[e_var u k] = m[e_var u k]
    suffices slot u n k = slot u m k by simpa [slot, nth, x, y]
    have := (K a).fits.1.1
    --> this : slot u n 0 < 64
    have := (K b).fits.1.1
    --> this : slot u m 0 < 64
    simp only [Prod.mk.injEq] at e
    --> e : slot u n 5 = slot u m 5 ∧ slot u n 4 = slot u m 4 ∧ slot u n 3 = slot u m 3 ∧ slot u n 2 = slot u m 2 ∧ slot u n 0 + 64 * slot u n 1 = slot u m 0 + 64 * slot u m 1
    interval_cases k <;> omega
  --> x✝ : ℕ × ℕ × ℕ × ℕ × ℕ;  c b a i w : ℕ
  --> m : (c, b, a, i, w) ∈ range (e_nf u 5) ×ˢ range (e_nf u 4) ×ˢ range 64 ×ˢ range 64 ×ˢ range 4096
  --> h : F (spot u (up s u (nth [0, 0, 0, (c, b, a, i, w).2.2.1, (c, b, a, i, w).2.1, (c, b, a, i, w).1])) (c, b, a, i, w).2.2.2.1 (c, b, a, i, w).2.2.2.2) ≠ 0
  --> ⊢ ∃ a_1, ∃ (_ : a_1 ∈ Slice.box (k_dim u)) (_ : F (addr s u a_1) ≠ 0), (slot u a_1 5, slot u a_1 4, slot u a_1 3, slot u a_1 2, slot u a_1 0 + 64 * slot u a_1 1) = (c, b, a, i, w)
  simp only [mem_product, mem_range] at m h
  --> h : F (spot u (up s u (nth [0, 0, 0, a, b, c])) i w) ≠ 0
  --> m : c < e_nf u 5 ∧ b < e_nf u 4 ∧ a < 64 ∧ i < 64 ∧ w < 4096
  have f : Fits u (nth [w % 64, w / 64, i, a, b, c]) := by simp [Fits, nth]; /-> ⊢ (w % 64 < 64 ∧ w / 64 < 64 ∧ i < 64 ∧ a < 64) ∧ b < e_nf u 4 ∧ c < e_nf u 5 -/ omega
  have l : _ < _ := by_contra fun n => h (by rw [spot, cell, if_neg n, F0])
  --> l : e_wlev u w < up s u (nth [0, 0, 0, a, b, c]) / 17592186044416 % 512 - e_level (e_lt u 2) i
  have B : up s u (nth [0, 0, 0, a, b, c]) / §44 % 512 = e_left s u b c - e_level (e_lt u 3) a := (f.block hs hu).1
  rw [e_wlev] at l
  --> l : e_level (e_lt u 0) (w % 64) + e_level (e_lt u 1) (w / 64) < …
  rw [e_left] at B
  --> B : … = e_B s u - (e_level (e_lt u 4) b + e_level (e_lt u 5) c) - e_level (e_lt u 3) a
  obtain ⟨n, d, e⟩ := exists_point (v := nth [w % 64, w / 64, i, a, b, c]) hu fun k hk => by
    --> k : ℕ;  hk : k < 6  ⊢ e_level (e_lt u k) (nth [w % 64, w / 64, i, a, b, c] k) < 512
    have := (Layout.budget s hs u hu).1
    --> this : e_B s u < 512
    interval_cases k <;> simp [nth] <;> omega
  --> n : List ℕ;  d : n.length = k_dim u;  e : ∀ k < 6, slot u n k = nth [w % 64, w / 64, i, a, b, c] k
  have : addr s u n = spot u (up s u (nth [0, 0, 0, a, b, c])) i w := by
    rw [Fits.addr (by simpa [Fits, e] using f) hs hu d]
    --> ⊢ spot u (up s u (slot u n)) (slot u n 2) (slot u n 0 + 64 * slot u n 1) = …
    simp [up, e, nth, Nat.mod_add_div]
  rw [← this] at h
  --> h : F (addr s u n) ≠ 0
  exact ⟨n, (K h).box, h, by simp [e, nth, Nat.mod_add_div]⟩

abbrev excess (P T) := Inner.e_excess T (e_c44 P) P

theorem Masked.excess_eq (hT : Masked t T) (x n) : excess P T x n = ∑ k ∈ range (2 * n), (load T (2 * x + k) : ZMod P) ^ 2 := by
  simp only [Inner.e_excess, ZMod.natCast_mod, Nat.cast_sum, fold44, sum_blocks]
  --> ⊢ ∑ x_1 ∈ range n, ↑(T (x + x_1) % 4294967296 * (T (x + x_1) % 4294967296) + T (x + x_1) / 8589934592 * (T (x + x_1) / 8589934592)) = ∑ g ∈ range n, ∑ j ∈ range 2, ↑(load T (2 * x + (2 * g + j))) ^ 2
  refine sum_congr rfl fun k _ => ?_
  --> k : ℕ;  x✝ : k ∈ range n
  --> ⊢ ↑(T (x + k) % 4294967296 * (T (x + k) % 4294967296) + T (x + k) / 8589934592 * (T (x + k) / 8589934592)) = ∑ j ∈ range 2, ↑(load T (2 * x + (2 * k + j))) ^ 2
  rw [hT.word]
  --> ⊢ ↑((load T (2 * (x + k)) + load T (2 * (x + k) + 1) * 8589934592) % 4294967296 * ((load T (2 * (x + k)) + load T (2 * (x + k) + 1) * 8589934592) % 4294967296) + (load T (2 * (x + k)) + load T (2 * (x + k) + 1) * 8589934592) / 8589934592 * ((load T (2 * (x + k)) + load T (2 * (x + k) + 1) * 8589934592) / 8589934592)) = …
  simp only [unpack' (load_lt ..)]
  --> ⊢ ↑(load T (2 * (x + k)) * load T (2 * (x + k)) + load T (2 * (x + k) + 1) * load T (2 * (x + k) + 1)) = …
  simp [mul_add, add_assoc, sq, sum_range_succ]

theorem Block.squares (B : Block s u d c x) (hT : Masked (e_table s u) T) (h : ∀ a < §32, ∀ n, f t a n = excess P T a n) :
    e_fibres f t x = ∑ i ∈ range 64, ∑ w ∈ range 4096, (load T (spot u x i w) : ZMod P) ^ 2 := by
  rw [e_fibres, Nat.cast_sum]
  --> ⊢ ∑ x_1 ∈ range (x / 72057594037927936), ↑(e_line f t (e_T (x % 4294967296 + x_1))) = …
  refine sum_subset_zero_on_sdiff (range_mono (B.top.trans_le (top_lt B.1 2 (by omega)).le)) (fun i hi => ?_) fun i hi => ?_
  --> i : ℕ;  hi : i ∈ range 64 \ range (x / 72057594037927936)
  --> ⊢ ∑ w ∈ range 4096, ↑(load T (spot u x i w)) ^ 2 = 0
  · simp [B.absent (mem_range.not.1 (mem_sdiff.1 hi).2), hT.zero]
  --> i : ℕ;  hi : i ∈ range (x / 72057594037927936)
  --> ⊢ ↑(e_line f t (e_T (x % 4294967296 + i))) = ∑ w ∈ range 4096, ↑(load T (spot u x i w)) ^ 2
  refine Eq.trans ?_ ((B.fibre i (mem_range.1 hi)).sum hT (fun _ y => (y : ZMod P) ^ 2) (fun _ y => y ^ 2) (by simp) fun _ _ => rfl)
  --> ⊢ … = ∑ r ∈ range (2 * ((8193 - e_T (x % 4294967296 + i) / 1125899906842624) / 2)), ↑(load T (e_T (x % 4294967296 + i) % 4294967296 + r)) ^ 2
  rw [e_line, h _ (by omega), hT.excess_eq, Nat.mul_div_cancel' (Nat.dvd_of_mod_eq_zero (B.fibre i (mem_range.1 hi)).basic.2.1)]

theorem node_eq (hs : s < e_stages) (hu : u < e_nodes) (hT : Masked (e_table s u) T) (h : ∀ a < §32, ∀ n, f (e_table s u) a n = excess P T a n) :
    e_node f s u = ∑ n ∈ Slice.box (k_dim u), (load T (addr s u n) : ZMod P) ^ 2 := by
  rw [sum_spot (fun a => (load T a : ZMod P) ^ 2) (by simp [hT.zero]) hs hu, e_node]
  --> ⊢ ↑(∑ c ∈ range (e_nf u 5), ∑ b ∈ range (e_nf u 4), e_plane f (e_table s u) (e_T (e_UB s u + (b + 64 * c)))) = ∑ c ∈ range (e_nf u 5), ∑ b ∈ range (e_nf u 4), ∑ a ∈ range 64, ∑ i ∈ range 64, ∑ w ∈ range 4096, ↑(load T (spot u (up s u (nth [0, 0, 0, a, b, c])) i w)) ^ 2
  simp only [Nat.cast_sum, e_plane]
  --> ⊢ ∑ x ∈ range (e_nf u 5), ∑ x_1 ∈ range (e_nf u 4), ∑ x_2 ∈ range (e_T (e_UB s u + (x_1 + 64 * x)) / 72057594037927936), ↑(e_fibres f (e_table s u) (e_T (e_T (e_UB s u + (x_1 + 64 * x)) % 4294967296 + x_2))) = …
  refine sum_congr rfl fun c hc => sum_congr rfl fun b hb => ?_
  --> c : ℕ;  hc : c ∈ range (e_nf u 5);  b : ℕ;  hb : b ∈ range (e_nf u 4)
  --> ⊢ ∑ x ∈ range (e_T (e_UB s u + (b + 64 * c)) / 72057594037927936), ↑(e_fibres f (e_table s u) (e_T (e_T (e_UB s u + (b + 64 * c)) % 4294967296 + x))) = …
  rw [mem_range] at hb hc
  --> hc : c < e_nf u 5;  hb : b < e_nf u 4
  have l := (ite_eq_one.1 (Index.slab u hu s hs c hc b hb)).1.trans_lt (top_lt hu 3 (Nat.sub_lt_of_lt (Layout.budget s hs u hu).1))
  --> l : e_T (e_UB s u + (b + 64 * c)) / 72057594037927936 < 64
  have B (a) (ha : a < 64) := (Fits.block (v := nth [0, 0, 0, a, b, c]) (by simp [Fits, nth, ha, hb, hc]) hs hu).2
  --> B : ∀ a < 64, Block s u (nth [0, 0, 0, a, b, c] 5) (nth [0, 0, 0, a, b, c] 3 * 64 + nth [0, 0, 0, a, b, c] 4 * 4096) (up s u (nth [0, 0, 0, a, b, c]))
  refine sum_subset_zero_on_sdiff (range_mono l.le) (fun a ha => ?_) fun a ha => ?_ <;> simp only [mem_sdiff, mem_range] at ha <;>
    rw [← (B a (by omega)).squares hT h] <;> simp [up, child, nth, ha, e_fibres]

end

end Gen
end

section -- Gen.Real
namespace Gen

open Numerics Finset Circ Res

set_option maxHeartbeats 100000

noncomputable section

/-- What is needed from Form. -/
structure Weights (y : ℕ → ℝ) : Prop where
  one : y 0 = 1
  y : ∀ P [Good P], ∀ op < k_ops, e_width op = 0 → Res 176 0 (y (k_ypow op)) (f_W P (f_Wp P) op 0 0 0 0 : ZMod P)
  W : ∀ op, 0 < e_width op → ∀ a b c d, ∃ w, ∀ P [Good P], Res f_Wbits 11 w (f_W P (f_Wp P) op a b c d : ZMod P)

def PairOK (P : ℕ) [Good P] (l : ℕ) (f g : ℕ → ℕ → ℕ) (q : ℕ → ℕ → ℕ → ℕ → ℕ → ℕ → ℕ) : Prop :=
  ∃ T, TabOK P (e_clamp l) T ∧ (∀ a < §32, ∀ b, f a b = load T a + load T (b % §32) * §33) ∧ (∀ a < §32, ∀ n, g a n = excess P T a n) ∧ ∀ a < §32, q a = Inner.e_quad T a

theorem le_log (n) : n ≤ 2 ^ e_log n := by fun_induction e_log <;> omega

variable {y : ℕ → ℝ} {P s u e l k t : ℕ}

theorem res_sgn [Good P] (c b) (h : c / 2 ≤ 2 ^ b) : Res 0 b (Slice.sgn c) (Slice.sgn c : ZMod P) := by
  unfold Slice.sgn; /-> ⊢ Res 0 b ((-1) ^ c * ↑(c / 2)) ((-1) ^ c * ↑(c / 2)) -/ rep [Res.nat b]

theorem res_value (l h) : ∃ x, ∀ P [Good P], Res 245 118 x (a_value P l h : ZMod P) := by
  refine ⟨((l / 4096 % §52 + h % §52 * §48 : ℕ) * (-1) ^ (l % 2) * (a_mant (l % 4096 / 2 % 8) % 128 : ℕ) * 2 ^ (255 - l % 4096 / 16)) / 2 ^ 245, fun P _ => ?_⟩
  --> P : ℕ;  x✝ : Good P
  --> ⊢ Res 245 118 (↑(l / 4096 % 4503599627370496 + h % 4503599627370496 * 281474976710656) * (-1) ^ (l % 2) * ↑(a_mant (l % 4096 / 2 % 8) % 128) * 2 ^ (255 - l % 4096 / 16) / 2 ^ 245) ↑(a_value P l h)
  convert (((((nat (P := P) (n := l / 4096 % §52 + h % §52 * §48) 101 (by omega)).mul ((@one _ 0 0).neg.pow (l % 2))).mul
    (nat 7 (Nat.mod_lt (a_mant (l % 4096 / 2 % 8)) (y := 128) (by simp)).le)).mul (two.pow (255 - l % 4096 / 16))).shift 245).mono
    (h' := 245) (b' := 118) (by omega) (by omega) using 1
  --> ⊢ ↑(a_value P l h) = … / 2 ^ 245
  have e (m) : (m * 2048 + l % 4096 % 2) / 2 = m * 1024 ∧ (m * 2048 + l % 4096 % 2) % 2 = l % 2 := by omega
  simp only [a_value, a_step, ZMod.natCast_mod, Nat.cast_mul, Nat.cast_add, signed_eq, power_eq, half, Slice.sgn, inv_pow]
  --> ⊢ (↑(l / 4096 % 4503599627370496) + ↑(h % 4503599627370496) * ↑281474976710656) * ((-1) ^ (a_mant (l % 4096 / 2 % 8) % 128 * 2048 + l % 4096 % 2) * ↑((a_mant (l % 4096 / 2 % 8) % 128 * 2048 + l % 4096 % 2) / 2) * (2 ^ (l % 4096 / 16))⁻¹) = (↑(l / 4096 % 4503599627370496) + ↑(h % 4503599627370496) * ↑281474976710656) * (-1) ^ (l % 2) * ↑(a_mant (l % 4096 / 2 % 8) % 128) * 2 ^ (255 - l % 4096 / 16) / 2 ^ 245
  rw [neg_one_pow_eq_pow_mod_two, (e _).1, (e _).2, pow_sub₀ _ two_ne (by omega), eq_div_iff (pow_ne_zero _ two_ne)]
  --> ⊢ … * ((-1) ^ (l % 2) * ↑(a_mant (l % 4096 / 2 % 8) % 128 * 1024) * (2 ^ (l % 4096 / 16))⁻¹) * 2 ^ 245 = … * (2 ^ 255 * (2 ^ (l % 4096 / 16))⁻¹)
  push_cast
  --> ⊢ (↑(l / 4096 % 4503599627370496) + ↑(h % 4503599627370496) * 281474976710656) * ((-1) ^ (l % 2) * (↑(a_mant (l % 4096 / 2 % 8) % 128) * 1024) * (2 ^ (l % 4096 / 16))⁻¹) * 2 ^ 245 = (↑(l / 4096 % 4503599627370496) + ↑(h % 4503599627370496) * 281474976710656) * (-1) ^ (l % 2) * ↑(a_mant (l % 4096 / 2 % 8) % 128) * (2 ^ 255 * (2 ^ (l % 4096 / 16))⁻¹)
  ring

theorem res_advice (t a) : ∃ x, ∀ P [Good P], Res 245 118 x (advice P t a) := by
  unfold advice a_word
  --> ⊢ ∃ x, ∀ (P : ℕ) [inst : Good P], Res 245 118 x ↑(e_half (if e_advised t < 99 then if a_any (e_advised t) (a / 2) = 0 then 0 else a_value P (a_limb (e_advised t) (a / 2) 0) (a_limb (e_advised t) (a / 2) 1) + a_value P (a_limb (e_advised t) (a / 2) 2) (a_limb (e_advised t) (a / 2) 3) * 8589934592 else 0) a)
  split_ifs <;> try exact ⟨0, fun P _ => by rw [show e_half 0 a = 0 by simp [e_half], Nat.cast_zero]; exact zero⟩
  --> h✝¹ : e_advised t < 99;  h✝ : ¬a_any (e_advised t) (a / 2) = 0
  --> ⊢ ∃ x, ∀ (P : ℕ) [inst : Good P], Res 245 118 x ↑(e_half (… + …) a)
  have l (P a b) [Good P] : a_value P a b < §30 := mod_small ..
  simp +contextual only [half_pack, l]
  --> ⊢ ∃ x, ∀ (P : ℕ) [inst : Good P], Res 245 118 x ↑(if a % 2 = 0 then … else …)
  split <;> apply res_value

theorem width_pos {i} (h : e_WH i ≠ 0) : 0 < e_width (e_WH i % 65536) := by
  have h := (ite_ne_right_iff.1 h).1
  --> h : e_WO i % 65536 < k_ops ∧ 0 < k_ni (e_WO i % 65536) + k_no (e_WO i % 65536)
  simpa only [e_WH, if_pos h, Nat.add_mul_mod_self_right, Nat.mod_mod, e_width] using h.2

theorem Weights.load (H : Weights y) (a) : ∃ w, ∀ P [Good P], Res f_Wbits 11 w (load (e_WP P) a : ZMod P) := by
  have l (i P c) [Good P] : e_entry i P c < §30 := by simp only [e_entry.eq]; exact (ite_le_sup ..).trans_lt (max_lt (mod_small ..) (by simp))
  have r (i) : ∃ w, ∀ P [Good P], Res f_Wbits 11 w (e_entry i P (e_Wp P) : ZMod P) := by
    simp only [e_entry.eq]
    generalize e_TU (_ * 2) _ = a, e_TU (_ + 1) _ = b
    --> b : ℕ
    --> ⊢ ∃ w, ∀ (P : ℕ) [inst : Good P], Res f_Wbits 11 w ↑(if e_WH (i / 256) ≠ 0 ∧ a < 4096 ∧ b < 4096 then f_W P (e_Wp P) (e_WH (i / 256) % 65536) (a % 64) (a / 64) (b % 64) (b / 64) % P else 0)
    split_ifs with h
    --> h : e_WH (i / 256) ≠ 0 ∧ a < 4096 ∧ b < 4096
    --> ⊢ ∃ w, ∀ (P : ℕ) [inst : Good P], Res f_Wbits 11 w ↑(… % P)
    · simpa only [ZMod.natCast_mod, e_Wp] using H.W _ (width_pos h.1) ..
    --> h : ¬(e_WH (i / 256) ≠ 0 ∧ a < 4096 ∧ b < 4096)
    --> ⊢ ∃ w, ∀ (P : ℕ) [inst : Good P], Res f_Wbits 11 w ↑0
    · exact ⟨0, by simp [zero]⟩
  simp +contextual only [Gen.load, e_WP, half_pack, l]
  --> ⊢ ∃ w, ∀ (P : ℕ) [inst : Good P], Res f_Wbits 11 w ↑(if a % 2 = 0 then e_entry (2 * (a / 2)) P (e_Wp P) else e_entry (2 * (a / 2) + 1) P (e_Wp P))
  split <;> apply r

variable [Run]

theorem Weights.coef [Good P] (H : Weights y) (he : e < e_edges) :
    (e_coef P e : ZMod P) = Slice.sgn (k_c e) / k_den * if e_width (k_op e) = 0 then red P (y (k_ypow (k_op e))) else 1 := by
  have := fun h => (H.y P _ (Edges.typing e he).1 h).red_eq
  --> this : e_width (k_op e) = 0 → red P (y (k_ypow (k_op e))) = ↑(f_W P (f_Wp P) (k_op e) 0 0 0 0)
  split <;> simp [e_coef, e_den, e_Wp, signed_eq, power_eq, half, Layout.zero, div_eq_mul_inv, Nat.pos_iff_ne_zero, *]

theorem Weights.res_coef (H : Weights y) (e) (he : e < e_edges) : ∃ c, ∀ P [Good P],
    Res (e_bits + if e_width (k_op e) = 0 ∧ k_ypow (k_op e) ≠ 0 then 176 else 0) (e_log (k_c e / 2) - e_bits) c (e_coef P e : ZMod P) := by
  refine ⟨Slice.sgn (k_c e) / k_den * if e_width (k_op e) = 0 then y (k_ypow (k_op e)) else 1, fun P _ => ?_⟩
  --> P : ℕ;  x✝ : Good P
  --> ⊢ Res … (e_log (k_c e / 2) - e_bits) (Slice.sgn (k_c e) / ↑k_den * if e_width (k_op e) = 0 then y (k_ypow (k_op e)) else 1) ↑(e_coef P e)
  simp only [H.coef he, Layout.zero, Nat.cast_pow, Nat.cast_ofNat]
  --> ⊢ Res … (e_log (k_c e / 2) - e_bits) (Slice.sgn (k_c e) / 2 ^ e_bits * …) (Slice.sgn (k_c e) / 2 ^ e_bits * if e_width (k_op e) = 0 then red P (y (k_ypow (k_op e))) else 1)
  refine Res.mul (b' := 0) (((res_sgn (k_c e) _ (le_log _)).shift e_bits).mono (by omega) le_rfl) ?_
  --> ⊢ Res (if … then 176 else 0) 0 (if e_width (k_op e) = 0 then y (k_ypow (k_op e)) else 1) (if e_width (k_op e) = 0 then red P (y (k_ypow (k_op e))) else 1)
  by_cases w : e_width (k_op e) = 0 <;> by_cases z : k_ypow (k_op e) = 0 <;> simp [w, z, H.one, (@Res.one P 0 0).red_eq, Res.one]
  --> w : e_width (k_op e) = 0;  z : ¬k_ypow (k_op e) = 0
  --> ⊢ Res 176 0 (y (k_ypow (k_op e))) (red P (y (k_ypow (k_op e))))
  exact (H.y P _ (Edges.typing e he).1 w).toRed

theorem Weights.res_gen (H : Weights y) (s u n) : ∃ x, ∀ P [Good P], Res (e_height s u 0) (e_height s u 1) x (genP P s u n) := by
  choose! c hc using H.res_coef
  --> c : ℕ → ℝ
  --> hc : ∀ e < e_edges, ∀ (P : ℕ) [inst : Good P], Res (e_bits + if e_width (k_op e) = 0 ∧ k_ypow (k_op e) ≠ 0 then 176 else 0) (e_log (k_c e / 2) - e_bits) (c e) ↑(e_coef P e)
  choose W hW using H.load
  --> W : ℕ → ℝ;  hW : ∀ (a P : ℕ) [inst : Good P], Res f_Wbits 11 (W a) ↑(Gen.load (e_WP P) a)
  choose a ha using res_advice
  --> a : ℕ → ℕ → ℝ;  ha : ∀ (t a_1 P : ℕ) [inst : Good P], Res 245 118 (a t a_1) (advice P t a_1)
  refine ⟨gen c W a s u n, fun P _ => ?_⟩
  --> P : ℕ;  x✝ : Good P  ⊢ Res (e_height s u 0) (e_height s u 1) (gen c W a s u n) (genP P s u n)
  induction ht : e_table s u using Nat.strong_induction_on generalizing s u n with | _ t ih
  --> t : ℕ
  --> ih : ∀ m < t, ∀ (s u : ℕ) (n : List ℕ), e_table s u = m → Res (e_height s u 0) (e_height s u 1) (gen c W a s u n) (genP P s u n)
  --> ht : e_table s u = t
  by_cases K : Kept s u n
  swap
  --> K : ¬Kept s u n
  · rw [genP, gen, gen, if_neg K, if_neg K]; /-> ⊢ Res (e_height s u 0) (e_height s u 1) 0 0 -/ exact zero
  --> K : Kept s u n
  rw [genP, K.gen_eq, K.gen_eq]
  --> ⊢ Res (e_height s u 0) (e_height s u 1) (a (e_table s u) (addr s u n) + ∑ i ∈ range (e_degree s u), term c W a s (e_edge s u + i) n) (advice P (e_table s u) (addr s u n) + ∑ i ∈ range (e_degree s u), term (fun x => ↑(e_coef P x)) (fun x => ↑(Gen.load (e_WP P) x)) (advice P) s (e_edge s u + i) n)
  have l : 245 ≤ e_height s u 0 ∧ 118 < e_height s u 1 ∧ e_log (e_degree s u) < e_height s u 1 := by simp [e_height, e_joined]
  refine ((ha ..).add (Res.sum (h := e_height s u 0) (b := e_height s u 1 - 1 - e_log (e_degree s u)) _
    ((card_range _).trans_le (le_log _)) fun i hi => ?_)).mono (by omega) (by omega)
  --> i : ℕ;  hi : i ∈ range (e_degree s u)
  --> ⊢ Res (e_height s u 0) (e_height s u 1 - 1 - e_log (e_degree s u)) (term c W a s (e_edge s u + i) n) (term (fun x => ↑(e_coef P x)) (fun x => ↑(Gen.load (e_WP P) x)) (advice P) s (e_edge s u + i) n)
  obtain ⟨he, -, -, -, y, z⟩ := K.inedge (mem_range.1 hi)
  --> H : Weights y✝;  he : e_edge s u + i < e_edges;  y : e_source s (e_edge s u + i) < e_table s u
  --> z : ∀ m < 2, e_joined s u m (e_height (e_from s (k_src (e_edge s u + i))) (k_src (e_edge s u + i)) m + e_gain (e_edge s u + i) m) ≤ e_height s u m
  generalize e_edge s u + i = e at *
  --> e : ℕ;  he : e < e_edges;  y : e_source s e < e_table s u
  --> z : ∀ m < 2, e_joined s u m (e_height (e_from s (k_src e)) (k_src e) m + e_gain e m) ≤ e_height s u m
  --> ⊢ Res (e_height s u 0) … (term c W a s e n) (term (fun x => ↑(e_coef P x)) (fun x => ↑(Gen.load (e_WP P) x)) (advice P) s e n)
  subst ht
  --> ih : ∀ m < e_table s u, …
  have ih (n) := ih _ y _ _ n rfl
  --> ih : ∀ (n : List ℕ), Res (e_height (e_from s (k_src e)) (k_src e) 0) (e_height (e_from s (k_src e)) (k_src e) 1) (gen c W a (e_from s (k_src e)) (k_src e) n) (genP P (e_from s (k_src e)) (k_src e) n)
  replace z := And.intro (z 0 two_pos) (z 1 one_lt_two)
  --> z : e_joined s u 0 (e_height (e_from s (k_src e)) (k_src e) 0 + e_gain e 0) ≤ e_height s u 0 ∧ e_joined s u 1 (e_height (e_from s (k_src e)) (k_src e) 1 + e_gain e 1) ≤ e_height s u 1
  simp only [e_joined, e_gain, one_ne_zero, ↓reduceIte] at z
  --> z : max (… + (e_bits + if 0 < e_width (k_op e) then f_Wbits else if k_ypow (k_op e) = 0 then 0 else 176)) 245 ≤ e_height s u 0 ∧ max (… + (e_log (k_c e / 2) - e_bits + if 0 < e_width (k_op e) then 23 else 0) + e_log (e_degree s u)) 118 + 1 ≤ e_height s u 1
  unfold term flow Slice.fibre
  split <;> rep [hc e he, hW, ih, Res.sum 12] <;> split_ifs at z ⊢ <;> omega

theorem PairOK.node [Good P] {f g q f' g' q'} (a : l < k → PairOK P l f g q) (b : ¬l < k → PairOK P l f' g' q') :
    PairOK P l (fun x y => if l < k then f x y else f' x y) (fun x y => if l < k then g x y else g' x y)
      fun a b c d v w => if l < k then q a b c d v w else q' a b c d v w := by
  split
  --> h✝ : l < k  ⊢ PairOK P l (fun x y => f x y) (fun x y => g x y) fun a b c d v w => q a b c d v w
  exacts [a ‹_›, b ‹_›]

theorem TabOK.leaf [Good P] {T} (h : TabOK P t T) (e : e_clamp l = t) :
    PairOK P l (fun a b => if a < §32 then Inner.e_both T a b else Inner.e_both T b a) (fun a n => if a < §32 then excess P T a n else excess P T n a)
      fun a b c d v w => if a < §32 then Inner.e_quad T a b c d v w else Inner.e_quad T b a c d v w :=
  ⟨T, e ▸ h, fun _ h _ => by simp only [if_pos h, Inner.e_both, ↓load_low, Nat.mod_eq_of_lt h], fun _ h _ => if_pos h, fun _ h => by simp only [if_pos h]⟩

theorem Weights.output (H : Weights y) {pair squares : ℕ → ℕ → _} {four : ℕ → ℕ → _} (h : ∀ P [Good P] l, PairOK P l (pair P l) (squares P l) (four P l)) :
    Output y pair four e_WP e_coef fun P => e_norm P (squares P) := by
  choose T hT p sq q using h
  --> T : (P : ℕ) → [Good P] → ℕ → ℕ → ℕ
  --> hT : ∀ (P : ℕ) [inst : Good P] (l : ℕ), TabOK P (e_clamp l) (T P l)
  --> p : ∀ (P : ℕ) [inst : Good P] (l a : ℕ), a < 4294967296 → ∀ (b : ℕ), pair P l a b = Gen.load (T P l) a + Gen.load (T P l) (b % 4294967296) * 8589934592
  --> sq : ∀ (P : ℕ) [inst : Good P] (l a : ℕ), a < 4294967296 → ∀ (n : ℕ), squares P l a n = excess P (T P l) a n
  --> q : ∀ (P : ℕ) [inst : Good P] (l a : ℕ), a < 4294967296 → four P l a = Inner.e_quad (T P l) a
  have e (P) [Good P] (s u n) : entry (pair P) s u n = Gen.load (T P (e_table s u)) (addr s u n) := by
    rw [entry, p P _ _ (addr_lt ..), Nat.zero_mod, (hT ..).1.zero, zero_mul, add_zero, Nat.mod_eq_of_lt (load_lt ..)]
  have V (u hu) := ite_eq_one.1 (Run.visible u hu)
  --> V : ∀ u < e_nodes, e_clamp (e_table (e_stages - 1) u) = e_table (e_stages - 1) u ∧ e_clamp (e_table (e_from (e_stages - 1) u) u) = e_table (e_from (e_stages - 1) u) u ∧ e_advised (e_table (e_stages - 1) u) = 99
  have g (P) [Good P] (s u n) (h : s = e_stages - 1 ∨ s = e_from (e_stages - 1) u) : entry (pair P) s u n = genP P s u n := by
    rw [e, (hT P (e_table s u)).2 s u n fun K => by rcases h with rfl | rfl <;> simp only [V u K.2]]
  obtain ⟨S, N, -, -, E, Z, -⟩ := Layout.zero
  --> S : 1 < e_stages;  N : k_nodes ≤ e_nodes;  E : k_edges ≤ e_edges;  Z : e_shift (e_stages - 1) = 0
  refine ⟨fun P _ => ⟨fun u _ n K => ?_, fun s u n K => ?_, ?_, fun s u _ _ _ _ _ _ => ?_, fun s u n m => ?_, fun _ h => H.coef (h.trans_le E)⟩, fun s u n h => ?_,
    fun a => (H.load a).imp fun _ h P _ => (h P).mono (Nat.sub_le ..) le_rfl⟩
  --> P : ℕ;  x✝¹ : Good P;  u : ℕ;  x✝ : u < k_nodes;  n : List ℕ;  K : Kept (e_stages - 1) u n
  --> ⊢ ↑(entry (pair P) (e_stages - 1) u n) = ∑ e ∈ ins u, ↑(e_coef P e) * flow (fun x => ↑(Gen.load (e_WP P) x)) (fun x => ↑(entry (pair P) (e_from (e_stages - 1) (k_src e)) (k_src e) x)) e ((edge e).out.spec n) ((edge e).out.win n)
  · simp only [g _ _ _ _ (.inl rfl), g _ _ _ _ (.inr rfl)]
    --> ⊢ genP P (e_stages - 1) u n = ∑ x ∈ ins u, ↑(e_coef P x) * flow (fun x => ↑(Gen.load (e_WP P) x)) (fun x_1 => genP P (e_from (e_stages - 1) (k_src x)) (k_src x) x_1) x ((edge x).out.spec n) ((edge x).out.win n)
    rw [genP, K.gen_eq, advice, ins, sum_Ico_eq_sum_range, e_degree]
    simp [e_half, term, e_edge, Z, V u K.2, K.4.pos.ne', show e_stages - 1 ≠ 0 by omega]
  --> P : ℕ;  x✝ : Good P;  s u : ℕ;  n : List ℕ;  K : ¬Kept s u n  ⊢ entry (pair P) s u n = 0
  · rw [e, addr, if_neg K, (hT ..).1.zero]
  --> P : ℕ;  x✝ : Good P
  --> ⊢ ↑(e_norm P (squares P)) = ∑ u ∈ range k_nodes, ∑ n ∈ Slice.box (k_dim u), ↑(entry (pair P) (e_from (e_stages - 1) u) u n) ^ 2
  · simp only [e_norm, ZMod.natCast_mod, Nat.cast_sum, e]
    --> ⊢ ∑ x ∈ range k_nodes, ↑(e_node (squares P) (e_from (e_stages - 1) x) x) = ∑ x ∈ range k_nodes, ∑ x_1 ∈ Slice.box (k_dim x), ↑(Gen.load (T P (e_table (e_from (e_stages - 1) x) x)) (addr (e_from (e_stages - 1) x) x x_1)) ^ 2
    refine sum_congr rfl fun u hu => ?_
    --> u : ℕ;  hu : u ∈ range k_nodes
    --> ⊢ ↑(e_node (squares P) (e_from (e_stages - 1) u) u) = ∑ x ∈ Slice.box (k_dim u), ↑(Gen.load (T P (e_table (e_from (e_stages - 1) u) u)) (addr (e_from (e_stages - 1) u) u x)) ^ 2
    have hu := (mem_range.1 hu).trans_le N
    --> hu : u < e_nodes
    exact node_eq (by unfold e_from; omega) hu (by simpa only [V u hu] using (hT P (e_table (e_from (e_stages - 1) u) u)).1) (sq P _)
  --> P : ℕ;  x✝⁶ : Good P;  s u : ℕ;  x✝⁵ x✝⁴ x✝³ x✝² : List ℕ;  x✝¹ x✝ : ℕ
  --> ⊢ four P (e_table s u) (addr s u x✝⁵) (addr s u x✝⁴) (addr s u x✝³) (addr s u x✝²) x✝¹ x✝ = entry (pair P) s u x✝⁵ * (x✝¹ / 8589934592) + entry (pair P) s u x✝⁴ * (x✝¹ % 4294967296) + entry (pair P) s u x✝³ * (x✝ / 8589934592) + entry (pair P) s u x✝² * (x✝ % 4294967296)
  · simp only [e, q P _ _ (addr_lt ..), Inner.e_quad, ↓load_low, Nat.mod_eq_of_lt (addr_lt ..)]
  --> P : ℕ;  x✝ : Good P;  s u : ℕ;  n m : List ℕ
  --> ⊢ pair P (e_table s u) (addr s u n) (addr s u m) = entry (pair P) s u n + entry (pair P) s u m * 8589934592
  · rw [e, e, p P _ _ (addr_lt ..), Nat.mod_eq_of_lt (addr_lt ..)]
  --> s u : ℕ;  n : List ℕ;  h : s = e_stages - 1 ∨ s = e_from (e_stages - 1) u
  --> ⊢ ∃ x, ∀ (P : ℕ) [inst : Good P], Res e_high e_big x ↑(entry (pair P) s u n)
  by_cases K : Kept s u n
  --> K : Kept s u n
  · obtain ⟨x, hx⟩ := H.res_gen s u n
    --> x : ℝ;  hx : ∀ (P : ℕ) [inst : Good P], Res (e_height s u 0) (e_height s u 1) x (genP P s u n)
    exact ⟨x, fun P _ => g P s u n h ▸ (Layout.bits s K.1 u K.2).elim (hx P).mono⟩
  --> K : ¬Kept s u n
  · exact ⟨0, fun P _ => by rw [e, addr, if_neg K, (hT ..).1.zero, Nat.cast_zero]; /-> P : ℕ;  x✝ : Good P  ⊢ Res e_high e_big 0 0 -/ exact zero⟩

end

end Gen
end

section -- Lift.Terms
/-! The readable proof is in the comment at the end of this file, and in ./lean. Running its tactics is too slow for the time limit, so that
was done beforehand. The long string below holds the resulting definitions and proof terms in postfix notation (written by ./exp/m/terms.py).
`Terms.read` rebuilds them and gives each to `addDecl`, so that the kernel checks it as usual. -/

namespace Terms
open Lean

/-- On the stack, a name is a constant, a level is a sort and a number is a bound variable. -/
def build (words : Array String) (n : Nat) : Nat → List Expr → List Expr
  | 2, b :: t :: .const x _ :: s => .lam x t b #[.default, .implicit, .strictImplicit, .instImplicit][n]! :: s
  | 3, b :: t :: .const x _ :: s => .forallE x t b #[.default, .implicit, .strictImplicit, .instImplicit][n]! :: s
  | 4, b :: v :: t :: .const x _ :: s => .letE x t v b (n == 1) :: s
  | 5, s => .bvar n :: s
  | 6, s => mkRawNatLit words[n]!.toNat! :: s
  | 7, s => mkStrLit words[n]! :: s
  | 8, e :: x :: s => .proj x.constName! n e :: s
  | 9, x :: s => mkConst (.str x.constName! words[n]!) :: s
  | 10, x :: s => mkConst (.num x.constName! n) :: s
  | 11, u :: x :: s => mkConst x.constName! (x.constLevels! ++ [u.sortLevel!]) :: s
  | 12, x :: s => .sort (if x.isSort then x.sortLevel!.succ else .param x.constName!) :: s
  | 13, v :: u :: s => .sort (cond (n == 0) Level.max Level.imax u.sortLevel! v.sortLevel!) :: s
  | _, _ => []

def declaration (n : Nat) (s : Array Expr) : Declaration :=
  let c : ConstantVal := ⟨s[0]!.constName!, s[0]!.constLevels!.filterMap fun | .param u => some u | _ => none, s[1]!⟩
  match n with
  | 0 => .thmDecl { c with value := s[2]! }
  | 1 => .opaqueDecl { c with value := s[2]!, isUnsafe := false }
  | 2 => .inductDecl c.levelParams s[2]!.bvarIdx! [⟨c.name, c.type, (List.range' 3 (s.size / 2 - 1) 2).map fun i => ⟨s[i]!.constName!, s[i + 1]!⟩⟩] false
  | n + 3 => .defnDecl { c with value := s[2]!, safety := .safe, hints := [.opaque, .abbrev].getD n (.regular (n - 2).toUInt32) }

/-- Characters from 83 are digits of `n`, those from 51 end a reference to an earlier term, and those from 35 are operations. -/
partial def read (words : Array String) (text : ByteArray) (i n : Nat) (seen : Array Expr) (stack : List Expr) : CoreM Unit := do
  let c := (text.get! i).toNat
  if 83 ≤ c then read words text (i + 1) (44 * n + (c - 82)) seen stack
  else if 51 ≤ c then
    let e := seen[seen.size - (32 * n + (c - 50))]!
    read words text (i + 1) 0 (if n < 45 then seen else seen.push e) (e :: stack)
  else if c < 37 then
    let a :: f :: s := stack | return
    let e := Expr.app f a
    read words text (i + 1) 0 (if c = 35 then seen else seen.push e) (e :: s)
  else if c < 49 then
    let s := build words n (c - 35) stack
    read words text (i + 1) 0 (seen.push s.head!) s
  else
    addDecl (declaration n stack.reverse.toArray)
    read words text (i + 1) 0 seen []

elab "declarations " words:str text:str : command =>
  Elab.Command.liftCoreM <| read (words.getString.splitOn "¦").toArray text.getString.toUTF8 0 0 #[mkConst .anonymous, .sort 0] []

end Terms
end

section -- Lift.Turn
namespace Lift
open Lean Meta Elab Command

/-- `thaw` for a recursive function whose arguments were reversed. -/
elab "thaw_turned " n:str : command => liftTermElabM do
  let c ← getConstInfo (.str `Numerics ("cold_" ++ n.getString))
  let (f, a, h) := (Name.str `Numerics n.getString, mkConst c.name, ← getUnfoldEqnFor? c.name)
  forallTelescope c.type fun xs t => do
    let r ← define f xs.reverse t (mkAppN a xs)
    let p ← xs.foldrM (fun x p => do mkFunExt (← mkLambdaFVars #[x] p)) (proof t r)
    thm (c.name ++ `link) #[] c.type a (← mkLambdaFVars xs r.1) p
    let h := mkAppN (mkConst h.get!) xs
    let r ← clean (.sort 0) (← inferType h)
    for s in [`eq_1, `eq_def] do thm (f ++ s) xs.reverse t r.1.appFn!.appArg! r.1.appArg! (← mkEqMP r.2.get! h)
  setIrreducibleAttribute f

end Lift
end

section -- Slice.Digits
/-! A point as two numbers in base 64: `t` for the loops, `w` for the fibre. -/

namespace Slice

open Finset Circ

variable {α M : Type} {σ v : ℕ → ℕ} {m d a : ℕ}

theorem dm (h : a < 64) (w : ℕ) :
    (a + 64 * w) % 64 = a ∧ (a + 64 * w) / 64 = w ∧ (w * 64 + a) % 64 = a ∧ (w * 64 + a) / 64 = w := by omega

theorem div_mod (h : a < m) (w : ℕ) : (w * m + a) % m = a ∧ (w * m + a) / m = w :=
  ((Nat.div_mod_unique (by omega)).2 ⟨by ring, h⟩).symm

theorem shifts (t : ℕ) : t / 4096 = t / 64 / 64 ∧ t / 262144 = t / 64 / 64 / 64 ∧ t / 16777216 = t / 64 / 64 / 64 / 64 := by omega

irreducible_def loops : ℕ := 64 ^ 5

def dig (t w r : ℕ) : ℕ := [t, t / 64, t / 64 / 64, t / 64 / 64 / 64, t / 64 / 64 / 64 / 64, w, w / 64, w / 64 / 64].getD r 0 % 64

theorem dig_lt (t w r) : dig t w r < 64 := Nat.mod_lt _ (by simp)

theorem sum_blocks [AddCommMonoid M] (m d : ℕ) (f : ℕ → M) : ∑ t ∈ range (m * d), f t = ∑ i ∈ range m, ∑ j ∈ range d, f (i * d + j) := by
  induction m <;> simp [add_mul, sum_range_add, *]

theorem sum_low [AddCommMonoid M] (m : ℕ) (f : ℕ → M) : ∑ t ∈ range (m * 64), f t = ∑ i ∈ range 64, ∑ j ∈ range m, f (i + 64 * j) := by
  rw [sum_blocks, sum_comm]; /-> ⊢ ∑ y ∈ range 64, ∑ x ∈ range m, f (x * 64 + y) = ∑ i ∈ range 64, ∑ j ∈ range m, f (i + 64 * j) -/ simp only [add_comm, mul_comm]

theorem sum_cut [AddCommMonoid M] {f : ℕ → M} (h : m ≤ d) (hf : ∀ i < d, f i ≠ 0 → i < m) : ∑ i ∈ range d, f i = ∑ i ∈ range m, f i :=
  (sum_subset (range_mono h) (by grind)).symm

theorem getD_range (f : ℕ → α) (z j) : ((List.range d).map f).getD j z = if j < d then f j else z := by grind

theorem eq_range (l : List α) (z : α) (h : l.length = d) : ∃ f, l = (List.range d).map f :=
  ⟨(l.getD · z), List.ext_getElem (by simpa) (by simp +contextual)⟩

theorem box_iff {l} : l ∈ box d ↔ l.length = d ∧ ∀ j, l.getD j 0 < 64 := by
  rw [mem_box, List.forall_mem_iff_getElem]
  --> ⊢ (l.length = d ∧ ∀ (i : ℕ) (x : i < l.length), l[i] < 64) ↔ l.length = d ∧ ∀ (j : ℕ), l.getD j 0 < 64
  exact and_congr_right' (forall_congr' (by grind))

def Onto (σ : ℕ → ℕ) (m d : ℕ) : Prop := ∀ j < d, ∑ r ∈ range m, (if σ r = j then 1 else 0) = 1

def Lists (σ : ℕ → ℕ) (m d : ℕ) (v : ℕ → ℕ) (n : List ℕ) : Prop := n.length = d ∧ ∀ r < m, n.getD (σ r) 0 = v r

namespace Onto

variable (h : Onto σ m d)
include h

theorem inv : ∃ ρ : ℕ → ℕ, (∀ j < d, ρ j < m ∧ σ (ρ j) = j) ∧ ∀ r < m, σ r < d → ρ (σ r) = r := by
  simp only [Onto, ← card_filter, card_eq_one, Finset.ext_iff, mem_filter, mem_range, mem_singleton] at h
  --> h : ∀ j < d, ∃ a, ∀ (a_1 : ℕ), a_1 < m ∧ σ a_1 = j ↔ a_1 = a
  choose! ρ h using h
  --> ρ : ℕ → ℕ;  h : ∀ j < d, ∀ (a : ℕ), a < m ∧ σ a = j ↔ a = ρ j
  exact ⟨ρ, fun j hj => (h j hj _).2 rfl, fun r hr hj => ((h _ hj r).1 ⟨hr, rfl⟩).symm⟩

@[to_additive] theorem prod [CommMonoid M] (g : ℕ → M) (hg : ∀ j, d ≤ j → g j = 1) : ∏ j ∈ range d, g j = ∏ r ∈ range m, g (σ r) := by
  obtain ⟨ρ, a, b⟩ := h.inv
  --> ρ : ℕ → ℕ;  a : ∀ j < d, ρ j < m ∧ σ (ρ j) = j;  b : ∀ r < m, σ r < d → ρ (σ r) = r
  exact prod_of_injOn ρ (fun _ _ _ => by grind) (fun _ => by grind) (fun r _ n => hg _ (not_lt.1 fun _ => n ⟨σ r, by grind⟩)) (by grind)

theorem lists (hv : ∀ r < m, d ≤ σ r → v r = 0) : ∃ n, Lists σ m d v n := by
  obtain ⟨ρ, a, b⟩ := h.inv
  --> ρ : ℕ → ℕ;  a : ∀ j < d, ρ j < m ∧ σ (ρ j) = j;  b : ∀ r < m, σ r < d → ρ (σ r) = r
  exact ⟨(List.range d).map (v ∘ ρ), by simp, by grind [getD_range]⟩

theorem tensor [CommSemiring M] {n} (hn : Lists σ m d v n) (f : α → ℕ → M) {l : List α} (hl : l.length = d) (z) (hz : f z 0 = 1) :
    tensor f l n = ∏ r ∈ range m, f (l.getD (σ r) z) (v r) := by
  rw [← prod_congr rfl fun r hr => congrArg _ (hn.2 r (mem_range.1 hr)), ← h.prod (fun j => f (l.getD j z) (n.getD j 0)) (by grind [Lists])]
  --> ⊢ Circ.tensor f l n = ∏ j ∈ range d, f (l.getD j z) (n.getD j 0)
  obtain ⟨a, rfl⟩ := eq_range l z hl
  --> a : ℕ → α;  hl : (List.map a (List.range d)).length = d
  --> ⊢ Circ.tensor f (List.map a (List.range d)) n = ∏ j ∈ range d, f ((List.map a (List.range d)).getD j z) (n.getD j 0)
  obtain ⟨b, rfl⟩ := eq_range n 0 hn.1
  --> b : ℕ → ℕ;  hn : Lists σ m d v (List.map b (List.range d))
  --> ⊢ Circ.tensor f (List.map a (List.range d)) (List.map b (List.range d)) = ∏ j ∈ range d, f … ((List.map b (List.range d)).getD j 0)
  simp +contextual only [tensor_map, tensor_range, getD_range, mem_range, if_true, ← mem_range]

end Onto

theorem Onto.reindex [AddCommMonoid M] (h : Onto σ 6 d) {f : List ℕ → M} {g : ℕ → ℕ → M}
    (hg : ∀ t, ∀ a < 64, g t a ≠ 0 → ∃ φ, Lists σ 6 d (dig t a) φ) (e : ∀ t, ∀ a < 64, ∀ φ, Lists σ 6 d (dig t a) φ → f φ = g t a) :
    ∑ φ ∈ box d, f φ = ∑ t ∈ range loops, ∑ a ∈ range 64, g t a := by
  obtain ⟨ρ, a, -⟩ := h.inv
  --> ρ : ℕ → ℕ;  a : ∀ j < d, ρ j < 6 ∧ σ (ρ j) = j
  have digits (v : ℕ → ℕ) (hv : ∀ r, v r < 64) : ∃ z, ∀ y, (y ∈ range loops ×ˢ range 64 ∧ ∀ r < 6, v r = dig y.1 y.2 r) ↔ y = z := by
    refine ⟨((((v 4 * 64 + v 3) * 64 + v 2) * 64 + v 1) * 64 + v 0, v 5), fun y => ?_⟩
    --> y : ℕ × ℕ  ⊢ … ↔ y = ((((v 4 * 64 + v 3) * 64 + v 2) * 64 + v 1) * 64 + v 0, v 5)
    have : ∀ r < 6, v r < 64 := fun r _ => hv r
    simp only [Nat.forall_lt_succ_right, dig, loops_def, mem_product, mem_range, Prod.ext_iff] at this ⊢
    --> this : ((((((∀ m < 0, v m < 64) ∧ v 0 < 64) ∧ v 1 < 64) ∧ v 2 < 64) ∧ v 3 < 64) ∧ v 4 < 64) ∧ v 5 < 64
    --> ⊢ (long)
    simp
    --> ⊢ (y.1 < 1073741824 ∧ y.2 < 64) ∧ ((((v 0 = y.1 % 64 ∧ v 1 = y.1 / 64 % 64) ∧ v 2 = y.1 / 64 / 64 % 64) ∧ v 3 = y.1 / 64 / 64 / 64 % 64) ∧ v 4 = y.1 / 64 / 64 / 64 / 64 % 64) ∧ v 5 = y.2 % 64 ↔ y.1 = … ∧ y.2 = v 5
    omega
  choose! z hz using fun φ (hφ : φ ∈ box d) => digits (fun r => φ.getD (σ r) 0) fun _ => (box_iff.1 hφ).2 _
  --> z : List ℕ → ℕ × ℕ
  --> hz : ∀ φ ∈ box d, ∀ (y : ℕ × ℕ), (y ∈ range loops ×ˢ range 64 ∧ ∀ r < 6, φ.getD (σ r) 0 = dig y.1 y.2 r) ↔ y = z φ
  have k (φ hφ) := (hz φ hφ _).2 rfl
  --> k : ∀ φ ∈ box d, z φ ∈ range loops ×ˢ range 64 ∧ ∀ r < 6, φ.getD (σ r) 0 = dig (z φ).1 (z φ).2 r
  rw [← sum_product']
  --> ⊢ ∑ φ ∈ box d, f φ = ∑ x ∈ range loops ×ˢ range 64, g x.1 x.2
  refine sum_of_injOn z (fun φ hφ ψ hψ e => ?_) (fun φ hφ => (k φ hφ).1) (fun y hy => Not.imp_symm fun n => ?_)
    fun φ hφ => e _ _ (mem_range.1 (mem_product.1 (k φ hφ).1).2) _ ⟨(mem_box.1 hφ).1, (k φ hφ).2⟩
  --> φ : List ℕ;  hφ : φ ∈ ↑(box d);  ψ : List ℕ;  hψ : ψ ∈ ↑(box d);  e : z φ = z ψ  ⊢ φ = ψ
  · refine List.ext_getElem (by grind [mem_box]) fun j _ _ => ?_
    --> j : ℕ;  x✝¹ : j < φ.length;  x✝ : j < ψ.length  ⊢ φ[j] = ψ[j]
    grind [mem_box, (k φ hφ).2 (ρ j), (k ψ hψ).2 (ρ j)]
  --> y : ℕ × ℕ;  hy : y ∈ range loops ×ˢ range 64;  n : ¬g y.1 y.2 = 0  ⊢ y ∈ z '' ↑(box d)
  · obtain ⟨φ, l, e⟩ := hg _ _ (mem_range.1 (mem_product.1 hy).2) n
    --> φ : List ℕ;  l : φ.length = d;  e : ∀ r < 6, φ.getD (σ r) 0 = dig y.1 y.2 r
    have : φ ∈ box d := mem_box.2 ⟨l, List.forall_mem_iff_getElem.2 fun j _ => by grind [e (ρ j), dig_lt]⟩
    exact ⟨φ, this, ((hz φ this y).1 ⟨hy, e⟩).symm⟩

variable [CommSemiring M] (w : ℕ → ℕ → M) (f : ℕ → M)

def nest : ℕ → ℕ → M
  | 0, t => f t
  | r + 1, t => ∑ n ∈ range 64, w r n * nest r (t * 64 + n)

theorem nest_eq : nest w f 5 0 = ∑ t ∈ range loops, (∏ r ∈ range 5, w r (dig t 0 r)) * f t := by
  simp only [loops_def, pow_succ, sum_blocks, pow_zero, sum_range_one, nest, mul_sum, prod_range_succ]
  iterate 5 refine sum_congr rfl fun _ _ => ?_
  --> x✝⁹ : ℕ;  x✝⁸ : x✝⁹ ∈ range 64;  x✝⁷ : ℕ;  x✝⁶ : x✝⁷ ∈ range 64;  x✝⁵ : ℕ;  x✝⁴ : x✝⁵ ∈ range 64
  --> x✝³ : ℕ;  x✝² : x✝³ ∈ range 64;  x✝¹ : ℕ;  x✝ : x✝¹ ∈ range 64  ⊢ (long)
  simp_all [dig, dm, Nat.mod_eq_of_lt]
  --> x✝⁴ : x✝⁹ < 64;  x✝³ : x✝⁸ < 64;  x✝² : x✝⁷ < 64;  x✝¹ : x✝⁶ < 64;  x✝ : x✝⁵ < 64
  --> ⊢ w 4 x✝⁹ * (w 3 x✝⁸ * (w 2 x✝⁷ * (w 1 x✝⁶ * (w 0 x✝⁵ * f ((((x✝⁹ * 64 + x✝⁸) * 64 + x✝⁷) * 64 + x✝⁶) * 64 + x✝⁵))))) = w 0 x✝⁵ * w 1 x✝⁶ * w 2 x✝⁷ * w 3 x✝⁸ * w 4 x✝⁹ * f ((((x✝⁹ * 64 + x✝⁸) * 64 + x✝⁷) * 64 + x✝⁶) * 64 + x✝⁵)
  ring

theorem prod_dig (t) (h : a < 64) : ∏ r ∈ range 6, w r (dig t a r) = (∏ r ∈ range 5, w r (dig t 0 r)) * w 5 a := by
  simp [prod_range_succ, dig, Nat.mod_eq_of_lt h]

end Slice
end

section -- Slice.Port
/-! The packed codes of a port, and the points that they stand for. -/

namespace Slice

open Numerics Finset Circ Gen

noncomputable section

variable {p r t w c n a i j x s u : ℕ} {l φ : List ℕ} {q : Port}

def cd (p r n : ℕ) : ℕ := s_CODE (s_at p r * 64 + n % 64)

def base (p : ℕ) : ℕ := s_BASE (p / §24)

def Has (p t w : ℕ) : Prop := s_part p 0 t + s_inner p w < §63

instance : Decidable (Has p t w) := Nat.decLt ..

def blk (b c : ℕ) : ℕ := e_T (e_T (b + c / §24 % §26) % §32 + c / §18 % 64)

def fib (b c : ℕ) : ℕ := e_T (blk b c % §32 + c / 4096 % 64)

def near (u f d : ℕ) : ℕ := (f + e_T (u % §26 + d % 4096) % §32) % §32 * ((18446744073709551615 - d) / §63)

def far (u d : ℕ) : ℕ := if d < §63 then (fib (u / §26 % §26) d % §32 + e_T (u % §26 + d % 4096) % §32) % §32 else 0

def loc (u f d : ℕ) : ℕ := if u < §62 then far u d else if u / §63 = 0 then near u (e_T (f % §32 + d / 4096 % 64) % §32) d else near u (f / §32) d

def adr (p t w : ℕ) : ℕ := if Has p t w then
  (fib (e_UB (s_stage p) (s_node p)) (s_part p 0 t + s_inner p w) + e_T (e_RB (e_ord (s_node p)) + (s_part p 0 t + s_inner p w) % 4096)) % §32 else 0

def Ok (p : ℕ) : Prop := s_node p < k_nodes ∧ Onto (s_var p) 8 (k_dim (s_node p))

theorem var_lt (p r) : s_var p r < 8 := by rw [s_var.eq]; /-> ⊢ p / s_octal r % 8 < 8 -/ omega

theorem at_eq (p) : p / §28 * 8 + p / 1 % 8 = s_at p 0 ∧ p / §28 * 8 + p / 8 % 8 = s_at p 1 ∧ p / §28 * 8 + p / §6 % 8 = s_at p 2 ∧
    p / §28 * 8 + p / §9 % 8 = s_at p 3 ∧ p / §28 * 8 + p / §12 % 8 = s_at p 4 ∧ p / §28 * 8 + p / §15 % 8 = s_at p 5 ∧
    p / §28 * 8 + p / §18 % 8 = s_at p 6 ∧ p / §28 * 8 + p / §21 % 8 = s_at p 7 := by simp [s_at, s_node, s_var.eq, s_octal]

theorem at_div (p r) : s_at p r % 8 = s_var p r ∧ s_at p r / 8 = s_node p := div_mod (var_lt ..) _

theorem cd_def (p r n) : s_CODE (s_at p r * 64 + n % 64) = cd p r n := rfl

theorem cd_eq (p r n) : cd p r n = n % 64 * s_unit (s_at p r) + e_level (e_tb (s_node p) (s_var p r)) (n % 64) * §50 := by
  simp only [cd, s_CODE, s_TAB, dm (n.mod_lt (by simp)), at_div]

theorem base_eq (p) : base p = (8192 - e_B (s_stage p) (s_node p)) * §50 := by
  simp only [base, s_BASE, s_stage, s_node, Nat.div_div_eq_div_mul]

theorem base_le (p r t) : base p ≤ s_part p r t := by simp only [s_part.eq, base, add_assoc, Nat.le_add_right]

theorem part_succ (hr : r < 5) (hn : n < 64) (p t) : s_part p r ((t * 64 + n) * 64 ^ r) = s_part p (r + 1) (t * 64 ^ (r + 1)) + cd p r n := by
  simp only [s_part.eq, at_eq, cd]
  interval_cases r <;> simp only [pow_succ, ← mul_assoc] <;> simp [shifts, dm hn, Nat.mod_eq_of_lt hn] <;> omega

theorem inner_eq (ha : a < 64) (hi : i < 64) (p j) : s_inner p (a + 64 * (i + 64 * j)) = cd p 5 a + cd p 6 i + cd p 7 j := by
  simp only [s_inner.eq, at_eq, cd]
  --> ⊢ s_CODE (s_at p 5 * 64 + (a + 64 * (i + 64 * j)) % 64) + s_CODE (s_at p 6 * 64 + (a + 64 * (i + 64 * j)) / 64 % 64) + s_CODE (s_at p 7 * 64 + (a + 64 * (i + 64 * j)) / 4096 % 64) = s_CODE (s_at p 5 * 64 + a % 64) + s_CODE (s_at p 6 * 64 + i % 64) + s_CODE (s_at p 7 * 64 + j % 64)
  simp [shifts, dm, *, Nat.mod_eq_of_lt]

theorem part_eq (p t w) : s_part p 0 t = base p + ∑ r ∈ range 5, cd p r (dig t w r) ∧
    s_inner p w = ∑ r ∈ range 3, cd p (5 + r) (dig t w (5 + r)) := by
  simp only [s_part.eq, s_inner.eq, at_eq]
  simp [shifts, sum_range_succ, dig, cd, base, add_assoc]

theorem full_eq (p t w) : s_part p 0 t + s_inner p w = base p + ∑ r ∈ range 8, cd p r (dig t w r) := by
  simp only [part_eq p t w, sum_range_add _ 5 3, add_assoc]

theorem Has.digit (h : Has p t w) (hr : r < 8) : base p + cd p r (dig t w r) < §63 := by
  grw [Has, full_eq, ← single_le_sum_of_canonicallyOrdered (mem_range.2 hr)] at h
  --> h : base p + cd p r (dig t w r) < 9223372036854775808
  exact h

theorem inside (h : s_inside p n = 1) (hn : n ∣ §50) (t w) : s_part p 0 t % n + s_inner p w % §50 < n := by
  have k {m d} {f g : ℕ → ℕ} (h : ∀ r, f r % m ≤ 63 * g r) : (∑ r ∈ range d, f r) % m ≤ 63 * ∑ r ∈ range d, g r := by
    grw [sum_nat_mod, Nat.mod_le, mul_sum]; /-> ⊢ ∑ i ∈ range d, f i % m ≤ ∑ i ∈ range d, 63 * g i -/ exact sum_le_sum fun r _ => h r
  have e (a b) : (a + b * §50) % n = a % n := by rw [← Nat.mod_mod_of_dvd _ hn, Nat.add_mul_mod_self_right, Nat.mod_mod_of_dvd _ hn]
  have a := @k n 5 (fun r => cd p r (dig t w r)) (fun r => s_unit (s_at p r) % n) fun r => by
    --> r : ℕ  ⊢ cd p r (dig t w r) % n ≤ 63 * (s_unit (s_at p r) % n)
    rw [cd_eq, e, ← Nat.mul_mod_mod]
    --> ⊢ dig t w r % 64 * (s_unit (s_at p r) % n) % n ≤ 63 * (s_unit (s_at p r) % n)
    exact (Nat.mod_le ..).trans (by gcongr; /-> ⊢ dig t w r % 64 ≤ 63 -/ omega)
  --> a : (∑ r ∈ range 5, cd p r (dig t w r)) % n ≤ 63 * ∑ r ∈ range 5, s_unit (s_at p r) % n
  have b := @k §50 3 (fun r => cd p (5 + r) (dig t w (5 + r))) (fun r => s_unit (s_at p (5 + r))) fun r => by
    --> r : ℕ  ⊢ cd p (5 + r) (dig t w (5 + r)) % 1125899906842624 ≤ 63 * s_unit (s_at p (5 + r))
    rw [cd_eq, Nat.add_mul_mod_self_right]
    --> ⊢ dig t w (5 + r) % 64 * s_unit (s_at p (5 + r)) % 1125899906842624 ≤ 63 * s_unit (s_at p (5 + r))
    exact (Nat.mod_le ..).trans (by gcongr; /-> ⊢ dig t w (5 + r) % 64 ≤ 63 -/ omega)
  --> b : (∑ r ∈ range 3, cd p (5 + r) (dig t w (5 + r))) % 1125899906842624 ≤ 63 * ∑ r ∈ range 3, s_unit (s_at p (5 + r))
  rw [s_inside, ite_eq_one, sum_range_add _ 5 3, sum_ite_of_true (by simp), sum_ite_of_false (by simp)] at h
  --> h : 63 * (∑ x ∈ range 5, s_unit (s_at p x) % n + ∑ x ∈ range 3, s_unit (s_at p (5 + x))) < n
  rw [(part_eq p t w).1, (part_eq p t w).2, add_comm (base p), base_eq, e]
  --> ⊢ (∑ r ∈ range 5, cd p r (dig t w r)) % n + (∑ r ∈ range 3, cd p (5 + r) (dig t w (5 + r))) % 1125899906842624 < n
  omega

theorem blk_add (h : c % §18 + w % §50 < §18) (b) : blk b (c + w) = blk b c := by
  rw [blk, blk, show (c + w) / §24 % §26 = c / §24 % §26 by omega, show (c + w) / §18 % 64 = c / §18 % 64 by omega]

theorem fib_add (h : c % 4096 + w % §50 < 4096) (b) : fib b (c + w) = fib b c := by
  rw [fib, fib, blk_add (by omega), show (c + w) / 4096 % 64 = c / 4096 % 64 by omega]

def dec (c : ℕ) : ℕ × ℕ := (c / 12, c % 12)

theorem dec_sort (p r) : dec (s_sort p r) = (sorts (s_node p)).getD (s_var p r) (k_kinds, 0) := by
  grind [dec, s_sort, sorts, getD_range, sort, g_class]

variable [Top]

theorem stage_lt (p) : s_stage p < e_stages := by have := Layout.zero.1; unfold s_stage; /-> this : 1 < e_stages  ⊢ min (p / 16777216 % 16) (e_stages - 1) < e_stages -/ omega

namespace Ok

variable (h : Ok p)
include h

theorem node : s_node p < e_nodes := h.1.trans_le Layout.zero.2.1

theorem low (r n) : n % 64 * s_unit (s_at p r) < §38 :=
  Nat.mul_lt_mul'' (n.mod_lt (y := 64) (by simp)) ((Top.unit _ h.1).1 _ (var_lt ..))

theorem top_eq (hc : base p ≤ c) (r) : s_top (s_at p r) c = e_top (e_tb (s_node p) (s_var p r)) (8192 - c / §50) ∧ 8192 - c / §50 < 512 := by
  have := Layout.budget _ (stage_lt p) _ h.node
  --> this : e_B (s_stage p) (s_node p) < 512 ∧ e_UB (s_stage p) (s_node p) + 4096 < 67108864 ∧ e_RB (e_ord (s_node p)) < 67108864 ∧ k_dim (s_node p) < 7
  exact ⟨by simp only [s_top.eq, s_TAB, at_div, e_top], by rw [base_eq] at hc; /-> hc : (8192 - e_B (s_stage p) (s_node p)) * 1125899906842624 ≤ c  ⊢ 8192 - c / 1125899906842624 < 512 -/ omega⟩

theorem top_lt (hc : base p ≤ c) (r) : s_top (s_at p r) c < 64 :=
  (h.top_eq hc r).1 ▸ (top_le h.node (h.top_eq hc r).2).trans_lt (count_lt ..)

theorem top_anti (hc : base p ≤ c) (k : c ≤ n) (r) : s_top (s_at p r) n ≤ s_top (s_at p r) c := by
  rw [(h.top_eq hc r).1, (h.top_eq (hc.trans k) r).1]
  --> ⊢ e_top (e_tb (s_node p) (s_var p r)) (8192 - n / 1125899906842624) ≤ e_top (e_tb (s_node p) (s_var p r)) (8192 - c / 1125899906842624)
  exact top_mono h.node (h.top_eq hc r).2 (Nat.sub_le_sub_left (Nat.div_le_div_right k) _)

theorem level_lt (hc : base p ≤ c) :
    e_level (e_tb (s_node p) (s_var p r)) n < 8192 - c / §50 ↔ n < s_top (s_at p r) c ∧ s_bridged p r ≤ n := by
  simp only [lt_top h.node (h.top_eq hc r).2, h.top_eq hc, s_bridged, s_TAB, at_div]
  --> ⊢ n < e_top (e_tb (s_node p) (s_var p r)) (8192 - c / 1125899906842624) ∧ (n = 0 → e_level (e_tb (s_node p) (s_var p r)) 0 < 512) ↔ n < e_top (e_tb (s_node p) (s_var p r)) (8192 - c / 1125899906842624) ∧ (if e_level (e_tb (s_node p) (s_var p r)) 0 < 512 then 0 else 1) ≤ n
  split <;> omega

theorem lt_top (hc : base p ≤ c) (hn : n < 64) (k : c + cd p r n < §63) : n < s_top (s_at p r) c ∧ s_bridged p r ≤ n :=
  (h.level_lt hc).1 (by rw [cd_eq, Nat.mod_eq_of_lt hn] at k; /-> k : c + (n * s_unit (s_at p r) + e_level (e_tb (s_node p) (s_var p r)) n * 1125899906842624) < 9223372036854775808  ⊢ e_level (e_tb (s_node p) (s_var p r)) n < 8192 - c / 1125899906842624 -/ omega)

theorem top_iff (hc : c % §50 < §38) (hn : n < 64) :
    s_part p 0 t + c + cd p r n < §63 ↔ n < s_top (s_at p r) (s_part p 0 t + c) ∧ s_bridged p r ≤ n := by
  have := Layout.budget _ (stage_lt p) _ h.node
  --> this : e_B (s_stage p) (s_node p) < 512 ∧ e_UB (s_stage p) (s_node p) + 4096 < 67108864 ∧ e_RB (e_ord (s_node p)) < 67108864 ∧ k_dim (s_node p) < 7
  have a := (range 5).sum_le_card_nsmul _ _ fun r _ => (h.low r (dig t 0 r)).le
  --> a : ∑ r ∈ range 5, dig t 0 r % 64 * s_unit (s_at p r) ≤ #(range 5) • 274877906944
  have b := h.low r n
  --> b : n % 64 * s_unit (s_at p r) < 274877906944
  rw [← h.level_lt (le_add_right (base_le ..))]
  --> ⊢ … ↔ e_level (e_tb (s_node p) (s_var p r)) n < 8192 - (s_part p 0 t + c) / 1125899906842624
  simp only [part_eq p t 0, base_eq, cd_eq, sum_add_distrib, ← sum_mul, Nat.mod_eq_of_lt hn, card_range, smul_eq_mul] at a b ⊢
  --> a : ∑ r ∈ range 5, dig t 0 r % 64 * s_unit (s_at p r) ≤ 5 * 274877906944
  --> b : n * s_unit (s_at p r) < 274877906944  ⊢ (long)
  omega

theorem bridged (k : Has p t w) (r) (hr : r < 8) : s_bridged p r ≤ dig t w r := (h.lt_top le_rfl (dig_lt ..) (k.digit hr)).2

theorem absent (k : Has p t w) (r) (hr : r < 8) (e : k_dim (s_node p) ≤ s_var p r) : dig t w r = 0 := by
  have := (h.lt_top le_rfl (dig_lt ..) (k.digit hr)).1
  --> this : dig t w r < s_top (s_at p r) (base p)
  grw [(h.top_eq le_rfl r).1, top_le h.node (h.top_eq le_rfl r).2] at this
  --> this : dig t w r < e_count (s_node p) (s_var p r)
  grind [e_count]

theorem adr_eq (k : Lists (s_var p) 8 (k_dim (s_node p)) (dig t w) l) :
    (Has p t w ↔ Kept (s_stage p) (s_node p) l) ∧ adr p t w = addr (s_stage p) (s_node p) l := by
  have push (g : ℕ → ℕ → ℕ) (hg : ∀ j, k_dim (s_node p) ≤ j → g j 0 = 0) :
      ∑ r ∈ range 8, g (s_var p r) (dig t w r % 64) = ∑ j ∈ range (k_dim (s_node p)), g j (nth l j) := by
    rw [h.2.sum _ fun j hj => by rw [nth_zero (k.1 ▸ hj), hg j hj]]
    --> ⊢ ∑ r ∈ range 8, g (s_var p r) (dig t w r % 64) = ∑ r ∈ range 8, g (s_var p r) (nth l (s_var p r))
    exact sum_congr rfl fun r hr => by rw [nth, k.2 r (mem_range.1 hr), Nat.mod_eq_of_lt (dig_lt ..)]
  have c : ∑ r ∈ range 8, dig t w r % 64 * s_unit (s_at p r) = code (s_node p) l := by
    simp only [s_unit, at_div]
    --> ⊢ (∑ x ∈ range 8, dig t w x % 64 * if s_var p x < k_dim (s_node p) then e_unit (s_node p) (s_var p x) else 0) = code (s_node p) l
    exact (push (fun j n => n * if j < k_dim (s_node p) then e_unit (s_node p) j else 0) (by simp)).trans (sum_congr rfl (by simp +contextual))
  have d : _ = level (s_node p) l :=
    (push (e_level <| e_tb (s_node p) ·) fun j hj => by simp [e_tb, hj.not_gt, Layout.zero]).trans (sum_congr rfl (by simp +contextual [e_tb]))
  --> d : ∑ r ∈ range 8, e_level (e_tb (s_node p) (s_var p r)) (dig t w r % 64) = level (s_node p) l
  have := Layout.budget _ (stage_lt p) _ h.node
  --> this : e_B (s_stage p) (s_node p) < 512 ∧ e_UB (s_stage p) (s_node p) + 4096 < 67108864 ∧ e_RB (e_ord (s_node p)) < 67108864 ∧ k_dim (s_node p) < 7
  have a := (range 8).sum_le_card_nsmul _ _ fun r _ => (h.low r (dig t w r)).le
  --> a : ∑ r ∈ range 8, dig t w r % 64 * s_unit (s_at p r) ≤ #(range 8) • 274877906944
  have e := full_eq p t w
  --> e : s_part p 0 t + s_inner p w = base p + ∑ r ∈ range 8, cd p r (dig t w r)
  simp only [base_eq, cd_eq, sum_add_distrib, ← sum_mul, c, d, card_range, smul_eq_mul] at a e
  --> a : code (s_node p) l ≤ 8 * 274877906944
  --> e : s_part p 0 t + s_inner p w = (8192 - e_B (s_stage p) (s_node p)) * 1125899906842624 + (code (s_node p) l + level (s_node p) l * 1125899906842624)
  have i : Has p t w ↔ Kept (s_stage p) (s_node p) l := by simp only [Has, kept_iff, stage_lt, h.node, k.1, true_and]; /-> ⊢ s_part p 0 t + s_inner p w < 9223372036854775808 ↔ level (s_node p) l < e_B (s_stage p) (s_node p) -/ omega
  refine ⟨i, if_congr i ?_ rfl⟩
  --> ⊢ (fib (e_UB (s_stage p) (s_node p)) (s_part p 0 t + s_inner p w) + e_T (e_RB (e_ord (s_node p)) + (s_part p 0 t + s_inner p w) % 4096)) % 4294967296 = (e_T (e_T (e_T (e_UB (s_stage p) (s_node p) + code (s_node p) l / 16777216) % 4294967296 + code (s_node p) l / 262144 % 64) % 4294967296 + code (s_node p) l / 4096 % 64) + e_T (e_RB (e_ord (s_node p)) + code (s_node p) l % 4096)) % 4294967296
  generalize s_part p 0 t + _ = y at e
  --> y : ℕ
  --> e : y = (8192 - e_B (s_stage p) (s_node p)) * 1125899906842624 + (code (s_node p) l + level (s_node p) l * 1125899906842624)
  --> ⊢ (fib (e_UB (s_stage p) (s_node p)) y + e_T (e_RB (e_ord (s_node p)) + y % 4096)) % 4294967296 = …
  generalize code _ l = c at a e
  --> c : ℕ;  a : c ≤ 8 * 274877906944
  --> e : y = (8192 - e_B (s_stage p) (s_node p)) * 1125899906842624 + (c + level (s_node p) l * 1125899906842624)
  --> ⊢ … = (e_T (e_T (e_T (e_UB (s_stage p) (s_node p) + c / 16777216) % 4294967296 + c / 262144 % 64) % 4294967296 + c / 4096 % 64) + e_T (e_RB (e_ord (s_node p)) + c % 4096)) % 4294967296
  have e : y % §50 = c := by omega
  clear * - e
  rw [fib, blk, show y % 4096 = c % 4096 by omega, show y / 4096 % 64 = c / 4096 % 64 by omega, show y / §18 % 64 = c / §18 % 64 by omega,
    show y / §24 % §26 = c / §24 by omega]

theorem locate (e : u = s_where p) (hc : c = s_part p 0 t) : u / §52 % 256 = e_table (s_stage p) (s_node p) ∧
    ∀ w, adr p t w = loc u (s_open u c) (c + s_inner p w) := by
  obtain ⟨e1, e2, e3, e4, e5⟩ : u / §52 % 256 = e_table (s_stage p) (s_node p) ∧ u % §26 = e_RB (e_ord (s_node p)) ∧ u / §26 % §26 = e_UB (s_stage p) (s_node p) ∧
      (§63 ≤ u → s_inside p 4096 = 1) ∧ (¬u < §62 → u < §63 → s_inside p §18 = 1) := by
    obtain ⟨-, a, b, -⟩ := Layout.budget _ (stage_lt p) _ h.node
    --> a : e_UB (s_stage p) (s_node p) + 4096 < 67108864;  b : e_RB (e_ord (s_node p)) < 67108864
    have := (Top.unit _ h.1).2 _ (stage_lt p)
    --> this : e_table (s_stage p) (s_node p) < 256
    rw [s_where] at e
    --> e : u = e_RB (e_ord (s_node p)) + e_UB (s_stage p) (s_node p) * 67108864 + e_table (s_stage p) (s_node p) * 4503599627370496 + if s_inside p 4096 = 1 then 9223372036854775808 else if s_inside p 262144 = 1 then 4611686018427387904 else 0
    generalize e_table .. = t, e_RB _ = r, e_UB .. = s, s_inside p 4096 = i, s_inside p §18 = j at *
    --> hc : c = s_part p 0 t✝;  r s i j : ℕ
    --> e : u = r + s * 67108864 + t * 4503599627370496 + if i = 1 then 9223372036854775808 else if j = 1 then 4611686018427387904 else 0
    --> a : s + 4096 < 67108864;  b : r < 67108864;  this : t < 256
    --> ⊢ u / 4503599627370496 % 256 = t ∧ u % 67108864 = r ∧ u / 67108864 % 67108864 = s ∧ (9223372036854775808 ≤ u → i = 1) ∧ (¬u < 4611686018427387904 → u < 9223372036854775808 → j = 1)
    split_ifs at e <;> omega
  refine ⟨e1, fun w => ?_⟩
  --> w : ℕ
  have bit (d) : (18446744073709551615 - d) / §63 = if d < §63 then 1 else 0 := by clear * -; split <;> omega
  have pack (a b) : (a % §32 + b * §32) % §32 = a % §32 ∧ (a % §32 + b * §32) / §32 = b := by clear * -; omega
  simp only [loc, far, near, s_open.eq, pack, bit, mul_boole, e2, e3, ← blk.eq_1, hc, adr, Has, Nat.div_eq_zero_iff_lt (show 0 < §63 by simp)]
  by_cases b : u < §62
  --> b : u < 4611686018427387904  ⊢ (long)
  · simp only [b, if_true, ← Nat.add_mod]
  --> b : ¬u < 4611686018427387904  ⊢ (long)
  by_cases a : u < §63 <;> simp only [a, b, if_true, if_false, ← Nat.add_mod, ← fib.eq_1]
  --> a : u < 9223372036854775808  ⊢ (long)
  · simp only [fib, blk_add (inside (e5 b a) (by simp) t w)]
  --> a : ¬u < 9223372036854775808
  --> ⊢ (if s_part p 0 t + s_inner p w < 9223372036854775808 then (fib (e_UB (s_stage p) (s_node p)) (s_part p 0 t + s_inner p w) + e_T (e_RB (e_ord (s_node p)) + (s_part p 0 t + s_inner p w) % 4096)) % 4294967296 else 0) = if s_part p 0 t + s_inner p w < 9223372036854775808 then (fib (e_UB (s_stage p) (s_node p)) (s_part p 0 t) + e_T (e_RB (e_ord (s_node p)) + (s_part p 0 t + s_inner p w) % 4096)) % 4294967296 else 0
  · simp only [fib_add (inside (e4 (not_lt.1 a)) (by simp) t w)]

theorem exists_adr (t w) : ∃ l, (Has p t w ↔ Kept (s_stage p) (s_node p) l) ∧ adr p t w = addr (s_stage p) (s_node p) l := by
  by_cases k : Has p t w
  --> k : Has p t w
  · exact (h.2.lists (h.absent k)).imp fun _ => h.adr_eq
  --> k : ¬Has p t w
  · exact ⟨.range (k_dim (s_node p) + 1), by simp [adr, addr, kept_iff, k]⟩

theorem fits {o} (f : s_fits p (base p) o n = 1) (k : Has p t w) (hw : w < §18) : ∃ i < n, s_tau o i = w := by
  obtain ⟨a, i, j, ha, hi, hj, rfl⟩ : ∃ a i j, a < 64 ∧ i < 64 ∧ j < 64 ∧ w = a + 64 * (i + 64 * j) := ⟨w % 64, w / 64 % 64, w / 4096, by omega⟩
  --> ⊢ ∃ i_1 < n, s_tau o i_1 = a + 64 * (i + 64 * j)
  grw [Has, inner_eq ha hi, ← base_le] at k
  --> k : base p + (cd p 5 a + cd p 6 i + cd p 7 j) < 9223372036854775808
  simp only [s_fits, ite_eq_one] at f
  --> f : ∀ a < s_top (s_at p 5) (base p), ∀ j < s_top (s_at p 7) (base p), ∀ i < s_top (s_at p 6) (base p + s_CODE (s_at p 5 * 64 + a) + s_CODE (s_at p 7 * 64 + j)), s_untau o (a + 4096 * j + 64 * i) < n ∧ s_tau o (s_untau o (a + 4096 * j + 64 * i)) = a + 4096 * j + 64 * i
  refine ⟨_, (f a (h.lt_top le_rfl ha (by omega)).1 j (h.lt_top le_rfl hj (by omega)).1 i (h.lt_top (by omega) hi ?_).1).imp_right (by omega)⟩
  --> ⊢ base p + s_CODE (s_at p 5 * 64 + a) + s_CODE (s_at p 7 * 64 + j) + cd p 6 i < 9223372036854775808
  simp only [cd, Nat.mod_eq_of_lt, ha, hj] at k ⊢
  --> k : base p + (s_CODE (s_at p 5 * 64 + a) + s_CODE (s_at p 6 * 64 + i % 64) + s_CODE (s_at p 7 * 64 + j)) < 9223372036854775808
  --> ⊢ … + s_CODE (s_at p 6 * 64 + i % 64) < 9223372036854775808
  omega

end Ok

structure Shows (x p s u : ℕ) (q : Port) : Prop where
  node : s_node p = u
  stage : s_stage p = s
  ok : Ok p
  pos : q.pos ≤ s_dim x
  k : q.k < 3
  dim : s_dim x + q.k = k_dim u
  var : ∀ r < 8, s_var p r = s_role x u q.f q.pos q.k r

theorem shows {f pos k} (h : s_shows x i s u f pos k = 1) : Shows x (s_port x i) s u ⟨f, pos, k⟩ := by
  obtain ⟨rfl, a, b, c, d, e, f, g⟩ := ite_eq_one.1 h
  --> h : s_shows x i s (s_node (s_port x i)) f✝ pos k = 1;  a : s_stage (s_port x i) = s
  --> b : s_node (s_port x i) < k_nodes;  c : pos ≤ s_dim x;  d : k < 3
  --> e : s_dim x + k = k_dim (s_node (s_port x i))
  --> f : ∀ r < 8, s_var (s_port x i) r = s_role x (s_node (s_port x i)) f✝ pos k r
  --> g : ∀ j < k_dim (s_node (s_port x i)), (∑ r ∈ range 8, if s_var (s_port x i) r = j then 1 else 0) = 1
  --> ⊢ Shows x (s_port x i) s (s_node (s_port x i)) { f := f✝, pos := pos, k := k }
  exact ⟨rfl, a, ⟨b, g⟩, c, d, e, f⟩

abbrev At (x t a : ℕ) : List ℕ → Prop := Lists (s_axis x) 6 (s_dim x) (dig t a)

theorem dig_low (hr : r < 6) : dig t (a + 64 * w) r = dig t a r := by interval_cases r <;> simp [dig]

namespace Shows

variable (h : Shows x p s u q)
include h

theorem getD {α : Type} {l : List α} (hl : l.length = k_dim u) (z) (hr : r < 8) :
    l.getD (s_var p r) z = if r < 6 then (q.spec l).getD (s_axis x r) z else (q.win l).getD (r - 6) z := by
  obtain ⟨f, rfl⟩ := eq_range l z hl
  --> f : ℕ → α;  hl : (List.map f (List.range (k_dim u))).length = k_dim u
  --> ⊢ (List.map f (List.range (k_dim u))).getD (s_var p r) z = if r < 6 then (q.spec (List.map f (List.range (k_dim u)))).getD (s_axis x r) z else (q.win (List.map f (List.range (k_dim u)))).getD (r - 6) z
  have := (Data.node u (h.1 ▸ h.ok.1)).1
  --> this : k_dim u < 7
  have := h.dim
  --> this : s_dim x + q.k = k_dim u
  have e : q.pos + q.k ≤ k_dim u := by grind [h.pos]
  simp only [q.spec_map, q.win_map, q.spec_range e, q.win_range e, List.map_map, getD_range, h.var r hr]
  --> ⊢ (if s_role x u q.f q.pos q.k r < k_dim u then f (s_role x u q.f q.pos q.k r) else z) = if r < 6 then if s_axis x r < k_dim u - q.k then (f ∘ fun j => k_var u q.f (q.skip j)) (s_axis x r) else z else if r - 6 < q.k then (f ∘ fun j => k_var u q.f (q.pos + j)) (r - 6) else z
  grind [s_role, k_var, Port.skip]

theorem absent (k : Has p t (a + 64 * w)) (r) (hr : r < 6) (e : s_dim x ≤ s_axis x r) : dig t a r = 0 :=
  dig_low hr ▸ h.ok.absent k r (by omega) (by grind [h.var r, s_role, Data.node _ h.ok.1])

theorem fibre {R : Type} [Field R] (k : At x t a φ) (ha : a < 64) (hi : i < 64) (hj : j < 64) (f : ℕ → R) :
    fibre q (fun n => if Kept s u n then f (addr s u n) else 0) φ i j =
      if Has p t (a + 64 * (i + 64 * j)) then f (adr p t (a + 64 * (i + 64 * j))) else 0 := by
  have := h.k
  --> this : q.k < 3
  unfold Slice.fibre
  --> ⊢ (if (0 < q.k ∨ i = 0) ∧ (1 < q.k ∨ j = 0) then … (q.glue φ (List.take q.k [i, j])) else 0) = …
  split
  --> h✝ : (0 < q.k ∨ i = 0) ∧ (1 < q.k ∨ j = 0)
  --> ⊢ (fun n => if Kept s u n then f (addr s u n) else 0) (q.glue φ (List.take q.k [i, j])) = if Has p t (a + 64 * (i + 64 * j)) then f (adr p t (a + 64 * (i + 64 * j))) else 0
  · have e : ([i, j].take q.k).length = q.k := by simp; /-> ⊢ q.k ≤ 2 -/ omega
    have l : (q.glue φ ([i, j].take q.k)).length = k_dim u := by rw [q.length_glue, e, k.1, h.dim]
    have := h.ok.adr_eq (t := t) (w := a + 64 * (i + 64 * j)) ⟨h.1 ▸ l, fun r hr => by
      --> r : ℕ;  hr : r < 8
      --> ⊢ (q.glue φ (List.take q.k [i, j])).getD (s_var p r) 0 = dig t (a + 64 * (i + 64 * j)) r
      rw [h.getD l 0 hr, q.spec_glue (k.1 ▸ h.pos) e, q.win_glue (k.1 ▸ h.pos) e]
      --> ⊢ (if r < 6 then φ.getD (s_axis x r) 0 else (List.take q.k [i, j]).getD (r - 6) 0) = dig t (a + 64 * (i + 64 * j)) r
      split_ifs with c
      --> c : r < 6  ⊢ φ.getD (s_axis x r) 0 = dig t (a + 64 * (i + 64 * j)) r
      · rw [k.2 r c, dig_low c]
      --> c : ¬r < 6  ⊢ (List.take q.k [i, j]).getD (r - 6) 0 = dig t (a + 64 * (i + 64 * j)) r
      · interval_cases r <;> simp [dig, dm, ha, hi] <;> grind⟩
    --> this : (Has p t (a + 64 * (i + 64 * j)) ↔ Kept (s_stage p) (s_node p) (q.glue φ (List.take q.k [i, j]))) ∧ adr p t (a + 64 * (i + 64 * j)) = addr (s_stage p) (s_node p) (q.glue φ (List.take q.k [i, j]))
    simp only [this, h.1, h.2]
  --> h✝ : ¬((0 < q.k ∨ i = 0) ∧ (1 < q.k ∨ j = 0))
  --> ⊢ 0 = if Has p t (a + 64 * (i + 64 * j)) then f (adr p t (a + 64 * (i + 64 * j))) else 0
  · refine (if_neg fun c => ?_).symm
    --> c : Has p t (a + 64 * (i + 64 * j))  ⊢ False
    have a := h.ok.absent c 6
    --> k : At x t a✝ φ;  ha : a✝ < 64;  c : Has p t (a✝ + 64 * (i + 64 * j))
    --> a : 6 < 8 → k_dim (s_node p) ≤ s_var p 6 → dig t (a✝ + 64 * (i + 64 * j)) 6 = 0
    have b := h.ok.absent c 7
    --> b : 7 < 8 → k_dim (s_node p) ≤ s_var p 7 → dig t (a✝ + 64 * (i + 64 * j)) 7 = 0
    simp [h.var, s_role, dig, dm, ha, hi] at a b
    --> a : (k_dim (s_node p) ≤ if 0 < q.k then k_var u q.f q.pos else 7) → i % 64 = 0
    --> b : (k_dim (s_node p) ≤ if 1 < q.k then k_var u q.f (q.pos + 1) else 7) → j % 64 = 0
    grind [Data.node _ h.ok.1]

theorem sort (hr : r < 8) : dec (s_sort p r) =
    if r < 6 then (q.spec (sorts u)).getD (s_axis x r) (k_kinds, 0) else (q.win (sorts u)).getD (r - 6) (k_kinds, 0) := by
  rw [dec_sort, h.1, h.getD (by simp [sorts]) _ hr]

theorem length : (q.spec (sorts u)).length = s_dim x := by grind [Port.length_spec, sorts, h.dim, h.pos]

end Shows

end

end Slice
end

section -- Slice.Trace
/-! Polynomials in the Chebyshev basis, of which only the constant coefficient matters. -/

namespace Slice

open Numerics Finset Res Polynomial

noncomputable section

attribute [-simp] CharP.cast_eq_zero

variable {P : ℕ} [Good P] {ι : Type} {S : Finset ι} {D f g : ℕ → ZMod P} {u v : ZMod P} {s t : ℕ}

def cheb (P z : ℕ) (s : ℤ) : ZMod P := (Chebyshev.S _ s).eval (z : ZMod P)

def slice (a : ℕ → ZMod P) (z : ℕ) : ZMod P := ∑ s ∈ range 64, cheb P z s * a s

theorem slice_lin (z) : (∀ (S) (f : ℕ → ℕ → ZMod P), slice (fun n => ∑ i ∈ S, f n i) z = ∑ i ∈ S, slice (f · i) z) ∧
    ∀ (f) (v : ZMod P), slice (fun n => f n * v) z = slice f z * v ∧ slice (fun n => v * f n) z = v * slice f z := by
  simpa [slice, mul_sum, sum_mul, mul_assoc, mul_left_comm] using fun _ _ => sum_comm

@[simp] theorem cheb_zero (z) : cheb P z 0 = 1 := by simp [cheb]

@[simp] theorem cheb_neg (z) : cheb P z (-1) = 0 := by simp [cheb]

theorem cheb_succ (z s) : cheb P z (s + 1) = z * cheb P z s - cheb P z (s - 1) := by simp [cheb, Chebyshev.S_add_one]

theorem cheb_add (z) (s : ℕ) (t : ℤ) : cheb P z (s + t) = cheb P z s * cheb P z t - cheb P z (s - 1) * cheb P z (t - 1) := by
  induction s generalizing t with
  --> ⊢ cheb P z (↑0 + t) = cheb P z ↑0 * cheb P z t - cheb P z (↑0 - 1) * cheb P z (t - 1)
  | zero => simp
  --> ih : ∀ (t : ℤ), cheb P z (↑s + t) = cheb P z ↑s * cheb P z t - cheb P z (↑s - 1) * cheb P z (t - 1)
  --> ⊢ cheb P z (↑(s + 1) + t) = cheb P z ↑(s + 1) * cheb P z t - cheb P z (↑(s + 1) - 1) * cheb P z (t - 1)
  | succ s ih => push_cast; rw [add_right_comm, add_assoc, ih]; simp only [cheb_succ, add_sub_cancel_right]; /-> ⊢ cheb P z ↑s * (↑z * cheb P z t - cheb P z (t - 1)) - cheb P z (↑s - 1) * cheb P z t = (↑z * cheb P z ↑s - cheb P z (↑s - 1)) * cheb P z t - cheb P z ↑s * cheb P z (t - 1) -/ ring

@[simp] theorem cast_neg (n : ℕ) : ((P - n % P : ℕ) : ZMod P) = -n := by simp [(mod_lt n P).le, ZMod.natCast_self]

theorem cheb_eq (n z : ℕ) : (s_cheb n 0 1 z P : ZMod P) = cheb P z (n - 1) := by
  suffices ∀ (a b : ℕ) k, a = cheb P z (k - 1) → b = cheb P z k → s_cheb n a b z P = cheb P z (k + n - 1) by simpa using this 0 1 0
  induction n with
  --> ⊢ ∀ (a b : ℕ) (k : ℤ), ↑a = cheb P z (k - 1) → ↑b = cheb P z k → ↑(s_cheb 0 a b z P) = cheb P z (k + ↑0 - 1)
  | zero => simp +contextual [s_cheb]
  | succ n ih =>
    --> ih : ∀ (a b : ℕ) (k : ℤ), ↑a = cheb P z (k - 1) → ↑b = cheb P z k → ↑(s_cheb n a b z P) = cheb P z (k + ↑n - 1)
    --> ⊢ ∀ (a b : ℕ) (k : ℤ), ↑a = cheb P z (k - 1) → ↑b = cheb P z k → ↑(s_cheb (n + 1) a b z P) = cheb P z (k + ↑(n + 1) - 1)
    intro a b k ha hb
    --> a b : ℕ;  k : ℤ;  ha : ↑a = cheb P z (k - 1);  hb : ↑b = cheb P z k
    rw [s_cheb, if_neg (by simp)]
    --> ⊢ ↑(s_cheb (n + 1 - 1) b ((z * b + (P - a % P)) % P) z P) = cheb P z (k + ↑(n + 1) - 1)
    exact (ih _ _ (k + 1) (by simpa) (by simp [cheb_succ, ha, hb, sub_eq_add_neg])).trans (by congr 1; /-> ⊢ k + 1 + ↑n - 1 = k + ↑(n + 1) - 1 -/ omega)

/-- `D * f` is a polynomial of degree below 127 whose coefficient of `cheb 0` is `v`. -/
def Tr (D f : ℕ → ZMod P) (v : ZMod P) : Prop := ∃ c : ℕ → ZMod P, c 0 = v ∧ ∀ z, D z * f z = ∑ j ∈ range 127, c j * cheb P z j

namespace Tr

theorem congr (h : Tr D f u) (e : ∀ z, g z = f z) (k : v = u := by rfl) : Tr D g v := by rwa [_root_.funext e, k]

theorem zero : Tr D (fun _ => 0) 0 := ⟨0, by simp⟩

theorem add : Tr D f u → Tr D g v → Tr D (fun z => f z + g z) (u + v)
  | ⟨a, ha⟩, ⟨b, hb⟩ => ⟨a + b, by simp [mul_add, add_mul, sum_add_distrib, ha, hb]⟩

theorem mul (u) : Tr D f v → Tr D (fun z => u * f z) (u * v)
  | ⟨a, h⟩ => ⟨(u * a ·), by simp [mul_left_comm (D _), h, mul_sum, mul_assoc]⟩

theorem sum {f : ι → ℕ → ZMod P} {v : ι → ZMod P} (h : ∀ i ∈ S, Tr D (f i) (v i)) : Tr D (fun z => ∑ i ∈ S, f i z) (∑ i ∈ S, v i) := by
  induction S using Finset.cons_induction <;> simp_all [zero, add]

theorem basis (h : s < 127) : Tr 1 (cheb P · s) (if s = 0 then 1 else 0) := ⟨fun j => if s = j then 1 else 0, by simp [h]⟩

theorem const (v : ZMod P) : Tr 1 (fun _ => v) v := by simpa using (basis (s := 0) (by simp)).mul v

theorem pair {s t : ℕ} (h : s + t < 127) : Tr (cheb P · s) (cheb P · t) (if s = t then 1 else 0) := by
  have b := basis (P := P) h
  --> b : Tr 1 (fun x => cheb P x ↑(s + t)) (if s + t = 0 then 1 else 0)
  match s, t with
  --> h : 0 + t < 127;  b : Tr 1 (fun x => cheb P x ↑(0 + t)) (if 0 + t = 0 then 1 else 0)
  --> ⊢ Tr (fun x => cheb P x ↑0) (fun x => cheb P x ↑t) (if 0 = t then 1 else 0)
  | 0, t => simpa [Tr, eq_comm] using b
  --> h : s + 1 + 0 < 127;  b : Tr 1 (fun x => cheb P x ↑(s + 1 + 0)) (if s + 1 + 0 = 0 then 1 else 0)
  --> ⊢ Tr (fun x => cheb P x ↑(s + 1)) (fun x => cheb P x ↑0) (if s + 1 = 0 then 1 else 0)
  | s + 1, 0 => simpa [Tr] using b
  | s + 1, t + 1 =>
    --> h : s + 1 + (t + 1) < 127
    --> b : Tr 1 (fun x => cheb P x ↑(s + 1 + (t + 1))) (if s + 1 + (t + 1) = 0 then 1 else 0)
    --> ⊢ Tr (fun x => cheb P x ↑(s + 1)) (fun x => cheb P x ↑(t + 1)) (if s + 1 = t + 1 then 1 else 0)
    have : Tr 1 (fun z => cheb P z s * cheb P z t) (if s = t then 1 else 0) := by simpa [Tr] using pair (s := s) (t := t) (by omega)
    simp only [Nat.cast_add (s + 1), cheb_add] at b
    --> b : Tr 1 (fun x => cheb P x ↑(s + 1) * cheb P x ↑(t + 1) - cheb P x (↑(s + 1) - 1) * cheb P x (↑(t + 1) - 1)) …
    simpa [Tr] using b.add this

theorem one (h : Tr D f v) : Tr 1 (fun z => D z * f z) v := by simpa [Tr] using h

theorem symm (h : Tr D f v) : Tr f D v := by simpa [Tr, mul_comm (f _)] using h

theorem slice (a b : ℕ → ZMod P) : Tr 1 (fun z => slice a z * slice b z) (dot a b) := by
  unfold Slice.slice
  --> ⊢ Tr 1 (fun z => (∑ s ∈ range 64, cheb P z ↑s * a s) * ∑ s ∈ range 64, cheb P z ↑s * b s) (dot a b)
  refine one (Tr.sum fun j hj => ?_)
  --> j : ℕ;  hj : j ∈ range 64
  --> ⊢ Tr (fun z => ∑ s ∈ range 64, cheb P z ↑s * a s) (fun z => cheb P z ↑j * b j) (a j * b j)
  simpa [mul_comm, hj] using (Tr.sum (S := range 64) fun i _ => (@pair P _ j i (by grind)).mul (a i)).symm.mul (b j)

theorem roots (h : Tr 1 f v) (hv : v ≠ 0) : ∃ R : Finset (ZMod P), #R ≤ 126 ∧ ∀ z : ℕ, f z = 0 → (z : ZMod P) ∈ R := by
  obtain ⟨c, rfl, h⟩ := h
  --> c : ℕ → ZMod P;  h : ∀ (z : ℕ), 1 z * f z = ∑ j ∈ range 127, c j * cheb P z ↑j;  hv : c 0 ≠ 0
  have deg (n : ℕ) : (Chebyshev.S (ZMod P) n).degree = n := by
    induction n using Nat.twoStepInduction with
    | more n a b =>
      --> a : (Chebyshev.S (ZMod P) ↑n).degree = ↑n;  b : (Chebyshev.S (ZMod P) ↑(n + 1)).degree = ↑(n + 1)
      --> ⊢ (Chebyshev.S (ZMod P) ↑(n + 2)).degree = ↑(n + 2)
      push_cast at *
      --> b : (Chebyshev.S (ZMod P) (↑n + 1)).degree = ↑n + 1
      --> ⊢ (Chebyshev.S (ZMod P) (↑n + 2)).degree = ↑n + 2
      rw [Chebyshev.S_add_two, degree_sub_eq_left_of_degree_lt] <;> simp [a, b] <;> norm_cast <;> omega
    | _ => simp
  let q := ∑ j ∈ range 127, c j • Chebyshev.S (ZMod P) j
  have hq : q ≠ 0 := fun e => hv (linearIndependent_iff'.1 (Sequence.linearIndependent ⟨_, deg⟩) _ _ e 0 (by simp))
  refine ⟨q.roots.toFinset, ?_, fun z hz => ?_⟩
  --> ⊢ #q.roots.toFinset ≤ 126
  · grw [Multiset.toFinset_card_le, card_roots']
    --> ⊢ q.natDegree ≤ 126
    exact natDegree_sum_le_of_forall_le _ _ fun j hj => by grw [natDegree_smul_le, natDegree_eq_of_degree_eq_some (deg j)]; /-> j : ℕ;  hj : j ∈ range 127  ⊢ j ≤ 126 -/ grind
  --> z : ℕ;  hz : f z = 0  ⊢ ↑z ∈ q.roots.toFinset
  · rw [Multiset.mem_toFinset, mem_roots hq]
    --> ⊢ q.IsRoot ↑z
    simpa [q, eval_finsetSum, hz, cheb] using (h z).symm

end Tr

theorem halve_eq (n a : ℕ) : (s_halve n a P : ZMod P) = a / 2 ^ n := by
  induction n <;> rw [s_halve] <;> simp [*, half]; /-> a✝ : ↑(s_halve n✝ a P) = ↑a / 2 ^ n✝  ⊢ ↑a / 2 ^ n✝ * 2⁻¹ = ↑a / 2 ^ (n✝ + 1) -/ ring

def claim (n : ℕ) : ℝ := n.rec 0 fun n r => (r + (s_N 0 n % 4294967296 : ℕ)) / 2 ^ 32

theorem claim_bound (n : ℕ) : 0 ≤ claim n ∧ claim n ≤ 1 ∧ (∑ l ∈ range n, s_N 0 l % 4294967296 ≠ 0 → 0 < claim n) := by
  induction n with
  --> ⊢ 0 ≤ claim 0 ∧ claim 0 ≤ 1 ∧ (∑ l ∈ range 0, s_N 0 l % 4294967296 ≠ 0 → 0 < claim 0)
  | zero => simp [claim]
  | succ n ih =>
    --> ih : 0 ≤ claim n ∧ claim n ≤ 1 ∧ (∑ l ∈ range n, s_N 0 l % 4294967296 ≠ 0 → 0 < claim n)
    --> ⊢ 0 ≤ claim (n + 1) ∧ claim (n + 1) ≤ 1 ∧ (∑ l ∈ range (n + 1), s_N 0 l % 4294967296 ≠ 0 → 0 < claim (n + 1))
    rw [show claim (n + 1) = (claim n + _) / _ from rfl, sum_range_succ]
    --> ⊢ 0 ≤ (claim n + ↑(s_N 0 n % 4294967296)) / 2 ^ 32 ∧ (claim n + ↑(s_N 0 n % 4294967296)) / 2 ^ 32 ≤ 1 ∧ (∑ x ∈ range n, s_N 0 x % 4294967296 + s_N 0 n % 4294967296 ≠ 0 → 0 < (claim n + ↑(s_N 0 n % 4294967296)) / 2 ^ 32)
    have h : s_N 0 n % 4294967296 ≤ 4294967295 := by omega
    generalize s_N 0 n % _ = a at *
    --> a : ℕ;  h : a ≤ 4294967295
    --> ⊢ 0 ≤ (claim n + ↑a) / 2 ^ 32 ∧ (claim n + ↑a) / 2 ^ 32 ≤ 1 ∧ (∑ x ∈ range n, s_N 0 x % 4294967296 + a ≠ 0 → 0 < (claim n + ↑a) / 2 ^ 32)
    rify at h
    --> h : ↑a ≤ 4294967295
    have := a.cast_nonneg (α := ℝ)
    --> this : 0 ≤ ↑a
    grind [Nat.cast_eq_zero (R := ℝ) (n := a)]

theorem claim_res (n : ℕ) : Res (32 * n) 0 (claim n) (s_horner 0 n P : ZMod P) := by
  induction n with
  --> ⊢ Res (32 * 0) 0 (claim 0) ↑(s_horner 0 0 P)
  | zero => simp [claim, s_horner, Res.zero]
  | succ n ih =>
    --> ih : Res (32 * n) 0 (claim n) ↑(s_horner 0 n P)
    --> ⊢ Res (32 * (n + 1)) 0 (claim (n + 1)) ↑(s_horner 0 (n + 1) P)
    rw [s_horner, if_neg (by simp), halve_eq, Nat.cast_add]
    --> ⊢ Res (32 * (n + 1)) 0 (claim (n + 1)) ((↑(s_horner 0 (n + 1 - 1) P) + ↑(s_N 0 (n + 1 - 1) % 4294967296)) / 2 ^ 32)
    exact ⟨by grind [claim_bound (n + 1)], ((ih.add (nat 32 (by omega))).shift 32 |>.mono (by omega) le_rfl).2⟩

theorem claim_tr : Tr 1 (fun z => s_claim z P) (s_horner 0 s_limbs P : ZMod P) :=
  ⟨fun j => (s_horner j s_limbs P + min j 1 * (P / 2) : ℕ), by simp only [Nat.zero_min, zero_mul, add_zero], fun z => by
    --> ⊢ 1 z * (fun z => ↑(s_claim z P)) z = ∑ j ∈ range 127, (fun j => ↑(s_horner j s_limbs P + min j 1 * (P / 2))) j * cheb P z ↑j
    simp only [s_claim, ZMod.natCast_mod, Nat.cast_sum, Nat.cast_mul, cheb_eq, Nat.cast_succ, add_sub_cancel_right, Pi.one_apply, one_mul]⟩

end

end Slice
end

section -- Slice.Rows
/-! The table `s_M`, and products of its rows with packed words. -/

namespace Slice

open Numerics Finset Gen Res

noncomputable section

attribute [-simp] CharP.cast_eq_zero

variable {P key r p k a b : ℕ} [Good P] {M WP mu : ℕ → ℕ} {plain : ℕ → ℕ → ℕ}

def Word (x : ℕ) : Prop := x % §33 < §30 ∧ x / §33 < §30

def cross (y w : ℕ) : ℕ := y / §33 * (w % §32) + w / §33 * (y % §32)

theorem unpack (h : a < §30) (b) : (a + b * §33) % §32 = a ∧ (a + b * §33) % §33 = a ∧ (a + b * §33) / §33 = b := by omega

theorem mod_small (a) : a % P < §30 := (mod_lt a P).trans Good.lt

theorem Word.add (x : Word a) (y : Word b) : e_product (a + b) < §62 ∧ e_product (a + b) = e_product a + cross a b + e_product b := by
  unfold Word e_product cross at *
  --> x : a % 8589934592 < 1073741824 ∧ a / 8589934592 < 1073741824
  --> y : b % 8589934592 < 1073741824 ∧ b / 8589934592 < 1073741824
  --> ⊢ (a + b) / 8589934592 * ((a + b) % 4294967296) < 4611686018427387904 ∧ (a + b) / 8589934592 * ((a + b) % 4294967296) = a / 8589934592 * (a % 4294967296) + (a / 8589934592 * (b % 4294967296) + b / 8589934592 * (a % 4294967296)) + b / 8589934592 * (b % 4294967296)
  rw [show (a + b) / §33 = a / §33 + b / §33 by omega, show (a + b) % §32 = a % §32 + b % §32 by omega]
  --> ⊢ (a / 8589934592 + b / 8589934592) * (a % 4294967296 + b % 4294967296) < 4611686018427387904 ∧ (a / 8589934592 + b / 8589934592) * (a % 4294967296 + b % 4294967296) = …
  exact ⟨Nat.mul_lt_mul'' (c := §31) (d := §31) (by omega) (by omega), by ring⟩

def word (M : ℕ → ℕ) (key r j : ℕ) : ℕ := M (r * s_stride key + (j + j / 8))

def cell (M : ℕ → ℕ) (key r p : ℕ) : ℕ := if p % 2 = 0 then word M key r (p / 2) / §33 else word M key r (p / 2) % §32

def Row (M : ℕ → ℕ) (key r : ℕ) (a : ℕ → ZMod P) : Prop := ∀ p < s_groups key * 16, cell M key r p = a p

structure Packed (P : ℕ) [Good P] (M : ℕ → ℕ) (key : ℕ) : Prop where
  word : ∀ r j, Word (word M key r j)
  fix : ∀ r, ∀ k < s_groups key, M (r * s_stride key + 7 + k * 9 + 1) = -∑ j ∈ range ((k + 1) * 8), (e_product (Slice.word M key r j) : ZMod P)
  zero : Row (P := P) M key 0 0

def fold44 (q t : ℕ) : ℕ := t % §44 + t / §44 * (q % §32)

theorem cast_fold (t) : (fold44 (s_c44 P) t : ZMod P) = t := by
  rw [fold44, s_c44, Nat.mod_eq_of_lt ((mod_small _).trans (by simp))]
  --> ⊢ ↑(t % 17592186044416 + t / 17592186044416 * (17592186044416 % P)) = ↑t
  conv_rhs => rw [← t.mod_add_div' §44]
  --> ⊢ … = ↑(t % 17592186044416 + t / 17592186044416 * 17592186044416)
  simp

def winograd (X : ℕ → ℕ) (q : ℕ) : ℕ := fold44 q (s_two (X 7) (X 6) + (s_two (X 5) (X 4) + (s_two (X 3) (X 2) + s_two (X 1) (X 0))))

theorem two_eq : e_product a < §62 → e_product b < §62 → s_two a b = e_product a + e_product b := by
  simp only [s_two, e_product, mul_comm (_ % _)]
  --> ⊢ a / 8589934592 * (a % 4294967296) < 4611686018427387904 → b / 8589934592 * (b % 4294967296) < 4611686018427387904 → 18446744073709551615 - (18446744073709551615 - a / 8589934592 * (a % 4294967296) - b / 8589934592 * (b % 4294967296)) = a / 8589934592 * (a % 4294967296) + b / 8589934592 * (b % 4294967296)
  generalize a / _ * _ = a, b / _ * _ = b
  --> ⊢ a < 4611686018427387904 → b < 4611686018427387904 → 18446744073709551615 - (18446744073709551615 - a - b) = a + b
  omega

theorem X_eq (pair x u c f j) : s_tail.X pair key x u c f p j = s_gather pair key x u c f (p % §32 + (j % §32 * 2 + 16)) := by
  by_cases h : u / §63 = 0 <;> simp only [s_tail.X, h, if_true, if_false]
  --> h : ¬u / 9223372036854775808 = 0  ⊢ (long)
  simp only [s_gather, h, show ¬u < §62 by omega, if_false]

theorem Packed.step (h : Packed P M key) {X : ℕ → ℕ} (hX : ∀ j < k * 8 + 8, Word (X j)) :
    winograd (fun j => X (k * 8 + 7 - j) + M (r * s_stride key + 7 + k * 9 - j)) (s_c44 P) =
      ∑ j ∈ range 8, (e_product (X (k * 8 + j) + Slice.word M key r (k * 8 + j)) : ZMod P) := by
  have w (j) (hj : j < 8) : M (r * s_stride key + 7 + k * 9 - j) = Slice.word M key r (k * 8 + 7 - j) := congrArg M (by omega)
  have add (j) := (hX (k * 8 + 7 - j) (by omega)).add (h.word r (k * 8 + 7 - j))
  --> add : ∀ (j : ℕ), e_product (X (k * 8 + 7 - j) + Slice.word M key r (k * 8 + 7 - j)) < 4611686018427387904 ∧ e_product (X (k * 8 + 7 - j) + Slice.word M key r (k * 8 + 7 - j)) = e_product (X (k * 8 + 7 - j)) + cross (X (k * 8 + 7 - j)) (Slice.word M key r (k * 8 + 7 - j)) + e_product (Slice.word M key r (k * 8 + 7 - j))
  simp (disch := decide) only [winograd, cast_fold, w, two_eq (add _).1 (add _).1]
  simp [sum_range_succ]
  ring

theorem Packed.raw (h : Packed P M key) (hr : r < 9000) (hg : s_groups key ≤ 256) {pair x u c f n} (hn : (n - 1) / 16 < s_groups key) {X : ℕ → ℕ}
    (e : ∀ j, X j = if j < 8 → j * 2 < n then s_gather pair key x u c f (p + j * 2) else 0) (hp : p < §31) (hX : ∀ j < (n - 1) / 16 * 8 + 8, Word (X j)) :
    (s_tail.raw P pair M key x u c f p n r : ZMod P) = ∑ j ∈ range (((n - 1) / 16 + 1) * 8), (e_product (X j) + cross (X j) (Slice.word M key r j) : ZMod P) := by
  have a : s_stride key < 4096 := by rw [s_stride]; /-> ⊢ s_groups key * 9 < 4096 -/ omega
  have b := Nat.mul_lt_mul'' hr a
  --> b : r * s_stride key < 9000 * 4096
  trans ∑ j ∈ range (((n - 1) / 16 + 1) * 8), (e_product (X j + Slice.word M key r j) : ZMod P) + M (r * s_stride key + 7 + (n - 1) / 16 * 9 + 1)
  swap
  --> ⊢ ∑ j ∈ range (((n - 1) / 16 + 1) * 8), ↑(e_product (X j + Slice.word M key r j)) + ↑(M (r * s_stride key + 7 + (n - 1) / 16 * 9 + 1)) = …
  · rw [h.fix r _ hn, ← sub_eq_add_neg, ← sum_sub_distrib]
    --> ⊢ ∑ x ∈ range (((n - 1) / 16 + 1) * 8), (↑(e_product (X x + Slice.word M key r x)) - ↑(e_product (Slice.word M key r x))) = …
    exact sum_congr rfl fun j hj => by simp [((hX j (by rw [mem_range] at hj; omega)).add (h.word r j)).2]
  --> ⊢ … = ∑ j ∈ range (((n - 1) / 16 + 1) * 8), ↑(e_product (X j + Slice.word M key r j)) + ↑(M (r * s_stride key + 7 + (n - 1) / 16 * 9 + 1))
  rw [sum_blocks, ← sum_congr rfl fun k hk => h.step fun j hj => hX j (by rw [mem_range] at hk; omega), ← Nat.cast_sum, sum_range_succ', ← Nat.cast_add, add_assoc (Finset.sum ..), s_tail.raw, add_comm]
  --> ⊢ ↑((if s_tail.steps n = 0 then 0 else s_tail.rest P pair M key x u c f p n r) + s_tail.head P pair M key x u c f p n r) = ↑(∑ k ∈ range ((n - 1) / 16), winograd (fun j => X ((k + 1) * 8 + 7 - j) + M (r * s_stride key + 7 + (k + 1) * 9 - j)) (s_c44 P) + (winograd (fun j => X (0 * 8 + 7 - j) + M (r * s_stride key + 7 + 0 * 9 - j)) (s_c44 P) + M …))
  refine congrArg _ (congrArg₂ _ ?_ ?_)
  --> ⊢ (if s_tail.steps n = 0 then 0 else s_tail.rest P pair M key x u c f p n r) = ∑ k ∈ range ((n - 1) / 16), winograd (fun j => X ((k + 1) * 8 + 7 - j) + M (r * s_stride key + 7 + (k + 1) * 9 - j)) (s_c44 P)
  · rw [ite_eq_right_iff.2 fun k => by simp only [s_tail.rest, k, sum_range_zero]]
    --> ⊢ s_tail.rest P pair M key x u c f p n r = ∑ k ∈ range ((n - 1) / 16), winograd (fun j => X ((k + 1) * 8 + 7 - j) + M (r * s_stride key + 7 + (k + 1) * 9 - j)) (s_c44 P)
    simp only [s_tail.rest, s_tail.steps]
    refine sum_congr rfl fun k hk => ?_
    --> k : ℕ;  hk : k ∈ range ((n - 1) / 16)  ⊢ (long)
    rw [mem_range] at hk
    --> hk : k < (n - 1) / 16  ⊢ (long)
    have e (j) (hj : j < 8) : X ((k + 1) * 8 + 7 - j) = s_tail.X pair key x u c f p (k * 8 + 7 - j) := by
      rw [e, if_pos (by omega), X_eq]; /-> ⊢ s_gather pair key x u c f (p + ((k + 1) * 8 + 7 - j) * 2) = s_gather pair key x u c f (p % 4294967296 + ((k * 8 + 7 - j) % 4294967296 * 2 + 16)) -/ exact congrArg _ (by omega)
    rw [show max ((r * s_stride key + 9 - 0) % §32 + 7 + k % §32 * 9) 7 = r * s_stride key + 7 + (k + 1) * 9 by omega,
      show max ((r * s_stride key + 9 - 0) / §32 + 7 + k % §32 * 8) 7 = k * 8 + 7 by omega, Nat.sub_zero (s_c44 P)]
    simp (disch := decide) only [winograd, e, fold44]
  --> ⊢ s_tail.head P pair M key x u c f p n r = winograd (fun j => X (0 * 8 + 7 - j) + M (r * s_stride key + 7 + 0 * 9 - j)) (s_c44 P) + M (r * s_stride key + 7 + (n - 1) / 16 * 9 + 1)
  · rw [s_tail.head, Nat.mod_eq_of_lt (a := r) (by omega), Nat.mod_eq_of_lt (a.trans (by simp)), max_eq_left le_add_self, s_tail.steps, Nat.mod_eq_of_lt (hn.trans_le hg)]
    simp only [winograd, e, fold44, Nat.reduceMul, Nat.reduceAdd, Nat.reduceSub, Nat.reduceLT, forall_const, add_zero,
      s_tail.x0, s_tail.x1, s_tail.x2, s_tail.x3, s_tail.x4, s_tail.x5, s_tail.x6, s_tail.x7]

local notation "table" => s_M' P WP mu plain key

theorem entry_small (r p o) : s_entry P WP mu plain key r p o < §30 := mod_small _

theorem not_eight (r j) : (r * s_stride key + (j + j / 8)) % 9 ≠ 8 := by rw [s_stride, ← mul_assoc]; /-> ⊢ (r * s_groups key * 9 + (j + j / 8)) % 9 ≠ 8 -/ omega

theorem table_word (r j) : Word (word table key r j) := by
  rw [word, s_M'.eq]
  simp only [not_eight, if_false, Word, unpack (entry_small ..), entry_small, and_self]

theorem cell_eq (hp : p < s_groups key * 16) (r) :
    ∃ o, cell table key r p = s_entry P WP mu plain key r p o ∧ ∀ s, r = s + 1 → o = cell table key s p := by
  have hk : p / 2 + p / 2 / 8 < s_stride key := by unfold s_stride; /-> ⊢ p / 2 + p / 2 / 8 < s_groups key * 9 -/ omega
  rw [cell, word, s_M'.eq]
  simp only [not_eight, if_false, unpack (entry_small ..), div_mod hk]
  generalize e : ite (r * _ + _ = 0) 0 _ = o
  --> o : ℕ
  --> e : (if r * s_stride key + (p / 2 + p / 2 / 8) = 0 then 0 else table (r * s_stride key + (p / 2 + p / 2 / 8) - 1 - (s_stride key - 1))) = o
  --> ⊢ ∃ o_1, (if p % 2 = 0 then s_entry P WP mu plain key r ((p / 2 + p / 2 / 8 - (p / 2 + p / 2 / 8) / 9) * 2) (o / 8589934592) else s_entry P WP mu plain key r ((p / 2 + p / 2 / 8 - (p / 2 + p / 2 / 8) / 9) * 2 + 1) (o % 8589934592)) = s_entry P WP mu plain key r p o_1 ∧ ∀ (s : ℕ), r = s + 1 → o_1 = cell table key s p
  refine ⟨if p % 2 = 0 then o / §33 else o % §33, by split <;> congr 1 <;> omega, ?_⟩
  --> ⊢ ∀ (s : ℕ), r = s + 1 → (if p % 2 = 0 then o / 8589934592 else o % 8589934592) = cell table key s p
  rintro s rfl
  --> s : ℕ
  --> e : (if (s + 1) * s_stride key + (p / 2 + p / 2 / 8) = 0 then 0 else table ((s + 1) * s_stride key + (p / 2 + p / 2 / 8) - 1 - (s_stride key - 1))) = o
  rw [add_mul, if_neg (by omega)] at e
  --> e : table (s * s_stride key + 1 * s_stride key + (p / 2 + p / 2 / 8) - 1 - (s_stride key - 1)) = o
  have e : word table key s (p / 2) = o := .trans (congrArg table (by omega)) e
  have := (e ▸ table_word .. : Word o).1
  --> this : o % 8589934592 < 1073741824
  rw [cell, e]
  --> ⊢ (if p % 2 = 0 then o / 8589934592 else o % 8589934592) = if p % 2 = 0 then o / 8589934592 else o % 4294967296
  congr 1
  --> ⊢ o % 8589934592 = o % 4294967296
  omega

theorem row_plain {f : ℕ → ZMod P} (hr : r < s_head key + s_rows key) (h : ∀ p < s_groups key * 16, plain r p = f p) :
    Row table key r f := fun p hp => by
  --> ⊢ ↑(cell table key r p) = f p
  obtain ⟨o, e, -⟩ := cell_eq (P := P) hp r
  --> o : ℕ;  e : cell (s_M' P ?m.26 ?m.27 ?m.28 key) key r p = s_entry P ?m.26 ?m.27 ?m.28 key r p o
  rw [e]
  --> e : cell table key r p = s_entry P WP mu plain key r p o  ⊢ ↑(s_entry P WP mu plain key r p o) = f p
  simp [s_entry, s_ra, s_start, hr, h p hp]

theorem row_sum [Top] (hkey : key < s_keys) (hr : r < 64) (h : k < s_stair key r) (hk : k < 64) : Row table key (s_start key r + k)
    fun p => ∑ a ∈ range (k + 1), (mu a * load WP (e_row (s_op key) (a + 64 * r) + s_column key p) : ZMod P) := fun p hp => by
  --> ⊢ ↑(cell table key (s_start key r + k) p) = (fun p => ∑ a ∈ range (k + 1), ↑(mu a) * ↑(load WP (e_row (s_op key) (a + 64 * r) + s_column key p))) p
  induction k using Nat.strong_induction_on with | _ k ih
  --> ih : ∀ m < k, m < s_stair key r → m < 64 → ↑(cell table key (s_start key r + m) p) = (fun p => ∑ a ∈ range (m + 1), ↑(mu a) * ↑(load WP (e_row (s_op key) (a + 64 * r) + s_column key p))) p
  obtain ⟨o, e, ho⟩ := @cell_eq P _ _ _ WP mu plain hp (s_start key r + k)
  --> o : ℕ;  e : cell table key (s_start key r + k) p = s_entry P WP mu plain key (s_start key r + k) p o
  --> ho : ∀ (s : ℕ), s_start key r + k = s + 1 → o = cell table key s p
  have : ¬s_start key r + k < s_ra key := by simp [s_ra, s_start, add_assoc]
  simp only [e, s_entry, this, s_row, ((Top.key _ hkey).2.2 r hr).2 k h, dm hk, sum_range_succ, ← load.eq_1, if_false]
  --> ⊢ ↑(((if k = 0 then 0 else o) + mu k * load WP (e_row (s_op key) (k + 64 * r) + s_column key p)) % P) = ∑ a ∈ range k, … + ↑(mu k) * ↑(load WP (e_row (s_op key) (k + 64 * r) + s_column key p))
  rcases k with _ | k
  --> ih : ∀ m < 0, m < s_stair key r → m < 64 → ↑(cell table key (s_start key r + m) p) = (fun p => ∑ a ∈ range (m + 1), ↑(mu a) * ↑(load WP (e_row (s_op key) (a + 64 * r) + s_column key p))) p
  --> h : 0 < s_stair key r;  hk : 0 < 64
  --> e : cell table key (s_start key r + 0) p = s_entry P WP mu plain key (s_start key r + 0) p o
  --> ho : ∀ (s : ℕ), s_start key r + 0 = s + 1 → o = cell table key s p
  --> this : ¬s_start key r + 0 < s_ra key
  --> ⊢ ↑(((if 0 = 0 then 0 else o) + mu 0 * load WP (e_row (s_op key) (0 + 64 * r) + s_column key p)) % P) = ∑ a ∈ range 0, … + ↑(mu 0) * ↑(load WP (e_row (s_op key) (0 + 64 * r) + s_column key p))
  · simp
  --> ih : ∀ m < k + 1, …;  h : k + 1 < s_stair key r;  hk : k + 1 < 64
  --> e : cell table key (s_start key r + (k + 1)) p = s_entry P WP mu plain key (s_start key r + (k + 1)) p o
  --> ho : ∀ (s : ℕ), s_start key r + (k + 1) = s + 1 → o = cell table key s p
  --> this : ¬s_start key r + (k + 1) < s_ra key
  --> ⊢ ↑(((if k + 1 = 0 then 0 else o) + mu (k + 1) * load WP (e_row (s_op key) (k + 1 + 64 * r) + s_column key p)) % P) = ∑ a ∈ range (k + 1), … + ↑(mu (k + 1)) * ↑(load WP (e_row (s_op key) (k + 1 + 64 * r) + s_column key p))
  · simp [ho _ (add_assoc ..).symm, ih k (by omega) (by omega) (by omega)]

theorem table_fix (r k) (hk : k < s_groups key) :
    table (r * s_stride key + 7 + k * 9 + 1) = -∑ j ∈ range ((k + 1) * 8), (e_product (word table key r j) : ZMod P) := by
  induction k using Nat.strong_induction_on with | _ k ih
  --> ih : ∀ m < k, m < s_groups key → ↑(table (r * s_stride key + 7 + m * 9 + 1)) = -∑ j ∈ range ((m + 1) * 8), ↑(e_product (word table key r j))
  have a := (div_mod (show 7 + k * 9 + 1 < s_stride key by unfold s_stride; omega) r).1
  --> a : (r * s_stride key + (7 + k * 9 + 1)) % s_stride key = 7 + k * 9 + 1
  have b : (r * s_stride key + 7 + k * 9 + 1) % 9 = 8 := by rw [s_stride, ← mul_assoc]; /-> ⊢ (r * s_groups key * 9 + 7 + k * 9 + 1) % 9 = 8 -/ omega
  simp only [← add_assoc] at a
  --> a : (r * s_stride key + 7 + k * 9 + 1) % s_stride key = 7 + k * 9 + 1
  rw [s_M'.eq, add_one_mul, sum_range_add, neg_add_rev, ← sum_range_reflect]
  simp only [a, b, if_true, Nat.cast_add, cast_neg, Nat.cast_sum, word]
  --> ⊢ -∑ x ∈ range 8, ↑(e_product (table (r * s_stride key + 7 + k * 9 + 1 - 1 - (8 - 1 - x)))) + ↑(if 7 + k * 9 + 1 < 9 then 0 else table (r * s_stride key + 7 + k * 9 + 1 - 9)) = -∑ x ∈ range 8, ↑(e_product (table (r * s_stride key + (k * 8 + x + (k * 8 + x) / 8)))) + -∑ x ∈ range (k * 8), ↑(e_product (table (r * s_stride key + (x + x / 8))))
  refine congrArg₂ _ (congrArg _ (sum_congr rfl fun j hj => congrArg _ (congrArg _ (congrArg _ (by rw [mem_range] at hj; omega))))) ?_
  --> ⊢ ↑(if 7 + k * 9 + 1 < 9 then 0 else table (r * s_stride key + 7 + k * 9 + 1 - 9)) = -∑ x ∈ range (k * 8), ↑(e_product (table (r * s_stride key + (x + x / 8))))
  rcases k with _ | k
  --> ih : ∀ m < 0, m < s_groups key → ↑(table (r * s_stride key + 7 + m * 9 + 1)) = -∑ j ∈ range ((m + 1) * 8), ↑(e_product (word table key r j))
  --> hk : 0 < s_groups key;  b : (r * s_stride key + 7 + 0 * 9 + 1) % 9 = 8
  --> a : (r * s_stride key + 7 + 0 * 9 + 1) % s_stride key = 7 + 0 * 9 + 1
  --> ⊢ ↑(if 7 + 0 * 9 + 1 < 9 then 0 else table (r * s_stride key + 7 + 0 * 9 + 1 - 9)) = -∑ x ∈ range (0 * 8), …
  · simp
  --> ih : ∀ m < k + 1, …;  hk : k + 1 < s_groups key;  b : (r * s_stride key + 7 + (k + 1) * 9 + 1) % 9 = 8
  --> a : (r * s_stride key + 7 + (k + 1) * 9 + 1) % s_stride key = 7 + (k + 1) * 9 + 1
  --> ⊢ ↑(if 7 + (k + 1) * 9 + 1 < 9 then 0 else table (r * s_stride key + 7 + (k + 1) * 9 + 1 - 9)) = -∑ x ∈ range ((k + 1) * 8), …
  · rw [if_neg (by omega)]; /-> ⊢ ↑(table …) = … -/ exact .trans (congrArg _ (congrArg _ (by omega))) (ih k (by omega) (by omega))

theorem packed (h : ∀ p, plain 0 p = 0) : Packed P table key :=
  ⟨table_word, table_fix, row_plain (by unfold s_head; split_ifs <;> omega) (by simp [h])⟩

end

end Slice
end

section -- Slice.Job
/-! What all tasks share: reading a fibre, and the loops around it. -/

namespace Slice

open Numerics Finset Circ Gen Res

noncomputable section

attribute [-simp] CharP.cast_eq_zero

abbrev Four := ℕ → ℕ → ℕ → ℕ → ℕ → ℕ → ℕ → ℕ

variable {P key x i j r p t w c n o a s u : ℕ} [Good P] [Top] {M : ℕ → ℕ} {pair : ℕ → ℕ → ℕ → ℕ} {four : Four} {f : ℕ → ZMod P}

def val (pair : ℕ → ℕ → ℕ → ℕ) (p t w : ℕ) : ℕ := pair (e_table (s_stage p) (s_node p)) (adr p t w) 0 % §30

def cover (key x i c : ℕ) : ℕ := s_cover' key x (i % 256 * 512 + (511 - (8192 - c / §50)))

irreducible_def inner : ℕ := 64 * 64 * 64

def sum3 (f g : ℕ → ZMod P) : ZMod P := ∑ w ∈ range inner, f w * g w

def plane (f : ℕ → ZMod P) (a i j : ℕ) : ZMod P := f (a + 64 * (i + 64 * j))

theorem sum3_eq (f g : ℕ → ZMod P) : sum3 f g = ∑ a ∈ range 64, dot2 (plane f a) (plane g a) := by
  simp only [sum3, inner_def, sum_low, dot2, dot, plane]

theorem tau_spec (hp : p < 4096) (o) : s_tau o p < §18 ∧ s_untau o (s_tau o p) = p := by
  have := Top.order (o % 5) (by omega) p hp
  --> this : s_RANK (o % 5) (s_ORD (o % 5) p) = p ∧ s_ORD (o % 5) p < 4096 ∧ s_ORD 0 p = p
  unfold s_untau s_tau
  --> ⊢ (s_ORD (o % 5) p * if o < 5 then 64 else 1) < 262144 ∧ s_RANK (o % 5) (if o < 5 then (s_ORD (o % 5) p * if o < 5 then 64 else 1) / 64 else s_ORD (o % 5) p * if o < 5 then 64 else 1) = p
  split <;> simp <;> omega

theorem tau_inj (hi : i < 4096) (hp : p < 4096) (e : s_tau o i = s_tau o p) : i = p := by rw [← (tau_spec hi o).2, e, (tau_spec hp o).2]

theorem sum_tau {g : ℕ → ZMod P} (hn : n ≤ 4096) (h : ∀ w < §18, g w ≠ 0 → ∃ p < n, s_tau o p = w) : ∑ p ∈ range n, f (s_tau o p) * g (s_tau o p) = sum3 f g := by
  have := inner_def
  --> this : inner = 64 * 64 * 64
  exact sum_of_injOn _ (fun _ _ _ _ => tau_inj (by grind) (by grind)) (fun p _ => by grind [@tau_spec p _ (by grind) o])
    (fun w _ => Not.imp_symm fun e => by simpa using h w (by grind) (right_ne_zero_of_mul e)) fun _ _ => rfl

theorem sum_sevens (f : ℕ → ZMod P) (n) : ∑ g ∈ range ((n + 6) / 7), ∑ k ∈ range (e_seven (n - g * 7)), f (g * 7 + k) = ∑ j ∈ range n, f j := by
  rw [sum_sigma']
  --> ⊢ ∑ x ∈ (range ((n + 6) / 7)).sigma fun g => range (e_seven (n - g * 7)), f (x.fst * 7 + x.snd) = ∑ j ∈ range n, f j
  apply sum_nbij' (fun p => p.1 * 7 + p.2) fun j => ⟨j / 7, j % 7⟩ <;> simp [e_seven] <;> grind

theorem lt_seven (h : j ∈ range (e_seven n)) : j < n ∧ j < 7 := by grind [e_seven]

theorem shrink_spec (n p o b) : s_shrink n p o b ≤ n ∧ ∀ i < n, s_inner p (s_tau o i) / §50 < b → i < s_shrink n p o b := by
  fun_induction s_shrink
  --> ⊢ 0 ≤ 0 ∧ ∀ i < 0, s_inner p (s_tau o i) / 1125899906842624 < b → i < 0
  · simp
  --> h✝¹ : ¬x✝ = 0;  h✝ : s_inner p (s_tau o (x✝ - 1)) / 1125899906842624 < b
  --> ⊢ x✝ ≤ x✝ ∧ ∀ i < x✝, s_inner p (s_tau o i) / 1125899906842624 < b → i < x✝
  · simp +contextual
  --> h✝¹ : ¬x✝ = 0;  h✝ : ¬s_inner p (s_tau o (x✝ - 1)) / 1125899906842624 < b
  --> ih1✝ : s_shrink (x✝ - 1) p o b ≤ x✝ - 1 ∧ ∀ i < x✝ - 1, s_inner p (s_tau o i) / 1125899906842624 < b → i < s_shrink (x✝ - 1) p o b
  --> ⊢ s_shrink (x✝ - 1) p o b ≤ x✝ ∧ ∀ i < x✝, … → i < s_shrink (x✝ - 1) p o b
  next n _ h ih => exact ⟨by omega, fun i _ k => ih.2 i (Nat.lt_of_le_of_ne (by omega) fun e => h (e ▸ k)) k⟩

theorem cover_spec (hn : n < 512) : s_cover' key x (i * 512 + n) ≤ s_groups key * 16 ∧
    ∀ p < s_groups key * 16, s_inner (s_port x i) (s_tau (s_order key x i) p) / §50 < 511 - n → p < s_cover' key x (i * 512 + n) := by
  induction n <;> rw [s_cover'.eq] <;> simp only [div_mod hn]
  --> hn : 0 < 512
  --> ⊢ s_shrink (if True then s_cols key else s_cover' key x (i * 512 + 0 - 1)) (s_ports x i) (s_orders key x i) (511 - 0) ≤ s_groups key * 16 ∧ ∀ p < s_groups key * 16, … < 511 - 0 → p < s_shrink (if True then s_cols key else s_cover' key x (i * 512 + 0 - 1)) (s_ports x i) (s_orders key x i) (511 - 0)
  · exact shrink_spec ..
  --> a✝ : n✝ < 512 → s_cover' key x (i * 512 + n✝) ≤ s_groups key * 16 ∧ ∀ p < s_groups key * 16, s_inner (s_port x i) (s_tau (s_order key x i) p) / 1125899906842624 < 511 - n✝ → p < s_cover' key x (i * 512 + n✝)
  --> hn : n✝ + 1 < 512
  --> ⊢ s_shrink (if n✝ + 1 = 0 then s_cols key else s_cover' key x (i * 512 + (n✝ + 1) - 1)) (s_ports x i) (s_orders key x i) (511 - (n✝ + 1)) ≤ s_groups key * 16 ∧ ∀ p < s_groups key * 16, … < 511 - (n✝ + 1) → p < s_shrink (if n✝ + 1 = 0 then s_cols key else s_cover' key x (i * 512 + (n✝ + 1) - 1)) (s_ports x i) (s_orders key x i) (511 - (n✝ + 1))
  next n ih => exact ⟨(shrink_spec ..).1.trans (ih (by omega)).1, fun p hp h => (shrink_spec ..).2 p ((ih (by omega)).2 p hp (by omega)) h⟩

theorem cover_le (key x i c) : cover key x i c ≤ s_groups key * 16 := (cover_spec (by omega)).1

theorem lt_most {k} : n < s_most key x r k t ↔ ∃ i < s_union x,
    n < if r = 5 then cover key x i (s_part (s_port x i) k t) else s_top (s_at (s_port x i) r) (s_part (s_port x i) k t) := by
  rw [s_most, s_nv]
  --> ⊢ n < s_most.upto' key x r k t (s_union x) ↔ …
  induction s_union x <;> rw [s_most.upto'.eq]
  --> ⊢ (n < if 0 = 0 then 0 else max (s_most.upto' key x r k t (0 - 1)) (s_reach key x r k t (0 - 1))) ↔ ∃ i < 0, …
  · simp
  --> a✝ : n < s_most.upto' key x r k t n✝ ↔ ∃ i < n✝, n < if r = 5 then cover key x i (s_part (s_port x i) k t) else s_top (s_at (s_port x i) r) (s_part (s_port x i) k t)
  --> ⊢ (n < if n✝ + 1 = 0 then 0 else max (s_most.upto' key x r k t (n✝ + 1 - 1)) (s_reach key x r k t (n✝ + 1 - 1))) ↔ ∃ i < n✝ + 1, …
  · rw [Nat.exists_lt_succ_right, if_neg (by simp)]; /-> ⊢ n < … ↔ (∃ m < n✝, n < if r = 5 then cover key x m (s_part (s_port x m) k t) else s_top (s_at (s_port x m) r) (s_part (s_port x m) k t)) ∨ n < if r = 5 then cover key x n✝ (s_part (s_port x n✝) k t) else s_top (s_at (s_port x n✝) r) (s_part (s_port x n✝) k t) -/ exact lt_max_iff.trans (or_congr ‹_› (by simp only [s_reach, Nat.add_sub_cancel, s_ports, cover, s_top.eq]))

structure Job (pair : ℕ → ℕ → ℕ → ℕ) (four : Four) (key x : ℕ) : Prop where
  zero : ∀ s u n, ¬Kept s u n → entry pair s u n = 0
  both : ∀ s u n m, pair (e_table s u) (addr s u n) (addr s u m) = entry pair s u n + entry pair s u m * §33
  quad : ∀ s u a b c d v w, four (e_table s u) (addr s u a) (addr s u b) (addr s u c) (addr s u d) v w =
    entry pair s u a * (v / §33) + entry pair s u b * (v % §32) + entry pair s u c * (w / §33) + entry pair s u d * (w % §32)
  groups : s_groups key ≤ 256
  pos : 0 < s_groups key
  np : s_np x < 256
  onto : Onto (s_axis x) 6 (s_dim x)
  fits : ∀ i < s_np x, s_fits (s_port x i) (base (s_port x i)) (s_order key x i) (s_groups key * 16) = 1
  ok : ∀ i < s_np x, Ok (s_port x i)

theorem job {y WP coef norm ty nv np ref} (G : Reads P y pair four WP coef norm) (h : s_planned x key ty nv np ref = 1) (ok : ∀ i < np, Ok (s_port x i)) :
    Job pair four key x ∧ key < s_keys ∧ s_get key 0 = ty ∧ s_union x = nv ∧ s_np x = np ∧ s_ref x = ref := by
  obtain ⟨a, rfl, rfl, rfl, rfl, b, c, d⟩ := ite_eq_one.1 h
  --> a : key < s_keys;  ok : ∀ i < s_np x, Ok (s_port x i)
  --> h : s_planned x key (s_get key 0) (s_union x) (s_np x) (s_ref x) = 1;  b : s_np x < 256
  --> c : ∀ j < s_dim x, (∑ r ∈ range 6, if s_axis x r = j then 1 else 0) = 1
  --> d : ∀ i < s_np x, s_fits (s_port x i) (s_BASE (s_port x i / 16777216)) (s_order key x i) (s_groups key * 16) = 1
  --> ⊢ Job pair four key x ∧ key < s_keys ∧ s_get key 0 = s_get key 0 ∧ s_union x = s_union x ∧ s_np x = s_np x ∧ s_ref x = s_ref x
  exact ⟨⟨G.zero, G.pair, G.four, (Top.key _ a).1, Top.groups _ a, b, c, d, ok⟩, by simpa⟩

def weight (P : ℕ) (q : ℕ → ℕ → ℕ) (x r n : ℕ) : ZMod P := s_weight P q x (r * 64 + n)

structure Small (T : Tables (ZMod P)) (U : ℕ → ℕ) (q : ℕ → ℕ → ℕ) (G : ℕ → ℕ) : Prop where
  U : ∀ c i j, i < 64 → j < 64 → U (c * 4096 + i * 64 + j) = T.U (dec c) i j
  tri : ∀ c i j, j < i → T.U c i j = 0
  q : ∀ c n, q c n = T.q (dec c) n
  one : T.q (k_kinds, 0) 0 = 1
  G : ∀ k i j, i < 64 → j < 64 → G (k * 4096 + i * 64 + j) = gram T k i j

/-- `f z t` has run the loops below `r`. -/
def Inv (x r : ℕ) (f : ℕ → ℕ → ℕ) (S : ℕ → ZMod P) : Prop :=
  ∀ t, Tr 1 (fun z => f z t) (S t) ∧ (S t ≠ 0 → ∃ i < s_union x, s_part (s_port x i) r (t * 64 ^ r) < §63)

namespace Job

variable (h : Job pair four key x)
include h

theorem has (k : Ok p) (e : (val pair p t w : ZMod P) ≠ 0) : Has p t w := by
  obtain ⟨l, a, b⟩ := k.exists_adr t w
  --> l : List ℕ;  a : Has p t w ↔ Kept (s_stage p) (s_node p) l
  --> b : adr p t w = addr (s_stage p) (s_node p) l
  exact a.2 (by_contra fun n => e (by rw [val, b, ← entry, h.zero _ _ _ n, Nat.cast_zero]))

theorem fibre {q φ} (S : Shows x p s u q) (k : At x t a φ) (ha : a < 64) (hi : i < 64) (hj : j < 64) :
    fibre (R := ZMod P) q (entry pair s u ·) φ i j = val pair p t (a + 64 * (i + 64 * j)) := by
  convert S.fibre (R := ZMod P) k ha hi hj fun b => (pair (e_table s u) b 0 % §30 : ℕ) using 2
  --> ⊢ (fun x => ↑(entry pair s u x)) = fun n => if Kept s u n then ↑(pair (e_table s u) (addr s u n) 0 % 1073741824) else 0
  · exact funext fun _ => left_eq_ite_iff.2 fun n => by simp [h.zero _ _ _ n]
  --> ⊢ … = if Has p t (a + 64 * (i + 64 * j)) then ↑(pair (e_table s u) (adr p t (a + 64 * (i + 64 * j))) 0 % 1073741824) else 0
  · rw [← S.1, ← S.2]; /-> ⊢ … = if Has p t (a + 64 * (i + 64 * j)) then ↑(pair (e_table (s_stage p) (s_node p)) (adr p t (a + 64 * (i + 64 * j))) 0 % 1073741824) else 0 -/ exact left_eq_ite_iff.2 (Not.imp_symm (h.has S.ok))

theorem exists_at {q} (S : Shows x p s u q) (e : (val pair p t (a + 64 * w) : ZMod P) ≠ 0) : ∃ φ, At x t a φ :=
  h.onto.lists (S.absent (h.has S.ok e))

theorem weights {T U Q G q φ} (K : Small T U Q G) (hx : x < s_T2) (S : Shows x (s_port x (s_ref x)) s u q) (k : At x t a φ) (ha : a < 64) :
    tensor T.q (q.spec (sorts u)) φ ^ 2 = (∏ r ∈ range 5, weight P Q x r (dig t 0 r)) * T.q (dec (s_sort (s_port x (s_ref x)) 5)) a ^ 2 := by
  simp only [weight, s_weight, dm (dig_lt ..), hx, if_true, ZMod.natCast_mod, Nat.cast_pow, K.q, prod_pow, ← mul_pow, s_dst]
  --> ⊢ tensor T.q (q.spec (sorts u)) φ ^ 2 = ((∏ x_1 ∈ range 5, T.q (dec (s_sort (s_port x (s_ref x)) x_1)) (dig t 0 x_1)) * …) ^ 2
  rw [h.onto.tensor k _ S.length _ K.one, ← prod_dig (fun r => T.q (dec (s_sort _ r))) t ha]
  --> ⊢ (∏ r ∈ range 6, T.q ((q.spec (sorts u)).getD (s_axis x r) (k_kinds, 0)) (dig t a r)) ^ 2 = (∏ r ∈ range 6, T.q (dec (s_sort (s_port x (s_ref x)) r)) (dig t a r)) ^ 2
  exact congrArg (· ^ 2) (prod_congr rfl fun r hr => by rw [S.sort (by grind), if_pos (mem_range.1 hr)])

theorem most_le (hr : r < 5) (k t) : s_most key x r k t ≤ 64 := by
  simp only [← not_lt, lt_most, hr.ne, if_false]
  --> ⊢ ¬∃ i < s_union x, 64 < s_top (s_at (s_port x i) r) (s_part (s_port x i) k t)
  exact fun ⟨i, hi, e⟩ => ((h.ok i (Nat.lt_add_right _ hi)).top_lt (base_le ..) r).asymm e

theorem most_gt (hr : r < 5) (hn : n < 64) (hi : i < s_union x) {k} (e : s_part (s_port x i) k t + cd (s_port x i) r n < §63) :
    n < s_most key x r k t :=
  lt_most.2 ⟨i, hi, ((h.ok i (Nat.lt_add_right _ hi)).lt_top (base_le ..) hn e).1.trans_eq (if_neg hr.ne).symm⟩

theorem walk {q g g'} (k : Inv x r g (nest (weight P q x) f r)) (hr : r < 5)
    (e : ∀ z t, (g' z t : ℕ) = ∑ n ∈ range (s_most key x r (r + 1) (t * 64 ^ (r + 1))), weight P q x r n * g z (t * 64 + n)) :
    Inv x (r + 1) g' (nest (weight P q x) f (r + 1)) := fun t => by
  --> ⊢ Tr 1 (fun z => ↑(g' z t)) (nest (weight P q x) f (r + 1) t) ∧ (nest (weight P q x) f (r + 1) t ≠ 0 → ∃ i < s_union x, s_part (s_port x i) (r + 1) (t * 64 ^ (r + 1)) < 9223372036854775808)
  have l (n) (hn : n < 64) (e : weight P q x r n * _ ≠ 0) := (k (t * 64 + n)).2 (right_ne_zero_of_mul e)
  --> l : ∀ n < 64, weight P q x r n * nest (weight P q x) f r (t * 64 + n) ≠ 0 → ∃ i < s_union x, s_part (s_port x i) r ((t * 64 + n) * 64 ^ r) < 9223372036854775808
  simp +contextual only [part_succ hr] at l
  --> l : ∀ n < 64, … → ∃ i < s_union x, s_part (s_port x i) (r + 1) (t * 64 ^ (r + 1)) + cd (s_port x i) r n < 9223372036854775808
  rw [nest]
  --> ⊢ Tr 1 (fun z => ↑(g' z t)) (∑ n ∈ range 64, weight P q x r n * nest (weight P q x) f r (t * 64 + n)) ∧ (∑ n ∈ range 64, weight P q x r n * nest (weight P q x) f r (t * 64 + n) ≠ 0 → …)
  refine ⟨?_, fun e => ?_⟩
  --> ⊢ Tr 1 (fun z => ↑(g' z t)) (∑ n ∈ range 64, weight P q x r n * nest (weight P q x) f r (t * 64 + n))
  · rw [sum_cut (h.most_le hr (r + 1) _) fun n hn e => (l n hn e).elim fun i e => h.most_gt hr hn e.1 e.2]
    --> ⊢ Tr 1 (fun z => ↑(g' z t)) (∑ i ∈ range (s_most key x r (r + 1) (t * 64 ^ (r + 1))), weight P q x r i * nest (weight P q x) f r (t * 64 + i))
    simp only [e]
    --> ⊢ Tr 1 (fun z => ∑ n ∈ …, weight P q x r n * ↑(g z (t * 64 + n))) (∑ i ∈ range (s_most key x r (r + 1) (t * 64 ^ (r + 1))), …)
    exact .sum fun n _ => (k _).1.mul _
  --> e : ∑ n ∈ range 64, weight P q x r n * nest (weight P q x) f r (t * 64 + n) ≠ 0
  --> ⊢ ∃ i < s_union x, s_part (s_port x i) (r + 1) (t * 64 ^ (r + 1)) < 9223372036854775808
  · obtain ⟨n, hn, e⟩ := exists_ne_zero_of_sum_ne_zero e
    --> n : ℕ;  hn : n ∈ range 64;  e : weight P q x r n * nest (weight P q x) f r (t * 64 + n) ≠ 0
    exact (l n (mem_range.1 hn) e).imp (by omega)

theorem walk4 {coef U q G} {M : ℕ → ℕ → ℕ} (k : Inv x 2 (fun z => s_plane P pair four coef (M z) U q G key x) (nest (weight P q x) f 2)) :
    Tr 1 (fun z => s_walk4 P pair four coef (M z) U q G key x 0) (nest (weight P q x) f 5 0) := by
  refine (h.walk (g' := fun z => s_walk4 P pair four coef (M z) U q G key x) (h.walk (g' := fun z => s_walk3 P pair four coef (M z) U q G key x)
    (h.walk (g' := fun z => s_walk2 P pair four coef (M z) U q G key x) k ?_ ?_) ?_ ?_) ?_ ?_ 0).1 <;> simp [s_walk2, s_walk3, s_walk4, weight]

theorem lines {coef U q G g} {M : ℕ → ℕ → ℕ} (hx : x < s_T2) (k : Inv x 0 g f)
    (e : ∀ z t, s_lines P pair four coef (M z) U q key x t = ∑ n ∈ range (s_most key x 0 1 (t * 64)), weight P q x 0 n * g z (t * 64 + n)) :
    Tr 1 (fun z => s_walk4 P pair four coef (M z) U q G key x 0) (nest (weight P q x) f 5 0) :=
  h.walk4 (h.walk (h.walk (f := f) (g' := fun z => s_lines P pair four coef (M z) U q key x) k (by simp) (by simpa using e)) (by simp) (by simp [s_plane, hx, s_walk1, weight]))

theorem part_one (hn : n ∈ range (s_most key x 0 1 (t * 64))) (p) : s_part p 0 (t * 64 + n) = s_part p 1 (t * 64) + cd p 0 n := by
  simpa using part_succ (r := 0) (by simp) ((mem_range.1 hn).trans_le (h.most_le (by simp) ..)) p t

variable (hi : i < s_np x)
include hi

set_option hygiene false in local notation "here" => s_part (s_port x i) 0 t
set_option hygiene false in local notation:max "elem" p:max => val pair (s_port x i) t (s_tau (s_order key x i) p)
set_option hygiene false in local notation:max "⟦" g "⟧₀" => g key x (s_info x i) here (s_open (s_info x i) here)

theorem lt_cover (hp : p < 4096) (e : (elem p : ZMod P) ≠ 0) (a : base (s_port x i) ≤ c) (b : c ≤ here) : p < cover key x i c := by
  have k := h.has (h.ok i hi) e
  --> k : Has (s_port x i) t (s_tau (s_order key x i) p)
  obtain ⟨j, hj, e⟩ := (h.ok i hi).fits (h.fits i hi) k (tau_spec hp _).1
  --> j : ℕ;  hj : j < s_groups key * 16;  e : s_tau (s_order key x i) j = s_tau (s_order key x i) p
  obtain rfl := tau_inj (by grind [h.groups]) hp e
  --> hp : j < 4096;  e✝ : ↑elem j ≠ 0;  k : Has (s_port x i) t (s_tau (s_order key x i) j)
  --> e : s_tau (s_order key x i) j = s_tau (s_order key x i) j  ⊢ j < cover key x i c
  have := ((h.ok i hi).top_eq a 0).2
  --> this : 8192 - c / 1125899906842624 < 512
  rw [cover, Nat.mod_eq_of_lt (hi.trans h.np)]
  --> ⊢ j < s_cover' key x (i * 512 + (511 - (8192 - c / 1125899906842624)))
  exact (cover_spec (by omega)).2 j hj (by unfold Has at k; /-> k : here + s_inner (s_port x i) (s_tau (s_order key x i) j) < 9223372036854775808  ⊢ s_inner (s_port x i) (s_tau (s_order key x i) j) / 1125899906842624 < 511 - … -/ omega)

theorem beyond (hp : p < 4096) (e : cover key x i here ≤ p) : (elem p : ZMod P) = 0 :=
  by_contra fun n => e.not_gt (h.lt_cover hi hp n (base_le ..) le_rfl)

theorem sum_elem (a : cover key x i here ≤ n) (b : n ≤ 4096) (f : ℕ → ZMod P) :
    ∑ p ∈ range n, f (s_tau (s_order key x i) p) * elem p = sum3 f (val pair (s_port x i) t ·) := by
  rw [← sum_cut b fun p hp e => (h.lt_cover hi hp (right_ne_zero_of_mul e) (base_le ..) le_rfl).trans_le a]
  --> ⊢ ∑ i_1 ∈ range 4096, f (s_tau (s_order key x i) i_1) * ↑elem i_1 = …
  exact sum_tau (g := fun w => (val pair _ t w : ZMod P)) le_rfl fun w hw e =>
    ((h.ok i hi).fits (h.fits i hi) (h.has (h.ok i hi) e) hw).imp (by grind [h.groups])

theorem offset : i * s_cols key ≤ 256 * 4096 := Nat.mul_le_mul (hi.trans h.np).le (by grw [s_cols, h.groups])

theorem locate (t) (hp : p < s_groups key * 16) (e : w = i * s_cols key + p) : ∃ l, elem p = entry pair (s_stage (s_port x i)) (s_node (s_port x i)) l ∧
    loc (s_info x i) (s_open (s_info x i) here) (here + s_WC key x w) = addr (s_stage (s_port x i)) (s_node (s_port x i)) l := by
  refine ((h.ok i hi).exists_adr t (s_tau (s_order key x i) p)).imp fun l ⟨_, a⟩ => ⟨by rw [val, a, entry], ?_⟩
  --> l : List ℕ
  --> x✝ : (Has (s_port x i) t (s_tau (s_order key x i) p) ↔ Kept (s_stage (s_port x i)) (s_node (s_port x i)) l) ∧ adr (s_port x i) t (s_tau (s_order key x i) p) = addr (s_stage (s_port x i)) (s_node (s_port x i)) l
  --> left✝ : Has (s_port x i) t (s_tau (s_order key x i) p) ↔ Kept (s_stage (s_port x i)) (s_node (s_port x i)) l
  --> a : adr (s_port x i) t (s_tau (s_order key x i) p) = addr (s_stage (s_port x i)) (s_node (s_port x i)) l
  --> ⊢ loc (s_info x i) (s_open (s_info x i) here) (here + s_WC key x w) = addr (s_stage (s_port x i)) (s_node (s_port x i)) l
  simp only [← a, ((h.ok i hi).locate (s_info.eq_1 x i) rfl).2, e, s_WC, s_cols, div_mod hp, s_ports, s_orders]

theorem gather (hj : j < s_groups key * 8) : ⟦s_gather pair⟧₀ (i * s_cols key + j * 2) = elem (j * 2) + elem (j * 2 + 1) * §33 := by
  have := h.groups
  --> this : s_groups key ≤ 256
  have := h.offset hi
  --> this : i * s_cols key ≤ 256 * 4096
  choose! l a b using fun k (hk : k < 2) => h.locate hi t (p := j * 2 + (1 - k)) (w := max ((i * s_cols key + j * 2) % §32 + 1) 1 - k) (by omega) (by omega)
  --> l : ℕ → List ℕ
  --> a : ∀ k < 2, elem(j * 2 + (1 - k)) = entry pair (s_stage (s_port x i)) (s_node (s_port x i)) (l k)
  --> b : ∀ k < 2, loc (s_info x i) (s_open (s_info x i) here) (here + s_WC key x (max ((i * s_cols key + j * 2) % 4294967296 + 1) 1 - k)) = addr (s_stage (s_port x i)) (s_node (s_port x i)) (l k)
  simp only [s_gather, ← blk.eq_1, ← fib.eq_1, ← far.eq_1, ← near.eq_1, ((h.ok i hi).locate (t := t) (s_info.eq_1 x i) rfl).1]
  simp only [loc] at b
  have c := b 0 (by simp)
  rw [Nat.sub_zero] at c
  split_ifs at b c ⊢ <;> simp (disch := decide) only [b, c, h.both, ← a, Nat.reduceSub, add_zero]

theorem run (R : Row M key r f) (hr : r < 64) (hn : n ≤ s_groups key * 16) (a) : s_run P four M key x i here r a n =
    ∑ j ∈ range (e_seven ((n + 3) / 4 - a)), ∑ k ∈ range 4, f ((a + j) * 4 + k) * elem ((a + j) * 4 + k) := by
  have g := h.groups
  --> g : s_groups key ≤ 256
  have := h.offset hi
  --> this : i * s_cols key ≤ 256 * 4096
  have : r * s_stride key < §32 := by grw [s_stride, hr.le, g]; /-> ⊢ 64 * (256 * 9) < 4294967296 -/ simp
  simp only [s_run, ← s_open.eq, ZMod.natCast_mod, Nat.cast_sum, Nat.mod_eq_of_lt this]
  refine sum_congr rfl fun j hj => ?_
  --> j : ℕ;  hj : j ∈ range (e_seven ((n + 3) / 4 - a))  ⊢ (long)
  replace hj := lt_seven hj
  --> hj : j < (n + 3) / 4 - a ∧ j < 7  ⊢ (long)
  rw [show a % §16 + j % 8 = a + j by omega]
  replace hj : a + j < s_groups key * 4 := by omega
  generalize a + j = j at hj ⊢
  --> hj : j < s_groups key * 4  ⊢ (long)
  choose! l a b using fun k (hk : k < 4) => h.locate hi t (p := j * 4 + (3 - k)) (w := max ((i * s_cols key % §32 % §32 + j * 4) % §32 + 3) 3 - k) (by omega) (by omega)
  --> l : ℕ → List ℕ
  --> a : ∀ k < 4, elem(j * 4 + (3 - k)) = entry pair (s_stage (s_port x i)) (s_node (s_port x i)) (l k)
  --> b : ∀ k < 4, loc (s_info x i) (s_open (s_info x i) here) (here + s_WC key x (max ((i * s_cols key % 4294967296 % 4294967296 + j * 4) % 4294967296 + 3) 3 - k)) = addr (s_stage (s_port x i)) (s_node (s_port x i)) (l k)
  --> ⊢ (long)
  rw [sum_congr rfl fun k hk => by rw [← R (j * 4 + k) (by rw [mem_range] at hk; omega), cell, word, show (j * 4 + k) % 2 = k % 2 by omega,
    show (j * 4 + k) / 2 + (j * 4 + k) / 2 / 8 = j * 2 + j / 4 + k / 2 by rw [mem_range] at hk; omega], max_eq_left (b := 1) (by omega)]
  generalize s_open .. = o at b ⊢
  --> o : ℕ;  b : ∀ k < 4, loc (s_info x i) o … = …  ⊢ (long)
  simp only [← blk.eq_1, ← fib.eq_1, ← far.eq_1, ← near.eq_1, ((h.ok i hi).locate (t := t) (s_info.eq_1 x i) rfl).1]
  simp only [loc] at b
  have c := b 0 (by simp)
  rw [Nat.sub_zero] at c
  split_ifs at b c ⊢ <;> simp (disch := decide) only [b, c, h.quad, ← a] <;> simp [sum_range_succ] <;> ring

theorem fold (R : Row M key r f) (hr : r < 64) (hn : n ≤ s_groups key * 16) (a) :
    s_fold P four M key x i here r a n = ∑ p ∈ range (((n + 3) / 4 - a) * 4), f (a * 4 + p) * elem (a * 4 + p) := by
  simp only [sum_blocks, ← add_assoc (a * 4), ← add_mul, s_fold]
  --> ⊢ ↑(if a * 4 + 28 < n then s_runs P four M key x i here r a n else s_run P four M key x i here r a n) = ∑ x_1 ∈ range ((n + 3) / 4 - a), ∑ x_2 ∈ range 4, f ((a + x_1) * 4 + x_2) * ↑elem((a + x_1) * 4 + x_2)
  split
  --> h✝ : a * 4 + 28 < n  ⊢ ↑(s_runs P four M key x i here r a n) = …
  · rw [← sum_sevens]; /-> ⊢ … = ∑ g ∈ range (((n + 3) / 4 - a + 6) / 7), ∑ k ∈ range (e_seven ((n + 3) / 4 - a - g * 7)), ∑ x_1 ∈ range 4, f ((a + (g * 7 + k)) * 4 + x_1) * ↑elem((a + (g * 7 + k)) * 4 + x_1) -/ simp only [s_runs, ZMod.natCast_mod, Nat.cast_sum, h.run hi R hr hn, Nat.sub_sub, add_assoc]
  --> h✝ : ¬a * 4 + 28 < n  ⊢ ↑(s_run P four M key x i here r a n) = …
  · rw [h.run hi R hr hn, e_seven, ite_eq_left_iff.2 (by omega)]

theorem dot (K : Packed P M key) (R : Row M key r fun p => f (s_tau (s_order key x i) p)) (hr : r < 9000) :
    ⟦s_tail.dot P pair M⟧₀ (i * s_cols key) (cover key x i here) r = sum3 f (val pair (s_port x i) t ·) := by
  have g := h.groups
  --> g : s_groups key ≤ 256
  have c := cover_le key x i here
  --> c : cover key x i here ≤ s_groups key * 16
  have := h.pos
  --> this : 0 < s_groups key
  have b {p} := h.beyond (P := P) (p := p) (t := t) hi
  --> b : ∀ {p : ℕ}, p < 4096 → cover key x i here ≤ p → ↑elem p = 0
  rw [← h.sum_elem (n := ((cover key x i here - 1) / 16 + 1) * 8 * 2) hi (by omega) (by omega), sum_blocks _ 2]
  --> ⊢ … = ∑ i_1 ∈ range (((cover key x i here - 1) / 16 + 1) * 8), ∑ j ∈ range 2, f (s_tau (s_order key x i) (i_1 * 2 + j)) * ↑elem(i_1 * 2 + j)
  generalize cover .. = n at *
  --> n : ℕ;  c : n ≤ s_groups key * 16;  b : ∀ {p : ℕ}, p < 4096 → n ≤ p → ↑elem p = 0
  --> ⊢ ↑(s_tail.dot P pair M key x (s_info x i) here (s_open (s_info x i) here) (i * s_cols key) n r) = ∑ i_1 ∈ range (((n - 1) / 16 + 1) * 8), …
  obtain ⟨X, e⟩ : ∃ X : ℕ → ℕ, ∀ j, X j = if j < 8 → j * 2 < n then ⟦s_gather pair⟧₀ (i * s_cols key + j * 2) else 0 := ⟨_, fun _ => rfl⟩
  have lt (p w) : val pair p t w < §30 := Nat.mod_lt _ (by simp)
  have raw (r) (hr : r < 9000) := K.raw hr g (by omega) e ((h.offset hi).trans_lt (by simp)) fun j hj => by
    --> R : Row M key r✝ fun p => f (s_tau (s_order key x i) p);  hr✝ : r✝ < 9000;  j : ℕ
    --> hj : j < (n - 1) / 16 * 8 + 8  ⊢ Word (X j)
    rw [e, h.gather hi (by omega)]; /-> ⊢ Word (if j < 8 → j * 2 < n then elem(j * 2) + elem(j * 2 + 1) * 8589934592 else 0) -/ split <;> simp only [Word, unpack (lt ..), lt] <;> simp
  --> raw : ∀ r < 9000, ↑(s_tail.raw P pair M key x (s_info x i) here (s_open (s_info x i) here) (i * s_cols key) n r) = ∑ j ∈ range (((n - 1) / 16 + 1) * 8), (↑(e_product (X j)) + ↑(cross (X j) (word M key r j)))
  have cross {r} {f : ℕ → ZMod P} (R : Row M key r f) (j) (hj : j ∈ range (((n - 1) / 16 + 1) * 8)) :
      cross (X j) (word M key r j) = ∑ k ∈ range 2, f (j * 2 + k) * elem (j * 2 + k) := by
    rw [mem_range] at hj
    --> hj : j < ((n - 1) / 16 + 1) * 8
    rw [e, h.gather hi (by omega), cross]
    --> ⊢ ↑((if j < 8 → j * 2 < n then elem(j * 2) + elem(j * 2 + 1) * 8589934592 else 0) / 8589934592 * (word M key r j % 4294967296) + word M key r j / 8589934592 * ((if j < 8 → j * 2 < n then elem(j * 2) + elem(j * 2 + 1) * 8589934592 else 0) % 4294967296)) = …
    split
    --> h✝ : j < 8 → j * 2 < n
    --> ⊢ ↑((elem(j * 2) + elem(j * 2 + 1) * 8589934592) / 8589934592 * (word M key r j % 4294967296) + word M key r j / 8589934592 * ((elem(j * 2) + elem(j * 2 + 1) * 8589934592) % 4294967296)) = …
    · simp only [unpack (lt ..)]
      --> ⊢ ↑(elem(j * 2 + 1) * (word M key r j % 4294967296) + word M key r j / 8589934592 * elem(j * 2)) = …
      simp [sum_range_succ, ← R (j * 2) (by omega), ← R (j * 2 + 1) (by omega), cell, (div_mod one_lt_two j).2]
      --> ⊢ ↑elem(j * 2 + 1) * ↑(word M key r j % 4294967296) + ↑(word M key r j / 8589934592) * ↑elem(j * 2) = ↑(word M key r j / 8589934592) * ↑elem(j * 2) + ↑(word M key r j % 4294967296) * ↑elem(j * 2 + 1)
      ring
    --> h✝ : ¬(j < 8 → j * 2 < n)
    --> ⊢ ↑(0 / 8589934592 * (word M key r j % 4294967296) + word M key r j / 8589934592 * (0 % 4294967296)) = …
    · rw [sum_eq_zero fun k hk => by rw [mem_range] at hk; rw [b (by omega) (by omega), mul_zero]]; /-> ⊢ ↑(0 / 8589934592 * (word M key r j % 4294967296) + word M key r j / 8589934592 * (0 % 4294967296)) = 0 -/ simp
  rw [s_tail.dot, s_tail.shift, ZMod.natCast_mod, Nat.cast_add, cast_neg, raw r hr, raw 0 (by simp), sum_add_distrib, sum_add_distrib,
    sum_congr rfl (cross R), sum_congr rfl (cross K.zero)]
  --> ⊢ ∑ x ∈ range (((n - 1) / 16 + 1) * 8), ↑(e_product (X x)) + ∑ x_1 ∈ range (((n - 1) / 16 + 1) * 8), ∑ k ∈ range 2, f (s_tau (s_order key x i) (x_1 * 2 + k)) * ↑elem(x_1 * 2 + k) + -(∑ x ∈ range (((n - 1) / 16 + 1) * 8), ↑(e_product (X x)) + ∑ x_1 ∈ range (((n - 1) / 16 + 1) * 8), ∑ k ∈ range 2, 0 (x_1 * 2 + k) * ↑elem(x_1 * 2 + k)) = …
  simp

end Job

end

end Slice
end

section -- Slice.Edge
namespace Slice

open Numerics Finset Circ Gen Res

noncomputable section

attribute [-simp] CharP.cast_eq_zero

def old {R : Type} (E : ℕ → ℕ → R) (u : ℕ) : R := E (s_old u) u

def out {R : Type} [Field R] (E : ℕ → ℕ → List ℕ → R) (W : ℕ → R) (e : ℕ) (φ : List ℕ) (i j : ℕ) : R :=
  fibre (edge e).out (fun n => if Kept (e_stages - 1) (k_dst e) n then flow W (old E (k_src e)) e φ [i, j] else 0) φ i j

def entries (P : ℕ) (pair : ℕ → ℕ → ℕ → ℕ) (s u : ℕ) (n : List ℕ) : ZMod P := entry pair s u n

variable {P key e o n b r t f : ℕ} [Good P] [Top] {pair plain : ℕ → ℕ → ℕ → ℕ} {four : Four} {mu Q : ℕ → ℕ → ℕ} {WP U G M : ℕ → ℕ} {T : Tables (ZMod P)}

def pos (o t s : ℕ) : ℕ × ℕ := if o = 0 then (s, t) else (t % 8 * 8 + s % 8, t / 8 * 8 + s / 8)

def tile (x : ℕ → ℕ → ZMod P) (o t s : ℕ) : ZMod P := x (pos o t s).1 (pos o t s).2

theorem pos_iff {s i j} : t < 64 ∧ s < 64 ∧ pos o t s = (i, j) ↔ i < 64 ∧ j < 64 ∧ s_tile o (i + 64 * j) = t ∧ s_slot o (i + 64 * j) = s := by
  by_cases h : o = 0 <;> simp only [pos, s_tile, s_slot, h, if_true, if_false, Prod.mk_inj] <;> omega

theorem sum_tile (ht : t < 64) (x : ℕ → ℕ → ℕ → ZMod P) : ∑ s ∈ range 64, tile (x s) o t s =
    ∑ i ∈ range 64, ∑ j ∈ range 64, if s_tile o (i + 64 * j) = t then x (s_slot o (i + 64 * j)) i j else 0 := by
  rw [← sum_product', ← sum_filter]
  --> ⊢ ∑ s ∈ range 64, tile (x s) o t s = ∑ a ∈ range 64 ×ˢ range 64 with s_tile o (a.1 + 64 * a.2) = t, x (s_slot o (a.1 + 64 * a.2)) a.1 a.2
  have a (s hs) := (@pos_iff o t _ s (pos o t s).1 (pos o t s).2).1 ⟨ht, hs, rfl⟩
  --> a : ∀ s < 64, (pos o t s).1 < 64 ∧ (pos o t s).2 < 64 ∧ s_tile o ((pos o t s).1 + 64 * (pos o t s).2) = t ∧ s_slot o ((pos o t s).1 + 64 * (pos o t s).2) = s
  have b (w : ℕ × ℕ) (hi hj e) := (@pos_iff o t _ _ w.1 w.2).2 ⟨hi, hj, e, rfl⟩
  --> b : ∀ (w : ℕ × ℕ), w.1 < 64 → w.2 < 64 → s_tile o (w.1 + 64 * w.2) = t → t < 64 ∧ s_slot o (w.1 + 64 * w.2) < 64 ∧ pos o t (s_slot o (w.1 + 64 * w.2)) = (w.1, w.2)
  apply sum_nbij' (pos o t) fun w => s_slot o (w.1 + 64 * w.2) <;> simp +contextual [a, b, tile, -Prod.forall]

theorem lt_tiles : b < s_tiles o n ↔ ∃ p < n, b ≤ s_BLK o (s_tile o (s_ORD o p)) % 64 := by
  induction n <;> rw [s_tiles]
  --> ⊢ (b < if 0 = 0 then 0 else max (s_tiles o (0 - 1)) (s_BLK o (s_tile o (s_ORD o (0 - 1))) % 64 + 1)) ↔ ∃ p < 0, …
  · simp
  --> a✝ : b < s_tiles o n✝ ↔ ∃ p < n✝, b ≤ s_BLK o (s_tile o (s_ORD o p)) % 64
  --> ⊢ (b < if n✝ + 1 = 0 then 0 else max (s_tiles o (n✝ + 1 - 1)) (s_BLK o (s_tile o (s_ORD o (n✝ + 1 - 1))) % 64 + 1)) ↔ ∃ p < n✝ + 1, …
  · rw [Nat.exists_lt_succ_right]; /-> ⊢ … ↔ (∃ m < n✝, b ≤ s_BLK o (s_tile o (s_ORD o m)) % 64) ∨ b ≤ s_BLK o (s_tile o (s_ORD o n✝)) % 64 -/ simp [*]

theorem tiles_le (o n) : s_tiles o n ≤ 64 := not_lt.1 fun h => (lt_tiles.1 h).elim (by omega)

theorem sum_tiles (ho : o < 5) {x g : ℕ → ℕ → ZMod P} (h : ∀ i < 64, ∀ j < 64, x i j ≠ 0 → ∃ p < n, s_ORD o p = i + 64 * j) :
    dot2 x g = ∑ b ∈ range (s_tiles o n), dot (tile x o (s_TILE o b)) (tile g o (s_TILE o b)) := by
  have k (b) (hb : b ∈ range (s_tiles o n)) := (Top.tile o ho b ((mem_range.1 hb).trans_le (tiles_le ..))).2
  --> k : ∀ b ∈ range (s_tiles o n), s_BLK o (s_TILE o b) = b ∧ s_TILE o b < 64
  refine .symm <| (sum_congr rfl fun b hb => sum_tile (k b hb).2 fun _ => x * g).trans ?_
  --> ⊢ (∑ b ∈ range (s_tiles o n), ∑ i ∈ range 64, ∑ j ∈ range 64, if s_tile o (i + 64 * j) = s_TILE o b then (x * g) i j else 0) = dot2 x g
  rw [← sum_comm_cycle]
  --> ⊢ (∑ x_1 ∈ range 64, ∑ y ∈ range 64, ∑ z ∈ range (s_tiles o n), if s_tile o (x_1 + 64 * y) = s_TILE o z then (x * g) x_1 y else 0) = dot2 x g
  refine sum_congr rfl fun i hi => sum_congr rfl fun j hj => ?_
  --> i : ℕ;  hi : i ∈ range 64;  j : ℕ;  hj : j ∈ range 64
  --> ⊢ (∑ z ∈ range (s_tiles o n), if s_tile o (i + 64 * j) = s_TILE o z then (x * g) i j else 0) = x i j * g i j
  by_cases e : x i j = 0
  --> e : x i j = 0
  · simp [e]
  --> e : ¬x i j = 0
  rw [mem_range] at hi hj
  --> hi : i < 64;  hj : j < 64
  obtain ⟨p, hp, e⟩ := h i hi j hj e
  --> p : ℕ;  hp : p < n;  e : s_ORD o p = i + 64 * j
  rw [sum_eq_single_of_mem _ (mem_range.2 (lt_tiles.2 ⟨p, hp, le_rfl⟩)), e, if_pos (Top.tile o ho _ (pos_iff.2 ⟨hi, hj, rfl, rfl⟩).1).1.symm]
  --> ⊢ (x * g) i j = x i j * g i j
  exacts [rfl, fun b hb _ => if_neg (by grind [k b hb, tiles_le o n])]

theorem dot2_dot (v : ℕ → ZMod P) (F : ℕ → ℕ → ℕ → ZMod P) (x) : dot2 (fun i j => dot v (F · i j)) x = dot v fun a => dot2 (F a) x := by
  simp only [dot2, dot, mul_sum, sum_mul, mul_assoc]
  --> ⊢ ∑ i ∈ range 64, ∑ x_1 ∈ range 64, ∑ x_2 ∈ range 64, v x_2 * (F x_2 i x_1 * x i x_1) = ∑ i ∈ range 64, ∑ x_1 ∈ range 64, ∑ i_1 ∈ range 64, v i * (F i x_1 i_1 * x x_1 i_1)
  exact sum_comm_cycle

def source (P : ℕ) (pair : ℕ → ℕ → ℕ → ℕ) (e t : ℕ) : ℕ → ℕ → ZMod P := plane (val pair (s_port e 0) t ·) 0

def target (P : ℕ) [Good P] (pair : ℕ → ℕ → ℕ → ℕ) (WP : ℕ → ℕ) (e t a r : ℕ) : ZMod P := if Has (s_port e 1) t (0 + 64 * (a + 64 * r)) then
  dot2 (fun i j => (load WP (e_row (k_op e) (a + 64 * r) + e_col (k_op e) (i + 64 * j)) : ZMod P)) (source P pair e t) else 0

structure IsEdge (pair : ℕ → ℕ → ℕ → ℕ) (four : Four) (key e : ℕ) : Prop extends Job pair four key e where
  wide : e_width (k_op e) ≠ 0
  lt : key < s_keys
  eq : s_get key 0 = 0 ∧ s_union e = 1 ∧ s_np e = 1 ∧ s_ref e = 1
  src : Shows e (s_port e 0) (s_old (k_src e)) (k_src e) (edge e).inp
  dst : Shows e (s_port e 1) (e_stages - 1) (k_dst e) (edge e).out
  axis : s_dim e ≤ s_axis e 5
  op : s_op key = k_op e
  sort : dec (s_get key 2) = outSort e 0 ∧ dec (s_get key 3) = outSort e 1
  order : s_get key 4 < 5
  bridged : s_get key 6 = s_bridged (s_port e 1) 6
  rows : max 1 (s_top (s_at (s_port e 1) 7) (base (s_port e 1))) ≤ s_rows key
  stair : ∀ r < 64, s_top (s_at (s_port e 1) 6) (base (s_port e 1) + s_CODE (s_at (s_port e 1) 7 * 64 + r)) ≤ s_stair key r

theorem isEdge {y coef norm} (G : Reads P y pair four WP coef norm) (he : e < k_edges) (w : e_width (k_op e) ≠ 0) : IsEdge pair four (s_KEY e) e := by
  have := Top.edge e he
  --> this : if e_width (k_op e) = 0 then s_KEY e = s_keys else s_isEdge e (s_KEY e) (s_port e 1) (s_BASE (s_port e 1 / 16777216)) = 1
  rw [if_neg w, s_isEdge, ite_eq_one] at this
  obtain ⟨a, b, c, d, f, g, h, i, j, k, l, m⟩ := this
  --> a : s_planned e (s_KEY e) 0 1 1 1 = 1
  --> b : s_shows e 0 (s_old (k_src e)) (k_src e) (k_fs e) (k_pos e) (k_ni (k_op e)) = 1
  --> c : s_shows e 1 (e_stages - 1) (k_dst e) (k_fd e) (k_pos e) (k_no (k_op e)) = 1
  --> d : s_dim e ≤ s_axis e 5;  f : s_op (s_KEY e) = k_op e;  g : s_get (s_KEY e) 2 = s_sort (s_port e 1) 6
  --> h : s_get (s_KEY e) 3 = s_sort (s_port e 1) 7;  i : s_get (s_KEY e) 4 < 5
  --> j : s_get (s_KEY e) 6 = s_bridged (s_port e 1) 6;  k : 0 < s_rows (s_KEY e)
  --> l : s_top (s_at (s_port e 1) 7) (s_BASE (s_port e 1 / 16777216)) ≤ s_rows (s_KEY e)
  --> m : ∀ r < 64, s_top (s_at (s_port e 1) 6) (s_BASE (s_port e 1 / 16777216) + s_CODE (s_at (s_port e 1) 7 * 64 + r)) ≤ s_stair (s_KEY e) r
  have c := shows c
  --> c : Shows e (s_port e 1) (e_stages - 1) (k_dst e) { f := k_fd e, pos := k_pos e, k := k_no (k_op e) }
  have a := job G a (by simpa using (shows b).ok)
  --> a : Job pair four (s_KEY e) e ∧ s_KEY e < s_keys ∧ s_get (s_KEY e) 0 = 0 ∧ s_union e = 1 ∧ s_np e = 1 ∧ s_ref e = 1
  exact ⟨a.1, w, a.2.1, a.2.2, shows b, c, d, f, by simp [g, h, c.sort, outSort, edge, Link.out], i, j, max_le k l, m⟩

structure EdgeRows (T : Tables (ZMod P)) (mu : ℕ → ℕ) (plain : ℕ → ℕ → ℕ) (key o f z : ℕ) : Prop where
  mu : ∀ a < 64, mu a = if a < s_get key 6 then 0 else slice (T.U (dec (s_get key 2)) · a) z
  zero : ∀ p, plain 0 p = 0
  odd : ∀ b < s_tiles o (s_groups key * 16), ∀ p < s_groups key * 16,
    plain (2 * b + 1) p = if s_tile o (s_ORD o p) = s_TILE o b then cheb P z (s_slot o (s_ORD o p)) else 0
  even : ∀ b < s_tiles o (s_groups key * 16), ∀ p < s_groups key * 16,
    plain (2 * b + 2) p = slice (tile (T.F f · · (s_ORD o p % 64) (s_ORD o p / 64)) o (s_TILE o b)) z
  H : ∀ r < s_rows key, ∀ p < s_groups key * 16,
    plain (s_head key + r) p = slice (fun n => dot (T.Vi (dec (s_get key 2)) n) (T.F (f + 1) · r (s_ORD o p % 64) (s_ORD o p / 64))) z

theorem tail_ne {c d} (h : tail T f c d (source P pair e t) (target P pair WP e t) ≠ 0) :
    ∃ i ∈ range 64, ∃ j ∈ range 64, source P pair e t i j ≠ 0 := by
  contrapose! h
  --> h : ∀ i ∈ range 64, ∀ j ∈ range 64, source P pair e t i j = 0
  --> ⊢ tail T f c d (source P pair e t) (target P pair WP e t) = 0
  simp +contextual [tail, dot2, dot, target, h, -mem_range]

theorem tail_eq {x u c p d R} (ht : 0 < t) (hR : max 1 R ≤ 64) :
    let D r : ZMod P := s_tail.dot P pair M key x u c f p n r
    let Y r : ZMod P := s_tail.line P pair M key x u c f p n d r
    s_tail P pair M U key x u c f p n d t R = ∑ b ∈ range t, D (2 * b + 1) * D (2 * b + 2) + ∑ r ∈ range (max 1 R),
      ((∑ j ∈ range (max 1 R - r), U (s_u0 key + r * 64 + (r + j)) * Y (r + j)) ^ 2 + Y r * (2 * -D (s_rh key + r))) := by
  intro D Y
  --> D Y : ℕ → ZMod P
  --> ⊢ ↑(s_tail P pair M U key x u c f p n d t R) = ∑ b ∈ range t, D (2 * b + 1) * D (2 * b + 2) + ∑ r ∈ range (max 1 R), ((∑ j ∈ range (max 1 R - r), ↑(U (s_u0 key + r * 64 + (r + j))) * Y (r + j)) ^ 2 + Y r * (2 * -D (s_rh key + r)))
  have neg (r) : ((P - s_tail.dot P pair M key x u c f p n r : ℕ) : ZMod P) = -D r := by simp only [D, s_tail.dot, cast_neg, ZMod.natCast_mod]
  rw [s_tail, ZMod.natCast_mod, Nat.cast_add]
  --> ⊢ ↑(s_tail.dot P pair M key x u c f p n 1 * s_tail.dot P pair M key x u c f p n 2 + if 1 < t then s_tail.others P pair M key x u c f p n t else 0) + ↑(if 1 < R then s_tail.several P pair M U key x u c f p n d R else s_tail.single P pair M U key x u c f p n (s_tail.line P pair M key x u c f p n d 0)) = …
  refine congrArg₂ _ ?_ ?_
  --> ⊢ ↑(s_tail.dot P pair M key x u c f p n 1 * s_tail.dot P pair M key x u c f p n 2 + if 1 < t then s_tail.others P pair M key x u c f p n t else 0) = ∑ b ∈ range t, D (2 * b + 1) * D (2 * b + 2)
  · obtain _ | _ | t := t <;> simp [s_tail.others, sum_range_succ' _ (_ + 1), D, mul_add, add_assoc] at ht ⊢
    --> ht : True  ⊢ (long)
    apply add_comm
  --> ⊢ ↑(if 1 < R then s_tail.several P pair M U key x u c f p n d R else s_tail.single P pair M U key x u c f p n (s_tail.line P pair M key x u c f p n d 0)) = ∑ r ∈ range (max 1 R), ((∑ j ∈ range (max 1 R - r), ↑(U (s_u0 key + r * 64 + (r + j))) * Y (r + j)) ^ 2 + Y r * (2 * -D (s_rh key + r)))
  rw [max_def_lt]
  --> ⊢ … = ∑ r ∈ range (if 1 < R then R else 1), ((∑ j ∈ range ((if 1 < R then R else 1) - r), …) ^ 2 + Y r * (2 * -D (s_rh key + r)))
  split
  swap
  --> h✝ : ¬1 < R
  --> ⊢ ↑(s_tail.single P pair M U key x u c f p n …) = ∑ x ∈ range 1, ((∑ x_1 ∈ range (1 - x), ↑(U (s_u0 key + x * 64 + (x + x_1))) * Y (x + x_1)) ^ 2 + Y x * (2 * -D (s_rh key + x)))
  · rw [s_tail.single]; split <;> simp [neg, s_uu, Y, *]; /-> h✝ : ¬s_tail.line P pair M key x u c f p n d 0 = 0  ⊢ ↑… * (↑(s_tail.line P pair M key x u c f p n d 0) * ↑(U (s_u0 key)) ^ 2 + -(2 * D (s_rh key))) = (↑(U (s_u0 key)) * ↑(s_tail.line P pair M key x u c f p n d 0)) ^ 2 + -(↑(s_tail.line P pair M key x u c f p n d 0) * (2 * D (s_rh key))) -/ ring
  --> h✝ : 1 < R
  --> ⊢ ↑(s_tail.several P pair M U key x u c f p n d R) = ∑ x ∈ range R, ((∑ x_1 ∈ range (R - x), ↑(U (s_u0 key + x * 64 + (x + x_1))) * Y (x + x_1)) ^ 2 + Y x * (2 * -D (s_rh key + x)))
  simp only [s_tail.several, ← fold44.eq_1, Nat.cast_sum, cast_fold, Nat.cast_add, Nat.cast_mul, ZMod.natCast_mod, neg, sq]
  refine sum_congr rfl fun r hr => congrArg₂ (fun a b => a * a + b) ?_ (by rw [if_pos (mem_range.1 hr), Nat.cast_two])
  --> r : ℕ;  hr : r ∈ range R  ⊢ (long)
  rw [mem_range] at hr
  --> hr : r < R  ⊢ (long)
  trans ∑ j ∈ range ((R - r + 3) / 4 * 4), U (s_u0 key + r * 64 + (r + j)) * if r + j < R then Y (r + j) else 0
  · rw [sum_blocks]
    refine sum_congr rfl fun j hj => ?_
    --> j : ℕ;  hj : j ∈ range ((R - r + 3) / 4)  ⊢ (long)
    rw [mem_range] at hj
    --> hj : j < (R - r + 3) / 4  ⊢ (long)
    rw [show max (r % 64 + j % 64 * 4 + 3) 3 = r + j * 4 + 3 by omega, max_eq_left (by omega), Nat.mod_eq_of_lt (a := r) (by omega),
      Nat.mod_eq_of_lt (by unfold s_u0 s_get; /-> ⊢ s_sig key / 64 ^ 3 % 64 * 4096 < 4294967296 -/ omega)]
    simp [sum_range_succ, ← add_assoc, Y]
  --> ⊢ (∑ j ∈ range ((R - r + 3) / 4 * 4), ↑(U (s_u0 key + r * 64 + (r + j))) * if r + j < R then Y (r + j) else 0) = ∑ x ∈ range (R - r), ↑(U (s_u0 key + r * 64 + (r + x))) * Y (r + x)
  · rw [sum_cut (m := R - r) (by omega) (by simp; /-> ⊢ ∀ i < (R - r + 3) / 4 * 4, r + i < R → ¬↑(U (s_u0 key + r * 64 + (r + i))) = 0 → ¬Y (r + i) = 0 → i < R - r -/ omega)]
    --> ⊢ (∑ i ∈ range (R - r), ↑(U (s_u0 key + r * 64 + (r + i))) * if r + i < R then Y (r + i) else 0) = …
    exact sum_congr rfl fun j hj => by rw [if_pos (by rw [mem_range] at hj; /-> j : ℕ;  hj : j < R - r  ⊢ r + j < R -/ omega)]

namespace IsEdge

variable (h : IsEdge pair four key e)
include h

theorem tau (p) : s_tau (s_order key e 0) p = s_ORD (s_get key 4) p * 64 := by simp [s_tau, s_order, h.eq, h.order, Nat.mod_eq_of_lt]

theorem covered (i) (hi : i < 64) (j) (hj : j < 64) (k : source P pair e t i j ≠ 0) :
    ∃ p < cover key e 0 (s_part (s_port e 0) 0 t), s_ORD (s_get key 4) p = i + 64 * j := by
  have : 0 < s_np e := by simp [h.eq]
  obtain ⟨p, hp, a⟩ := h.src.ok.fits (h.fits 0 this) (h.has h.src.ok k) (by omega)
  --> p : ℕ;  hp : p < s_groups key * 16;  a : s_tau (s_order key e 0) p = 0 + 64 * (i + 64 * j)
  exact ⟨p, h.lt_cover (P := P) this (by grind [h.groups]) (by rwa [a]) (base_le ..) le_rfl, by rw [h.tau] at a; /-> a : s_ORD (s_get key 4) p * 64 = 0 + 64 * (i + 64 * j) -/ omega⟩

theorem has_iff {a} (ha : a < 64) : Has (s_port e 1) t (0 + 64 * (a + 64 * r)) ↔ s_part (s_port e 1) 0 t + cd (s_port e 1) 7 r + cd (s_port e 1) 6 a < §63 := by
  have : cd (s_port e 1) 5 0 = 0 := by simp [cd_eq, h.dst.var, s_role, h.axis.not_gt, e_tb, (Data.node _ h.dst.ok.1).1.not_gt, Layout.zero]
  rw [Has, inner_eq (by simp) ha]
  --> ⊢ s_part (s_port e 1) 0 t + (cd (s_port e 1) 5 0 + cd (s_port e 1) 6 a + cd (s_port e 1) 7 r) < 9223372036854775808 ↔ …
  omega

variable (K : Small T U Q G) (R : ∀ z, EdgeRows T (mu z) (plain z) key (s_get key 4) f z)
include R

set_option hygiene false in local notation:max "⟪" g "⟫" =>
  g key e (s_info e 0) (s_part (s_port e 0) 0 t) (s_open (s_info e 0) (s_part (s_port e 0) 0 t)) (0 * s_cols key) (cover key e 0 (s_part (s_port e 0) 0 t))
set_option hygiene false in local notation "table" => s_M' P WP (mu z) (plain z) key

theorem dot_eq {z} (g : ℕ → ZMod P) (k : Row table key r fun p => g (s_ORD (s_get key 4) p)) (hr : r < 9000) :
    ⟪s_tail.dot P pair table⟫ r = dot2 (fun i j => g (i + 64 * j)) (source P pair e t) := by
  rw [h.dot (f := fun w => g (w / 64)) (by simp [h.eq]) (packed (R z).zero) (by simpa [h.tau]) hr, sum3_eq, sum_eq_single_of_mem 0 (by simp)]
  --> ⊢ dot2 (plane (fun w => g (w / 64)) 0) (plane (fun x => ↑(val pair (s_port e 0) t x)) 0) = …
  · congr; ext; /-> ⊢ plane (fun w => g (w / 64)) 0 x✝¹ x✝ = g (x✝¹ + 64 * x✝) -/ simp [plane]
  --> ⊢ ∀ b ∈ range 64, b ≠ 0 → dot2 (plane (fun w => g (w / 64)) b) (plane (fun x => ↑(val pair (s_port e 0) t x)) b) = 0
  refine fun a ha n => sum_eq_zero fun i _ => sum_eq_zero fun j _ => n.imp_symm fun k => ?_
  --> a : ℕ;  ha : a ∈ range 64;  n : a ≠ 0;  i : ℕ;  x✝¹ : i ∈ range 64;  j : ℕ;  x✝ : j ∈ range 64
  --> k : ¬plane (fun w => g (w / 64)) a i j * plane (fun x => ↑(val pair (s_port e 0) t x)) a i j = 0
  --> ⊢ a = 0
  exact Nat.mod_eq_of_lt (mem_range.1 ha) ▸ h.src.absent (h.has h.src.ok (right_ne_zero_of_mul k)) 5 (by simp) h.axis

theorem dot_plain {z} (g : ℕ → ZMod P) (k : ∀ p < s_groups key * 16, plain z r p = g (s_ORD (s_get key 4) p)) (hr : r < s_head key + s_rows key) :
    ⟪s_tail.dot P pair table⟫ r = dot2 (fun i j => g (i + 64 * j)) (source P pair e t) :=
  h.dot_eq R g (row_plain hr k) (by have := ((Top.key _ h.lt).2.2 0 (by simp)).1; unfold s_start at this; /-> this : s_head key + s_rows key + ∑ i ∈ range 0, s_stair key i < 8192  ⊢ r < 9000 -/ omega)

theorem line {z} (hr : r < 64) : ⟪s_tail.line P pair table⟫ (s_part (s_port e 1) 0 t) r =
    slice (fun n => dot (T.U (dec (s_get key 2)) n) (target P pair WP e t · r)) z := by
  have ok := h.dst.ok
  --> ok : Ok (s_port e 1)
  have b := base_le (s_port e 1) 0 t
  --> b : base (s_port e 1) ≤ s_part (s_port e 1) 0 t
  have c := Nat.le_add_right_of_le (k := cd (s_port e 1) 7 r) b
  --> c : base (s_port e 1) ≤ s_part (s_port e 1) 0 t + cd (s_port e 1) 7 r
  have lt := ok.top_lt c 6
  --> lt : s_top (s_at (s_port e 1) 6) (s_part (s_port e 1) 0 t + cd (s_port e 1) 7 r) < 64
  have le := (ok.top_anti le_self_add (Nat.add_le_add_right b (cd (s_port e 1) 7 r)) 6).trans (h.stair (r % 64) (by omega))
  --> le : s_top (s_at (s_port e 1) 6) (s_part (s_port e 1) 0 t + cd (s_port e 1) 7 r) ≤ s_stair key (r % 64)
  have iff (a ha) := (h.has_iff (t := t) (r := r) (a := a) ha).trans (ok.top_iff (by have := ok.low 7 r; rw [cd_eq]; omega) ha)
  --> iff : ∀ a < 64, Has (s_port e 1) t (0 + 64 * (a + 64 * r)) ↔ a < s_top (s_at (s_port e 1) 6) (s_part (s_port e 1) 0 t + cd (s_port e 1) 7 r) ∧ s_bridged (s_port e 1) 6 ≤ a
  simp only [s_tail.line, s_t6, at_eq, cd_def, s_dst, h.eq, ← s_top.eq, dot, slice_lin]
  --> ⊢ ↑(if s_top (s_at (s_port e 1) 6) (s_part (s_port e 1) 0 t + cd (s_port e 1) 7 r) = 0 then 0 else s_tail.dot P pair table key e (s_info e 0) (s_part (s_port e 0) 0 t) … (0 * s_cols key) … (s_start key r + (s_top (s_at (s_port e 1) 6) (s_part (s_port e 1) 0 t + cd (s_port e 1) 7 r) - 1))) = ∑ x ∈ range 64, slice (fun n => T.U (dec (s_get key 2)) n x) z * target P pair WP e t x r
  generalize s_top _ _ = k at lt le iff ⊢
  --> k : ℕ;  lt : k < 64;  le : k ≤ s_stair key (r % 64)
  --> iff : ∀ a < 64, Has (s_port e 1) t (0 + 64 * (a + 64 * r)) ↔ a < k ∧ s_bridged (s_port e 1) 6 ≤ a
  --> ⊢ ↑(if k = 0 then 0 else s_tail.dot P pair table key e (s_info e 0) (s_part (s_port e 0) 0 t) … (0 * s_cols key) … (s_start key r + (k - 1))) = …
  rw [sum_cut lt.le fun a ha n => ((iff a ha).1 (ite_ne_right_iff.1 (right_ne_zero_of_mul n)).1).1]
  --> ⊢ … = ∑ i ∈ range k, slice (fun n => T.U (dec (s_get key 2)) n i) z * target P pair WP e t i r
  rcases k with _ | k
  --> lt : 0 < 64;  le : 0 ≤ s_stair key (r % 64)
  --> iff : ∀ a < 64, Has (s_port e 1) t (0 + 64 * (a + 64 * r)) ↔ a < 0 ∧ s_bridged (s_port e 1) 6 ≤ a
  --> ⊢ ↑(if 0 = 0 then 0 else s_tail.dot P pair table key e (s_info e 0) (s_part (s_port e 0) 0 t) … (0 * s_cols key) … (s_start key r + (0 - 1))) = ∑ i ∈ range 0, …
  · simp
  --> lt : k + 1 < 64;  le : k + 1 ≤ s_stair key (r % 64)
  --> iff : ∀ a < 64, Has (s_port e 1) t (0 + 64 * (a + 64 * r)) ↔ a < k + 1 ∧ s_bridged (s_port e 1) 6 ≤ a
  --> ⊢ ↑(if k + 1 = 0 then 0 else s_tail.dot P pair table key e (s_info e 0) (s_part (s_port e 0) 0 t) … (0 * s_cols key) … (s_start key r + (k + 1 - 1))) = ∑ i ∈ range (k + 1), …
  have := @row_sum P key r k _ WP (mu z) (plain z) _ h.lt hr (by rwa [Nat.mod_eq_of_lt hr] at le) (by omega)
  --> this : Row table key (s_start key r + k) fun p => ∑ a ∈ range (k + 1), ↑(mu z a) * ↑(load WP (e_row (s_op key) (a + 64 * r) + s_column key p))
  simp only [s_column, Nat.mod_eq_of_lt h.order, h.op] at this
  --> this : Row table key (s_start key r + k) fun p => ∑ x ∈ range (k + 1), ↑(mu z x) * ↑(load WP (e_row (k_op e) (x + 64 * r) + e_col (k_op e) (s_ORD (s_get key 4) p)))
  rw [if_neg (by simp), Nat.add_sub_cancel, h.dot_eq R (fun w => ∑ a ∈ range (k + 1), mu z a * load WP (e_row (k_op e) (a + 64 * r) + e_col (k_op e) w)) this
    (by have := ((Top.key _ h.lt).2.2 r hr).1; /-> this : s_start key r < 8192  ⊢ s_start key r + k < 9000 -/ omega)]
  --> ⊢ dot2 (fun i j => ∑ a ∈ range (k + 1), ↑(mu z a) * ↑(load WP (e_row (k_op e) (a + 64 * r) + e_col (k_op e) (i + 64 * j)))) (source P pair e t) = …
  simp only [dot2, dot, sum_mul]
  --> ⊢ ∑ i ∈ range 64, ∑ x ∈ range 64, ∑ i_1 ∈ range (k + 1), ↑(mu z i_1) * ↑(load WP (e_row (k_op e) (i_1 + 64 * r) + e_col (k_op e) (i + 64 * x))) * source P pair e t i x = …
  refine sum_comm_cycle.trans (sum_congr rfl fun a ha => ?_)
  --> a : ℕ;  ha : a ∈ range (k + 1)
  --> ⊢ ∑ x ∈ range 64, ∑ y ∈ range 64, ↑(mu z a) * ↑(load WP (e_row (k_op e) (a + 64 * r) + e_col (k_op e) (x + 64 * y))) * source P pair e t x y = slice (fun n => T.U (dec (s_get key 2)) n a) z * target P pair WP e t a r
  rw [mem_range] at ha
  --> ha : a < k + 1
  simp only [(R z).mu a (ha.trans lt), target, iff a (ha.trans lt), ha, true_and, ← not_lt, ite_not, h.bridged]
  split <;> simp [dot2, dot, mul_sum, mul_assoc]

include K

theorem fibre_tr (e0 : cover key e 0 (s_part (s_port e 0) 0 t) ≠ 0) : Tr 1 (fun z => ⟪s_tail P pair table U⟫ (s_part (s_port e 1) 0 t)
    (s_tiles (s_get key 4) (cover key e 0 (s_part (s_port e 0) 0 t))) (s_top (s_at (s_port e 1) 7) (s_part (s_port e 1) 0 t)))
    (tail T f (dec (s_get key 2)) (dec (s_get key 3)) (source P pair e t) (target P pair WP e t)) := by
  have ok := h.dst.ok
  --> ok : Ok (s_port e 1)
  have b := base_le (s_port e 1) 0 t
  --> b : base (s_port e 1) ≤ s_part (s_port e 1) 0 t
  have le := (max_le_max_left 1 (ok.top_anti le_rfl b 7)).trans h.rows
  --> le : max 1 (s_top (s_at (s_port e 1) 7) (s_part (s_port e 1) 0 t)) ≤ s_rows key
  have l := le.trans (Top.key _ h.lt).2.1
  --> l : max 1 (s_top (s_at (s_port e 1) 7) (s_part (s_port e 1) 0 t)) ≤ 64
  simp only [tail_eq (lt_tiles.2 ⟨0, e0.bot_lt, zero_le⟩) l]
  generalize hn : max 1 _ = n at le l ⊢
  --> n : ℕ;  hn : max 1 (s_top (s_at (s_port e 1) 7) (s_part (s_port e 1) 0 t)) = n;  le : n ≤ s_rows key
  --> l : n ≤ 64  ⊢ (long)
  have win (g : ℕ → ℕ → ℕ → ZMod P) (x z) :
      dot2 (fun i j => slice (fun n => g n ((i + 64 * j) % 64) ((i + 64 * j) / 64)) z) x = slice (fun n => dot2 (g n) x) z := by
    simp +contextual only [dot2, dot, slice_lin, dm, ← mem_range]
  rw [tail, sum_tiles h.order h.covered]
  refine .add (.sum fun b hb => (Tr.slice ..).congr fun z => ?_) ?_
  --> b : ℕ;  hb : b ∈ range (s_tiles (s_get key 4) (cover key e 0 (s_part (s_port e 0) 0 t)));  z : ℕ
  --> ⊢ (long)
  · have hb := lt_tiles.2 ((lt_tiles.1 (mem_range.1 hb)).imp fun _ => .imp_left (cover_le ..).trans_lt')
    --> hb : b < s_tiles (s_get key 4) (s_groups key * 16)  ⊢ (long)
    have : 2 * b + 2 < s_head key := by rw [s_head, if_pos h.eq.1]; /-> ⊢ 2 * b + 2 < 1 + 2 * s_tiles (s_get key 4) (s_groups key * 16) -/ omega
    rw [h.dot_plain R (fun w => if s_tile (s_get key 4) w = s_TILE (s_get key 4) b then cheb P z (s_slot (s_get key 4) w) else 0) ((R z).odd b hb) (by omega),
      h.dot_plain R (fun w => slice (tile (T.F f · · (w % 64) (w / 64)) (s_get key 4) (s_TILE (s_get key 4) b)) z) ((R z).even b hb) (by omega)]
    refine congrArg₂ _ (.trans ?_ (sum_tile (Top.tile _ h.order b (hb.trans_le (tiles_le ..))).2.2
      fun s i j => cheb P z s * source P pair e t i j).symm) (win (fun _ => T.F f _ _) ..)
    --> ⊢ dot2 (fun i j => if s_tile (s_get key 4) (i + 64 * j) = s_TILE (s_get key 4) b then cheb P z ↑(s_slot (s_get key 4) (i + 64 * j)) else 0) (source P pair e t) = ∑ i ∈ range 64, ∑ j ∈ range 64, if s_tile (s_get key 4) (i + 64 * j) = s_TILE (s_get key 4) b then cheb P z ↑(s_slot (s_get key 4) (i + 64 * j)) * source P pair e t i j else 0
    simp only [dot2, dot, ite_mul, zero_mul]
  have zero (r) (hr : r < 64) (k : n ≤ r) (a) (ha : a ∈ range 64) : target P pair WP e t a r = 0 := if_neg fun c => by
    --> r : ℕ;  hr : r < 64;  k : n ≤ r;  a : ℕ;  ha : a ∈ range 64
    --> c : Has (s_port e 1) t (0 + 64 * (a + 64 * r))  ⊢ False
    rw [h.has_iff (mem_range.1 ha)] at c
    --> c : s_part (s_port e 1) 0 t + cd (s_port e 1) 7 r + cd (s_port e 1) 6 a < 9223372036854775808
    have := ok.lt_top (r := 7) b hr
    --> this : s_part (s_port e 1) 0 t + cd (s_port e 1) 7 r < 9223372036854775808 → r < s_top (s_at (s_port e 1) 7) (s_part (s_port e 1) 0 t) ∧ s_bridged (s_port e 1) 7 ≤ r
    omega
  have upper (r) (g : ℕ → ZMod P) : dot (T.U (dec (s_get key 3)) r) (fun j => dot g (target P pair WP e t · j)) =
      ∑ j ∈ range (n - r), T.U (dec (s_get key 3)) r (r + j) * dot g (target P pair WP e t · (r + j)) := by
    refine .trans (sum_subset (fun _ => by grind) fun j hj k => ?_).symm (sum_Ico_eq_sum_range _ r n)
    --> j : ℕ;  hj : j ∈ range 64;  k : j ∉ Ico r n
    --> ⊢ T.U (dec (s_get key 3)) r j * (fun j => dot g fun x => target P pair WP e t x j) j = 0
    by_cases c : j < r
    --> c : j < r
    · simp [K.tri _ _ _ c]
    --> c : ¬j < r
    · simp +contextual [dot, zero j (by grind) (by grind)]
  rw [sum_cut l fun r hr => Not.imp_symm fun k => by simp only [upper]; /-> r : ℕ;  hr : r < 64;  k : ¬r < n  ⊢ ∑ x ∈ range 64, ((∑ j ∈ range (n - r), T.U (dec (s_get key 3)) r (r + j) * dot (T.U (dec (s_get key 2)) x) fun x => target P pair WP e t x (r + j)) ^ 2 - (2 * dot (T.U (dec (s_get key 2)) x) fun x => target P pair WP e t x r) * dot (T.Vi (dec (s_get key 2)) x) fun i => dot2 (T.F (f + 1) i r) (source P pair e t)) = 0 -/ simp +contextual [dot, zero r hr, not_lt.1 k]]
  simp only [sub_eq_add_neg, sum_add_distrib (s := range 64), sq, mul_assoc, ← neg_mul (2 : ZMod P), ← mul_sum]
  refine .sum fun r hr => ((Tr.slice ..).add ((Tr.slice ..).mul _)).congr fun z => ?_
  --> r : ℕ;  hr : r ∈ range n;  z : ℕ  ⊢ (long)
  rw [mem_range] at hr
  --> hr : r < n  ⊢ (long)
  rw [h.line R (hr.trans_le l), s_rh, h.dot_plain R (fun w => slice (fun n => dot (T.Vi _ n) (T.F (f + 1) · r (w % 64) (w / 64))) z)
    ((R z).H r (by omega)) (by omega), win fun n i j => dot (T.Vi _ n) (T.F (f + 1) · r i j)]
  refine congrArg₂ (fun a b => a * a + b) ?_ (by push_cast [dot2_dot]; /-> ⊢ slice (fun n => dot (T.U (dec (s_get key 2)) n) fun x => target P pair WP e t x r) z * (2 * -slice (fun n => dot (T.Vi (dec (s_get key 2)) n) fun a => dot2 (T.F (f + 1) a r) (source P pair e t)) z) = -2 * (slice (fun n => dot (T.U (dec (s_get key 2)) n) fun x => target P pair WP e t x r) z * slice (fun n => dot (T.Vi (dec (s_get key 2)) n) fun a => dot2 (T.F (f + 1) a r) (source P pair e t)) z) -/ ring)
  --> ⊢ ∑ x ∈ range (n - r), ↑(U (s_u0 key + r * 64 + (r + x))) * ↑(s_tail.line P pair table key e (s_info e 0) (s_part (s_port e 0) 0 t) … (0 * s_cols key) … (s_part (s_port e 1) 0 t) (r + x)) = slice (fun x => dot (T.U (dec (s_get key 3)) r) fun j => dot (T.U (dec (s_get key 2)) x) fun x => target P pair WP e t x j) z
  simp only [upper, slice_lin]
  --> ⊢ … = ∑ x ∈ range (n - r), T.U (dec (s_get key 3)) r (r + x) * slice (fun n => dot (T.U (dec (s_get key 2)) n) fun x_1 => target P pair WP e t x_1 (r + x)) z
  refine sum_congr rfl fun j hj => ?_
  --> j : ℕ;  hj : j ∈ range (n - r)
  --> ⊢ ↑(U (s_u0 key + r * 64 + (r + j))) * ↑(s_tail.line P pair table key e (s_info e 0) (s_part (s_port e 0) 0 t) … (0 * s_cols key) … (s_part (s_port e 1) 0 t) (r + j)) = T.U (dec (s_get key 3)) r (r + j) * slice (fun n => dot (T.U (dec (s_get key 2)) n) fun x => target P pair WP e t x (r + j)) z
  rw [mem_range] at hj
  --> hj : j < n - r
  rw [← h.line R (by omega), ← K.U _ _ _ (by omega) (by omega), s_u0]

theorem tr (he : e < k_edges) (coef) : Tr 1 (fun z => s_walk4 P pair four coef table U Q G key e 0)
    (edgeTerm T (old (entries P pair)) (out (entries P pair) (load WP ·)) f e) := by
  have hx : e < s_T2 := Nat.lt_add_right _ he
  let g t := tail T f (dec (s_get key 2)) (dec (s_get key 3)) (source P pair e t) (target P pair WP e t)
  have i : Inv e 0 (fun z t => if cover key e 0 (s_part (s_port e 0) 0 t) = 0 then 0 else ⟪s_tail P pair table U⟫ (s_part (s_port e 1) 0 t)
      (s_tiles (s_get key 4) (cover key e 0 (s_part (s_port e 0) 0 t))) (s_top (s_at (s_port e 1) 7) (s_part (s_port e 1) 0 t))) g := fun t => by
    --> t : ℕ  ⊢ (long)
    refine ⟨?_, fun k => ?_⟩
    · beta_reduce
      --> ⊢ Tr 1 (fun z => ↑(if cover key e 0 (s_part (s_port e 0) 0 t) = 0 then 0 else s_tail P pair table U key e (s_info e 0) (s_part (s_port e 0) 0 t) (s_open (s_info e 0) (s_part (s_port e 0) 0 t)) (0 * s_cols key) (cover key e 0 (s_part (s_port e 0) 0 t)) (s_part (s_port e 1) 0 t) (s_tiles (s_get key 4) (cover key e 0 (s_part (s_port e 0) 0 t))) (s_top (s_at (s_port e 1) 7) (s_part (s_port e 1) 0 t)))) (g t)
      split
      --> h✝ : cover key e 0 (s_part (s_port e 0) 0 t) = 0  ⊢ Tr 1 (fun z => ↑0) (g t)
      · refine Tr.zero.congr (by simp) (by_contra fun k => ?_)
        --> k : ¬g t = 0  ⊢ False
        obtain ⟨i, hi, j, hj, k⟩ := tail_ne k
        --> i : ℕ;  hi : i ∈ range 64;  j : ℕ;  hj : j ∈ range 64;  k : source P pair e t i j ≠ 0
        exact (h.covered i (mem_range.1 hi) j (mem_range.1 hj) k).elim (by omega)
      --> h✝ : ¬cover key e 0 (s_part (s_port e 0) 0 t) = 0
      --> ⊢ Tr 1 (fun z => ↑(s_tail P pair table U key e (s_info e 0) (s_part (s_port e 0) 0 t) … (0 * s_cols key) … (s_part (s_port e 1) 0 t) … …)) (g t)
      · exact h.fibre_tr K R ‹_›
    --> k : g t ≠ 0  ⊢ ∃ i < s_union e, s_part (s_port e i) 0 (t * 64 ^ 0) < 9223372036854775808
    obtain ⟨i, -, j, -, k⟩ := tail_ne k
    --> i j : ℕ;  k : source P pair e t i j ≠ 0
    exact ⟨0, by simp [h.eq], by simpa using Nat.lt_of_add_right_lt (h.has h.src.ok k)⟩
  have most (t) : s_most key e 0 1 t = s_top (s_at (s_port e 0) 0) (s_part (s_port e 0) 1 t) := eq_of_forall_lt_iff (by simp [lt_most, h.eq])
  refine (h.lines hx i fun z t => ?_).congr (fun _ => rfl) ?_
  --> z t : ℕ  ⊢ (long)
  · simp only [s_lines, he, if_true, s_edges, at_eq, cd_def, s_src, s_dst, h.eq, ← most, ← cover.eq_1, s_ov, s_t7, ← s_top.eq, ← fold44.eq_1,
      ZMod.natCast_mod, Nat.cast_sum, cast_fold, Nat.cast_mul]
    exact sum_congr rfl fun n hn => by simp only [h.part_one hn, weight, zero_mul, zero_add]
  --> ⊢ edgeTerm T (old (entries P pair)) (out (entries P pair) fun x => ↑(load WP x)) f e = nest (weight P Q e) g 5 0
  rw [nest_eq, edgeTerm, show k_dim (k_dst e) - k_no (k_op e) = s_dim e from Nat.sub_eq_of_eq_add h.dst.dim.symm,
    h.onto.reindex (g := fun t a => if a = 0 then (∏ r ∈ range 5, weight P Q e r (dig t 0 r)) * g t else 0)]
  --> ⊢ (∑ t ∈ range loops, ∑ a ∈ range 64, if a = 0 then (∏ r ∈ range 5, weight P Q e r (dig t 0 r)) * g t else 0) = ∑ t ∈ range loops, (∏ r ∈ range 5, weight P Q e r (dig t 0 r)) * g t
  · simp
  --> ⊢ ∀ (t a : ℕ), a < 64 → (if a = 0 then (∏ r ∈ range 5, weight P Q e r (dig t 0 r)) * g t else 0) ≠ 0 → ∃ φ, Lists (s_axis e) 6 (s_dim e) (dig t a) φ
  · intro t a _ k
    --> t a : ℕ;  a✝ : a < 64
    --> k : (if a = 0 then (∏ r ∈ range 5, weight P Q e r (dig t 0 r)) * g t else 0) ≠ 0
    obtain ⟨rfl, k⟩ := ite_ne_right_iff.1 k
    --> k✝ : (∏ r ∈ range 5, weight P Q e r (dig t 0 r)) * g t ≠ 0;  a✝ : 0 < 64
    --> k : (if 0 = 0 then (∏ r ∈ range 5, weight P Q e r (dig t 0 r)) * g t else 0) ≠ 0
    --> ⊢ ∃ φ, Lists (s_axis e) 6 (s_dim e) (dig t 0) φ
    obtain ⟨i, -, j, -, k⟩ := tail_ne (right_ne_zero_of_mul k)
    --> i j : ℕ;  k : source P pair e t i j ≠ 0
    exact h.exists_at h.src k
  --> ⊢ ∀ (t a : ℕ), a < 64 → ∀ (φ : List ℕ), Lists (s_axis e) 6 (s_dim e) (dig t a) φ → tensor T.q ((edge e).out.spec (sorts (k_dst e))) φ ^ 2 * tail T f (outSort e 0) (outSort e 1) (fibre (edge e).inp (old (entries P pair) (k_src e)) φ) (out (entries P pair) (fun x => ↑(load WP x)) e φ) = if a = 0 then (∏ r ∈ range 5, weight P Q e r (dig t 0 r)) * g t else 0
  intro t a ha φ k
  --> t a : ℕ;  ha : a < 64;  φ : List ℕ;  k : Lists (s_axis e) 6 (s_dim e) (dig t a) φ
  obtain rfl : a = 0 := by simpa [dig, k.1, h.axis, Nat.mod_eq_of_lt ha] using (k.2 5 (by simp)).symm
  --> ⊢ … = if 0 = 0 then … else 0
  rw [if_pos rfl, h.weights K hx (by simpa only [h.eq] using h.dst) k ha, h.eq.2.2.2, h.dst.sort (by simp), if_pos (by simp),
    List.getD_eq_default _ _ (h.dst.length ▸ h.axis), K.one, one_pow, mul_one]
  --> ⊢ … * tail T f (outSort e 0) (outSort e 1) (fibre (edge e).inp (old (entries P pair) (k_src e)) φ) (out (entries P pair) (fun x => ↑(load WP x)) e φ) = (∏ r ∈ range 5, weight P Q e r (dig t 0 r)) * g t
  have x (i j hi hj) : fibre (edge e).inp (old (entries P pair) (k_src e)) φ i j = source P pair e t i j := h.fibre h.src k ha hi hj
  have y (i j) (hi : i < 64) (hj : j < 64) : out (entries P pair) (load WP ·) e φ i j = target P pair WP e t i j := by
    rw [out, h.dst.fibre k ha hi hj fun _ => flow _ _ e φ [i, j], flow, if_neg h.wide, target, show 4096 = 64 * 64 from rfl, sum_low]
    simp +contextual only [dot2, dot, dm, ← mem_range, x, nth, List.getD_cons_zero, List.getD_cons_succ]
  simp +contextual only [g, h.sort, tail, dot2, dot, x, y, ← mem_range]

end IsEdge

end

end Slice
end

section -- Slice.Bond
namespace Slice

open Numerics Finset Circ Gen Res

noncomputable section

attribute [-simp] CharP.cast_eq_zero

variable {P key x b t a i v w z n k f N N0 N1 NB : ℕ} [Good P] [Top] {pair plain : ℕ → ℕ → ℕ → ℕ} {four : Four} {Q : ℕ → ℕ → ℕ} {WP U G M : ℕ → ℕ} {T : Tables (ZMod P)}

structure IsBond (pair : ℕ → ℕ → ℕ → ℕ) (four : Four) (key x b : ℕ) : Prop extends Job pair four key x where
  eq : s_get key 0 = 2 ∧ s_union x = k_bnv b ∧ s_np x = k_bnv b + k_bnw b ∧ s_ref x = k_bnv b
  task : x - s_T2 = b ∧ ¬x < s_T2 ∧ key < s_keys
  op : s_op key = k_bop b
  sort : s_get key 1 / 12 = s_sort (s_port x 0) 5 / 12
  outer : ∀ r < 3, s_gram x (r + 2) = k_kinds
  kind : ∀ i < s_np x, ∀ r < 6, s_sort (s_port x i) r / 12 = s_sort (s_port x 0) r / 12
  rows : ∀ v < k_bnv b, s_fits (s_port x v) (base (s_port x v)) (s_get key 4) (s_rows key * 64) = 1
  src : ∀ w, ∀ v < k_bnv b, Shows x (s_port x v) (s_old (bond b w v).src) (bond b w v).src (bond b w v).inp
  dst : ∀ v, ∀ w < k_bnw b, Shows x (s_port x (k_bnv b + w)) (s_old (bond b w v).dst) (bond b w v).dst (bond b w v).out

theorem isBond {y coef norm} (G : Reads P y pair four WP coef norm) (hb : b < k_bonds) : IsBond pair four (s_KEY (s_T2 + b)) (s_T2 + b) b := by
  obtain ⟨a, c, d, e, f, g, v, w⟩ := ite_eq_one.1 (Top.bond b hb)
  --> a : s_planned (s_T2 + b) (s_KEY (s_T2 + b)) 2 (k_bnv b) (k_bnv b + k_bnw b) (k_bnv b) = 1
  --> c : s_op (s_KEY (s_T2 + b)) = k_bop b
  --> d : s_get (s_KEY (s_T2 + b)) 1 / 12 = s_sort (s_port (s_T2 + b) 0) 5 / 12
  --> e : ∀ r < 3, s_gram (s_T2 + b) (r + 2) = k_kinds
  --> f : ∀ i < s_np (s_T2 + b), ∀ r < 6, s_sort (s_port (s_T2 + b) i) r / 12 = s_sort (s_port (s_T2 + b) 0) r / 12
  --> g : ∀ v < k_bnv b, s_fits (s_port (s_T2 + b) v) (s_BASE (s_port (s_T2 + b) v / 16777216)) (s_get (s_KEY (s_T2 + b)) 4) (s_rows (s_KEY (s_T2 + b)) * 64) = 1
  --> v : ∀ v < k_bnv b, s_shows (s_T2 + b) v (s_old (k_bnode (k_bfirst b + v))) (k_bnode (k_bfirst b + v)) (k_bfs b) (k_bpos b) (k_ni (k_bop b)) = 1
  --> w : ∀ w < k_bnw b, s_shows (s_T2 + b) (k_bnv b + w) (s_old (k_bnode (k_bfirst b + k_bnv b + w))) (k_bnode (k_bfirst b + k_bnv b + w)) (k_bfd b) (k_bpos b) (k_no (k_bop b)) = 1
  have a := job G a fun i hi => by
    --> i : ℕ;  hi : i < k_bnv b + k_bnw b  ⊢ Ok (s_port (s_T2 + b) i)
    obtain k | ⟨i, rfl⟩ := (lt_or_ge i (k_bnv b)).imp_right exists_add_of_le
    --> k : i < k_bnv b
    exacts [(shows (v i k)).ok, (shows (w i (by omega))).ok]
  --> a : Job pair four (s_KEY (s_T2 + b)) (s_T2 + b) ∧ s_KEY (s_T2 + b) < s_keys ∧ s_get (s_KEY (s_T2 + b)) 0 = 2 ∧ s_union (s_T2 + b) = k_bnv b ∧ s_np (s_T2 + b) = k_bnv b + k_bnw b ∧ s_ref (s_T2 + b) = k_bnv b
  exact ⟨a.1, a.2.2, by simp [a.2.1], c, d, e, f, g, fun _ i k => shows (v i k), fun _ i k => shows (w i k)⟩

def mix (P : ℕ) [Good P] (pair : ℕ → ℕ → ℕ → ℕ) (x b w t i : ℕ) : ZMod P :=
  ∑ v ∈ range (k_bnv b), sgn (k_bc (k_bmat b + w * k_bnv b + v)) * (val pair (s_port x v) t i : ZMod P)

def low (T : Tables (ZMod P)) (x t n k : ℕ) (g : ℕ → ZMod P) : ZMod P :=
  dot (gram T (s_gram x 1) n) fun n => dot (gram T (s_gram x 0) k) fun k => g ((t * 64 + n) * 64 + k)

theorem part_two (hn : n < 64) (hk : k < 64) (p t) : s_part p 0 ((t * 64 + n) * 64 + k) = s_part p 2 (t * 4096) + cd p 1 n + cd p 0 k := by
  simpa using (part_succ (r := 0) (by simp) hk p (t * 64 + n)).trans (congrArg (· + _) (part_succ (by simp) hn p t))

def wide (T : Tables (ZMod P)) (key f o i : ℕ) : ZMod P :=
  gram T (s_get key 1 / 12) (o % 64) (i % 64) * T.F f (o / 64 % 64) (o / 64 / 64) (i / 64 % 64) (i / 64 / 64)

def pulled (T : Tables (ZMod P)) (pair : ℕ → ℕ → ℕ → ℕ) (key f p t i : ℕ) : ZMod P := sum3 (wide T key f · i) (val pair p t ·)

structure BondRows (T : Tables (ZMod P)) (M : ℕ → ℕ) (key f z : ℕ) : Prop extends Packed P M key where
  one : Row M key 1 fun p => cheb P z (p % 64 : ℕ)
  row : ∀ b < s_rows key, Row M key (b + 2) fun p => slice (fun s => wide T key f (s_tau (s_get key 5) p) (s_tau (s_get key 4) (b * 64 + s))) z

theorem Small.low (K : Small T U Q G) (r) (g : ℕ → ℕ) (γ : ℕ → ZMod P) (hN : 0 < N ∧ N ≤ 64) (hn : n < 64)
    (h : ∀ k < 64, γ k = if k < N then (g k : ZMod P) else 0) :
    ((if k_kinds ≤ s_gram x r then if n < N then g n else 0 else if n = 0 then (∑ k ∈ range N, G (s_gram x r * 4096 + k) * g k % P) % P else
      ((if n < N then g n else 0) + G (s_gram x r * 4096 + n) * g 0) % P : ℕ) : ZMod P) =
        dot (gram T (s_gram x r) n) γ := by
  have m : s_gram x r < k_kinds → k_m (s_gram x r) = 0 := by dsimp only [s_gram]; /-> ⊢ (if s_sort (s_port x 0) r / 12 < k_kinds ∧ k_m (s_sort (s_port x 0) r / 12) = 0 ∧ ∏ i ∈ range (s_np x), s_bridged (s_port x i) r = 0 then s_sort (s_port x 0) r / 12 else k_kinds) < k_kinds → k_m (if s_sort (s_port x 0) r / 12 < k_kinds ∧ k_m (s_sort (s_port x 0) r / 12) = 0 ∧ ∏ i ∈ range (s_np x), s_bridged (s_port x i) r = 0 then s_sort (s_port x 0) r / 12 else k_kinds) = 0 -/ split <;> omega
  generalize s_gram x r = c at m ⊢
  --> c : ℕ;  m : c < k_kinds → k_m c = 0
  --> ⊢ ↑(if k_kinds ≤ c then if n < N then g n else 0 else if n = 0 then (∑ k ∈ range N, G (c * 4096 + k) * g k % P) % P else ((if n < N then g n else 0) + G (c * 4096 + n) * g 0) % P) = dot (gram T c n) γ
  have e (k) (hk : k < 64) : G (c * 4096 + k) = gram T c 0 k := by rw [← K.G c 0 k (by simp) hk, zero_mul, add_zero]
  obtain k | k := le_or_gt k_kinds c
  --> k : k_kinds ≤ c
  · simp [dot, gram, k, k.not_gt, hn, h]
  --> k : c < k_kinds
  obtain rfl | this := eq_or_ne n 0
  --> hn : 0 < 64
  --> ⊢ ↑(if k_kinds ≤ c then if 0 < N then g 0 else 0 else if 0 = 0 then … else ((if 0 < N then g 0 else 0) + G (c * 4096 + 0) * g 0) % P) = dot (gram T c 0) γ
  · rw [if_neg k.not_ge, if_pos rfl, dot, sum_cut hN.2 fun k hk => by simp +contextual [h k hk], ZMod.natCast_mod, Nat.cast_sum]
    --> ⊢ ∑ x ∈ range N, ↑(G (c * 4096 + x) * g x % P) = ∑ i ∈ range N, gram T c 0 i * γ i
    exact sum_congr rfl fun k hk => by rw [mem_range] at hk; /-> k : ℕ;  hk : k < N  ⊢ ↑(G (c * 4096 + k) * g k % P) = gram T c 0 k * γ k -/ simp [e, h, hk, hk.trans_le hN.2]
  --> this : n ≠ 0
  · rw [if_neg this, dot, sum_eq_add_of_mem n 0 (by simpa) (by simp) this fun _ _ k => by simp [gram, this, k, k.1.symm]]
    --> ⊢ ↑(if k_kinds ≤ c then if n < N then g n else 0 else …) = gram T c n n * γ n + gram T c n 0 * γ 0
    simp [e, h, hn, hN, gram, k, k.not_ge, m, this]

theorem sum3_wide (X Y : ℕ → ZMod P) : sum3 (fun i => sum3 (wide T key f · i) X) Y =
    ∑ a ∈ range 64, ∑ c ∈ range 64, gram T (s_get key 1 / 12) a c * dot2 (plane X a) fun i j => dot2 (T.F f i j) (plane Y c) := by
  simp only [sum3, sum_mul]
  --> ⊢ ∑ x ∈ range inner, ∑ i ∈ range inner, wide T key f i x * X i * Y x = …
  rw [sum_comm]
  --> ⊢ ∑ y ∈ range inner, ∑ x ∈ range inner, wide T key f y x * X y * Y x = …
  simp only [inner_def, sum_low, dot2, dot, mul_sum]
  refine sum_congr rfl fun a ha => sum_comm_cycle.trans ?_
  --> a : ℕ;  ha : a ∈ range 64
  --> ⊢ ∑ z ∈ range 64, ∑ x ∈ range 64, ∑ y ∈ range 64, ∑ i ∈ range 64, ∑ j ∈ range 64, wide T key f (a + 64 * (x + 64 * y)) (z + 64 * (i + 64 * j)) * X (a + 64 * (x + 64 * y)) * Y (z + 64 * (i + 64 * j)) = ∑ x ∈ range 64, ∑ x_1 ∈ range 64, ∑ x_2 ∈ range 64, ∑ x_3 ∈ range 64, ∑ i ∈ range 64, gram T (s_get key 1 / 12) a x * (plane X a x_1 x_2 * (T.F f x_1 x_2 x_3 i * plane Y x x_3 i))
  iterate 5 refine sum_congr rfl fun _ _ => ?_
  --> x✝⁸ : x✝⁹ ∈ range 64;  x✝⁶ : x✝⁷ ∈ range 64;  x✝⁴ : x✝⁵ ∈ range 64;  x✝² : x✝³ ∈ range 64
  --> x✝ : x✝¹ ∈ range 64
  --> ⊢ wide T key f (a + 64 * (x✝⁷ + 64 * x✝⁵)) (x✝⁹ + 64 * (x✝³ + 64 * x✝¹)) * X (a + 64 * (x✝⁷ + 64 * x✝⁵)) * Y (x✝⁹ + 64 * (x✝³ + 64 * x✝¹)) = gram T (s_get key 1 / 12) a x✝⁹ * (plane X a x✝⁷ x✝⁵ * (T.F f x✝⁷ x✝⁵ x✝³ x✝¹ * plane Y x✝⁹ x✝³ x✝¹))
  simp_all only [mem_range, wide, dm, plane]
  --> ha : a < 64;  x✝⁴ : x✝⁹ < 64;  x✝³ : x✝⁸ < 64;  x✝² : x✝⁷ < 64;  x✝¹ : x✝⁶ < 64;  x✝ : x✝⁵ < 64
  --> ⊢ gram T (s_get key 1 / 12) a x✝⁹ * T.F f x✝⁸ x✝⁷ x✝⁶ x✝⁵ * X (a + 64 * (x✝⁸ + 64 * x✝⁷)) * Y (x✝⁹ + 64 * (x✝⁶ + 64 * x✝⁵)) = gram T (s_get key 1 / 12) a x✝⁹ * (X (a + 64 * (x✝⁸ + 64 * x✝⁷)) * (T.F f x✝⁸ x✝⁷ x✝⁶ x✝⁵ * Y (x✝⁹ + 64 * (x✝⁶ + 64 * x✝⁵))))
  ring

theorem dot_ne {X Y : ℕ → ZMod P} (h : dot X Y ≠ 0) : ∃ i < 64, Y i ≠ 0 := (exists_ne_zero_of_sum_ne_zero h).imp (by simp +contextual)

theorem dot2_ne {X Y : ℕ → ℕ → ZMod P} (h : dot2 X Y ≠ 0) : ∃ i j, X i j ≠ 0 ∧ Y i j ≠ 0 :=
  (exists_ne_zero_of_sum_ne_zero h).imp fun _ h => (exists_ne_zero_of_sum_ne_zero h.2).imp fun _ h => mul_ne_zero_iff.1 h.2

theorem blocks_dot (u c p) : s_bond.dual.blocks.dot P pair M key x u c f p n = s_tail.dot P pair M key x u c f p n := by
  unfold s_bond.dual.blocks.dot s_bond.dual.blocks.shift s_bond.dual.blocks.raw s_tail.dot s_tail.shift s_tail.raw
  rw [show s_bond.dual.blocks.head = s_tail.head from rfl, show s_bond.dual.blocks.rest = s_tail.rest from rfl, s_bond.dual.blocks.steps, s_tail.steps]

def cellBlock (P : ℕ) (four : Four) (M : ℕ → ℕ) (key x t n k i v : ℕ) : ℕ :=
  have c := if v < s_nv x then s_bond.C x t (n * s_nv x + v) + s_CODE (s_axis0 x v + k % 64) else §63
  have m := if c < §63 then cover key x v c else 0
  if i * 64 < m then s_fold P four M key x v c 1 (i * 16) (min m (i * 64 + 64)) else 0

theorem block_small (v) : cellBlock P four M key x t n k i v < §30 := by
  dsimp only [cellBlock, s_fold]
  generalize ite (v < _) _ §63 = c
  --> c : ℕ  ⊢ (long)
  generalize ite (c < §63) _ 0 = m
  --> m : ℕ
  --> ⊢ (if i * 64 < m then if i * 16 * 4 + 28 < min m (i * 64 + 64) then s_runs P four M key x v c 1 (i * 16) (min m (i * 64 + 64)) else s_run P four M key x v c 1 (i * 16) (min m (i * 64 + 64)) else 0) < 1073741824
  split_ifs; /-> h✝¹ : i * 64 < m;  h✝ : i * 16 * 4 + 28 < min m (i * 64 + 64)  ⊢ s_runs P four M key x v c 1 (i * 16) (min m (i * 64 + 64)) < 1073741824 -/ exacts [mod_small _, mod_small _, by simp]

theorem quot (hi : i < n) (hn : n ≤ 128) (ha : a < §18) : (a * n + i) * (§32 / n + 1) / §32 = a := by
  have h : (a * n + i) * n < §32 := by grw [hn]; /-> ⊢ (a * 128 + i) * 128 < 4294967296 -/ omega
  generalize §32 = N at h ⊢
  --> N : ℕ;  h : (a * n + i) * n < N  ⊢ (a * n + i) * (N / n + 1) / N = a
  have l := Nat.mul_le_mul_left a (Nat.lt_mul_div_succ N hi.pos).le
  --> l : a * N ≤ a * (n * (N / n + 1))
  have u := Nat.mul_le_mul_left (a * n + i) (N.div_mul_le_self n)
  --> u : (a * n + i) * (N / n * n) ≤ (a * n + i) * N
  have v := Nat.mul_le_mul_left N (Nat.add_one_le_iff.2 hi)
  --> v : N * (i + 1) ≤ N * n
  exact Nat.div_eq_of_lt_le (by linarith [(i * (N / n + 1)).zero_le]) (Nat.lt_of_mul_lt_mul_right (a := n) (by linarith))

theorem G_eq (hw : w < 256) (hi : i < §18) (hx : s_pairs x < 129) : s_bond.dual.G P four M key x t N0 NB w i =
    ∑ j ∈ range (s_pairs x), (cross (s_bond.F P four M key x t N0 NB (i * s_pairs x + j)) (s_K P x (w * s_pairs x + j)) : ZMod P) := by
  have a (i) (hi : i < §18) : i * s_pairs x % §32 = i * s_pairs x := Nat.mod_eq_of_lt ((Nat.mul_lt_mul'' hi hx).trans (by simp))
  have e (j) (hj : j ∈ range (s_pairs x)) : j % 128 = j := by rw [mem_range] at hj; /-> hj : j < s_pairs x -/ omega
  have s (h : ¬7 < s_pairs x) : e_seven (s_pairs x) = s_pairs x := by rw [e_seven, ite_eq_left_iff.2 (by omega)]
  by_cases c : 7 < s_pairs x <;>
    simp +contextual only [s_bond.dual.G, s_bond.blends, s_bond.busy, s_bond.count, ← cross.eq_1, s, e, a i hi, a w (by omega), c, not_false_eq_true, if_true, if_false]
  --> c : 7 < s_pairs x
  --> ⊢ ↑((∑ x_1 ∈ range (s_pairs x), cross (s_bond.F P four M key x t N0 NB (i * s_pairs x + x_1)) (s_K P x (w * s_pairs x + x_1)) % P) % P) = …
  · simp
  --> c : ¬7 < s_pairs x
  --> ⊢ ↑(if ∑ x_1 ∈ range (s_pairs x), min (s_bond.F P four M key x t N0 NB (i * s_pairs x + x_1)) 1 = 0 then 0 else (∑ x_1 ∈ range (s_pairs x), cross (s_bond.F P four M key x t N0 NB (i * s_pairs x + x_1)) (s_K P x (w * s_pairs x + x_1))) % P) = …
  generalize s_bond.F P four M key x t N0 NB = F
  --> F : ℕ → ℕ
  --> ⊢ ↑(if ∑ x_1 ∈ range (s_pairs x), min (F (i * s_pairs x + x_1)) 1 = 0 then 0 else (∑ x_1 ∈ range (s_pairs x), cross (F (i * s_pairs x + x_1)) (s_K P x (w * s_pairs x + x_1))) % P) = ∑ j ∈ range (s_pairs x), ↑(cross (F (i * s_pairs x + j)) (s_K P x (w * s_pairs x + j)))
  split_ifs with z
  --> z : ∑ x_1 ∈ range (s_pairs x), min (F (i * s_pairs x + x_1)) 1 = 0
  --> ⊢ ↑0 = ∑ j ∈ range (s_pairs x), ↑(cross (F (i * s_pairs x + j)) (s_K P x (w * s_pairs x + j)))
  · exact Nat.cast_zero.trans (sum_eq_zero fun j hj => by simp [cross, show F (i * s_pairs x + j) = 0 by simpa using sum_eq_zero_iff.1 z j hj]).symm
  --> z : ¬∑ x_1 ∈ range (s_pairs x), min (F (i * s_pairs x + x_1)) 1 = 0
  --> ⊢ ↑((∑ x_1 ∈ range (s_pairs x), cross (F (i * s_pairs x + x_1)) (s_K P x (w * s_pairs x + x_1))) % P) = ∑ j ∈ range (s_pairs x), ↑(cross (F (i * s_pairs x + j)) (s_K P x (w * s_pairs x + j)))
  · simp

/-- A box around the sources in plane `t`. -/
structure Fence (P : ℕ) (pair : ℕ → ℕ → ℕ → ℕ) (key x b t N0 N1 NB : ℕ) : Prop where
  le : N0 ≤ 64 ∧ N1 ≤ 64 ∧ NB ≤ s_rows key ∧ s_rows key ≤ 64
  mem : ∀ [Good P] w, ∀ n < 64, ∀ k < 64, ∀ i < §18, mix P pair x b w ((t * 64 + n) * 64 + k) i ≠ 0 →
    k < N0 ∧ n < N1 ∧ ∃ p < NB * 64, s_tau (s_get key 4) p = i

def leaf (T : Tables (ZMod P)) (pair : ℕ → ℕ → ℕ → ℕ) (key x b f w t n k : ℕ) : ZMod P :=
  sum3 (pulled T pair key f (s_port x (k_bnv b + w)) ((t * 64 + n) * 64 + k)) fun i => low T x t n k (mix P pair x b w · i)

theorem Fence.leaf (F : Fence P pair key x b t N0 N1 NB) : leaf T pair key x b f w t n k = ∑ p ∈ range (if N1 * N0 * NB = 0 then 0 else NB * 64),
    pulled T pair key f (s_port x (k_bnv b + w)) ((t * 64 + n) * 64 + k) (s_tau (s_get key 4) p) * low T x t n k (mix P pair x b w · (s_tau (s_get key 4) p)) := by
  refine (sum_tau (by grind [F.le]) fun i hi e => ?_).symm
  --> i : ℕ;  hi : i < 262144;  e : (low T x t n k fun x_1 => mix P pair x b w x_1 i) ≠ 0
  --> ⊢ ∃ p < if N1 * N0 * NB = 0 then 0 else NB * 64, s_tau (s_get key 4) p = i
  obtain ⟨n, hn, e⟩ := dot_ne e
  --> e✝ : (low T x t n✝ k fun x_1 => mix P pair x b w x_1 i) ≠ 0;  hn : n < 64
  --> e : (dot (gram T (s_gram x 0) k) fun k => (fun x_1 => mix P pair x b w x_1 i) ((t * 64 + n) * 64 + k)) ≠ 0
  obtain ⟨k, hk, e⟩ := dot_ne e
  --> e✝¹ : (low T x t n✝ k✝ fun x_1 => mix P pair x b w x_1 i) ≠ 0
  --> e✝ : (dot (gram T (s_gram x 0) k✝) fun k => (fun x_1 => mix P pair x b w x_1 i) ((t * 64 + n) * 64 + k)) ≠ 0
  --> hk : k < 64;  e : (fun x_1 => mix P pair x b w x_1 i) ((t * 64 + n) * 64 + k) ≠ 0
  obtain ⟨_, _, p, _⟩ := F.mem w n hn k hk i hi e
  --> left✝¹ : k < N0;  left✝ : n < N1;  p : ℕ;  h✝ : p < NB * 64 ∧ s_tau (s_get key 4) p = i
  exact ⟨p, by rwa [if_neg (by simp; /-> ⊢ (¬N1 = 0 ∧ ¬N0 = 0) ∧ ¬NB = 0 -/ omega)]⟩

namespace IsBond

variable (h : IsBond pair four key x b)
include h

theorem lt (hv : v < k_bnv b) : v < s_np x ∧ s_order key x v = s_get key 4 := by simp [h.eq, s_order, hv, Nat.lt_add_right]

theorem lt' (hw : w < k_bnw b) : k_bnv b + w < s_np x ∧ s_order key x (k_bnv b + w) = s_get key 5 := by simpa [h.eq, s_order]

theorem mix_ne (e : mix P pair x b w t i ≠ 0) : ∃ v < s_union x, Has (s_port x v) t i ∧ (val pair (s_port x v) t i : ZMod P) ≠ 0 := by
  refine (exists_ne_zero_of_sum_ne_zero e).imp fun v ⟨hv, e⟩ => ?_
  --> v : ℕ
  --> x✝ : v ∈ range (k_bnv b) ∧ sgn (k_bc (k_bmat b + w * k_bnv b + v)) * ↑(val pair (s_port x v) t i) ≠ 0
  --> hv : v ∈ range (k_bnv b)
  --> e : sgn (k_bc (k_bmat b + w * k_bnv b + v)) * ↑(val pair (s_port x v) t i) ≠ 0
  --> ⊢ v < s_union x ∧ Has (s_port x v) t i ∧ ↑(val pair (s_port x v) t i) ≠ 0
  rw [mem_range] at hv
  --> hv : v < k_bnv b
  exact ⟨h.eq.2.1 ▸ hv, h.has (h.src 0 v hv).ok (right_ne_zero_of_mul e), right_ne_zero_of_mul e⟩

theorem fence (t) : Fence P pair key x b t (s_most key x 0 2 (t * 4096)) (s_most key x 1 2 (t * 4096))
    (if s_rows key = 1 then 1 else min ((s_most key x 5 2 (t * 4096) + 63) / 64) (s_rows key)) := by
  have := (Top.key _ h.task.2.2).2.1
  --> this : s_rows key ≤ 64
  refine ⟨by simp [h.most_le, this]; split <;> omega, fun w n hn k hk i hi e => ?_⟩
  --> w n : ℕ;  hn : n < 64;  k : ℕ;  hk : k < 64;  i : ℕ;  hi : i < 262144
  --> e : mix P pair x b w ((t * 64 + n) * 64 + k) i ≠ 0
  --> ⊢ k < s_most key x 0 2 (t * 4096) ∧ n < s_most key x 1 2 (t * 4096) ∧ ∃ p < … * 64, s_tau (s_get key 4) p = i
  obtain ⟨v, hv, a, e⟩ := h.mix_ne e
  --> v : ℕ;  hv : v < s_union x;  a : Has (s_port x v) ((t * 64 + n) * 64 + k) i
  --> e : ↑(val pair (s_port x v) ((t * 64 + n) * 64 + k) i) ≠ 0
  have l := h.lt (h.eq.2.1 ▸ hv)
  --> l : v < s_np x ∧ s_order key x v = s_get key 4
  obtain ⟨p, hp, rfl⟩ := (h.ok v l.1).fits (h.rows v (h.eq.2.1 ▸ hv)) a hi
  --> p : ℕ;  hp : p < s_rows key * 64;  hi : s_tau (s_get key 4) p < 262144
  --> e✝ : mix P pair x b w ((t * 64 + n) * 64 + k) (s_tau (s_get key 4) p) ≠ 0
  --> a : Has (s_port x v) ((t * 64 + n) * 64 + k) (s_tau (s_get key 4) p)
  --> e : ↑(val pair (s_port x v) ((t * 64 + n) * 64 + k) (s_tau (s_get key 4) p)) ≠ 0
  --> ⊢ k < s_most key x 0 2 (t * 4096) ∧ n < s_most key x 1 2 (t * 4096) ∧ ∃ p_1 < …, s_tau (s_get key 4) p_1 = s_tau (s_get key 4) p
  have c := part_two hn hk (s_port x v) t
  --> c : s_part (s_port x v) 0 ((t * 64 + n) * 64 + k) = s_part (s_port x v) 2 (t * 4096) + cd (s_port x v) 1 n + cd (s_port x v) 0 k
  have : p < s_most key x 5 2 (t * 4096) := lt_most.2 ⟨v, hv, by
    --> ⊢ p < if 5 = 5 then cover key x v (s_part (s_port x v) 2 (t * 4096)) else s_top (s_at (s_port x v) 5) (s_part (s_port x v) 2 (t * 4096))
    rw [if_pos rfl]; /-> ⊢ p < cover key x v (s_part (s_port x v) 2 (t * 4096)) -/ exact h.lt_cover l.1 (by omega) (l.2 ▸ e) (base_le ..) (by omega)⟩
  unfold Has at a
  --> a : s_part (s_port x v) 0 ((t * 64 + n) * 64 + k) + s_inner (s_port x v) (s_tau (s_get key 4) p) < 9223372036854775808
  exact ⟨h.most_gt (by simp) hk hv (by omega), h.most_gt (by simp) hn hv (by omega), p, by split <;> omega, rfl⟩

theorem block (R : BondRows T M key f z) (hv : v < k_bnv b) (hi : i < 64) (hk : k < 64) (e : t = (a * 64 + n) * 64 + k) :
    cellBlock P four M key x a n k i v = slice (P := P) (fun s => val pair (s_port x v) t (s_tau (s_get key 4) (i * 64 + s))) z := by
  have l := h.lt hv
  --> l : v < s_np x ∧ s_order key x v = s_get key 4
  have c (s : ℕ) (hs : s < 64) (e : cheb P z s * _ ≠ 0) := And.intro (h.lt_cover (t := t) (p := i * 64 + s) l.1 (by omega) (right_ne_zero_of_mul e) (base_le ..) le_rfl)
    (Nat.lt_of_add_right_lt (h.has (h.ok v l.1) (right_ne_zero_of_mul e)))
  --> c : ∀ s < 64, cheb P z ↑s * ↑(val pair (s_port x v) t (s_tau (s_order key x v) (i * 64 + s))) ≠ 0 → i * 64 + s < cover key x v (s_part (s_port x v) 0 t) ∧ s_part (s_port x v) 0 t < 9223372036854775808
  replace e (p) : s_part p 1 ((a * 64 + n) * 64) + cd p 0 k = s_part p 0 t := by simpa [e] using (part_succ (r := 0) (by simp) hk p _).symm
  simp only [cellBlock, hv, if_true, s_axis0, s_bond.C, s_ports, ← cover.eq_1, s_nv, h.eq, div_mod hv, at_eq, cd_def, e, slice, ← l.2]
  --> ⊢ ↑(if i * 64 < if s_part (s_port x v) 0 t < 9223372036854775808 then cover key x v (s_part (s_port x v) 0 t) else 0 then s_fold P four M key x v (s_part (s_port x v) 0 t) 1 (i * 16) (min (if s_part (s_port x v) 0 t < 9223372036854775808 then cover key x v (s_part (s_port x v) 0 t) else 0) (i * 64 + 64)) else 0) = ∑ x_1 ∈ range 64, cheb P z ↑x_1 * ↑(val pair (s_port x v) t (s_tau (s_order key x v) (i * 64 + x_1)))
  generalize m : ite (_ < §63) (cover ..) 0 = n
  --> e : ∀ (p : ℕ), s_part p 1 ((a * 64 + n✝) * 64) + cd p 0 k = s_part p 0 t
  --> m : (if s_part (s_port x v) 0 t < 9223372036854775808 then cover key x v (s_part (s_port x v) 0 t) else 0) = n
  --> ⊢ ↑(if i * 64 < n then s_fold P four M key x v (s_part (s_port x v) 0 t) 1 (i * 16) (min n (i * 64 + 64)) else 0) = …
  have fold := h.fold (t := t) (n := min n (i * 64 + 64)) l.1 R.one (by simp) (by have := cover_le key x v (s_part (s_port x v) 0 t); /-> this : cover key x v (s_part (s_port x v) 0 t) ≤ s_groups key * 16  ⊢ min n (i * 64 + 64) ≤ s_groups key * 16 -/ split_ifs at m <;> omega)
  --> fold : ∀ (a : ℕ), ↑(s_fold P four M key x v (s_part (s_port x v) 0 t) 1 a (min n (i * 64 + 64))) = ∑ p ∈ range (((min n (i * 64 + 64) + 3) / 4 - a) * 4), cheb P z ↑((a * 4 + p) % 64) * ↑(val pair (s_port x v) t (s_tau (s_order key x v) (a * 4 + p)))
  rw [sum_cut (m := ((min n (i * 64 + 64) + 3) / 4 - i * 16) * 4) (by omega) fun s hs e => by have := c s hs e; rw [if_pos this.2] at m; /-> m : cover key x v (s_part (s_port x v) 0 t) = n;  s : ℕ;  hs : s < 64;  e : cheb P z ↑s * ↑(val pair (s_port x v) t (s_tau (s_order key x v) (i * 64 + s))) ≠ 0;  this : i * 64 + s < cover key x v (s_part (s_port x v) 0 t) ∧ s_part (s_port x v) 0 t < 9223372036854775808  ⊢ s < ((min n (i * 64 + 64) + 3) / 4 - i * 16) * 4 -/ omega]
  --> ⊢ … = ∑ i_1 ∈ range (((min n (i * 64 + 64) + 3) / 4 - i * 16) * 4), cheb P z ↑i_1 * ↑(val pair (s_port x v) t (s_tau (s_order key x v) (i * 64 + i_1)))
  split
  --> h✝ : i * 64 < n
  --> ⊢ ↑(s_fold P four M key x v (s_part (s_port x v) 0 t) 1 (i * 16) (min n (i * 64 + 64))) = …
  · rw [fold, mul_assoc i]
    --> ⊢ ∑ p ∈ …, cheb P z ↑((i * (16 * 4) + p) % 64) * ↑(val pair (s_port x v) t (s_tau (s_order key x v) (i * (16 * 4) + p))) = ∑ i_1 ∈ range (((min n (i * 64 + 64) + 3) / 4 - i * 16) * 4), …
    exact sum_congr rfl fun s hs => by rw [mem_range] at hs; /-> s : ℕ;  hs : s < ((min n (i * 64 + 64) + 3) / 4 - i * 16) * 4  ⊢ cheb P z ↑((i * (16 * 4) + s) % 64) * ↑(val pair (s_port x v) t (s_tau (s_order key x v) (i * (16 * 4) + s))) = cheb P z ↑s * ↑(val pair (s_port x v) t (s_tau (s_order key x v) (i * 64 + s))) -/ simp only [Nat.reduceMul, dm (a := s) (by omega)]
  --> h✝ : ¬i * 64 < n
  --> ⊢ ↑0 = ∑ i_1 ∈ range (((min n (i * 64 + 64) + 3) / 4 - i * 16) * 4), cheb P z ↑i_1 * ↑(val pair (s_port x v) t (s_tau (s_order key x v) (i * 64 + i_1)))
  · exact Nat.cast_zero.trans (sum_eq_zero fun s hs => by rw [mem_range] at hs; omega).symm

theorem mixed (R : BondRows T M key f z) (hw : w < k_bnw b) (hn : n < 64) (hk : k < N0) (hi : i < NB) (a : N0 ≤ 64) (c : NB ≤ 64) :
    s_bond.dual.G P four M key x t N0 NB w ((n * N0 + k) * NB + i) =
      slice (fun s => mix P pair x b w ((t * 64 + n) * 64 + k) (s_tau (s_get key 4) (i * 64 + s))) z := by
  have := h.eq.2.2.1 ▸ h.np
  --> this : k_bnv b + k_bnw b < 256
  have p : s_pairs x = (k_bnv b + 1) / 2 := by rw [s_pairs, s_nv, h.eq.2.1]
  have u : (n * N0 + k) * NB + i < §18 ∧ n * N0 + k < §18 := by constructor; (grw [a, c]; omega); grw [a]; /-> ⊢ n * 64 + k < 262144 -/ omega
  rw [G_eq (by omega) u.1 (by omega)]
  --> ⊢ ∑ j ∈ range (s_pairs x), ↑(cross (s_bond.F P four M key x t N0 NB (((n * N0 + k) * NB + i) * s_pairs x + j)) (s_K P x (w * s_pairs x + j))) = …
  simp only [mix, slice_lin]
  --> ⊢ … = ∑ x_1 ∈ range (k_bnv b), sgn (k_bc (k_bmat b + w * k_bnv b + x_1)) * slice (fun n_1 => ↑(val pair (s_port x x_1) ((t * 64 + n) * 64 + k) (s_tau (s_get key 4) (i * 64 + n_1)))) z
  let y := cellBlock P four M key x t n k i
  trans ∑ v ∈ range (s_pairs x * 2), s_label P x w v * y v
  --> ⊢ … = ∑ v ∈ range (s_pairs x * 2), ↑(s_label P x w v) * ↑(y v)
  · rw [sum_blocks]
    --> ⊢ … = ∑ i ∈ range (s_pairs x), ∑ j ∈ range 2, ↑(s_label P x w (i * 2 + j)) * ↑(y (i * 2 + j))
    refine sum_congr rfl fun j hj => ?_
    --> j : ℕ;  hj : j ∈ range (s_pairs x)
    --> ⊢ … = ∑ j_1 ∈ range 2, ↑(s_label P x w (j * 2 + j_1)) * ↑(y (j * 2 + j_1))
    rw [mem_range] at hj
    --> hj : j < s_pairs x
    have l (v) : s_label P x w v < §30 := by unfold s_label; split; /-> h✝ : v < s_nv x  ⊢ e_signed (k_bc (k_bmat (x - s_T2) + w * s_nv x + v)) P % P < 1073741824 -/ exacts [mod_small _, by simp]
    have m (v) : y v < §30 := block_small v
    have d : (if NB = 1 then (n * N0 + k) * NB + i else n * N0 + k) = n * N0 + k ∧ (if NB = 1 then 0 else i % 64) = i ∧ j % 128 = j := by
      split_ifs with e; subst e; /-> hi : i < 1;  c : 1 ≤ 64;  u : (n * N0 + k) * 1 + i < 262144 ∧ n * N0 + k < 262144  ⊢ (n * N0 + k) * 1 + i = n * N0 + k ∧ 0 = i ∧ j % 128 = j -/ all_goals omega
    have f : s_bond.F P four M key x t N0 NB (((n * N0 + k) * NB + i) * s_pairs x + j) = y (j * 2) + y (j * 2 + 1) * §33 := by
      simp only [s_bond.F, s_ipairs, s_bond.IB, s_bond.I0, quot hj (by omega) u.1, quot hi (by omega) u.2, quot hk (by omega) (hn.trans (by simp)), d,
        Nat.add_sub_cancel_left, y, cellBlock, cover, add_zero]
      rfl
    simp only [cross, f, s_K, div_mod hj, unpack (l _), unpack (m _)]
    --> ⊢ ↑(y (j * 2 + 1) * s_label P x w (j * 2 + 1) + s_label P x w (j * 2) * y (j * 2)) = …
    simp [sum_range_succ]
    --> ⊢ ↑(y (j * 2 + 1)) * ↑(s_label P x w (j * 2 + 1)) + ↑(s_label P x w (j * 2)) * ↑(y (j * 2)) = ↑(s_label P x w (j * 2)) * ↑(y (j * 2)) + ↑(s_label P x w (j * 2 + 1)) * ↑(y (j * 2 + 1))
    ring
  --> ⊢ ∑ v ∈ range (s_pairs x * 2), ↑(s_label P x w v) * ↑(y v) = …
  rw [sum_cut (m := k_bnv b) (by omega) (by simp +contextual [s_label, s_nv, h.eq])]
  --> ⊢ ∑ i ∈ range (k_bnv b), ↑(s_label P x w i) * ↑(y i) = …
  exact sum_congr rfl (by simp +contextual [s_label, s_nv, h.eq, h.task, signed_eq, y, h.block R _ (hi.trans_le c) (hk.trans_le a) rfl])

theorem low1 (K : Small T U Q G) (R : BondRows T M key f z) (F : Fence P pair key x b t N0 N1 NB) (e : N1 * N0 * NB ≠ 0)
    (hw : w < k_bnw b) (hn : n < 64) (hk : k < 64) (hi : i < NB) : s_bond.dual.low1 P four M G key x t N0 N1 NB w i n k =
      slice (fun s => low T x t n k (mix P pair x b w · (s_tau (s_get key 4) (i * 64 + s)))) z := by
  have le := F.le
  --> le : N0 ≤ 64 ∧ N1 ≤ 64 ∧ NB ≤ s_rows key ∧ s_rows key ≤ 64
  simp only [mul_ne_zero_iff] at e
  --> e : (N1 ≠ 0 ∧ N0 ≠ 0) ∧ NB ≠ 0
  let γ n k := slice (fun s => mix P pair x b w ((t * 64 + n) * 64 + k) (s_tau (s_get key 4) (i * 64 + s))) z
  have m (n) (hn : n < 64) (k) (hk : k < 64) (e : γ n k ≠ 0) : k < N0 ∧ n < N1 := by
    obtain ⟨s, _, e⟩ := dot_ne e
    --> s : ℕ;  left✝ : s < 64
    --> e : mix P pair x b w ((t * 64 + n) * 64 + k) (s_tau (s_get key 4) (i * 64 + s)) ≠ 0
    exact (F.mem w n hn k hk _ (tau_spec (by omega) _).1 e).imp_right And.left
  trans dot (gram T (s_gram x 1) n) fun n => dot (gram T (s_gram x 0) k) (γ n)
  swap; /-> ⊢ (dot (gram T (s_gram x 1) n) fun n => dot (gram T (s_gram x 0) k) (γ n)) = … -/ · simp only [low, dot, slice_lin, γ]
  --> ⊢ … = dot (gram T (s_gram x 1) n) fun n => dot (gram T (s_gram x 0) k) (γ n)
  refine .trans ?_ (K.low (N := N1) 1 (fun n => s_bond.dual.low0 P four M G key x t N0 NB w (i + n * (N0 * NB)) k) _ (by omega) hn fun n hn => ?_)
  · simp only [s_bond.dual.low1, s_bond.dual.all1, s_k1, s_kinds.eq_1, zero_mul, add_zero]
  --> hn✝ : n✝ < 64
  --> ⊢ dot (gram T (s_gram x 0) k) (γ n) = if n < N1 then ↑(s_bond.dual.low0 P four M G key x t N0 NB w (i + n * (N0 * NB)) k) else 0
  split
  --> h✝ : n < N1
  --> ⊢ dot (gram T (s_gram x 0) k) (γ n) = ↑(s_bond.dual.low0 P four M G key x t N0 NB w (i + n * (N0 * NB)) k)
  · refine (K.low (N := N0) 0 (fun k => s_bond.dual.G P four M key x t N0 NB w (i + n * (N0 * NB) + k * NB)) _ (by omega) hk fun k hk => ?_).symm.trans ?_
    --> hk✝ : k✝ < 64
    --> ⊢ γ n k = if k < N0 then ↑(s_bond.dual.G P four M key x t N0 NB w (i + n * (N0 * NB) + k * NB)) else 0
    · split
      --> h✝ : k < N0  ⊢ γ n k = ↑(s_bond.dual.G P four M key x t N0 NB w (i + n * (N0 * NB) + k * NB))
      · rw [show i + n * (N0 * NB) + k * NB = (n * N0 + k) * NB + i by ring, h.mixed R hw hn ‹_› hi le.1 (by omega)]
      --> h✝ : ¬k < N0  ⊢ γ n k = 0
      · exact by_contra (mt (m n hn k hk) (by omega))
    · simp only [s_bond.dual.low0, s_bond.dual.all0, s_k0, s_kinds.eq_1, zero_mul, add_zero]
  --> h✝ : ¬n < N1  ⊢ dot (gram T (s_gram x 0) k) (γ n) = 0
  · exact by_contra fun e => let ⟨k, hk, e⟩ := dot_ne e; absurd (m n hn k hk e).2 ‹_›

theorem pulled_ne (hw : w < k_bnw b) (e : leaf T pair key x b f w t n k ≠ 0) : s_part (s_port x (k_bnv b + w)) 0 ((t * 64 + n) * 64 + k) < §63 ∧
    cover key x (k_bnv b + w) (s_part (s_port x (k_bnv b + w)) 0 ((t * 64 + n) * 64 + k)) ≠ 0 := by
  have l := (h.lt' hw).1
  --> l : k_bnv b + w < s_np x
  rw [leaf, sum3] at e
  --> e : (∑ w_1 ∈ range inner, pulled T pair key f (s_port x (k_bnv b + w)) ((t * 64 + n) * 64 + k) w_1 * low T x t n k fun x_1 => mix P pair x b w x_1 w_1) ≠ 0
  obtain ⟨i, -, e⟩ := exists_ne_zero_of_sum_ne_zero e
  --> i : ℕ
  --> e : (pulled T pair key f (s_port x (k_bnv b + w)) ((t * 64 + n) * 64 + k) i * low T x t n k fun x_1 => mix P pair x b w x_1 i) ≠ 0
  rw [pulled, ← h.sum_elem l (by grw [cover_le, h.groups]) le_rfl] at e
  --> e : ((∑ p ∈ range 4096, wide T key f (s_tau (s_order key x (k_bnv b + w)) p) i * ↑(val pair (s_port x (k_bnv b + w)) ((t * 64 + n) * 64 + k) (s_tau (s_order key x (k_bnv b + w)) p))) * …) ≠ 0
  obtain ⟨p, hp, e⟩ := exists_ne_zero_of_sum_ne_zero (left_ne_zero_of_mul e)
  --> p : ℕ;  hp : p ∈ range 4096
  --> e : wide T key f (s_tau (s_order key x (k_bnv b + w)) p) i * ↑(val pair (s_port x (k_bnv b + w)) ((t * 64 + n) * 64 + k) (s_tau (s_order key x (k_bnv b + w)) p)) ≠ 0
  have e := right_ne_zero_of_mul e
  --> e : ↑(val pair (s_port x (k_bnv b + w)) ((t * 64 + n) * 64 + k) (s_tau (s_order key x (k_bnv b + w)) p)) ≠ 0
  exact ⟨Nat.lt_of_add_right_lt (h.has (h.ok _ l) e), (h.lt_cover l (mem_range.1 hp) e (base_le ..) le_rfl).ne_bot⟩

theorem plane_tr (K : Small T U Q G) {M : ℕ → ℕ → ℕ} (R : ∀ z, BondRows T (M z) key f z) (F : Fence P pair key x b t N0 N1 NB) :
    Tr 1 (fun z => s_bond P pair four (M z) G key x t N0 N1 NB) (∑ w ∈ range (k_bnw b), ∑ n ∈ range 64, ∑ k ∈ range 64, leaf T pair key x b f w t n k) := by
  unfold s_bond
  --> ⊢ Tr 1 (fun z => ↑(if N1 * N0 * NB = 0 then 0 else (∑ w ∈ range (s_np x - s_nv x), s_bond.dual P pair four (M z) G key x t N0 N1 NB w) % P)) …
  split_ifs with e
  --> e : N1 * N0 * NB = 0
  --> ⊢ Tr 1 (fun z => ↑0) (∑ w ∈ range (k_bnw b), ∑ n ∈ range 64, ∑ k ∈ range 64, leaf T pair key x b f w t n k)
  · simp only [F.leaf, e]; /-> ⊢ Tr 1 (fun z => ↑0) (∑ x_1 ∈ range (k_bnw b), ∑ x_2 ∈ range 64, ∑ x_3 ∈ range 64, ∑ x_4 ∈ range (if True then 0 else NB * 64), pulled T pair key f (s_port x (k_bnv b + x_1)) ((t * 64 + x_2) * 64 + x_3) (s_tau (s_get key 4) x_4) * low T x t x_2 x_3 fun x_5 => mix P pair x b x_1 x_5 (s_tau (s_get key 4) x_4)) -/ simp [Tr.zero]
  --> e : ¬N1 * N0 * NB = 0  ⊢ Tr 1 (fun z => ↑(… % P)) …
  simp only [s_bond.dual, s_bond.dual.line, s_bond.dual.c2, s_bond.dual.port, s_ports, s_nv, h.eq, Nat.add_sub_cancel_left, at_eq, cd_def,
    ← cover.eq_1, ← fold44.eq_1, cast_fold, s_bond.dual.info, ZMod.natCast_mod, Nat.cast_sum]
  refine .sum fun w hw => ?_
  --> w : ℕ;  hw : w ∈ range (k_bnw b)  ⊢ (long)
  rw [mem_range] at hw
  --> hw : w < k_bnw b  ⊢ (long)
  have l := h.lt' hw
  --> l : k_bnv b + w < s_np x ∧ s_order key x (k_bnv b + w) = s_get key 5  ⊢ (long)
  have ok := h.ok _ l.1
  --> ok : Ok (s_port x (k_bnv b + w))  ⊢ (long)
  have le := F.le
  --> le : N0 ≤ 64 ∧ N1 ≤ 64 ∧ NB ≤ s_rows key ∧ s_rows key ≤ 64  ⊢ (long)
  have b2 := base_le (s_port x (k_bnv b + w)) 2 (t * 4096)
  --> b2 : base (s_port x (k_bnv b + w)) ≤ s_part (s_port x (k_bnv b + w)) 2 (t * 4096)  ⊢ (long)
  rw [sum_cut (ok.top_lt b2 1).le fun n hn e => ?_]
  swap
  --> n : ℕ;  hn : n < 64;  e : ∑ k ∈ range 64, leaf T pair key x b f w t n k ≠ 0
  --> ⊢ n < s_top (s_at (s_port x (k_bnv b + w)) 1) (s_part (s_port x (k_bnv b + w)) 2 (t * 4096))
  · obtain ⟨k, hk, e⟩ := exists_ne_zero_of_sum_ne_zero e
    --> k : ℕ;  hk : k ∈ range 64;  e : leaf T pair key x b f w t n k ≠ 0
    exact (ok.lt_top b2 hn (Nat.lt_of_add_right_lt (part_two hn (mem_range.1 hk) .. ▸ (h.pulled_ne hw e).1))).1
  refine .sum fun n hn => ?_
  --> n : ℕ
  --> hn : n ∈ range (s_top (s_at (s_port x (k_bnv b + w)) 1) (s_part (s_port x (k_bnv b + w)) 2 (t * 4096)))
  --> ⊢ (long)
  replace hn := (mem_range.1 hn).trans (ok.top_lt b2 1)
  --> hn : n < 64  ⊢ (long)
  have b1 := Nat.le_add_right_of_le (k := cd (s_port x (k_bnv b + w)) 1 n) b2
  --> b1 : base (s_port x (k_bnv b + w)) ≤ s_part (s_port x (k_bnv b + w)) 2 (t * 4096) + cd (s_port x (k_bnv b + w)) 1 n
  --> ⊢ (long)
  rw [sum_cut (ok.top_lt b1 0).le fun k hk e => (ok.lt_top b1 hk (part_two hn hk .. ▸ (h.pulled_ne hw e).1)).1]
  refine .sum fun k hk => ?_
  --> k : ℕ
  --> hk : k ∈ range (s_top (s_at (s_port x (k_bnv b + w)) 0) (s_part (s_port x (k_bnv b + w)) 2 (t * 4096) + cd (s_port x (k_bnv b + w)) 1 n))
  --> ⊢ (long)
  replace hk := (mem_range.1 hk).trans (ok.top_lt b1 0)
  --> hk : k < 64  ⊢ (long)
  rw [← part_two hn hk]
  by_cases c : cover key x (k_bnv b + w) (s_part (s_port x (k_bnv b + w)) 0 ((t * 64 + n) * 64 + k)) = 0
  --> c : cover key x (k_bnv b + w) (s_part (s_port x (k_bnv b + w)) 0 ((t * 64 + n) * 64 + k)) = 0
  --> ⊢ (long)
  · rw [by_contra fun e => (h.pulled_ne (T := T) hw e).2 c]; simp [c, Tr.zero]
  --> c : ¬cover key x (k_bnv b + w) (s_part (s_port x (k_bnv b + w)) 0 ((t * 64 + n) * 64 + k)) = 0
  --> ⊢ (long)
  simp only [c, if_false]
  rw [F.leaf, if_neg e, sum_blocks]
  refine (Tr.sum fun _ _ => .slice ..).congr fun z => ?_
  --> z : ℕ  ⊢ (long)
  generalize (t * 64 + n) * 64 + k = u
  --> u : ℕ  ⊢ (long)
  let g i o := slice (fun s => wide T key f o (s_tau (s_get key 4) (i * 64 + s))) z
  have row (i) (hi : i < NB) : Row (M z) key (i + 2) fun p => g i (s_tau (s_order key x (k_bnv b + w)) p) := l.2 ▸ (R z).row i (by omega)
  trans ∑ i ∈ range NB, sum3 (g i) (val pair (s_port x (k_bnv b + w)) u ·) * s_bond.dual.low1 P four (M z) G key x t N0 N1 NB w i n k
  · by_cases c : NB = 1 <;> simp only [c, if_true, if_false, one_ne_zero]
    --> c : NB = 1  ⊢ (long)
    · have a := cover_le key x (k_bnv b + w) (s_part (s_port x (k_bnv b + w)) 0 u)
      --> a : cover key x (k_bnv b + w) (s_part (s_port x (k_bnv b + w)) 0 u) ≤ s_groups key * 16  ⊢ (long)
      have := h.groups
      --> this : s_groups key ≤ 256  ⊢ (long)
      rw [ite_eq_right_iff.2 fun e => by rw [e, mul_zero]]
      --> ⊢ ↑(s_fold P four (M z) key x (k_bnv b + w) (s_part (s_port x (k_bnv b + w)) 0 u) 2 0 (cover key x (k_bnv b + w) (s_part (s_port x (k_bnv b + w)) 0 u)) * s_bond.dual.low1 P four (M z) G key x t N0 N1 1 w 0 n k) = ∑ x_1 ∈ range 1, (sum3 (g x_1) fun x_2 => ↑(val pair (s_port x (k_bnv b + w)) u x_2)) * ↑(s_bond.dual.low1 P four (M z) G key x t N0 N1 1 w x_1 n k)
      simp only [Nat.cast_mul, h.fold l.1 (row 0 (by omega)) (by simp) a, sum_range_one, zero_mul, zero_add]
      --> ⊢ (∑ x_1 ∈ range (((cover key x (k_bnv b + w) … + 3) / 4 - 0) * 4), g 0 (s_tau (s_order key x (k_bnv b + w)) x_1) * ↑(val pair (s_port x (k_bnv b + w)) u (s_tau (s_order key x (k_bnv b + w)) x_1))) * ↑(s_bond.dual.low1 P four (M z) G key x t N0 N1 1 w 0 n k) = (sum3 (g 0) fun x_1 => ↑(val pair (s_port x (k_bnv b + w)) u x_1)) * ↑(s_bond.dual.low1 P four (M z) G key x t N0 N1 1 w 0 n k)
      rw [h.sum_elem l.1 (by omega) (by omega)]
    --> c : ¬NB = 1  ⊢ (long)
    have e (a g) : (if g = 0 then 0 else a * g % P) = a * g % P := by simp +contextual
    simp only [s_bond.dual.blocks, s_bond.dual.blocks.term, e, ZMod.natCast_mod, Nat.cast_sum, Nat.cast_mul, blocks_dot]
    exact sum_congr rfl fun i hi => by rw [mem_range] at hi; /-> i : ℕ;  hi : i < NB  ⊢ (long) -/ rw [h.dot l.1 (R z).1 (row i hi) (by omega)]
  --> ⊢ ∑ i ∈ range NB, (sum3 (g i) fun x_1 => ↑(val pair (s_port x (k_bnv b + w)) u x_1)) * ↑(s_bond.dual.low1 P four (M z) G key x t N0 N1 NB w i n k) = ∑ i ∈ range NB, slice (fun j => pulled T pair key f (s_port x (k_bnv b + w)) u (s_tau (s_get key 4) (i * 64 + j))) z * slice (fun j => low T x t n k fun x_1 => mix P pair x b w x_1 (s_tau (s_get key 4) (i * 64 + j))) z
  refine sum_congr rfl fun i hi => ?_
  --> i : ℕ;  hi : i ∈ range NB
  --> ⊢ (sum3 (g i) fun x_1 => ↑(val pair (s_port x (k_bnv b + w)) u x_1)) * ↑(s_bond.dual.low1 P four (M z) G key x t N0 N1 NB w i n k) = slice (fun j => pulled T pair key f (s_port x (k_bnv b + w)) u (s_tau (s_get key 4) (i * 64 + j))) z * slice (fun j => low T x t n k fun x_1 => mix P pair x b w x_1 (s_tau (s_get key 4) (i * 64 + j))) z
  rw [h.low1 K (R z) F e hw hn hk (mem_range.1 hi)]
  --> ⊢ … * slice (fun s => low T x t n k fun x_1 => mix P pair x b w x_1 (s_tau (s_get key 4) (i * 64 + s))) z = …
  simp only [pulled, sum3, slice_lin, g]

theorem link (hw : w < k_bnw b) (hv : v < k_bnv b) : linkTerm T (old (entries P pair)) f (bond b w v) = ∑ t ∈ range loops,
    low T x (t / 64 / 64) (t / 64 % 64) (t % 64) fun u => sum3 (pulled T pair key f (s_port x (k_bnv b + w)) t) (val pair (s_port x v) u ·) := by
  have A := h.dst v w hw
  --> A : Shows x (s_port x (k_bnv b + w)) (s_old (bond b w v).dst) (bond b w v).dst (bond b w v).out
  have B := h.src w v hv
  --> B : Shows x (s_port x v) (s_old (bond b w v).src) (bond b w v).src (bond b w v).inp
  have e (t) (ht : t ∈ range loops) (g) : low T x (t / 64 / 64) (t / 64 % 64) (t % 64) g = nest (fun r => gram T (s_gram x r) (dig t 0 r)) g 5 0 := by
    have e (a c) : gram T k_kinds a c = if a = c then 1 else 0 := by simp [gram]
    have : (dig t 0 4 * 64 + dig t 0 3) * 64 + dig t 0 2 = t / 64 / 64 := by rw [mem_range, loops_def] at ht; simp [dig]; /-> ht : t < 64 ^ 5  ⊢ (t / 64 / 64 / 64 / 64 % 64 * 64 + t / 64 / 64 / 64 % 64) * 64 + t / 64 / 64 % 64 = t / 64 / 64 -/ omega
    simp [nest, h.outer, e, dig_lt, this]
    --> ⊢ … = ∑ x_1 ∈ range 64, gram T (s_gram x 1) (dig t 0 1) x_1 * ∑ x_2 ∈ range 64, gram T (s_gram x 0) (dig t 0 0) x_2 * g ((t / 64 / 64 * 64 + x_1) * 64 + x_2)
    rfl
  unfold pulled
  --> ⊢ … = ∑ t ∈ range loops, low T x (t / 64 / 64) (t / 64 % 64) (t % 64) fun u => sum3 (fun i => sum3 (fun x => wide T key f x i) fun x_1 => ↑(val pair (s_port x (k_bnv b + w)) t x_1)) …
  simp +contextual only [e, nest_eq, sum3_wide]
  --> ⊢ … = ∑ x_1 ∈ range loops, ∑ t ∈ range loops, (∏ r ∈ range 5, gram T (s_gram x r) (dig x_1 0 r) (dig t 0 r)) * ∑ a ∈ range 64, ∑ c ∈ range 64, gram T (s_get key 1 / 12) a c * dot2 (plane (fun x_2 => ↑(val pair (s_port x (k_bnv b + w)) x_1 x_2)) a) fun i j => dot2 (T.F f i j) (plane (fun x_2 => ↑(val pair (s_port x v) t x_2)) c)
  simp only [mul_sum]
  --> ⊢ … = ∑ x_1 ∈ range loops, ∑ x_2 ∈ range loops, ∑ x_3 ∈ range 64, ∑ i ∈ range 64, (∏ r ∈ range 5, gram T (s_gram x r) (dig x_1 0 r) (dig x_2 0 r)) * (gram T (s_get key 1 / 12) x_3 i * dot2 (plane (fun x_4 => ↑(val pair (s_port x (k_bnv b + w)) x_1 x_4)) x_3) fun i_1 j => dot2 (T.F f i_1 j) (plane (fun x_4 => ↑(val pair (s_port x v) x_2 x_4)) i))
  conv_rhs => enter [2, t]; rw [sum_comm]
  --> ⊢ … = ∑ t ∈ range loops, ∑ y ∈ range 64, ∑ x_1 ∈ range loops, ∑ i ∈ range 64, (∏ r ∈ range 5, gram T (s_gram x r) (dig t 0 r) (dig x_1 0 r)) * (gram T (s_get key 1 / 12) y i * dot2 (plane (fun x_2 => ↑(val pair (s_port x (k_bnv b + w)) t x_2)) y) fun i_1 j => dot2 (T.F f i_1 j) (plane (fun x_2 => ↑(val pair (s_port x v) x_1 x_2)) i))
  have d : k_dim (bond b w v).dst - k_no (bond b w v).op = s_dim x := Nat.sub_eq_of_eq_add A.dim.symm
  rw [linkTerm, d]
  --> ⊢ (∑ φ ∈ box (s_dim x), ∑ ψ ∈ box (s_dim x), tensor (fun z => gram T z.1 z.2) (((bond b w v).out.spec (kinds (bond b w v).dst)).zip φ) ψ * dot2 (fibre (bond b w v).out (old (entries P pair) (bond b w v).dst) φ) fun i j => dot2 (T.F f i j) (fibre (bond b w v).inp (old (entries P pair) (bond b w v).src) ψ)) = …
  refine h.onto.reindex (fun t a _ e => ?_) fun t a ha φ k => h.onto.reindex (fun u c _ e => ?_) fun u c hc ψ m => ?_
  --> t a : ℕ;  x✝ : a < 64
  --> e : ∑ x_1 ∈ range loops, ∑ i ∈ range 64, (∏ r ∈ range 5, gram T (s_gram x r) (dig t 0 r) (dig x_1 0 r)) * (gram T (s_get key 1 / 12) a i * dot2 (plane (fun x_2 => ↑(val pair (s_port x (k_bnv b + w)) t x_2)) a) fun i_1 j => dot2 (T.F f i_1 j) (plane (fun x_2 => ↑(val pair (s_port x v) x_1 x_2)) i)) ≠ 0
  --> ⊢ ∃ φ, Lists (s_axis x) 6 (s_dim x) (dig t a) φ
  · iterate 2 replace ⟨_, _, e⟩ := exists_ne_zero_of_sum_ne_zero e
    --> left✝¹ : w✝¹ ∈ range loops;  left✝ : w✝ ∈ range 64
    --> e : (∏ r ∈ range 5, gram T (s_gram x r) (dig t 0 r) (dig w✝¹ 0 r)) * (gram T (s_get key 1 / 12) a w✝ * dot2 (plane (fun x_1 => ↑(val pair (s_port x (k_bnv b + w)) t x_1)) a) fun i j => dot2 (T.F f i j) (plane (fun x_1 => ↑(val pair (s_port x v) w✝¹ x_1)) w✝)) ≠ 0
    obtain ⟨_, _, e, -⟩ := dot2_ne (right_ne_zero_of_mul (right_ne_zero_of_mul e))
    --> left✝¹ : w✝³ ∈ range loops;  left✝ : w✝² ∈ range 64
    --> e✝ : (∏ r ∈ range 5, gram T (s_gram x r) (dig t 0 r) (dig w✝³ 0 r)) * (gram T (s_get key 1 / 12) a w✝² * dot2 (plane (fun x_1 => ↑(val pair (s_port x (k_bnv b + w)) t x_1)) a) fun i j => dot2 (T.F f i j) (plane (fun x_1 => ↑(val pair (s_port x v) w✝³ x_1)) w✝²)) ≠ 0
    --> e : plane (fun x_1 => ↑(val pair (s_port x (k_bnv b + w)) t x_1)) a w✝¹ w✝ ≠ 0
    exact h.exists_at A e
  --> t a : ℕ;  ha : a < 64;  φ : List ℕ;  k : Lists (s_axis x) 6 (s_dim x) (dig t a) φ;  u c : ℕ
  --> x✝ : c < 64
  --> e : (∏ r ∈ range 5, gram T (s_gram x r) (dig t 0 r) (dig u 0 r)) * (gram T (s_get key 1 / 12) a c * dot2 (plane (fun x_1 => ↑(val pair (s_port x (k_bnv b + w)) t x_1)) a) fun i j => dot2 (T.F f i j) (plane (fun x_1 => ↑(val pair (s_port x v) u x_1)) c)) ≠ 0
  --> ⊢ ∃ φ, Lists (s_axis x) 6 (s_dim x) (dig u c) φ
  · obtain ⟨_, _, -, e⟩ := dot2_ne (right_ne_zero_of_mul (right_ne_zero_of_mul e))
    --> e : dot2 (T.F f w✝¹ w✝) (plane (fun x_1 => ↑(val pair (s_port x v) u x_1)) c) ≠ 0
    obtain ⟨_, _, -, e⟩ := dot2_ne e
    --> e✝ : dot2 (T.F f w✝³ w✝²) (plane (fun x_1 => ↑(val pair (s_port x v) u x_1)) c) ≠ 0
    --> e : plane (fun x_1 => ↑(val pair (s_port x v) u x_1)) c w✝¹ w✝ ≠ 0
    exact h.exists_at B e
  --> t a : ℕ;  ha : a < 64;  φ : List ℕ;  k : Lists (s_axis x) 6 (s_dim x) (dig t a) φ;  u c : ℕ
  --> hc : c < 64;  ψ : List ℕ;  m : Lists (s_axis x) 6 (s_dim x) (dig u c) ψ
  --> ⊢ (… * …) = (∏ r ∈ range 5, gram T (s_gram x r) (dig t 0 r) (dig u 0 r)) * (gram T (s_get key 1 / 12) a c * dot2 (plane (fun x_1 => ↑(val pair (s_port x (k_bnv b + w)) t x_1)) a) fun i j => dot2 (T.F f i j) (plane (fun x_1 => ↑(val pair (s_port x v) u x_1)) c))
  unfold old entries
  --> ⊢ (… * dot2 (fibre (bond b w v).out (fun n => ↑(entry pair (s_old (bond b w v).dst) (bond b w v).dst n)) φ) fun i j => dot2 (T.F f i j) (fibre (bond b w v).inp (fun n => ↑(entry pair (s_old (bond b w v).src) (bond b w v).src n)) ψ)) = …
  conv_lhs => simp +contextual only [dot2, dot, h.fibre A k ha, h.fibre B m hc, ← mem_range]
  --> ⊢ … * ∑ x_1 ∈ range 64, ∑ x_2 ∈ range 64, ↑(val pair (s_port x (k_bnv b + w)) t (a + 64 * (x_1 + 64 * x_2))) * ∑ x_3 ∈ range 64, ∑ x_4 ∈ range 64, T.F f x_1 x_2 x_3 x_4 * ↑(val pair (s_port x v) u (c + 64 * (x_3 + 64 * x_4))) = …
  rw [← mul_assoc]
  --> ⊢ … = … * gram T (s_get key 1 / 12) a c * …
  refine (mul_eq_mul_right_iff.2 (or_iff_not_imp_right.2 fun e => .symm ?_)).symm
  --> e : ¬∑ x_1 ∈ range 64, ∑ x_2 ∈ range 64, ↑(val pair (s_port x (k_bnv b + w)) t (a + 64 * (x_1 + 64 * x_2))) * ∑ x_3 ∈ range 64, ∑ x_4 ∈ range 64, T.F f x_1 x_2 x_3 x_4 * ↑(val pair (s_port x v) u (c + 64 * (x_3 + 64 * x_4))) = 0
  --> ⊢ tensor (fun z => gram T z.1 z.2) (((bond b w v).out.spec (kinds (bond b w v).dst)).zip φ) ψ = (∏ r ∈ range 5, gram T (s_gram x r) (dig t 0 r) (dig u 0 r)) * gram T (s_get key 1 / 12) a c
  obtain ⟨_, _, e1, e⟩ := dot2_ne e
  --> e1 : ↑(val pair (s_port x (k_bnv b + w)) t (a + 64 * (w✝¹ + 64 * w✝))) ≠ 0
  --> e : ∑ x_1 ∈ range 64, ∑ x_2 ∈ range 64, T.F f w✝¹ w✝ x_1 x_2 * ↑(val pair (s_port x v) u (c + 64 * (x_1 + 64 * x_2))) ≠ 0
  obtain ⟨_, _, -, e2⟩ := dot2_ne e
  --> e1 : ↑(val pair (s_port x (k_bnv b + w)) t (a + 64 * (w✝³ + 64 * w✝²))) ≠ 0
  --> e : ∑ x_1 ∈ range 64, ∑ x_2 ∈ range 64, T.F f w✝³ w✝² x_1 x_2 * … ≠ 0
  --> e2 : ↑(val pair (s_port x v) u (c + 64 * (w✝¹ + 64 * w✝))) ≠ 0
  have l : ((bond b w v).out.spec (kinds (bond b w v).dst)).length = s_dim x := by simpa [sorts, kinds, Port.spec_map] using A.length
  rw [h.onto.tensor m _ (by simp [l, k.1]) (k_kinds, 0) (by simp [gram])]
  --> ⊢ ∏ r ∈ range 6, gram T (….getD (s_axis x r) (k_kinds, 0)).1 ((((bond b w v).out.spec (kinds (bond b w v).dst)).zip φ).getD (s_axis x r) (k_kinds, 0)).2 (dig u c r) = …
  trans ∏ r ∈ range 6, gram T (s_sort (s_port x 0) r / 12) (dig t a r) (dig u c r)
  --> ⊢ … = ∏ r ∈ range 6, gram T (s_sort (s_port x 0) r / 12) (dig t a r) (dig u c r)
  · refine prod_congr rfl fun r hr => ?_
    --> r : ℕ;  hr : r ∈ range 6
    --> ⊢ gram T ((((bond b w v).out.spec (kinds (bond b w v).dst)).zip φ).getD (s_axis x r) (k_kinds, 0)).1 ((((bond b w v).out.spec (kinds (bond b w v).dst)).zip φ).getD (s_axis x r) (k_kinds, 0)).2 (dig u c r) = gram T (s_sort (s_port x 0) r / 12) (dig t a r) (dig u c r)
    rw [mem_range] at hr
    --> hr : r < 6
    have g := (A.getD (l := kinds (bond b w v).dst) (by simp [kinds]) k_kinds (hr.trans (by simp))).trans (if_pos hr)
    --> g : (kinds (bond b w v).dst).getD (s_var (s_port x (k_bnv b + w)) r) k_kinds = ((bond b w v).out.spec (kinds (bond b w v).dst)).getD (s_axis x r) k_kinds
    have zip {l : List ℕ} (e : l.length = φ.length) (i) : (l.zip φ).getD i (k_kinds, 0) = (l.getD i k_kinds, φ.getD i 0) := by clear * - e; grind
    rw [zip (l.trans k.1.symm), ← g, k.2 r hr, ← h.kind _ (h.lt' hw).1 r hr, show _ / 12 = _ from congrArg Prod.fst (dec_sort ..), A.1]
    --> ⊢ gram T ((kinds (bond b w v).dst).getD (s_var (s_port x (k_bnv b + w)) r) k_kinds, dig t a r).1 ((kinds (bond b w v).dst).getD (s_var (s_port x (k_bnv b + w)) r) k_kinds, dig t a r).2 (dig u c r) = gram T ((sorts (bond b w v).dst).getD (s_var (s_port x (k_bnv b + w)) r) (k_kinds, 0)).1 (dig t a r) (dig u c r)
    simp +contextual only [kinds, sorts, getD_range, Slice.sort, if_true, apply_ite Prod.fst]
  --> ⊢ ∏ r ∈ range 6, gram T (s_sort (s_port x 0) r / 12) (dig t a r) (dig u c r) = …
  rw [prod_range_succ, h.sort]
  --> ⊢ (∏ x_1 ∈ range 5, gram T (s_sort (s_port x 0) x_1 / 12) (dig t a x_1) (dig u c x_1)) * gram T (s_sort (s_port x 0) 5 / 12) (dig t a 5) (dig u c 5) = … * gram T (s_sort (s_port x 0) 5 / 12) a c
  refine congrArg₂ _ (prod_congr rfl fun r hr => ?_) (by simp [dig, Nat.mod_eq_of_lt, ha, hc])
  --> r : ℕ;  hr : r ∈ range 5
  --> ⊢ gram T (s_sort (s_port x 0) r / 12) (dig t a r) (dig u c r) = gram T (s_gram x r) (dig t 0 r) (dig u 0 r)
  rw [mem_range] at hr
  --> hr : r < 5
  have e1 := A.ok.bridged (h.has A.ok e1) r (by omega)
  --> e1 : s_bridged (s_port x (k_bnv b + w)) r ≤ dig t (a + 64 * (w✝³ + 64 * w✝²)) r
  have e2 := B.ok.bridged (h.has B.ok e2) r (by omega)
  --> e2 : s_bridged (s_port x v) r ≤ dig u (c + 64 * (w✝¹ + 64 * w✝)) r
  have e (t a) : dig t a r = dig t 0 r := by interval_cases r <;> rfl
  rw [e] at e1 e2
  --> e1 : s_bridged (s_port x (k_bnv b + w)) r ≤ dig t 0 r;  e2 : s_bridged (s_port x v) r ≤ dig u 0 r
  rw [e t, e u, s_gram]
  --> ⊢ gram T (s_sort (s_port x 0) r / 12) (dig t 0 r) (dig u 0 r) = gram T (if s_sort (s_port x 0) r / 12 < k_kinds ∧ k_m (s_sort (s_port x 0) r / 12) = 0 ∧ ∏ i ∈ range (s_np x), s_bridged (s_port x i) r = 0 then s_sort (s_port x 0) r / 12 else k_kinds) (dig t 0 r) (dig u 0 r)
  split
  --> h✝ : s_sort (s_port x 0) r / 12 < k_kinds ∧ k_m (s_sort (s_port x 0) r / 12) = 0 ∧ ∏ i ∈ range (s_np x), s_bridged (s_port x i) r = 0
  --> ⊢ … = gram T (s_sort (s_port x 0) r / 12) (dig t 0 r) (dig u 0 r)
  · rfl
  --> h✝ : ¬(s_sort (s_port x 0) r / 12 < k_kinds ∧ k_m (s_sort (s_port x 0) r / 12) = 0 ∧ ∏ i ∈ range (s_np x), s_bridged (s_port x i) r = 0)
  --> ⊢ gram T (s_sort (s_port x 0) r / 12) (dig t 0 r) (dig u 0 r) = gram T k_kinds (dig t 0 r) (dig u 0 r)
  next n =>
    --> n : ¬(s_sort (s_port x 0) r / 12 < k_kinds ∧ k_m (s_sort (s_port x 0) r / 12) = 0 ∧ ∏ i ∈ range (s_np x), s_bridged (s_port x i) r = 0)
    simp only [prod_eq_zero_iff, mem_range, not_and] at n
    --> n : … → … → ¬∃ a < s_np x, s_bridged (s_port x a) r = 0
    rw [gram, gram, if_neg fun z => n z.2.1 z.2.2 ?_, if_neg (c := _ ∧ _) (by simp)]
    --> z : dig t 0 r * dig u 0 r = 0 ∧ s_sort (s_port x 0) r / 12 < k_kinds ∧ k_m (s_sort (s_port x 0) r / 12) = 0
    --> ⊢ ∃ a < s_np x, s_bridged (s_port x a) r = 0
    rcases mul_eq_zero.1 z.1 with z | z
    --> z : dig t 0 r = 0
    exacts [⟨_, (h.lt' hw).1, by omega⟩, ⟨_, (h.lt hv).1, by omega⟩]

theorem tr (K : Small T U Q G) {M : ℕ → ℕ → ℕ} (R : ∀ z, BondRows T (M z) key f z) (coef) :
    Tr 1 (fun z => (k_bden : ZMod P)⁻¹ * (s_walk4 P pair four coef (M z) U Q G key x 0 : ZMod P)) (bondTerm T (old (entries P pair)) f b) := by
  have w (r n) : weight P Q x r n = 1 := by simp [weight, s_weight, h.task]
  refine ((h.walk4 (f := fun t => ∑ w ∈ range (k_bnw b), leaf T pair key x b f w (t / 64 / 64) (t / 64 % 64) (t % 64))
    fun t => ?_).mul _).congr (fun _ => rfl) ?_
  --> t : ℕ
  --> ⊢ Tr 1 (fun z => ↑((fun z => s_plane P pair four coef (M z) U Q G key x) z t)) (nest (weight P Q x) (fun t => ∑ w ∈ range (k_bnw b), leaf T pair key x b f w (t / 64 / 64) (t / 64 % 64) (t % 64)) 2 t) ∧ (nest (weight P Q x) (fun t => ∑ w ∈ range (k_bnw b), leaf T pair key x b f w (t / 64 / 64) (t / 64 % 64) (t % 64)) 2 t ≠ 0 → ∃ i < s_union x, s_part (s_port x i) 2 (t * 64 ^ 2) < 9223372036854775808)
  · simp +contextual only [nest, w, one_mul, dm, ← mem_range (n := 64), s_plane, h.task, if_false]
    --> ⊢ Tr 1 (fun z => ↑(s_bond P pair four (M z) G key x t (s_most key x 0 2 (t * 4096)) (s_most key x 1 2 (t * 4096)) (if s_rows key = 1 then 1 else min ((s_most key x 5 2 (t * 4096) + 63) / 64) (s_rows key)))) (∑ x_1 ∈ range 64, ∑ x_2 ∈ range 64, ∑ x_3 ∈ range (k_bnw b), leaf T pair key x b f x_3 t x_1 x_2) ∧ (∑ x_1 ∈ range 64, ∑ x_2 ∈ range 64, ∑ x_3 ∈ range (k_bnw b), leaf T pair key x b f x_3 t x_1 x_2 ≠ 0 → …)
    rw [sum_comm_cycle]
    --> ⊢ Tr 1 … (∑ z ∈ range (k_bnw b), ∑ x_1 ∈ range 64, ∑ y ∈ range 64, leaf T pair key x b f z t x_1 y) ∧ (∑ z ∈ range (k_bnw b), ∑ x_1 ∈ range 64, ∑ y ∈ range 64, leaf T pair key x b f z t x_1 y ≠ 0 → …)
    refine ⟨h.plane_tr K R (h.fence t), fun e => ?_⟩
    --> e : ∑ z ∈ range (k_bnw b), ∑ x_1 ∈ range 64, ∑ y ∈ range 64, leaf T pair key x b f z t x_1 y ≠ 0
    --> ⊢ ∃ i < s_union x, s_part (s_port x i) 2 (t * 64 ^ 2) < 9223372036854775808
    unfold leaf sum3 at e
    --> e : ∑ z ∈ range (k_bnw b), ∑ x_1 ∈ range 64, ∑ y ∈ range 64, ∑ w ∈ range inner, pulled T pair key f (s_port x (k_bnv b + z)) ((t * 64 + x_1) * 64 + y) w * (fun i => low T x t x_1 y fun x_2 => mix P pair x b z x_2 i) w ≠ 0
    iterate 4 replace ⟨_, _, e⟩ := exists_ne_zero_of_sum_ne_zero e
    --> left✝³ : w✝³ ∈ range (k_bnw b);  left✝² : w✝² ∈ range 64;  left✝¹ : w✝¹ ∈ range 64
    --> left✝ : w✝ ∈ range inner
    --> e : pulled T pair key f (s_port x (k_bnv b + w✝³)) ((t * 64 + w✝²) * 64 + w✝¹) w✝ * (fun i => low T x t w✝² w✝¹ fun x_1 => mix P pair x b w✝³ x_1 i) w✝ ≠ 0
    obtain ⟨n, hn, e⟩ := dot_ne (right_ne_zero_of_mul e)
    --> n : ℕ;  hn : n < 64
    --> e : (dot (gram T (s_gram x 0) w✝¹) fun k => (fun x_1 => mix P pair x b w✝³ x_1 w✝) ((t * 64 + n) * 64 + k)) ≠ 0
    obtain ⟨k, hk, e⟩ := dot_ne e
    --> k : ℕ;  hk : k < 64;  e : (fun x_1 => mix P pair x b w✝³ x_1 w✝) ((t * 64 + n) * 64 + k) ≠ 0
    exact (h.mix_ne e).imp fun v => by rw [Has, part_two hn hk, show 64 ^ 2 = 4096 from rfl]; /-> v : ℕ  ⊢ v < s_union x ∧ s_part (s_port x v) 2 (t * 4096) + cd (s_port x v) 1 n + cd (s_port x v) 0 k + s_inner (s_port x v) w✝ < 9223372036854775808 ∧ ↑(val pair (s_port x v) ((t * 64 + n) * 64 + k) w✝) ≠ 0 → v < s_union x ∧ s_part (s_port x v) 2 (t * 4096) < 9223372036854775808 -/ omega
  --> ⊢ bondTerm T (old (entries P pair)) f b = (↑k_bden)⁻¹ * nest (weight P Q x) (fun t => ∑ w ∈ range (k_bnw b), leaf T pair key x b f w (t / 64 / 64) (t / 64 % 64) (t % 64)) 5 0
  simp only [nest_eq, w, prod_const_one, one_mul]
  --> ⊢ … = (↑k_bden)⁻¹ * ∑ t ∈ range loops, …
  rw [sum_comm, mul_sum]
  --> ⊢ … = ∑ i ∈ range (k_bnw b), (↑k_bden)⁻¹ * ∑ x_1 ∈ range loops, leaf T pair key x b f i (x_1 / 64 / 64) (x_1 / 64 % 64) (x_1 % 64)
  refine sum_congr rfl fun w hw => ?_
  --> w : ℕ;  hw : w ∈ range (k_bnw b)
  --> ⊢ ∑ c ∈ range (k_bnv b), sgn (k_bc (k_bmat b + w * k_bnv b + c)) / ↑k_bden * linkTerm T (old (entries P pair)) f (bond b w c) = (↑k_bden)⁻¹ * ∑ x_1 ∈ range loops, leaf T pair key x b f w (x_1 / 64 / 64) (x_1 / 64 % 64) (x_1 % 64)
  simp +contextual only [h.link (mem_range.1 hw), ← mem_range, div_eq_inv_mul, mul_assoc]
  --> ⊢ ∑ x_1 ∈ range (k_bnv b), (↑k_bden)⁻¹ * (sgn (k_bc (k_bmat b + w * k_bnv b + x_1)) * ∑ t ∈ range loops, low T x (t / 64 / 64) (t / 64 % 64) (t % 64) fun u => sum3 (pulled T pair key f (s_port x (k_bnv b + w)) t) fun x_2 => ↑(val pair (s_port x x_1) u x_2)) = …
  rw [← mul_sum]
  --> ⊢ ((↑k_bden)⁻¹ * ∑ i ∈ range (k_bnv b), sgn (k_bc (k_bmat b + w * k_bnv b + i)) * ∑ t ∈ range loops, low T x (t / 64 / 64) (t / 64 % 64) (t % 64) fun u => sum3 … fun x_1 => ↑(val pair (s_port x i) u x_1)) = …
  congr 1
  --> ⊢ (∑ i ∈ range (k_bnv b), …) = …
  simp only [mul_sum, leaf, low, dot, sum3, mix, Nat.div_add_mod', sum_comm (t := range (k_bnv b)), sum_comm (t := range 64) (s := range inner)]
  iterate 5 refine sum_congr rfl fun _ _ => ?_
  --> x✝⁸ : x✝⁹ ∈ range (k_bnv b);  x✝⁶ : x✝⁷ ∈ range loops;  x✝⁴ : x✝⁵ ∈ range 64;  x✝² : x✝³ ∈ range 64
  --> x✝ : x✝¹ ∈ range inner  ⊢ (long)
  ring

end IsBond

end

end Slice
end

section -- Slice.Luck
/-! A random prime and a random point rarely hide a difference. -/

namespace Slice

open Numerics Finset Chance MeasureTheory Res

noncomputable section

theorem least_spec (k n : ℕ) {p} (hp : p.Prime) (h : n ≤ p) : s_least k n ≤ p := by
  induction k generalizing n <;> rw [s_least]
  --> ⊢ (if 0 = 0 ∨ ∏ d ∈ range (min (n - 2) 180), min (n % (d + 2)) 1 ≠ 0 then n else s_least (0 - 1) (n + 1)) ≤ p
  · simpa
  --> a✝ : ∀ n ≤ p, s_least n✝ n ≤ p
  --> ⊢ (if n✝ + 1 = 0 ∨ ∏ d ∈ range (min (n - 2) 180), min (n % (d + 2)) 1 ≠ 0 then n else s_least (n✝ + 1 - 1) (n + 1)) ≤ p
  next k ih =>
    --> ih : ∀ n ≤ p, s_least k n ≤ p  ⊢ (if k + 1 = 0 ∨ … then n else s_least (k + 1 - 1) (n + 1)) ≤ p
    split
    --> h✝ : k + 1 = 0 ∨ ∏ d ∈ range (min (n - 2) 180), min (n % (d + 2)) 1 ≠ 0  ⊢ n ≤ p
    · exact h
    --> h✝ : ¬(k + 1 = 0 ∨ ∏ d ∈ range (min (n - 2) 180), min (n % (d + 2)) 1 ≠ 0)
    --> ⊢ s_least (k + 1 - 1) (n + 1) ≤ p
    rename_i e
    --> e : ¬(k + 1 = 0 ∨ ∏ d ∈ range (min (n - 2) 180), min (n % (d + 2)) 1 ≠ 0)
    obtain ⟨d, hd, e⟩ := prod_eq_zero_iff.1 (not_not.1 (not_or.1 e).2)
    --> d : ℕ;  hd : d ∈ range (min (n - 2) 180);  e : min (n % (d + 2)) 1 = 0
    refine ih _ (h.lt_of_ne ?_)
    --> ⊢ n ≠ p
    rintro rfl
    --> hp : Nat.Prime n;  ih : ∀ n_1 ≤ n, s_least k n_1 ≤ n;  h : n ≤ n  ⊢ False
    have := hp.eq_one_or_self_of_dvd (d + 2) (Nat.dvd_of_mod_eq_zero (by simpa using e))
    --> this : d + 2 = 1 ∨ d + 2 = n
    rw [mem_range] at hd
    --> hd : d < min (n - 2) 180
    omega

theorem trial_spec {k n d : ℕ} (h : s_trial k n d = 1) (hn : 1 < n) (hd : d ≤ n.minFac) : n.Prime := by
  fun_induction s_trial
  --> h✝ : k✝ = 0 ∨ n % d✝ = 0;  h : 0 = 1;  hd : d✝ ≤ n.minFac
  · cases h
  --> h✝¹ : ¬(k✝ = 0 ∨ n % d✝ = 0);  h✝ : n < d✝ * d✝;  h : 1 = 1;  hd : d✝ ≤ n.minFac
  · exact by_contra fun e => by nlinarith [Nat.minFac_sq_le_self (by omega) e]
  --> h✝¹ : ¬(k✝ = 0 ∨ n % d✝ = 0);  h✝ : ¬n < d✝ * d✝
  --> ih1✝ : s_trial (k✝ - 1) n (s_next d✝) = 1 → s_next d✝ ≤ n.minFac → Nat.Prime n
  --> h : s_trial (k✝ - 1) n (s_next d✝) = 1;  hd : d✝ ≤ n.minFac
  next e _ ih => exact ih h (least_spec _ _ (Nat.minFac_prime hn.ne') (hd.lt_of_ne fun k => e (.inr (k ▸ Nat.mod_eq_zero_of_dvd n.minFac_dvd))))

theorem marks_spec {r : ℕ} (hr : r < 282000000) : 0 ≤ s_marks (s_number r) ∧ s_marks (s_number r) ≤ 20563 ∧
    (s_marks (s_number r) ≠ 0 → Good (s_number r) ∧ s_marks (s_number r) = 1000 * Real.log (s_number r)) := by
  obtain ⟨a, b⟩ : 2 ^ 21 < s_number r ∧ s_number r ≤ 850000000 := by unfold s_number; /-> ⊢ 2 ^ 21 < r * 3 + r % 2 + 3999997 ∧ r * 3 + r % 2 + 3999997 ≤ 850000000 -/ omega
  generalize s_number r = n at a b
  --> n : ℕ;  a : 2 ^ 21 < n;  b : n ≤ 850000000
  --> ⊢ 0 ≤ s_marks n ∧ s_marks n ≤ 20563 ∧ (s_marks n ≠ 0 → Good n ∧ s_marks n = 1000 * Real.log ↑n)
  unfold s_marks
  --> ⊢ (0 ≤ if s_trial 4000 n 2 = 1 then 1000 * Real.log ↑n else 0) ∧ (if s_trial 4000 n 2 = 1 then 1000 * Real.log ↑n else 0) ≤ 20563 ∧ ((if s_trial 4000 n 2 = 1 then 1000 * Real.log ↑n else 0) ≠ 0 → Good n ∧ (if s_trial 4000 n 2 = 1 then 1000 * Real.log ↑n else 0) = 1000 * Real.log ↑n)
  split
  swap; /-> h✝ : ¬s_trial 4000 n 2 = 1  ⊢ 0 ≤ 0 ∧ 0 ≤ 20563 ∧ (0 ≠ 0 → Good n ∧ 0 = 1000 * Real.log ↑n) -/ · simp
  --> h✝ : s_trial 4000 n 2 = 1
  --> ⊢ 0 ≤ 1000 * Real.log ↑n ∧ 1000 * Real.log ↑n ≤ 20563 ∧ (1000 * Real.log ↑n ≠ 0 → Good n ∧ 1000 * Real.log ↑n = 1000 * Real.log ↑n)
  refine ⟨by positivity, ?_, fun _ => ⟨⟨trial_spec ‹_› (by omega) (Nat.minFac_prime (by omega)).two_le, a, by omega⟩, rfl⟩⟩
  --> ⊢ 1000 * Real.log ↑n ≤ 20563
  have := Real.log_le_log (x := n ^ 3) (y := 2 ^ 89 * 0.9922) (by bound) (by grw [b]; /-> ⊢ ↑850000000 ^ 3 ≤ 2 ^ 89 * 0.9922 -/ norm_num)
  --> this : Real.log (↑n ^ 3) ≤ Real.log (2 ^ 89 * 0.9922)
  rw [Real.log_mul (by simp) (by norm_num), Real.log_pow, Real.log_pow] at this
  --> this : ↑3 * Real.log ↑n ≤ ↑89 * Real.log 2 + Real.log 0.9922
  push_cast at this
  --> this : 3 * Real.log ↑n ≤ 89 * Real.log 2 + Real.log 0.9922
  linarith [Real.log_two_lt_d9, Real.log_le_sub_one_of_pos (x := 0.9922) (by norm_num)]

theorem law_count {n : ℕ} (hn : 0 < n) (p : ℕ → Prop) [DecidablePred p] : law.real {d | p (randint d 0 n)} = #{r ∈ range n | p r} / n := by
  have := sum_measureReal_preimage_singleton (μ := law) {r ∈ range n | p r} fun _ _ => measurable_randint 0 n .of_discrete
  --> this : ∑ b ∈ range n with p b, law.real ((fun x => randint x 0 n) ⁻¹' {b}) = law.real ((fun x => randint x 0 n) ⁻¹' ↑({r ∈ range n | p r}))
  rw [sum_congr rfl fun r hr => by exact law_randint 0 (mem_range.1 (mem_filter.1 hr).1)] at this
  --> this : ∑ r ∈ range n with p r, 1 / ↑n = law.real ((fun x => randint x 0 n) ⁻¹' ↑({r ∈ range n | p r}))
  simpa [randint_lt _ _ hn, div_eq_mul_inv] using this.symm

theorem law_both {p q : Draw → Prop} (hp : Measurable p) (hq : Measurable q) :
    law.real {d | p (part d 0) ∧ q (part d 1)} = law.real {d | p d} * law.real {d | q d} := by
  rw [← (law_part 0).measureReal_preimage hp.setOf.nullMeasurableSet, ← (law_part 1).measureReal_preimage hq.setOf.nullMeasurableSet]
  --> ⊢ … = law.real ((fun x => part x 0) ⁻¹' {a | p a}) * law.real ((fun x => part x 1) ⁻¹' {a | q a})
  exact (congrArg _ ((indep_part.indepFun zero_ne_one).measure_inter_preimage_eq_mul _ _ hp.setOf hq.setOf)).trans ENNReal.toReal_mul

@[fun_prop] theorem measurable_try : Measurable s_try := .of_discrete

@[fun_prop] theorem measurable_pick (k) : Measurable (s_pick k) := by
  induction k <;> rw [funext (s_pick.eq_1 _)] <;> simp
  --> a✝ : Measurable (s_pick n✝)
  --> ⊢ Measurable fun x => if s_try (randint (part x 0) 0 5809200000000) = 0 then s_pick n✝ (part x 1) else s_try (randint (part x 0) 0 5809200000000)
  exact .ite (Measurable.setOf (by fun_prop)) (by fun_prop) (by fun_prop)

def tried (p : ℕ) : ℝ := law.real {d | s_try (randint d 0 5809200000000) = p}

theorem law_pick (k) {p} (hp : p ≠ 0) : law.real {d | s_pick k d = p} * (1 - tried 0) ≤ tried p := by
  induction k with
  --> ⊢ law.real {d | s_pick 0 d = p} * (1 - tried 0) ≤ tried p
  | zero => simp [s_pick, hp.symm, tried]
  | succ k ih =>
    --> ih : law.real {d | s_pick k d = p} * (1 - tried 0) ≤ tried p
    --> ⊢ law.real {d | s_pick (k + 1) d = p} * (1 - tried 0) ≤ tried p
    have : law.real {d | s_pick (k + 1) d = p} ≤ tried 0 * law.real {d | s_pick k d = p} + tried p * law.real {_d | True} := by
      rw [tried, tried, ← law_both (by fun_prop) (by fun_prop), ← law_both (by fun_prop) (by fun_prop)]
      --> ⊢ law.real {d | s_pick (k + 1) d = p} ≤ law.real {d | s_try (randint (part d 0) 0 5809200000000) = 0 ∧ s_pick k (part d 1) = p} + law.real {d | s_try (randint (part d 0) 0 5809200000000) = p ∧ True}
      refine (measureReal_mono fun d (h : _ = _) => ?_).trans (measureReal_union_le ..)
      --> d : Draw;  h : s_pick (k + 1) d = p
      --> ⊢ d ∈ {d | s_try (randint (part d 0) 0 5809200000000) = 0 ∧ s_pick k (part d 1) = p} ∪ {d | s_try (randint (part d 0) 0 5809200000000) = p ∧ True}
      rw [s_pick, if_neg (by simp)] at h
      --> h : (if s_try (randint (part d 0) 0 5809200000000) = 0 then s_pick (k + 1 - 1) (part d 1) else s_try (randint (part d 0) 0 5809200000000)) = p
      split at h
      --> h✝ : s_try (randint (part d 0) 0 5809200000000) = 0;  h : s_pick (k + 1 - 1) (part d 1) = p
      exacts [.inl ⟨‹_›, h⟩, .inr ⟨h, trivial⟩]
    rw [Set.ofPred_true, probReal_univ] at this
    --> this : law.real {d | s_pick (k + 1) d = p} ≤ tried 0 * law.real {d | s_pick k d = p} + tried p * 1
    have : 0 ≤ tried 0 ∧ tried 0 ≤ 1 := ⟨measureReal_nonneg, measureReal_le_one⟩
    nlinarith [this.1, this.2]

irreducible_def pool : ℕ := 282000000

theorem pick_spec {k d} (h : s_pick k d ≠ 0) : ∃ i < pool, s_pick k d = s_number i := by
  induction k generalizing d <;> rw [s_pick] at h ⊢
  --> h : (if 0 = 0 then 0 else if s_try (randint (part d 0) 0 5809200000000) = 0 then s_pick (0 - 1) (part d 1) else s_try (randint (part d 0) 0 5809200000000)) ≠ 0
  --> ⊢ ∃ i < pool, (if 0 = 0 then 0 else if s_try (randint (part d 0) 0 5809200000000) = 0 then s_pick (0 - 1) (part d 1) else s_try (randint (part d 0) 0 5809200000000)) = s_number i
  · simp at h
  --> a✝ : ∀ {d : Draw}, s_pick n✝ d ≠ 0 → ∃ i < pool, s_pick n✝ d = s_number i
  --> h : (if n✝ + 1 = 0 then 0 else if s_try (randint (part d 0) 0 5809200000000) = 0 then s_pick (n✝ + 1 - 1) (part d 1) else s_try (randint (part d 0) 0 5809200000000)) ≠ 0
  --> ⊢ ∃ i < pool, (if n✝ + 1 = 0 then 0 else if s_try (randint (part d 0) 0 5809200000000) = 0 then s_pick (n✝ + 1 - 1) (part d 1) else s_try (randint (part d 0) 0 5809200000000)) = s_number i
  next k ih =>
    --> ih : ∀ {d : Draw}, s_pick k d ≠ 0 → ∃ i < pool, s_pick k d = s_number i
    --> h : (if k + 1 = 0 then 0 else if … then s_pick (k + 1 - 1) (part d 1) else …) ≠ 0
    --> ⊢ ∃ i < pool, (if k + 1 = 0 then 0 else if … then s_pick (k + 1 - 1) (part d 1) else …) = s_number i
    simp only [k.succ_ne_zero, if_false] at h ⊢
    --> h : (if … then s_pick (k + 1 - 1) (part d 1) else …) ≠ 0
    --> ⊢ ∃ i < pool, (if … then s_pick (k + 1 - 1) (part d 1) else …) = s_number i
    split_ifs at h ⊢
    --> h✝ : s_try (randint (part d 0) 0 5809200000000) = 0;  h : s_pick (k + 1 - 1) (part d 1) ≠ 0
    --> ⊢ ∃ i < pool, s_pick (k + 1 - 1) (part d 1) = s_number i
    exacts [ih h, ⟨_, Nat.div_lt_of_lt_mul (pool_def ▸ randint_lt _ _ (by simp)), if_pos (ite_ne_right_iff.1 h).1⟩]

theorem number_inj : s_number.Injective := fun _ _ => by unfold s_number; /-> ⊢ x✝¹ * 3 + x✝¹ % 2 + 3999997 = x✝ * 3 + x✝ % 2 + 3999997 → x✝¹ = x✝ -/ omega

def tickets (i : ℕ) : ℝ := ⌊s_marks (s_number i)⌋₊

theorem law_try (p : ℕ → Prop) [DecidablePred p] (h : ¬p 0) :
    law.real {d | p (s_try (randint d 0 5809200000000))} = (∑ i ∈ range pool, if p (s_number i) then tickets i else 0) / 5809200000000 := by
  rw [show 5809200000000 = pool * 20600 by rw [pool_def], law_count (by simp [pool_def]) fun r => p (s_try r), card_filter, sum_blocks, Nat.cast_sum]
  --> ⊢ (∑ x ∈ range pool, ↑(∑ j ∈ range 20600, if p (s_try (x * 20600 + j)) then 1 else 0)) / ↑(pool * 20600) = …
  refine congrArg₂ _ (sum_congr rfl fun i hi => ?_) (by simp [pool_def])
  --> i : ℕ;  hi : i ∈ range pool
  --> ⊢ ↑(∑ j ∈ range 20600, if p (s_try (i * 20600 + j)) then 1 else 0) = if p (s_number i) then tickets i else 0
  have : ⌊s_marks (s_number i)⌋₊ ≤ 20600 := Nat.floor_le_of_le ((marks_spec (pool_def ▸ mem_range.1 hi)).2.1.trans (by norm_num))
  unfold s_try
  --> ⊢ ↑(∑ j ∈ range 20600, if p (if ↑((i * 20600 + j) % 20600 + 1) ≤ s_marks (s_number ((i * 20600 + j) / 20600)) then s_number ((i * 20600 + j) / 20600) else 0) then 1 else 0) = …
  generalize 20600 = m at this
  --> m : ℕ;  this : ⌊s_marks (s_number i)⌋₊ ≤ m
  --> ⊢ ↑(∑ j ∈ range m, if p (if ↑((i * m + j) % m + 1) ≤ s_marks (s_number ((i * m + j) / m)) then s_number ((i * m + j) / m) else 0) then 1 else 0) = …
  simp +contextual only [div_mod, ← mem_range, apply_ite p, h, ← Nat.le_floor_iff' (Nat.succ_ne_zero _), ← card_filter]
  --> ⊢ ↑(#({i_1 ∈ range m | if i_1.succ ≤ ⌊s_marks (s_number i)⌋₊ then p (s_number i) else False})) = …
  split
  --> h✝ : p (s_number i)
  --> ⊢ ↑(#({i_1 ∈ range m | if i_1.succ ≤ ⌊s_marks (s_number i)⌋₊ then p (s_number i) else False})) = tickets i
  next k => exact congrArg _ (.trans (congrArg _ (by ext; simp [k]; omega)) (card_range _))
  --> h✝ : ¬p (s_number i)
  --> ⊢ ↑(#({i_1 ∈ range m | if i_1.succ ≤ ⌊s_marks (s_number i)⌋₊ then p (s_number i) else False})) = 0
  next k => simp [k]

theorem gain_mem (i) : 0 ≤ 0.00003161 - 126 / (s_number i : ℝ) := by
  grw [show s_number i ≥ 3999997 from le_add_self]; /-> ⊢ 0 ≤ 3161e-8 - 126 / ↑3999997 -/ norm_num

/-- Unless `P` divides `n`, at most 126 residues pass. -/
structure Sharp (n : ℕ) (test : ℕ → ℕ → Prop) : Prop where
  ne : n ≠ 0
  le : Real.log n ≤ 35800 * Real.log 2
  zero : ∀ r, ¬test 0 r
  few : ∀ P [Good P], ¬P ∣ n → ∃ R : Finset (ZMod P), #R ≤ 126 ∧ ∀ r, test P r → (r : ZMod P) ∈ R

variable {n : ℕ} {test : ℕ → ℕ → Prop} (h : Sharp n test)
include h

theorem Sharp.point (P) [G : Good P] (k : ¬P ∣ n) {m} (hm : 10 ^ 12 ≤ m) : law.real {d | test P (randint d 0 m)} ≤ 126 / P + 1e-9 := by
  classical
  obtain ⟨R, a, b⟩ := h.few P k
  --> R : Finset (ZMod P);  a : #R ≤ 126;  b : ∀ (r : ℕ), test P r → ↑r ∈ R
  have : #{r ∈ range m | test P r} ≤ #(R ×ˢ Iic (m / P)) := card_le_card_of_injOn (fun r => (r, r / P))
    (fun r => by simpa using fun l t => ⟨b r t, Nat.div_le_div_right l.le⟩)
    fun r _ s _ => by simpa [ZMod.natCast_eq_natCast_iff'] using flip Nat.ext_div_mod
  grw [law_count (by omega), this, card_product, a, Nat.card_Iic]
  --> ⊢ ↑(126 * (m / P + 1)) / ↑m ≤ 126 / ↑P + 1e-9
  push_cast
  --> ⊢ 126 * (↑(m / P) + 1) / ↑m ≤ 126 / ↑P + 1e-9
  grw [Nat.cast_div_le, div_le_iff₀ (by bound)]
  --> ⊢ 126 * (↑m / ↑P + 1) ≤ (126 / ↑P + 1e-9) * ↑m
  rify at hm
  --> hm : 10 ^ 12 ≤ ↑m
  linear_combination 1e-9 * hm

open ArithmeticFunction.vonMangoldt in
theorem Sharp.once (g : 24814670 < ∑ i ∈ range pool, s_gain (s_number i)) (k) {m} (hm : 10 ^ 12 ≤ m) :
    law.real {d | test (s_pick k (part d 0)) (randint (part d 1) 0 m)} ≤ 0.00003162 := by
  have pos (i) : 0 ≤ tickets i := Nat.cast_nonneg _
  have pick (i) (hi : i ∈ range pool) : law.real {d | s_pick k d = s_number i} * ∑ i ∈ range pool, tickets i ≤ tickets i := by
    have z (i) : s_number i ≠ 0 := by simp [s_number]
    have := law_pick k (z i)
    --> this : law.real {d | s_pick k d = s_number i} * (1 - tried 0) ≤ tried (s_number i)
    rw [tried, tried, ← probReal_compl_eq_one_sub (Measurable.setOf (by fun_prop)), Set.compl_ofPred, law_try (¬· = 0) (by simp), law_try (· = _) (z i).symm] at this
    --> this : … * ((∑ i ∈ range pool, if ¬s_number i = 0 then tickets i else 0) / 5809200000000) ≤ (∑ i_1 ∈ range pool, if s_number i_1 = s_number i then tickets i_1 else 0) / 5809200000000
    simp only [number_inj.eq_iff, sum_ite_eq', hi, z, not_false_iff, if_true] at this
    --> this : … * ((∑ x ∈ range pool, tickets x) / 5809200000000) ≤ tickets i / 5809200000000
    linarith
  have term (i) (hi : i ∈ range pool) : law.real {d | s_pick k d = s_number i} * law.real {d | test (s_number i) (randint d 0 m)} *
      ∑ i ∈ range pool, tickets i + s_gain (s_number i) ≤ 0.00003162 * tickets i + 1000 * if s_number i ∈ n.divisors then Λ (s_number i) else 0 := by
    obtain ⟨a, -, b⟩ := marks_spec (pool_def ▸ mem_range.1 hi)
    --> a : 0 ≤ s_marks (s_number i)
    --> b : s_marks (s_number i) ≠ 0 → Good (s_number i) ∧ s_marks (s_number i) = 1000 * Real.log ↑(s_number i)
    have := gain_mem i
    --> this : 0 ≤ 3161e-8 - 126 / ↑(s_number i)
    have p := pos i
    --> p : 0 ≤ tickets i
    have l : tickets i ≤ _ := Nat.floor_le a
    --> l : tickets i ≤ s_marks (s_number i)
    grw [mul_right_comm, pick i hi, s_gain, show max _ 0 ≤ tickets i from max_le (Nat.sub_one_lt_floor _).le p]
    --> ⊢ tickets i * … + tickets i * (3161e-8 - 126 / ↑(s_number i)) ≤ …
    by_cases z : s_marks (s_number i) = 0
    --> z : s_marks (s_number i) = 0
    · simp [tickets, z]; /-> ⊢ 0 ≤ if s_number i ∣ n ∧ ¬n = 0 then 1000 * Λ (s_number i) else 0 -/ split <;> simp
    --> z : ¬s_marks (s_number i) = 0
    obtain ⟨G, b⟩ := b z
    --> G : Good (s_number i);  b : s_marks (s_number i) = 1000 * Real.log ↑(s_number i)
    split
    --> h✝ : s_number i ∈ n.divisors  ⊢ … ≤ 3162e-8 * tickets i + 1000 * Λ (s_number i)
    · grw [measureReal_le_one, ArithmeticFunction.vonMangoldt_apply_prime G.prime, sub_le_self _ (by positivity)]; /-> ⊢ tickets i * 1 + tickets i * 3161e-8 ≤ 3162e-8 * tickets i + 1000 * Real.log ↑(s_number i) -/ linarith
    --> h✝ : s_number i ∉ n.divisors  ⊢ … ≤ 3162e-8 * tickets i + 1000 * 0
    next c => grw [h.point _ (by simpa [h.ne] using c) hm]; /-> c : s_number i ∉ n.divisors  ⊢ tickets i * (126 / ↑(s_number i) + 1e-9) + … ≤ 3162e-8 * tickets i + 1000 * 0 -/ linarith
  have sum : ∑ i ∈ range pool, (if s_number i ∈ n.divisors then Λ (s_number i) else 0) ≤ Real.log n := by
    rw [← sum_filter, ← sum_image number_inj.injOn, ← ArithmeticFunction.vonMangoldt_sum]
    --> ⊢ ∑ x ∈ image s_number ({a ∈ range pool | s_number a ∈ n.divisors}), Λ x ≤ ∑ i ∈ n.divisors, Λ i
    exact sum_le_sum_of_subset_of_nonneg (image_subset_iff.2 fun _ h => (mem_filter.1 h).2) (by simp)
  have := sum_le_sum term
  --> this : ∑ i ∈ range pool, (law.real {d | s_pick k d = s_number i} * law.real {d | test (s_number i) (randint d 0 m)} * ∑ i ∈ range pool, tickets i + s_gain (s_number i)) ≤ ∑ i ∈ range pool, (3162e-8 * tickets i + 1000 * if s_number i ∈ n.divisors then Λ (s_number i) else 0)
  simp only [sum_add_distrib, ← mul_sum, ← sum_mul] at this
  --> this : (∑ i ∈ range pool, …) * ∑ i ∈ range pool, tickets i + ∑ x ∈ range pool, s_gain (s_number x) ≤ 3162e-8 * ∑ i ∈ range pool, tickets i + 1000 * ∑ i ∈ range pool, …
  trans ∑ i ∈ range pool, law.real {d | s_pick k d = s_number i} * law.real {d | test (s_number i) (randint d 0 m)}
  --> ⊢ … ≤ ∑ i ∈ range pool, law.real {d | s_pick k d = s_number i} * law.real {d | test (s_number i) (randint d 0 m)}
  · rw [← sum_congr rfl fun _ _ => law_both (by fun_prop) (by fun_prop)]
    --> ⊢ … ≤ ∑ x ∈ range pool, law.real {d | s_pick k (part d 0) = s_number x ∧ test (s_number x) (randint (part d 1) 0 m)}
    refine le_trans (measureReal_mono (fun d (t : test _ _) => ?_) (measure_ne_top _ _)) (measureReal_biUnion_finset_le ..)
    --> d : Draw;  t : test (s_pick k (part d 0)) (randint (part d 1) 0 m)
    --> ⊢ d ∈ ⋃ b ∈ range pool, {d | s_pick k (part d 0) = s_number b ∧ test (s_number b) (randint (part d 1) 0 m)}
    obtain ⟨i, hi, e⟩ := @pick_spec k (part d 0) fun e => h.zero _ (e ▸ t)
    --> i : ℕ;  hi : i < pool;  e : s_pick k (part d 0) = s_number i
    exact Set.mem_biUnion (mem_range.2 hi) ⟨e, e ▸ t⟩
  --> ⊢ ∑ i ∈ range pool, law.real {d | s_pick k d = s_number i} * law.real {d | test (s_number i) (randint d 0 m)} ≤ 3162e-8
  · exact (lt_of_mul_lt_mul_right (by linarith [h.le, Real.log_two_lt_d9]) (sum_nonneg' (s := range pool) pos)).le

theorem Sharp.luck (k) {m M} (hm : 10 ^ 12 ≤ m) (hM : M = 500000) : law.real {d | 45480 ≤ ∑ i ∈ range M, s_gain (s_number (randint (part d i) 0 282000000)) ∧
    ∀ j < 2, test (s_pick k (part (part d j) 0)) (randint (part (part d j) 1) 0 m)} ≤ 1 / 10 ^ 9 := by
  rcases lt_or_ge 24814670 (∑ i ∈ range pool, s_gain (s_number i)) with g | g
  --> g : 24814670 < ∑ i ∈ range pool, s_gain (s_number i)
  · have t : Measurable fun d => test (s_pick k (part d 0)) (randint (part d 1) 0 m) :=
      (Measurable.of_discrete (f := test.uncurry)).comp (.prodMk (by fun_prop) (by fun_prop))
    refine le_trans (measureReal_mono fun d h => ?_) ((law_both t t).trans_le ?_)
    --> d : Draw
    --> h : d ∈ {d | 45480 ≤ ∑ i ∈ range M, s_gain (s_number (randint (part d i) 0 282000000)) ∧ ∀ j < 2, test (s_pick k (part (part d j) 0)) (randint (part (part d j) 1) 0 m)}
    --> ⊢ d ∈ {d | test (s_pick k (part (part d 0) 0)) (randint (part (part d 0) 1) 0 m) ∧ test (s_pick k (part (part d 1) 0)) (randint (part (part d 1) 1) 0 m)}
    · exact ⟨h.2 0 two_pos, h.2 1 one_lt_two⟩
    --> ⊢ law.real {d | test (s_pick k (part d 0)) (randint (part d 1) 0 m)} * law.real {d | test (s_pick k (part d 0)) (randint (part d 1) 0 m)} ≤ 1 / 10 ^ 9
    · grw [h.once g k hm, h.once g k hm]; /-> ⊢ 3162e-8 * 3162e-8 ≤ 1 / 10 ^ 9 -/ norm_num
  --> g : ∑ i ∈ range pool, s_gain (s_number i) ≤ 24814670
  rw [← pool_def]
  --> ⊢ law.real {d | 45480 ≤ ∑ i ∈ range M, s_gain (s_number (randint (part d i) 0 pool)) ∧ …} ≤ 1 / 10 ^ 9
  have pos : 0 < pool := by simp [pool_def]
  have mean (f : ℕ → ℝ) : ∫ d, f (randint d 0 pool) ∂law = (∑ i ∈ range pool, f i) / 282000000 := by
    rw [← integral_map (by fun_prop) .of_discrete, ← setIntegral_eq_integral_of_ae_compl_eq_zero (s := range pool)
      ((ae_map_iff (by fun_prop) .of_discrete).2 (by simp [randint_lt _ _ pos])), setIntegral_finset _ .finset, sum_div]
    --> ⊢ ∑ x ∈ range pool, (Measure.map (fun d => randint d 0 pool) law).real {x} • f x = ∑ i ∈ range pool, f i / 282000000
    refine sum_congr rfl fun i hi => ?_
    --> i : ℕ;  hi : i ∈ range pool
    --> ⊢ (Measure.map (fun d => randint d 0 pool) law).real {i} • f i = f i / 282000000
    rw [(map_measureReal_apply (by fun_prop) .of_discrete).trans (by exact law_randint 0 (mem_range.1 hi)), pool_def]
    --> ⊢ (1 / ↑282000000) • f i = f i / 282000000
    ring
  refine le_trans (measureReal_mono fun d h => ?_) ((hoeffding (f := fun d => s_gain (s_number (randint d 0 pool))) (by fun_prop)
    (a := 0) (b := 0.65) (fun d => ?_) M (t := 1482.3) (by norm_num)).trans ?_)
  --> d : Draw
  --> h : d ∈ {d | 45480 ≤ ∑ i ∈ range M, s_gain (s_number (randint (part d i) 0 pool)) ∧ ∀ j < 2, test (s_pick k (part (part d j) 0)) (randint (part (part d j) 1) 0 m)}
  --> ⊢ d ∈ {d | ↑M * ∫ (e : Draw), s_gain (s_number (randint e 0 pool)) ∂law + 1482.3 ≤ …}
  · refine le_trans (b := 45480) ?_ h.1
    --> ⊢ ↑M * ∫ (e : Draw), s_gain (s_number (randint e 0 pool)) ∂law + 1482.3 ≤ 45480
    grw [mean fun i => s_gain (s_number i), hM, g]
    --> ⊢ ↑500000 * (24814670 / 282000000) + 1482.3 ≤ 45480
    norm_num
  --> d : Draw  ⊢ s_gain (s_number (randint d 0 pool)) ∈ Set.Icc 0 0.65
  · have := gain_mem (randint d 0 pool)
    --> this : 0 ≤ 3161e-8 - 126 / ↑(s_number (randint d 0 pool))
    unfold s_gain
    --> ⊢ max (s_marks (s_number (randint d 0 pool)) - 1) 0 * (3161e-8 - 126 / ↑(s_number (randint d 0 pool))) ∈ Set.Icc 0 0.65
    exact ⟨by positivity, by grw [(marks_spec (pool_def ▸ randint_lt d 0 pos : randint d 0 pool < _)).2.1, sub_le_self 0.00003161 (by positivity)]; /-> ⊢ max (20563 - 1) 0 * 3161e-8 ≤ 0.65 -/ norm_num⟩
  --> ⊢ Real.exp (-2 * 1482.3 ^ 2 / (↑M * (0.65 - 0) ^ 2)) ≤ 1 / 10 ^ 9
  · trans Real.exp (Real.log (2 ^ (-30 : ℤ)))
    --> ⊢ Real.exp (-2 * 1482.3 ^ 2 / (↑M * (0.65 - 0) ^ 2)) ≤ Real.exp (Real.log (2 ^ (-30)))
    · rw [Real.exp_le_exp, Real.log_zpow, hM]; norm_num; /-> ⊢ 30 * Real.log 2 ≤ 219721329 / 10562500 -/ linarith [Real.log_two_lt_d9]
    --> ⊢ Real.exp (Real.log (2 ^ (-30))) ≤ 1 / 10 ^ 9
    · norm_num [Real.exp_log]

end

end Slice
end

section -- Slice.Plain
/-! Form's folded entries are the rows that the tasks expect. -/

namespace Slice

open Numerics Finset Circ Gen Res

noncomputable section

attribute [-simp] CharP.cast_eq_zero

variable {P z key x f f0 t n b : ℕ} [Good P] [Glue] {pair : ℕ → ℕ → ℕ → ℕ} {four : Four}

def reduced (P : ℕ) [Good P] : Tables (ZMod P) where
  F f a b i j := red P (Form.tables.F f a b i j)
  U c i j := f_U P (f_oid c.1 (c.2 + 1)) i j
  Vi c i j := f_Vi P (f_oid c.1 (c.2 + 1)) i j
  q c i := f_q P (f_oid c.1 (c.2 + 1)) i
  s k i := f_s P k i
  y k := red P (f_y k)

theorem small : Small (reduced P) (s_U P) (s_q P) (s_P P) := by
  have e (c) {i j} (_ : i < 64) (_ : j < 64) : (c * 4096 + i * 64 + j) / 4096 = c ∧ (c * 4096 + i * 64 + j) / 64 % 64 = i ∧ (c * 4096 + i * 64 + j) % 64 = j := by omega
  refine ⟨fun c _ _ i j => by simp only [s_U, e c i j, reduced, dec, s_oid], fun _ _ _ h => by simp [reduced, f_U, h.not_ge],
    fun _ _ => by simp only [s_q, reduced, dec, s_oid], (Form.res_q P _ 0).red_eq.symm.trans ?_, fun c _ _ i j => ?_⟩
  --> ⊢ red P (Form.tables.q (k_kinds, 0) 0) = 1
  · simpa [Form.tables, ← f_nk.eq_1, Form.Top.sizes] using (@Res.one P 0 0).red_eq
  --> c : ℕ;  i : x✝¹ < 64;  j : x✝ < 64  ⊢ ↑(s_P P (c * 4096 + x✝¹ * 64 + x✝)) = gram (reduced P) c x✝¹ x✝
  · simp only [s_P, e c i j, gram, reduced, Nat.cast_ite, Nat.cast_one, Nat.cast_zero]

theorem m_eq (n) : (s_m P z n : ZMod P) = cheb P z (n - 1) := cheb_eq ..

theorem F_ne {a b i j} (h : (reduced P).F f a b i j ≠ 0) : i < f_nf (f_ik (2 * f_key f 0) 1) ∧ j < f_nf (f_ik (2 * f_key f 0) 2) ∧
    a < f_nf (f_kind f 2) ∧ b < f_nf (f_kind f 3) := by
  simpa [f_kind, f_side] using Form.F_ne fun e => h ((congrArg (red P) e).trans (@Res.zero P 0 0).red_eq)

def fold (P z t o c n : ℕ) : ZMod P :=
  if t = 0 then if n = c then 1 else 0 else if t = 1 → n / 8 = c / 2 then (s_L P z t o c n : ZMod P) else 0

theorem F_zero {a b w} (h : s_box (2 * f_key f 0) w ≠ 1) : (reduced P).F f a b (w % 64) (w / 64) = 0 :=
  h.imp_symm fun e => if_pos ((F_ne e).imp_right And.left)

theorem F_eq {c d w} (h0 : f0 ≤ f) (hf : f < f_forms) (b : s_box (2 * f_key f 0) w = 1) (hi : s_has f 0 (2 * f_key f 0) w = 1) (ho : f_dom f 1 c d = 1)
    (k : (f_ftype f 2 < 2 ∨ f_ftype f 2 + c < 4) ∧ f_ftype f 3 < 2) : f_F P (s_L P z) f0 f c d (w % 64) (w / 64) = ∑ i ∈ range 64, ∑ j ∈ range 64,
      fold P z (f_ftype f 2) (f_farg f 2) c i * fold P z (f_ftype f 3) (f_farg f 3) d j * (reduced P).F f i j (w % 64) (w / 64) := by
  have e {v c n} (hv : v < 4) (hn : n ∈ range 64) (a : n < f_nf (f_kind f v)) (k : f_ftype f v < 2 ∨ f_ftype f v + c < 4) :
      f_Lm P (s_L P z) (f_vf f v) c n = fold P z (f_ftype f v) (f_farg f v) c n := by
    simp only [f_Lm, f_hi, f_lo, Form.Top.fold f hf v hv, lt_min_iff, a, and_true, fold]
    generalize f_ftype f v = t at k
    --> t : ℕ;  k : t < 2 ∨ t + c < 4
    --> ⊢ ↑(if (if t = 0 then c else if t = 1 then c / 2 * 8 else 64 * (c + t - 3)) ≤ n ∧ n < (if t = 0 then c else if t = 1 then c / 2 * 8 else 64 * (c + t - 3)) + 8 ^ t then if t = 0 then 1 else s_L P z t (f_farg f v) c n % P else 0) = if t = 0 then if n = c then 1 else 0 else if t = 1 → n / 8 = c / 2 then ↑(s_L P z t (f_farg f v) c n) else 0
    have : t < 4 := by omega
    rw [mem_range] at hn
    --> hn : n < 64
    interval_cases t <;> simp <;> first | omega | exact if_congr (by omega) rfl rfl
  rw [Form.cast_F h0 hf (by rwa [s_has, if_pos b] at hi) ho]
  --> ⊢ ∑ o1 ∈ range 64, ∑ o2 ∈ range 64, ↑(f_Lm P (s_L P z) (f_vf f 2) c o1) * ↑(f_Lm P (s_L P z) (f_vf f 3) d o2) * red P (Form.tables.F f o1 o2 (w % 64) (w / 64)) = …
  refine sum_congr rfl fun i hi => sum_congr rfl fun j hj => mul_eq_mul_right_iff.2 (or_iff_not_imp_right.2 fun n => ?_)
  --> i : ℕ;  hi : i ∈ range 64;  j : ℕ;  hj : j ∈ range 64
  --> n : ¬red P (Form.tables.F f i j (w % 64) (w / 64)) = 0
  --> ⊢ ↑(f_Lm P (s_L P z) (f_vf f 2) c i) * ↑(f_Lm P (s_L P z) (f_vf f 3) d j) = …
  rw [e (by simp) hi (F_ne n).2.2.1 k.1, e (by simp) hj (F_ne n).2.2.2 (.inl k.2)]

theorem dom_lt {c d} (h : f_dom f t c d = 1) : c < 64 ∧ d < 64 := (ite_eq_one.1 h).imp_right And.left

set_option hygiene false in local notation "plain" => s_plain P z (f_F P (s_L P z) (s_form key)) key

theorem even_eq {o w} (K : s_edgeKey key (s_form key) o n = 1) (ho : s_get key 4 = o) (o5 : o < 5) (hb : b < s_tiles o n)
    (bw : s_box (2 * s_op key) w = 1) (hi : s_has (s_form key) 0 (2 * s_op key) w = 1) :
    s_G (f_F P (s_L P z) (s_form key)) key (s_TILE o b) 0 w - s_G (f_F P (s_L P z) (s_form key)) key (s_TILE o b) 1 w =
      slice (tile ((reduced P).F (s_form key) · · (w % 64) (w / 64)) o (s_TILE o b)) z := by
  simp only [s_edgeKey, ite_eq_one] at K
  obtain ⟨a, c, -, ni, -⟩ := K
  --> a : ∀ t < 2, s_named (s_form key + t) key t (k_no (s_op key)) = 1 ∧ ∀ p < n, s_has (s_form key + t) 0 (2 * s_op key) (s_ORD o p) = 1
  --> c : ∀ b < s_tiles o n, (o ≠ 0 ∨ s_TILE o b = 0) ∧ (s_box (2 * s_op key) (s_TILE o b % 8 * 8 + s_TILE o b / 8 * 512) ≠ 1 ∨ ∀ k < 2, o < k ∨ f_dom (s_form key) 1 (s_TILE o b % 8 * 2 + k) (s_TILE o b / 8 * 2 + k) = 1)
  --> ni : if o = 0 then k_ni (s_op key) < 2 else k_ni (s_op key) = 2
  obtain ⟨hf, op, ty, -⟩ := ite_eq_one.1 (a 0 two_pos).1
  --> hf : s_form key + 0 < f_forms;  op : f_key (s_form key + 0) 0 = s_op key
  --> ty : f_key (s_form key + 0) 1 = 0
  obtain ⟨t0, c⟩ := c b hb
  --> t0 : o ≠ 0 ∨ s_TILE o b = 0
  --> c : s_box (2 * s_op key) (s_TILE o b % 8 * 8 + s_TILE o b / 8 * 512) ≠ 1 ∨ ∀ k < 2, o < k ∨ f_dom (s_form key) 1 (s_TILE o b % 8 * 2 + k) (s_TILE o b / 8 * 2 + k) = 1
  refine .trans ?_ (sum_tile (Top.tile o o5 b (hb.trans_le (tiles_le ..))).2.2 fun s i j => cheb P z s * (reduced P).F _ i j _ _).symm
  --> ⊢ … = ∑ i ∈ range 64, ∑ j ∈ range 64, if s_tile o (i + 64 * j) = s_TILE o b then cheb P z ↑(s_slot o (i + 64 * j)) * (reduced P).F (s_form key) i j (w % 64) (w / 64) else 0
  simp only [s_G, s_o, s_f, s_side, ho]
  --> ⊢ ↑(if 0 ≤ o ∧ s_box (2 * s_op key) (s_TILE o b % 8 * 8 + s_TILE o b / 8 * 512) = 1 then f_F P (s_L P z) (s_form key) (s_form key) (s_TILE o b % 8 * 2 + 0) (s_TILE o b / 8 * 2 + 0) (w % 64) (w / 64) else 0) - ↑(if 1 ≤ o ∧ s_box (2 * s_op key) (s_TILE o b % 8 * 8 + s_TILE o b / 8 * 512) = 1 then f_F P (s_L P z) (s_form key) (s_form key) (s_TILE o b % 8 * 2 + 1) (s_TILE o b / 8 * 2 + 1) (w % 64) (w / 64) else 0) = …
  rw [add_zero] at hf op ty
  --> hf : s_form key < f_forms;  op : f_key (s_form key) 0 = s_op key;  ty : f_key (s_form key) 1 = 0
  clear a ho hb
  generalize s_form key = f, s_TILE o b = t, s_op key = p at *
  --> f t p : ℕ;  bw : s_box (2 * p) w = 1;  hi : s_has f 0 (2 * p) w = 1
  --> c✝ : ∀ b < s_tiles o n, (o ≠ 0 ∨ s_TILE o b = 0) ∧ (s_box (2 * p) (s_TILE o b % 8 * 8 + s_TILE o b / 8 * 512) ≠ 1 ∨ ∀ k < 2, o < k ∨ f_dom f 1 (s_TILE o b % 8 * 2 + k) (s_TILE o b / 8 * 2 + k) = 1)
  --> ni : if o = 0 then k_ni p < 2 else k_ni p = 2;  hf : f < f_forms;  op : f_key f 0 = p
  --> ty : f_key f 1 = 0;  t0 : o ≠ 0 ∨ t = 0
  --> c : s_box (2 * p) (t % 8 * 8 + t / 8 * 512) ≠ 1 ∨ ∀ k < 2, o < k ∨ f_dom f 1 (t % 8 * 2 + k) (t / 8 * 2 + k) = 1
  --> ⊢ (long)
  subst op
  --> bw : s_box (2 * f_key f 0) w = 1;  hi : s_has f 0 (2 * f_key f 0) w = 1
  --> c✝ : ∀ b < s_tiles o n, (o ≠ 0 ∨ s_TILE o b = 0) ∧ (s_box (2 * f_key f 0) … ≠ 1 ∨ …)
  --> ni : if o = 0 then k_ni (f_key f 0) < 2 else k_ni (f_key f 0) = 2
  --> c : s_box (2 * f_key f 0) (t % 8 * 8 + t / 8 * 512) ≠ 1 ∨ …  ⊢ (long)
  have ne (i j) (h : (reduced P).F f i j (w % 64) (w / 64) ≠ 0) : i < f_nf (f_ik (2 * f_key f 0) 1) ∧ j < f_nf (f_ik (2 * f_key f 0) 2) := by
    simpa [f_kind, f_side, ty] using (F_ne h).2.2
  by_cases bt : s_box (2 * f_key f 0) (t % 8 * 8 + t / 8 * 512) = 1
  swap
  --> bt : ¬s_box (2 * f_key f 0) (t % 8 * 8 + t / 8 * 512) = 1  ⊢ (long)
  · refine .trans (by simp [bt]) (sum_eq_zero fun i hi => sum_eq_zero fun j _ => ite_eq_right_iff.2 fun e => mul_eq_zero_of_right _ ?_).symm
    --> i : ℕ;  hi : i ∈ range 64;  j : ℕ;  x✝ : j ∈ range 64;  e : s_tile o (i + 64 * j) = t
    --> ⊢ (reduced P).F f i j (w % 64) (w / 64) = 0
    refine Not.imp_symm (fun k => if_pos ?_) bt
    --> k : ¬(reduced P).F f i j (w % 64) (w / 64) = 0
    --> ⊢ (t % 8 * 8 + t / 8 * 512) % 64 < f_nf (f_ik (2 * f_key f 0) 1) ∧ (t % 8 * 8 + t / 8 * 512) / 64 < f_nf (f_ik (2 * f_key f 0) 2)
    have := ne i j k
    --> this : i < f_nf (f_ik (2 * f_key f 0) 1) ∧ j < f_nf (f_ik (2 * f_key f 0) 2)
    rw [mem_range] at hi
    --> hi : i < 64
    unfold s_tile at e
    --> e : (if o = 0 then (i + 64 * j) / 64 else (i + 64 * j) / 8 % 8 + (i + 64 * j) / 512 * 8) = t
    split at e <;> omega
  --> bt : s_box (2 * f_key f 0) (t % 8 * 8 + t / 8 * 512) = 1  ⊢ (long)
  have eq (k) (hk : k < 2) (l : k ≤ o) := F_eq (P := P) (z := z) le_rfl hf bw hi ((c.neg_resolve_left bt k hk).resolve_left l.not_gt)
    (by simp [f_ftype, ty]; /-> k : ℕ;  hk : k < 2;  l : k ≤ o  ⊢ ((if k_ni (f_key f 0) = 2 then 1 else 2 * k_ni (f_key f 0)) ≤ 1 ∨ (if k_ni (f_key f 0) = 2 then 1 else 2 * k_ni (f_key f 0)) + (t % 8 * 2 + k) < 4) ∧ (if k_ni (f_key f 0) = 2 then 1 else 0) ≤ 1 -/ split_ifs at ni ⊢ <;> omega)
  --> eq : ∀ k < 2, k ≤ o → ↑(f_F P (s_L P z) f f (t % 8 * 2 + k) (t / 8 * 2 + k) (w % 64) (w / 64)) = ∑ i ∈ range 64, ∑ j ∈ range 64, fold P z (f_ftype f 2) (f_farg f 2) (t % 8 * 2 + k) i * fold P z (f_ftype f 3) (f_farg f 3) (t / 8 * 2 + k) j * (reduced P).F f i j (w % 64) (w / 64)
  --> ⊢ (long)
  split at ni
  --> h✝ : o = 0;  ni : k_ni (f_key f 0) < 2  ⊢ (long)
  next o0 =>
    --> o0 : o = 0  ⊢ (long)
    obtain rfl := t0.neg_resolve_left o0
    --> t0 : o ≠ 0 ∨ 0 = 0
    --> c : s_box (2 * f_key f 0) (0 % 8 * 8 + 0 / 8 * 512) ≠ 1 ∨ ∀ k < 2, o < k ∨ f_dom f 1 (0 % 8 * 2 + k) (0 / 8 * 2 + k) = 1
    --> bt : s_box (2 * f_key f 0) (0 % 8 * 8 + 0 / 8 * 512) = 1
    --> eq : ∀ k < 2, k ≤ o → ↑(f_F P (s_L P z) f f (0 % 8 * 2 + k) (0 / 8 * 2 + k) (w % 64) (w / 64)) = ∑ i ∈ range 64, ∑ j ∈ range 64, fold P z (f_ftype f 2) (f_farg f 2) (0 % 8 * 2 + k) i * fold P z (f_ftype f 3) (f_farg f 3) (0 / 8 * 2 + k) j * …
    --> ⊢ (long)
    rw [if_pos ⟨by omega, bt⟩, if_neg (by omega), eq 0 two_pos (by omega), Nat.cast_zero, sub_zero]
    --> ⊢ ∑ i ∈ range 64, ∑ j ∈ range 64, fold P z (f_ftype f 2) (f_farg f 2) (0 % 8 * 2 + 0) i * fold P z (f_ftype f 3) (f_farg f 3) (0 / 8 * 2 + 0) j * (reduced P).F f i j (w % 64) (w / 64) = ∑ i ∈ range 64, ∑ j ∈ range 64, if s_tile o (i + 64 * j) = 0 then cheb P z ↑(s_slot o (i + 64 * j)) * (reduced P).F f i j (w % 64) (w / 64) else 0
    refine sum_congr rfl fun i hi => ?_
    --> i : ℕ;  hi : i ∈ range 64
    --> ⊢ ∑ j ∈ range 64, fold P z (f_ftype f 2) (f_farg f 2) (0 % 8 * 2 + 0) i * fold P z (f_ftype f 3) (f_farg f 3) (0 / 8 * 2 + 0) j * (reduced P).F f i j (w % 64) (w / 64) = ∑ j ∈ range 64, if s_tile o (i + 64 * j) = 0 then cheb P z ↑(s_slot o (i + 64 * j)) * (reduced P).F f i j (w % 64) (w / 64) else 0
    simp only [s_tile, s_slot, dm (mem_range.1 hi)]
    --> ⊢ … = ∑ x ∈ range 64, if (if o = 0 then x else (i + 64 * x) / 8 % 8 + (i + 64 * x) / 512 * 8) = 0 then cheb P z ↑(if o = 0 then i else (i + 64 * x) % 8 + x % 8 * 8) * (reduced P).F f i x (w % 64) (w / 64) else 0
    simp [o0, f_ftype, ty, ni.ne, fold.eq_1 _ _ 0]
    --> ⊢ fold P z (2 * k_ni (f_key f 0)) (f_farg f 2) 0 i = cheb P z ↑i ∨ (reduced P).F f i 0 (w % 64) (w / 64) = 0
    refine or_iff_not_imp_right.2 fun k => ?_
    --> k : ¬(reduced P).F f i 0 (w % 64) (w / 64) = 0
    --> ⊢ fold P z (2 * k_ni (f_key f 0)) (f_farg f 2) 0 i = cheb P z ↑i
    interval_cases e : k_ni (f_key f 0)
    --> e : k_ni (f_key f 0) = 0;  ni : 0 < 2  ⊢ fold P z (2 * 0) (f_farg f 2) 0 i = cheb P z ↑i
    · have : i = 0 := by simpa [f_ik, f_ni, e, f_nf, f_off, Form.Top.sizes.1] using (ne _ _ k).1
      simp [this, fold]
    --> e : k_ni (f_key f 0) = 1;  ni : 1 < 2  ⊢ fold P z (2 * 1) (f_farg f 2) 0 i = cheb P z ↑i
    · simp [fold, s_L, m_eq]
  --> h✝ : ¬o = 0;  ni : k_ni (f_key f 0) = 2  ⊢ (long)
  next o0 =>
    --> o0 : ¬o = 0  ⊢ (long)
    simp only [bt, show 1 ≤ o by omega, zero_le, and_self, if_true, eq 0 two_pos, eq 1 one_lt_two, ← sum_sub_distrib]
    refine sum_congr rfl fun i hi => sum_congr rfl fun j _ => ?_
    --> i : ℕ;  hi : i ∈ range 64;  j : ℕ;  x✝ : j ∈ range 64
    --> ⊢ fold P z (f_ftype f 2) (f_farg f 2) (t % 8 * 2 + 0) i * fold P z (f_ftype f 3) (f_farg f 3) (t / 8 * 2 + 0) j * (reduced P).F f i j (w % 64) (w / 64) - fold P z (f_ftype f 2) (f_farg f 2) (t % 8 * 2 + 1) i * fold P z (f_ftype f 3) (f_farg f 3) (t / 8 * 2 + 1) j * (reduced P).F f i j (w % 64) (w / 64) = if s_tile o (i + 64 * j) = t then cheb P z ↑(s_slot o (i + 64 * j)) * (reduced P).F f i j (w % 64) (w / 64) else 0
    rw [mem_range] at hi
    --> hi : i < 64
    have e : s_tile o (i + 64 * j) = t ↔ j / 8 = t / 8 ∧ i / 8 = t % 8 := by rw [s_tile, if_neg o0]; /-> ⊢ (i + 64 * j) / 8 % 8 + (i + 64 * j) / 512 * 8 = t ↔ j / 8 = t / 8 ∧ i / 8 = t % 8 -/ omega
    rw [show s_slot o (i + 64 * j) = i % 8 + j % 8 * 8 by rw [s_slot, if_neg o0]; omega, Nat.cast_add, cheb_add]
    --> ⊢ … = if s_tile o (i + 64 * j) = t then (cheb P z ↑(i % 8) * cheb P z ↑(j % 8 * 8) - cheb P z (↑(i % 8) - 1) * cheb P z (↑(j % 8 * 8) - 1)) * … else 0
    simp [e, f_farg, f_ftype, ty, ni, fold, s_L, m_eq, div_mod one_lt_two, ite_and]
    --> ⊢ ((if j / 8 = t / 8 then if i / 8 = t % 8 then cheb P z (↑i % 8) * cheb P z (↑j % 8 * 8) * … else 0 else 0) - if j / 8 = t / 8 then if i / 8 = t % 8 then cheb P z (↑i % 8 - 1) * cheb P z (↑j % 8 * 8 - 1) * … else 0 else 0) = if j / 8 = t / 8 then if i / 8 = t % 8 then (cheb P z (↑i % 8) * cheb P z (↑j % 8 * 8) - cheb P z (↑i % 8 - 1) * cheb P z (↑j % 8 * 8 - 1)) * … else 0 else 0
    split_ifs <;> ring

theorem IsEdge.plain' (h : IsEdge pair four key x) (z) : EdgeRows (reduced P) (s_mu P z key) plain key (s_get key 4) (s_form key) z := by
  have K := (Glue.edge key h.lt).neg_resolve_left h.eq.1
  --> K : s_edgeKey key (s_form key) (s_get key 4) (s_groups key * 16) = 1
  obtain ⟨a, -, c, -, d⟩ := ite_eq_one.1 K
  --> a : ∀ t < 2, s_named (s_form key + t) key t (k_no (s_op key)) = 1 ∧ ∀ p < s_groups key * 16, s_has (s_form key + t) 0 (2 * s_op key) (s_ORD (s_get key 4) p) = 1
  --> c : ∀ r < s_rows key, f_dom (s_form key + 1) 1 0 r = 1
  --> d : f_farg (s_form key + 1) 2 = s_oid (s_get key 2)
  have e (r p) (hr : r ≠ 0) : plain r p = s_edgeRow P z (f_F P (s_L P z) (s_form key)) key r (s_TILE (s_get key 4) ((r - 1) / 2 % 64)) (s_ORD (s_get key 4) p) := by
    simp [s_plain, s_ty, h.eq, hr, s_o]
  have hd := (s_head.eq_1 key).trans (if_pos h.eq.1)
  --> hd : s_head key = 1 + 2 * s_tiles (s_get key 4) (s_groups key * 16)
  have := tiles_le (s_get key 4) (s_groups key * 16)
  --> this : s_tiles (s_get key 4) (s_groups key * 16) ≤ 64
  refine ⟨fun a ha => ?_, by simp [s_plain, s_ty, h.eq], fun b hb p hp => ?_, fun b hb p hp => ?_, fun r hr p hp => ?_⟩
  --> a : ℕ;  ha : a < 64
  --> ⊢ ↑(s_mu P z key a) = if a < s_get key 6 then 0 else slice (fun x => (reduced P).U (dec (s_get key 2)) x a) z
  · simp only [s_mu, Nat.cast_ite, ZMod.natCast_mod, Nat.cast_sum, Nat.cast_zero]
    --> ⊢ (if a < s_get key 6 then 0 else ∑ x ∈ range 64, ↑(s_m P z (x + 1) * s_U P (s_get key 2 * 4096 + x * 64 + a))) = …
    exact congrArg _ (sum_congr rfl (by simp +contextual [m_eq, small.U, ha]))
  --> b : ℕ;  hb : b < s_tiles (s_get key 4) (s_groups key * 16);  p : ℕ;  hp : p < s_groups key * 16
  --> ⊢ ↑(plain (2 * b + 1) p) = if s_tile (s_get key 4) (s_ORD (s_get key 4) p) = s_TILE (s_get key 4) b then cheb P z ↑(s_slot (s_get key 4) (s_ORD (s_get key 4) p)) else 0
  all_goals rw [e _ _ (by omega), s_edgeRow]
  · rw [if_pos (by omega), show (2 * b + 1 - 1) / 2 % 64 = b by omega, s_o]; /-> ⊢ ↑(if … then s_m P z (s_slot (s_get key 4) (s_ORD (s_get key 4) p) + 1) else 0) = if s_tile (s_get key 4) (s_ORD (s_get key 4) p) = s_TILE (s_get key 4) b then … else 0 -/ simp [m_eq]
  all_goals rw [if_neg (by omega), ite_not, s_side, s_f]; split_ifs with bw <;> try omega
  --> bw : s_box (2 * s_op key) (s_ORD (s_get key 4) p) = 1;  h✝ : 2 * b + 2 < s_head key
  --> ⊢ ↑(s_G (f_F P (s_L P z) (s_form key)) key (s_TILE (s_get key 4) ((2 * b + 2 - 1) / 2 % 64)) 0 (s_ORD (s_get key 4) p) + (P - s_G (f_F P (s_L P z) (s_form key)) key (s_TILE (s_get key 4) ((2 * b + 2 - 1) / 2 % 64)) 1 (s_ORD (s_get key 4) p) % P)) = slice (tile (fun x1 x2 => (reduced P).F (s_form key) x1 x2 (s_ORD (s_get key 4) p % 64) (s_ORD (s_get key 4) p / 64)) (s_get key 4) (s_TILE (s_get key 4) b)) z
  · rw [show (2 * b + 2 - 1) / 2 % 64 = b by omega, ← even_eq K rfl h.order hb bw ((a 0 two_pos).2 p hp)]; /-> ⊢ ↑(s_G (f_F P (s_L P z) (s_form key)) key (s_TILE (s_get key 4) b) 0 (s_ORD (s_get key 4) p) + (P - s_G (f_F P (s_L P z) (s_form key)) key (s_TILE (s_get key 4) b) 1 (s_ORD (s_get key 4) p) % P)) = ↑(s_G (f_F P (s_L P z) (s_form key)) key (s_TILE (s_get key 4) b) 0 (s_ORD (s_get key 4) p)) - ↑(s_G (f_F P (s_L P z) (s_form key)) key (s_TILE (s_get key 4) b) 1 (s_ORD (s_get key 4) p)) -/ simp [sub_eq_add_neg]
  --> bw : ¬s_box (2 * s_op key) (s_ORD (s_get key 4) p) = 1
  --> ⊢ ↑0 = slice (tile (fun x1 x2 => (reduced P).F (s_form key) x1 x2 (s_ORD (s_get key 4) p % 64) (s_ORD (s_get key 4) p / 64)) (s_get key 4) (s_TILE (s_get key 4) b)) z
  · simp [slice, tile, F_zero (f := s_form key) ((ite_eq_one.1 (a 0 two_pos).1).2.1 ▸ bw)]
  --> r : ℕ;  hr : r < s_rows key;  bw : s_box (2 * s_op key) (s_ORD (s_get key 4) p) = 1
  --> h✝ : ¬s_head key + r < s_head key
  --> ⊢ ↑(f_F P (s_L P z) (s_form key) (s_form key + 1) 0 (s_head key + r - s_head key) (s_ORD (s_get key 4) p % 64) (s_ORD (s_get key 4) p / 64)) = slice (fun n => dot ((reduced P).Vi (dec (s_get key 2)) n) fun x => (reduced P).F (s_form key + 1) x r (s_ORD (s_get key 4) p % 64) (s_ORD (s_get key 4) p / 64)) z
  all_goals obtain ⟨hf, op, ty, -⟩ := ite_eq_one.1 (a 1 one_lt_two).1; rw [← op] at bw a
  --> a : ∀ t < 2, s_named (s_form key + t) key t (k_no (f_key (s_form key + 1) 0)) = 1 ∧ ∀ p < s_groups key * 16, s_has (s_form key + t) 0 (2 * f_key (s_form key + 1) 0) (s_ORD (s_get key 4) p) = 1
  --> bw : s_box (2 * f_key (s_form key + 1) 0) (s_ORD (s_get key 4) p) = 1;  hf : s_form key + 1 < f_forms
  --> op : f_key (s_form key + 1) 0 = s_op key;  ty : f_key (s_form key + 1) 1 = 1
  · rw [Nat.add_sub_cancel_left, F_eq le_self_add hf bw ((a 1 one_lt_two).2 p hp) (c r hr) (by simp [f_ftype, ty]), d]
    --> ⊢ ∑ i ∈ range 64, ∑ j ∈ range 64, fold P z (f_ftype (s_form key + 1) 2) (s_oid (s_get key 2)) 0 i * fold P z (f_ftype (s_form key + 1) 3) (f_farg (s_form key + 1) 3) r j * (reduced P).F (s_form key + 1) i j (s_ORD (s_get key 4) p % 64) (s_ORD (s_get key 4) p / 64) = …
    simp only [dot, slice_lin]
    --> ⊢ … = ∑ x ∈ range 64, slice (fun n => (reduced P).Vi (dec (s_get key 2)) n x) z * …
    simp [f_ftype, ty, fold, s_L, m_eq, dom_lt (c r hr), slice, reduced, dec, s_oid]
  --> a : ∀ t < 2, s_named (s_form key + t) key t (k_no (f_key (s_form key + 1) 0)) = 1 ∧ ∀ p < s_groups key * 16, s_has (s_form key + t) 0 (2 * f_key (s_form key + 1) 0) (s_ORD (s_get key 4) p) = 1
  --> bw : ¬s_box (2 * f_key (s_form key + 1) 0) (s_ORD (s_get key 4) p) = 1;  hf : s_form key + 1 < f_forms
  --> op : f_key (s_form key + 1) 0 = s_op key;  ty : f_key (s_form key + 1) 1 = 1
  --> ⊢ ↑0 = slice (fun n => dot ((reduced P).Vi (dec (s_get key 2)) n) fun x => (reduced P).F (s_form key + 1) x r (s_ORD (s_get key 4) p % 64) (s_ORD (s_get key 4) p / 64)) z
  · simp [slice, dot, F_zero bw]

def bondCell (P : ℕ) (F : ℕ → ℕ → ℕ → ℕ → ℕ → ℕ) (key o i : ℕ) : ℕ := if s_box (s_side key + 1) (o / 64) = 1 ∧ s_box (s_side key) (i / 64) = 1 then
  s_P P (s_c key / 12 * 4096 + o % 64 * 64 + i % 64) * F (s_f key) (o / 64 % 64) (o / 64 / 64) (i / 64 % 64) (i / 64 / 64) % P else 0

theorem bondRow_eq (F o) : s_bondRow P z F key b o = ∑ s ∈ range 64, cheb P z s * bondCell P F key o (s_tau (s_o key) (b + s)) := by
  have t (a b) : s_box a b < 2 := by unfold s_box; /-> ⊢ (if b % 64 < f_nf (f_ik a 1) ∧ b / 64 < f_nf (f_ik a 2) then 1 else 0) < 2 -/ split <;> omega
  obtain h | h := Nat.le_one_iff_eq_zero_or_eq_one.1 (Nat.le_of_lt_succ (t (s_side key + 1) (o / 64)))
  --> h : s_box (s_side key + 1) (o / 64) = 0
  · simp [s_bondRow, bondCell, h]
  --> h : s_box (s_side key + 1) (o / 64) = 1
  simp only [s_bondRow, bondCell, h, mul_one, Nat.cast_sum, Nat.sub_zero, s_in, Nat.mod_eq_of_lt (t ..), Form.divmod (t ..), true_and]
  refine sum_congr rfl fun s _ => ?_
  --> s : ℕ;  x✝ : s ∈ range 64  ⊢ (long)
  have := t (s_side key) (s_tau (s_o key) (b + s) / 64)
  --> this : s_box (s_side key) (s_tau (s_o key) (b + s) / 64) < 2  ⊢ (long)
  generalize s_P P _ = c
  --> c : ℕ  ⊢ (long)
  interval_cases s_box (s_side key) _ <;> rcases c with _ | _ | c <;> simp [m_eq, mul_assoc]

theorem IsBond.plain' (h : IsBond pair four key x b) (WP mu z) : BondRows (reduced P) (s_M' P WP mu plain key) key (s_form key) z := by
  obtain ⟨a, hi, ho⟩ := ite_eq_one.1 ((Glue.bond key h.task.2.2).neg_resolve_left h.eq.1)
  --> a : s_named (s_form key) key 2 0 = 1
  --> hi : ∀ p < s_rows key * 64, s_has (s_form key) 0 (2 * s_op key) (s_tau (s_get key 4) p / 64) = 1
  --> ho : ∀ p < s_groups key * 16, s_has (s_form key) 1 (2 * s_op key + 1) (s_tau (s_get key 5) p / 64) = 1
  obtain ⟨hf, op, ty, -⟩ := ite_eq_one.1 a
  --> hf : s_form key < f_forms;  op : f_key (s_form key) 0 = s_op key;  ty : f_key (s_form key) 1 = 2
  have hd : s_head key = 2 := by simp [s_head, h.eq]
  refine ⟨packed ?_, row_plain (by omega) ?_, fun b hb => row_plain (by omega) ?_⟩ <;> simp [s_plain, s_ty, h.eq, m_eq, s_bonds, bondRow_eq, s_o]
  --> h : IsBond pair four key x b✝;  hb : b < s_rows key
  --> ⊢ ∀ p < s_groups key * 16, ∑ s ∈ range 64, cheb P z ↑s * ↑(bondCell P (f_F P (s_L P z) (s_form key)) key (s_tau (s_get key 5) p) (s_tau (s_get key 4) (b * 64 + s))) = slice (fun s => wide (reduced P) key (s_form key) (s_tau (s_get key 5) p) (s_tau (s_get key 4) (b * 64 + s))) z
  refine fun p hp => sum_congr rfl fun s hs => congrArg _ ?_
  --> p : ℕ;  hp : p < s_groups key * 16;  s : ℕ;  hs : s ∈ range 64
  --> ⊢ ↑(bondCell P (f_F P (s_L P z) (s_form key)) key (s_tau (s_get key 5) p) (s_tau (s_get key 4) (b * 64 + s))) = (fun s => wide (reduced P) key (s_form key) (s_tau (s_get key 5) p) (s_tau (s_get key 4) (b * 64 + s))) s
  specialize hi (b * 64 + s) (by rw [mem_range] at hs; /-> hs : s < 64  ⊢ b * 64 + s < s_rows key * 64 -/ omega)
  --> hi : s_has (s_form key) 0 (2 * s_op key) (s_tau (s_get key 4) (b * 64 + s) / 64) = 1
  specialize ho p hp
  --> ho : s_has (s_form key) 1 (2 * s_op key + 1) (s_tau (s_get key 5) p / 64) = 1
  simp only [bondCell, wide, s_side, s_c, s_f, ← op] at hi ho ⊢
  --> hi : s_has (s_form key) 0 (2 * f_key (s_form key) 0) (s_tau (s_get key 4) (b * 64 + s) / 64) = 1
  --> ho : s_has (s_form key) 1 (2 * f_key (s_form key) 0 + 1) (s_tau (s_get key 5) p / 64) = 1  ⊢ (long)
  split
  --> h✝ : s_box (2 * f_key (s_form key) 0 + 1) (s_tau (s_get key 5) p / 64) = 1 ∧ s_box (2 * f_key (s_form key) 0) (s_tau (s_get key 4) (b * 64 + s) / 64) = 1
  --> ⊢ (long)
  next k =>
    --> k : s_box (2 * f_key (s_form key) 0 + 1) (s_tau (s_get key 5) p / 64) = 1 ∧ s_box (2 * f_key (s_form key) 0) (s_tau (s_get key 4) (b * 64 + s) / 64) = 1
    --> ⊢ (long)
    rw [s_has, if_pos k.1] at ho
    --> ho : f_dom (s_form key) 1 (s_tau (s_get key 5) p / 64 % 64) (s_tau (s_get key 5) p / 64 / 64) = 1
    --> ⊢ (long)
    rw [ZMod.natCast_mod, Nat.cast_mul, small.G _ _ _ (by omega) (by omega), F_eq le_rfl hf k.2 hi ho (by simp [f_ftype, ty])]
    simp [f_ftype, ty, fold, dom_lt ho]
  --> h✝ : ¬(s_box (2 * f_key (s_form key) 0 + 1) (s_tau (s_get key 5) p / 64) = 1 ∧ s_box (2 * f_key (s_form key) 0) (s_tau (s_get key 4) (b * 64 + s) / 64) = 1)
  --> ⊢ ↑0 = gram (reduced P) (s_get key 1 / 12) (s_tau (s_get key 5) p % 64) (s_tau (s_get key 4) (b * 64 + s) % 64) * (reduced P).F (s_form key) (s_tau (s_get key 5) p / 64 % 64) (s_tau (s_get key 5) p / 64 / 64) (s_tau (s_get key 4) (b * 64 + s) / 64 % 64) (s_tau (s_get key 4) (b * 64 + s) / 64 / 64)
  next k =>
    --> k : ¬(s_box (2 * f_key (s_form key) 0 + 1) (s_tau (s_get key 5) p / 64) = 1 ∧ s_box (2 * f_key (s_form key) 0) (s_tau (s_get key 4) (b * 64 + s) / 64) = 1)
    refine Nat.cast_zero.trans (mul_eq_zero_of_right _ (k.imp_symm fun e => ?_)).symm
    --> e : ¬(reduced P).F (s_form key) (s_tau (s_get key 5) p / 64 % 64) (s_tau (s_get key 5) p / 64 / 64) (s_tau (s_get key 4) (b * 64 + s) / 64 % 64) (s_tau (s_get key 4) (b * 64 + s) / 64 / 64) = 0
    --> ⊢ s_box (2 * f_key (s_form key) 0 + 1) (s_tau (s_get key 5) p / 64) = 1 ∧ s_box (2 * f_key (s_form key) 0) (s_tau (s_get key 4) (b * 64 + s) / 64) = 1
    exact ⟨if_pos (by simpa [f_kind, f_side, ty] using (F_ne e).2.2), Not.imp_symm F_zero e⟩

end

end Slice
end

section -- Slice.Node
namespace Slice

open Numerics Finset Circ Gen Res

noncomputable section

attribute [-simp] CharP.cast_eq_zero

variable {P key x u t a i norm : ℕ} [Good P] [Top] {pair plain : ℕ → ℕ → ℕ → ℕ} {four : Four} {Q : ℕ → ℕ → ℕ} {WP U G coef : ℕ → ℕ} {T : Tables (ZMod P)}

structure IsNode (pair : ℕ → ℕ → ℕ → ℕ) (four : Four) (key x u : ℕ) : Prop extends Job pair four key x where
  eq : s_get key 0 = 1 ∧ s_union x = s_ids u + (if u < k_cut then 0 else 2) ∧ s_np x = s_ids u + (if u < k_cut then 0 else 2) ∧ s_ref x = s_ids u
  task : x - k_edges = u ∧ x < s_T2 ∧ key < s_keys ∧ ¬x < k_edges
  dst : Shows x (s_port x (s_ids u)) (e_stages - 1) u ⟨0, 0, 0⟩
  cut : ¬u < k_cut → Shows x (s_port x (s_ids u + 1)) (s_old u) u ⟨0, 0, 0⟩
  sort : s_get key 1 = s_sort (s_port x (s_ids u)) 5
  order : s_get key 4 = 5
  src : ∀ i < s_ids u, Shows x (s_port x i) (s_old (k_src (s_nth u i))) (k_src (s_nth u i)) ⟨(k_fs (s_nth u i) + k_fd (s_nth u i)) % 2, 0, 0⟩
  mem : ∀ i < s_ids u, s_nth u i ∈ ins u ∧ e_width (k_op (s_nth u i)) = 0 ∧ s_bridged (s_port x (s_ids u)) 5 ≤ s_bridged (s_port x i) 5
  all : ∀ i < s_np x, ∃ s v f, Shows x (s_port x i) s v ⟨f, 0, 0⟩
  once : ∀ e ∈ ins u, ∑ i ∈ range (s_ids u), (if s_nth u i = e then 1 else 0) = 1 - e_width (k_op e)

theorem isNode {y} (G : Reads P y pair four WP coef norm) (hu : u < k_nodes) : IsNode pair four (s_KEY (k_edges + u)) (k_edges + u) u := by
  have := Top.node u hu
  --> this : s_isNode (k_edges + u) (s_KEY (k_edges + u)) u (s_ids u + if u < k_cut then 0 else 2) = 1
  simp only [s_isNode, s_isId, ite_eq_one] at this
  obtain ⟨a, b, c, d, e, f, g⟩ := this
  --> a : s_planned (k_edges + u) (s_KEY (k_edges + u)) 1 (s_ids u + if u < k_cut then 0 else 2) (s_ids u + if u < k_cut then 0 else 2) (s_ids u) = 1
  --> b : s_shows (k_edges + u) (s_ids u) (e_stages - 1) u 0 0 0 = 1
  --> c : u < k_cut ∨ s_shows (k_edges + u) (s_ids u + 1) (s_old u) u 0 0 0 = 1
  --> d : s_get (s_KEY (k_edges + u)) 1 = s_sort (s_port (k_edges + u) (s_ids u)) 5
  --> e : s_get (s_KEY (k_edges + u)) 4 = 5
  --> f : ∀ i < s_ids u, k_edge u ≤ s_nth u i ∧ s_nth u i < k_edge (u + 1) ∧ e_width (k_op (s_nth u i)) = 0 ∧ s_shows (k_edges + u) i (s_old (k_src (s_nth u i))) (k_src (s_nth u i)) ((k_fs (s_nth u i) + k_fd (s_nth u i)) % 2) 0 0 = 1 ∧ s_bridged (s_port (k_edges + u) (s_ids u)) 5 ≤ s_bridged (s_port (k_edges + u) i) 5
  --> g : ∀ j < k_edge (u + 1) - k_edge u, (∑ i ∈ range (s_ids u), if s_nth u i = k_edge u + j then 1 else 0) = 1 - e_width (k_op (k_edge u + j))
  have c k := shows (c.resolve_left k)
  --> c : ¬u < k_cut → Shows (k_edges + u) (s_port (k_edges + u) (s_ids u + 1)) (s_old u) u { f := 0, pos := 0, k := 0 }
  have s i hi := shows (f i hi).2.2.2.1
  --> s : ∀ i < s_ids u, Shows (k_edges + u) (s_port (k_edges + u) i) (s_old (k_src (s_nth u i))) (k_src (s_nth u i)) { f := (k_fs (s_nth u i) + k_fd (s_nth u i)) % 2, pos := 0, k := 0 }
  have all (i) (hi : i < s_ids u + if u < k_cut then 0 else 2) : ∃ s v f, Shows (k_edges + u) (s_port (k_edges + u) i) s v ⟨f, 0, 0⟩ := by
    obtain k | rfl | ⟨rfl, k⟩ : i < s_ids u ∨ i = s_ids u ∨ i = s_ids u + 1 ∧ ¬u < k_cut := by split at hi <;> omega
    exacts [⟨_, _, _, s i k⟩, ⟨_, _, _, shows b⟩, ⟨_, _, _, c k⟩]
  have a := job G a fun i hi => let ⟨_, _, _, k⟩ := all i hi; k.ok
  --> a : Job pair four (s_KEY (k_edges + u)) (k_edges + u) ∧ s_KEY (k_edges + u) < s_keys ∧ s_get (s_KEY (k_edges + u)) 0 = 1 ∧ (s_union (k_edges + u) = s_ids u + if u < k_cut then 0 else 2) ∧ (s_np (k_edges + u) = s_ids u + if u < k_cut then 0 else 2) ∧ s_ref (k_edges + u) = s_ids u
  exact ⟨a.1, a.2.2, by simp [s_T2, hu, a.2.1], shows b, c, d, e, s, by simp +contextual [ins, f], by rwa [a.2.2.2.2.1],
    fun e he => by rw [ins, mem_Ico] at he; /-> e : ℕ;  he : k_edge u ≤ e ∧ e < k_edge (u + 1)  ⊢ (∑ i ∈ range (s_ids u), if s_nth u i = e then 1 else 0) = 1 - e_width (k_op e) -/ simpa only [Nat.add_sub_cancel' he.1] using g (e - k_edge u) (by omega)⟩

/-- Inside the node's own set, the edges add up to what is stored. -/
def skipped (x i t : ℕ) : ℕ := if i < s_last x then s_top (s_at (s_port x (s_ref x)) 5) (s_part (s_port x (s_ref x)) 0 t) else 0

def excess (P : ℕ) (pair : ℕ → ℕ → ℕ → ℕ) (coef : ℕ → ℕ) (x t a : ℕ) : ZMod P :=
  ∑ i ∈ range (s_union x), s_coef P coef x i * if skipped x i t ≤ a then (val pair (s_port x i) t a : ZMod P) else 0

theorem sum_shift {g : ℕ → ZMod P} {n} (hn : a + n ≤ 4096) (h : ∀ p < 4096, g p ≠ 0 → a ≤ p ∧ p < a + n ∧ p < 64) :
    ∑ p ∈ range n, g (a + p) = ∑ p ∈ range 64, g p :=
  sum_bij_ne_zero (fun p _ _ => a + p) (by grind) (by simp) (fun p _ _ => ⟨p - a, by grind, by grind, by grind⟩) (by simp)

theorem Job.point {s v f p φ} (h : Job pair four key x) (S : Shows x p s v ⟨f, 0, 0⟩) (k : At x t a φ) (ha : a < 64) :
    val pair p t a = entries P pair s v (turn f φ) := by
  simpa [Slice.fibre, Port.glue, entries] using (h.fibre (P := P) (i := 0) (j := 0) S k ha (by simp) (by simp)).symm

theorem out_eq {e E φ} {W : ℕ → ZMod P} (h : (edge e).Typed 0) (l : φ.length = k_dim (k_dst e)) :
    out E W e ((edge e).out.spec φ) (((edge e).out.win φ).getD 0 0) (((edge e).out.win φ).getD 1 0) =
      if Kept (e_stages - 1) (k_dst e) φ then flow W (old E (k_src e)) e ((edge e).out.spec φ) ((edge e).out.win φ) else 0 := by
  have l := (edge e).out.length_win (l ▸ h.out)
  --> l : ((edge e).out.win φ).length = (edge e).out.k
  have w : (edge e).out.k < 3 := (Data.op _ h.op).2.1
  have c := (edge e).out.glue_spec_win (l := φ)
  --> c : (edge e).out.glue ((edge e).out.spec φ) ((edge e).out.win φ) = φ
  generalize (edge e).out.win φ = o at l c ⊢
  --> o : List ℕ;  l : o.length = (edge e).out.k;  c : (edge e).out.glue ((edge e).out.spec φ) o = φ
  --> ⊢ out E W e ((edge e).out.spec φ) (o.getD 0 0) (o.getD 1 0) = if Kept (e_stages - 1) (k_dst e) φ then flow W (old E (k_src e)) e ((edge e).out.spec φ) o else 0
  rw [out, fibre, ← l]
  --> ⊢ (if (0 < o.length ∨ o.getD 0 0 = 0) ∧ (1 < o.length ∨ o.getD 1 0 = 0) then if Kept (e_stages - 1) (k_dst e) ((edge e).out.glue ((edge e).out.spec φ) (List.take o.length [o.getD 0 0, o.getD 1 0])) then flow W (old E (k_src e)) e ((edge e).out.spec φ) [o.getD 0 0, o.getD 1 0] else 0 else 0) = …
  rcases o with _ | ⟨_, _ | ⟨_, _ | _⟩⟩ <;> simp [← l] at w <;> first | omega | simp [c, flow, nth]

namespace IsNode

variable (h : IsNode pair four key x u)
include h

theorem np_eq : s_np x = s_union x := by simp only [h.eq]

theorem excess_ne (k : excess P pair coef x t a ≠ 0) : ∃ i < s_np x, (val pair (s_port x i) t a : ZMod P) ≠ 0 :=
  (exists_ne_zero_of_sum_ne_zero k).imp (by simp +contextual [h.np_eq])

theorem rest_eq {φ} (R : Reads P T.y pair four WP coef norm) (k : At x t a φ) (ha : a < 64) :
    rest T (old (entries P pair)) (out (entries P pair) (load WP ·)) u φ = excess P pair coef x t a := by
  have ok := h.dst.ok
  --> ok : Ok (s_port x (s_ids u))
  have hu := h.dst.1 ▸ ok.1
  --> hu : u < k_nodes
  have kept : Kept (e_stages - 1) u φ ↔ Has (s_port x (s_ids u)) t a := by
    simpa [fibre, Port.glue, turn] using congrArg (· ≠ 0) (h.dst.fibre (i := 0) (j := 0) k ha (by simp) (by simp) fun _ => (1 : ℚ))
  have inner : s_inner (s_port x (s_ids u)) a = cd (s_port x (s_ids u)) 5 a := by
    simpa [cd_eq _ _ 0, h.dst.var, s_role, e_tb, (Data.node _ ok.1).1.not_gt, Layout.zero] using inner_eq (i := 0) ha (by simp) (s_port x (s_ids u)) 0
  rw [Has, inner, ← add_zero (s_part ..), ok.top_iff (by simp) ha, add_zero] at kept
  --> kept : Kept (e_stages - 1) u φ ↔ a < s_top (s_at (s_port x (s_ids u)) 5) (s_part (s_port x (s_ids u)) 0 t) ∧ s_bridged (s_port x (s_ids u)) 5 ≤ a
  let g e := coef e * entries P pair (s_old (k_src e)) (k_src e) (turn ((k_fs e + k_fd e) % 2) φ)
  trans (if Kept (e_stages - 1) u φ then 0 else ∑ i ∈ range (s_ids u), g (s_nth u i)) + entries P pair (e_stages - 1) u φ - old (entries P pair) u φ
  --> ⊢ … = (if Kept (e_stages - 1) u φ then 0 else ∑ i ∈ range (s_ids u), g (s_nth u i)) + entries P pair (e_stages - 1) u φ - old (entries P pair) u φ
  · have ty (e) (he : e ∈ ins u) : k_dst e = u ∧ e < k_edges := 
      have he := mem_Ico.1 he
      ⟨Nat.add_sub_cancel' he.1 ▸ Data.dst u hu _ (by omega), he.2.trans_le (Data.node u hu).2.2⟩
    have cf e he := R.coef e (ty e he).2
    --> cf : ∀ e ∈ ins u, ↑(coef e) = sgn (k_c e) / ↑k_den * if e_width (k_op e) = 0 then T.y (k_ypow (k_op e)) else 1
    have tp e he := (edge e).typed (Data.edge e (ty e he).2)
    --> tp : ∀ e ∈ ins u, Link.Typed 0 (edge e)
    have o e he {E W} := @out_eq P _ _ e E φ W (tp e he) (by rw [(ty e he).1, k.1, ← h.dst.dim]; /-> e : ℕ;  he : e ∈ ins u;  E : ℕ → ℕ → List ℕ → ZMod P;  W : ℕ → ZMod P  ⊢ s_dim x = s_dim x + { f := 0, pos := 0, k := 0 }.k -/ rfl)
    --> o : ∀ e ∈ ins u, ∀ {E : ℕ → ℕ → List ℕ → ZMod P} {W : ℕ → ZMod P}, out E W e ((edge e).out.spec φ) (((edge e).out.win φ).getD 0 0) (((edge e).out.win φ).getD 1 0) = if Kept (e_stages - 1) (k_dst e) φ then flow W (old E (k_src e)) e ((edge e).out.spec φ) ((edge e).out.win φ) else 0
    rw [rest, sub_left_inj]
    --> ⊢ ∑ e ∈ ins u, sgn (k_c e) / ↑k_den * inflow T (old (entries P pair)) … e ((edge e).out.spec φ) ((edge e).out.win φ) = …
    simp +contextual only [inflow, o, ty, ← e_width.eq_1]
    --> ⊢ (∑ x ∈ ins u, sgn (k_c x) / ↑k_den * if e_width (k_op x) = 0 then T.y (k_ypow (k_op x)) * old (entries P pair) (k_src x) ((edge x).inp.glue ((edge x).out.spec φ) []) else if Kept (e_stages - 1) u φ then flow (fun x => ↑(load WP x)) (old (entries P pair) (k_src x)) x ((edge x).out.spec φ) ((edge x).out.win φ) else 0) = …
    split_ifs with c
    --> c : Kept (e_stages - 1) u φ
    --> ⊢ (∑ x ∈ ins u, sgn (k_c x) / ↑k_den * if e_width (k_op x) = 0 then … else …) = 0 + entries P pair (e_stages - 1) u φ
    · rw [zero_add, entries, R.eq u hu φ c]
      --> ⊢ … = ∑ e ∈ ins u, ↑(coef e) * flow (fun x => ↑(load WP x)) (fun x => ↑(entry pair (e_from (e_stages - 1) (k_src e)) (k_src e) x)) e ((edge e).out.spec φ) ((edge e).out.win φ)
      refine sum_congr rfl fun e he => ?_
      --> e : ℕ;  he : e ∈ ins u
      --> ⊢ (sgn (k_c e) / ↑k_den * if e_width (k_op e) = 0 then T.y (k_ypow (k_op e)) * old (entries P pair) (k_src e) ((edge e).inp.glue ((edge e).out.spec φ) []) else flow (fun x => ↑(load WP x)) (old (entries P pair) (k_src e)) e ((edge e).out.spec φ) ((edge e).out.win φ)) = …
      rw [cf e he]
      --> ⊢ … = (sgn (k_c e) / ↑k_den * if e_width (k_op e) = 0 then T.y (k_ypow (k_op e)) else 1) * …
      split_ifs with w
      --> w : e_width (k_op e) = 0
      --> ⊢ sgn (k_c e) / ↑k_den * (T.y (k_ypow (k_op e)) * …) = sgn (k_c e) / ↑k_den * T.y (k_ypow (k_op e)) * …
      · simp [flow, w, mul_assoc, old, entries, s_old]
      --> w : ¬e_width (k_op e) = 0  ⊢ sgn (k_c e) / ↑k_den * … = sgn (k_c e) / ↑k_den * 1 * …
      · rw [mul_one]; /-> ⊢ … = sgn (k_c e) / ↑k_den * … -/ rfl
    --> c : ¬Kept (e_stages - 1) u φ
    --> ⊢ (∑ x ∈ ins u, sgn (k_c x) / ↑k_den * if e_width (k_op x) = 0 then … else 0) = … + entries P pair (e_stages - 1) u φ
    rw [entries, R.zero _ _ _ c, Nat.cast_zero, add_zero, ← sum_fiberwise_of_maps_to' fun i hi => (h.mem i (mem_range.1 hi)).1]
    --> ⊢ … = ∑ j ∈ ins u, ∑ i ∈ range (s_ids u) with s_nth u i = j, g j
    refine sum_congr rfl fun e he => ?_
    --> e : ℕ;  he : e ∈ ins u
    --> ⊢ (sgn (k_c e) / ↑k_den * if e_width (k_op e) = 0 then T.y (k_ypow (k_op e)) * old (entries P pair) (k_src e) ((edge e).inp.glue ((edge e).out.spec φ) []) else 0) = ∑ i ∈ range (s_ids u) with s_nth u i = e, g e
    have a : k_fs e < 2 := (tp e he).fs
    have b : k_fd e < 2 := (tp e he).fd
    simp only [sum_const, card_filter, h.once e he, g, cf e he, edge, Link.inp, Link.out]
    cases w : e_width (k_op e)
    --> w : e_width (k_op e) = 0
    --> ⊢ (sgn (k_c e) / ↑k_den * if 0 = 0 then T.y (k_ypow (k_op e)) * old (entries P pair) (k_src e) ({ f := k_fs e, pos := k_pos e, k := k_ni (k_op e) }.glue ({ f := k_fd e, pos := k_pos e, k := k_no (k_op e) }.spec φ) []) else 0) = (1 - 0) • ((sgn (k_c e) / ↑k_den * if 0 = 0 then T.y (k_ypow (k_op e)) else 1) * entries P pair (s_old (k_src e)) (k_src e) (turn ((k_fs e + k_fd e) % 2) φ))
    · interval_cases k_fs e <;> interval_cases k_fd e <;> simp [Port.glue, Port.spec, turn, old, mul_assoc, Nat.eq_zero_of_add_eq_zero_left w]
    --> w : e_width (k_op e) = n✝ + 1
    --> ⊢ (sgn (k_c e) / ↑k_den * if n✝ + 1 = 0 then T.y (k_ypow (k_op e)) * old (entries P pair) (k_src e) ({ f := k_fs e, pos := k_pos e, k := k_ni (k_op e) }.glue ({ f := k_fd e, pos := k_pos e, k := k_no (k_op e) }.spec φ) []) else 0) = (1 - (n✝ + 1)) • ((sgn (k_c e) / ↑k_den * if n✝ + 1 = 0 then T.y (k_ypow (k_op e)) else 1) * entries P pair (s_old (k_src e)) (k_src e) (turn ((k_fs e + k_fd e) % 2) φ))
    · simp
  --> ⊢ (if Kept (e_stages - 1) u φ then 0 else ∑ i ∈ range (s_ids u), g (s_nth u i)) + entries P pair (e_stages - 1) u φ - old (entries P pair) u φ = excess P pair coef x t a
  rw [excess, h.eq.2.1, sum_range_add, add_sub_assoc]
  --> ⊢ … + (entries P pair (e_stages - 1) u φ - old (entries P pair) u φ) = (∑ x_1 ∈ range (s_ids u), ↑(s_coef P coef x x_1) * if skipped x x_1 t ≤ a then ↑(val pair (s_port x x_1) t a) else 0) + ∑ x_1 ∈ range (if u < k_cut then 0 else 2), ↑(s_coef P coef x (s_ids u + x_1)) * if skipped x (s_ids u + x_1) t ≤ a then ↑(val pair (s_port x (s_ids u + x_1)) t a) else 0
  congr 1
  --> ⊢ … = ∑ x_1 ∈ range (s_ids u), …
  · rw [← ite_not, ite_sum_zero]
    --> ⊢ (∑ x ∈ range (s_ids u), if ¬Kept (e_stages - 1) u φ then g (s_nth u x) else 0) = …
    refine sum_congr rfl fun i hi => ?_
    --> i : ℕ;  hi : i ∈ range (s_ids u)
    --> ⊢ (if ¬Kept (e_stages - 1) u φ then g (s_nth u i) else 0) = ↑(s_coef P coef x i) * if skipped x i t ≤ a then ↑(val pair (s_port x i) t a) else 0
    rw [mem_range] at hi
    --> hi : i < s_ids u
    have S := h.src i hi
    --> S : Shows x (s_port x i) (s_old (k_src (s_nth u i))) (k_src (s_nth u i)) { f := (k_fs (s_nth u i) + k_fd (s_nth u i)) % 2, pos := 0, k := 0 }
    simp only [g, ← h.point S k ha, s_coef, s_last, skipped, h.eq, h.task, hi, if_true, kept]
    --> ⊢ (if ¬(a < s_top (s_at (s_port x (s_ids u)) 5) (s_part (s_port x (s_ids u)) 0 t) ∧ s_bridged (s_port x (s_ids u)) 5 ≤ a) then ↑(coef (s_nth u i)) * ↑(val pair (s_port x i) t a) else 0) = ↑(coef (s_nth u i)) * if s_top (s_at (s_port x (s_ids u)) 5) (s_part (s_port x (s_ids u)) 0 t) ≤ a then ↑(val pair (s_port x i) t a) else 0
    by_cases c : (val pair (s_port x i) t a : ZMod P) = 0
    --> c : ↑(val pair (s_port x i) t a) = 0
    · simp [c]
    --> c : ¬↑(val pair (s_port x i) t a) = 0
    have : _ ≤ a % 64 := (h.mem i hi).2.2.trans (S.ok.bridged (h.has S.ok c) 5 (by simp))
    --> this : s_bridged (s_port x (s_ids u)) 5 ≤ a % 64
    simp [this.trans (a.mod_le _)]
  --> ⊢ entries P pair (e_stages - 1) u φ - old (entries P pair) u φ = …
  split_ifs with c
  --> c : u < k_cut  ⊢ … = ∑ x_1 ∈ range 0, …
  · simp [old, s_old, e_from, e_cut, c.not_ge]
  --> c : ¬u < k_cut  ⊢ … = ∑ x_1 ∈ range 2, …
  · simp [sum_range_succ, s_coef, s_last, skipped, h.eq, h.point h.dst k ha, h.point (h.cut c) k ha, turn, old, Good.prime.one_le, sub_eq_add_neg, ZMod.natCast_self]

theorem excess_eq {mu z k} {q : ℕ → ZMod P} (R : ∀ r p, plain z r p = if r ≤ p then cheb P z p * q p else 0) (hi : i < s_union x)
    (e : ∀ p, s_part p 0 t = s_part p 1 (a * 64) + cd p 0 k) :
    s_nodes.excess P four coef (s_M' P WP mu (plain z) key) key x a i k (s_top (s_at (s_port x (s_ref x)) 5) (s_part (s_port x (s_ref x)) 0 t)) =
      s_coef P coef x i * slice (fun a => q a * if skipped x i t ≤ a then (val pair (s_port x i) t a : ZMod P) else 0) z := by
  simp only [s_nodes.excess, s_nodes.C, at_eq, cd_def, ← e, ← skipped.eq_1, s_ports, ← cover.eq_1, ← mul_ite_zero, Nat.cast_mul]
  --> ⊢ ↑(s_coef P coef x i) * ↑(if skipped x i t < cover key x i (s_part (s_port x i) 0 t) then s_fold P four (s_M' P WP mu (plain z) key) key x i (s_part (s_port x i) 0 t) (skipped x i t) (skipped x i t / 4) (cover key x i (s_part (s_port x i) 0 t)) else 0) = …
  refine congrArg _ ?_
  --> ⊢ ↑(if skipped x i t < cover key x i (s_part (s_port x i) 0 t) then s_fold P four (s_M' P WP mu (plain z) key) key x i (s_part (s_port x i) 0 t) (skipped x i t) (skipped x i t / 4) (cover key x i (s_part (s_port x i) 0 t)) else 0) = slice (fun a => q a * if skipped x i t ≤ a then ↑(val pair (s_port x i) t a) else 0) z
  have tau (p) (hp : p < 4096) : s_tau (s_order key x i) p = p := by simp [s_tau, s_order, hi, h.order, Top.order 0 _ p hp]
  rw [← h.np_eq] at hi
  --> hi : i < s_np x
  have lt : skipped x i t < 64 := by rw [skipped, h.eq.2.2.2]; split; /-> h✝ : i < s_last x  ⊢ s_top (s_at (s_port x (s_ids u)) 5) (s_part (s_port x (s_ids u)) 0 t) < 64 -/ exacts [h.dst.ok.top_lt (base_le ..) _, by simp]
  have le := cover_le key x i (s_part (s_port x i) 0 t)
  --> le : cover key x i (s_part (s_port x i) 0 t) ≤ s_groups key * 16
  have := h.groups
  --> this : s_groups key ≤ 256
  generalize skipped x i t = r at lt ⊢
  --> r : ℕ;  lt : r < 64
  --> ⊢ ↑(if r < … then s_fold P four (s_M' P WP mu (plain z) key) key x i (s_part (s_port x i) 0 t) r (r / 4) … else 0) = slice (fun a => q a * if r ≤ a then ↑(val pair (s_port x i) t a) else 0) z
  have supp (p : ℕ) (hp : p < 4096) (k : cheb P z p * (q p * if r ≤ p then (val pair (s_port x i) t p : ZMod P) else 0) ≠ 0) :
      r ≤ p ∧ p < cover key x i (s_part (s_port x i) 0 t) ∧ p / 64 % 64 = 0 := by
    obtain ⟨a, k⟩ := ite_ne_right_iff.1 (right_ne_zero_of_mul (right_ne_zero_of_mul k))
    --> e : ∀ (p : ℕ), s_part p 0 t = s_part p 1 (a✝ * 64) + cd p 0 k✝¹;  a : r ≤ p
    --> k : ↑(val pair (s_port x i) t p) ≠ 0
    obtain ⟨_, _, _, S⟩ := h.all i hi
    --> S : Shows x (s_port x i) w✝² w✝¹ { f := w✝, pos := 0, k := 0 }
    exact ⟨a, h.lt_cover (P := P) hi hp (by rwa [tau p hp]) (base_le ..) le_rfl,
      S.ok.absent (h.has S.ok k) 6 (by simp) (by simp [S.var, s_role, (Data.node _ S.ok.1).1.le])⟩
  split
  --> h✝ : r < cover key x i (s_part (s_port x i) 0 t)
  --> ⊢ ↑(s_fold P four (s_M' P WP mu (plain z) key) key x i (s_part (s_port x i) 0 t) r (r / 4) …) = …
  · rw [h.fold hi (row_plain (by simp [s_head, h.eq]; omega) fun p _ => R r p) lt le, slice]
    --> ⊢ ∑ p ∈ range (((cover key x i (s_part (s_port x i) 0 t) + 3) / 4 - r / 4) * 4), (if r ≤ r / 4 * 4 + p then cheb P z ↑(r / 4 * 4 + p) * q (r / 4 * 4 + p) else 0) * ↑(val pair (s_port x i) t (s_tau (s_order key x i) (r / 4 * 4 + p))) = ∑ s ∈ range 64, cheb P z ↑s * (q s * if r ≤ s then ↑(val pair (s_port x i) t s) else 0)
    refine .trans (sum_congr rfl fun p hp => ?_) (sum_shift (a := r / 4 * 4) (by omega) fun p hp k => by have := supp p hp k; /-> e : ∀ (p : ℕ), s_part p 0 t = s_part p 1 (a * 64) + cd p 0 k✝;  p : ℕ;  hp : p < 4096;  k : cheb P z ↑p * (q p * if r ≤ p then ↑(val pair (s_port x i) t p) else 0) ≠ 0;  this : r ≤ p ∧ p < cover key x i (s_part (s_port x i) 0 t) ∧ p / 64 % 64 = 0  ⊢ r / 4 * 4 ≤ p ∧ p < r / 4 * 4 + ((cover key x i (s_part (s_port x i) 0 t) + 3) / 4 - r / 4) * 4 ∧ p < 64 -/ omega)
    --> p : ℕ;  hp : p ∈ range (((cover key x i (s_part (s_port x i) 0 t) + 3) / 4 - r / 4) * 4)
    --> ⊢ … = cheb P z ↑(r / 4 * 4 + p) * (q (r / 4 * 4 + p) * if r ≤ r / 4 * 4 + p then ↑(val pair (s_port x i) t (r / 4 * 4 + p)) else 0)
    rw [tau _ (by rw [mem_range] at hp; /-> hp : p < ((cover key x i (s_part (s_port x i) 0 t) + 3) / 4 - r / 4) * 4  ⊢ r / 4 * 4 + p < 4096 -/ omega)]
    --> ⊢ … * … = cheb P z ↑(r / 4 * 4 + p) * (q (r / 4 * 4 + p) * if r ≤ r / 4 * 4 + p then ↑(val pair (s_port x i) t (r / 4 * 4 + p)) else 0)
    simp [mul_assoc]
  --> h✝ : ¬r < cover key x i (s_part (s_port x i) 0 t)
  --> ⊢ ↑0 = slice (fun a => q a * if r ≤ a then ↑(val pair (s_port x i) t a) else 0) z
  · exact Nat.cast_zero.trans (sum_eq_zero fun p hp => by_contra fun k => by have := supp p (by grind) k; omega).symm

theorem tr (K : Small T U Q G) (E : Reads P T.y pair four WP coef norm) (mu : ℕ → ℕ → ℕ)
    (R : ∀ z r p, plain z r p = if r ≤ p then cheb P z p * T.q (dec (s_get key 1)) p else 0) :
    Tr 1 (fun z => s_walk4 P pair four coef (s_M' P WP (mu z) (plain z) key) U Q G key x 0)
      (nodeTerm T (old (entries P pair)) (out (entries P pair) (load WP ·)) u) := by
  let g t a := T.q (dec (s_get key 1)) a * excess P pair coef x t a
  have i : Inv x 0 (fun z t => (slice (g t) z * slice (g t) z).val) fun t => dot (g t) (g t) := fun t => by
    --> t : ℕ
    --> ⊢ Tr 1 (fun z => ↑((fun z t => (slice (g t) z * slice (g t) z).val) z t)) ((fun t => dot (g t) (g t)) t) ∧ ((fun t => dot (g t) (g t)) t ≠ 0 → ∃ i < s_union x, s_part (s_port x i) 0 (t * 64 ^ 0) < 9223372036854775808)
    refine ⟨(Tr.slice ..).congr fun z => ZMod.natCast_zmod_val _, fun k => ?_⟩
    --> k : (fun t => dot (g t) (g t)) t ≠ 0
    --> ⊢ ∃ i < s_union x, s_part (s_port x i) 0 (t * 64 ^ 0) < 9223372036854775808
    obtain ⟨a, -, k⟩ := exists_ne_zero_of_sum_ne_zero k
    --> a : ℕ;  k : g t a * g t a ≠ 0
    obtain ⟨i, hi, k⟩ := h.excess_ne (right_ne_zero_of_mul (right_ne_zero_of_mul k))
    --> i : ℕ;  hi : i < s_np x;  k : ↑(val pair (s_port x i) t a) ≠ 0
    exact ⟨i, h.np_eq ▸ hi, by simpa using Nat.lt_of_add_right_lt (h.has (h.ok i hi) k)⟩
  refine (h.lines h.task.2.1 i fun z t => ?_).congr (fun _ => rfl) ?_
  --> z t : ℕ
  --> ⊢ ↑(s_lines P pair four coef (s_M' P WP (mu z) (plain z) key) U Q key x t) = ∑ n ∈ range (s_most key x 0 1 (t * 64)), weight P Q x 0 n * ↑(slice (g (t * 64 + n)) z * slice (g (t * 64 + n)) z).val
  · have sq (y) : ((if y = 0 then 0 else y % P * (y % P) % P : ℕ) : ZMod P) = y * y := by split <;> simp [*]
    have all (n) (f : ℕ → ℕ) : ((∑ i ∈ range (e_seven n), f i + if 7 < n then ∑ i ∈ range (n - 7), f (i + 7) % P else 0 : ℕ) : ZMod P) = ∑ i ∈ range n, (f i : ZMod P) := by
      obtain k | ⟨_ | n, rfl⟩ := (lt_or_ge n 7).imp_right exists_add_of_le
      --> k : n < 7
      · simp [e_seven, k, k.not_gt]
      --> ⊢ ↑(∑ i ∈ range (e_seven (7 + 0)), f i + if 7 < 7 + 0 then ∑ i ∈ range (7 + 0 - 7), f (i + 7) % P else 0) = ∑ i ∈ range (7 + 0), ↑(f i)
      all_goals simp [e_seven, sum_range_add _ 7, add_comm _ 7]
    simp only [s_lines, h.task, if_false, s_nodes, s_nodes.line, s_nodes.more, at_eq, cd_def, ← s_top.eq, ← fold44.eq_1, ZMod.natCast_mod, Nat.cast_sum, cast_fold,
      Nat.cast_mul, sq, all, weight, zero_mul, zero_add, s_dst, s_nv, ZMod.natCast_zmod_val]
    refine sum_congr rfl fun k hk => congrArg _ (congrArg (fun y => y * y) ?_)
    --> k : ℕ;  hk : k ∈ range (s_most key x 0 1 (t * 64))
    --> ⊢ ∑ i ∈ range (s_union x), ↑(s_nodes.excess P four coef (s_M' P WP (mu z) (plain z) key) key x t i k (s_top (s_at (s_port x (s_ref x)) 5) (s_part (s_port x (s_ref x)) 1 (t * 64) + cd (s_port x (s_ref x)) 0 k))) = slice (g (t * 64 + k)) z
    simp only [← h.part_one hk, g, excess, mul_sum, mul_left_comm (T.q ..), (slice_lin z).1, ((slice_lin z).2 _ _).2]
    --> ⊢ ∑ x_1 ∈ range (s_union x), ↑(s_nodes.excess P four coef (s_M' P WP (mu z) (plain z) key) key x t x_1 k (s_top (s_at (s_port x (s_ref x)) 5) (s_part (s_port x (s_ref x)) 0 (t * 64 + k)))) = ∑ x_1 ∈ range (s_union x), ↑(s_coef P coef x x_1) * slice (fun n => T.q (dec (s_get key 1)) n * if skipped x x_1 (t * 64 + k) ≤ n then ↑(val pair (s_port x x_1) (t * 64 + k) n) else 0) z
    exact sum_congr rfl fun i hi => h.excess_eq (R z) (mem_range.1 hi) (h.part_one hk)
  --> ⊢ nodeTerm T (old (entries P pair)) … u = nest (weight P Q x) (fun t => dot (g t) (g t)) 5 0
  simp only [nest_eq, nodeTerm, dot, mul_sum, ← h.dst.dim, add_zero]
  --> ⊢ ∑ x ∈ box (s_dim x), tensor T.q (sorts u) x ^ 2 * rest T (old (entries P pair)) … u x ^ 2 = ∑ x_1 ∈ range loops, ∑ i ∈ range 64, (∏ r ∈ range 5, weight P Q x r (dig x_1 0 r)) * (g x_1 i * g x_1 i)
  refine h.onto.reindex (fun t a _ k => ?_) fun t a ha φ k => ?_
  --> t a : ℕ;  x✝ : a < 64;  k : (∏ r ∈ range 5, weight P Q x r (dig t 0 r)) * (g t a * g t a) ≠ 0
  --> ⊢ ∃ φ, Lists (s_axis x) 6 (s_dim x) (dig t a) φ
  · obtain ⟨i, hi, k⟩ := h.excess_ne (right_ne_zero_of_mul (right_ne_zero_of_mul (right_ne_zero_of_mul k)))
    --> i : ℕ;  hi : i < s_np x;  k : ↑(val pair (s_port x i) t a) ≠ 0
    obtain ⟨_, _, _, S⟩ := h.all i hi
    --> S : Shows x (s_port x i) w✝² w✝¹ { f := w✝, pos := 0, k := 0 }
    exact h.exists_at (w := 0) S k
  --> t a : ℕ;  ha : a < 64;  φ : List ℕ;  k : Lists (s_axis x) 6 (s_dim x) (dig t a) φ
  --> ⊢ tensor T.q (sorts u) φ ^ 2 * rest T (old (entries P pair)) … u φ ^ 2 = (∏ r ∈ range 5, weight P Q x r (dig t 0 r)) * (g t a * g t a)
  have := h.weights K h.task.2.1 (h.eq.2.2.2 ▸ h.dst) k ha
  --> this : tensor T.q ({ f := 0, pos := 0, k := 0 }.spec (sorts u)) φ ^ 2 = (∏ r ∈ range 5, weight P Q x r (dig t 0 r)) * T.q (dec (s_sort (s_port x (s_ref x)) 5)) a ^ 2
  simp [Port.spec, turn, h.eq, ← h.sort] at this
  --> this : tensor T.q (sorts u) φ ^ 2 = (∏ r ∈ range 5, weight P Q x r (dig t 0 r)) * T.q (dec (s_get key 1)) a ^ 2
  rw [this, h.rest_eq E k ha]
  --> ⊢ … * T.q (dec (s_get key 1)) a ^ 2 * excess P pair coef x t a ^ 2 = (∏ r ∈ range 5, weight P Q x r (dig t 0 r)) * (g t a * g t a)
  ring

end IsNode

end

end Slice
end

section -- Slice.Total
namespace Slice

open Numerics Finset Circ Gen Res

noncomputable section

attribute [-simp] CharP.cast_eq_zero

variable {P norm h b d s u : ℕ} [Good P] [Glue] {pair : ℕ → ℕ → ℕ → ℕ} {four : Four} {WP coef : ℕ → ℕ}

def total {R : Type} [Field R] (T : Tables R) (E : ℕ → ℕ → List ℕ → R) (W : ℕ → R) : R :=
  k_bden * V T (old E) (out E W) (s_form <| s_KEY ·) (s_form <| s_KEY <| s_T2 + ·) s_upper s_small / 2 ^ 128

theorem value_tr (R : Reads P (reduced P).y pair four WP coef norm) :
    Tr 1 (fun z => s_value P z pair four WP coef norm) (total (reduced P) (entries P pair) (load WP ·)) := by
  have e (c) : (s_price c P : ZMod P) = -price c := by rw [s_price, cast_neg, halve_eq, Nat.cast_mul, power_eq, price, Nat.cast_two]
  simp only [s_value, halve_eq, Nat.cast_mul, Nat.cast_add, cast_neg, ZMod.natCast_mod, s_parts, s_key, sum_comm (s := range s_keys), sum_ite_eq,
    total, V, div_eq_inv_mul, Nat.cast_sum, mem_range, s_key.task, s_key.form0, Nat.cast_ite, Nat.cast_zero, R.norm, old, entries, s_old]
  simp only [s_tasks, s_T2, sum_range_add, sub_eq_add_neg, add_rotate (2 * _ * _ : ZMod P)]
  rw [← sum_neg_distrib, ← sum_neg_distrib, mul_sum (range k_bonds), ← s_T2]
  refine .mul _ (.mul _ (.add (.add (.add (.sum ?_) (.sum ?_)) (.sum ?_)) (.const _))) <;> intro x hx <;> rw [mem_range] at hx
  --> x : ℕ;  hx : x < k_edges
  --> ⊢ Tr 1 (fun z => if s_KEY x < s_keys then ↑(s_factor x P) * ↑(s_walk4 P pair four coef (s_M' P WP (s_mu P z (s_KEY x)) (s_plain P z (f_F P (s_L P z) (s_form (s_KEY x))) (s_KEY x)) (s_KEY x)) (s_U P) (s_q P) (s_P P) (s_KEY x) x 0) else 0) (-if k_ni (k_op x) + k_no (k_op x) = 0 then 0 else price (g_Ce x) * edgeTerm (reduced P) (old (entries P pair)) (out (entries P pair) fun x => ↑(load WP x)) (s_form (s_KEY x)) x)
  · rw [← e_width]
    --> ⊢ Tr 1 … (-if e_width (k_op x) = 0 then 0 else …)
    by_cases w : e_width (k_op x) = 0
    --> w : e_width (k_op x) = 0
    · have := Top.edge x hx
      --> this : if e_width (k_op x) = 0 then s_KEY x = s_keys else s_isEdge x (s_KEY x) (s_port x 1) (s_BASE (s_port x 1 / 16777216)) = 1
      rw [if_pos w] at this
      --> this : s_KEY x = s_keys
      simp [this, w, Tr.zero]
    --> w : ¬e_width (k_op x) = 0
    have h := isEdge R hx w
    --> h : IsEdge pair four (s_KEY x) x
    simp only [h.lt, w, s_factor, hx, if_true, if_false, e, ← neg_mul]
    --> ⊢ Tr 1 (fun z => -price (g_Ce x) * …) (-price (g_Ce x) * …)
    exact (h.tr small h.plain' hx _).mul _
  --> x : ℕ;  hx : x < k_nodes  ⊢ (long)
  · have h := isNode R hx
    --> h : IsNode pair four (s_KEY (k_edges + x)) (k_edges + x) x  ⊢ (long)
    simp only [h.task, s_factor, if_true, if_false, e, ← neg_mul]
    --> ⊢ Tr 1 (fun z => -price (g_Cu x) * ↑(s_walk4 P pair four coef (s_M' P WP (s_mu P z (s_KEY (k_edges + x))) (s_plain P z (f_F P (s_L P z) (s_form (s_KEY (k_edges + x)))) (s_KEY (k_edges + x))) (s_KEY (k_edges + x))) (s_U P) (s_q P) (s_P P) (s_KEY (k_edges + x)) (k_edges + x) 0)) (-price (g_Cu x) * nodeTerm (reduced P) (old (entries P pair)) (out (entries P pair) fun x => ↑(load WP x)) x)
    exact (h.tr small R _ (by simp [s_plain, s_ty, h.eq, m_eq, small.q, s_c])).mul _
  --> x : ℕ;  hx : x < k_bonds
  --> ⊢ Tr 1 (fun z => if s_KEY (s_T2 + x) < s_keys then ↑(s_factor (s_T2 + x) P) * ↑(s_walk4 P pair four coef (s_M' P WP (s_mu P z (s_KEY (s_T2 + x))) (s_plain P z (f_F P (s_L P z) (s_form (s_KEY (s_T2 + x)))) (s_KEY (s_T2 + x))) (s_KEY (s_T2 + x))) (s_U P) (s_q P) (s_P P) (s_KEY (s_T2 + x)) (s_T2 + x) 0) else 0) (2 * (-1) ^ s_upper * bondTerm (reduced P) (old (entries P pair)) (s_form (s_KEY (s_T2 + x))) x)
  · have h := isBond R hx
    --> h : IsBond pair four (s_KEY (s_T2 + x)) (s_T2 + x) x
    refine ((h.tr small (fun z => h.plain' WP (s_mu P z (s_KEY (s_T2 + x))) z) coef).mul _).congr fun z => ?_
    --> z : ℕ
    --> ⊢ (if s_KEY (s_T2 + x) < s_keys then … else 0) = 2 * (-1) ^ s_upper * ((↑k_bden)⁻¹ * ↑(s_walk4 P pair four coef (s_M' P WP (s_mu P z (s_KEY (s_T2 + x))) (s_plain P z (f_F P (s_L P z) (s_form (s_KEY (s_T2 + x)))) (s_KEY (s_T2 + x))) (s_KEY (s_T2 + x))) (s_U P) (s_q P) (s_P P) (s_KEY (s_T2 + x)) (s_T2 + x) 0))
    have : ¬s_T2 + x < k_edges := by simp [s_T2, add_assoc]
    simp [h.task, s_factor, this, power_eq, fermat, Good.prime.one_le, ZMod.natCast_self, mul_assoc]

theorem res_box {f : _ → ℝ} {g : _ → ZMod P} (hd : d < 7) (x : ∀ l : List ℕ, l.length < 7 → Res h b (f l) (g l)) :
    Res h (b + 36) (∑ l ∈ box d, f l) (∑ l ∈ box d, g l) :=
  .sum 36 (by grw [show #(box d) = 64 ^ d by clear hd x; induction d <;> simp [box, *, pow_succ'], Nat.le_of_lt_succ hd] <;> simp)
    fun l hl => x l ((mem_box.1 hl).1 ▸ hd)

theorem res_tensor {α : Type} {f} {g : α → ℕ → ZMod P} {as l} (hl : l.length < 7) (x : ∀ a n, Res h b (f a n) (g a n)) :
    Res (h * 6) (b * 6) (tensor f as l) (tensor g as l) := by
  refine mono (h := h * l.length) (b := b * l.length) ?_ (by gcongr; omega) (by gcongr; /-> ⊢ l.length ≤ 6 -/ omega)
  --> ⊢ Res (h * l.length) (b * l.length) (tensor f as l) (tensor g as l)
  clear hl
  induction l generalizing as <;> cases as
  --> ⊢ Res (h * [].length) (b * [].length) (tensor f [] []) (tensor g [] [])
  exacts [one, zero, zero, by rw [tensor, tensor, mul_comm (f ..), mul_comm (g ..)]; /-> tail_ih✝ : ∀ {as : List α}, Res (h * tail✝¹.length) (b * tail✝¹.length) (tensor f as tail✝¹) (tensor g as tail✝¹);  head✝ : α  ⊢ Res (h * (head✝¹ :: tail✝¹).length) (b * (head✝¹ :: tail✝¹).length) (tensor f tail✝ tail✝¹ * f head✝ head✝¹) (tensor g tail✝ tail✝¹ * g head✝ head✝¹) -/ exact mul (by apply_assumption) (x ..)]

theorem total_res {E : ℕ → ℕ → List ℕ → ℝ} {E' : ℕ → ℕ → List ℕ → ZMod P} {W : ℕ → ℝ} {W' : ℕ → ZMod P} (X : ∀ u n, Res h b (old E u n) (old E' u n)) (w : ∀ a, Res 150 16 (W a) (W' a)) :
    Res (2 * h + 10756) (2 * b + 1799) (total Form.tables E W) (total (reduced P) E' W') := by
  have F (f a c i j) := show Res _ _ _ ((reduced P).F f a c i j) from (Form.res_F ..).toRed
  --> F : ∀ (f a c i j : ℕ), Res 8160 1066 (Form.tables.F f a c i j) ((reduced P).F f a c i j)
  have U (c i j) := show Res _ _ _ ((reduced P).U c i j) from Form.res_U ..
  --> U : ∀ (c : ℕ × ℕ) (i j : ℕ), Res 408 40 (Form.tables.U c i j) ((reduced P).U c i j)
  have Vi (c i j) := show Res _ _ _ ((reduced P).Vi c i j) from Form.res_Vi ..
  --> Vi : ∀ (c : ℕ × ℕ) (i j : ℕ), Res 408 40 (Form.tables.Vi c i j) ((reduced P).Vi c i j)
  have q (c i) := show Res _ _ _ ((reduced P).q c i) from Form.res_q ..
  --> q : ∀ (c : ℕ × ℕ) (i : ℕ), Res 8 16 (Form.tables.q c i) ((reduced P).q c i)
  have s (c i) := show Res _ _ _ ((reduced P).s c i) from Form.res_s ..
  --> s : ∀ (c i : ℕ), Res 408 40 (Form.tables.s c i) ((reduced P).s c i)
  have ty e he := (edge e).typed (Data.edge e he)
  --> ty : ∀ e < k_edges, Link.Typed 0 (edge e)
  have y (e he) : Res 176 0 (Form.tables.y (k_ypow (k_op e))) ((reduced P).y (k_ypow (k_op e))) := (Form.res_y (Data.op _ (ty e he).op).2.2.1).toRed
  generalize Form.tables = T, reduced P = T' at *
  --> T : Tables ℝ;  T' : Tables (ZMod P)
  --> F : ∀ (f a c i j : ℕ), Res 8160 1066 (T.F f a c i j) (T'.F f a c i j)
  --> U : ∀ (c : ℕ × ℕ) (i j : ℕ), Res 408 40 (T.U c i j) (T'.U c i j)
  --> Vi : ∀ (c : ℕ × ℕ) (i j : ℕ), Res 408 40 (T.Vi c i j) (T'.Vi c i j)
  --> q : ∀ (c : ℕ × ℕ) (i : ℕ), Res 8 16 (T.q c i) (T'.q c i)
  --> s : ∀ (c i : ℕ), Res 408 40 (T.s c i) (T'.s c i)
  --> y : ∀ e < k_edges, Res 176 0 (T.y (k_ypow (k_op e))) (T'.y (k_ypow (k_op e)))
  --> ⊢ Res (2 * h + 10756) (2 * b + 1799) (total T E W) (total T' E' W')
  obtain ⟨size, bden, bits, Ce, Cu, bc⟩ := Top.sizes
  --> size : s_tasks < 1048576;  bden : 65536 % k_bden = 0;  bits : e_bits < 16
  --> Ce : ∀ e < k_edges, g_Ce e < 8192;  Cu : ∀ u < k_nodes, g_Cu u < 8192
  --> bc : ∀ b < k_bonds, ∀ w < k_bnw b, ∀ v < k_bnv b, k_bc (k_bmat b + w * k_bnv b + v) < 4294967296
  rw [s_tasks, s_T2] at size
  --> size : k_edges + k_nodes + k_bonds < 1048576
  have dim u hu := (Data.node u hu).1
  --> dim : ∀ u < k_nodes, k_dim u < 7
  have sg (c) (hc : c < §32) : Res 0 32 (sgn c) (sgn c : ZMod P) := by unfold sgn; /-> ⊢ Res 0 32 ((-1) ^ c * ↑(c / 2)) ((-1) ^ c * ↑(c / 2)) -/ rep [nat 32]
  have pr (c) (hc : c < 8192) : Res 128 134 (price c) (price c : ZMod P) := by unfold price; /-> ⊢ Res 128 134 (↑(32 + c % 32) * 2 ^ (c / 32) / 2 ^ 128) (↑(32 + c % 32) * 2 ^ (c / 32) / 2 ^ 128) -/ rep [nat 6]
  have fb (p u φ i j) : Res h b (fibre p (old E u) φ i j) (fibre p (old E' u) φ i j) := by unfold fibre; /-> ⊢ Res h b (if (0 < p.k ∨ i = 0) ∧ (1 < p.k ∨ j = 0) then old E u (p.glue φ (List.take p.k [i, j])) else 0) (if (0 < p.k ∨ i = 0) ∧ (1 < p.k ∨ j = 0) then old E' u (p.glue φ (List.take p.k [i, j])) else 0) -/ rep [X]
  have o (e φ i j) : Res (h + 150) (b + 32) (out E W e φ i j) (out E' W' e φ i j) := by rw [out, out, fibre, fibre, flow, flow]; rep [X, w, fb]
  have ed (f e) (he : e ∈ range k_edges) : Res (2 * h + 9490) (2 * b + 1500) (edgeTerm T (old E) (out E W) f e) (edgeTerm T' (old E') (out E' W') f e) := by
    have := dim (k_dst e) (ty e (mem_range.1 he)).dst
    --> this : k_dim (k_dst e) < 7
    unfold edgeTerm tail dot2 dot
    rep [res_box, res_tensor, q, F, U, Vi, fb, o, Res.sum 6]
  have nd (u) (hu : u < k_nodes) : Res (2 * h + 500) (2 * b + 500) (nodeTerm T (old E) (out E W) u) (nodeTerm T' (old E') (out E' W') u) := by
    have := Data.node u hu
    --> this : k_dim u < 7 ∧ k_edge u ≤ k_edge (u + 1) ∧ k_edge (u + 1) ≤ k_edges
    have : #(ins u) ≤ 2 ^ 20 := by rw [ins, Nat.card_Ico]; /-> ⊢ k_edge (u + 1) - k_edge u ≤ 2 ^ 20 -/ omega
    have (e φ n) (he : e ∈ ins u) : Res (h + 192) (b + 64) (sgn (k_c e) / k_den * inflow T (old E) (out E W) e φ n)
        (sgn (k_c e) / (k_den : ZMod P) * inflow T' (old E') (out E' W') e φ n) := by
      have he : e < k_edges := by rw [ins, mem_Ico] at he; /-> he : k_edge u ≤ e ∧ e < k_edge (u + 1) -/ omega
      have d : k_den ∣ 2 ^ 16 := Layout.zero.2.2.2.2.2.2 ▸ pow_dvd_pow 2 bits.le
      have := Nat.le_of_dvd (by simp) d
      --> this : k_den ≤ 2 ^ 16
      have := Top.weight e he
      --> this : k_c e < 4294967296
      unfold inflow
      --> ⊢ Res (h + 192) (b + 64) (sgn (k_c e) / ↑k_den * if k_ni (k_op e) + k_no (k_op e) = 0 then T.y (k_ypow (k_op e)) * old E (k_src e) ((edge e).inp.glue φ []) else out E W e φ (n.getD 0 0) (n.getD 1 0)) (sgn (k_c e) / ↑k_den * if k_ni (k_op e) + k_no (k_op e) = 0 then T'.y (k_ypow (k_op e)) * old E' (k_src e) ((edge e).inp.glue φ []) else out E' W' e φ (n.getD 0 0) (n.getD 1 0))
      rep [div 16 d, sg, y, X, o]
    unfold nodeTerm rest
    --> ⊢ Res (2 * h + 500) (2 * b + 500) (∑ n ∈ box (k_dim u), tensor T.q (sorts u) n ^ 2 * (∑ e ∈ ins u, sgn (k_c e) / ↑k_den * inflow T (old E) (out E W) e ((edge e).out.spec n) ((edge e).out.win n) - old E u n) ^ 2) (∑ n ∈ box (k_dim u), tensor T'.q (sorts u) n ^ 2 * (∑ e ∈ ins u, sgn (k_c e) / ↑k_den * inflow T' (old E') (out E' W') e ((edge e).out.spec n) ((edge e).out.win n) - old E' u n) ^ 2)
    rep [res_box, res_tensor, q, this, X, Res.sum 20]
  have bd (f c) (hc : c < k_bonds) : Res (2 * h + 10628) (2 * b + 1500) (bondTerm T (old E) f c) (bondTerm T' (old E') f c) := by
    obtain ⟨a, -, -, -, -, -, -, w⟩ := ite_eq_one.1 (Top.bond c hc)
    --> a : s_planned (s_T2 + c) (s_KEY (s_T2 + c)) 2 (k_bnv c) (k_bnv c + k_bnw c) (k_bnv c) = 1
    --> w : ∀ w < k_bnw c, s_shows (s_T2 + c) (k_bnv c + w) (s_old (k_bnode (k_bfirst c + k_bnv c + w))) (k_bnode (k_bfirst c + k_bnv c + w)) (k_bfd c) (k_bpos c) (k_no (k_bop c)) = 1
    have := (ite_eq_one.1 a).2.2.2.2.2.1
    --> this : k_bnv c + k_bnw c < 256
    have (a v) (ha : a < k_bnw c) : k_dim (bond c a v).dst - k_no (bond c a v).op < 7 := Nat.sub_lt_of_lt (dim _ (ite_eq_one.1 (w a ha)).2.2.1)
    unfold bondTerm linkTerm dot2 dot gram
    rep [res_box, this, res_tensor, s, F, fb, div 16 (Nat.dvd_of_mod_eq_zero bden), sg, bc, Res.sum 8]
  have := Nat.le_of_dvd (by simp) (Nat.dvd_of_mod_eq_zero bden)
  --> this : k_bden ≤ 65536
  have := Glue.small
  --> this : s_small < 4096
  unfold total V
  rep [nat 16, ed, nd, bd, pr, Ce, Cu, res_box, dim, X, Res.sum 20]

theorem live {n} (hu : u < k_nodes) (k : Kept s u n) : (sorts u).Forall₂ (Live f_nf) n := by
  refine List.forall₂_of_length_eq_of_get (by simp [sorts, k.3]) fun j _ hj => ?_
  --> j : ℕ;  x✝ : j < (sorts u).length;  hj : j < n.length
  --> ⊢ Live f_nf ((sorts u).get ⟨j, x✝⟩) (n.get ⟨j, hj⟩)
  have hd := k.3 ▸ hj
  --> hd : j < k_dim u
  have a := k.level_lt hd
  --> a : e_level (e_tab u j) (nth n j) < 512
  have b := Glue.basis u hu j hd _ ((k.lt j).trans (count_lt ..))
  --> b : nth n j < f_nf (k_kind u j) ∨ 512 ≤ e_level (e_tab u j) (nth n j)
  have c := Layout.basis u k.2 j hd
  --> c : if 0 < k_m (k_kind u j) + k_unb u j then e_level (e_tab u j) 0 < 512 else 512 ≤ e_level (e_tab u j) 0
  rw [nth, List.getD_eq_getElem _ _ hj] at a b
  --> a : e_level (e_tab u j) n[j] < 512;  b : n[j] < f_nf (k_kind u j) ∨ 512 ≤ e_level (e_tab u j) n[j]
  simp [sorts, sort, hd, Live, Data.var u hu j hd, g_class]
  --> ⊢ n[j] < f_nf (k_kind u j) ∧ (min (2 * k_m (k_kind u j) + k_unb u j) 2 % 3 = 0 → ¬n[j] = 0)
  exact ⟨by omega, fun x z => by simp [show k_m (k_kind u j) = 0 ∧ k_unb u j = 0 by omega, z] at a c; /-> x : min (2 * k_m (k_kind u j) + k_unb u j) 2 % 3 = 0;  z : n[j] = 0;  a : e_level (e_tab u j) 0 < 512;  c : 512 ≤ e_level (e_tab u j) 0  ⊢ False -/ omega⟩

theorem positive {E : ℕ → ℕ → List ℕ → ℝ} {W} (k : ∀ u n, old E u n ≠ 0 → Kept (s_old u) u n) (h : 0 < total Form.tables E W) :
    ∃ X y g k, Positive f_nf f_key f_forms s_upper s_small Form.tables X y g k := by
  refine ⟨_, _, _, _, fun u hu n h => live hu (k u n h), fun e he φ i j h => ?_, fun e he w t ht => ?_, fun b hb => ?_,
    pos_of_mul_pos_right ((div_pos_iff_of_pos_right (by simp)).1 h) k_bden.cast_nonneg⟩
  --> e : ℕ;  he : e < k_edges;  φ : List ℕ;  i j : ℕ;  h : out E W e φ i j ≠ 0
  --> ⊢ List.Forall₂ (Live f_nf) ((edge e).out.spec (sorts (k_dst e))) φ ∧ Live f_nf (outSort e 0) i ∧ Live f_nf (outSort e 1) j
  · have ty := (edge e).typed (Data.edge e he)
    --> ty : Link.Typed 0 (edge e)
    have w : (edge e).out.k < 3 := (Data.op _ ty.op).2.1
    have o : _ ≤ k_dim (k_dst e) := ty.out
    --> o : (edge e).out.pos + (edge e).out.k ≤ k_dim (k_dst e)
    simp only [out, fibre, ite_ne_right_iff] at h
    --> h : ((0 < (edge e).out.k ∨ i = 0) ∧ (1 < (edge e).out.k ∨ j = 0)) ∧ Kept (e_stages - 1) (k_dst e) ((edge e).out.glue φ (List.take (edge e).out.k [i, j])) ∧ flow W (old E (k_src e)) e φ [i, j] ≠ 0
    unfold outSort
    --> ⊢ … ∧ Live f_nf (((edge e).out.win (sorts (k_dst e))).getD 0 (k_kinds, 0)) i ∧ Live f_nf (((edge e).out.win (sorts (k_dst e))).getD 1 (k_kinds, 0)) j
    generalize (edge e).out = q at *
    --> q : Port;  w : q.k < 3;  o : q.pos + q.k ≤ k_dim (k_dst e)
    --> h : ((0 < q.k ∨ i = 0) ∧ (1 < q.k ∨ j = 0)) ∧ Kept (e_stages - 1) (k_dst e) (q.glue φ (List.take q.k [i, j])) ∧ …
    --> ⊢ List.Forall₂ (Live f_nf) (q.spec (sorts (k_dst e))) φ ∧ Live f_nf ((q.win (sorts (k_dst e))).getD 0 (k_kinds, 0)) i ∧ Live f_nf ((q.win (sorts (k_dst e))).getD 1 (k_kinds, 0)) j
    obtain ⟨z, k, -⟩ := h
    --> h : 0 < total Form.tables E W;  z : (0 < q.k ∨ i = 0) ∧ (1 < q.k ∨ j = 0)
    --> k : Kept (e_stages - 1) (k_dst e) (q.glue φ (List.take q.k [i, j]))
    have l : ([i, j].take q.k).length = q.k := by simp; omega
    have p : q.pos ≤ φ.length := by have := q.length_glue .. ▸ k.3; /-> this : φ.length + (List.take q.k [i, j]).length = k_dim (k_dst e) -/ omega
    have a := q.forall₂_iff.1 (live (u := k_dst e) ty.dst k)
    --> a : List.Forall₂ (Live f_nf) (q.spec (sorts (k_dst e))) (q.spec (q.glue φ (List.take q.k [i, j]))) ∧ List.Forall₂ (Live f_nf) (q.win (sorts (k_dst e))) (q.win (q.glue φ (List.take q.k [i, j])))
    rw [q.spec_glue p l, q.win_glue p l] at a
    --> a : List.Forall₂ (Live f_nf) (q.spec (sorts (k_dst e))) φ ∧ List.Forall₂ (Live f_nf) (q.win (sorts (k_dst e))) (List.take q.k [i, j])
    refine a.imp_right ?_
    --> ⊢ List.Forall₂ (Live f_nf) (q.win (sorts (k_dst e))) (List.take q.k [i, j]) → …
    have : Live f_nf (k_kinds, 0) 0 := by simp [Live]
    interval_cases q.k <;> simp at z <;> simp +contextual [List.forall₂_cons_right_iff, *]
  --> e : ℕ;  he : e < k_edges;  w : k_ni (k_op e) + k_no (k_op e) ≠ 0;  t : ℕ;  ht : t < 2
  --> ⊢ Named f_key f_forms (s_form (s_KEY e) + t) (k_op e) t fun j => if j < k_no (k_op e) then (outSort e j).2 + 1 else 0
  · have := Top.edge e he
    --> this : if e_width (k_op e) = 0 then s_KEY e = s_keys else s_isEdge e (s_KEY e) (s_port e 1) (s_BASE (s_port e 1 / 16777216)) = 1
    rw [e_width, if_neg w, s_isEdge, ite_eq_one] at this
    obtain ⟨a, -, c, -, op, c0, c1, -⟩ := this
    --> a : s_planned e (s_KEY e) 0 1 1 1 = 1
    --> c : s_shows e 1 (e_stages - 1) (k_dst e) (k_fd e) (k_pos e) (k_no (k_op e)) = 1
    --> op : s_op (s_KEY e) = k_op e;  c0 : s_get (s_KEY e) 2 = s_sort (s_port e 1) 6
    --> c1 : s_get (s_KEY e) 3 = s_sort (s_port e 1) 7
    obtain ⟨lt, ty, -⟩ := ite_eq_one.1 a
    --> lt : s_KEY e < s_keys;  ty : s_get (s_KEY e) 0 = 0
    obtain ⟨a, b, d, f⟩ := ite_eq_one.1 ((ite_eq_one.1 ((Glue.edge _ lt).neg_resolve_left ty)).1 t ht).1
    --> a : s_form (s_KEY e) + t < f_forms;  b : f_key (s_form (s_KEY e) + t) 0 = s_op (s_KEY e)
    --> d : f_key (s_form (s_KEY e) + t) 1 = t
    --> f : ∀ j < 2, f_key (s_form (s_KEY e) + t) (j + 2) = if j < k_no (s_op (s_KEY e)) then s_get (s_KEY e) (j + 2) % 12 + 1 else 0
    refine ⟨a, op ▸ b, d, fun j hj => ?_⟩
    --> j : ℕ;  hj : j < 2
    --> ⊢ f_key (s_form (s_KEY e) + t) (j + 2) = (fun j => if j < k_no (k_op e) then (outSort e j).2 + 1 else 0) j
    have : outSort e j = dec (s_get (s_KEY e) (j + 2)) := by interval_cases j <;> simp [c0, c1, (shows c).sort, outSort, edge, Link.out]
    simp only [f j hj, op, this, dec]
  --> b : ℕ;  hb : b < k_bonds  ⊢ Named f_key f_forms (s_form (s_KEY (s_T2 + b))) (k_bop b) 2 0
  · obtain ⟨a, op, -⟩ := ite_eq_one.1 (Top.bond b hb)
    --> a : s_planned (s_T2 + b) (s_KEY (s_T2 + b)) 2 (k_bnv b) (k_bnv b + k_bnw b) (k_bnv b) = 1
    --> op : s_op (s_KEY (s_T2 + b)) = k_bop b
    obtain ⟨lt, ty, -⟩ := ite_eq_one.1 a
    --> lt : s_KEY (s_T2 + b) < s_keys;  ty : s_get (s_KEY (s_T2 + b)) 0 = 2
    simpa [Named, op] using ite_eq_one.1 (ite_eq_one.1 ((Glue.bond _ lt).neg_resolve_left ty)).1

end

end Slice
end

section -- Slice.Main
namespace Slice

open Numerics Gen Res

theorem main [Last] (output : Output f_y e_pair e_four e_WP e_coef fun P => e_norm P (e_squares P)) :
    ∃ X y g k, Positive f_nf f_key f_forms s_upper s_small Form.tables X y g k := by
  have this (u n) : ∃ x, (x ≠ 0 → Kept (s_old u) u n) ∧ ∀ P [Good P], Res e_high e_big x (old (entries P (e_pair P)) u n) := by
    by_cases k : Kept (s_old u) u n
    --> k : Kept (s_old u) u n
    · exact (output.entry (s_old u) u n (.inr rfl)).imp fun _ h => ⟨fun _ => k, h⟩
    --> k : ¬Kept (s_old u) u n
    · exact ⟨0, by simp, fun P _ => by rw [old, entries, (output.reads P).zero _ _ _ k, Nat.cast_zero]; exact zero⟩
  choose X kept hX using this
  --> X : ℕ → List ℕ → ℝ;  kept : ∀ (u : ℕ) (n : List ℕ), X u n ≠ 0 → Kept (s_old u) u n
  --> hX : ∀ (u : ℕ) (n : List ℕ) (P : ℕ) [Good P], Res e_high e_big (X u n) (old (entries P (e_pair P)) u n)
  choose W hW using output.W
  --> W : ℕ → ℝ;  hW : ∀ (a P : ℕ) [inst : Good P], Res 150 11 (W a) ↑(load (e_WP P) a)
  refine positive (E := fun _ => X) (W := W) kept (not_le.1 fun neg => Last.chance.not_ge ?_)
  --> neg : total Form.tables (fun x => X) W ≤ 0  ⊢ Chance.law.real {d | Last.Passes d} ≤ 1 / 10 ^ 9
  obtain ⟨h, b, r, res, pos, bits⟩ : ∃ h b r, (∀ P [Good P], Res h b r
      ((s_horner 0 s_limbs P : ZMod P) - total (reduced P) (entries P (e_pair P)) (load (e_WP P) ·))) ∧ 0 < r ∧ b + h ≤ 35800 :=
    ⟨_, _, _, fun P _ => (claim_res _).sub (total_res (E := fun _ => X) (hX · · P) fun a => (hW a P).mono (by simp) (by simp)),
      sub_pos.2 (neg.trans_lt ((claim_bound _).2.2 Primes.pos)), by have := Last.bits; generalize e_high = h, e_big = b at this; /-> h b : ℕ;  this : max (2 * h + 10756) (32 * s_limbs) + 2 * b + 1800 ≤ 35800  ⊢ max 0 (2 * b + 1799) + 1 + max (32 * s_limbs) (2 * h + 10756) ≤ 35800 -/ omega⟩
  have : Good 2097169 := ⟨by norm_num, by simp, by simp⟩
  obtain ⟨le, n, hn, -⟩ := res 2097169
  --> le : |r| ≤ 2 ^ b;  n : ℤ;  hn : r * 2 ^ h = ↑n
  have n0 : (0 : ℝ) < n := hn ▸ by positivity
  lift n to ℕ using mod_cast n0.le
  --> n : ℕ;  hn : r * 2 ^ h = ↑↑n;  n0 : 0 < ↑↑n
  have : Sharp n (s_test · · = 1) := by
    refine ⟨mod_cast n0.ne', ?_, by simp [s_test], fun P _ k => ?_⟩
    --> ⊢ Real.log ↑n ≤ 35800 * Real.log 2
    · have : (n : ℝ) ≤ 2 ^ (b + h) := by grw [pow_add, ← le, ← le_abs_self, hn]; /-> ⊢ ↑n ≤ ↑↑n -/ rfl
      grw [Real.log_le_log (x := n) n0 this, Real.log_pow, bits]
      --> ⊢ ↑35800 * Real.log 2 ≤ 35800 * Real.log 2
      rfl
    --> P : ℕ;  x✝ : Good P;  k : ¬P ∣ n  ⊢ ∃ R, R.card ≤ 126 ∧ ∀ (r : ℕ), s_test P r = 1 → ↑r ∈ R
    obtain ⟨-, m, a, e⟩ := res P
    --> m : ℤ;  a : r * 2 ^ h = ↑m
    --> e : (↑(s_horner 0 s_limbs P) - total (reduced P) (entries P (e_pair P)) fun x => ↑(load (e_WP P) x)) * 2 ^ h = ↑m
    obtain rfl : m = n := Int.cast_injective (a.symm.trans hn)
    refine ((claim_tr.add ((value_tr (output.reads P)).mul (-1))).roots fun z => k ?_).imp fun R => .imp_right fun k r t => ?_
    --> z : (↑(s_horner 0 s_limbs P) + -1 * total (reduced P) (entries P (e_pair P)) fun x => ↑(load (e_WP P) x)) = 0
    --> ⊢ P ∣ n
    · rw [← ZMod.natCast_eq_zero_iff]; push_cast at e; /-> e : (↑(s_horner 0 s_limbs P) - total (reduced P) (entries P (e_pair P)) fun x => ↑(load (e_WP P) x)) * 2 ^ h = ↑n  ⊢ ↑n = 0 -/ linear_combination 2 ^ h * z - e
    --> res : ∀ (P : ℕ) [inst : Good P], Res h b r✝ …;  pos : 0 < r✝;  le : |r✝| ≤ 2 ^ b
    --> hn a : r✝ * 2 ^ h = ↑↑n;  R : Finset (ZMod P)
    --> k : ∀ (z : ℕ), ↑(s_claim z P) + -1 * ↑(s_value P z (e_pair P) (e_four P) (e_WP P) (e_coef P) (e_norm P (e_squares P))) = 0 → ↑z ∈ R
    --> r : ℕ;  t : s_test P r = 1
    · rw [s_test, Circ.ite_eq_one, run.eq] at t
      --> t : P ≠ 0 ∧ s_value P (r % P) (e_pair P) (e_four P) (e_WP P) (e_coef P) (e_norm P (e_squares P)) = s_claim (r % P) P
      exact ZMod.natCast_mod r P ▸ k _ (by rw [t.2]; /-> ⊢ ↑(s_claim (r % P) P) + -1 * ↑(s_claim (r % P) P) = 0 -/ ring)
  exact (MeasureTheory.measureReal_mono fun d (k : Last.Passes d) => by
    --> d : Chance.Draw;  k : Last.Passes d
    --> ⊢ d ∈ {d | 45480 ≤ ∑ i ∈ Finset.range 500000, s_gain (s_number (Chance.randint (Chance.part d i) 0 282000000)) ∧ ∀ j < 2, s_test (s_pick 999 (Chance.part (Chance.part d j) 0)) (Chance.randint (Chance.part (Chance.part d j) 1) 0 1152921504606846976) = 1}
    exact ⟨k.many, fun j _ => by interval_cases j; exacts [k.first, k.second]⟩).trans (this.luck 999 (m := §60) (by simp) rfl)

end Slice
end
```
